# Entropy of an ice model with sources and sinks on the cubic lattice: bounds proved in Lean

## Problem

Each bond of the cubic lattice carries an arrow. At each site, either three arrows point out and three in, or all six point out, or all six point in. (These are the nowhere-zero flows modulo 3.) Take the 3L³ bonds that go in a positive direction from a site of an L by L by L cube, and let N(L) be the number of ways to put arrows on them so that the rule holds at each site whose six bonds are all among them. The number is the entropy per site: the limit of log N(L) / L³, with the natural logarithm.

## Result

The exact value is between 1.011825398098579767551174925461300 and 1.011825398098579767551174935824053. The gap is 1.0e-26 of its size. This result is probabilistic: some of the numerical facts use random numbers, and the proof shows that the chance of a false bound passing is at most 10⁻⁹.

## The claim in Lean 4

```lean
import Mathlib

namespace Problem

noncomputable section

abbrev Site := Fin 3 → ℤ

def cube (L : ℕ) : Finset Site := Fintype.piFinset fun _ => Finset.Ico (0 : ℤ) L

/-- The bond `(x, i)` joins `x` to `x + Pi.single i 1`. Its arrow leaves `x` if the bond is in `S`,
and enters `x` otherwise. -/
def arrowsOut (S : Finset (Site × Fin 3)) (x : Site) : ℕ :=
  ∑ i : Fin 3, ((if (x, i) ∈ S then 1 else 0) + (if (x - Pi.single i 1, i) ∈ S then 0 else 1))

/-- The rule holds at each site whose six bonds are all in `cube L ×ˢ Finset.univ`. -/
def count (L : ℕ) : ℕ :=
  Nat.card {S : Finset (Site × Fin 3) // S ⊆ cube L ×ˢ Finset.univ ∧
    ∀ x ∈ cube L, (∀ i, 0 < x i) → 3 ∣ arrowsOut S x}

end

end Problem

noncomputable def value : ℝ :=
  Filter.limsup (fun L : ℕ => Real.log (Problem.count L) / (L : ℝ) ^ 3) Filter.atTop

def Lower (b : ℝ) : Prop := b ≤ value

def Upper (b : ℝ) : Prop := value ≤ b
```

## Numerical facts

The proof assumes some finite numerical facts, as the proposition `Facts`, with their definitions in the namespace `Numerics`. They were checked in ball arithmetic by a generated program, which isn't shown.

Some assertions are random. `Passes d` says that those hold for a draw `d` of independent uniform numbers, whose law is `Chance.law`. Of them, `Facts` says only that they hold with probability above 10⁻⁹.

## Proof

These are the proof's source modules, each compiled separately. Generated modules, and some other modules and declarations, are left out, often including the final theorem. Some of these lemmas weren't needed in the end, and some belong to baselines or tests with numerical facts of their own. Only the facts behind the result above were checked. Comments that start with `-->` or `/->` are Lean's own output: what is new in the first goal and its hypotheses before the next tactic, apart from very long entries. In them, … is a subterm that hasn't changed since that goal or hypothesis was last shown.

```lean
section -- Ice.Spec
/-! Spectral facts about real symmetric matrices (owner: helper2). -/

namespace Ice
open Matrix Finset

-- The default instances bring in commutative algebra, which the kernels would have to replay.
attribute [instance high] DivisionSemiring.to_moduleIsTorsionFree Matrix.instIsStablyFiniteRingOfCommSemiring NormedField.toNormedSpace

section SpecDefs
variable {ι κ : Type*} [Fintype ι] [Fintype κ]

/-- The squared Frobenius norm. -/
def frob2 (M : Matrix ι κ ℝ) : ℝ := ∑ i, ∑ j, M i j ^ 2

/-- The ℓ² operator norm. -/
noncomputable def opn [DecidableEq κ] (M : Matrix ι κ ℝ) : ℝ := sInf {c | 0 ≤ c ∧ ∀ v, (M *ᵥ v) ⬝ᵥ (M *ᵥ v) ≤ c ^ 2 * (v ⬝ᵥ v)}

variable [DecidableEq ι]

noncomputable def nrm (M : Matrix ι ι ℝ) : ℝ := opn M

/-- The moments `⟨v, M^k v⟩`. -/
def mom (M : Matrix ι ι ℝ) (v : ι → ℝ) (k : ℕ) : ℝ := v ⬝ᵥ (M ^ k *ᵥ v)

/-- `m` is the moment sequence of a finite positive measure on `{lam} ∪ [-th, th]`. -/
def Temple (m : ℕ → ℝ) (lam th : ℝ) : Prop :=
  ∃ (n : ℕ) (w x : Fin n → ℝ), (∀ i, 0 ≤ w i) ∧ (∀ i, x i = lam ∨ |x i| ≤ th) ∧
    ∀ k, m k = ∑ i, w i * x i ^ k

theorem Temple.of_sum {m : ℕ → ℝ} {lam th : ℝ} {w x : κ → ℝ} (hw : ∀ i, 0 ≤ w i)
    (hx : ∀ i, x i = lam ∨ |x i| ≤ th) (hm : ∀ k, m k = ∑ i, w i * x i ^ k) : Temple m lam th :=
  let e := (Fintype.equivFin κ).symm
  ⟨_, w ∘ e, x ∘ e, fun _ => hw _, fun _ => hx _, fun k => (hm k).trans (e.sum_comp _).symm⟩

/-- `nrm M` is an eigenvalue, and the other eigenvalues have ℓ^p norm at most `th`. -/
structure Gap (M : Matrix ι ι ℝ) (p : ℕ) (th : ℝ) : Prop where
  temple : ∀ v, Temple (mom M v) (nrm M) th
  trace_le : ∀ L, p ≤ L → trace (M ^ L) ≤ nrm M ^ L + th ^ L

/-- `Q` is an orthogonal projector that commutes with `M`. Apply the theory to `Q * M`. -/
structure Sector (Q M : Matrix ι ι ℝ) : Prop where
  symm : Q.IsSymm
  idem : Q * Q = Q
  comm : Q * M = M * Q

end SpecDefs

section SpecNorm
variable {ι κ : Type*} [Fintype ι] [DecidableEq ι] [Fintype κ] [DecidableEq κ]
variable {M Q : Matrix ι ι ℝ} {p q : ℕ} {c th mu : ℝ} {v : ι → ℝ}

theorem dot_self_nonneg (v : ι → ℝ) : 0 ≤ v ⬝ᵥ v := sum_nonneg fun _ _ => mul_self_nonneg _

theorem dot_sq_le (u v : ι → ℝ) : (u ⬝ᵥ v) ^ 2 ≤ (u ⬝ᵥ u) * (v ⬝ᵥ v) := by
  simpa only [dotProduct, sq] using sum_mul_sq_le_sq_mul_sq univ u v

theorem dot_self_eq_norm_sq (v : ι → ℝ) : v ⬝ᵥ v = ‖WithLp.toLp 2 v‖ ^ 2 := by
  rw [EuclideanSpace.norm_sq_eq]; /-> ⊢ v ⬝ᵥ v = ∑ i, ‖(WithLp.toLp 2 v).ofLp i‖ ^ 2 -/ simp [dotProduct, sq]

theorem opn_spec (M : Matrix ι κ ℝ) : IsLeast {c | 0 ≤ c ∧ ∀ v, (M *ᵥ v) ⬝ᵥ (M *ᵥ v) ≤ c ^ 2 * (v ⬝ᵥ v)} (opn M) := by
  refine IsClosed.isLeast_csInf ?_ ⟨√(∑ i, M i ⬝ᵥ M i), by positivity, fun v => ?_⟩ ⟨0, fun _ h => h.1⟩
  --> ⊢ IsClosed {c | 0 ≤ c ∧ ∀ (v : κ → ℝ), M *ᵥ v ⬝ᵥ M *ᵥ v ≤ c ^ 2 * v ⬝ᵥ v}
  · rw [Set.ofPred_and, Set.ofPred_forall]
    --> ⊢ IsClosed ({a | 0 ≤ a} ∩ ⋂ i, {x | M *ᵥ i ⬝ᵥ M *ᵥ i ≤ x ^ 2 * i ⬝ᵥ i})
    exact isClosed_Ici.inter (isClosed_iInter fun v => isClosed_le continuous_const ((continuous_pow 2).mul continuous_const))
  --> v : κ → ℝ  ⊢ M *ᵥ v ⬝ᵥ M *ᵥ v ≤ √(∑ i, M i ⬝ᵥ M i) ^ 2 * v ⬝ᵥ v
  · rw [Real.sq_sqrt (sum_nonneg fun i _ => dot_self_nonneg (M i)), sum_mul]
    --> ⊢ M *ᵥ v ⬝ᵥ M *ᵥ v ≤ ∑ i, M i ⬝ᵥ M i * v ⬝ᵥ v
    exact sum_le_sum fun i _ => (sq _).ge.trans (dot_sq_le _ _)

section
omit [DecidableEq ι]
open Classical

theorem opn_nonneg (M : Matrix ι κ ℝ) : 0 ≤ opn M := (opn_spec M).1.1

theorem opn_mul_le {μ : Type*} [Fintype μ] [DecidableEq μ] (M : Matrix ι κ ℝ) (N : Matrix κ μ ℝ) : opn (M * N) ≤ opn M * opn N :=
  (opn_spec _).2 ⟨mul_nonneg (opn_nonneg M) (opn_nonneg N), fun v => by
    --> ⊢ (M * N) *ᵥ v ⬝ᵥ (M * N) *ᵥ v ≤ (opn M * opn N) ^ 2 * v ⬝ᵥ v
    grw [← mulVec_mulVec, (opn_spec M).1.2, (opn_spec N).1.2, mul_pow, mul_assoc]⟩

theorem opn_add_le (M N : Matrix ι κ ℝ) : opn (M + N) ≤ opn M + opn N := by
  obtain ⟨⟨m, hM⟩, n, hN⟩ := And.intro (opn_spec M).1 (opn_spec N).1
  --> m : 0 ≤ opn M;  hM : ∀ (v : κ → ℝ), M *ᵥ v ⬝ᵥ M *ᵥ v ≤ opn M ^ 2 * v ⬝ᵥ v;  n : 0 ≤ opn N
  --> hN : ∀ (v : κ → ℝ), N *ᵥ v ⬝ᵥ N *ᵥ v ≤ opn N ^ 2 * v ⬝ᵥ v
  refine (opn_spec _).2 ⟨add_nonneg m n, fun v => ?_⟩
  --> v : κ → ℝ  ⊢ (M + N) *ᵥ v ⬝ᵥ (M + N) *ᵥ v ≤ (opn M + opn N) ^ 2 * v ⬝ᵥ v
  have := dot_self_nonneg v
  --> this : 0 ≤ v ⬝ᵥ v
  have : (M *ᵥ v) ⬝ᵥ (N *ᵥ v) ≤ opn M * opn N * (v ⬝ᵥ v) := le_of_sq_le_sq
    ((dot_sq_le _ _).trans ((mul_le_mul (hM v) (hN v) (dot_self_nonneg _) (by positivity)).trans_eq (by ring))) (by positivity)
  simp only [add_mulVec, add_dotProduct, dotProduct_add, dotProduct_comm (N *ᵥ v) (M *ᵥ v)]
  --> ⊢ M *ᵥ v ⬝ᵥ M *ᵥ v + M *ᵥ v ⬝ᵥ N *ᵥ v + (M *ᵥ v ⬝ᵥ N *ᵥ v + N *ᵥ v ⬝ᵥ N *ᵥ v) ≤ (opn M + opn N) ^ 2 * v ⬝ᵥ v
  linarith [hM v, hN v]

theorem opn_smul (c : ℝ) (M : Matrix ι κ ℝ) : opn (c • M) = |c| * opn M := by
  have h (c : ℝ) (M : Matrix ι κ ℝ) : opn (c • M) ≤ |c| * opn M := (opn_spec _).2 ⟨mul_nonneg (abs_nonneg c) (opn_nonneg M), fun v => by
    --> v : κ → ℝ  ⊢ (c • M) *ᵥ v ⬝ᵥ (c • M) *ᵥ v ≤ (|c| * opn M) ^ 2 * v ⬝ᵥ v
    rw [smul_mulVec, smul_dotProduct, dotProduct_smul, smul_smul, ← sq, mul_pow, sq_abs, mul_assoc]
    --> ⊢ c ^ 2 • (M *ᵥ v ⬝ᵥ M *ᵥ v) ≤ c ^ 2 * (opn M ^ 2 * v ⬝ᵥ v)
    exact mul_le_mul_of_nonneg_left ((opn_spec M).1.2 v) (sq_nonneg c)⟩
  refine (h c M).antisymm ?_
  --> ⊢ |c| * opn M ≤ opn (c • M)
  obtain rfl | c0 := eq_or_ne c 0
  --> ⊢ |0| * opn M ≤ opn (0 • M)
  · simp [opn_nonneg]
  --> c0 : c ≠ 0
  · simpa [c0, le_inv_mul_iff₀] using h c⁻¹ (c • M)

end

theorem opn_transpose (M : Matrix ι κ ℝ) : opn Mᵀ = opn M := by
  have {x y z w : ℝ} (h : x ^ 2 ≤ y * z) (h' : z ≤ w ^ 2 * x) (y0 : 0 ≤ y) : x ≤ w ^ 2 * y := by
    nlinarith [mul_le_mul_of_nonneg_left h' y0, mul_nonneg (sq_nonneg w) y0]
  refine le_antisymm ((opn_spec _).2 ⟨opn_nonneg _, fun v => this ?_ ((opn_spec _).1.2 _) (dot_self_nonneg v)⟩)
    ((opn_spec _).2 ⟨opn_nonneg _, fun v => this ?_ ((opn_spec _).1.2 _) (dot_self_nonneg v)⟩)
  --> v : ι → ℝ  ⊢ (Mᵀ *ᵥ v ⬝ᵥ Mᵀ *ᵥ v) ^ 2 ≤ v ⬝ᵥ v * M *ᵥ Mᵀ *ᵥ v ⬝ᵥ M *ᵥ Mᵀ *ᵥ v
  all_goals refine le_trans ?_ (dot_sq_le _ _); rw [dotProduct_mulVec v, ← mulVec_transpose]
  --> v : κ → ℝ  ⊢ (M *ᵥ v ⬝ᵥ M *ᵥ v) ^ 2 ≤ (Mᵀᵀ *ᵥ v ⬝ᵥ M *ᵥ v) ^ 2
  rfl

theorem nrm_nonneg (M : Matrix ι ι ℝ) : 0 ≤ nrm M := opn_nonneg M

theorem mulVec_sq_le (M : Matrix ι ι ℝ) (v : ι → ℝ) : (M *ᵥ v) ⬝ᵥ (M *ᵥ v) ≤ nrm M ^ 2 * (v ⬝ᵥ v) := (opn_spec M).1.2 v

theorem nrm_le_of_forall (hc : 0 ≤ c) (h : ∀ v, (M *ᵥ v) ⬝ᵥ (M *ᵥ v) ≤ c ^ 2 * (v ⬝ᵥ v)) : nrm M ≤ c := (opn_spec M).2 ⟨hc, h⟩

theorem nrm_mul_le (M N : Matrix ι ι ℝ) : nrm (M * N) ≤ nrm M * nrm N := opn_mul_le M N

theorem nrm_add_le (M N : Matrix ι ι ℝ) : nrm (M + N) ≤ nrm M + nrm N := opn_add_le M N

theorem nrm_smul (c : ℝ) (M : Matrix ι ι ℝ) : nrm (c • M) = |c| * nrm M := opn_smul c M

theorem nrm_le_one_of_orthogonal {G : Matrix ι ι ℝ} (hG : Gᵀ * G = 1) : nrm G ≤ 1 :=
  nrm_le_of_forall zero_le_one fun v => by
    --> ⊢ G *ᵥ v ⬝ᵥ G *ᵥ v ≤ 1 ^ 2 * v ⬝ᵥ v
    rw [dotProduct_mulVec, ← mulVec_transpose, mulVec_mulVec, hG]; /-> ⊢ 1 *ᵥ v ⬝ᵥ v ≤ 1 ^ 2 * v ⬝ᵥ v -/ simp

theorem nrm_pow_le (M : Matrix ι ι ℝ) (k : ℕ) : nrm (M ^ k) ≤ nrm M ^ k := by
  induction k with
  --> ⊢ nrm (M ^ 0) ≤ nrm M ^ 0
  | zero => exact nrm_le_one_of_orthogonal (by simp)
  --> ih : nrm (M ^ k) ≤ nrm M ^ k  ⊢ nrm (M ^ (k + 1)) ≤ nrm M ^ (k + 1)
  | succ k ih => exact (nrm_mul_le _ M).trans (mul_le_mul_of_nonneg_right ih (nrm_nonneg M))

theorem nrm_submatrix_le (M : Matrix ι ι ℝ) (e : κ ≃ ι) : nrm (M.submatrix e e) ≤ nrm M :=
  nrm_le_of_forall (nrm_nonneg M) fun v => by
    --> ⊢ M.submatrix ⇑e ⇑e *ᵥ v ⬝ᵥ M.submatrix ⇑e ⇑e *ᵥ v ≤ nrm M ^ 2 * v ⬝ᵥ v
    simpa [submatrix_mulVec_equiv, Function.comp_assoc] using mulVec_sq_le M (v ∘ e.symm)

theorem nrm_submatrix (M : Matrix ι ι ℝ) (e : κ ≃ ι) : nrm (M.submatrix e e) = nrm M :=
  (nrm_submatrix_le M e).antisymm (by simpa using nrm_submatrix_le (M.submatrix e e) e.symm)

/-- Collatz-Wielandt. -/
theorem nrm_le_of_weights (hM : M.IsSymm) (hc : 0 ≤ c) (w : ι → ℝ) (hw : ∀ i, 0 < w i)
    (h : ∀ i, ∑ j, |M i j| * w j ≤ c * w i) : nrm M ≤ c := by
  refine nrm_le_of_forall hc fun v => ?_
  --> v : ι → ℝ  ⊢ M *ᵥ v ⬝ᵥ M *ᵥ v ≤ c ^ 2 * v ⬝ᵥ v
  have hv (j) : 0 ≤ v j ^ 2 / w j := div_nonneg (sq_nonneg _) (hw j).le
  have h1 (i) : (M *ᵥ v) i ^ 2 ≤ (∑ j, |M i j| * w j) * ∑ j, |M i j| * (v j ^ 2 / w j) :=
    sum_sq_le_sum_mul_sum_of_sq_le_mul _ (fun j _ => mul_nonneg (abs_nonneg _) (hw j).le)
      (fun j _ => mul_nonneg (abs_nonneg _) (hv j)) fun j _ => le_of_eq <| by
        --> i j : ι;  x✝ : j ∈ univ
        --> ⊢ ((fun j => M i j) j * v j) ^ 2 = |M i j| * w j * (|M i j| * (v j ^ 2 / w j))
        have := (hw j).ne'; field_simp; /-> this : w j ≠ 0  ⊢ M i j ^ 2 * v j ^ 2 = v j ^ 2 * |M i j| ^ 2 -/ rw [sq_abs, mul_comm]
  calc _ ≤ ∑ i, c * w i * ∑ j, |M i j| * (v j ^ 2 / w j) := sum_le_sum fun i _ => by
        --> i : ι;  x✝ : i ∈ univ  ⊢ (M *ᵥ v) i * (M *ᵥ v) i ≤ c * w i * ∑ j, |M i j| * (v j ^ 2 / w j)
        rw [← sq]
        --> ⊢ (M *ᵥ v) i ^ 2 ≤ c * w i * ∑ j, |M i j| * (v j ^ 2 / w j)
        exact (h1 i).trans (mul_le_mul_of_nonneg_right (h i) (sum_nonneg fun j _ => mul_nonneg (abs_nonneg _) (hv j)))
    _ = ∑ j, c * (v j ^ 2 / w j) * ∑ i, |M j i| * w i := by
        simp only [mul_sum]; rw [sum_comm]; congr! 2 with j _ i; rw [hM.apply i j]; /-> j : ι;  a✝¹ : j ∈ univ;  i : ι;  a✝ : i ∈ univ  ⊢ c * w i * (|M i j| * (v j ^ 2 / w j)) = c * (v j ^ 2 / w j) * (|M i j| * w i) -/ ring
    _ ≤ ∑ j, c * (v j ^ 2 / w j) * (c * w j) :=
        sum_le_sum fun j _ => mul_le_mul_of_nonneg_left (h j) (mul_nonneg hc (hv j))
    _ = _ := by rw [dotProduct, mul_sum]; congr! 1 with j; have := (hw j).ne'; /-> j : ι;  a✝ : j ∈ univ;  this : w j ≠ 0  ⊢ c * (v j ^ 2 / w j) * (c * w j) = c ^ 2 * (v j * v j) -/ field_simp

theorem mom_zero (M : Matrix ι ι ℝ) (v : ι → ℝ) : mom M v 0 = v ⬝ᵥ v := by simp [mom]

theorem mom_one (M : Matrix ι ι ℝ) (v : ι → ℝ) : mom M v 1 = v ⬝ᵥ (M *ᵥ v) := by simp [mom]

theorem mom_add (hM : M.IsSymm) (v : ι → ℝ) (i j : ℕ) :
    mom M v (i + j) = (M ^ i *ᵥ v) ⬝ᵥ (M ^ j *ᵥ v) := by
  rw [mom, pow_add, ← mulVec_mulVec, dotProduct_mulVec, ← mulVec_transpose, (hM.pow i).eq]

theorem mom_two (hM : M.IsSymm) (v : ι → ℝ) : mom M v 2 = (M *ᵥ v) ⬝ᵥ (M *ᵥ v) := by
  simpa using mom_add hM v 1 1

theorem mom_zero_nonneg (M : Matrix ι ι ℝ) (v : ι → ℝ) : 0 ≤ mom M v 0 :=
  mom_zero M v ▸ dot_self_nonneg v

theorem abs_dot_mulVec_le (M : Matrix ι ι ℝ) (v : ι → ℝ) : |v ⬝ᵥ (M *ᵥ v)| ≤ nrm M * (v ⬝ᵥ v) := by
  refine abs_le_of_sq_le_sq ((dot_sq_le _ _).trans ?_) (mul_nonneg (nrm_nonneg M) (dot_self_nonneg v))
  --> ⊢ v ⬝ᵥ v * M *ᵥ v ⬝ᵥ M *ᵥ v ≤ (nrm M * v ⬝ᵥ v) ^ 2
  nlinarith [mulVec_sq_le M v, dot_self_nonneg v]

/-- Rayleigh. -/
theorem abs_mom_le (M : Matrix ι ι ℝ) (v : ι → ℝ) (k : ℕ) :
    |mom M v k| ≤ nrm M ^ k * mom M v 0 := by
  rw [mom_zero]
  --> ⊢ |mom M v k| ≤ nrm M ^ k * v ⬝ᵥ v
  exact (abs_dot_mulVec_le _ v).trans (mul_le_mul_of_nonneg_right (nrm_pow_le M k) (dot_self_nonneg v))

theorem mom_one_le (M : Matrix ι ι ℝ) (v : ι → ℝ) : mom M v 1 ≤ nrm M * mom M v 0 := by
  simpa using le_of_abs_le (abs_mom_le M v 1)

/-- `u i` is an orthonormal basis of eigenvectors of `M`, with eigenvalues `x i`. -/
structure Eigen (M : Matrix ι ι ℝ) (x : ι → ℝ) (u : Matrix ι ι ℝ) : Prop where
  orth : u * uᵀ = 1
  nrm_eq : nrm M = ‖x‖
  pow_eq : ∀ k : ℕ, M ^ k = uᵀ * diagonal (x ^ k) * u

theorem isDiag_of_max (hM : M.IsSymm) {d : ι → ℝ} (hd : d.Injective)
    (h : ∀ R : Matrix ι ι ℝ, R * Rᵀ = 1 → ∑ k, d k * (R * M * Rᵀ) k k ≤ ∑ k, d k * M k k) : M.IsDiag := by
  have h1 (w : ι → ℝ) (c : ℝ) (hc : c * (w ⬝ᵥ w) = 2) : c ^ 2 * (w ⬝ᵥ M *ᵥ w) * (w ⬝ᵥ (d * w)) ≤ 2 * c * (w ⬝ᵥ (d * M *ᵥ w)) := by
    let R := 1 - c • vecMulVec w w
    have e (N : Matrix ι ι ℝ) (i j) :
        (R * N * Rᵀ) i j = N i j - c * w i * (Nᵀ *ᵥ w) j - c * w j * (N *ᵥ w) i + c ^ 2 * (w ⬝ᵥ N *ᵥ w) * w i * w j := by
      simp [R, sub_mul, mul_sub, vecMulVec_mul, mul_vecMulVec, vecMulVec_mulVec, vecMul_vecMulVec, vecMulVec_apply, mulVec_transpose, dotProduct_mulVec]
      --> ⊢ N i j - c * (w i * (w ᵥ* N) j) - (c * ((N *ᵥ w) i * w j) - c * (c * (w ᵥ* N ⬝ᵥ w * (w i * w j)))) = N i j - c * w i * (w ᵥ* N) j - c * w j * (N *ᵥ w) i + c ^ 2 * w ᵥ* N ⬝ᵥ w * w i * w j
      ring
    have := h R (by ext i j; have := e 1 i j; simp only [mul_one, transpose_one, one_mulVec] at this; /-> i j : ι;  this : (R * Rᵀ) i j = 1 i j - c * w i * w j - c * w j * w i + c ^ 2 * w ⬝ᵥ w * w i * w j  ⊢ (R * Rᵀ) i j = 1 i j -/ linear_combination this + c * w i * w j * hc)
    --> this : ∑ k, d k * (R * M * Rᵀ) k k ≤ ∑ k, d k * M k k
    rw [← sub_nonpos] at this ⊢
    --> this : ∑ k, d k * (R * M * Rᵀ) k k - ∑ k, d k * M k k ≤ 0
    --> ⊢ c ^ 2 * w ⬝ᵥ M *ᵥ w * w ⬝ᵥ (d * w) - 2 * c * w ⬝ᵥ (d * M *ᵥ w) ≤ 0
    refine le_trans (le_of_eq ?_) this
    --> ⊢ … = ∑ k, d k * (R * M * Rᵀ) k k - ∑ k, d k * M k k
    simp only [e, hM.eq]
    --> ⊢ … = ∑ x, d x * (M x x - c * w x * (M *ᵥ w) x - c * w x * (M *ᵥ w) x + c ^ 2 * w ⬝ᵥ M *ᵥ w * w x * w x) - ∑ k, d k * M k k
    generalize w ⬝ᵥ M *ᵥ w = y
    --> y : ℝ
    --> ⊢ c ^ 2 * y * w ⬝ᵥ (d * w) - 2 * c * w ⬝ᵥ (d * M *ᵥ w) = ∑ x, d x * (… + c ^ 2 * y * w x * w x) - ∑ k, d k * M k k
    simp only [dotProduct, mul_sum, ← sum_sub_distrib, Pi.mul_apply]
    --> ⊢ ∑ x, (c ^ 2 * y * (w x * (d x * w x)) - 2 * c * (w x * (d x * (M *ᵥ w) x))) = ∑ x, (… - d x * M x x)
    exact sum_congr rfl fun _ _ => by ring
  intro i j n
  --> i j : ι;  n : i ≠ j  ⊢ M i j = 0
  have h2 (t : ℝ) : (t - t ^ 3) * ((d i - d j) * M i j) ≤ t ^ 2 * ((d i - d j) * (M i i - M j j)) := by
    have := h1 (Pi.single i 1 + Pi.single j t) (2 / (1 + t ^ 2)) (by simp [n, n.symm]; /-> ⊢ 2 / (1 + t ^ 2) * (1 + t * t) = 2 -/ field_simp)
    --> this : (2 / (1 + t ^ 2)) ^ 2 * (Pi.single i 1 + Pi.single j t) ⬝ᵥ M *ᵥ (Pi.single i 1 + Pi.single j t) * (Pi.single i 1 + Pi.single j t) ⬝ᵥ (d * (Pi.single i 1 + Pi.single j t)) ≤ 2 * (2 / (1 + t ^ 2)) * (Pi.single i 1 + Pi.single j t) ⬝ᵥ (d * M *ᵥ (Pi.single i 1 + Pi.single j t))
    simp [mulVec_add, n, n.symm, hM.apply i j] at this
    --> this : (2 / (1 + t ^ 2)) ^ 2 * (M i i + t * M i j + t * (M i j + t * M j j)) * (d i + t * (d j * t)) ≤ 2 * (2 / (1 + t ^ 2)) * (d i * (M i i + t * M i j) + t * (d j * (M i j + t * M j j)))
    field_simp at this; /-> this : … * (d i + t ^ 2 * d j) ≤ (1 + t ^ 2) * ((M i i + t * M i j) * d i + t * (M i j + t * M j j) * d j) -/ linarith
  refine eq_zero_of_ne_zero_of_mul_left_eq_zero (sub_ne_zero.2 (hd.ne n)) ?_
  --> ⊢ (d i - d j) * M i j = 0
  generalize (d i - d j) * M i j = B, (d i - d j) * (M i i - M j j) = A at h2
  --> B A : ℝ;  h2 : ∀ (t : ℝ), (t - t ^ 3) * B ≤ t ^ 2 * A  ⊢ B = 0
  by_contra B0
  --> B0 : ¬B = 0  ⊢ False
  obtain ⟨t, ht⟩ := exists_nat_gt (A / |B|)
  --> t : ℕ;  ht : A / |B| < ↑t
  rw [div_lt_iff₀ (abs_pos.2 B0)] at ht
  --> ht : A < ↑t * |B|
  have := mul_lt_mul_of_pos_left ht (sq_pos_of_pos t.cast_add_one_pos)
  --> this : (↑t + 1) ^ 2 * A < (↑t + 1) ^ 2 * (↑t * |B|)
  have : 0 ≤ |B| * t * (t + 1) := by positivity
  obtain e | e := abs_choice B <;> simp only [e] at * <;> linarith [h2 (t + 1), h2 (-t - 1)]

theorem exists_isDiag (hM : M.IsSymm) : ∃ u : Matrix ι ι ℝ, u * uᵀ = 1 ∧ (u * M * uᵀ).IsDiag := by
  obtain ⟨d, hd⟩ := Countable.exists_injective_nat ι
  --> d : ι → ℕ;  hd : Function.Injective d
  have : IsCompact {u : Matrix ι ι ℝ | u * uᵀ = 1} :=
    (isCompact_univ_pi fun _ : ι => isCompact_univ_pi fun _ : ι => isCompact_Icc (a := (-1 : ℝ)) (b := 1)).of_isClosed_subset
      (isClosed_eq (X := Matrix ι ι ℝ) (continuous_id.matrix_mul continuous_id.matrix_transpose) continuous_const) fun u hu i _ j _ => abs_le.1 <|
        abs_le_one_iff_mul_self_le_one.2 <| (single_le_sum (fun j _ => mul_self_nonneg (u i j)) (mem_univ j)).trans_eq
          ((congrFun₂ hu i i).trans (one_apply_eq i))
  obtain ⟨u, hu : u * uᵀ = 1, h⟩ := this.exists_isMaxOn (f := fun u => ∑ k, (d k : ℝ) * (u * M * uᵀ) k k) ⟨1, by simp⟩
    (Continuous.continuousOn (by fun_prop))
  --> u : Matrix ι ι ℝ;  hu : u * uᵀ = 1
  --> h : IsMaxOn (fun u => ∑ k, ↑(d k) * (u * M * uᵀ) k k) {u | u * uᵀ = 1} u
  refine ⟨u, hu, isDiag_of_max (by simp [Matrix.IsSymm, hM.eq, mul_assoc]) (Nat.cast_injective.comp hd) fun R hR => ?_⟩
  --> R : Matrix ι ι ℝ;  hR : R * Rᵀ = 1
  --> ⊢ ∑ k, (Nat.cast ∘ d) k * (R * (u * M * uᵀ) * Rᵀ) k k ≤ ∑ k, (Nat.cast ∘ d) k * (u * M * uᵀ) k k
  simpa [mul_assoc] using @h (R * u) (by simp [mul_assoc R, ← mul_assoc u, hu, hR])

theorem nrm_conj_le {u : Matrix ι ι ℝ} (hu : u * uᵀ = 1) (M : Matrix ι ι ℝ) : nrm (u * M * uᵀ) ≤ nrm M :=
  (nrm_mul_le _ _).trans <| (mul_le_of_le_one_right (nrm_nonneg _) (nrm_le_one_of_orthogonal hu)).trans <|
    (nrm_mul_le _ _).trans (mul_le_of_le_one_left (nrm_nonneg _) (nrm_le_one_of_orthogonal (mul_eq_one_comm.1 hu)))

theorem nrm_diagonal (x : ι → ℝ) : nrm (diagonal x) = ‖x‖ := by
  refine le_antisymm (nrm_le_of_forall (norm_nonneg x) fun v => ?_) ((pi_norm_le_iff_of_nonneg (nrm_nonneg _)).2 fun i =>
    abs_le_of_sq_le_sq (by simpa [sq] using mulVec_sq_le (diagonal x) (Pi.single i 1)) (nrm_nonneg _))
  --> v : ι → ℝ  ⊢ diagonal x *ᵥ v ⬝ᵥ diagonal x *ᵥ v ≤ ‖x‖ ^ 2 * v ⬝ᵥ v
  simp only [dotProduct, mulVec_diagonal, mul_sum, ← sq, mul_pow]
  --> ⊢ ∑ x_1, x x_1 ^ 2 * v x_1 ^ 2 ≤ ∑ i, ‖x‖ ^ 2 * v i ^ 2
  exact sum_le_sum fun i _ => by grw [← norm_le_pi_norm x i, Real.norm_eq_abs, sq_abs]

theorem exists_eigen (hM : M.IsSymm) : ∃ x u, Eigen M x u := by
  obtain ⟨u, hu, h⟩ := exists_isDiag hM
  --> u : Matrix ι ι ℝ;  hu : u * uᵀ = 1;  h : (u * M * uᵀ).IsDiag
  have hu' := mul_eq_one_comm.1 hu
  --> hu' : uᵀ * u = 1
  have e (X) : uᵀ * (u * X) = X := by rw [← mul_assoc, hu', one_mul]
  refine ⟨diag (u * M * uᵀ), u, hu, ?_, fun k => ?_⟩
  --> ⊢ nrm M = ‖(u * M * uᵀ).diag‖
  · rw [← nrm_diagonal, h.diagonal_diag]
    --> ⊢ nrm M = nrm (u * M * uᵀ)
    exact (nrm_conj_le hu M).antisymm' (by simpa [mul_assoc, e, hu'] using nrm_conj_le (u := uᵀ) hu' (u * M * uᵀ))
  --> k : ℕ  ⊢ M ^ k = uᵀ * diagonal ((u * M * uᵀ).diag ^ k) * u
  · rw [← diagonal_pow, h.diagonal_diag, show (u * M * uᵀ) ^ k = _ from Units.conj_pow ⟨u, uᵀ, hu, hu'⟩ M k]
    --> ⊢ M ^ k = uᵀ * (↑{ val := u, inv := uᵀ, val_inv := hu, inv_val := hu' } * M ^ k * ↑{ val := u, inv := uᵀ, val_inv := hu, inv_val := hu' }⁻¹) * u
    simp [mul_assoc, e, hu']

theorem Eigen.dot_eq {x : ι → ℝ} {u : Matrix ι ι ℝ} (h : Eigen M x u) (i j : ι) :
    u i ⬝ᵥ u j = if i = j then 1 else 0 := congr($h.orth i j)

theorem Eigen.abs_le {x : ι → ℝ} {u : Matrix ι ι ℝ} (h : Eigen M x u) (i : ι) : |x i| ≤ nrm M :=
  h.nrm_eq ▸ norm_le_pi_norm x i

theorem Eigen.exists_top [Nonempty ι] {x : ι → ℝ} {u : Matrix ι ι ℝ} (h : Eigen M x u) : ∃ i, |x i| = nrm M := by
  obtain ⟨i, hi⟩ := Finite.exists_max fun i => |x i|
  --> i : ι;  hi : ∀ (x_1 : ι), |x x_1| ≤ |x i|
  exact ⟨i, (h.abs_le i).antisymm (h.nrm_eq ▸ (pi_norm_le_iff_of_nonneg (abs_nonneg _)).2 hi)⟩

theorem Eigen.mom_eq {x : ι → ℝ} {u : Matrix ι ι ℝ} (h : Eigen M x u) (v : ι → ℝ) (k : ℕ) :
    mom M v k = ∑ i, (u i ⬝ᵥ v) ^ 2 * x i ^ k := by
  rw [mom, h.pow_eq, ← mulVec_mulVec, ← mulVec_mulVec, dotProduct_mulVec, vecMul_transpose]
  --> ⊢ u *ᵥ v ⬝ᵥ diagonal (x ^ k) *ᵥ u *ᵥ v = ∑ i, (u i ⬝ᵥ v) ^ 2 * x i ^ k
  refine sum_congr rfl fun i _ => ?_
  --> i : ι;  x✝ : i ∈ univ  ⊢ (u *ᵥ v) i * (diagonal (x ^ k) *ᵥ u *ᵥ v) i = (u i ⬝ᵥ v) ^ 2 * x i ^ k
  rw [mulVec_diagonal]; simp only [mulVec, Pi.pow_apply]; /-> ⊢ (fun j => u i j) ⬝ᵥ v * (x i ^ k * (fun j => u i j) ⬝ᵥ v) = (u i ⬝ᵥ v) ^ 2 * x i ^ k -/ ring

theorem Eigen.trace_mul {x : ι → ℝ} {u : Matrix ι ι ℝ} (h : Eigen M x u) (G : Matrix ι ι ℝ) (k : ℕ) :
    trace (G * M ^ k) = ∑ i, u i ⬝ᵥ (G *ᵥ u i) * x i ^ k := by
  rw [h.pow_eq, ← mul_assoc, trace_mul_comm, ← mul_assoc G, ← mul_assoc]
  --> ⊢ (u * (G * uᵀ) * diagonal (x ^ k)).trace = ∑ i, u i ⬝ᵥ G *ᵥ u i * x i ^ k
  exact sum_congr rfl fun i _ => mul_diagonal ..

theorem Eigen.trace_eq {x : ι → ℝ} {u : Matrix ι ι ℝ} (h : Eigen M x u) (k : ℕ) :
    trace (M ^ k) = ∑ i, x i ^ k := by
  simpa [h.dot_eq] using h.trace_mul 1 k

theorem sum_pow_add_le {s : Finset ι} {x : ι → ℝ} (hp : Even p) (k : ℕ) (h : ∀ i ∈ s, |x i| ≤ c) :
    ∑ i ∈ s, |x i ^ (p + k)| ≤ (∑ i ∈ s, x i ^ p) * c ^ k := by
  rw [sum_mul]
  --> ⊢ ∑ i ∈ s, |x i ^ (p + k)| ≤ ∑ i ∈ s, x i ^ p * c ^ k
  refine sum_le_sum fun i hi => ?_
  --> i : ι;  hi : i ∈ s  ⊢ |x i ^ (p + k)| ≤ x i ^ p * c ^ k
  rw [abs_pow, pow_add, ← hp.pow_abs (x i)]
  --> ⊢ |x i| ^ p * |x i| ^ k ≤ |x i| ^ p * c ^ k
  gcongr; /-> ⊢ |x i| ≤ c -/ exact h i hi

theorem trace_pow_nonneg (hM : M.IsSymm) (hp : Even p) : 0 ≤ trace (M ^ p) := by
  obtain ⟨x, u, h⟩ := exists_eigen hM
  --> x : ι → ℝ;  u : Matrix ι ι ℝ;  h : Eigen M x u
  exact h.trace_eq p ▸ sum_nonneg fun i _ => hp.pow_nonneg _

theorem nrm_pow_le_trace (hM : M.IsSymm) (hp : Even p) (hp0 : 0 < p) :
    nrm M ^ p ≤ trace (M ^ p) := by
  obtain ⟨x, u, h⟩ := exists_eigen hM
  --> x : ι → ℝ;  u : Matrix ι ι ℝ;  h : Eigen M x u
  rcases isEmpty_or_nonempty ι with _ | _
  --> h✝ : IsEmpty ι
  · simp [h.nrm_eq, Subsingleton.elim x 0, hp0.ne']
  --> h✝ : Nonempty ι
  obtain ⟨i, hi⟩ := h.exists_top
  --> i : ι;  hi : |x i| = nrm M
  rw [h.trace_eq, ← hi, hp.pow_abs]
  --> ⊢ x i ^ p ≤ ∑ i, x i ^ p
  exact single_le_sum (fun i _ => hp.pow_nonneg (x i)) (mem_univ i)

theorem nrm_le_of_trace (hM : M.IsSymm) (hp : Even p) (hp0 : 0 < p) (hc : 0 ≤ c)
    (h : trace (M ^ p) ≤ c ^ p) : nrm M ≤ c :=
  le_of_pow_le_pow_left₀ hp0.ne' hc ((nrm_pow_le_trace hM hp hp0).trans h)

theorem abs_trace_pow_add_le (hM : M.IsSymm) (hp : Even p) (k : ℕ) :
    |trace (M ^ (p + k))| ≤ trace (M ^ p) * nrm M ^ k := by
  obtain ⟨x, u, h⟩ := exists_eigen hM
  --> x : ι → ℝ;  u : Matrix ι ι ℝ;  h : Eigen M x u
  rw [h.trace_eq, h.trace_eq]
  --> ⊢ |∑ i, x i ^ (p + k)| ≤ (∑ i, x i ^ p) * nrm M ^ k
  exact (abs_sum_le_sum_abs _ _).trans (sum_pow_add_le hp k fun i _ => h.abs_le i)

theorem trace_pow_add_le (hM : M.IsSymm) (hp : Even p) (k : ℕ) :
    trace (M ^ (p + k)) ≤ trace (M ^ p) * nrm M ^ k := le_of_abs_le (abs_trace_pow_add_le hM hp k)

theorem trace_pow_le_card (hM : M.IsSymm) (k : ℕ) :
    trace (M ^ k) ≤ Fintype.card ι * nrm M ^ k := by
  simpa using trace_pow_add_le hM Even.zero k

/-- A twist can only lower the trace of an even power. -/
theorem abs_trace_mul_pow_le (hM : M.IsSymm) (hp : Even p) (G : Matrix ι ι ℝ) :
    |trace (G * M ^ p)| ≤ nrm G * trace (M ^ p) := by
  obtain ⟨x, u, h⟩ := exists_eigen hM
  --> x : ι → ℝ;  u : Matrix ι ι ℝ;  h : Eigen M x u
  rw [h.trace_mul, h.trace_eq, mul_sum]
  --> ⊢ |∑ i, u i ⬝ᵥ G *ᵥ u i * x i ^ p| ≤ ∑ i, nrm G * x i ^ p
  refine (abs_sum_le_sum_abs _ _).trans (sum_le_sum fun i _ => ?_)
  --> i : ι;  x✝ : i ∈ univ  ⊢ |u i ⬝ᵥ G *ᵥ u i * x i ^ p| ≤ nrm G * x i ^ p
  rw [abs_mul, abs_of_nonneg (hp.pow_nonneg (x i))]
  --> ⊢ |u i ⬝ᵥ G *ᵥ u i| * x i ^ p ≤ nrm G * x i ^ p
  exact mul_le_mul_of_nonneg_right (by simpa [h.dot_eq] using abs_dot_mulVec_le G (u i)) (hp.pow_nonneg _)

theorem abs_trace_pow_le_of_le (hM : M.IsSymm) (hp : Even p) (hp0 : 0 < p) (hpq : p ≤ q) (hc : 0 ≤ c)
    (h : trace (M ^ p) ≤ c ^ p) : |trace (M ^ q)| ≤ c ^ q := by
  obtain ⟨k, rfl⟩ := Nat.exists_eq_add_of_le hpq
  --> k : ℕ;  hpq : p ≤ p + k  ⊢ |(M ^ (p + k)).trace| ≤ c ^ (p + k)
  have := nrm_nonneg M
  --> this : 0 ≤ nrm M
  grw [abs_trace_pow_add_le hM hp k, h, nrm_le_of_trace hM hp hp0 hc h, pow_add]

/-- Schatten monotonicity. -/
theorem trace_pow_le_of_le (hM : M.IsSymm) (hp : Even p) (hp0 : 0 < p) (hpq : p ≤ q) (hc : 0 ≤ c)
    (h : trace (M ^ p) ≤ c ^ p) : trace (M ^ q) ≤ c ^ q :=
  le_of_abs_le (abs_trace_pow_le_of_le hM hp hp0 hpq hc h)

theorem le_trace_pow_of_le (hM : M.IsSymm) (hp : Even p) (hp0 : 0 < p) (hpq : p ≤ q) (hc : 0 ≤ c)
    (h : c ^ q ≤ trace (M ^ q)) : c ^ p ≤ trace (M ^ p) := by
  have h0 := trace_pow_nonneg hM hp
  --> h0 : 0 ≤ (M ^ p).trace
  have e := Real.rpow_inv_natCast_pow h0 hp0.ne'
  --> e : ((M ^ p).trace ^ (↑p)⁻¹) ^ p = (M ^ p).trace
  have h1 := Real.rpow_nonneg h0 (p : ℝ)⁻¹
  --> h1 : 0 ≤ (M ^ p).trace ^ (↑p)⁻¹
  rw [← e]
  --> ⊢ c ^ p ≤ ((M ^ p).trace ^ (↑p)⁻¹) ^ p
  exact pow_le_pow_left₀ hc (le_of_pow_le_pow_left₀ (by omega) h1
    (h.trans (trace_pow_le_of_le hM hp hp0 hpq h1 e.ge))) p

/-- Constants don't matter in exponential growth. -/
theorem le_of_frequently_pow_le {x y K : ℝ} (hy : 0 ≤ y) (h : ∀ n₀ : ℕ, ∃ n, n₀ ≤ n ∧ x ^ n ≤ K * y ^ n) :
    x ≤ y := by
  by_contra! hxy
  --> hxy : y < x  ⊢ False
  have hx := hy.trans_lt hxy
  --> hx : 0 < x
  have := (tendsto_pow_atTop_nhds_zero_of_lt_one (div_nonneg hy hx.le) ((div_lt_one hx).2 hxy)).const_mul K
  --> this : Filter.Tendsto (fun x_1 => K * (y / x) ^ x_1) Filter.atTop (nhds (K * 0))
  obtain ⟨n₀, h₀⟩ := (this.eventually_lt_const (u := 1) (by simp)).exists_forall_of_atTop
  --> n₀ : ℕ;  h₀ : ∀ (b : ℕ), n₀ ≤ b → K * (y / x) ^ b < 1
  obtain ⟨n, hn, hle⟩ := h n₀
  --> n : ℕ;  hn : n₀ ≤ n;  hle : x ^ n ≤ K * y ^ n
  have := h₀ n hn
  --> this : K * (y / x) ^ n < 1
  rw [div_pow, ← mul_div_assoc, div_lt_one (by positivity)] at this
  --> this : K * y ^ n < x ^ n
  linarith

theorem le_nrm_of_trace (hM : M.IsSymm) {K : ℝ}
    (h : ∀ n₀ : ℕ, ∃ n, n₀ ≤ n ∧ c ^ n ≤ K * trace (M ^ n)) : c ≤ nrm M := by
  refine le_of_frequently_pow_le (K := |K| * trace (M ^ 0)) (nrm_nonneg M) fun n₀ => ?_
  --> n₀ : ℕ  ⊢ ∃ n, n₀ ≤ n ∧ c ^ n ≤ |K| * (M ^ 0).trace * nrm M ^ n
  obtain ⟨n, hn, hle⟩ := h n₀
  --> n : ℕ;  hn : n₀ ≤ n;  hle : c ^ n ≤ K * (M ^ n).trace
  refine ⟨n, hn, hle.trans ((le_abs_self _).trans ?_)⟩
  --> ⊢ |K * (M ^ n).trace| ≤ |K| * (M ^ 0).trace * nrm M ^ n
  grw [abs_mul, mul_assoc, ← abs_trace_pow_add_le hM Even.zero n, zero_add]

theorem exists_gt_of_mean {α : Type*} [Fintype α] {w x : α → ℝ} (hw : ∀ i, 0 ≤ w i)
    (h : th * ∑ i, w i * x i ^ 0 < ∑ i, w i * x i ^ 1) : ∃ i, th < x i := by
  rw [mul_sum] at h
  --> h : ∑ i, th * (w i * x i ^ 0) < ∑ i, w i * x i ^ 1
  obtain ⟨i, -, hi⟩ := exists_lt_of_sum_lt h
  --> i : α;  hi : th * (w i * x i ^ 0) < w i * x i ^ 1
  exact ⟨i, lt_of_mul_lt_mul_left (by linarith) (hw i)⟩

theorem Eigen.gap {x : ι → ℝ} {u : Matrix ι ι ℝ} (e : Eigen M x u) (hp : Even p) (hp0 : 0 < p) (hth : 0 ≤ th)
    (hv : th * mom M v 0 < mom M v 1) (j : ι) (h : ∑ i ∈ univ.erase j, x i ^ p ≤ th ^ p) : Gap M p th := by
  have small (i) (hi : i ∈ univ.erase j) : |x i| ≤ th := le_of_pow_le_pow_left₀ hp0.ne' hth <| by
    --> i : ι;  hi : i ∈ univ.erase j  ⊢ |x i| ^ p ≤ th ^ p
    rw [hp.pow_abs]; /-> ⊢ x i ^ p ≤ th ^ p -/ exact (single_le_sum (fun i _ => hp.pow_nonneg (x i)) hi).trans h
  have big (i) (hi : th < |x i|) : i = j := by
    by_contra hij; /-> hij : ¬i = j  ⊢ False -/ exact hi.not_ge (small i (by simpa))
  rw [e.mom_eq, e.mom_eq] at hv
  --> hv : th * ∑ i, (u i ⬝ᵥ v) ^ 2 * x i ^ 0 < ∑ i, (u i ⬝ᵥ v) ^ 2 * x i ^ 1
  obtain ⟨i, hi⟩ := exists_gt_of_mean (fun _ => sq_nonneg _) hv
  --> i : ι;  hi : th < x i
  obtain rfl := big i (hi.trans_le (le_abs_self _))
  --> h : ∑ i ∈ univ.erase i, x i ^ p ≤ th ^ p;  small : ∀ i_1 ∈ univ.erase i, |x i_1| ≤ th
  --> big : ∀ (i_1 : ι), th < |x i_1| → i_1 = i
  have : Nonempty ι := ⟨i⟩
  obtain ⟨k, hk⟩ := e.exists_top
  --> k : ι;  hk : |x k| = nrm M
  obtain rfl := big k (hk ▸ hi.trans_le (le_of_abs_le (e.abs_le i)))
  --> hi : th < x k;  h : ∑ i ∈ univ.erase k, x i ^ p ≤ th ^ p;  small : ∀ i ∈ univ.erase k, |x i| ≤ th
  --> big : ∀ (i : ι), th < |x i| → i = k
  rw [abs_of_pos (hth.trans_lt hi)] at hk
  --> hk : x k = nrm M
  refine ⟨fun v => Temple.of_sum (fun _ => sq_nonneg _) (fun i => ?_) (e.mom_eq v), fun L hL => ?_⟩
  --> hv : th * ∑ i, (u i ⬝ᵥ v✝) ^ 2 * x i ^ 0 < ∑ i, (u i ⬝ᵥ v✝) ^ 2 * x i ^ 1  ⊢ x i = nrm M ∨ |x i| ≤ th
  · exact (lt_or_ge th |x i|).imp_left fun h => big i h ▸ hk
  --> L : ℕ;  hL : p ≤ L  ⊢ (M ^ L).trace ≤ nrm M ^ L + th ^ L
  · obtain ⟨n, rfl⟩ := Nat.exists_eq_add_of_le hL
    --> n : ℕ;  hL : p ≤ p + n  ⊢ (M ^ (p + n)).trace ≤ nrm M ^ (p + n) + th ^ (p + n)
    rw [e.trace_eq, ← add_sum_erase _ _ (mem_univ k), hk, add_le_add_iff_left]
    --> ⊢ ∑ x_1 ∈ univ.erase k, x x_1 ^ (p + n) ≤ th ^ (p + n)
    refine (sum_le_sum fun _ _ => le_abs_self _).trans ?_
    --> ⊢ ∑ i ∈ univ.erase k, |x i ^ (p + n)| ≤ th ^ (p + n)
    grw [sum_pow_add_le hp n small, h, pow_add]

/-- The gap from a trace bound. -/
theorem gap_of_trace (hM : M.IsSymm) (hp : Even p) (hp0 : 0 < p) (hth : 0 ≤ th)
    (hv : th * mom M v 0 < mom M v 1) (h : trace (M ^ p) ≤ nrm M ^ p + th ^ p) : Gap M p th := by
  obtain ⟨x, u, e⟩ := exists_eigen hM
  --> x : ι → ℝ;  u : Matrix ι ι ℝ;  e : Eigen M x u
  rcases isEmpty_or_nonempty ι with _ | _
  --> h✝ : IsEmpty ι
  · simp [mom] at hv
  --> h✝ : Nonempty ι
  obtain ⟨j, hj⟩ := e.exists_top
  --> j : ι;  hj : |x j| = nrm M
  refine e.gap hp hp0 hth hv j ?_
  --> ⊢ ∑ i ∈ univ.erase j, x i ^ p ≤ th ^ p
  rwa [e.trace_eq, ← add_sum_erase _ _ (mem_univ j), ← hj, hp.pow_abs, add_le_add_iff_left] at h

theorem Sector.isSymm (hQ : Sector Q M) (hM : M.IsSymm) : (Q * M).IsSymm := by
  rw [Matrix.IsSymm, transpose_mul, hM.eq, hQ.symm.eq, hQ.comm]

theorem Sector.pow (hQ : Sector Q M) (hp0 : 0 < p) : (Q * M) ^ p = Q * M ^ p := by
  rw [Commute.mul_pow hQ.comm, IsIdempotentElem.pow_eq hQ.idem hp0.ne']

theorem Sector.mom_eq (hQ : Sector Q M) (v : ι → ℝ) :
    mom (Q * M) (Q *ᵥ v) = fun k => v ⬝ᵥ ((Q * M ^ k) *ᵥ v) := by
  ext k
  --> k : ℕ  ⊢ mom (Q * M) (Q *ᵥ v) k = v ⬝ᵥ (Q * M ^ k) *ᵥ v
  rw [mom, dotProduct_comm, dotProduct_mulVec, ← mulVec_transpose, hQ.symm.eq, dotProduct_comm,
    mulVec_mulVec, mulVec_mulVec]
  --> ⊢ v ⬝ᵥ (Q * (Q * M) ^ k * Q) *ᵥ v = v ⬝ᵥ (Q * M ^ k) *ᵥ v
  congr 2
  --> ⊢ Q * (Q * M) ^ k * Q = Q * M ^ k
  rcases k.eq_zero_or_pos with rfl | hk
  --> ⊢ Q * (Q * M) ^ 0 * Q = Q * M ^ 0
  · simpa using hQ.idem
  --> hk : k > 0
  · rw [hQ.pow hk, ← mul_assoc, hQ.idem, mul_assoc, ← Commute.pow_right hQ.comm, ← mul_assoc, hQ.idem]

theorem Sector.nrm_le (hQ : Sector Q M) : nrm (Q * M) ≤ nrm M :=
  (nrm_mul_le Q M).trans <| mul_le_of_le_one_left (nrm_nonneg M) <|
    nrm_le_of_forall zero_le_one fun v => by
      --> ⊢ Q *ᵥ v ⬝ᵥ Q *ᵥ v ≤ 1 ^ 2 * v ⬝ᵥ v
      have := dot_self_nonneg (v - Q *ᵥ v)
      --> this : 0 ≤ (v - Q *ᵥ v) ⬝ᵥ (v - Q *ᵥ v)
      have e := mom_two hQ.symm v
      --> e : mom Q v 2 = Q *ᵥ v ⬝ᵥ Q *ᵥ v
      simp only [mom, sq, hQ.idem, sub_dotProduct, dotProduct_sub, dotProduct_comm _ v] at e this
      --> e : v ⬝ᵥ Q *ᵥ v = Q *ᵥ v ⬝ᵥ Q *ᵥ v
      --> this : 0 ≤ v ⬝ᵥ v - v ⬝ᵥ Q *ᵥ v - (v ⬝ᵥ Q *ᵥ v - Q *ᵥ v ⬝ᵥ Q *ᵥ v)
      linarith

/-- The top eigenvalue is in the sector, if the twisted traces are nonnegative (`K = |G|`). -/
theorem Sector.nrm_eq (hQ : Sector Q M) (hM : M.IsSymm) {K : ℝ}
    (h : ∀ n, Even n → 0 < n → trace (M ^ n) ≤ K * trace (Q * M ^ n)) : nrm (Q * M) = nrm M := by
  refine hQ.nrm_le.antisymm (le_nrm_of_trace (K := K) (hQ.isSymm hM) fun n => ⟨2 * (n + 1), by omega, ?_⟩)
  --> n : ℕ  ⊢ nrm M ^ (2 * (n + 1)) ≤ K * ((Q * M) ^ (2 * (n + 1))).trace
  rw [hQ.pow (by omega)]
  --> ⊢ nrm M ^ (2 * (n + 1)) ≤ K * (Q * M ^ (2 * (n + 1))).trace
  exact (nrm_pow_le_trace hM (by simp) (by omega)).trans (h _ (by simp) (by omega))

/-- The gap in a sector, from a trace bound and a lower bound `mu` on a Rayleigh quotient. -/
theorem Sector.gap (hQ : Sector Q M) (hM : M.IsSymm) (hp : Even p) (hp0 : 0 < p) (hth : 0 ≤ th)
    (hmu : th < mu) (h0 : 0 < v ⬝ᵥ (Q *ᵥ v)) (h1 : mu * (v ⬝ᵥ (Q *ᵥ v)) ≤ v ⬝ᵥ ((Q * M) *ᵥ v))
    (h : trace (Q * M ^ p) ≤ mu ^ p + th ^ p) :
    mu ≤ nrm (Q * M) ∧ (∀ u, Temple (fun k => u ⬝ᵥ ((Q * M ^ k) *ᵥ u)) (nrm (Q * M)) th) ∧
      ∀ L, p ≤ L → trace (Q * M ^ L) ≤ nrm (Q * M) ^ L + th ^ L := by
  have e0 : mom (Q * M) (Q *ᵥ v) 0 = v ⬝ᵥ (Q *ᵥ v) := by simp [hQ.mom_eq]
  have e1 : mom (Q * M) (Q *ᵥ v) 1 = v ⬝ᵥ ((Q * M) *ᵥ v) := by simp [hQ.mom_eq]
  have hl : mu ≤ nrm (Q * M) := le_of_mul_le_mul_right (h1.trans (e0 ▸ e1 ▸ mom_one_le _ _)) h0
  have g := gap_of_trace (v := Q *ᵥ v) (hQ.isSymm hM) hp hp0 hth (by rw [e0, e1]; /-> ⊢ th * v ⬝ᵥ Q *ᵥ v < v ⬝ᵥ (Q * M) *ᵥ v -/ nlinarith)
    (by have := hth.trans hmu.le; /-> this : 0 ≤ mu  ⊢ ((Q * M) ^ p).trace ≤ nrm (Q * M) ^ p + th ^ p -/ grw [hQ.pow hp0, h, hl])
  --> g : Gap (Q * M) p th
  exact ⟨hl, fun u => hQ.mom_eq u ▸ g.temple _, fun L hL => hQ.pow (hp0.trans_le hL) ▸ g.trace_le L hL⟩

end SpecNorm

section SpecFrob
variable {ι κ μ : Type*} [Fintype ι] [Fintype κ] [Fintype μ]

/-- A matrix as a vector. -/
def flat {ι κ : Type*} (X : Matrix ι κ ℝ) (x : ι × κ) : ℝ := X x.1 x.2

theorem flat_dot (X Y : Matrix ι κ ℝ) : flat X ⬝ᵥ flat Y = trace (X * Yᵀ) :=
  Fintype.sum_prod_type _

theorem frob2_eq_trace (X : Matrix ι κ ℝ) : frob2 X = trace (X * Xᵀ) := by
  simp only [frob2, sq]; /-> ⊢ ∑ x, ∑ x_1, X x x_1 * X x x_1 = (X * Xᵀ).trace -/ rfl

theorem frob2_eq_dot (X : Matrix ι κ ℝ) : frob2 X = flat X ⬝ᵥ flat X := by
  rw [flat_dot, frob2_eq_trace]

theorem frob2_nonneg (X : Matrix ι κ ℝ) : 0 ≤ frob2 X := by unfold frob2; /-> ⊢ 0 ≤ ∑ i, ∑ j, X i j ^ 2 -/ positivity

theorem frob2_transpose (X : Matrix ι κ ℝ) : frob2 Xᵀ = frob2 X := sum_comm

theorem trace_mul_sq_le (X : Matrix ι κ ℝ) (Y : Matrix κ ι ℝ) : trace (X * Y) ^ 2 ≤ frob2 X * frob2 Y := by
  classical
  simpa only [← frob2_eq_dot, frob2_transpose, flat_dot X Yᵀ, transpose_transpose] using dot_sq_le (flat X) (flat Yᵀ)

theorem frob2_mul_le (X : Matrix ι κ ℝ) (Y : Matrix κ μ ℝ) : frob2 (X * Y) ≤ frob2 X * frob2 Y := by
  rw [← frob2_transpose Y, frob2, frob2, frob2, sum_mul_sum]
  --> ⊢ ∑ i, ∑ j, (X * Y) i j ^ 2 ≤ ∑ i, ∑ j, (∑ j, X i j ^ 2) * ∑ j_1, Yᵀ j j_1 ^ 2
  gcongr with i _ j
  --> i : ι;  a✝¹ : i ∈ univ;  j : μ;  a✝ : j ∈ univ
  --> ⊢ (X * Y) i j ^ 2 ≤ (∑ j, X i j ^ 2) * ∑ j_1, Yᵀ j j_1 ^ 2
  exact sum_mul_sq_le_sq_mul_sq ..

theorem frob2_isometry_mul [DecidableEq κ] {G : Matrix ι κ ℝ} (hG : Gᵀ * G = 1) (X : Matrix κ μ ℝ) :
    frob2 (G * X) = frob2 X := by
  rw [frob2_eq_trace, frob2_eq_trace, transpose_mul, ← Matrix.mul_assoc, trace_mul_cycle, ← Matrix.mul_assoc, hG,
    Matrix.one_mul]

end SpecFrob

section SpecTemple
variable {m : ℕ → ℝ} {lam th th' U θ : ℝ}

theorem Temple.mono (h : Temple m lam th) (hth : th ≤ th') : Temple m lam th' :=
  let ⟨n, w, x, hw, hx, hm⟩ := h
  ⟨n, w, x, hw, fun i => (hx i).imp_right (·.trans hth), hm⟩

/-- A polynomial that is nonnegative on the support has a nonnegative integral. -/
theorem Temple.poly (h : Temple m lam th) (n : ℕ) (f : ℕ → ℝ)
    (hf : ∀ x, x = lam ∨ |x| ≤ th → 0 ≤ ∑ k ∈ range n, f k * x ^ k) :
    0 ≤ ∑ k ∈ range n, f k * m k := by
  obtain ⟨_, w, x, hw, hx, hm⟩ := h
  --> w x : Fin w✝ → ℝ;  hw : ∀ (i : Fin w✝), 0 ≤ w i;  hx : ∀ (i : Fin w✝), x i = lam ∨ |x i| ≤ th
  --> hm : ∀ (k : ℕ), m k = ∑ i, w i * x i ^ k
  refine (sum_nonneg (s := univ) fun i _ => mul_nonneg (hw i) (hf _ (hx i))).trans_eq ?_
  --> ⊢ ∑ i, w i * ∑ k ∈ range n, f k * x i ^ k = ∑ k ∈ range n, f k * m k
  simp only [hm, mul_sum, mul_left_comm]
  --> ⊢ ∑ x_1, ∑ x_2 ∈ range n, f x_2 * (w x_1 * x x_1 ^ x_2) = ∑ x_1 ∈ range n, ∑ i, f x_1 * (w i * x i ^ x_1)
  exact sum_comm

theorem Temple.quad (h : Temple m lam th) (a b c : ℝ)
    (hf : ∀ x, x = lam ∨ |x| ≤ th → 0 ≤ a + b * x + c * x ^ 2) : 0 ≤ a * m 0 + b * m 1 + c * m 2 := by
  simpa [sum_range_succ] using h.poly 3 (fun k => [a, b, c].getD k 0) fun x hx => by
    --> x : ℝ;  hx : x = lam ∨ |x| ≤ th  ⊢ 0 ≤ ∑ k ∈ range 3, [a, b, c].getD k 0 * x ^ k
    simpa [sum_range_succ] using hf x hx

/-- Lanczos: replace `v` by `q(M) v`. -/
theorem Temple.filter (h : Temple m lam th) (n : ℕ) (q : ℕ → ℝ) :
    Temple (fun k => ∑ i ∈ range n, ∑ j ∈ range n, q i * q j * m (i + j + k)) lam th := by
  obtain ⟨_, w, x, hw, hx, hm⟩ := h
  --> w x : Fin w✝ → ℝ;  hw : ∀ (i : Fin w✝), 0 ≤ w i;  hx : ∀ (i : Fin w✝), x i = lam ∨ |x i| ≤ th
  --> hm : ∀ (k : ℕ), m k = ∑ i, w i * x i ^ k
  refine .of_sum (w := fun a => w a * (∑ i ∈ range n, q i * x a ^ i) ^ 2)
    (fun a => mul_nonneg (hw a) (sq_nonneg _)) hx fun k => ?_
  --> k : ℕ  ⊢ … = ∑ i, w i * (∑ i_1 ∈ range n, q i_1 * x i ^ i_1) ^ 2 * x i ^ k
  simp only [sq, sum_mul_sum]
  --> ⊢ … = ∑ x_1, (w x_1 * ∑ i ∈ range n, ∑ j ∈ range n, q i * x x_1 ^ i * (q j * x x_1 ^ j)) * x x_1 ^ k
  simp only [hm, mul_sum, sum_mul, sum_comm (s := univ)]
  --> ⊢ ∑ x_1 ∈ range n, ∑ x_2 ∈ range n, ∑ i, q x_1 * q x_2 * (w i * x i ^ (x_1 + x_2 + k)) = ∑ x_1 ∈ range n, ∑ y ∈ range n, ∑ x_2, w x_2 * (q x_1 * x x_2 ^ x_1 * (q y * x x_2 ^ y)) * x x_2 ^ k
  congr! 3; /-> a✝² : x✝² ∈ range n;  a✝¹ : x✝¹ ∈ range n;  x✝ : Fin w✝;  a✝ : x✝ ∈ univ  ⊢ q x✝² * q x✝¹ * (w x✝ * x x✝ ^ (x✝² + x✝¹ + k)) = w x✝ * (q x✝² * x x✝ ^ x✝² * (q x✝¹ * x x✝ ^ x✝¹)) * x x✝ ^ k -/ ring

theorem Temple.scale (h : Temple m lam th) {c s : ℝ} (hc : 0 ≤ c) (hs : 0 < s) :
    Temple (fun k => c * m k / s ^ k) (lam / s) (th / s) := by
  obtain ⟨_, w, x, hw, hx, hm⟩ := h
  --> w✝ : ℕ;  w x : Fin w✝ → ℝ;  hw : ∀ (i : Fin w✝), 0 ≤ w i;  hx : ∀ (i : Fin w✝), x i = lam ∨ |x i| ≤ th
  --> hm : ∀ (k : ℕ), m k = ∑ i, w i * x i ^ k
  refine .of_sum (x := fun i => x i / s) (fun i => mul_nonneg hc (hw i))
    (fun i => (hx i).imp (congrArg (· / s)) fun h => ?_) fun k => ?_
  --> i : Fin w✝;  h : |x i| ≤ th  ⊢ |x i / s| ≤ th / s
  · grw [abs_div, abs_of_pos hs, h]
  --> k : ℕ  ⊢ c * m k / s ^ k = ∑ i, c * w i * (x i / s) ^ k
  · simp only [hm, mul_sum, sum_div, div_pow]; congr! 1; /-> x✝ : Fin w✝;  a✝ : x✝ ∈ univ  ⊢ c * (w x✝ * x x✝ ^ k) / s ^ k = c * w x✝ * (x x✝ ^ k / s ^ k) -/ ring

theorem Temple.abs_le (h : Temple m lam th) (hl : th ≤ lam) :
    |lam * m 1 - m 2| ≤ th * (lam * m 0 - m 1) := by
  have h1 := h.quad (th * lam) (lam - th) (-1) <| by
    --> ⊢ ∀ (x : ℝ), x = lam ∨ |x| ≤ th → 0 ≤ th * lam + (lam - th) * x + -1 * x ^ 2
    rintro x (rfl | hx); (· linarith); /-> x : ℝ;  hx : |x| ≤ th -/ nlinarith [_root_.abs_le.1 hx]
  --> h1 : 0 ≤ th * lam * m 0 + (lam - th) * m 1 + -1 * m 2
  have h2 := h.quad (th * lam) (-lam - th) 1 <| by
    --> ⊢ ∀ (x : ℝ), x = lam ∨ |x| ≤ th → 0 ≤ th * lam + (-lam - th) * x + 1 * x ^ 2
    rintro x (rfl | hx); (· linarith); nlinarith [_root_.abs_le.1 hx]
  --> h2 : 0 ≤ th * lam * m 0 + (-lam - th) * m 1 + 1 * m 2
  exact _root_.abs_le.2 ⟨by linarith, by linarith⟩

/-- If `∫ (x - th) (x - U) < 0` then `th < lam < U`. -/
theorem Temple.mem_Ioo (h : Temple m lam th) (hU : th ≤ U)
    (hm : m 2 + U * th * m 0 < (U + th) * m 1) : th < lam ∧ lam < U := by
  by_contra! hl
  --> hl : th < lam → U ≤ lam  ⊢ False
  have := h.quad (U * th) (-U - th) 1 fun x hx => by
    --> x : ℝ;  hx : x = lam ∨ |x| ≤ th  ⊢ 0 ≤ U * th + (-U - th) * x + 1 * x ^ 2
    have : x ≤ th ∨ U ≤ x := by grind
    rcases this with h | h <;> nlinarith
  --> this : 0 ≤ U * th * m 0 + (-U - th) * m 1 + 1 * m 2
  linarith

theorem Temple.zero_pos (h : Temple m lam th) (h1 : 0 < m 1) : 0 < m 0 := by
  obtain ⟨_, w, x, hw, hx, hm⟩ := h
  --> w✝ : ℕ;  w x : Fin w✝ → ℝ;  hw : ∀ (i : Fin w✝), 0 ≤ w i;  hx : ∀ (i : Fin w✝), x i = lam ∨ |x i| ≤ th
  --> hm : ∀ (k : ℕ), m k = ∑ i, w i * x i ^ k
  rw [hm] at h1 ⊢
  --> h1 : 0 < ∑ i, w i * x i ^ 1  ⊢ 0 < ∑ i, w i * x i ^ 0
  obtain ⟨i, hi, h⟩ := exists_ne_zero_of_sum_ne_zero h1.ne'
  --> i : Fin w✝;  hi : i ∈ univ;  h : w i * x i ^ 1 ≠ 0
  simpa using sum_pos' (fun i _ => hw i) ⟨i, hi, (hw i).lt_of_ne' (left_ne_zero_of_mul h)⟩

theorem Temple.lt_lam (h : Temple m lam th) (h1 : th * m 0 < m 1) : th < lam := by
  by_contra! hl
  --> hl : lam ≤ th  ⊢ False
  have := h.quad th (-1) 0 fun x hx => by grind
  --> this : 0 ≤ th * m 0 + -1 * m 1 + 0 * m 2
  linarith

theorem mul_log_le_log {t x y : ℝ} (h0 : 0 ≤ t) (h1 : t ≤ 1) (hx : 0 < x) (h : 1 + t * (x - 1) ≤ y) :
    0 < y ∧ t * Real.log x ≤ Real.log y := by
  have := (rpow_one_add_le_one_add_mul_self (s := x - 1) (by linarith) h0 h1).trans h
  --> this : (1 + (x - 1)) ^ t ≤ y
  rw [add_sub_cancel] at this
  --> this : x ^ t ≤ y
  have hp := Real.rpow_pos_of_pos hx t
  --> hp : 0 < x ^ t
  exact ⟨hp.trans_le this, Real.log_rpow hx t ▸ Real.log_le_log hp this⟩

/-- Temple's inequalities are exactly linear in logarithms (by Bernoulli's inequality). -/
theorem Temple.log_bounds (h : Temple m lam th) (hθ0 : 0 ≤ θ) (hθ1 : θ < 1) (h1 : 0 < m 1)
    (hth : th * m 0 ≤ θ * m 1) :
    0 < m 0 ∧ 0 < m 2 ∧ 0 < lam ∧
    (1 - θ) * Real.log lam ≤ Real.log (m 2) - (1 + θ) * Real.log (m 1) + θ * Real.log (m 0) ∧
    Real.log (m 2) - (1 - θ) * Real.log (m 1) - θ * Real.log (m 0) ≤ (1 + θ) * Real.log lam := by
  have h0 := h.zero_pos h1
  --> h0 : 0 < m 0
  obtain ⟨mu, hmu, e1⟩ : ∃ mu, 0 < mu ∧ m 1 = mu * m 0 := ⟨m 1 / m 0, by positivity, by field_simp⟩
  obtain ⟨G, e2⟩ : ∃ G, m 2 = G * (mu ^ 2 * m 0) := ⟨m 2 / (mu ^ 2 * m 0), by field_simp⟩
  obtain ⟨r, rfl⟩ : ∃ r, lam = r * mu := ⟨lam / mu, by field_simp⟩
  --> ⊢ 0 < m 0 ∧ 0 < m 2 ∧ 0 < r * mu ∧ (1 - θ) * Real.log (r * mu) ≤ … ∧ … ≤ (1 + θ) * Real.log (r * mu)
  have h := h.mono (th' := θ * mu) (le_of_mul_le_mul_right (by rwa [mul_assoc, ← e1]) h0)
  --> h : Temple m (r * mu) (θ * mu)
  have hl := h.lt_lam (by rw [mul_assoc, ← e1]; /-> ⊢ θ * m 1 < m 1 -/ nlinarith)
  --> hl : θ * mu < r * mu
  have hr : 0 < r := hθ0.trans_lt (lt_of_mul_lt_mul_right hl hmu.le)
  obtain ⟨ha, hb⟩ := _root_.abs_le.1 (h.abs_le hl.le)
  --> ha : -(θ * mu * (r * mu * m 0 - m 1)) ≤ r * mu * m 1 - m 2
  --> hb : r * mu * m 1 - m 2 ≤ θ * mu * (r * mu * m 0 - m 1)
  rw [e1, e2] at ha hb ⊢
  --> ha : -(θ * mu * (r * mu * m 0 - mu * m 0)) ≤ r * mu * (mu * m 0) - G * (mu ^ 2 * m 0)
  --> hb : r * mu * (mu * m 0) - G * (mu ^ 2 * m 0) ≤ θ * mu * (r * mu * m 0 - mu * m 0)
  --> ⊢ 0 < m 0 ∧ 0 < G * (mu ^ 2 * m 0) ∧ 0 < r * mu ∧ (1 - θ) * Real.log (r * mu) ≤ Real.log (G * (mu ^ 2 * m 0)) - (1 + θ) * Real.log (mu * m 0) + θ * Real.log (m 0) ∧ Real.log (G * (mu ^ 2 * m 0)) - (1 - θ) * Real.log (mu * m 0) - θ * Real.log (m 0) ≤ (1 + θ) * Real.log (r * mu)
  have hs : 0 < mu ^ 2 * m 0 := by positivity
  obtain ⟨hG, l1⟩ := mul_log_le_log (t := 1 - θ) (y := G) (by linarith) (by linarith) hr
    (le_of_mul_le_mul_right (by linarith) hs)
  --> hG : 0 < G;  l1 : (1 - θ) * Real.log r ≤ Real.log G
  obtain ⟨-, l2⟩ := mul_log_le_log (t := (1 + θ)⁻¹) (y := r) (by positivity)
    (inv_le_one_of_one_le₀ (by linarith)) hG (by field_simp; /-> ⊢ 1 + θ + (G - 1) ≤ (1 + θ) * r -/ exact le_of_mul_le_mul_right (by linarith) hs)
  --> l2 : (1 + θ)⁻¹ * Real.log G ≤ Real.log r
  rw [inv_mul_le_iff₀ (by positivity)] at l2
  --> l2 : Real.log G ≤ (1 + θ) * Real.log r
  refine ⟨h0, by positivity, by positivity, ?_⟩
  --> ⊢ (1 - θ) * Real.log (r * mu) ≤ Real.log (G * (mu ^ 2 * m 0)) - (1 + θ) * Real.log (mu * m 0) + θ * Real.log (m 0) ∧ Real.log (G * (mu ^ 2 * m 0)) - (1 - θ) * Real.log (mu * m 0) - θ * Real.log (m 0) ≤ (1 + θ) * Real.log (r * mu)
  simp (disch := positivity) only [Real.log_mul, Real.log_pow]
  --> ⊢ (1 - θ) * (Real.log r + Real.log mu) ≤ Real.log G + (↑2 * Real.log mu + Real.log (m 0)) - (1 + θ) * (Real.log mu + Real.log (m 0)) + θ * Real.log (m 0) ∧ Real.log G + (↑2 * Real.log mu + Real.log (m 0)) - (1 - θ) * (Real.log mu + Real.log (m 0)) - θ * Real.log (m 0) ≤ (1 + θ) * (Real.log r + Real.log mu)
  constructor <;> push_cast <;> linarith

end SpecTemple

end Ice
end

section -- Ice.Rest
/-! Bounds on the second eigenvalue from traces: majorisation, filters, and multiplicity from shifts (owner: helper5). -/
noncomputable section
namespace Ice
open Matrix Finset

variable {ι G U : Type*} [Fintype ι] [DecidableEq ι] [AddCommGroup G] [Fintype U]
variable {M u : Matrix ι ι ℝ} {x : ι → ℝ} {j : ι} {p c : ℕ} {h t θ α lo : ℝ} {S : G → Matrix ι ι ℝ}

theorem majorize (hx : ∀ i, 0 ≤ x i ∧ x i ≤ h) (h0 : 0 ≤ h) (t0 : 0 ≤ t) (hp : 0 < p) (hc : p ≤ c)
    (H : ∑ i, x i ^ p ≤ h ^ p + t ^ p) : ∑ i, x i ^ c ≤ h ^ c + t ^ c := by
  have cv := convexOn_rpow (p := c / p) ((one_le_div (by positivity)).2 (by simpa))
  --> cv : ConvexOn ℝ (Set.Ici 0) fun x => x ^ (↑c / ↑p)
  have e {y : ℝ} (hy : 0 ≤ y) : (y ^ p) ^ (c / p : ℝ) = y ^ c := by
    rw [← Real.rpow_natCast_mul hy, mul_div_cancel₀ _ (by positivity), Real.rpow_natCast]
  obtain ⟨k, rfl⟩ := Nat.exists_eq_add_of_le hc
  --> k : ℕ;  hc : p ≤ p + k;  cv : ConvexOn ℝ (Set.Ici 0) fun x => x ^ (↑(p + k) / ↑p)
  --> e : ∀ {y : ℝ}, 0 ≤ y → (y ^ p) ^ (↑(p + k) / ↑p) = y ^ (p + k)
  --> ⊢ ∑ i, x i ^ (p + k) ≤ h ^ (p + k) + t ^ (p + k)
  have l (i : ι) {y} (hy : x i ≤ y) : x i ^ (p + k) ≤ x i ^ p * y ^ k := by have := (hx i).1; rw [pow_add]; /-> this : 0 ≤ x i  ⊢ x i ^ p * x i ^ k ≤ x i ^ p * y ^ k -/ gcongr
  obtain ht | ht := le_or_gt h t
  --> ht : h ≤ t
  · grw [sum_le_sum fun i _ => l i (hx i).2, ← sum_mul, H, add_mul, pow_add, pow_add]; /-> ⊢ h ^ p * h ^ k + t ^ p * h ^ k ≤ h ^ p * h ^ k + t ^ p * t ^ k -/ gcongr
  --> ht : t < h
  have d := sub_pos.2 (pow_lt_pow_left₀ ht t0 hp.ne')
  --> d : 0 < h ^ p - t ^ p
  have d' := sub_nonneg.2 (pow_le_pow_left₀ t0 ht.le k)
  --> d' : 0 ≤ h ^ k - t ^ k
  have h1 (i : ι) : x i ^ (p + k) ≤ x i ^ p * t ^ k + max (x i ^ p - t ^ p) 0 * (h ^ p * (h ^ k - t ^ k) / (h ^ p - t ^ p)) := by
    obtain hi | hi := le_or_gt (x i) t
    --> hi : x i ≤ t
    · exact le_add_of_le_of_nonneg (l i hi) (by positivity)
    --> hi : t < x i
    have di := sub_pos.2 (pow_lt_pow_left₀ hi t0 hp.ne')
    --> di : 0 < x i ^ p - t ^ p
    have := cv.secant_mono (pow_nonneg t0 p) (pow_nonneg (hx i).1 p) (pow_nonneg h0 p) (by linarith) (by linarith)
      (pow_le_pow_left₀ (hx i).1 (hx i).2 p)
    --> this : ((x i ^ p) ^ (↑(p + k) / ↑p) - (t ^ p) ^ (↑(p + k) / ↑p)) / (x i ^ p - t ^ p) ≤ ((h ^ p) ^ (↑(p + k) / ↑p) - (t ^ p) ^ (↑(p + k) / ↑p)) / (h ^ p - t ^ p)
    simp only [e t0, e h0, e (hx i).1, div_le_div_iff₀ di d, pow_add] at this ⊢
    --> this : (x i ^ p * x i ^ k - t ^ p * t ^ k) * (h ^ p - t ^ p) ≤ (h ^ p * h ^ k - t ^ p * t ^ k) * (x i ^ p - t ^ p)
    --> ⊢ x i ^ p * x i ^ k ≤ x i ^ p * t ^ k + max (x i ^ p - t ^ p) 0 * (h ^ p * (h ^ k - t ^ k) / (h ^ p - t ^ p))
    rw [max_eq_left di.le]
    --> ⊢ x i ^ p * x i ^ k ≤ x i ^ p * t ^ k + (x i ^ p - t ^ p) * (h ^ p * (h ^ k - t ^ k) / (h ^ p - t ^ p))
    field_simp
    --> ⊢ x i ^ p * x i ^ k * (h ^ p - t ^ p) ≤ x i ^ p * t ^ k * (h ^ p - t ^ p) + (x i ^ p - t ^ p) * h ^ p * (h ^ k - t ^ k)
    linarith
  have h2 (s : Finset ι) : ∑ i ∈ s, max (x i ^ p - t ^ p) 0 ≤ max (∑ i ∈ s, x i ^ p - t ^ p) 0 ∧
      ∑ i ∈ s, max (x i ^ p - t ^ p) 0 ≤ max (∑ i ∈ s, x i ^ p - 2 * t ^ p) (h ^ p - t ^ p) := by
    induction s using Finset.cons_induction with
    --> ⊢ ∑ i ∈ ∅, max (x i ^ p - t ^ p) 0 ≤ max (∑ i ∈ ∅, x i ^ p - t ^ p) 0 ∧ ∑ i ∈ ∅, max (x i ^ p - t ^ p) 0 ≤ max (∑ i ∈ ∅, x i ^ p - 2 * t ^ p) (h ^ p - t ^ p)
    | empty => simp [d.le]
    | cons i s _ ih =>
      --> i : ι;  h✝ : i ∉ s
      --> ih : ∑ i ∈ s, max (x i ^ p - t ^ p) 0 ≤ max (∑ i ∈ s, x i ^ p - t ^ p) 0 ∧ ∑ i ∈ s, max (x i ^ p - t ^ p) 0 ≤ max (∑ i ∈ s, x i ^ p - 2 * t ^ p) (h ^ p - t ^ p)
      --> ⊢ ∑ i ∈ cons i s h✝, max (x i ^ p - t ^ p) 0 ≤ max (∑ i ∈ cons i s h✝, x i ^ p - t ^ p) 0 ∧ ∑ i ∈ cons i s h✝, max (x i ^ p - t ^ p) 0 ≤ max (∑ i ∈ cons i s h✝, x i ^ p - 2 * t ^ p) (h ^ p - t ^ p)
      have := sum_nonneg (s := s) fun i _ => pow_nonneg (hx i).1 p
      --> this : 0 ≤ ∑ i ∈ s, x i ^ p
      have := pow_nonneg (hx i).1 p
      --> this : 0 ≤ x i ^ p
      have := pow_nonneg t0 p
      --> this : 0 ≤ t ^ p
      have := pow_le_pow_left₀ (hx i).1 (hx i).2 p
      --> this : x i ^ p ≤ h ^ p
      rw [Finset.sum_cons, Finset.sum_cons]; clear h1 l e cv; /-> ⊢ max (x i ^ p - t ^ p) 0 + ∑ x_1 ∈ s, max (x x_1 ^ p - t ^ p) 0 ≤ max (x i ^ p + ∑ x_1 ∈ s, x x_1 ^ p - t ^ p) 0 ∧ max (x i ^ p - t ^ p) 0 + ∑ x_1 ∈ s, max (x x_1 ^ p - t ^ p) 0 ≤ max (x i ^ p + ∑ x_1 ∈ s, x x_1 ^ p - 2 * t ^ p) (h ^ p - t ^ p) -/ grind
  grw [sum_le_sum fun i _ => h1 i, sum_add_distrib, ← sum_mul, ← sum_mul, (h2 _).2.trans (max_le (by linarith) le_rfl), H,
    mul_div_cancel₀ _ d.ne']
  --> ⊢ (h ^ p + t ^ p) * t ^ k + h ^ p * (h ^ k - t ^ k) ≤ h ^ (p + k) + t ^ (p + k)
  exact le_of_eq (by ring)

theorem trace_majorize (hM : M.IsSymm) (hp : Even p) (hp0 : 0 < p) (hc : p ≤ c) (hh : nrm M ≤ h) (t0 : 0 ≤ t)
    (H : trace (M ^ p) ≤ h ^ p + t ^ p) : trace (M ^ c) ≤ h ^ c + t ^ c := by
  obtain ⟨x, u, e⟩ := exists_eigen hM
  --> x : ι → ℝ;  u : Matrix ι ι ℝ;  e : Eigen M x u
  rw [e.trace_eq] at H ⊢
  --> H : ∑ i, x i ^ p ≤ h ^ p + t ^ p  ⊢ ∑ i, x i ^ c ≤ h ^ c + t ^ c
  exact (sum_le_sum fun i _ => (le_abs_self _).trans_eq (abs_pow ..)).trans <|
    majorize (fun i => ⟨abs_nonneg _, (e.abs_le i).trans hh⟩) ((nrm_nonneg M).trans hh) t0 hp0 hc (by simpa only [hp.pow_abs])

/-- All eigenvalues but the largest are at most `t`. -/
def Rest (M : Matrix ι ι ℝ) (t : ℝ) : Prop := ∃ x u j, Eigen M x u ∧ |x j| = nrm M ∧ ∀ i ≠ j, |x i| ≤ t

theorem Rest.mono (H : Rest M t) (ht : t ≤ θ) : Rest M θ :=
  let ⟨x, u, j, e, hj, h⟩ := H
  ⟨x, u, j, e, hj, fun i hi => (h i hi).trans ht⟩

/-- The largest eigenvalue makes up most of the `p`-th trace. -/
structure Dominant (M : Matrix ι ι ℝ) (p : ℕ) : Prop where
  symm : M.IsSymm
  even : Even p
  pos : 0 < p
  lt : trace (M ^ p) < 2 * nrm M ^ p

theorem Dominant.exists (D : Dominant M p) : ∃ x u j, Eigen M x u ∧ |x j| = nrm M := by
  obtain ⟨x, u, e⟩ := exists_eigen D.symm
  --> x : ι → ℝ;  u : Matrix ι ι ℝ;  e : Eigen M x u
  rcases isEmpty_or_nonempty ι with _ | _
  --> h✝ : IsEmpty ι
  · linarith [D.lt, nrm_pow_le_trace D.symm D.even D.pos, trace_eq_zero_of_isEmpty (M ^ p)]
  --> h✝ : Nonempty ι
  · exact ⟨x, u, e.exists_top.imp fun _ h => ⟨e, h⟩⟩

/-- An orthogonal representation that commutes with `M`. -/
structure Shifts (M : Matrix ι ι ℝ) (S : G → Matrix ι ι ℝ) : Prop where
  zero : S 0 = 1
  mul : ∀ a b, S a * S b = S (a + b)
  transpose : ∀ a, (S a)ᵀ = S (-a)
  comm : ∀ a, S a * M = M * S a

theorem Eigen.shifts (e : Eigen M x u) (H : Shifts M S) : ∃ R, Shifts (diagonal x) R ∧ ∀ a c, trace (S a * M ^ c) = ∑ i, R a i i * x i ^ c := by
  have e1 (X : Matrix ι ι ℝ) : uᵀ * (u * X) = X := by rw [← mul_assoc, mul_eq_one_comm.1 e.orth, one_mul]
  have e2 (X : Matrix ι ι ℝ) : u * (uᵀ * X) = X := by rw [← mul_assoc, e.orth, one_mul]
  refine ⟨fun a => u * (S a * uᵀ), ⟨by simp [H.zero, e.orth], by simp [mul_assoc, e1, ← H.mul], by simp [H.transpose, mul_assoc],
    fun a => ?_⟩, fun a c => e.trace_mul ..⟩
  --> a : G  ⊢ u * (S a * uᵀ) * diagonal x = diagonal x * (u * (S a * uᵀ))
  have := congr(u * $(H.comm a) * uᵀ)
  --> this : u * (S a * M) * uᵀ = u * (M * S a) * uᵀ
  rw [← pow_one M, e.pow_eq] at this
  --> this : u * (S a * (uᵀ * diagonal (x ^ 1) * u)) * uᵀ = u * (uᵀ * diagonal (x ^ 1) * u * S a) * uᵀ
  simpa [mul_assoc, e2, e.orth] using this

namespace Shifts
variable (H : Shifts (diagonal x) S)
include H

theorem eq_zero (a : G) {i k : ι} (h : x k ≠ x i) : S a i k = 0 := by
  simpa [mul_comm (x i), h] using congr($(H.comm a) i k)

theorem row (a b : G) (i : ι) : ∑ k, S a i k * S b i k = S (a - b) i i := by
  rw [sub_eq_add_neg, ← H.mul, ← H.transpose]; /-> ⊢ ∑ k, S a i k * S b i k = (S a * (S b)ᵀ) i i -/ rfl

theorem abs_le (a : G) (i : ι) : |S a i i| ≤ 1 := by
  grw [abs_le_one_iff_mul_self_le_one, single_le_sum (fun k _ => mul_self_nonneg (S a i k)) (mem_univ i)]
  --> ⊢ ∑ x, S a i x * S a i x ≤ 1
  simp [H.row, H.zero]

theorem simple (hj : ∀ i ≠ j, x i ≠ x j) (a : G) : |S a j j| = 1 ∧ S (a + a) j j = 1 := by
  have e (f : ι → ℝ) : ∑ k, S a j k * f k = S a j j * f j := Fintype.sum_eq_single j fun k hk => by simp [H.eq_zero a (hj k hk)]
  have : S a j j * S a j j = 1 := by simpa [e, H.zero] using H.row a a j
  exact ⟨(abs_eq zero_le_one).2 (mul_self_eq_one_iff.1 this), by rw [← H.mul, mul_apply, e, this]⟩

end Shifts

/-- This avoids the fundamental theorem of algebra, which is slow to replay. -/
theorem exists_common_eigen (hu : u * uᵀ = 1) {v : ι → ℂ} (v0 : v ≠ 0) :
    ∃ w, (w ≠ 0 ∧ ∀ B (y : ℂ), Commute (Complex.ofRealHom.mapMatrix u) B → B *ᵥ v = y • v → B *ᵥ w = y • w) ∧
      ∃ z : ℂ, Complex.ofRealHom.mapMatrix u *ᵥ w = z • w := by
  set F := Complex.ofRealHom.mapMatrix (m := ι)
  --> ⊢ ∃ w, (w ≠ 0 ∧ ∀ (B : Matrix ι ι ℂ) (y : ℂ), Commute (F u) B → B *ᵥ v = y • v → B *ᵥ w = y • w) ∧ ∃ z, F u *ᵥ w = z • w
  let P (w) := w ≠ 0 ∧ ∀ B (y : ℂ), Commute (F u) B → B *ᵥ v = y • v → B *ᵥ w = y • w
  by_contra! no
  --> no : ∀ (w : ι → ℂ), (w ≠ 0 ∧ ∀ (B : Matrix ι ι ℂ) (y : ℂ), Commute (F u) B → B *ᵥ v = y • v → B *ᵥ w = y • w) → ∀ (z : ℂ), F u *ᵥ w ≠ z • w
  --> ⊢ False
  have keep {X w} (h : P w) (h0 : X *ᵥ w ≠ 0) (c : ∀ B, Commute (F u) B → Commute X B) : P (X *ᵥ w) :=
    ⟨h0, fun B y b e => by rw [mulVec_mulVec, ← (c B b).eq, ← mulVec_mulVec, h.2 B y b e, mulVec_smul]⟩
  let A := Units.map F.toMonoidHom ⟨u, uᵀ, hu, mul_eq_one_comm.1 hu⟩
  have inv : F u * F uᵀ = 1 := A.mul_inv
  have p1 (z : ℂ) {w} (h : P w) : P ((F u - z • 1) *ᵥ w) :=
    keep h (by simpa [sub_mulVec, smul_mulVec, sub_eq_zero] using no w h z) fun B b => b.sub_left (.smul_left (.one_left B) z)
  have p2 {w} (h : P w) : P (F uᵀ *ᵥ w) :=
    keep h (fun e => h.1 (by simpa [inv] using congr(F u *ᵥ $e))) fun B => Commute.units_inv_left (u := A)
  have p3 (c : ℝ) {w} (h : P w) : P (F (u + uᵀ - c • 1) *ᵥ w) := by
    obtain ⟨z, hz⟩ := exists_quadratic_eq_zero (b := -(c : ℂ)) (c := 1) one_ne_zero
      ⟨_, (Complex.cpow_nat_inv_pow _ two_ne_zero).symm.trans (sq _)⟩
    --> z : ℂ;  hz : 1 * (z * z) + -↑c * z + 1 = 0
    convert p1 z (p1 (c - z) (p2 h)) using 1
    --> ⊢ F (u + uᵀ - c • 1) *ᵥ w = (F u - z • 1) *ᵥ (F u - (↑c - z) • 1) *ᵥ F uᵀ *ᵥ w
    rw [mulVec_mulVec, mulVec_mulVec, map_sub, map_add, show F (c • 1) = (c : ℂ) • 1 by simp [F, smul_one_eq_diagonal]]
    --> ⊢ (F u + F uᵀ - ↑c • 1) *ᵥ w = ((F u - z • 1) * (F u - (↑c - z) • 1) * F uᵀ) *ᵥ w
    simp only [sub_mul, mul_sub, smul_mul_assoc, mul_smul_comm, mul_assoc, inv, one_mul, mul_one]
    --> ⊢ (F u + F uᵀ - ↑c • 1) *ᵥ w = (F u - z • 1 - (↑c - z) • (1 - z • F uᵀ)) *ᵥ w
    congr 1; /-> ⊢ F u + F uᵀ - ↑c • 1 = F u - z • 1 - (↑c - z) • (1 - z • F uᵀ) -/ linear_combination (norm := module) hz • F uᵀ
  obtain ⟨x, r, e⟩ := exists_eigen (isSymm_add_transpose_self u)
  --> x : ι → ℝ;  r : Matrix ι ι ℝ;  e : Eigen (u + uᵀ) x r
  have e0 : 1 = rᵀ * r := (mul_eq_one_comm.1 e.orth).symm
  have (s : Finset ι) {w} (h : P w) : P (F (rᵀ * diagonal (fun k => ∏ i ∈ s, (x k - x i)) * r) *ᵥ w) := by
    induction s using Finset.cons_induction with
    --> ⊢ P (F ((rᵀ * diagonal fun k => ∏ i ∈ ∅, (x k - x i)) * r) *ᵥ w)
    | empty => simpa [← e0]
    | cons i s _ ih =>
      --> i : ι;  h✝ : i ∉ s;  ih : P (F ((rᵀ * diagonal fun k => ∏ i ∈ s, (x k - x i)) * r) *ᵥ w)
      --> ⊢ P (F ((rᵀ * diagonal fun k => ∏ i ∈ cons i s h✝, (x k - x i)) * r) *ᵥ w)
      convert p3 (x i) ih using 1
      --> ⊢ … *ᵥ w = F (u + uᵀ - x i • 1) *ᵥ F ((rᵀ * diagonal fun k => ∏ i ∈ s, (x k - x i)) * r) *ᵥ w
      rw [mulVec_mulVec, ← map_mul, ← pow_one (u + uᵀ), e.pow_eq]
      --> ⊢ … = F ((rᵀ * diagonal (x ^ 1) * r - x i • 1) * …) *ᵥ w
      simp only [prod_cons, ← diagonal_mul_diagonal, ← diagonal_sub, ← smul_one_eq_diagonal]
      --> ⊢ F (rᵀ * ((diagonal x - x i • 1) * diagonal fun i => ∏ i_1 ∈ s, (x i - x i_1)) * r) *ᵥ w = F (… * ((rᵀ * diagonal fun i => ∏ i_1 ∈ s, (x i - x i_1)) * r)) *ᵥ w
      simp [sub_mul, mul_sub, mul_assoc, show ∀ X, r * (rᵀ * X) = X by simp [← mul_assoc, e.orth], -diagonal_mul_diagonal]
  exact (this univ ⟨v0, fun _ _ _ => id⟩).1 (by simp [fun k => prod_eq_zero (f := (x k - x ·)) (mem_univ k) (sub_self _)])

theorem Shifts.exists_joint_eigen (H : Shifts (diagonal x) S) (i : ι) (s : Finset G) : ∃ v ≠ (0 : ι → ℂ),
    Complex.ofRealHom.mapMatrix (diagonal x) *ᵥ v = (x i : ℂ) • v ∧ ∀ a ∈ s, ∃ z : ℂ, Complex.ofRealHom.mapMatrix (S a) *ᵥ v = z • v := by
  induction s using Finset.cons_induction with
  --> ⊢ ∃ v, v ≠ 0 ∧ … ∧ ∀ a ∈ ∅, …
  | empty => exact ⟨Pi.single i 1, by simp, by simp [← Pi.single_smul], nofun⟩
  | cons a s _ ih =>
    --> a : G;  h✝ : a ∉ s
    --> ih : ∃ v, v ≠ 0 ∧ Complex.ofRealHom.mapMatrix (diagonal x) *ᵥ v = ↑(x i) • v ∧ ∀ a ∈ s, ∃ z, Complex.ofRealHom.mapMatrix (S a) *ᵥ v = z • v
    --> ⊢ ∃ v, v ≠ 0 ∧ … ∧ ∀ a_1 ∈ cons a s h✝, ∃ z, Complex.ofRealHom.mapMatrix (S a_1) *ᵥ v = z • v
    obtain ⟨v, v0, hv, h⟩ := ih
    --> v : ι → ℂ;  v0 : v ≠ 0;  hv : Complex.ofRealHom.mapMatrix (diagonal x) *ᵥ v = ↑(x i) • v
    --> h : ∀ a ∈ s, ∃ z, Complex.ofRealHom.mapMatrix (S a) *ᵥ v = z • v
    obtain ⟨w, ⟨w0, hw⟩, e⟩ := exists_common_eigen (u := S a) (by simp [H.transpose, H.mul, H.zero]) v0
    --> w : ι → ℂ;  e : ∃ z, Complex.ofRealHom.mapMatrix (S a) *ᵥ w = z • w;  w0 : w ≠ 0
    --> hw : ∀ (B : Matrix ι ι ℂ) (y : ℂ), Commute (Complex.ofRealHom.mapMatrix (S a)) B → B *ᵥ v = y • v → B *ᵥ w = y • w
    exact ⟨w, w0, hw _ _ (.map (H.comm a) _) hv, (forall_mem_cons _ _).2 ⟨e, fun b hb => (h b hb).imp fun z =>
      hw _ z (.map (by rw [commute_iff_eq, H.mul, H.mul, add_comm]) _)⟩⟩

open ComplexOrder in
/-- If the shifted traces are small, each eigenvalue has a large multiplicity. -/
theorem Shifts.multiplicity (H : Shifts (diagonal x) S) (f : U → G) {φ : ℝ → ℝ} (hφ : ∀ y, 0 ≤ φ y) (i : ι) :
    Fintype.card U ^ 2 * φ (x i) ≤ ∑ a, ∑ b, |∑ k, S (f a - f b) k k * φ (x k)| := by
  let A (a : G) := (S a).map Complex.ofRealHom
  have hA (a b : G) : A a * A b = A (a + b) := by simp only [A, ← Matrix.map_mul, H.mul]
  classical
  obtain ⟨v, v0, hv, hz⟩ := H.exists_joint_eigen i (univ.image f)
  --> v : ι → ℂ;  v0 : v ≠ 0;  hv : Complex.ofRealHom.mapMatrix (diagonal x) *ᵥ v = ↑(x i) • v
  --> hz : ∀ a ∈ image f univ, ∃ z, Complex.ofRealHom.mapMatrix (S a) *ᵥ v = z • v
  replace hv (k) (e : x k ≠ x i) : v k = 0 := by simpa [mulVec_diagonal, e] using congrFun hv k
  replace hz (a) : ∃ z : ℂ, A (f a) *ᵥ v = z • v := hz _ (by simp)
  choose z hz using hz
  --> z : U → ℂ;  hz : ∀ (a : U), A (f a) *ᵥ v = z a • v
  have z1 (a) : star (z a) * z a = 1 := by
    have e (a) : (A a)ᴴ = A (-a) := by ext; /-> ⊢ (A a)ᴴ i✝ j✝ = A (-a) i✝ j✝ -/ simp [A, ← H.transpose]
    have := congr(star $(hz a) ⬝ᵥ $(hz a))
    --> this : star (A (f a) *ᵥ v) ⬝ᵥ A (f a) *ᵥ v = star (z a • v) ⬝ᵥ z a • v
    rw [star_mulVec, ← dotProduct_mulVec, mulVec_mulVec, e, hA] at this
    --> this : star v ⬝ᵥ A (-f a + f a) *ᵥ v = star (z a • v) ⬝ᵥ z a • v
    refine mul_right_cancel₀ (dotProduct_star_self_eq_zero.not.2 v0) ?_
    --> ⊢ star (z a) * z a * star v ⬝ᵥ v = 1 * star v ⬝ᵥ v
    simpa [A, H.zero, mul_assoc, mul_left_comm (z a)] using this.symm
  have z2 (a) : ‖z a‖ = 1 := by have := congr(‖$(z1 a)‖); simp at this; /-> this : ‖z a‖ * ‖z a‖ = 1 -/ nlinarith [norm_nonneg (z a)]
  let F := ∑ a, star (z a) • A (f a)
  have h1 : F *ᵥ v = Fintype.card U • v := by simp only [F, sum_mulVec, smul_mulVec, hz, smul_smul, z1]; /-> ⊢ ∑ x, 1 • v = Fintype.card U • v -/ simp
  have h2 (k : ι) : Fintype.card U ^ 2 * φ (x i) * ‖v k‖ ^ 2 ≤ φ (x k) * ((∑ l, ‖F k l‖ ^ 2) * ∑ l, ‖v l‖ ^ 2) := by
    have := hφ (x k)
    --> this : 0 ≤ φ (x k)
    have l : ‖(F *ᵥ v) k‖ ≤ ∑ l, ‖F k l‖ * ‖v l‖ := norm_sum_le_of_le _ fun _ _ => norm_mul_le ..
    grw [← sum_mul_sq_le_sq_mul_sq, ← l, h1]
    --> ⊢ ↑(Fintype.card U) ^ 2 * φ (x i) * ‖v k‖ ^ 2 ≤ φ (x k) * ‖(Fintype.card U • v) k‖ ^ 2
    by_cases e : x k = x i
    --> e : x k = x i
    · simp [e]; /-> ⊢ ↑(Fintype.card U) ^ 2 * φ (x i) * ‖v k‖ ^ 2 ≤ φ (x i) * (↑(Fintype.card U) * ‖v k‖) ^ 2 -/ linarith
    --> e : ¬x k = x i
    · simp [show v k = 0 from hv k e]
  have h3 := sum_le_sum (s := univ) fun k _ => h2 k
  --> h3 : ∑ i_1, ↑(Fintype.card U) ^ 2 * φ (x i) * ‖v i_1‖ ^ 2 ≤ ∑ i, φ (x i) * ((∑ l, ‖F i l‖ ^ 2) * ∑ l, ‖v l‖ ^ 2)
  simp only [← mul_assoc, ← mul_sum, ← sum_mul] at h3
  --> h3 : ↑(Fintype.card U) ^ 2 * φ (x i) * ∑ i, ‖v i‖ ^ 2 ≤ (∑ i, φ (x i) * ∑ l, ‖F i l‖ ^ 2) * ∑ i, ‖v i‖ ^ 2
  obtain ⟨k, hk⟩ := Function.ne_iff.1 v0
  --> k : ι;  hk : v k ≠ 0 k
  have h4 : (↑(∑ k, φ (x k) * ∑ l, ‖F k l‖ ^ 2) : ℂ) = ∑ a, ∑ b, star (z a) * z b * ↑(∑ k, S (f a - f b) k k * φ (x k)) := by
    simp only [← H.row]
    --> ⊢ ↑(∑ k, φ (x k) * ∑ l, ‖F k l‖ ^ 2) = ∑ x_1, ∑ x_2, star (z x_1) * z x_2 * ↑(∑ x_3, (∑ k, S (f x_1) x_3 k * S (f x_2) x_3 k) * φ (x x_3))
    push_cast
    --> ⊢ ∑ x_1, ↑(φ (x x_1)) * ∑ x, ↑‖F x_1 x‖ ^ 2 = ∑ x_1, ∑ x_2, star (z x_1) * z x_2 * ∑ x_3, (∑ x, ↑(S (f x_1) x_3 x) * ↑(S (f x_2) x_3 x)) * ↑(φ (x x_3))
    simp only [← Complex.mul_conj', F, Matrix.sum_apply, map_sum, sum_mul_sum]
    --> ⊢ ∑ x_1, ↑(φ (x x_1)) * ∑ x, ∑ i, ∑ j, (star (z i) • A (f i)) x_1 x * (starRingEnd ℂ) ((star (z j) • A (f j)) x_1 x) = …
    simp only [mul_sum, sum_mul, sum_comm (s := (univ : Finset U)) (t := (univ : Finset ι))]
    --> ⊢ ∑ x_1, ∑ x_2, ∑ x_3, ∑ i, ↑(φ (x x_1)) * ((star (z x_3) • A (f x_3)) x_1 x_2 * (starRingEnd ℂ) ((star (z i) • A (f i)) x_1 x_2)) = ∑ x_1, ∑ y, ∑ x_2, ∑ x_3, star (z x_2) * z x_3 * (↑(S (f x_2) x_1 y) * ↑(S (f x_3) x_1 y) * ↑(φ (x x_1)))
    congr! 4; simp [A]; /-> a✝³ : x✝³ ∈ univ;  a✝² : x✝² ∈ univ;  x✝¹ : U;  a✝¹ : x✝¹ ∈ univ;  x✝ : U;  a✝ : x✝ ∈ univ  ⊢ ↑(φ (x x✝³)) * ((starRingEnd ℂ) (z x✝¹) * ↑(S (f x✝¹) x✝³ x✝²) * (z x✝ * ↑(S (f x✝) x✝³ x✝²))) = (starRingEnd ℂ) (z x✝¹) * z x✝ * (↑(S (f x✝¹) x✝³ x✝²) * ↑(S (f x✝) x✝³ x✝²) * ↑(φ (x x✝³))) -/ ring
  grw [le_of_mul_le_mul_right h3 (sum_pos' (by simp) ⟨k, mem_univ k, sq_pos_of_pos (norm_pos_iff.2 hk)⟩)]
  --> ⊢ ∑ i, φ (x i) * ∑ l, ‖F i l‖ ^ 2 ≤ ∑ a, ∑ b, |∑ k, S (f a - f b) k k * φ (x k)|
  refine (Real.le_norm_self _).trans ?_
  --> ⊢ ‖∑ i, φ (x i) * ∑ l, ‖F i l‖ ^ 2‖ ≤ ∑ a, ∑ b, |∑ k, S (f a - f b) k k * φ (x k)|
  rw [← Complex.norm_real, h4]
  --> ⊢ ‖∑ a, ∑ b, star (z a) * z b * ↑(∑ k, S (f a - f b) k k * φ (x k))‖ ≤ …
  exact norm_sum_le_of_le _ fun a _ => norm_sum_le_of_le _ fun b _ => by rw [norm_mul, Complex.norm_real]; /-> a : U;  x✝¹ : a ∈ univ;  b : U;  x✝ : b ∈ univ  ⊢ ‖star (z a) * z b‖ * ‖∑ k, S (f a - f b) k k * φ (x k)‖ ≤ |∑ k, S (f a - f b) k k * φ (x k)| -/ simp [z2]

namespace Dominant
variable (D : Dominant M p) (e : Eigen M x u) (hj : |x j| = nrm M)
include D

theorem nrm_pos : 0 < nrm M := (nrm_nonneg M).lt_of_ne' fun h => by
  --> ⊢ False
  simpa [h, D.pos.ne'] using (trace_pow_nonneg D.symm D.even).trans_lt D.lt

include e hj

theorem simple (i : ι) (hi : i ≠ j) : x i ≠ x j := fun h => by
  --> ⊢ False
  have := add_le_sum (fun i _ => D.even.pow_nonneg (x i)) (mem_univ i) (mem_univ j) hi
  --> this : x i ^ p + x j ^ p ≤ ∑ k, x k ^ p
  rw [h, ← D.even.pow_abs, hj, ← e.trace_eq] at this
  --> this : nrm M ^ p + nrm M ^ p ≤ (M ^ p).trace
  linarith [D.lt]

theorem near {s : ι → ℝ} (hs : ∀ i, |s i| ≤ 1) (k : ℕ) :
    |∑ i, s i * x i ^ (p + k) - s j * x j ^ (p + k)| ≤ (trace (M ^ p) - nrm M ^ p) * nrm M ^ k := by
  nth_rw 1 [← hj]
  --> ⊢ |∑ i, s i * x i ^ (p + k) - s j * x j ^ (p + k)| ≤ ((M ^ p).trace - |x j| ^ p) * nrm M ^ k
  grw [D.even.pow_abs, e.trace_eq, ← sum_erase_eq_sub (mem_univ j), ← sum_erase_eq_sub (mem_univ j),
    ← sum_pow_add_le D.even k fun i _ => e.abs_le i, abs_sum_le_sum_abs]
  --> ⊢ ∑ i ∈ univ.erase j, |s i * x i ^ (p + k)| ≤ ∑ i ∈ univ.erase j, |x i ^ (p + k)|
  exact sum_le_sum fun i _ => by grw [abs_mul, hs, one_mul]

theorem top (h1 : 0 ≤ trace (M ^ (p + 1))) : x j = nrm M := ((abs_eq (nrm_nonneg M)).1 hj).resolve_right fun h => by
  --> ⊢ False
  have := le_of_abs_le (D.near e hj (s := 1) (by simp) 1)
  --> this : ∑ i, 1 i * x i ^ (p + 1) - 1 j * x j ^ (p + 1) ≤ ((M ^ p).trace - nrm M ^ p) * nrm M ^ 1
  simp only [Pi.one_apply, one_mul, ← e.trace_eq, h, D.even.add_one.neg_pow, pow_succ (nrm M) p] at this
  --> this : (M ^ (p + 1)).trace - -(nrm M ^ p * nrm M) ≤ ((M ^ p).trace - nrm M ^ p) * nrm M ^ 1
  nlinarith [D.lt, D.nrm_pos]

omit e hj

theorem shifted (H : Shifts M S) (a : G) : |(|trace (S a * M ^ p)|) - nrm M ^ p| ≤ trace (M ^ p) - nrm M ^ p := by
  obtain ⟨x, u, j, e, hj⟩ := D.exists
  --> x : ι → ℝ;  u : Matrix ι ι ℝ;  j : ι;  e : Eigen M x u;  hj : |x j| = nrm M
  obtain ⟨R, H, hR⟩ := e.shifts H
  --> R : G → Matrix ι ι ℝ;  H : Shifts (diagonal x) R
  --> hR : ∀ (a : G) (c : ℕ), (S a * M ^ c).trace = ∑ i, R a i i * x i ^ c
  simpa [hR, (H.simple (D.simple e hj) a).1, hj] using (abs_abs_sub_abs_le_abs_sub _ _).trans (D.near e hj (H.abs_le a) 0)

end Dominant

/-- The integral of `x ^ p * (x - α) ^ 2`. -/
def filt (m : ℕ → ℝ) (p : ℕ) (α : ℝ) : ℝ := m (p + 2) - 2 * α * m (p + 1) + α ^ 2 * m p

def shiftEx (S M : Matrix ι ι ℝ) (c : ℕ) : ℝ := |trace (S * M ^ c)| - nrm M ^ c

theorem Dominant.filt_eq (D : Dominant M p) (h1 : 0 ≤ trace (M ^ (p + 1))) (H : Shifts M S) :
    ∃ x u j R, Eigen M x u ∧ |x j| = nrm M ∧ Shifts (diagonal x) R ∧ ∀ a : G, (∀ k, 0 ≤ trace (S (a + a) * M ^ (p + k))) ∧
      filt (shiftEx (S (a + a)) M) p α = ∑ i, R (a + a) i i * if x i = x j then 0 else x i ^ p * (x i - α) ^ 2 := by
  obtain ⟨x, u, j, e, hj⟩ := D.exists
  --> x : ι → ℝ;  u : Matrix ι ι ℝ;  j : ι;  e : Eigen M x u;  hj : |x j| = nrm M
  obtain ⟨R, H, hR⟩ := e.shifts H
  --> R : G → Matrix ι ι ℝ;  H : Shifts (diagonal x) R
  --> hR : ∀ (a : G) (c : ℕ), (S a * M ^ c).trace = ∑ i, R a i i * x i ^ c
  refine ⟨x, u, j, R, e, hj, H, fun a => ?_⟩
  --> a : G
  have s := (H.simple (D.simple e hj) a).2
  --> s : R (a + a) j j = 1
  have t := D.top e hj h1
  --> t : x j = nrm M
  have pos (k : ℕ) : 0 ≤ trace (S (a + a) * M ^ (p + k)) := by
    have := neg_le_of_abs_le (D.near e hj (H.abs_le (a + a)) k)
    --> this : -(((M ^ p).trace - nrm M ^ p) * nrm M ^ k) ≤ ∑ i, R (a + a) i i * x i ^ (p + k) - R (a + a) j j * x j ^ (p + k)
    rw [← hR, s, t, pow_add (nrm M)] at this
    --> this : -(((M ^ p).trace - nrm M ^ p) * nrm M ^ k) ≤ (S (a + a) * M ^ (p + k)).trace - 1 * (nrm M ^ p * nrm M ^ k)
    nlinarith [D.lt, pow_pos D.nrm_pos k]
  have ex (k : ℕ) : shiftEx (S (a + a)) M (p + k) = ∑ i ∈ univ.erase j, R (a + a) i i * x i ^ (p + k) := by
    rw [shiftEx, abs_of_nonneg (pos k)]; /-> ⊢ (S (a + a) * M ^ (p + k)).trace - nrm M ^ (p + k) = ∑ i ∈ univ.erase j, R (a + a) i i * x i ^ (p + k) -/ simp [hR, s, t]
  refine ⟨pos, ?_⟩
  --> ⊢ filt (shiftEx (S (a + a)) M) p α = ∑ i, R (a + a) i i * if x i = x j then 0 else x i ^ p * (x i - α) ^ 2
  erw [filt, ex, ex, ex 0, ← sum_erase univ (a := j) (by simp)]
  --> ⊢ ∑ i ∈ univ.erase j, R (a + a) i i * x i ^ (p + 2) - 2 * α * ∑ i ∈ univ.erase j, R (a + a) i i * x i ^ (p + 1) + α ^ 2 * ∑ i ∈ univ.erase j, R (a + a) i i * x i ^ (p + 0) = ∑ x_1 ∈ univ.erase j, R (a + a) x_1 x_1 * if x x_1 = x j then 0 else x x_1 ^ p * (x x_1 - α) ^ 2
  simp only [mul_sum, ← sum_sub_distrib, ← sum_add_distrib]
  --> ⊢ ∑ x_1 ∈ univ.erase j, (R (a + a) x_1 x_1 * x x_1 ^ (p + 2) - 2 * α * (R (a + a) x_1 x_1 * x x_1 ^ (p + 1)) + α ^ 2 * (R (a + a) x_1 x_1 * x x_1 ^ (p + 0))) = …
  exact sum_congr rfl fun i hi => by rw [if_neg (D.simple e hj i (ne_of_mem_erase hi))]; /-> i : ι;  hi : i ∈ univ.erase j  ⊢ R (a + a) i i * x i ^ (p + 2) - 2 * α * (R (a + a) i i * x i ^ (p + 1)) + α ^ 2 * (R (a + a) i i * x i ^ (p + 0)) = R (a + a) i i * (x i ^ p * (x i - α) ^ 2) -/ ring

theorem Dominant.rest (D : Dominant M p) (h1 : 0 ≤ trace (M ^ (p + 1))) (H : Shifts M S) (f : U → G) (a0 : 0 ≤ α) (hθ : α ≤ θ)
    (h : ∑ a, ∑ b, |filt (shiftEx (S (2 • f a - 2 • f b)) M) p α| < Fintype.card U ^ 2 * (θ ^ p * (θ - α) ^ 2)) : Rest M θ := by
  obtain ⟨x, u, j, R, e, hj, H, hR⟩ := D.filt_eq (α := α) h1 H
  --> x : ι → ℝ;  u : Matrix ι ι ℝ;  j : ι;  R : G → Matrix ι ι ℝ;  e : Eigen M x u;  hj : |x j| = nrm M
  --> H : Shifts (diagonal x) R
  --> hR : ∀ (a : G), (∀ (k : ℕ), 0 ≤ (S (a + a) * M ^ (p + k)).trace) ∧ filt (shiftEx (S (a + a)) M) p α = ∑ i, R (a + a) i i * if x i = x j then 0 else x i ^ p * (x i - α) ^ 2
  refine ⟨x, u, j, e, hj, fun i hi => le_of_not_gt fun l => h.not_ge ?_⟩
  --> i : ι;  hi : i ≠ j;  l : θ < |x i|
  --> ⊢ ↑(Fintype.card U) ^ 2 * (θ ^ p * (θ - α) ^ 2) ≤ ∑ a, ∑ b, |filt (shiftEx (S (2 • f a - 2 • f b)) M) p α|
  simp only [← smul_sub]
  --> ⊢ ↑(Fintype.card U) ^ 2 * (θ ^ p * (θ - α) ^ 2) ≤ ∑ x, ∑ x_1, |filt (shiftEx (S (2 • (f x - f x_1))) M) p α|
  simp only [two_smul, hR]
  --> ⊢ … ≤ ∑ x_1, ∑ x_2, |∑ i, R (f x_1 - f x_2 + (f x_1 - f x_2)) i i * if x i = x j then 0 else x i ^ p * (x i - α) ^ 2|
  simp only [← two_smul ℕ, smul_sub]
  --> ⊢ … ≤ ∑ x_1, ∑ x_2, |∑ x_3, R (2 • f x_1 - 2 • f x_2) x_3 x_3 * if x x_3 = x j then 0 else x x_3 ^ p * (x x_3 - α) ^ 2|
  have t0 := a0.trans hθ
  --> t0 : 0 ≤ θ
  have t1 := sub_nonneg.2 hθ
  --> t1 : 0 ≤ θ - α
  grw [← H.multiplicity (2 • f ·) (φ := fun y => if y = x j then 0 else y ^ p * (y - α) ^ 2)
    (fun y => by have := D.even.pow_nonneg y; positivity) i, if_neg (D.simple e hj i hi), ← D.even.pow_abs (x i), ← sq_abs (x i - α)]
  --> ⊢ ↑(Fintype.card U) ^ 2 * (θ ^ p * (θ - α) ^ 2) ≤ ↑(Fintype.card U) ^ 2 * (|x i| ^ p * |x i - α| ^ 2)
  gcongr
  --> ⊢ θ - α ≤ |x i - α|
  linarith [abs_sub_abs_le_abs_sub (x i) α, abs_of_nonneg a0]

theorem quad_mono {k4 k5 k6 lam : ℝ} (l0 : 0 ≤ lo) (hl : lo ≤ lam) (h4 : 0 ≤ k4) (h6 : 0 ≤ k6) (h5 : k5 ≤ k6 * lo) (p : ℕ) :
    k6 * lo ^ (p + 2) - k5 * lo ^ (p + 1) + k4 * lo ^ p ≤ k6 * lam ^ (p + 2) - k5 * lam ^ (p + 1) + k4 * lam ^ p := by
  have := sub_nonneg.2 h5
  --> this : 0 ≤ k6 * lo - k5
  have := l0.trans hl
  --> this : 0 ≤ lam
  linear_combination (by gcongr : lo ^ (p + 1) * (k6 * lo - k5) + k4 * lo ^ p ≤ lam ^ (p + 1) * (k6 * lam - k5) + k4 * lam ^ p)

theorem Dominant.filt_one (D : Dominant M p) (h1 : 0 ≤ trace (M ^ (p + 1))) (l0 : 0 ≤ lo) (hl : lo ≤ nrm M) (hα : 2 * α ≤ lo) :
    |filt (shiftEx 1 M) p α| ≤ filt (fun c => trace (M ^ c) - lo ^ c) p α := by
  obtain ⟨x, u, j, R, e, hj, H, hR⟩ := D.filt_eq (α := α) (S := fun _ : ℤ => 1) h1 (by constructor <;> simp)
  --> x : ι → ℝ;  u : Matrix ι ι ℝ;  j : ι;  R : ℤ → Matrix ι ι ℝ;  e : Eigen M x u;  hj : |x j| = nrm M
  --> H : Shifts (diagonal x) R
  --> hR : ∀ (a : ℤ), (∀ (k : ℕ), 0 ≤ (1 * M ^ (p + k)).trace) ∧ filt (shiftEx 1 M) p α = ∑ i, R (a + a) i i * if x i = x j then 0 else x i ^ p * (x i - α) ^ 2
  obtain ⟨h2, h3⟩ := hR 0
  --> h2 : ∀ (k : ℕ), 0 ≤ (1 * M ^ (p + k)).trace
  --> h3 : filt (shiftEx 1 M) p α = ∑ i, R (0 + 0) i i * if x i = x j then 0 else x i ^ p * (x i - α) ^ 2
  rw [abs_of_nonneg (h3 ▸ sum_nonneg fun i _ => by have := D.even.pow_nonneg (x i); rw [add_zero, H.zero, one_apply_eq]; /-> i : ι;  x✝ : i ∈ univ;  this : 0 ≤ x i ^ p  ⊢ 0 ≤ 1 * if x i = x j then 0 else x i ^ p * (x i - α) ^ 2 -/ positivity)]
  --> ⊢ filt (shiftEx 1 M) p α ≤ filt (fun c => (M ^ c).trace - lo ^ c) p α
  simp only [one_mul] at h2
  --> h2 : ∀ (k : ℕ), 0 ≤ (M ^ (p + k)).trace
  simp only [filt, shiftEx, one_mul, abs_of_nonneg (h2 _), abs_of_nonneg (trace_pow_nonneg D.symm D.even)]
  --> ⊢ (M ^ (p + 2)).trace - nrm M ^ (p + 2) - 2 * α * ((M ^ (p + 1)).trace - nrm M ^ (p + 1)) + α ^ 2 * ((M ^ p).trace - nrm M ^ p) ≤ (M ^ (p + 2)).trace - lo ^ (p + 2) - 2 * α * ((M ^ (p + 1)).trace - lo ^ (p + 1)) + α ^ 2 * ((M ^ p).trace - lo ^ p)
  linarith [quad_mono l0 hl (sq_nonneg α) zero_le_one (hα.trans (one_mul _).ge) p]

theorem taylor_pow (a0 : 0 ≤ α) (m : ℕ) : ∃ K : ℝ → ℝ, (∀ τ, τ ^ (m + 1) = α ^ m * ((m + 1) * τ - m * α) + K τ * (τ - α) ^ 2) ∧
    ∀ τ, |τ| ≤ θ → |K τ| ≤ K θ := by
  induction m with
  --> ⊢ ∃ K, (∀ (τ : ℝ), τ ^ (0 + 1) = α ^ 0 * ((↑0 + 1) * τ - ↑0 * α) + K τ * (τ - α) ^ 2) ∧ ∀ (τ : ℝ), |τ| ≤ θ → |K τ| ≤ K θ
  | zero => exact ⟨0, by simp, by simp⟩
  | succ m ih =>
    --> ih : ∃ K, (∀ (τ : ℝ), τ ^ (m + 1) = α ^ m * ((↑m + 1) * τ - ↑m * α) + K τ * (τ - α) ^ 2) ∧ ∀ (τ : ℝ), |τ| ≤ θ → |K τ| ≤ K θ
    --> ⊢ ∃ K, (∀ (τ : ℝ), τ ^ (m + 1 + 1) = α ^ (m + 1) * ((↑(m + 1) + 1) * τ - ↑(m + 1) * α) + K τ * (τ - α) ^ 2) ∧ ∀ (τ : ℝ), |τ| ≤ θ → |K τ| ≤ K θ
    obtain ⟨K, h1, h2⟩ := ih
    --> K : ℝ → ℝ;  h1 : ∀ (τ : ℝ), τ ^ (m + 1) = α ^ m * ((↑m + 1) * τ - ↑m * α) + K τ * (τ - α) ^ 2
    --> h2 : ∀ (τ : ℝ), |τ| ≤ θ → |K τ| ≤ K θ
    refine ⟨fun τ => τ * K τ + (m + 1) * α ^ m, fun τ => by push_cast; linear_combination τ * h1 τ, fun τ h => ?_⟩
    --> τ : ℝ;  h : |τ| ≤ θ
    --> ⊢ |(fun τ => τ * K τ + (↑m + 1) * α ^ m) τ| ≤ (fun τ => τ * K τ + (↑m + 1) * α ^ m) θ
    have := (abs_nonneg τ).trans h
    --> this : 0 ≤ θ
    grw [abs_add_le, abs_mul, h, h2 τ h, abs_of_nonneg (by positivity)]

/-- The Gauss-Radau bound on a higher trace. -/
theorem Dominant.radau (D : Dominant M p) (h1 : 0 ≤ trace (M ^ (p + 1))) (H : Rest M θ) (l0 : 0 ≤ lo) (hl : lo ≤ nrm M)
    (a0 : 0 ≤ α) (hθ : α < θ) {m : ℕ} {k4 k5 k6 : ℝ} (e6 : k6 = (θ ^ (m + 1) - α ^ m * ((m + 1) * θ - m * α)) / (θ - α) ^ 2)
    (e5 : k5 = 2 * α * k6 - (m + 1) * α ^ m) (e4 : k4 = k6 * α ^ 2 - m * α ^ (m + 1)) (hk : 0 ≤ k4 ∧ 0 ≤ k6 ∧ k5 ≤ k6 * lo) :
    trace (M ^ (p + (m + 1))) ≤ nrm M ^ (p + (m + 1)) + (k6 * (trace (M ^ (p + 2)) - lo ^ (p + 2)) -
      k5 * (trace (M ^ (p + 1)) - lo ^ (p + 1)) + k4 * (trace (M ^ p) - lo ^ p)) := by
  obtain ⟨x, u, j, e, hj, H⟩ := H
  --> x : ι → ℝ;  u : Matrix ι ι ℝ;  j : ι;  e : Eigen M x u;  hj : |x j| = nrm M
  --> H : ∀ (i : ι), i ≠ j → |x i| ≤ θ
  obtain ⟨K, k1, k2⟩ := taylor_pow (θ := θ) a0 m
  --> K : ℝ → ℝ;  k1 : ∀ (τ : ℝ), τ ^ (m + 1) = α ^ m * ((↑m + 1) * τ - ↑m * α) + K τ * (τ - α) ^ 2
  --> k2 : ∀ (τ : ℝ), |τ| ≤ θ → |K τ| ≤ K θ
  have := sub_pos.2 hθ
  --> this : 0 < θ - α
  rw [k1, add_sub_cancel_left, mul_div_cancel_right₀ _ (by positivity)] at e6
  --> e6 : k6 = K θ
  have : ∑ i ∈ univ.erase j, x i ^ (p + (m + 1)) ≤ ∑ i ∈ univ.erase j, (k6 * x i ^ (p + 2) - k5 * x i ^ (p + 1) + k4 * x i ^ p) :=
    sum_le_sum fun i hi => by
      --> i : ι;  hi : i ∈ univ.erase j
      --> ⊢ x i ^ (p + (m + 1)) ≤ k6 * x i ^ (p + 2) - k5 * x i ^ (p + 1) + k4 * x i ^ p
      have := D.even.pow_nonneg (x i)
      --> this : 0 ≤ x i ^ p
      grw [pow_add, k1, le_of_abs_le (k2 _ (H i (ne_of_mem_erase hi))), e5, e4, e6]
      --> ⊢ x i ^ p * (α ^ m * ((↑m + 1) * x i - ↑m * α) + K θ * (x i - α) ^ 2) ≤ K θ * x i ^ (p + 2) - (2 * α * K θ - (↑m + 1) * α ^ m) * x i ^ (p + 1) + (K θ * α ^ 2 - ↑m * α ^ (m + 1)) * x i ^ p
      exact le_of_eq (by ring)
  simp only [sum_erase_eq_sub (mem_univ j), sum_add_distrib, sum_sub_distrib, ← mul_sum, ← e.trace_eq, D.top e hj h1] at this
  --> this : (M ^ (p + (m + 1))).trace - nrm M ^ (p + (m + 1)) ≤ k6 * (M ^ (p + 2)).trace - k5 * (M ^ (p + 1)).trace + k4 * (M ^ p).trace - (k6 * nrm M ^ (p + 2) - k5 * nrm M ^ (p + 1) + k4 * nrm M ^ p)
  linarith [quad_mono l0 hl hk.1 hk.2.1 hk.2.2 p]

end Ice
end
end

section -- Ice.Fro
/-! Euclidean, Frobenius and operator norms of rectangular matrices (owner: helper6). -/
noncomputable section
namespace Ice
open Matrix Finset

variable {ι κ μ : Type*} [Fintype ι] [Fintype κ] [Fintype μ] {c : ℝ}

def vnorm (v : ι → ℝ) : ℝ := ‖WithLp.toLp 2 v‖

def fro (X : Matrix ι κ ℝ) : ℝ := vnorm (flat X)

theorem vnorm_nonneg (v : ι → ℝ) : 0 ≤ vnorm v := norm_nonneg _
theorem vnorm_sq (v : ι → ℝ) : vnorm v ^ 2 = v ⬝ᵥ v := by classical exact (dot_self_eq_norm_sq v).symm
theorem vnorm_sq_eq_sum (v : ι → ℝ) : vnorm v ^ 2 = ∑ i, v i ^ 2 := by rw [vnorm_sq]; /-> ⊢ v ⬝ᵥ v = ∑ i, v i ^ 2 -/ simp [dotProduct, sq]
@[simp] theorem vnorm_zero : vnorm (0 : ι → ℝ) = 0 := norm_zero
theorem vnorm_add_le (u v : ι → ℝ) : vnorm (u + v) ≤ vnorm u + vnorm v := norm_add_le (WithLp.toLp 2 u) (WithLp.toLp 2 v)
theorem vnorm_sub_le (u v : ι → ℝ) : vnorm (u - v) ≤ vnorm u + vnorm v := norm_sub_le (WithLp.toLp 2 u) (WithLp.toLp 2 v)
theorem vnorm_neg (v : ι → ℝ) : vnorm (-v) = vnorm v := norm_neg (WithLp.toLp 2 v)
theorem vnorm_smul (c : ℝ) (v : ι → ℝ) : vnorm (c • v) = |c| * vnorm v := norm_smul c (WithLp.toLp 2 v)

theorem vnorm_le_of_sq {v : ι → ℝ} (hc : 0 ≤ c) (h : v ⬝ᵥ v ≤ c ^ 2) : vnorm v ≤ c :=
  le_of_sq_le_sq (vnorm_sq v ▸ h) hc

theorem vnorm_mono {u v : ι → ℝ} (h : ∀ i, |u i| ≤ |v i|) : vnorm u ≤ vnorm v :=
  le_of_sq_le_sq (by simpa only [vnorm_sq_eq_sum] using sum_le_sum fun i _ => sq_le_sq.2 (h i)) (vnorm_nonneg v)

theorem abs_dot_le_vnorm (u v : ι → ℝ) : |u ⬝ᵥ v| ≤ vnorm u * vnorm v :=
  abs_le_of_sq_le_sq (by rw [mul_pow, vnorm_sq_eq_sum, vnorm_sq_eq_sum]; /-> ⊢ (u ⬝ᵥ v) ^ 2 ≤ (∑ i, u i ^ 2) * ∑ i, v i ^ 2 -/ exact sum_mul_sq_le_sq_mul_sq ..)
    (mul_nonneg (vnorm_nonneg u) (vnorm_nonneg v))

theorem fro_nonneg (X : Matrix ι κ ℝ) : 0 ≤ fro X := vnorm_nonneg _
theorem fro_sq (X : Matrix ι κ ℝ) : fro X ^ 2 = frob2 X := by rw [fro, vnorm_sq, frob2_eq_dot]
theorem fro_eq_sqrt (X : Matrix ι κ ℝ) : fro X = √(frob2 X) := by rw [← fro_sq, Real.sqrt_sq (fro_nonneg X)]
@[simp] theorem fro_zero : fro (0 : Matrix ι κ ℝ) = 0 := vnorm_zero
theorem fro_add_le (X Y : Matrix ι κ ℝ) : fro (X + Y) ≤ fro X + fro Y := vnorm_add_le (flat X) (flat Y)
theorem fro_sub_le (X Y : Matrix ι κ ℝ) : fro (X - Y) ≤ fro X + fro Y := vnorm_sub_le (flat X) (flat Y)
theorem fro_neg (X : Matrix ι κ ℝ) : fro (-X) = fro X := vnorm_neg (flat X)
theorem fro_sub_comm (X Y : Matrix ι κ ℝ) : fro (X - Y) = fro (Y - X) := by rw [← fro_neg, neg_sub]
theorem fro_smul (c : ℝ) (X : Matrix ι κ ℝ) : fro (c • X) = |c| * fro X := vnorm_smul c (flat X)
theorem fro_transpose (X : Matrix ι κ ℝ) : fro Xᵀ = fro X := by simp only [fro_eq_sqrt, frob2_transpose]

theorem fro_triangle (X Y Z : Matrix ι κ ℝ) : fro (X - Z) ≤ fro (X - Y) + fro (Y - Z) := by
  simpa using fro_add_le (X - Y) (Y - Z)

theorem abs_fro_sub_le (X Y : Matrix ι κ ℝ) : |fro X - fro Y| ≤ fro (X - Y) :=
  abs_norm_sub_norm_le (WithLp.toLp 2 (flat X)) (WithLp.toLp 2 (flat Y))

theorem fro_sum_le {α : Type*} (s : Finset α) (X : α → Matrix ι κ ℝ) : fro (∑ a ∈ s, X a) ≤ ∑ a ∈ s, fro (X a) :=
  le_sum_of_subadditive fro fro_zero.le fro_add_le s X

theorem fro_le_of_sq {X : Matrix ι κ ℝ} (hc : 0 ≤ c) (h : frob2 X ≤ c ^ 2) : fro X ≤ c :=
  le_of_sq_le_sq (fro_sq X ▸ h) hc

theorem frob2_le_of_fro {X : Matrix ι κ ℝ} (h : fro X ≤ c) : frob2 X ≤ c ^ 2 :=
  fro_sq X ▸ pow_le_pow_left₀ (fro_nonneg X) h 2

theorem fro_mono {X Y : Matrix ι κ ℝ} (h : ∀ i j, |X i j| ≤ |Y i j|) : fro X ≤ fro Y := vnorm_mono fun _ => h ..

theorem fro_le_of_entries {X : Matrix ι κ ℝ} {e : ι → κ → ℝ} (h : ∀ i j, |X i j| ≤ e i j) :
    fro X ≤ √(∑ i, ∑ j, e i j ^ 2) :=
  (fro_mono (Y := of e) fun i j => (h i j).trans (le_abs_self _)).trans_eq (fro_eq_sqrt _)

theorem frob2_eq_rows (X : Matrix ι κ ℝ) : frob2 X = ∑ i, vnorm (X i) ^ 2 := by
  simp only [vnorm_sq_eq_sum, frob2]

theorem fro_mul_le (X : Matrix ι κ ℝ) (Y : Matrix κ μ ℝ) : fro (X * Y) ≤ fro X * fro Y :=
  fro_le_of_sq (mul_nonneg (fro_nonneg X) (fro_nonneg Y)) (by simpa only [mul_pow, fro_sq] using frob2_mul_le X Y)

theorem vnorm_mulVec_le_fro (M : Matrix ι κ ℝ) (v : κ → ℝ) : vnorm (M *ᵥ v) ≤ fro M * vnorm v := by
  refine le_of_sq_le_sq ?_ (mul_nonneg (fro_nonneg M) (vnorm_nonneg v))
  --> ⊢ vnorm (M *ᵥ v) ^ 2 ≤ (fro M * vnorm v) ^ 2
  simp only [mul_pow, fro_sq, vnorm_sq_eq_sum, frob2]
  --> ⊢ ∑ i, (M *ᵥ v) i ^ 2 ≤ (∑ i, ∑ j, M i j ^ 2) * ∑ i, v i ^ 2
  rw [sum_mul]
  --> ⊢ ∑ i, (M *ᵥ v) i ^ 2 ≤ ∑ i, (∑ j, M i j ^ 2) * ∑ i, v i ^ 2
  exact sum_le_sum fun i _ => sum_mul_sq_le_sq_mul_sq ..

variable [DecidableEq κ]

theorem opn_eq_nrm (M : Matrix κ κ ℝ) : opn M = nrm M := rfl

theorem vnorm_mulVec_le (M : Matrix ι κ ℝ) (v : κ → ℝ) : vnorm (M *ᵥ v) ≤ opn M * vnorm v := by
  classical
  exact le_of_sq_le_sq (by simpa only [mul_pow, vnorm_sq] using (opn_spec M).1.2 v) (mul_nonneg (opn_nonneg M) (vnorm_nonneg v))

theorem opn_le_of_forall {M : Matrix ι κ ℝ} (hc : 0 ≤ c) (h : ∀ v, vnorm (M *ᵥ v) ≤ c * vnorm v) : opn M ≤ c := by
  classical
  exact (opn_spec M).2 ⟨hc, fun v => by simpa only [mul_pow, vnorm_sq] using pow_le_pow_left₀ (vnorm_nonneg _) (h v) 2⟩

theorem opn_sq (M : Matrix ι κ ℝ) : opn M ^ 2 = opn (Mᵀ * M) := by
  classical
  refine le_antisymm ((Real.le_sqrt (opn_nonneg _) (opn_nonneg _)).1 ((opn_spec M).2 ⟨by positivity, fun v => ?_⟩))
    (by grw [opn_mul_le, opn_transpose, sq])
  --> v : κ → ℝ  ⊢ M *ᵥ v ⬝ᵥ M *ᵥ v ≤ √(opn (Mᵀ * M)) ^ 2 * v ⬝ᵥ v
  rw [Real.sq_sqrt (opn_nonneg _), dotProduct_mulVec, vecMul_mulVec, ← dotProduct_mulVec]
  --> ⊢ v ⬝ᵥ (Mᵀ * M) *ᵥ v ≤ opn (Mᵀ * M) * v ⬝ᵥ v
  exact le_of_abs_le (abs_dot_mulVec_le _ v)

theorem opn_le_fro (M : Matrix ι κ ℝ) : opn M ≤ fro M := opn_le_of_forall (fro_nonneg M) (vnorm_mulVec_le_fro M)

theorem fro_mul_le_opn_left (M : Matrix ι κ ℝ) (X : Matrix κ μ ℝ) : fro (M * X) ≤ opn M * fro X := by
  refine fro_le_of_sq (mul_nonneg (opn_nonneg M) (fro_nonneg X)) ?_
  --> ⊢ frob2 (M * X) ≤ (opn M * fro X) ^ 2
  rw [mul_pow, fro_sq, ← frob2_transpose, ← frob2_transpose X, frob2_eq_rows, frob2_eq_rows, mul_sum]
  --> ⊢ ∑ i, vnorm ((M * X)ᵀ i) ^ 2 ≤ ∑ i, opn M ^ 2 * vnorm (Xᵀ i) ^ 2
  exact sum_le_sum fun j _ => (pow_le_pow_left₀ (vnorm_nonneg _) (vnorm_mulVec_le M (Xᵀ j)) 2).trans_eq (mul_pow ..)

theorem fro_mul_le_opn_right (X : Matrix μ ι ℝ) (M : Matrix ι κ ℝ) : fro (X * M) ≤ fro X * opn M := by
  classical
  simpa only [← transpose_mul, fro_transpose, opn_transpose, mul_comm] using fro_mul_le_opn_left Mᵀ Xᵀ

/-- Errors along a chain of approximate products. -/
theorem fro_step {M : Matrix ι κ ℝ} {X X' : Matrix κ μ ℝ} {Y : Matrix ι μ ℝ} {e e' : ℝ} (hM : opn M ≤ c)
    (hX : fro (X - X') ≤ e) (hY : fro (Y - M * X) ≤ e') : fro (Y - M * X') ≤ c * e + e' := by
  have := mul_le_mul hM hX (fro_nonneg _) ((opn_nonneg M).trans hM)
  --> this : opn M * fro (X - X') ≤ c * e
  have h := fro_triangle Y (M * X) (M * X')
  --> h : fro (Y - M * X') ≤ fro (Y - M * X) + fro (M * X - M * X')
  rw [← Matrix.mul_sub] at h
  --> h : fro (Y - M * X') ≤ fro (Y - M * X) + fro (M * (X - X'))
  linarith [fro_mul_le_opn_left M (X - X')]

end Ice
end
end

section -- Ice.Net
/-! Site-dependent tensor networks on the `m × n` torus, PEPS, PEPO, on-site operators (owner: helper1). -/
noncomputable section
namespace Ice
open Matrix Finset

abbrev Tor (m n : ℕ) := Fin m × Fin n

variable {m n k : ℕ} {ι κ π Q V : Type*} [Fintype ι] [Fintype κ] [Fintype π] [Fintype Q]
  [Fintype V] [DecidableEq V]

def east : Equiv.Perm (Tor m n) := (finRotate m).prodCongr (.refl _)

def south : Equiv.Perm (Tor m n) := (Equiv.refl _).prodCongr (finRotate n)

/-- The network with the tensor `a x l u r d` at the site `x`. -/
def net (a : Tor m n → ι → ι → ι → ι → ℝ) : ℝ :=
  ∑ h : Tor m n → ι, ∑ v : Tor m n → ι, ∏ x, a x (h x) (v x) (h (east x)) (v (south x))

def peps (A : π → ι → ι → ι → ι → ℝ) (m n : ℕ) (p : Tor m n → π) : ℝ := net fun x => A (p x)

def pepo (W : ι → ι → ι → ι → Matrix π π ℝ) (m n : ℕ) : Matrix (Tor m n → π) (Tor m n → π) ℝ :=
  of fun p q => net fun x l u r d => W l u r d (p x) (q x)

/-- The tensor product of the `M x`. -/
def siteKron (M : V → Matrix π π ℝ) : Matrix (V → π) (V → π) ℝ := of fun p q => ∏ x, M x (p x) (q x)

/-- `G` at every site. -/
def onsite (G : Matrix π π ℝ) : Matrix (V → π) (V → π) ℝ := siteKron fun _ => G

/-- The PEPS tensor of `pepo W *ᵥ peps A`. -/
def pepsAct (W : ι → ι → ι → ι → Matrix π π ℝ) (A : π → κ → κ → κ → κ → ℝ) (p : π)
    (l u r d : ι × κ) : ℝ := ∑ q, W l.1 u.1 r.1 d.1 p q * A q l.2 u.2 r.2 d.2

/-- The tensor of `peps A ⬝ᵥ peps B`. -/
def pepsDot (A : π → ι → ι → ι → ι → ℝ) (B : π → κ → κ → κ → κ → ℝ) (l u r d : ι × κ) : ℝ :=
  ∑ p, A p l.1 u.1 r.1 d.1 * B p l.2 u.2 r.2 d.2

/-- `a` in another bond basis. -/
def rebase (U : ι → κ → ℝ) (a : ι → ι → ι → ι → ℝ) (l u r d : κ) : ℝ :=
  ∑ l', ∑ u', ∑ r', ∑ d', a l' u' r' d' * (U l' l * U u' u * U r' r * U d' d)

/-- A tensor in CP (spin) form. -/
def cpTen (w : Q → ℝ) (U : Q → ι → ℝ) (l u r d : ι) : ℝ := ∑ q, w q * (U q l * U q u * U q r * U q d)

/-- The spin model with site weights `w x` and bond weights `G`. -/
def spinZ (w : Tor m n → Q → ℝ) (G : Q → Q → ℝ) : ℝ :=
  ∑ s : Tor m n → Q, ∏ x, w x (s x) * (G (s x) (s (east x)) * G (s x) (s (south x)))

/-- The ordered product `M 0 * M 1 * ⋯`. -/
def oprod {A : Type*} [Monoid A] (M : Fin k → A) : A := (List.ofFn M).prod

section Sums
variable {R : Type*} [CommSemiring R]

theorem sum_pi_prod (f : (V → ι × κ) → R) :
    ∑ s, f s = ∑ a : V → ι, ∑ b : V → κ, f fun x => (a x, b x) := by
  rw [← Fintype.sum_prod_type']
  --> ⊢ ∑ s, f s = ∑ x, f fun x_1 => (x.1 x_1, x.2 x_1)
  exact Fintype.sum_equiv (Equiv.arrowProdEquivProdArrow _ _ _) _ _ fun _ => rfl

theorem sum_bond (σ : Equiv.Perm V) (L M : V → ι → R) :
    ∑ h : V → ι, (∏ x, L x (h x)) * ∏ x, M x (h (σ x)) = ∏ x, M x ⬝ᵥ L (σ x) := by
  simp only [dotProduct, Fintype.prod_sum, prod_mul_distrib]
  --> ⊢ ∑ h, (∏ x, L x (h x)) * ∏ x, M x (h (σ x)) = ∑ x, (∏ x_1, M x_1 (x x_1)) * ∏ x_1, L (σ x_1) (x x_1)
  refine Fintype.sum_equiv (σ.symm.arrowCongr (.refl _)) _ _ fun h => ?_
  --> h : V → ι
  --> ⊢ … = (∏ x, M x (((Equiv.symm σ).arrowCongr (Equiv.refl ι)) h x)) * ∏ x, L (σ x) (((Equiv.symm σ).arrowCongr (Equiv.refl ι)) h x)
  rw [mul_comm, ← Equiv.prod_comp σ fun x => L x (h x)]
  --> ⊢ (∏ x, M x (h (σ x))) * ∏ i, L (σ i) (h (σ i)) = …
  rfl

end Sums

section Oprod
variable {A : Type*} [Ring A] [Algebra ℝ A]

@[simp] theorem oprod_zero (M : Fin 0 → A) : oprod M = 1 := by simp [oprod]

theorem oprod_succ (M : Fin (k + 1) → A) : oprod M = M 0 * oprod fun i : Fin k => M i.succ := by
  simp [oprod]

theorem oprod_succ' (M : Fin (k + 1) → A) :
    oprod M = (oprod fun i : Fin k => M i.castSucc) * M (Fin.last k) := by
  rw [oprod, List.ofFn_succ', List.prod_concat]; /-> ⊢ (List.ofFn fun i => M i.castSucc).prod * M (Fin.last k) = (oprod fun i => M i.castSucc) * M (Fin.last k) -/ rfl

theorem oprod_const (M : A) : oprod (fun _ : Fin k => M) = M ^ k := by simp [oprod]

theorem oprod_sum_smul (c : Fin k → Q → ℝ) (M : Fin k → Q → A) :
    oprod (fun i => ∑ q, c i q • M i q) = ∑ s : Fin k → Q, (∏ i, c i (s i)) • oprod fun i => M i (s i) := by
  simp only [oprod, ← MultilinearMap.mkPiAlgebraFin_apply (R := ℝ), MultilinearMap.map_sum,
    MultilinearMap.map_smul_univ]

end Oprod

theorem net_mul (a : Tor m n → ι → ι → ι → ι → ℝ) (b : Tor m n → κ → κ → κ → κ → ℝ) :
    net a * net b = net fun x (l u r d : ι × κ) => a x l.1 u.1 r.1 d.1 * b x l.2 u.2 r.2 d.2 := by
  simp only [net, sum_pi_prod, sum_mul_sum, prod_mul_distrib]

theorem net_sum (a : Tor m n → Q → ι → ι → ι → ι → ℝ) :
    net (fun x l u r d => ∑ q, a x q l u r d) = ∑ q : Tor m n → Q, net fun x => a x (q x) := by
  simp only [net, Fintype.prod_sum]
  --> ⊢ ∑ x, ∑ x_1, ∑ x_2, ∏ i, a i (x_2 i) (x i) (x_1 i) (x (east i)) (x_1 (south i)) = ∑ q, ∑ x, ∑ x_1, ∏ x_2, a x_2 (q x_2) (x x_2) (x_1 x_2) (x (east x_2)) (x_1 (south x_2))
  exact (sum_congr rfl fun _ _ => sum_comm).trans sum_comm

theorem net_smul (c : Tor m n → ℝ) (a : Tor m n → ι → ι → ι → ι → ℝ) :
    net (fun x l u r d => c x * a x l u r d) = (∏ x, c x) * net a := by
  simp only [net, prod_mul_distrib, mul_sum]

theorem net_equiv (e : κ ≃ ι) {a : Tor m n → κ → κ → κ → κ → ℝ} {b : Tor m n → ι → ι → ι → ι → ℝ}
    (h : ∀ x l u r d, a x l u r d = b x (e l) (e u) (e r) (e d)) : net a = net b :=
  Fintype.sum_equiv (.piCongrRight fun _ => e) _ _ fun _ =>
    Fintype.sum_equiv (.piCongrRight fun _ => e) _ _ fun _ => prod_congr rfl fun _ _ => h ..

theorem net_unique [Unique ι] (a : Tor m n → ι → ι → ι → ι → ℝ) :
    net a = ∏ x, a x default default default default := by
  simp [net]

theorem net_rankOne (L U R D : Tor m n → ι → ℝ) :
    net (fun x l u r d => L x l * U x u * R x r * D x d)
      = ∏ x, (R x ⬝ᵥ L (east x)) * (D x ⬝ᵥ U (south x)) := by
  simp only [net, prod_mul_distrib, ← sum_bond, sum_mul_sum]
  --> ⊢ ∑ x, ∑ x_1, (((∏ x_2, L x_2 (x x_2)) * ∏ x, U x (x_1 x)) * ∏ x_2, R x_2 (x (east x_2))) * ∏ x, D x (x_1 (south x)) = ∑ i, ∑ j, ((∏ x, L x (i x)) * ∏ x, R x (i (east x))) * ((∏ x, U x (j x)) * ∏ x, D x (j (south x)))
  exact sum_congr rfl fun _ _ => sum_congr rfl fun _ _ => by ring

/-- A network in CP form depends only on the weights and the Gram matrix. -/
theorem net_cp (w : Tor m n → Q → ℝ) (U : Q → ι → ℝ) :
    net (fun x => cpTen (w x) U) = spinZ w fun q q' => U q ⬝ᵥ U q' := by
  unfold cpTen
  --> ⊢ (net fun x l u r d => ∑ q, w x q * (U q l * U q u * U q r * U q d)) = spinZ w fun q q' => U q ⬝ᵥ U q'
  simp only [net_sum, net_smul, net_rankOne, spinZ, prod_mul_distrib]

/-- An isometric change of the bond basis (the rows of `U` are orthonormal). -/
theorem net_rebase [DecidableEq ι] {U : ι → κ → ℝ} (hU : ∀ i j, U i ⬝ᵥ U j = if i = j then 1 else 0)
    (a : Tor m n → ι → ι → ι → ι → ℝ) : net (fun x => rebase U (a x)) = net a := by
  unfold rebase
  --> ⊢ (net fun x l u r d => ∑ l', ∑ u', ∑ r', ∑ d', a x l' u' r' d' * (U l' l * U u' u * U r' r * U d' d)) = net a
  simp only [net_sum, net_smul, net_rankOne, prod_mul_distrib, hU, Fintype.prod_boole, ← funext_iff]
  --> ⊢ ∑ x, ∑ x_1, ∑ x_2, ∑ x_3, (∏ x_4, a x_4 (x x_4) (x_1 x_4) (x_2 x_4) (x_3 x_4)) * ((if x_2 = fun x_4 => x (east x_4) then 1 else 0) * if x_3 = fun x => x_1 (south x) then 1 else 0) = net a
  simp [net]

theorem net_sign {s : ι → ℝ} (hs : ∀ i, s i * s i = 1) (a : Tor m n → ι → ι → ι → ι → ℝ) :
    net (fun x l u r d => s l * s r * (s u * s d) * a x l u r d) = net a := by
  have (σ : Equiv.Perm (Tor m n)) (h : Tor m n → ι) : (∏ x, s (h x)) * ∏ x, s (h (σ x)) = 1 := by
    rw [Equiv.prod_comp σ fun x => s (h x), ← prod_mul_distrib]; /-> ⊢ ∏ x, s (h x) * s (h x) = 1 -/ simp [hs]
  simp only [net, prod_mul_distrib, this, one_mul]

theorem net_nonneg {a : Tor m n → ι → ι → ι → ι → ℝ} (h : ∀ x l u r d, 0 ≤ a x l u r d) : 0 ≤ net a :=
  sum_nonneg fun _ _ => sum_nonneg fun _ _ => prod_nonneg fun _ _ => h ..

theorem abs_net_le {a b : Tor m n → ι → ι → ι → ι → ℝ} (h : ∀ x l u r d, |a x l u r d| ≤ b x l u r d) :
    |net a| ≤ net b :=
  (abs_sum_le_sum_abs _ _).trans <| sum_le_sum fun _ _ => (abs_sum_le_sum_abs _ _).trans <|
    sum_le_sum fun _ _ => (abs_prod _ _).trans_le <| prod_le_prod (fun _ _ => abs_nonneg _) fun _ _ => h ..

theorem peps_dot (A : π → ι → ι → ι → ι → ℝ) (B : π → κ → κ → κ → κ → ℝ) :
    peps A m n ⬝ᵥ peps B m n = net fun _ : Tor m n => pepsDot A B := by
  unfold pepsDot
  --> ⊢ peps A m n ⬝ᵥ peps B m n = net fun x l u r d => ∑ p, A p l.1 u.1 r.1 d.1 * B p l.2 u.2 r.2 d.2
  simp only [dotProduct, peps, net_mul, net_sum]

theorem pepo_mulVec (W : ι → ι → ι → ι → Matrix π π ℝ) (A : π → κ → κ → κ → κ → ℝ) :
    pepo W m n *ᵥ peps A m n = peps (pepsAct W A) m n := by
  ext p
  --> p : Tor m n → π  ⊢ (pepo W m n *ᵥ peps A m n) p = peps (pepsAct W A) m n p
  unfold pepsAct
  --> ⊢ (pepo W m n *ᵥ peps A m n) p = peps (fun p l u r d => ∑ q, W l.1 u.1 r.1 d.1 p q * A q l.2 u.2 r.2 d.2) m n p
  simp only [mulVec, dotProduct, peps, pepo, of_apply, net_mul, net_sum]

theorem pepo_mul (W : ι → ι → ι → ι → Matrix π π ℝ) (X : κ → κ → κ → κ → Matrix π π ℝ) :
    pepo W m n * pepo X m n = pepo (fun l u r d : ι × κ => W l.1 u.1 r.1 d.1 * X l.2 u.2 r.2 d.2) m n := by
  ext p q
  --> p q : Tor m n → π
  --> ⊢ (pepo W m n * pepo X m n) p q = pepo (fun l u r d => W l.1 u.1 r.1 d.1 * X l.2 u.2 r.2 d.2) m n p q
  simp only [mul_apply, pepo, of_apply, net_mul, net_sum]

theorem pepo_trace (W : ι → ι → ι → ι → Matrix π π ℝ) :
    (pepo W m n).trace = net fun (_ : Tor m n) l u r d => (W l u r d).trace := by
  simp only [trace, Matrix.diag, pepo, of_apply, net_sum]

theorem onsite_mul_pepo (G : Matrix π π ℝ) (W : ι → ι → ι → ι → Matrix π π ℝ) :
    onsite G * pepo W m n = pepo (fun l u r d => G * W l u r d) m n := by
  ext p q
  --> p q : Tor m n → π  ⊢ (onsite G * pepo W m n) p q = pepo (fun l u r d => G * W l u r d) m n p q
  simp only [mul_apply, pepo, onsite, siteKron, of_apply, net_sum, net_smul]

theorem onsite_mulVec_peps (G : Matrix π π ℝ) (A : π → ι → ι → ι → ι → ℝ) :
    onsite G *ᵥ peps A m n = peps (fun p l u r d => ∑ q, G p q * A q l u r d) m n := by
  ext p
  --> p : Tor m n → π
  --> ⊢ (onsite G *ᵥ peps A m n) p = peps (fun p l u r d => ∑ q, G p q * A q l u r d) m n p
  simp only [mulVec, dotProduct, peps, onsite, siteKron, of_apply, net_sum, net_smul]

theorem siteKron_mul (M N : V → Matrix π π ℝ) : siteKron M * siteKron N = siteKron fun x => M x * N x := by
  ext p q
  --> p q : V → π  ⊢ (siteKron M * siteKron N) p q = siteKron (fun x => M x * N x) p q
  simp only [mul_apply, siteKron, of_apply, Fintype.prod_sum, prod_mul_distrib]

theorem siteKron_trace (M : V → Matrix π π ℝ) : (siteKron M).trace = ∏ x, (M x).trace := by
  simp only [trace, Matrix.diag, siteKron, of_apply, Fintype.prod_sum]

theorem siteKron_transpose (M : V → Matrix π π ℝ) : (siteKron M)ᵀ = siteKron fun x => (M x)ᵀ := rfl

theorem onsite_mul (G H : Matrix π π ℝ) : onsite G * onsite H = onsite (V := V) (G * H) := siteKron_mul ..

theorem onsite_transpose (G : Matrix π π ℝ) : (onsite G)ᵀ = onsite (V := V) Gᵀ := rfl

variable [DecidableEq π]

@[simp] theorem onsite_one : onsite (V := V) (1 : Matrix π π ℝ) = 1 := by
  ext p q
  --> p q : V → π  ⊢ onsite 1 p q = 1 p q
  simp [onsite, siteKron, one_apply, Fintype.prod_boole, funext_iff]

theorem oprod_siteKron (M : Fin k → V → Matrix π π ℝ) :
    oprod (fun i => siteKron (M i)) = siteKron fun x => oprod fun i => M i x := by
  induction k with
  --> M : Fin 0 → V → Matrix π π ℝ
  | zero => simpa [onsite] using (onsite_one (V := V) (π := π)).symm
  --> ih : ∀ (M : Fin k → V → Matrix π π ℝ), (oprod fun i => siteKron (M i)) = siteKron fun x => oprod fun i => M i x
  --> M : Fin (k + 1) → V → Matrix π π ℝ
  | succ k ih => simp only [oprod_succ, ih, siteKron_mul]

/-- `k` layers of `W` as one layer. -/
def layers (W : ι → ι → ι → ι → Matrix π π ℝ) (k : ℕ) (l u r d : Fin k → ι) : Matrix π π ℝ :=
  oprod fun z => W (l z) (u z) (r z) (d z)

theorem pepo_pow (W : ι → ι → ι → ι → Matrix π π ℝ) (k : ℕ) : pepo W m n ^ k = pepo (layers W k) m n := by
  induction k with
  | zero =>
    --> ⊢ pepo W m n ^ 0 = pepo (layers W 0) m n
    rw [pow_zero, ← onsite_one]
    --> ⊢ onsite 1 = pepo (layers W 0) m n
    ext p q
    --> p q : Tor m n → π  ⊢ onsite 1 p q = pepo (layers W 0) m n p q
    simp [pepo, net_unique, layers, onsite, siteKron]
  | succ k ih =>
    --> ih : pepo W m n ^ k = pepo (layers W k) m n  ⊢ pepo W m n ^ (k + 1) = pepo (layers W (k + 1)) m n
    rw [pow_succ', ih, pepo_mul]
    --> ⊢ pepo (fun l u r d => W l.1 u.1 r.1 d.1 * layers W k l.2 u.2 r.2 d.2) m n = pepo (layers W (k + 1)) m n
    ext p q
    --> p q : Tor m n → π
    --> ⊢ pepo (fun l u r d => W l.1 u.1 r.1 d.1 * layers W k l.2 u.2 r.2 d.2) m n p q = pepo (layers W (k + 1)) m n p q
    simp only [pepo, of_apply]
    --> ⊢ (net fun x l u r d => (W l.1 u.1 r.1 d.1 * layers W k l.2 u.2 r.2 d.2) (p x) (q x)) = net fun x l u r d => layers W (k + 1) l u r d (p x) (q x)
    exact net_equiv (Fin.consEquiv fun _ => ι) fun x l u r d => by simp [layers, oprod_succ]

end Ice
end
end

section -- Ice.Ring
/-! Rings and tori of four-leg tensors (owner: helper2). Legs are always in the order `l u r d`. -/

namespace Ice
open Matrix Finset
open scoped Kronecker

/-- A tensor `a l u r d`. -/
abbrev Ten (α β γ : Type*) := α → β → α → γ → ℝ

section RingDefs
variable {α α' β β' γ γ' δ χ χ' : Type*} {m n : ℕ}

/-- A tensor as a matrix from left to right. -/
def hmat (a : Ten α β γ) (u : β) (d : γ) : Matrix α α ℝ := of fun l r => a l u r d

/-- The reflection that exchanges the two axes. -/
def diagFlip (a : Ten α β β) : Ten β α α := fun l u r d => a u l d r

/-- Symmetry under both axis reflections. -/
structure Mirror (a : Ten α β β) : Prop where
  lr : ∀ l u r d, a l u r d = a r u l d
  ud : ∀ l u r d, a l u r d = a l d r u

/-- Symmetry under all symmetries of the square. -/
structure D4 (a : Ten α α α) : Prop where
  lr : ∀ l u r d, a l u r d = a r u l d
  diag : ∀ l u r d, a l u r d = a u l d r

/-- `a` above `b`, in the plane. -/
def stack [Fintype γ] (a : Ten α β γ) (b : Ten α' γ δ) : Ten (α × α') β δ :=
  fun l u r d => ∑ k, a l.1 u r.1 k * b l.2 k r.2 d

/-- The transfer matrix of two matrix product states. -/
def emat [Fintype β] (A : β → Matrix χ χ ℝ) (B : β → Matrix χ' χ' ℝ) : Matrix (χ × χ') (χ × χ') ℝ :=
  ∑ s, A s ⊗ₖ B s

/-- A matrix product state with one more row below it. -/
def grow [Fintype β] (a : Ten α β γ) (B : β → Matrix χ χ ℝ) (d : γ) : Matrix (χ × α) (χ × α) ℝ :=
  ∑ u, B u ⊗ₖ hmat a u d

variable [Fintype α] [DecidableEq α]

/-- The periodic matrix product state, with `G` on the seam. -/
def mpsT (G : Matrix α α ℝ) (B : β → Matrix α α ℝ) (n : ℕ) (s : Fin n → β) : ℝ :=
  trace (G * oprod fun i => B (s i))

abbrev mps (B : β → Matrix α α ℝ) (n : ℕ) : (Fin n → β) → ℝ := mpsT 1 B n

/-- The ring of `m` tensors with `G` on the seam, as a matrix from the `u` legs to the `d` legs. -/
def ringT (G : Matrix α α ℝ) (a : Ten α β γ) (m : ℕ) : Matrix (Fin m → β) (Fin m → γ) ℝ :=
  of fun u d => trace (G * oprod fun i => hmat a (u i) (d i))

/-- The row operator `R_m`. -/
abbrev ringOp (a : Ten α β γ) (m : ℕ) : Matrix (Fin m → β) (Fin m → γ) ℝ := ringT 1 a m

variable [Fintype β] [DecidableEq β]

/-- The twisted partition function of `n` rows of length `m`. -/
def Z2T (G : Matrix α α ℝ) (H : Matrix β β ℝ) (a : Ten α β β) (m n : ℕ) : ℝ :=
  trace (onsite H * ringT G a m ^ n)

/-- The partition function of `n` rows of length `m`. -/
def Z2 (a : Ten α β β) (m n : ℕ) : ℝ := trace (ringOp a m ^ n)

/-- The squared Frobenius norm of a tensor. -/
def frobT [Fintype γ] (a : Ten α β γ) : ℝ := ∑ l, ∑ u, ∑ r, ∑ d, a l u r d ^ 2

end RingDefs

section RingThms
variable {α α' β β' γ γ' δ χ χ' : Type*} {m n : ℕ}
variable [Fintype α] [DecidableEq α] [Fintype α'] [DecidableEq α']
variable [Fintype β] [DecidableEq β] [Fintype β'] [DecidableEq β'] [Fintype γ] [Fintype γ']
variable [Fintype χ] [DecidableEq χ] [Fintype χ'] [DecidableEq χ']

/-! ### Ordered products -/

theorem oprod_kronecker (M : Fin n → Matrix α α ℝ) (N : Fin n → Matrix α' α' ℝ) :
    oprod (fun i => M i ⊗ₖ N i) = oprod M ⊗ₖ oprod N := by
  induction n with
  --> M : Fin 0 → Matrix α α ℝ;  N : Fin 0 → Matrix α' α' ℝ
  | zero => simp
  --> ih : ∀ (M : Fin n → Matrix α α ℝ) (N : Fin n → Matrix α' α' ℝ), (oprod fun i => kroneckerMap (fun x1 x2 => x1 * x2) (M i) (N i)) = kroneckerMap (fun x1 x2 => x1 * x2) (oprod M) (oprod N)
  --> M : Fin (n + 1) → Matrix α α ℝ;  N : Fin (n + 1) → Matrix α' α' ℝ
  | succ n ih => simp only [oprod_succ, ih, mul_kronecker_mul]

theorem oprod_sum (M : Fin n → γ → Matrix α α ℝ) :
    oprod (fun i => ∑ s, M i s) = ∑ s : Fin n → γ, oprod fun i => M i (s i) := by
  simpa using oprod_sum_smul 1 M

theorem oprod_smul (c : Fin n → ℝ) (M : Fin n → Matrix α α ℝ) :
    oprod (fun i => c i • M i) = (∏ i, c i) • oprod M :=
  (MultilinearMap.mkPiAlgebraFin ℝ n _).map_smul_univ c M

theorem oprod_submatrix (e : α' ≃ α) (M : Fin n → Matrix α α ℝ) :
    oprod (fun i => (M i).submatrix e e) = (oprod M).submatrix e e := by
  induction n with
  --> M : Fin 0 → Matrix α α ℝ
  | zero => simp
  --> ih : ∀ (M : Fin n → Matrix α α ℝ), (oprod fun i => (M i).submatrix ⇑e ⇑e) = (oprod M).submatrix ⇑e ⇑e
  --> M : Fin (n + 1) → Matrix α α ℝ
  | succ n ih => simp [oprod_succ, ih]

theorem oprod_intertwine {M : Fin n → Matrix α α ℝ} {N : Fin n → Matrix α' α' ℝ} {X : Matrix α α' ℝ}
    (h : ∀ i, M i * X = X * N i) : oprod M * X = X * oprod N := by
  induction n with
  --> M : Fin 0 → Matrix α α ℝ;  N : Fin 0 → Matrix α' α' ℝ;  h : ∀ (i : Fin 0), M i * X = X * N i
  | zero => simp
  | succ n ih =>
    --> ih : ∀ {M : Fin n → Matrix α α ℝ} {N : Fin n → Matrix α' α' ℝ}, (∀ (i : Fin n), M i * X = X * N i) → oprod M * X = X * oprod N
    --> M : Fin (n + 1) → Matrix α α ℝ;  N : Fin (n + 1) → Matrix α' α' ℝ
    --> h : ∀ (i : Fin (n + 1)), M i * X = X * N i
    rw [oprod_succ, oprod_succ, Matrix.mul_assoc, ih fun i => h i.succ, ← Matrix.mul_assoc, h, Matrix.mul_assoc]

theorem oprod_apply_eq_sum (M : Fin (n + 1) → Matrix α α ℝ) (x y : α) :
    oprod M x y = ∑ z : Fin n → α, ∏ i, M i (Fin.cons (α := fun _ => α) x z i) (Fin.snoc (α := fun _ => α) z y i) := by
  induction n generalizing x with
  --> M : Fin (0 + 1) → Matrix α α ℝ
  | zero => simp [oprod_succ, Fin.snoc]
  | succ n ih =>
    --> ih : ∀ (M : Fin (n + 1) → Matrix α α ℝ) (x : α), oprod M x y = ∑ z, ∏ i, M i (Fin.cons x z i) (Fin.snoc z y i)
    --> M : Fin (n + 1 + 1) → Matrix α α ℝ
    rw [oprod_succ, mul_apply, ← (Fin.consEquiv fun _ => α).sum_comp, Fintype.sum_prod_type]
    --> ⊢ ∑ j, M 0 x j * oprod (fun i => M i.succ) j y = ∑ x_1, ∑ y_1, ∏ i, M i (Fin.cons x ((Fin.consEquiv fun x => α) (x_1, y_1)) i) (Fin.snoc ((Fin.consEquiv fun x => α) (x_1, y_1)) y i)
    simp [ih, mul_sum, Fin.prod_univ_succ (n := n + 1), Fin.consEquiv, ← Fin.cons_snoc_eq_snoc_cons]

theorem trace_oprod_eq_sum (hn : 0 < n) (M : Fin n → Matrix α α ℝ) :
    trace (oprod M) = ∑ x : Fin n → α, ∏ i, M i (x i) (x (finRotate n i)) := by
  obtain ⟨n, rfl⟩ := Nat.exists_eq_add_one.2 hn
  --> hn : 0 < n + 1;  M : Fin (n + 1) → Matrix α α ℝ
  --> ⊢ (oprod M).trace = ∑ x, ∏ i, M i (x i) (x ((finRotate (n + 1)) i))
  rw [← (Fin.consEquiv fun _ => α).sum_comp, Fintype.sum_prod_type]
  --> ⊢ (oprod M).trace = ∑ x, ∑ y, ∏ i, M i ((Fin.consEquiv fun x => α) (x, y) i) ((Fin.consEquiv fun x => α) (x, y) ((finRotate (n + 1)) i))
  simp only [trace, Matrix.diag, oprod_apply_eq_sum, Fin.snoc_eq_cons_rotate]
  --> ⊢ ∑ i, ∑ x, ∏ x_1, M x_1 (Fin.cons i x x_1) (Fin.cons i x ((finRotate (n + 1)) x_1)) = …
  rfl

theorem trace_pow_eq_sum (hn : 0 < n) (M : Matrix α α ℝ) :
    trace (M ^ n) = ∑ x : Fin n → α, ∏ i, M (x i) (x (finRotate n i)) := by
  rw [← oprod_const, trace_oprod_eq_sum hn]

/-! ### Rings -/

theorem D4.mirror {a : Ten α α α} (h : D4 a) : Mirror a :=
  ⟨h.lr, fun l u r d => by rw [h.diag, h.lr, h.diag]⟩

theorem D4.diagFlip_eq {a : Ten α α α} (h : D4 a) : diagFlip a = a := by
  ext l u r d; /-> l u r d : α  ⊢ diagFlip a l u r d = a l u r d -/ exact h.diag ..

theorem D4.cyc {a : Ten α α α} (h : D4 a) (l u r d : α) : a l u r d = a u r d l := by
  rw [h.lr, h.diag, h.lr, h.diag, h.lr, h.diag, h.lr, h.mirror.ud]

theorem ringT_isSymm (G : Matrix α α ℝ) {a : Ten α β β} (h : ∀ l u r d, a l u r d = a l d r u) (m : ℕ) :
    (ringT G a m).IsSymm :=
  .ext fun u d => by simp only [ringT, of_apply, hmat, h _ (u _)]

/-- Stacking. -/
theorem ringT_mul (G : Matrix α α ℝ) (G' : Matrix α' α' ℝ) (a : Ten α β γ) (b : Ten α' γ δ) (m : ℕ) :
    ringT G a m * ringT G' b m = ringT (G ⊗ₖ G') (stack a b) m := by
  have (u) (d) : hmat (stack a b) u d = ∑ k, hmat a u k ⊗ₖ hmat b k d := by
    ext; /-> i✝ j✝ : α × α'  ⊢ hmat (stack a b) u d i✝ j✝ = (∑ k, kroneckerMap (fun x1 x2 => x1 * x2) (hmat a u k) (hmat b k d)) i✝ j✝ -/ simp [hmat, stack, Matrix.sum_apply]
  ext u d
  --> u : Fin m → β;  d : Fin m → δ
  --> ⊢ (ringT G a m * ringT G' b m) u d = ringT (kroneckerMap (fun x1 x2 => x1 * x2) G G') (stack a b) m u d
  simp only [mul_apply, ringT, of_apply, this, oprod_sum, oprod_kronecker, mul_sum, trace_sum,
    ← mul_kronecker_mul, trace_kronecker]

theorem trace_submatrix_equiv (e : α' ≃ α) (M : Matrix α α ℝ) : trace (M.submatrix e e) = trace M :=
  e.sum_comp M.diag

theorem ringT_equiv (e : α' ≃ α) (G : Matrix α α ℝ) (a : Ten α β γ) (m : ℕ) :
    ringT (G.submatrix e e) (fun l u r d => a (e l) u (e r) d) m = ringT G a m := by
  ext u d
  --> u : Fin m → β;  d : Fin m → γ
  --> ⊢ ringT (G.submatrix ⇑e ⇑e) (fun l u r d => a (e l) u (e r) d) m u d = ringT G a m u d
  simp only [ringT, of_apply]
  --> ⊢ (G.submatrix ⇑e ⇑e * oprod fun i => hmat (fun l u r d => a (e l) u (e r) d) (u i) (d i)).trace = (G * oprod fun i => hmat a (u i) (d i)).trace
  rw [← trace_submatrix_equiv e, ← submatrix_mul_equiv _ _ _ e, ← oprod_submatrix]; /-> ⊢ … = (G.submatrix ⇑e ⇑e * oprod fun i => (hmat a (u i) (d i)).submatrix ⇑e ⇑e).trace -/ rfl

theorem onsite_diagonal' (h : β → ℝ) : onsite (V := Fin m) (diagonal h) = diagonal fun s => ∏ i, h (s i) := by
  ext u d
  --> u d : Fin m → β  ⊢ onsite (diagonal h) u d = diagonal (fun s => ∏ i, h (s i)) u d
  simp [onsite, siteKron, diagonal_apply, prod_ite_zero, funext_iff]

/-- A sign symmetry of the tensor commutes with the ring, with any diagonal twist. -/
theorem onsite_mul_ringT {k : α → ℝ} {h : β → ℝ} {a : Ten α β β} (hk : ∀ i, k i * k i = 1)
    (ha : ∀ l u r d, k l * h u * a l u r d = k r * h d * a l u r d) (g : α → ℝ) (m : ℕ) :
    onsite (diagonal h) * ringT (diagonal g) a m = ringT (diagonal g) a m * onsite (diagonal h) := by
  have hK : diagonal k * diagonal k = 1 := by simp [hk]
  have hG : diagonal k * diagonal g * diagonal k = diagonal g := by
    rw [(commute_diagonal k g).eq, mul_assoc, hK, mul_one]
  ext u d
  --> u d : Fin m → β
  --> ⊢ (onsite (diagonal h) * ringT (diagonal g) a m) u d = (ringT (diagonal g) a m * onsite (diagonal h)) u d
  have := oprod_intertwine (M := fun i => h (d i) • hmat a (u i) (d i)) (N := fun i => h (u i) • hmat a (u i) (d i))
    (X := diagonal k) fun i => by ext l r; simp [hmat]; /-> i : Fin m;  l r : α  ⊢ h (d i) * a l (u i) r (d i) * k r = k l * (h (u i) * a l (u i) r (d i)) -/ linarith [ha l (u i) r (d i)]
  --> this : (oprod fun i => h (d i) • hmat a (u i) (d i)) * diagonal k = diagonal k * oprod fun i => h (u i) • hmat a (u i) (d i)
  have := congr(trace (diagonal g * (diagonal k * $this)))
  --> this : (diagonal g * (diagonal k * (… * diagonal k))).trace = (diagonal g * (diagonal k * (diagonal k * …))).trace
  rw [← mul_assoc (diagonal k) (diagonal k), hK, ← mul_assoc, ← mul_assoc, trace_mul_cycle, ← mul_assoc, hG] at this
  --> this : (diagonal g * oprod …).trace = (diagonal g * (1 * …)).trace
  simpa [onsite_diagonal', ringT, oprod_smul, mul_comm] using this.symm

theorem mpsT_dotProduct (G : Matrix χ χ ℝ) (G' : Matrix χ' χ' ℝ) (A : β → Matrix χ χ ℝ)
    (B : β → Matrix χ' χ' ℝ) (n : ℕ) : mpsT G A n ⬝ᵥ mpsT G' B n = trace (G ⊗ₖ G' * emat A B ^ n) := by
  simp only [← oprod_const, emat, oprod_sum, oprod_kronecker, mul_sum, trace_sum, ← mul_kronecker_mul,
    trace_kronecker]
  --> ⊢ mpsT G A n ⬝ᵥ mpsT G' B n = ∑ x, (G * oprod fun i => A (x i)).trace * (G' * oprod fun i => B (x i)).trace
  rfl

theorem mpsT_vecMul (K : Matrix χ χ ℝ) (G : Matrix α α ℝ) (a : Ten α β γ) (B : β → Matrix χ χ ℝ) (n : ℕ) :
    mpsT K B n ᵥ* ringT G a n = mpsT (K ⊗ₖ G) (grow a B) n := by
  ext d
  --> d : Fin n → γ
  --> ⊢ (mpsT K B n ᵥ* ringT G a n) d = mpsT (kroneckerMap (fun x1 x2 => x1 * x2) K G) (grow a B) n d
  simp only [mpsT, grow, oprod_sum, oprod_kronecker, mul_sum, trace_sum, ← mul_kronecker_mul, trace_kronecker]
  --> ⊢ (mpsT K B n ᵥ* ringT G a n) d = ∑ x, (K * oprod fun i => B (x i)).trace * (G * oprod fun i => hmat a (x i) (d i)).trace
  rfl

theorem onsite_mulVec_mpsT (U : Matrix β β ℝ) (K : Matrix χ χ ℝ) (B : β → Matrix χ χ ℝ) (n : ℕ) :
    onsite U *ᵥ mpsT K B n = mpsT K (fun s => ∑ t, U s t • B t) n := by
  ext s
  --> s : Fin n → β  ⊢ (onsite U *ᵥ mpsT K B n) s = mpsT K (fun s => ∑ t, U s t • B t) n s
  simp only [mpsT, oprod_sum_smul, mul_sum, trace_sum, mul_smul_comm, trace_smul]
  --> ⊢ (onsite U *ᵥ mpsT K B n) s = ∑ x, (∏ i, U (s i) (x i)) • (K * oprod fun i => B (x i)).trace
  rfl

theorem mps_dotProduct (A : β → Matrix χ χ ℝ) (B : β → Matrix χ' χ' ℝ) (n : ℕ) :
    mps A n ⬝ᵥ mps B n = trace (emat A B ^ n) := by simp [mpsT_dotProduct]

theorem mps_vecMul (a : Ten α β γ) (B : β → Matrix χ χ ℝ) (n : ℕ) :
    mps B n ᵥ* ringOp a n = mps (grow a B) n := by simp [mpsT_vecMul]

/-! ### Tori -/

theorem Z2T_one (a : Ten α β β) (m n : ℕ) : Z2T 1 1 a m n = Z2 a m n := by simp [Z2T, Z2]

theorem Z2_eq_net (a : Ten α α α) (hm : 0 < m) (hn : 0 < n) : Z2 a m n = net fun _ : Tor m n => a := by
  simp only [Z2, trace_pow_eq_sum hn, ringT, of_apply, one_mul, trace_oprod_eq_sum hm, Fintype.prod_sum]
  --> ⊢ ∑ x, ∑ x_1, ∏ i, ∏ i_1, hmat a (x i i_1) (x ((finRotate n) i) i_1) (x_1 i i_1) (x_1 i ((finRotate m) i_1)) = net fun x => a
  let e : (Fin n → Fin m → α) ≃ (Tor m n → α) := (Equiv.piComm _).trans (Equiv.curry ..).symm
  rw [sum_comm]
  --> ⊢ ∑ y, ∑ x, ∏ i, ∏ i_1, hmat a (x i i_1) (x ((finRotate n) i) i_1) (y i i_1) (y i ((finRotate m) i_1)) = net fun x => a
  exact Fintype.sum_equiv e _ _ fun h => Fintype.sum_equiv e _ _ fun v => by
    --> h v : Fin n → Fin m → α
    --> ⊢ ∏ i, ∏ i_1, hmat a (v i i_1) (v ((finRotate n) i) i_1) (h i i_1) (h i ((finRotate m) i_1)) = ∏ x, (fun x => a) x (e h x) (e v x) (e h (east x)) (e v (south x))
    rw [Fintype.prod_prod_type_right]; /-> ⊢ … = ∏ y, ∏ x, (fun x => a) (x, y) (e h (x, y)) (e v (x, y)) (e h (east (x, y))) (e v (south (x, y))) -/ rfl

/-- A column of `n` tensors. -/
def column (a : Ten α β β) (n : ℕ) : Ten (Fin n → α) β β :=
  fun l u r d => (oprod fun j => hmat (diagFlip a) (l j) (r j)) u d

theorem ringT_pow (G : Matrix α α ℝ) (a : Ten α β β) (m n : ℕ) :
    ringT G a m ^ n = ringT (onsite G) (column a n) m := by
  induction n with
  | zero =>
    --> ⊢ ringT G a m ^ 0 = ringT (onsite G) (column a 0) m
    have (u) (d) : hmat (column a 0) u d = (if u = d then 1 else 0 : ℝ) • 1 := by
      ext l r; /-> l r : Fin 0 → α  ⊢ hmat (column a 0) u d l r = ((if u = d then 1 else 0) • 1) l r -/ simp [hmat, column, Subsingleton.elim l r, one_apply, -ite_smul]
    ext u d
    --> u d : Fin m → β  ⊢ (ringT G a m ^ 0) u d = ringT (onsite G) (column a 0) m u d
    simp only [ringT, this, oprod_smul, oprod_const]
    --> ⊢ ((of fun u d => (G * oprod fun i => hmat a (u i) (d i)).trace) ^ 0) u d = of (fun u d => (onsite G * (∏ i, if u i = d i then 1 else 0) • 1 ^ m).trace) u d
    simp [trace, onsite, siteKron, one_apply, Fintype.prod_boole, ← funext_iff, -ite_smul]
  | succ n ih =>
    --> ih : ringT G a m ^ n = ringT (onsite G) (column a n) m
    --> ⊢ ringT G a m ^ (n + 1) = ringT (onsite G) (column a (n + 1)) m
    rw [pow_succ', ih, ringT_mul, ← ringT_equiv (Fin.consEquiv fun _ : Fin (n + 1) => α)]
    --> ⊢ ringT (kroneckerMap (fun x1 x2 => x1 * x2) G (onsite G)) (stack a (column a n)) m = ringT ((onsite G).submatrix ⇑(Fin.consEquiv fun x => α) ⇑(Fin.consEquiv fun x => α)) (fun l u r d => column a (n + 1) ((Fin.consEquiv fun x => α) l) u ((Fin.consEquiv fun x => α) r) d) m
    congr 1
    --> ⊢ kroneckerMap (fun x1 x2 => x1 * x2) G (onsite G) = (onsite G).submatrix ⇑(Fin.consEquiv fun x => α) ⇑(Fin.consEquiv fun x => α)
    · ext; /-> i✝ j✝ : α × (Fin n → α)  ⊢ kroneckerMap (fun x1 x2 => x1 * x2) G (onsite G) i✝ j✝ = (onsite G).submatrix (⇑(Fin.consEquiv fun x => α)) (⇑(Fin.consEquiv fun x => α)) i✝ j✝ -/ simp [onsite, siteKron, Fin.prod_univ_succ]
    --> ⊢ stack a (column a n) = fun l u r d => …
    · ext; /-> x✝³ : α × (Fin n → α);  x✝² : β;  x✝¹ : α × (Fin n → α);  x✝ : β  ⊢ stack a (column a n) x✝³ x✝² x✝¹ x✝ = column a (n + 1) ((Fin.consEquiv fun x => α) x✝³) x✝² ((Fin.consEquiv fun x => α) x✝¹) x✝ -/ simp [column, stack, oprod_succ, mul_apply, hmat, diagFlip]

theorem trace_onsite_mul_ringT (G : Matrix α α ℝ) (H : Matrix β β ℝ) (a : Ten α β β) (m : ℕ) :
    trace (onsite H * ringT G a m) = trace (G * (∑ d, ∑ u, H d u • hmat a u d) ^ m) := by
  simp only [← oprod_const, oprod_sum, oprod_smul, mul_sum, trace_sum, mul_smul_comm, trace_smul]
  --> ⊢ (onsite H * ringT G a m).trace = ∑ x, ∑ x_1, (∏ i, H (x i) (x_1 i)) • (G * oprod fun i => hmat a (x_1 i) (x i)).trace
  rfl

theorem Z2T_flip (G : Matrix α α ℝ) (H : Matrix β β ℝ) (a : Ten α β β) (m n : ℕ) :
    Z2T G H a m n = Z2T H G (diagFlip a) n m := by
  rw [Z2T, ringT_pow, trace_onsite_mul_ringT, Z2T]
  --> ⊢ (onsite G * (∑ d, ∑ u, H d u • hmat (column a n) u d) ^ m).trace = (onsite G * ringT H (diagFlip a) n ^ m).trace
  congr 3
  --> ⊢ ∑ d, ∑ u, H d u • hmat (column a n) u d = ringT H (diagFlip a) n
  ext l r
  --> l r : Fin n → α  ⊢ (∑ d, ∑ u, H d u • hmat (column a n) u d) l r = ringT H (diagFlip a) n l r
  simp only [Matrix.sum_apply]
  --> ⊢ ∑ x, ∑ c, (H x c • hmat (column a n) c x) l r = ringT H (diagFlip a) n l r
  rfl

theorem Z2_flip (a : Ten α β β) (m n : ℕ) : Z2 a m n = Z2 (diagFlip a) n m := by
  rw [← Z2T_one, Z2T_flip, Z2T_one]

theorem D4.Z2_comm {a : Ten α α α} (h : D4 a) (m n : ℕ) : Z2 a m n = Z2 a n m := by
  rw [Z2_flip, h.diagFlip_eq]

theorem Z2_equiv (e : α' ≃ α) (f : β' ≃ β) (a : Ten α β β) (m n : ℕ) :
    Z2 (fun l u r d => a (e l) (f u) (e r) (f d)) m n = Z2 a m n := by
  rw [Z2, Z2, ringOp, ringOp, ← ringT_equiv e 1 a, ← trace_submatrix_equiv (.piCongrRight fun _ : Fin m => f),
    ← oprod_const, ← oprod_const, ← oprod_submatrix, submatrix_one_equiv]
  --> ⊢ (oprod fun x => ringT 1 … m).trace = (oprod fun i => (ringT 1 (fun l u r d => a (e l) u (e r) d) m).submatrix ⇑(Equiv.piCongrRight fun x => f) ⇑(Equiv.piCongrRight fun x => f)).trace
  rfl

theorem Z2_smul (c : ℝ) (a : Ten α β β) (m n : ℕ) :
    Z2 (fun l u r d => c * a l u r d) m n = c ^ (m * n) * Z2 a m n := by
  have : ringOp (fun l u r d => c * a l u r d) m = c ^ m • ringOp a m := by
    ext u d
    --> u d : Fin m → β  ⊢ ringOp (fun l u r d => c * a l u r d) m u d = (c ^ m • ringOp a m) u d
    change trace (1 * oprod fun i => c • hmat a (u i) (d i)) = _
    --> ⊢ (1 * oprod fun i => c • hmat a (u i) (d i)).trace = (c ^ m • ringOp a m) u d
    simp [oprod_smul, ringT]
  simp [Z2, this, smul_pow, pow_mul]

theorem frob2_oprod_le (M : Fin (n + 1) → Matrix α α ℝ) : frob2 (oprod M) ≤ ∏ i, frob2 (M i) := by
  induction n with
  --> M : Fin (0 + 1) → Matrix α α ℝ
  | zero => simp [oprod_succ]
  | succ n ih =>
    --> ih : ∀ (M : Fin (n + 1) → Matrix α α ℝ), frob2 (oprod M) ≤ ∏ i, frob2 (M i)
    --> M : Fin (n + 1 + 1) → Matrix α α ℝ
    have := frob2_nonneg (M 0)
    --> this : 0 ≤ frob2 (M 0)
    grw [oprod_succ, frob2_mul_le, ih, ← Fin.prod_univ_succ fun i => frob2 (M i)]

theorem trace_oprod_sq_le (hn : 2 ≤ n) {G : Matrix α α ℝ} (hG : Gᵀ * G = 1) (M : Fin n → Matrix α α ℝ) :
    trace (G * oprod M) ^ 2 ≤ ∏ i, frob2 (M i) := by
  obtain ⟨n, rfl⟩ := Nat.exists_eq_add_of_le' hn
  --> hn : 2 ≤ n + 2;  M : Fin (n + 2) → Matrix α α ℝ
  have := frob2_nonneg (M 0)
  --> this : 0 ≤ frob2 (M 0)
  grw [oprod_succ, ← mul_assoc, trace_mul_sq_le, frob2_isometry_mul hG, frob2_oprod_le,
    ← Fin.prod_univ_succ fun i => frob2 (M i)]

theorem frob2_ringT_le (hm : 2 ≤ m) {G : Matrix α α ℝ} (hG : Gᵀ * G = 1) (a : Ten α β γ) :
    frob2 (ringT G a m) ≤ frobT a ^ m := by
  have : frobT a = ∑ u, ∑ d, frob2 (hmat a u d) :=
    sum_comm.trans (sum_congr rfl fun u _ => (sum_congr rfl fun _ _ => sum_comm).trans sum_comm)
  simp only [this, ← Fin.prod_const, Fintype.prod_sum]
  --> ⊢ frob2 (ringT G a m) ≤ ∑ x, ∑ x_1, ∏ i, frob2 (hmat a (x i) (x_1 i))
  exact sum_le_sum fun u _ => sum_le_sum fun d _ => trace_oprod_sq_le hm hG _

theorem Z2T_sq_le (hm : 2 ≤ m) (hn : 2 ≤ n) {G : Matrix α α ℝ} {H : Matrix β β ℝ} (hG : Gᵀ * G = 1)
    (hH : Hᵀ * H = 1) (a : Ten α β β) : Z2T G H a m n ^ 2 ≤ frobT a ^ (m * n) := by
  have := frob2_nonneg (ringT G a m)
  --> this : 0 ≤ frob2 (ringT G a m)
  grw [Z2T, ← oprod_const (ringT G a m), trace_oprod_sq_le hn (by rw [onsite_transpose, onsite_mul, hH, onsite_one]),
    Fin.prod_const, frob2_ringT_le hm hG, pow_mul]

theorem Z2_nonneg {a : Ten α β β} (h : ∀ l u r d, a l u r d = a l d r u) (m : ℕ) (hn : Even n) :
    0 ≤ Z2 a m n := trace_pow_nonneg (ringT_isSymm 1 h m) hn

theorem Mirror.flip {a : Ten α β β} (h : Mirror a) : Mirror (diagFlip a) :=
  ⟨fun _ _ _ _ => h.ud .., fun _ _ _ _ => h.lr ..⟩

theorem Mirror.isSymm {a : Ten α β β} (h : Mirror a) (m : ℕ) : (ringOp a m).IsSymm := ringT_isSymm 1 h.ud m

theorem abs_Z2_le_of_le {a : Ten α β β} (h : Mirror a) {m' n' : ℕ} {c : ℝ} (hc : 0 ≤ c) (hm : Even m) (hn : Even n)
    (hm0 : 0 < m) (hn0 : 0 < n) (hm' : m ≤ m') (hn' : n ≤ n')
    (hZ : Z2 a m n ≤ c ^ (m * n)) : |Z2 a m' n'| ≤ c ^ (m' * n') := by
  rw [Z2_flip, pow_mul'] at hZ
  --> hZ : Z2 (diagFlip a) n m ≤ (c ^ n) ^ m
  have : Z2 (diagFlip a) n m' ≤ _ := trace_pow_le_of_le (h.flip.isSymm n) hm hm0 hm' (by positivity) hZ
  --> this : Z2 (diagFlip a) n m' ≤ (c ^ n) ^ m'
  rw [← Z2_flip, pow_right_comm] at this
  --> this : Z2 a m' n ≤ (c ^ m') ^ n
  rw [pow_mul]
  --> ⊢ |Z2 a m' n'| ≤ (c ^ m') ^ n'
  exact abs_trace_pow_le_of_le (h.isSymm m') hn hn0 hn' (by positivity) this

/-- `Z2 ^ (1 / (m n))` is antitone in even sizes. -/
theorem Z2_le_of_le {a : Ten α β β} (h : Mirror a) {m' n' : ℕ} {c : ℝ} (hc : 0 ≤ c) (hm : Even m) (hn : Even n)
    (hm0 : 0 < m) (hn0 : 0 < n) (hm' : m ≤ m') (hn' : n ≤ n') (hZ : Z2 a m n ≤ c ^ (m * n)) :
    Z2 a m' n' ≤ c ^ (m' * n') := le_of_abs_le (abs_Z2_le_of_le h hc hm hn hm0 hn0 hm' hn' hZ)

end RingThms

end Ice
end

section -- Ice.TwoD
/-! Bounds on `Z2` from a corner transfer matrix certificate `(B, c)` (owner: helper2). -/

namespace Ice
open Matrix Finset
open scoped Kronecker

section TwoDDefs
variable {σ χ : Type*} [Fintype σ] [DecidableEq σ] [Fintype χ] [DecidableEq χ]
variable (a : Ten σ σ σ) (B : σ → Matrix χ χ ℝ) (c : χ → ℝ)

/-! ### What an engine computes -/

def Vmat : Matrix (χ × σ) χ ℝ := of fun x y => c x.1 * B x.2 x.1 y

/-- The enlarged corner. -/
def Hmat : Matrix (χ × σ) (χ × σ) ℝ :=
  of fun x y => ∑ l, ∑ u, a l u y.2 x.2 * ∑ g, B l x.1 g * c g * B u g y.1

def z00 : ℝ := ∑ x, c x ^ 4

def z10 : ℝ := ∑ s, ∑ x, ∑ y, (c x * B s x y * c y) ^ 2

def z11 : ℝ := ∑ l, ∑ u, ∑ r, ∑ d, a l u r d *
  trace (B l * diagonal c * (B u * diagonal c) * (B r * diagonal c) * (B d * diagonal c))

/-- The residual of level 1 for `E0`. Any `mu` is sound, and `z10 / z00` is best. -/
def Xmat (mu : ℝ) : Matrix χ χ ℝ := (Vmat B c)ᵀ * Vmat B c - mu • diagonal fun x => c x ^ 2

/-- The residual of level 1 for `E2`. Any `mu` is sound, and about `z11^2 z00 / z10^3` is best. -/
def Ymat (mu : ℝ) : Matrix (χ × σ) (χ × σ) ℝ := Hmat a B c * Hmat a B c - mu • (Vmat B c * (Vmat B c)ᵀ)

/-! ### Scale-invariant quantities -/

def z20 : ℝ := frob2 ((Vmat B c)ᵀ * Vmat B c)
def z21 : ℝ := frob2 (Hmat a B c * Vmat B c)
def z22 : ℝ := frob2 (Hmat a B c * Hmat a B c)

noncomputable def kappa : ℝ := z11 a B c * z00 c / z10 B c ^ 2
noncomputable def gam0 : ℝ := Real.log (z20 B c * z00 c / z10 B c ^ 2)
noncomputable def gam1 : ℝ := Real.log (z21 a B c * z10 B c / z11 a B c ^ 2)
noncomputable def gam2 : ℝ := Real.log (z22 a B c * z20 B c / z21 a B c ^ 2)

/-- The standing assumptions. -/
structure Cert : Prop where
  d4 : D4 a
  symm : ∀ s, (B s).IsSymm
  pos : 0 < z11 a B c

/-! ### Level 1 -/

def E0 : Matrix (χ × χ) (χ × χ) ℝ := emat B B
def E1 : Matrix ((χ × σ) × χ) ((χ × σ) × χ) ℝ := emat (grow a B) B
def E2 : Matrix ((χ × σ) × χ × σ) ((χ × σ) × χ × σ) ℝ := emat (grow a B) (grow a B)

def trial0 : χ × χ → ℝ := flat (diagonal c * diagonal c)
def trial1 : (χ × σ) × χ → ℝ := flat (Vmat B c * diagonal c)
def trial2 : (χ × σ) × χ × σ → ℝ := flat (Vmat B c * (Vmat B c)ᵀ)

/-- Apart from `nrm M`, the spectrum that `v` sees is at most `θ` times its Rayleigh quotient. -/
structure RelGap (M : Matrix χ χ ℝ) (v : χ → ℝ) (θ : ℝ) : Prop where
  nonneg : 0 ≤ θ
  lt_one : θ < 1
  temple : Temple (mom M v) (nrm M) (θ * (mom M v 1 / mom M v 0))

/-- A finite-size correction. -/
def Excess (M : Matrix χ χ ℝ) (L : ℕ) (δ : ℝ) : Prop := trace (M ^ L) ≤ (1 + δ) * nrm M ^ L

/-- The gaps of level 1, in the sector of the trial vectors. -/
structure RelGaps (θ : ℝ) : Prop where
  gap0 : RelGap (E0 B) (trial0 c) θ
  gap1 : RelGap (E1 a B) (trial1 B c) θ
  gap2 : RelGap (E2 a B) (trial2 B c) θ

/-- The gaps of level 1, with `ρ` for finite sizes. -/
structure Gap1 (θ ρ : ℝ) : Prop extends RelGaps a B c θ where
  exc0 : ∀ L, 4 ≤ L → Excess (E0 B) L (ρ ^ L)
  exc1 : ∀ L, 4 ≤ L → Excess (E1 a B) L (ρ ^ L)
  exc2 : ∀ L, 4 ≤ L → Excess (E2 a B) L (ρ ^ L)

/-! ### Conclusions -/

/-- `f` is a lower bound on the free energy of every even torus. -/
def Low2 (f : ℝ) : Prop :=
  ∀ m n : ℕ, Even m → Even n → 0 < m → 0 < n → Real.exp (m * n * f) ≤ Z2 a m n

/-- `f` is an upper bound on the free energy of every torus at least as large as `L1 × L2`. -/
def Up2 (L1 L2 : ℕ) (f : ℝ) : Prop :=
  ∀ m n : ℕ, L1 ≤ m → L2 ≤ n → Z2 a m n ≤ Real.exp (m * n * f)

end TwoDDefs

section TwoDThms
variable {σ χ : Type*} [Fintype σ] [DecidableEq σ] [Fintype χ] [DecidableEq χ]
variable {a : Ten σ σ σ} {B : σ → Matrix χ χ ℝ} {c : χ → ℝ} {θ θ₁ θ₂ ρ δ mu y f : ℝ} {L L1 L2 : ℕ}

/-! ### The identities of the corner transfer matrix -/

def hcat {ι κ : Type*} (F : σ → Matrix ι κ ℝ) : Matrix ι (κ × σ) ℝ := of fun i y => F y.2 i y.1

theorem kronecker_mulVec_flat {ι κ : Type*} [Fintype ι] [Fintype κ] (F : Matrix ι ι ℝ) (G : Matrix κ κ ℝ)
    (X : Matrix ι κ ℝ) : F ⊗ₖ G *ᵥ flat X = flat (F * X * Gᵀ) := by
  change _ *ᵥ vec Xᵀ = vec (F * X * Gᵀ)ᵀ
  --> ⊢ kroneckerMap (fun x1 x2 => x1 * x2) F G *ᵥ Xᵀ.vec = (F * X * Gᵀ)ᵀ.vec
  rw [kronecker_mulVec_vec, transpose_mul, transpose_mul, transpose_transpose, Matrix.mul_assoc]

theorem emat_mulVec_flat {ι κ : Type*} [Fintype ι] [Fintype κ] (F : σ → Matrix ι ι ℝ) (G : σ → Matrix κ κ ℝ)
    (X : Matrix ι χ ℝ) (Y : Matrix κ χ ℝ) :
    emat F G *ᵥ flat (X * Yᵀ) = flat (hcat (F · * X) * (hcat (G · * Y))ᵀ) := by
  have this (s) : F s * (X * Yᵀ) * (G s)ᵀ = F s * X * (G s * Y)ᵀ := by simp [Matrix.mul_assoc]
  ext x
  --> x : ι × κ
  --> ⊢ (emat F G *ᵥ flat (X * Yᵀ)) x = flat ((hcat fun x => F x * X) * (hcat fun x => G x * Y)ᵀ) x
  simp only [emat, sum_mulVec, kronecker_mulVec_flat, this, Finset.sum_apply]
  --> ⊢ ∑ c, flat (F c * X * (G c * Y)ᵀ) x = flat ((hcat fun x => F x * X) * (hcat fun x => G x * Y)ᵀ) x
  rw [flat, mul_apply, Fintype.sum_prod_type_right]; /-> ⊢ ∑ c, flat (F c * X * (G c * Y)ᵀ) x = ∑ y, ∑ x_1, hcat (fun x => F x * X) x.1 (x_1, y) * (hcat fun x => G x * Y)ᵀ (x_1, y) x.2 -/ rfl

theorem emat_isSymm {ι κ : Type*} {F : σ → Matrix ι ι ℝ} {G : σ → Matrix κ κ ℝ} (hF : ∀ s, (F s).IsSymm)
    (hG : ∀ s, (G s).IsSymm) : (emat F G).IsSymm := by
  simp [Matrix.IsSymm, emat, transpose_sum, ← kroneckerMap_transpose, (hF _).eq, (hG _).eq]

theorem grow_isSymm (ha : D4 a) (hB : ∀ s, (B s).IsSymm) (d : σ) : (grow a B d).IsSymm :=
  emat_isSymm hB fun _ => .ext fun _ _ => ha.lr ..

theorem hcat_mul_diagonal (hB : ∀ s, (B s).IsSymm) : hcat (B · * diagonal c) = (Vmat B c)ᵀ := by
  ext x y; /-> x : χ;  y : χ × σ  ⊢ hcat (fun x => B x * diagonal c) x y = (Vmat B c)ᵀ x y -/ simp [hcat, Vmat, (hB _).apply x, mul_comm]

theorem hcat_grow (ha : D4 a) : hcat (grow a B · * Vmat B c) = Hmat a B c := by
  ext x y
  --> x y : χ × σ  ⊢ hcat (fun x => grow a B x * Vmat B c) x y = Hmat a B c x y
  simp only [hcat, Hmat, Vmat, grow, hmat, of_apply, Matrix.sum_mul, Matrix.sum_apply]
  --> ⊢ ∑ c_1, (kroneckerMap (fun x1 x2 => x1 * x2) (B c_1) (of fun l r => a l c_1 r y.2) * of fun x y => c x.1 * B x.2 x.1 y) x y.1 = ∑ l, ∑ u, a l u y.2 x.2 * ∑ g, B l x.1 g * c g * B u g y.1
  simp only [mul_apply, Fintype.sum_prod_type_right, mul_sum, kroneckerMap_apply, of_apply, ha.cyc x.2]
  --> ⊢ ∑ x_1, ∑ x_2, ∑ x_3, B x_1 x.1 x_3 * a x_1 x_2 y.2 x.2 * (c x_3 * B x_2 x_3 y.1) = ∑ x_1, ∑ x_2, ∑ i, a x_1 x_2 y.2 x.2 * (B x_1 x.1 i * c i * B x_2 i y.1)
  congr! 3; /-> x✝² : σ;  a✝² : x✝² ∈ univ;  x✝¹ : σ;  a✝¹ : x✝¹ ∈ univ;  x✝ : χ;  a✝ : x✝ ∈ univ  ⊢ B x✝² x.1 x✝ * a x✝² x✝¹ y.2 x.2 * (c x✝ * B x✝¹ x✝ y.1) = a x✝² x✝¹ y.2 x.2 * (B x✝² x.1 x✝ * c x✝ * B x✝¹ x✝ y.1) -/ ring

theorem Hmat_isSymm (ha : D4 a) (hB : ∀ s, (B s).IsSymm) : (Hmat a B c).IsSymm := by
  refine .ext fun x y => sum_comm.trans <| sum_congr rfl fun l _ => sum_congr rfl fun u _ =>
    congrArg₂ _ (ha.diag ..) (sum_congr rfl fun g _ => ?_)
  --> x y : χ × σ;  l : σ;  x✝² : l ∈ univ;  u : σ;  x✝¹ : u ∈ univ;  g : χ;  x✝ : g ∈ univ
  --> ⊢ B u y.1 g * c g * B l g x.1 = B l x.1 g * c g * B u g y.1
  rw [(hB l).apply x.1, (hB u).apply g]; /-> ⊢ B u g y.1 * c g * B l x.1 g = B l x.1 g * c g * B u g y.1 -/ ring

theorem Cert.isSymm0 (h : Cert a B c) : (E0 B).IsSymm := emat_isSymm h.symm h.symm

theorem Cert.isSymm1 (h : Cert a B c) : (E1 a B).IsSymm := emat_isSymm (grow_isSymm h.d4 h.symm) h.symm

theorem Cert.isSymm2 (h : Cert a B c) : (E2 a B).IsSymm :=
  emat_isSymm (grow_isSymm h.d4 h.symm) (grow_isSymm h.d4 h.symm)

theorem E0_mulVec (hB : ∀ s, (B s).IsSymm) : E0 B *ᵥ trial0 c = flat ((Vmat B c)ᵀ * Vmat B c) := by
  simpa only [diagonal_transpose, hcat_mul_diagonal hB] using! emat_mulVec_flat B B (diagonal c) (diagonal c)

theorem E1_mulVec (ha : D4 a) (hB : ∀ s, (B s).IsSymm) : E1 a B *ᵥ trial1 B c = flat (Hmat a B c * Vmat B c) := by
  simpa only [diagonal_transpose, hcat_mul_diagonal hB, hcat_grow ha] using!
    emat_mulVec_flat (grow a B) B (Vmat B c) (diagonal c)

theorem E2_mulVec (ha : D4 a) (hB : ∀ s, (B s).IsSymm) : E2 a B *ᵥ trial2 B c = flat (Hmat a B c * Hmat a B c) := by
  rw [E2, trial2, emat_mulVec_flat, hcat_grow ha, (Hmat_isSymm ha hB).eq]

theorem z00_eq_frob2 : z00 c = frob2 (diagonal c * diagonal c) := by
  simp [z00, frob2, diagonal_apply, ← sq, ← pow_mul]

theorem z10_eq_frob2 : z10 B c = frob2 (Vmat B c * diagonal c) := by
  simp only [frob2, mul_diagonal, Fintype.sum_prod_type_right]; /-> ⊢ z10 B c = ∑ y, ∑ x, ∑ x_1, (Vmat B c (x, y) x_1 * c x_1) ^ 2 -/ rfl

theorem flat_gram_dot {ι κ μ : Type*} [Fintype ι] [Fintype κ] [Fintype μ] (X : Matrix ι κ ℝ) (Y : Matrix κ μ ℝ) :
    flat (Y * Yᵀ) ⬝ᵥ flat (Xᵀ * X) = frob2 (X * Y) := by
  simp only [flat_dot, frob2_eq_trace, transpose_mul, transpose_transpose, Matrix.mul_assoc, trace_mul_comm X]

theorem z10_eq_dot : z10 B c = trial0 c ⬝ᵥ flat ((Vmat B c)ᵀ * Vmat B c) := by
  rw [z10_eq_frob2, ← flat_gram_dot, diagonal_transpose]; /-> ⊢ flat (diagonal c * diagonal c) ⬝ᵥ flat ((Vmat B c)ᵀ * Vmat B c) = trial0 c ⬝ᵥ flat ((Vmat B c)ᵀ * Vmat B c) -/ rfl

theorem z20_eq_dot : z20 B c = trial2 B c ⬝ᵥ trial2 B c := by
  rw [z20, ← flat_gram_dot]; /-> ⊢ flat (Vmat B c * (Vmat B c)ᵀ) ⬝ᵥ flat ((Vmat B c)ᵀᵀ * (Vmat B c)ᵀ) = trial2 B c ⬝ᵥ trial2 B c -/ rfl

theorem z21_eq_dot (ha : D4 a) (hB : ∀ s, (B s).IsSymm) :
    z21 a B c = trial2 B c ⬝ᵥ flat (Hmat a B c * Hmat a B c) := by
  rw [z21, ← flat_gram_dot, (Hmat_isSymm ha hB).eq]; /-> ⊢ flat (Vmat B c * (Vmat B c)ᵀ) ⬝ᵥ flat (Hmat a B c * Hmat a B c) = trial2 B c ⬝ᵥ flat (Hmat a B c * Hmat a B c) -/ rfl

theorem z11_eq_trace (hB : ∀ s, (B s).IsSymm) :
    z11 a B c = trace (Hmat a B c * (Vmat B c * diagonal c * (Vmat B c)ᵀ)) := by
  have e1 (x) (y) : Hmat a B c x y = ∑ l, ∑ u, a l u y.2 x.2 * (B l * diagonal c * B u) x.1 y.1 := by
    simp only [mul_apply (N := B _), mul_diagonal]; /-> ⊢ Hmat a B c x y = ∑ x_1, ∑ x_2, a x_1 x_2 y.2 x.2 * ∑ x_3, B x_1 x.1 x_3 * c x_3 * B x_2 x_3 y.1 -/ rfl
  have e2 (x) (y) : (Vmat B c * diagonal c * (Vmat B c)ᵀ) y x =
      (diagonal c * B y.2 * diagonal c * B x.2 * diagonal c) y.1 x.1 := by
    rw [mul_diagonal, mul_apply, mul_apply, sum_mul]
    --> ⊢ ∑ j, (Vmat B c * diagonal c) y j * (Vmat B c)ᵀ j x = ∑ i, (diagonal c * B y.2 * diagonal c) y.1 i * B x.2 i x.1 * c x.1
    simp only [mul_diagonal, diagonal_mul]
    --> ⊢ ∑ x_1, Vmat B c y x_1 * c x_1 * (Vmat B c)ᵀ x_1 x = ∑ x_1, c y.1 * B y.2 y.1 x_1 * c x_1 * B x.2 x_1 x.1 * c x.1
    congr! 1; simp [Vmat, (hB _).apply x.1]; /-> x✝ : χ;  a✝ : x✝ ∈ univ  ⊢ c y.1 * B y.2 y.1 x✝ * c x✝ * (c x.1 * B x.2 x.1 x✝) = c y.1 * B y.2 y.1 x✝ * c x✝ * B x.2 x.1 x✝ * c x.1 -/ ring
  have e3 (l u r d : σ) : B l * diagonal c * (B u * diagonal c) * (B r * diagonal c) * (B d * diagonal c) =
      B l * diagonal c * B u * (diagonal c * B r * diagonal c * B d * diagonal c) := by simp only [mul_assoc]
  simp only [z11, e3, trace, Matrix.diag, mul_apply (M := Hmat a B c), e1, e2,
    mul_apply (M := B _ * diagonal c * B _), sum_mul, mul_sum, ← Fintype.sum_prod_type']
  --> ⊢ ∑ x, a x.1 x.2.1 x.2.2.1 x.2.2.2.1 * ((B x.1 * diagonal c * B x.2.1) x.2.2.2.2.1 x.2.2.2.2.2 * (diagonal c * B x.2.2.1 * diagonal c * B x.2.2.2.1 * diagonal c) x.2.2.2.2.2 x.2.2.2.2.1) = ∑ x, a x.2.2.1 x.2.2.2 x.2.1.2 x.1.2 * (B x.2.2.1 * diagonal c * B x.2.2.2) x.1.1 x.2.1.1 * (diagonal c * B x.2.1.2 * diagonal c * B x.1.2 * diagonal c) x.2.1.1 x.1.1
  exact Fintype.sum_equiv ⟨fun (l, u, r, d, x, y) => ((x, d), (y, r), l, u),
    fun ((x, d), (y, r), l, u) => (l, u, r, d, x, y), fun _ => rfl, fun _ => rfl⟩ _ _ fun _ => (mul_assoc ..).symm

theorem mom_E0 (hB : ∀ s, (B s).IsSymm) : mom (E0 B) (trial0 c) 0 = z00 c ∧
    mom (E0 B) (trial0 c) 1 = z10 B c ∧ mom (E0 B) (trial0 c) 2 = z20 B c := by
  rw [mom_zero, mom_one, mom_two (M := E0 B) (emat_isSymm hB hB), E0_mulVec hB, z00_eq_frob2, z10_eq_dot]
  --> ⊢ trial0 c ⬝ᵥ trial0 c = frob2 (diagonal c * diagonal c) ∧ trial0 c ⬝ᵥ flat ((Vmat B c)ᵀ * Vmat B c) = trial0 c ⬝ᵥ flat ((Vmat B c)ᵀ * Vmat B c) ∧ flat ((Vmat B c)ᵀ * Vmat B c) ⬝ᵥ flat ((Vmat B c)ᵀ * Vmat B c) = z20 B c
  simp only [z20, frob2_eq_dot, trial0, and_self]

theorem Cert.mom_E1 (h : Cert a B c) : mom (E1 a B) (trial1 B c) 0 = z10 B c ∧
    mom (E1 a B) (trial1 B c) 1 = z11 a B c ∧ mom (E1 a B) (trial1 B c) 2 = z21 a B c := by
  rw [mom_zero, mom_one, mom_two h.isSymm1, E1_mulVec h.d4 h.symm, z10_eq_frob2, z11_eq_trace h.symm]
  --> ⊢ trial1 B c ⬝ᵥ trial1 B c = frob2 (Vmat B c * diagonal c) ∧ trial1 B c ⬝ᵥ flat (Hmat a B c * Vmat B c) = (Hmat a B c * (Vmat B c * diagonal c * (Vmat B c)ᵀ)).trace ∧ flat (Hmat a B c * Vmat B c) ⬝ᵥ flat (Hmat a B c * Vmat B c) = z21 a B c
  refine ⟨(frob2_eq_dot _).symm, ?_, (frob2_eq_dot _).symm⟩
  --> ⊢ trial1 B c ⬝ᵥ flat (Hmat a B c * Vmat B c) = (Hmat a B c * (Vmat B c * diagonal c * (Vmat B c)ᵀ)).trace
  rw [dotProduct_comm, trial1, flat_dot]; /-> ⊢ (Hmat a B c * Vmat B c * (Vmat B c * diagonal c)ᵀ).trace = … -/ simp [Matrix.mul_assoc]

theorem Cert.mom_E2 (h : Cert a B c) : mom (E2 a B) (trial2 B c) 0 = z20 B c ∧
    mom (E2 a B) (trial2 B c) 1 = z21 a B c ∧ mom (E2 a B) (trial2 B c) 2 = z22 a B c := by
  rw [mom_zero, mom_one, mom_two h.isSymm2, E2_mulVec h.d4 h.symm]
  --> ⊢ trial2 B c ⬝ᵥ trial2 B c = z20 B c ∧ trial2 B c ⬝ᵥ flat (Hmat a B c * Hmat a B c) = z21 a B c ∧ flat (Hmat a B c * Hmat a B c) ⬝ᵥ flat (Hmat a B c * Hmat a B c) = z22 a B c
  exact ⟨z20_eq_dot.symm, (z21_eq_dot h.d4 h.symm).symm, (frob2_eq_dot _).symm⟩

theorem mom_pos {M : Matrix χ χ ℝ} (hM : M.IsSymm) {v : χ → ℝ} {m0 m1 m2 : ℝ}
    (e : mom M v 0 = m0 ∧ mom M v 1 = m1 ∧ mom M v 2 = m2) (h : 0 < m1) : 0 < m0 ∧ 0 < m2 ∧ m1 ^ 2 ≤ m2 * m0 := by
  rw [mom_zero, mom_one, mom_two hM] at e
  --> e : v ⬝ᵥ v = m0 ∧ v ⬝ᵥ M *ᵥ v = m1 ∧ M *ᵥ v ⬝ᵥ M *ᵥ v = m2
  have h0 := dot_self_nonneg v
  --> h0 : 0 ≤ v ⬝ᵥ v
  have h2 := dot_self_nonneg (M *ᵥ v)
  --> h2 : 0 ≤ M *ᵥ v ⬝ᵥ M *ᵥ v
  have h1 := dot_sq_le v (M *ᵥ v)
  --> h1 : (v ⬝ᵥ M *ᵥ v) ^ 2 ≤ v ⬝ᵥ v * M *ᵥ v ⬝ᵥ M *ᵥ v
  simp only [e] at h0 h1 h2
  --> h0 : 0 ≤ m0;  h1 : m1 ^ 2 ≤ m0 * m2;  h2 : 0 ≤ m2
  have := (pow_pos h 2).trans_le h1
  --> this : 0 < m0 * m2
  exact ⟨pos_of_mul_pos_left this h2, pos_of_mul_pos_right this h0, by linarith⟩

theorem Cert.all_pos (h : Cert a B c) :
    0 < z00 c ∧ 0 < z10 B c ∧ 0 < z11 a B c ∧ 0 < z20 B c ∧ 0 < z21 a B c ∧ 0 < z22 a B c ∧
    z10 B c ^ 2 ≤ z20 B c * z00 c ∧ z11 a B c ^ 2 ≤ z21 a B c * z10 B c ∧ z21 a B c ^ 2 ≤ z22 a B c * z20 B c := by
  have h1 := mom_pos h.isSymm1 h.mom_E1 h.pos
  --> h1 : 0 < z10 B c ∧ 0 < z21 a B c ∧ z11 a B c ^ 2 ≤ z21 a B c * z10 B c
  simp only [h1, h.pos, mom_pos h.isSymm0 (mom_E0 h.symm) h1.1, mom_pos h.isSymm2 h.mom_E2 h1.2.1, and_self]

theorem Cert.z00_pos (h : Cert a B c) : 0 < z00 c := h.all_pos.1

theorem Cert.z10_pos (h : Cert a B c) : 0 < z10 B c := h.all_pos.2.1

theorem Cert.kappa_pos (h : Cert a B c) : 0 < kappa a B c :=
  div_pos (mul_pos h.pos h.z00_pos) (pow_pos h.z10_pos 2)

theorem Cert.gam0_nonneg (h : Cert a B c) : 0 ≤ gam0 B c :=
  Real.log_nonneg (by simp [one_le_div, h.all_pos])

theorem Cert.gam1_nonneg (h : Cert a B c) : 0 ≤ gam1 a B c :=
  Real.log_nonneg (by simp [one_le_div, h.all_pos])

theorem Cert.gam2_nonneg (h : Cert a B c) : 0 ≤ gam2 a B c :=
  Real.log_nonneg (by simp [one_le_div, h.all_pos])

theorem frob2_sub_smul {ι κ : Type*} [Fintype ι] [Fintype κ] (X Y : Matrix ι κ ℝ) (mu : ℝ) :
    frob2 (X - mu • Y) = frob2 X - 2 * mu * (flat Y ⬝ᵥ flat X) + mu ^ 2 * frob2 Y := by
  have : flat (X - mu • Y) = flat X - mu • flat Y := rfl
  simp [frob2_eq_dot, this, dotProduct_comm (flat X) (flat Y)]; /-> ⊢ flat X ⬝ᵥ flat X - mu * flat Y ⬝ᵥ flat X - mu * (flat Y ⬝ᵥ flat X - mu * flat Y ⬝ᵥ flat Y) = flat X ⬝ᵥ flat X - 2 * mu * flat Y ⬝ᵥ flat X + mu ^ 2 * flat Y ⬝ᵥ flat Y -/ ring

theorem frob2_Xmat (mu : ℝ) : frob2 (Xmat B c mu) = z20 B c - 2 * mu * z10 B c + mu ^ 2 * z00 c := by
  rw [Xmat, frob2_sub_smul, z10_eq_dot, z00_eq_frob2]; /-> ⊢ frob2 ((Vmat B c)ᵀ * Vmat B c) - 2 * mu * flat (diagonal fun x => c x ^ 2) ⬝ᵥ flat ((Vmat B c)ᵀ * Vmat B c) + mu ^ 2 * frob2 (diagonal fun x => c x ^ 2) = z20 B c - 2 * mu * trial0 c ⬝ᵥ flat ((Vmat B c)ᵀ * Vmat B c) + mu ^ 2 * frob2 (diagonal c * diagonal c) -/ simp [trial0, z20, sq]

theorem frob2_Ymat (ha : D4 a) (hB : ∀ s, (B s).IsSymm) (mu : ℝ) :
    frob2 (Ymat a B c mu) = z22 a B c - 2 * mu * z21 a B c + mu ^ 2 * z20 B c := by
  rw [Ymat, frob2_sub_smul, z21_eq_dot ha hB, z20_eq_dot, trial2, ← frob2_eq_dot]; /-> ⊢ frob2 (Hmat a B c * Hmat a B c) - 2 * mu * flat (Vmat B c * (Vmat B c)ᵀ) ⬝ᵥ flat (Hmat a B c * Hmat a B c) + mu ^ 2 * frob2 (Vmat B c * (Vmat B c)ᵀ) = z22 a B c - 2 * mu * flat (Vmat B c * (Vmat B c)ᵀ) ⬝ᵥ flat (Hmat a B c * Hmat a B c) + mu ^ 2 * frob2 (Vmat B c * (Vmat B c)ᵀ) -/ rfl

theorem Cert.gam0_le (h : Cert a B c) (hX : frob2 (Xmat B c mu) * z00 c ≤ y * z10 B c ^ 2) :
    gam0 B c ≤ y := by
  obtain ⟨_, _, _, _, -⟩ := h.all_pos
  --> left✝³ : 0 < z00 c;  left✝² : 0 < z10 B c;  left✝¹ : 0 < z11 a B c;  left✝ : 0 < z20 B c
  refine (Real.log_le_sub_one_of_pos (by positivity)).trans ?_
  --> ⊢ z20 B c * z00 c / z10 B c ^ 2 - 1 ≤ y
  rw [frob2_Xmat] at hX
  --> hX : (z20 B c - 2 * mu * z10 B c + mu ^ 2 * z00 c) * z00 c ≤ y * z10 B c ^ 2
  field_simp
  --> ⊢ z20 B c * z00 c - z10 B c ^ 2 ≤ z10 B c ^ 2 * y
  linarith [sq_nonneg (mu * z00 c - z10 B c)]

theorem Cert.gam2_le (h : Cert a B c) (hy : y < 1)
    (hY : frob2 (Ymat a B c mu) * z00 c ≤ y * (mu * z10 B c) ^ 2) : gam2 a B c ≤ y / (1 - y) := by
  obtain ⟨h0, _, _, h2, _, h22, e0, -, e2⟩ := h.all_pos
  --> h0 : 0 < z00 c;  left✝² : 0 < z10 B c;  left✝¹ : 0 < z11 a B c;  h2 : 0 < z20 B c
  --> left✝ : 0 < z21 a B c;  h22 : 0 < z22 a B c;  e0 : z10 B c ^ 2 ≤ z20 B c * z00 c
  --> e2 : z21 a B c ^ 2 ≤ z22 a B c * z20 B c
  refine (Real.log_le_sub_one_of_pos (by positivity)).trans ?_
  --> ⊢ z22 a B c * z20 B c / z21 a B c ^ 2 - 1 ≤ y / (1 - y)
  have hy0 : 0 ≤ y * mu ^ 2 := nonneg_of_mul_nonneg_left (b := z10 B c ^ 2)
    (by nlinarith [frob2_nonneg (Ymat a B c mu)]) (by positivity)
  have h3 : frob2 (Ymat a B c mu) ≤ y * mu ^ 2 * z20 B c := le_of_mul_le_mul_right (by nlinarith) h0
  rw [frob2_Ymat h.d4 h.symm] at h3
  --> h3 : z22 a B c - 2 * mu * z21 a B c + mu ^ 2 * z20 B c ≤ y * mu ^ 2 * z20 B c
  have h1 := sub_pos.2 hy
  --> h1 : 0 < 1 - y
  field_simp
  --> ⊢ (z22 a B c * z20 B c - z21 a B c ^ 2) * (1 - y) ≤ z21 a B c ^ 2 * y
  linarith [sq_nonneg ((1 - y) * mu * z20 B c - z21 a B c), mul_le_mul_of_nonneg_left h3 (mul_pos h1 h2).le]

theorem mom_ringT (ha : D4 a) (G : Matrix σ σ ℝ) (K : Matrix χ χ ℝ) (B : σ → Matrix χ χ ℝ) (L : ℕ) :
    mom (ringT G a L) (mpsT K B L) 0 = trace (K ⊗ₖ K * E0 B ^ L) ∧
    mom (ringT G a L) (mpsT K B L) 1 = trace ((K ⊗ₖ G) ⊗ₖ K * E1 a B ^ L) ∧
    mom (ringT G a L) (mpsT K B L) 2 = trace ((K ⊗ₖ G) ⊗ₖ (K ⊗ₖ G) * E2 a B ^ L) := by
  have hR := ringT_isSymm G ha.mirror.ud L
  --> hR : (ringT G a L).IsSymm
  rw [mom_zero, mom_one, mom_two hR, dotProduct_comm _ (_ *ᵥ _), ← vecMul_transpose, hR.eq]
  --> ⊢ mpsT K B L ⬝ᵥ mpsT K B L = … ∧ mpsT K B L ᵥ* ringT G a L ⬝ᵥ mpsT K B L = … ∧ mpsT K B L ᵥ* ringT G a L ⬝ᵥ mpsT K B L ᵥ* ringT G a L = …
  simp only [mpsT_vecMul, mpsT_dotProduct, E0, E1, E2, and_self]

/-- The moments of level 2 are traces of level 1. -/
theorem mom_ringOp (ha : D4 a) (B : σ → Matrix χ χ ℝ) (L : ℕ) :
    mom (ringOp a L) (mps B L) 0 = trace (E0 B ^ L) ∧
    mom (ringOp a L) (mps B L) 1 = trace (E1 a B ^ L) ∧
    mom (ringOp a L) (mps B L) 2 = trace (E2 a B ^ L) := by
  simpa using mom_ringT ha 1 1 B L

/-! ### Relative gaps -/

section Rel
variable {M : Matrix χ χ ℝ} {v : χ → ℝ} {m0 m1 m2 : ℝ} {p : ℕ}

theorem RelGap.mono (g : RelGap M v θ₁) (h1 : 0 < mom M v 1) (h : θ₁ ≤ θ₂) (h2 : θ₂ < 1) : RelGap M v θ₂ :=
  ⟨g.nonneg.trans h, h2, g.temple.mono (mul_le_mul_of_nonneg_right h (div_nonneg h1.le (mom_zero_nonneg M v)))⟩

theorem RelGap.log_bounds (g : RelGap M v θ) (h1 : 0 < mom M v 1) :
    0 < mom M v 0 ∧ 0 < mom M v 2 ∧ 0 < nrm M ∧
    (1 - θ) * (nrm M).log ≤ (mom M v 2).log - (1 + θ) * (mom M v 1).log + θ * (mom M v 0).log ∧
    (mom M v 2).log - (1 - θ) * (mom M v 1).log - θ * (mom M v 0).log ≤ (1 + θ) * (nrm M).log :=
  g.temple.log_bounds g.nonneg g.lt_one h1 (by rw [mul_assoc, div_mul_cancel₀ _ (g.temple.zero_pos h1).ne'])

theorem RelGap.log_nrm (g : RelGap M v θ) (e : mom M v 0 = m0 ∧ mom M v 1 = m1 ∧ mom M v 2 = m2) (h1 : 0 < m1) :
    0 < nrm M ∧ (m1 / m0).log + (m2 * m0 / m1 ^ 2).log / (1 + θ) ≤ (nrm M).log ∧
      (nrm M).log ≤ (m1 / m0).log + (m2 * m0 / m1 ^ 2).log / (1 - θ) := by
  obtain ⟨rfl, rfl, rfl⟩ := e
  --> h1 : 0 < mom M v 1
  --> ⊢ 0 < nrm M ∧ Real.log (mom M v 1 / mom M v 0) + Real.log (mom M v 2 * mom M v 0 / mom M v 1 ^ 2) / (1 + θ) ≤ Real.log (nrm M) ∧ Real.log (nrm M) ≤ Real.log (mom M v 1 / mom M v 0) + Real.log (mom M v 2 * mom M v 0 / mom M v 1 ^ 2) / (1 - θ)
  obtain ⟨_, _, h, _, _⟩ := g.log_bounds h1
  --> left✝² : 0 < mom M v 0;  left✝¹ : 0 < mom M v 2;  h : 0 < nrm M
  --> left✝ : (1 - θ) * Real.log (nrm M) ≤ Real.log (mom M v 2) - (1 + θ) * Real.log (mom M v 1) + θ * Real.log (mom M v 0)
  --> right✝ : Real.log (mom M v 2) - (1 - θ) * Real.log (mom M v 1) - θ * Real.log (mom M v 0) ≤ (1 + θ) * Real.log (nrm M)
  have := g.nonneg
  --> this : 0 ≤ θ
  have := sub_pos.2 g.lt_one
  --> this : 0 < 1 - θ
  simp (disch := positivity) only [Real.log_mul, Real.log_pow, Real.log_div, Nat.cast_ofNat]
  --> ⊢ 0 < nrm M ∧ Real.log (mom M v 1) - Real.log (mom M v 0) + (Real.log (mom M v 2) + Real.log (mom M v 0) - 2 * Real.log (mom M v 1)) / (1 + θ) ≤ Real.log (nrm M) ∧ Real.log (nrm M) ≤ Real.log (mom M v 1) - Real.log (mom M v 0) + (Real.log (mom M v 2) + Real.log (mom M v 0) - 2 * Real.log (mom M v 1)) / (1 - θ)
  refine ⟨h, ?_, ?_⟩ <;> field_simp <;> linarith

theorem Gap.rel (g : Gap M p (θ * mu)) (h0 : 0 ≤ θ) (h1 : θ < 1) (hmu : 0 ≤ mu) (hv : mu ≤ mom M v 1 / mom M v 0) :
    RelGap M v θ ∧ ∀ L, p ≤ L → Excess M L (θ ^ L) := by
  refine ⟨⟨h0, h1, (g.temple v).mono (by gcongr)⟩, fun L hL => (g.trace_le L hL).trans ?_⟩
  --> L : ℕ;  hL : p ≤ L  ⊢ nrm M ^ L + (θ * mu) ^ L ≤ (1 + θ ^ L) * nrm M ^ L
  grw [hv.trans (div_le_of_le_mul₀ (mom_zero_nonneg M v) (nrm_nonneg M) (mom_one_le M v))]
  --> ⊢ nrm M ^ L + (θ * nrm M) ^ L ≤ (1 + θ ^ L) * nrm M ^ L
  exact le_of_eq (by ring)

theorem lt_mom_of_le_div (h1 : θ < 1) (hmu : 0 < mu) (hv : mu ≤ mom M v 1 / mom M v 0) :
    θ * mu * mom M v 0 < mom M v 1 := by
  have : 0 < mom M v 0 := (mom_zero_nonneg M v).lt_of_ne' fun h => by simp [h, hmu.not_ge] at hv
  exact (lt_div_iff₀ this).1 (by nlinarith)

theorem relGap_of_trace (hM : M.IsSymm) (hp : Even p) (hp0 : 0 < p) (h0 : 0 ≤ θ) (h1 : θ < 1) (hmu : 0 < mu)
    (hv : mu ≤ mom M v 1 / mom M v 0) (h : trace (M ^ p) ≤ (1 + θ ^ p) * mu ^ p) :
    RelGap M v θ ∧ ∀ L, p ≤ L → Excess M L (θ ^ L) := by
  refine (gap_of_trace hM hp hp0 (by positivity) (lt_mom_of_le_div h1 hmu hv) ?_).rel h0 h1 hmu.le hv
  --> ⊢ (M ^ p).trace ≤ nrm M ^ p + (θ * mu) ^ p
  grw [h, ← hv.trans (div_le_of_le_mul₀ (mom_zero_nonneg M v) (nrm_nonneg M) (mom_one_le M v))]
  --> ⊢ (1 + θ ^ p) * mu ^ p ≤ mu ^ p + (θ * mu) ^ p
  exact le_of_eq (by ring)

theorem Excess.log_trace (e : Excess M L δ) (hM : M.IsSymm) (hL : Even L) (h0 : 0 < L) (h : 0 < nrm M) :
    0 < trace (M ^ L) ∧ L * (nrm M).log ≤ (trace (M ^ L)).log ∧ (trace (M ^ L)).log ≤ L * (nrm M).log + δ := by
  have h1 := nrm_pow_le_trace hM hL h0
  --> h1 : nrm M ^ L ≤ (M ^ L).trace
  have h2 := pow_pos h L
  --> h2 : 0 < nrm M ^ L
  rw [← Real.log_pow, Real.log_le_iff_le_exp (h2.trans_le h1), Real.exp_add, Real.exp_log h2]
  --> ⊢ 0 < (M ^ L).trace ∧ Real.log (nrm M ^ L) ≤ Real.log (M ^ L).trace ∧ (M ^ L).trace ≤ nrm M ^ L * Real.exp δ
  exact ⟨h2.trans_le h1, Real.log_le_log h2 h1, le_trans e (by nlinarith [Real.add_one_le_exp δ])⟩

theorem Excess.mem_Icc (e : Excess M L δ) (hM : M.IsSymm) (hL : Even L) (h0 : 0 < L) {lo hi : ℝ}
    (h : 0 < nrm M ∧ lo ≤ (nrm M).log ∧ (nrm M).log ≤ hi) :
    trace (M ^ L) ∈ Set.Icc (Real.exp (L * lo)) (Real.exp (L * hi + δ)) := by
  obtain ⟨h1, h2, h3⟩ := e.log_trace hM hL h0 h.1
  --> h1 : 0 < (M ^ L).trace;  h2 : ↑L * Real.log (nrm M) ≤ Real.log (M ^ L).trace
  --> h3 : Real.log (M ^ L).trace ≤ ↑L * Real.log (nrm M) + δ
  exact ⟨(Real.le_log_iff_exp_le h1).1 (by grw [h.2.1, h2]), (Real.log_le_iff_le_exp h1).1 (by grw [h3, h.2.2])⟩

end Rel

/-- The Rayleigh quotients of level 1. -/
theorem Cert.log_quot (h : Cert a B c) : (z11 a B c / z10 B c).log = (z10 B c / z00 c).log + (kappa a B c).log ∧
    (z21 a B c / z20 B c).log = (z10 B c / z00 c).log + 2 * (kappa a B c).log + gam1 a B c - gam0 B c := by
  obtain ⟨_, _, _, _, _, _, -⟩ := h.all_pos
  --> left✝⁵ : 0 < z00 c;  left✝⁴ : 0 < z10 B c;  left✝³ : 0 < z11 a B c;  left✝² : 0 < z20 B c
  --> left✝¹ : 0 < z21 a B c;  left✝ : 0 < z22 a B c
  simp (disch := positivity) only [kappa, gam0, gam1, Real.log_mul, Real.log_pow, Real.log_div]
  constructor <;> push_cast <;> ring

theorem Cert.quot (h : Cert a B c) : z10 B c / z00 c ≤ mom (E0 B) (trial0 c) 1 / mom (E0 B) (trial0 c) 0 ∧
    z10 B c / z00 c * kappa a B c ≤ mom (E1 a B) (trial1 B c) 1 / mom (E1 a B) (trial1 B c) 0 ∧
    z10 B c / z00 c * kappa a B c ^ 2 / Real.exp (gam0 B c) ≤
      mom (E2 a B) (trial2 B c) 1 / mom (E2 a B) (trial2 B c) 0 := by
  obtain ⟨_, _, _, _, _, _, -, _, -⟩ := h.all_pos
  --> left✝⁶ : 0 < z00 c;  left✝⁵ : 0 < z10 B c;  left✝⁴ : 0 < z11 a B c;  left✝³ : 0 < z20 B c
  --> left✝² : 0 < z21 a B c;  left✝¹ : 0 < z22 a B c;  left✝ : z11 a B c ^ 2 ≤ z21 a B c * z10 B c
  simp (disch := positivity) only [mom_E0 h.symm, h.mom_E1, h.mom_E2, kappa, gam0, Real.exp_log]
  --> ⊢ z10 B c / z00 c ≤ z10 B c / z00 c ∧ z10 B c / z00 c * (z11 a B c * z00 c / z10 B c ^ 2) ≤ z11 a B c / z10 B c ∧ z10 B c / z00 c * (z11 a B c * z00 c / z10 B c ^ 2) ^ 2 / (z20 B c * z00 c / z10 B c ^ 2) ≤ z21 a B c / z20 B c
  refine ⟨le_rfl, ?_, ?_⟩ <;> field_simp <;> linarith

/-- Level 1: two-sided bounds on `Tr E_j^L`. -/
theorem RelGaps.trace_bounds {x0 x1 x2 : ℝ} (g : RelGaps a B c θ) (h : Cert a B c) (hL : Even L) (hL0 : 0 < L)
    (e0 : Excess (E0 B) L x0) (e1 : Excess (E1 a B) L x1) (e2 : Excess (E2 a B) L x2) :
    let s := Real.log (z10 B c / z00 c)
    let k := Real.log (kappa a B c)
    let I (m g x : ℝ) := Set.Icc (Real.exp (L * (m + g / (1 + θ)))) (Real.exp (L * (m + g / (1 - θ)) + x))
    trace (E0 B ^ L) ∈ I s (gam0 B c) x0 ∧
    trace (E1 a B ^ L) ∈ I (s + k) (gam1 a B c) x1 ∧
    trace (E2 a B ^ L) ∈ I (s + 2 * k + gam1 a B c - gam0 B c) (gam2 a B c) x2 := by
  obtain ⟨-, h0, h1, -, h2, -⟩ := h.all_pos
  --> h0 : 0 < z10 B c;  h1 : 0 < z11 a B c;  h2 : 0 < z21 a B c
  simp only [← h.log_quot.1, ← h.log_quot.2]
  exact ⟨e0.mem_Icc h.isSymm0 hL hL0 (g.gap0.log_nrm (mom_E0 h.symm) h0),
    e1.mem_Icc h.isSymm1 hL hL0 (g.gap1.log_nrm h.mom_E1 h1),
    e2.mem_Icc h.isSymm2 hL hL0 (g.gap2.log_nrm h.mom_E2 h2)⟩

/-- Rayleigh's bound of level 2, without its finite-size terms. -/
theorem Cert.rayleigh (h : Cert a B c) (g : RelGap (E0 B) (trial0 c) θ) : 0 < nrm (E0 B) ∧ 0 < nrm (E1 a B) ∧
    (kappa a B c).log - gam0 B c / (1 - θ) ≤ (nrm (E1 a B)).log - (nrm (E0 B)).log := by
  obtain ⟨h0, -, l0⟩ := g.log_nrm (mom_E0 h.symm) h.z10_pos
  --> h0 : 0 < nrm (E0 B)
  --> l0 : Real.log (nrm (E0 B)) ≤ Real.log (z10 B c / z00 c) + Real.log (z20 B c * z00 c / z10 B c ^ 2) / (1 - θ)
  have h1 := mom_one_le (E1 a B) (trial1 B c)
  --> h1 : mom (E1 a B) (trial1 B c) 1 ≤ nrm (E1 a B) * mom (E1 a B) (trial1 B c) 0
  simp only [h.mom_E1, ← div_le_iff₀ h.z10_pos] at h1
  --> h1 : z11 a B c / z10 B c ≤ nrm (E1 a B)
  have h2 := div_pos h.pos h.z10_pos
  --> h2 : 0 < z11 a B c / z10 B c
  exact ⟨h0, h2.trans_le h1, by rw [gam0]; /-> ⊢ Real.log (kappa a B c) - Real.log (z20 B c * z00 c / z10 B c ^ 2) / (1 - θ) ≤ … -/ linarith [Real.log_le_log h2 h1, h.log_quot.1]⟩

/-- Temple's bound of level 2, without its finite-size terms. -/
theorem Cert.temple (h : Cert a B c) (g : RelGaps a B c θ₁) (hθ : θ₁ ≤ θ₂) : 0 < nrm (E2 a B) ∧
    (nrm (E2 a B)).log - (1 + θ₂) * (nrm (E1 a B)).log + θ₂ * (nrm (E0 B)).log ≤
      (1 - θ₂) * (kappa a B c).log + (gam2 a B c + (θ₁ + θ₂ - 1) * gam0 B c) / (1 - θ₁) := by
  obtain ⟨-, h0, h1, -, h2, -⟩ := h.all_pos
  --> h0 : 0 < z10 B c;  h1 : 0 < z11 a B c;  h2 : 0 < z21 a B c
  obtain ⟨-, -, l0⟩ := g.gap0.log_nrm (mom_E0 h.symm) h0
  --> l0 : Real.log (nrm (E0 B)) ≤ Real.log (z10 B c / z00 c) + Real.log (z20 B c * z00 c / z10 B c ^ 2) / (1 - θ₁)
  obtain ⟨-, l1, -⟩ := g.gap1.log_nrm h.mom_E1 h1
  --> l1 : Real.log (z11 a B c / z10 B c) + Real.log (z21 a B c * z10 B c / z11 a B c ^ 2) / (1 + θ₁) ≤ Real.log (nrm (E1 a B))
  obtain ⟨p2, -, l2⟩ := g.gap2.log_nrm h.mom_E2 h2
  --> p2 : 0 < nrm (E2 a B)
  --> l2 : Real.log (nrm (E2 a B)) ≤ Real.log (z21 a B c / z20 B c) + Real.log (z22 a B c * z20 B c / z21 a B c ^ 2) / (1 - θ₁)
  have t1 := g.gap0.nonneg
  --> t1 : 0 ≤ θ₁
  have t2 := t1.trans hθ
  --> t2 : 0 ≤ θ₂
  have t3 := sub_pos.2 g.gap0.lt_one
  --> t3 : 0 < 1 - θ₁
  refine ⟨p2, ?_⟩
  --> ⊢ Real.log (nrm (E2 a B)) - (1 + θ₂) * Real.log (nrm (E1 a B)) + θ₂ * Real.log (nrm (E0 B)) ≤ (1 - θ₂) * Real.log (kappa a B c) + (gam2 a B c + (θ₁ + θ₂ - 1) * gam0 B c) / (1 - θ₁)
  grw [l0, ← l1, l2, h.log_quot.1, h.log_quot.2, ← gam0, ← gam1, ← gam2]
  --> ⊢ Real.log (z10 B c / z00 c) + 2 * Real.log (kappa a B c) + gam1 a B c - gam0 B c + gam2 a B c / (1 - θ₁) - (1 + θ₂) * (Real.log (z10 B c / z00 c) + Real.log (kappa a B c) + gam1 a B c / (1 + θ₁)) + θ₂ * (Real.log (z10 B c / z00 c) + gam0 B c / (1 - θ₁)) ≤ …
  field_simp
  --> ⊢ ((… - gam0 B c) * (1 - θ₁) + gam2 a B c) * (1 + θ₁) - (1 - θ₁) * (1 + θ₂) * ((Real.log (z10 B c / z00 c) + Real.log (kappa a B c)) * (1 + θ₁) + gam1 a B c) + θ₂ * (1 + θ₁) * (Real.log (z10 B c / z00 c) * (1 - θ₁) + gam0 B c) ≤ (1 + θ₁) * (Real.log (kappa a B c) * (1 - θ₁) * (1 - θ₂) + (gam2 a B c + gam0 B c * (θ₁ + θ₂ - 1)))
  linarith [mul_nonneg (mul_nonneg h.gam1_nonneg t3.le) (sub_nonneg.2 hθ)]

/-- THE LOWER BOUND. -/
theorem Cert.low2 (h : Cert a B c) (g : RelGap (E0 B) (trial0 c) θ)
    (hf : f ≤ Real.log (kappa a B c) - gam0 B c / (1 - θ)) : Low2 a f := by
  intro m n hm hn hm0 hn0
  --> m n : ℕ;  hm : Even m;  hn : Even n;  hm0 : 0 < m;  hn0 : 0 < n  ⊢ Real.exp (↑m * ↑n * f) ≤ Z2 a m n
  obtain ⟨x, hx, e⟩ : ∃ x, 0 ≤ x ∧ x ^ (m * n) = Z2 a m n :=
    have := Z2_nonneg h.d4.mirror.ud m hn
    ⟨_, Real.rpow_nonneg this _, Real.rpow_inv_natCast_pow this (by positivity)⟩
  obtain ⟨h0, h1, hr⟩ := h.rayleigh g
  --> h0 : 0 < nrm (E0 B);  h1 : 0 < nrm (E1 a B)
  --> hr : Real.log (kappa a B c) - gam0 B c / (1 - θ) ≤ Real.log (nrm (E1 a B)) - Real.log (nrm (E0 B))
  rw [← e, ← Nat.cast_mul, Real.exp_nat_mul]
  --> ⊢ Real.exp f ^ (m * n) ≤ x ^ (m * n)
  gcongr
  --> ⊢ Real.exp f ≤ x
  grw [hf, hr, Real.exp_sub, Real.exp_log h0, Real.exp_log h1, div_le_iff₀ h0]
  --> ⊢ nrm (E1 a B) ≤ x * nrm (E0 B)
  refine le_of_frequently_pow_le (K := Fintype.card (χ × χ)) (by positivity) fun k => ⟨m + 2 * k, by omega, ?_⟩
  --> k : ℕ  ⊢ nrm (E1 a B) ^ (m + 2 * k) ≤ ↑(Fintype.card (χ × χ)) * (x * nrm (E0 B)) ^ (m + 2 * k)
  have hR := nrm_le_of_trace (h.d4.mirror.isSymm (m + 2 * k)) hn hn0 (pow_nonneg hx _)
    ((Z2_le_of_le h.d4.mirror hx hm hn hm0 hn0 (by omega) le_rfl e.ge).trans_eq (pow_mul ..))
  --> hR : nrm (ringOp a (m + 2 * k)) ≤ x ^ (m + 2 * k)
  have := (mom_one_le _ (mps B _)).trans (mul_le_mul_of_nonneg_right hR (mom_zero_nonneg ..))
  --> this : mom (ringOp a (m + 2 * k)) (mps B (m + 2 * k)) 1 ≤ x ^ (m + 2 * k) * mom (ringOp a (m + 2 * k)) (mps B (m + 2 * k)) 0
  simp only [mom_ringOp h.d4] at this
  --> this : (E1 a B ^ (m + 2 * k)).trace ≤ x ^ (m + 2 * k) * (E0 B ^ (m + 2 * k)).trace
  grw [nrm_pow_le_trace h.isSymm1 (hm.add (by simp)) (by omega), this, trace_pow_le_card h.isSymm0]
  --> ⊢ x ^ (m + 2 * k) * (↑(Fintype.card (χ × χ)) * nrm (E0 B) ^ (m + 2 * k)) ≤ …
  exact le_of_eq (by ring)

theorem up2_of_le (ha : D4 a) (hL1 : Even L1) (h1 : 0 < L1) (hL2 : Even L2) (h2 : 0 < L2)
    (h : Z2 a L1 L2 ≤ Real.exp (L1 * L2 * f)) : Up2 a L1 L2 f := fun m n hm hn => by
  --> ⊢ Z2 a m n ≤ Real.exp (↑m * ↑n * f)
  rw [← Nat.cast_mul, Real.exp_nat_mul] at h ⊢
  --> h : Z2 a L1 L2 ≤ Real.exp f ^ (L1 * L2)  ⊢ Z2 a m n ≤ Real.exp f ^ (m * n)
  exact Z2_le_of_le ha.mirror (Real.exp_nonneg f) hL1 hL2 h1 h2 hm hn h

theorem Up2.mono {L1' L2' : ℕ} {f' : ℝ} (h : Up2 a L1 L2 f) (h1 : L1 ≤ L1') (h2 : L2 ≤ L2') (hf : f ≤ f') :
    Up2 a L1' L2' f' := fun m n hm hn => (h m n (h1.trans hm) (h2.trans hn)).trans (by gcongr)

theorem Low2.mono {f' : ℝ} (h : Low2 a f) (hf : f' ≤ f) : Low2 a f' :=
  fun m n hm hn hm0 hn0 => le_trans (by gcongr) (h m n hm hn hm0 hn0)

theorem Cert.up2_of_excess {x : ℝ} (h : Cert a B c) (g1 : RelGaps a B c θ₁) (x0 : Excess (E0 B) L1 x)
    (x2 : Excess (E2 a B) L1 x) (hL1 : Even L1) (h1 : 0 < L1) (hL2 : Even L2) (h2 : 0 < L2)
    (g2 : RelGap (ringOp a L1) (mps B L1) θ₂) (e2 : Excess (ringOp a L1) L2 δ) (hθ : θ₁ ≤ θ₂)
    (hf : Real.log (kappa a B c) + (gam2 a B c + (θ₁ + θ₂ - 1) * gam0 B c) / ((1 - θ₁) * (1 - θ₂)) +
      (1 + θ₂) / (1 - θ₂) * x / L1 + δ / (L1 * L2) ≤ f) : Up2 a L1 L2 f := by
  obtain ⟨p0, p1, -⟩ := h.rayleigh g1.gap0
  --> p0 : 0 < nrm (E0 B);  p1 : 0 < nrm (E1 a B)
  obtain ⟨p2, ht⟩ := h.temple g1 hθ
  --> p2 : 0 < nrm (E2 a B)
  --> ht : Real.log (nrm (E2 a B)) - (1 + θ₂) * Real.log (nrm (E1 a B)) + θ₂ * Real.log (nrm (E0 B)) ≤ (1 - θ₂) * Real.log (kappa a B c) + (gam2 a B c + (θ₁ + θ₂ - 1) * gam0 B c) / (1 - θ₁)
  have l1 := nrm_pow_le_trace h.isSymm1 hL1 h1
  --> l1 : nrm (E1 a B) ^ L1 ≤ (E1 a B ^ L1).trace
  have hR := g2.log_bounds
  simp only [mom_ringOp h.d4] at hR
  --> hR : 0 < (E1 a B ^ L1).trace → 0 < (E0 B ^ L1).trace ∧ 0 < (E2 a B ^ L1).trace ∧ 0 < nrm (ringOp a L1) ∧ (1 - θ₂) * Real.log (nrm (ringOp a L1)) ≤ Real.log (E2 a B ^ L1).trace - (1 + θ₂) * Real.log (E1 a B ^ L1).trace + θ₂ * Real.log (E0 B ^ L1).trace ∧ Real.log (E2 a B ^ L1).trace - (1 - θ₂) * Real.log (E1 a B ^ L1).trace - θ₂ * Real.log (E0 B ^ L1).trace ≤ (1 + θ₂) * Real.log (nrm (ringOp a L1))
  obtain ⟨-, -, pR, hR, -⟩ := hR ((pow_pos p1 _).trans_le l1)
  --> pR : 0 < nrm (ringOp a L1)
  --> hR : (1 - θ₂) * Real.log (nrm (ringOp a L1)) ≤ Real.log (E2 a B ^ L1).trace - (1 + θ₂) * Real.log (E1 a B ^ L1).trace + θ₂ * Real.log (E0 B ^ L1).trace
  have t2 := g2.nonneg
  --> t2 : 0 ≤ θ₂
  have t3 := sub_pos.2 g2.lt_one
  --> t3 : 0 < 1 - θ₂
  grw [(x0.log_trace h.isSymm0 hL1 h1 p0).2.2, (x2.log_trace h.isSymm2 hL1 h1 p2).2.2, ← l1, Real.log_pow,
    ← le_div_iff₀' t3] at hR
  --> hR : Real.log (nrm (ringOp a L1)) ≤ (↑L1 * Real.log (nrm (E2 a B)) + x - (1 + θ₂) * (↑L1 * Real.log (nrm (E1 a B))) + θ₂ * (↑L1 * Real.log (nrm (E0 B)) + x)) / (1 - θ₂)
  refine up2_of_le h.d4 hL1 h1 hL2 h2 ((e2.mem_Icc (h.d4.mirror.isSymm _) hL2 h2 ⟨pR, le_rfl, hR⟩).2.trans ?_)
  --> ⊢ Real.exp (↑L2 * ((↑L1 * Real.log (nrm (E2 a B)) + x - (1 + θ₂) * (↑L1 * Real.log (nrm (E1 a B))) + θ₂ * (↑L1 * Real.log (nrm (E0 B)) + x)) / (1 - θ₂)) + δ) ≤ Real.exp (↑L1 * ↑L2 * f)
  grw [Real.exp_le_exp, ← hf, ← div_div]
  --> ⊢ … + δ ≤ ↑L1 * ↑L2 * (Real.log (kappa a B c) + (gam2 a B c + (θ₁ + θ₂ - 1) * gam0 B c) / (1 - θ₁) / (1 - θ₂) + (1 + θ₂) / (1 - θ₂) * x / ↑L1 + δ / (↑L1 * ↑L2))
  generalize (gam2 a B c + (θ₁ + θ₂ - 1) * gam0 B c) / (1 - θ₁) = e at *
  --> e : ℝ;  ht : … ≤ (1 - θ₂) * Real.log (kappa a B c) + e
  --> ⊢ … ≤ ↑L1 * ↑L2 * (Real.log (kappa a B c) + e / (1 - θ₂) + (1 + θ₂) / (1 - θ₂) * x / ↑L1 + δ / (↑L1 * ↑L2))
  field_simp
  --> ⊢ ↑L2 * (↑L1 * Real.log (nrm (E2 a B)) + x - ↑L1 * (1 + θ₂) * Real.log (nrm (E1 a B)) + …) + (1 - θ₂) * δ ≤ ↑L2 * (↑L1 * ((1 - θ₂) * Real.log (kappa a B c) + e) + x * (1 + θ₂)) + (1 - θ₂) * δ
  linarith [mul_le_mul_of_nonneg_left ht (by positivity : (0 : ℝ) ≤ L1 * L2)]

/-- THE UPPER BOUND. -/
theorem Cert.up2 (h : Cert a B c) (g1 : Gap1 a B c θ₁ ρ) (hL1 : Even L1) (h4 : 4 ≤ L1) (hL2 : Even L2)
    (h0 : 0 < L2) (g2 : RelGap (ringOp a L1) (mps B L1) θ₂) (e2 : Excess (ringOp a L1) L2 δ) (hθ : θ₁ ≤ θ₂)
    (hf : Real.log (kappa a B c) + (gam2 a B c + (θ₁ + θ₂ - 1) * gam0 B c) / ((1 - θ₁) * (1 - θ₂)) +
      (1 + θ₂) / (1 - θ₂) * ρ ^ L1 / L1 + δ / (L1 * L2) ≤ f) : Up2 a L1 L2 f :=
  h.up2_of_excess g1.toRelGaps (g1.exc0 _ h4) (g1.exc2 _ h4) hL1 (by omega) hL2 h0 g2 e2 hθ hf

/-- CRUDE G1: the gaps of level 1 from the ring of four. -/
theorem Cert.gap1 {t r : ℝ} (h : Cert a B c) (ht : trace (E0 B ^ 4) ≤ t * (z10 B c / z00 c) ^ 4) (hr1 : 1 ≤ r)
    (hr : nrm (ringOp a 4) ≤ r * kappa a B c ^ 4) (hg : gam0 B c ≤ y) (h0 : 0 ≤ θ) (h1 : θ < 1)
    (hθ : t * r ^ 2 * Real.exp y ^ 4 ≤ 1 + θ ^ 4) : Gap1 a B c θ θ := by
  obtain ⟨q0, q1, q2⟩ := h.quot
  --> q0 : z10 B c / z00 c ≤ mom (E0 B) (trial0 c) 1 / mom (E0 B) (trial0 c) 0
  --> q1 : z10 B c / z00 c * kappa a B c ≤ mom (E1 a B) (trial1 B c) 1 / mom (E1 a B) (trial1 B c) 0
  --> q2 : z10 B c / z00 c * kappa a B c ^ 2 / Real.exp (gam0 B c) ≤ mom (E2 a B) (trial2 B c) 1 / mom (E2 a B) (trial2 B c) 0
  have hk := h.kappa_pos
  --> hk : 0 < kappa a B c
  have hs := div_pos h.z10_pos h.z00_pos
  --> hs : 0 < z10 B c / z00 c
  generalize z10 B c / z00 c = s at *
  --> s : ℝ;  ht : (E0 B ^ 4).trace ≤ t * s ^ 4;  q0 : s ≤ mom (E0 B) (trial0 c) 1 / mom (E0 B) (trial0 c) 0
  --> q1 : s * kappa a B c ≤ mom (E1 a B) (trial1 B c) 1 / mom (E1 a B) (trial1 B c) 0
  --> q2 : s * kappa a B c ^ 2 / Real.exp (gam0 B c) ≤ mom (E2 a B) (trial2 B c) 1 / mom (E2 a B) (trial2 B c) 0
  --> hs : 0 < s
  have t0 := trace_pow_nonneg (p := 4) h.isSymm0 (by decide)
  --> t0 : 0 ≤ (E0 B ^ 4).trace
  have t1 : 0 ≤ t := nonneg_of_mul_nonneg_left (t0.trans ht) (by positivity)
  have hy := Real.one_le_exp (h.gam0_nonneg.trans hg)
  --> hy : 1 ≤ Real.exp y
  have hm (k) : mom (ringOp a 4) (mps B 4) k ≤ (r * kappa a B c ^ 4) ^ k * (t * s ^ 4) := by
    have := nrm_nonneg (ringOp a 4)
    --> this : 0 ≤ nrm (ringOp a 4)
    grw [le_of_abs_le (abs_mom_le _ _ k), (mom_ringOp h.d4 B 4).1, hr, ht]
  have g0 := relGap_of_trace (p := 4) h.isSymm0 (by decide) (by decide) h0 h1 hs q0 <| by
    --> ⊢ (E0 B ^ 4).trace ≤ (1 + θ ^ 4) * s ^ 4
    grw [ht, ← hθ, ← hy, ← hr1]; /-> ⊢ t * s ^ 4 ≤ t * 1 ^ 2 * 1 ^ 4 * s ^ 4 -/ simp
  --> g0 : RelGap (E0 B) (trial0 c) θ ∧ ∀ (L : ℕ), 4 ≤ L → Excess (E0 B) L (θ ^ L)
  have g1 := relGap_of_trace (p := 4) h.isSymm1 (by decide) (by decide) h0 h1 (by positivity) q1 <| by
    --> ⊢ (E1 a B ^ 4).trace ≤ (1 + θ ^ 4) * (s * kappa a B c) ^ 4
    grw [← (mom_ringOp h.d4 B 4).2.1, hm, ← hθ, ← hy, ← le_self_pow₀ hr1 two_ne_zero]; /-> ⊢ (r * kappa a B c ^ 4) ^ 1 * (t * s ^ 4) ≤ t * r * 1 ^ 4 * (s * kappa a B c) ^ 4 -/ exact le_of_eq (by ring)
  --> g1 : RelGap (E1 a B) (trial1 B c) θ ∧ ∀ (L : ℕ), 4 ≤ L → Excess (E1 a B) L (θ ^ L)
  have g2 := relGap_of_trace (p := 4) h.isSymm2 (by decide) (by decide) h0 h1 (by positivity) q2 <| by
    --> ⊢ (E2 a B ^ 4).trace ≤ (1 + θ ^ 4) * (s * kappa a B c ^ 2 / Real.exp (gam0 B c)) ^ 4
    grw [← (mom_ringOp h.d4 B 4).2.2, hm, ← hθ, ← hg]; /-> ⊢ (r * kappa a B c ^ 4) ^ 2 * (t * s ^ 4) ≤ t * r ^ 2 * Real.exp (gam0 B c) ^ 4 * … -/ exact le_of_eq (by field_simp)
  --> g2 : RelGap (E2 a B) (trial2 B c) θ ∧ ∀ (L : ℕ), 4 ≤ L → Excess (E2 a B) L (θ ^ L)
  exact ⟨⟨g0.1, g1.1, g2.1⟩, g0.2, g1.2, g2.2⟩

end TwoDThms

end Ice
end

section -- Ice.Twist
/-! Parity sectors, and the bootstrap in size that gives the gap of level 2 (owner: helper2).

The sum `gauged` of the even-sector traces of the periodic and the antiperiodic ring is symmetric in the two sizes.
A bound on it at `p × m` gives the gap of the ring `m`, and then Temple's inequality bounds it at `m × n`.
Taking all parities 0 gives the argument without symmetry. -/
namespace Ice
open Matrix Finset
open scoped Kronecker

section Parity
variable {ι κ μ σ : Type*} [Fintype ι] [DecidableEq ι] [Fintype κ] [DecidableEq κ] [Fintype σ]

def twist (t : ℝ) (p : ι → ℕ) : Matrix ι ι ℝ := diagonal fun i => t ^ p i

def parProj (k : ℕ) (p : ι → ℕ) : Matrix ι ι ℝ := diagonal fun i => if p i % 2 = k then 1 else 0

def parTr (k : ℕ) (p : ι → ℕ) (M : Matrix ι ι ℝ) (L : ℕ) : ℝ := trace (parProj k p * M ^ L)

def parProd (p : ι → ℕ) (q : κ → ℕ) (x : ι × κ) : ℕ := p x.1 + q x.2

def parSum (p : ι → ℕ) (m : ℕ) (s : Fin m → ι) : ℕ := ∑ i, p (s i)

/-- `M` changes the parity by `k`. -/
def HasPar (p : ι → ℕ) (q : κ → ℕ) (k : ℕ) (M : Matrix ι κ ℝ) : Prop :=
  ∀ i j, M i j ≠ 0 → (k + p i + q j) % 2 = 0

structure Par (p : ι → ℕ) (M : Matrix ι ι ℝ) (v : ι → ℝ) : Prop where
  symm : M.IsSymm
  mat : HasPar p p 0 M
  vec : ∀ i, v i ≠ 0 → p i % 2 = 0

/-- The finite-size corrections in the even and in the odd sector. -/
structure PExc (p : ι → ℕ) (M : Matrix ι ι ℝ) (L : ℕ) (xe xo : ℝ) : Prop where
  ge : nrm M ^ L ≤ parTr 0 p M L
  even : parTr 0 p M L ≤ (1 + xe) * nrm M ^ L
  odd : parTr 1 p M L ≤ xo * nrm M ^ L

variable {p : ι → ℕ} {q : κ → ℕ} {r : μ → ℕ} {k l n L : ℕ} {M N : Matrix ι ι ℝ} {v w : ι → ℝ}
variable {t θ ρ mu th xe xo : ℝ}

theorem HasPar.mul {X : Matrix ι κ ℝ} {Y : Matrix κ μ ℝ} (hX : HasPar p q k X) (hY : HasPar q r l Y) :
    HasPar p r (k + l) (X * Y) := fun i j h => by
  --> ⊢ (k + l + p i + r j) % 2 = 0
  obtain ⟨x, -, h⟩ := exists_ne_zero_of_sum_ne_zero h
  --> x : κ;  h : (fun j => X i j) x * (fun j_1 => Y j_1 j) x ≠ 0
  have := hX i x (left_ne_zero_of_mul h)
  --> this : (k + p i + q x) % 2 = 0
  have := hY x j (right_ne_zero_of_mul h)
  --> this : (l + q x + r j) % 2 = 0
  omega

theorem HasPar.transpose {X : Matrix ι κ ℝ} (hX : HasPar p q k X) : HasPar q p k Xᵀ :=
  fun i j h => by have := hX j i h; /-> this : (k + p j + q i) % 2 = 0  ⊢ (k + q i + p j) % 2 = 0 -/ omega

theorem hasPar_diagonal (p : ι → ℕ) (c : ι → ℝ) : HasPar p p 0 (diagonal c) := fun i j h => by
  --> ⊢ (0 + p i + p j) % 2 = 0
  obtain rfl := not_imp_comm.1 (diagonal_apply_ne c) h
  --> h : diagonal c i i ≠ 0  ⊢ (0 + p i + p i) % 2 = 0
  omega

theorem hasPar_oprod {k : Fin n → ℕ} {X : Fin n → Matrix ι ι ℝ} (h : ∀ i, HasPar p p (k i) (X i)) :
    HasPar p p (∑ i, k i) (oprod X) := by
  induction n with
  --> k : Fin 0 → ℕ;  X : Fin 0 → Matrix ι ι ℝ;  h : ∀ (i : Fin 0), HasPar p p (k i) (X i)
  | zero => simpa using hasPar_diagonal p 1
  --> ih : ∀ {k : Fin n → ℕ} {X : Fin n → Matrix ι ι ℝ}, (∀ (i : Fin n), HasPar p p (k i) (X i)) → HasPar p p (∑ i, k i) (oprod X)
  --> k : Fin (n + 1) → ℕ;  X : Fin (n + 1) → Matrix ι ι ℝ;  h : ∀ (i : Fin (n + 1)), HasPar p p (k i) (X i)
  | succ n ih => rw [oprod_succ, Fin.sum_univ_succ]; /-> ⊢ HasPar p p (k 0 + ∑ i, k i.succ) (X 0 * oprod fun i => X i.succ) -/ exact (h 0).mul (ih fun i => h i.succ)

theorem HasPar.trace (h : HasPar p p k M) (ht : trace (twist t p * M) ≠ 0) : k % 2 = 0 := by
  obtain ⟨x, -, hx⟩ := exists_ne_zero_of_sum_ne_zero ht
  --> x : ι;  hx : (twist t p * M).diag x ≠ 0
  have := (hasPar_diagonal p _).mul h x x hx
  --> this : (0 + k + p x + p x) % 2 = 0
  omega

theorem hasPar_emat {ps : σ → ℕ} {F : σ → Matrix ι ι ℝ} {G : σ → Matrix κ κ ℝ} (hF : ∀ s, HasPar p p (ps s) (F s))
    (hG : ∀ s, HasPar q q (ps s + k) (G s)) : HasPar (parProd p q) (parProd p q) k (emat F G) := fun i j h => by
  --> ⊢ (k + parProd p q i + parProd p q j) % 2 = 0
  rw [emat, Matrix.sum_apply] at h
  --> h : ∑ c, kroneckerMap (fun x1 x2 => x1 * x2) (F c) (G c) i j ≠ 0
  obtain ⟨s, -, h⟩ := exists_ne_zero_of_sum_ne_zero h
  --> s : σ;  h : kroneckerMap (fun x1 x2 => x1 * x2) (F s) (G s) i j ≠ 0
  have := hF s _ _ (left_ne_zero_of_mul h)
  --> this : (ps s + p i.1 + p j.1) % 2 = 0
  have := hG s _ _ (right_ne_zero_of_mul h)
  --> this : (ps s + k + q i.2 + q j.2) % 2 = 0
  simp only [parProd]; /-> ⊢ (k + (p i.1 + q i.2) + (p j.1 + q j.2)) % 2 = 0 -/ omega

@[simp] theorem twist_one (p : ι → ℕ) : twist 1 p = 1 := by simp [twist]

theorem twist_kronecker : twist t p ⊗ₖ twist t q = twist t (parProd p q) := by
  simp [twist, diagonal_kronecker_diagonal, parProd, pow_add]

theorem onsite_twist : onsite (twist t p) = twist t (parSum p n) := by
  simp [twist, onsite_diagonal', parSum, prod_pow_eq_pow_sum]

theorem trace_twist (ht : t ^ 2 = 1) (p : ι → ℕ) (M : Matrix ι ι ℝ) (L : ℕ) :
    trace (twist t p * M ^ L) = parTr 0 p M L + t * parTr 1 p M L := by
  simp only [parTr, trace, Matrix.diag, twist, parProj, diagonal_mul, mul_sum, ← sum_add_distrib]
  --> ⊢ ∑ i, t ^ p i * (M ^ L) i i = ∑ x, ((if p x % 2 = 0 then 1 else 0) * (M ^ L) x x + t * ((if p x % 2 = 1 then 1 else 0) * (M ^ L) x x))
  congr! 1 with i
  --> i : ι;  a✝ : i ∈ univ
  --> ⊢ t ^ p i * (M ^ L) i i = (if p i % 2 = 0 then 1 else 0) * (M ^ L) i i + t * ((if p i % 2 = 1 then 1 else 0) * (M ^ L) i i)
  rw [pow_eq_pow_mod _ ht]
  --> ⊢ t ^ (p i % 2) * (M ^ L) i i = …
  rcases (p i).mod_two_eq_zero_or_one with h | h <;> simp [h]

theorem trace_eq_parTr (p : ι → ℕ) (M : Matrix ι ι ℝ) (L : ℕ) : trace (M ^ L) = parTr 0 p M L + parTr 1 p M L := by
  simpa using trace_twist (one_pow 2) p M L

theorem HasPar.sector (h : HasPar p p 0 M) (k : ℕ) : Sector (parProj k p) M := by
  refine ⟨isSymm_diagonal _, by simp +contextual [parProj], ?_⟩
  --> ⊢ parProj k p * M = M * parProj k p
  ext i j
  --> i j : ι  ⊢ (parProj k p * M) i j = (M * parProj k p) i j
  by_cases h0 : M i j = 0
  --> h0 : M i j = 0
  · simp [parProj, h0]
  --> h0 : ¬M i j = 0
  · simp [parProj, show p i % 2 = p j % 2 by have := h i j h0; /-> this : (0 + p i + p j) % 2 = 0 -/ omega]

theorem HasPar.parTr_eq (h : HasPar p p 0 M) (hL : 0 < L) (k : ℕ) :
    parTr k p M L = Matrix.trace ((parProj k p * M) ^ L) := by
  rw [(h.sector k).pow hL, parTr]

theorem HasPar.parTr_nonneg (h : HasPar p p 0 M) (hM : M.IsSymm) (hL : Even L) (h0 : 0 < L) (k : ℕ) :
    0 ≤ parTr k p M L := h.parTr_eq h0 k ▸ trace_pow_nonneg ((h.sector k).isSymm hM) hL

theorem Par.isSymm (h : Par p M v) (k : ℕ) : (parProj k p * M).IsSymm := (h.mat.sector k).isSymm h.symm

theorem Par.mom_eq (h : Par p M v) : mom (parProj 0 p * M) v = mom M v := by
  have e : parProj 0 p *ᵥ v = v := by
    ext i
    --> i : ι  ⊢ (parProj 0 p *ᵥ v) i = v i
    have := h.vec i
    --> this : v i ≠ 0 → p i % 2 = 0
    simp only [parProj, mulVec_diagonal]; /-> ⊢ (if p i % 2 = 0 then 1 else 0) * v i = v i -/ grind
  have s := h.mat.sector 0
  --> s : Sector (parProj 0 p) M
  ext k
  --> k : ℕ  ⊢ mom (parProj 0 p * M) v k = mom M v k
  simpa only [e, (Commute.pow_right s.comm k).eq, ← mulVec_mulVec] using! congrFun (s.mom_eq v) k

theorem quot_le_nrm (M : Matrix ι ι ℝ) (v : ι → ℝ) : mom M v 1 / mom M v 0 ≤ nrm M :=
  div_le_of_le_mul₀ (mom_zero_nonneg M v) (nrm_nonneg M) (mom_one_le M v)

theorem Par.relGap (h : Par p M v) (hL : Even L) (hL0 : 0 < L) (g : Gap (parProj 0 p * M) L (θ * mu))
    (ho : parTr 1 p M L ≤ (ρ * mu) ^ L) (h0 : 0 ≤ θ) (h1 : θ < 1) (r0 : 0 ≤ ρ) (r1 : ρ ≤ 1) (hmu : 0 ≤ mu)
    (hv : mu ≤ mom M v 1 / mom M v 0) : RelGap M v θ ∧ ∀ n, L ≤ n → Even n → PExc p M n (θ ^ n) (ρ ^ n) := by
  rw [← h.mom_eq] at hv
  --> hv : mu ≤ mom (parProj 0 p * M) v 1 / mom (parProj 0 p * M) v 0
  obtain ⟨g, x⟩ := g.rel h0 h1 hmu hv
  --> g : RelGap (parProj 0 p * M) v θ;  x : ∀ (L_1 : ℕ), L ≤ L_1 → Excess (parProj 0 p * M) L_1 (θ ^ L_1)
  have ge (n) (hn : Even n) (h0 : 0 < n) : nrm (parProj 0 p * M) ^ n ≤ parTr 0 p M n :=
    h.mat.parTr_eq h0 0 ▸ nrm_pow_le_trace (h.isSymm 0) hn h0
  have odd (n) (hn : L ≤ n) : parTr 1 p M n ≤ ρ ^ n * nrm (parProj 0 p * M) ^ n := by
    rw [h.mat.parTr_eq (by omega)] at ho ⊢
    --> ho : ((parProj 1 p * M) ^ L).trace ≤ (ρ * mu) ^ L
    --> ⊢ ((parProj 1 p * M) ^ n).trace ≤ ρ ^ n * nrm (parProj 0 p * M) ^ n
    grw [trace_pow_le_of_le (h.isSymm 1) hL hL0 hn (by positivity) ho, hv.trans (quot_le_nrm ..), mul_pow]
  have e : nrm (parProj 0 p * M) = nrm M := by
    refine (h.mat.sector 0).nrm_le.antisymm (le_nrm_of_trace (K := 2) (h.isSymm 0) fun k => ⟨L + 2 * k, by omega, ?_⟩)
    --> k : ℕ  ⊢ nrm M ^ (L + 2 * k) ≤ 2 * ((parProj 0 p * M) ^ (L + 2 * k)).trace
    have he : Even (L + 2 * k) := hL.add (by simp)
    have := nrm_nonneg (parProj 0 p * M)
    --> this : 0 ≤ nrm (parProj 0 p * M)
    grw [nrm_pow_le_trace h.symm he (by omega), trace_eq_parTr p, odd _ (by omega), r1, ge _ he (by omega),
      h.mat.parTr_eq (by omega)]
    --> ⊢ … + 1 ^ (L + 2 * k) * ((parProj 0 p * M) ^ (L + 2 * k)).trace ≤ 2 * ((parProj 0 p * M) ^ (L + 2 * k)).trace
    simp [two_mul]
  refine ⟨⟨h0, h1, e ▸ h.mom_eq ▸ g.temple⟩, fun n hn he => ⟨e ▸ ge n he (by omega), ?_, e ▸ odd n hn⟩⟩
  --> n : ℕ;  hn : L ≤ n;  he : Even n  ⊢ parTr 0 p M n ≤ (1 + θ ^ n) * nrm M ^ n
  rw [h.mat.parTr_eq (by omega), ← e]; /-> ⊢ ((parProj 0 p * M) ^ n).trace ≤ (1 + θ ^ n) * nrm (parProj 0 p * M) ^ n -/ exact x n hn

theorem Excess.pexc (h : Excess M L xe) (hM : M.IsSymm) (hL : Even L) (h0 : 0 < L) (hp : ∀ i, p i = 0) :
    PExc p M L xe 0 := by
  constructor <;> simp [parTr, parProj, hp, nrm_pow_le_trace hM hL h0]
  --> ⊢ (M ^ L).trace ≤ (1 + xe) * nrm M ^ L
  exact h

/-- `T / lam ^ N` lies in `exp [lo, lo + η]`. -/
def Within (T lam N lo η : ℝ) : Prop := 0 < T ∧ N * lam.log + lo ≤ T.log ∧ T.log ≤ N * lam.log + lo + η

theorem within_of_le {u lam lo hi η : ℝ} (hl : 0 < lam) (h0 : 0 < lo) (h1 : lo ≤ u) (h2 : u ≤ Real.exp hi)
    (h : hi ≤ lo.log + η) : Within (u * lam ^ n) lam n lo.log η := by
  have hu := h0.trans_le h1
  --> hu : 0 < u
  have := Real.log_le_log h0 h1
  --> this : Real.log lo ≤ Real.log u
  have := (Real.log_le_iff_le_exp hu).2 h2
  --> this : Real.log u ≤ hi
  rw [Within, Real.log_mul hu.ne' (by positivity), Real.log_pow]
  --> ⊢ 0 < u * lam ^ n ∧ ↑n * Real.log lam + Real.log lo ≤ Real.log u + ↑n * Real.log lam ∧ Real.log u + ↑n * Real.log lam ≤ ↑n * Real.log lam + Real.log lo + η
  exact ⟨by positivity, by linarith, by linarith⟩

theorem PExc.within (e : PExc p M L xe xo) (h : Par p M v) (hL : Even L) (h0 : 0 < L) (hM : 0 < nrm M) (hx : xo < 1) :
    Within (trace (twist 1 p * M ^ L)) (nrm M) L (Real.log 1) (xe - (1 - xo).log) ∧
    Within (trace (twist (-1) p * M ^ L)) (nrm M) L (1 - xo).log (xe - (1 - xo).log) ∧
    Within (trace (twist 1 p * M ^ L) * trace (twist (-1) p * M ^ L)) (nrm M) (2 * L : ℕ) (1 - xo ^ 2).log
      (2 * xe - (1 - xo ^ 2).log) := by
  obtain ⟨e1, e2, e3⟩ := e
  --> e1 : nrm M ^ L ≤ parTr 0 p M L;  e2 : parTr 0 p M L ≤ (1 + xe) * nrm M ^ L
  --> e3 : parTr 1 p M L ≤ xo * nrm M ^ L
  have hp := pow_pos hM L
  --> hp : 0 < nrm M ^ L
  have e4 := div_nonneg (h.mat.parTr_nonneg h.symm hL h0 1) hp.le
  --> e4 : 0 ≤ parTr 1 p M L / nrm M ^ L
  rw [← one_le_div hp] at e1
  --> e1 : 1 ≤ parTr 0 p M L / nrm M ^ L
  rw [← div_le_iff₀ hp] at e2 e3
  --> e2 : parTr 0 p M L / nrm M ^ L ≤ 1 + xe;  e3 : parTr 1 p M L / nrm M ^ L ≤ xo
  rw [trace_twist (by simp), trace_twist (by simp), ← div_mul_cancel₀ (parTr 0 p M L) hp.ne',
    ← div_mul_cancel₀ (parTr 1 p M L) hp.ne']
  generalize parTr 0 p M L / _ = u, parTr 1 p M L / _ = w at *
  --> u w : ℝ;  e1 : 1 ≤ u;  e2 : u ≤ 1 + xe;  e3 : w ≤ xo;  e4 : 0 ≤ w
  --> ⊢ Within (u * nrm M ^ L + 1 * (w * nrm M ^ L)) (nrm M) (↑L) (Real.log 1) (xe - Real.log (1 - xo)) ∧ Within (u * nrm M ^ L + -1 * (w * nrm M ^ L)) (nrm M) (↑L) (Real.log (1 - xo)) (xe - Real.log (1 - xo)) ∧ Within ((u * nrm M ^ L + 1 * (w * nrm M ^ L)) * (u * nrm M ^ L + -1 * (w * nrm M ^ L))) (nrm M) (↑(2 * L)) (Real.log (1 - xo ^ 2)) (2 * xe - Real.log (1 - xo ^ 2))
  rw [← mul_assoc, ← mul_assoc, ← add_mul, ← add_mul, mul_mul_mul_comm, ← pow_add, ← two_mul]
  --> ⊢ Within ((u + 1 * w) * nrm M ^ L) (nrm M) (↑L) (Real.log 1) (xe - Real.log (1 - xo)) ∧ Within ((u + -1 * w) * nrm M ^ L) (nrm M) (↑L) (Real.log (1 - xo)) (xe - Real.log (1 - xo)) ∧ Within ((u + 1 * w) * (u + -1 * w) * nrm M ^ (2 * L)) (nrm M) (↑(2 * L)) (Real.log (1 - xo ^ 2)) (2 * xe - Real.log (1 - xo ^ 2))
  have := Real.add_one_le_exp xe
  --> this : xe + 1 ≤ Real.exp xe
  refine ⟨within_of_le (hi := xe + xo) hM one_pos (by linarith) ?_ ?_,
    within_of_le (hi := xe) hM (by linarith) (by linarith) (by linarith) (by simp),
    within_of_le (hi := xe + xe) hM (by nlinarith) (by nlinarith) ?_ (by linarith)⟩
  --> ⊢ u + 1 * w ≤ Real.exp (xe + xo)
  · linarith [Real.add_one_le_exp (xe + xo)]
  --> ⊢ xe + xo ≤ Real.log 1 + (xe - Real.log (1 - xo))
  · linarith [Real.log_le_sub_one_of_pos (sub_pos.2 hx), Real.log_one]
  --> ⊢ (u + 1 * w) * (u + -1 * w) ≤ Real.exp (xe + xe)
  · rw [Real.exp_add]; /-> ⊢ (u + 1 * w) * (u + -1 * w) ≤ Real.exp xe * Real.exp xe -/ nlinarith

theorem exists_root {x : ℝ} (hx : 0 ≤ x) (hn : 0 < n) : ∃ y, 0 ≤ y ∧ y ^ n = x :=
  ⟨_, Real.rpow_nonneg hx _, Real.rpow_inv_natCast_pow hx hn.ne'⟩

theorem gap_pair (hM : M.IsSymm) (hN : N.IsSymm) (hL : Even L) (h0 : 0 < L) (hth : 0 ≤ th)
    (hv : th * mom M v 0 < mom M v 1) (hw : th * mom N w 0 < mom N w 1)
    (h : trace (M ^ L) + trace (N ^ L) ≤ nrm M ^ L + nrm N ^ L + th ^ L) :
    Gap M L th ∧ Gap N L th ∧ ∀ n, L ≤ n → trace (M ^ n) + trace (N ^ n) ≤ nrm M ^ n + nrm N ^ n + th ^ n := by
  have lM := nrm_pow_le_trace hM hL h0
  --> lM : nrm M ^ L ≤ (M ^ L).trace
  have lN := nrm_pow_le_trace hN hL h0
  --> lN : nrm N ^ L ≤ (N ^ L).trace
  refine ⟨gap_of_trace hM hL h0 hth hv (by linarith), gap_of_trace hN hL h0 hth hw (by linarith), fun n hn => ?_⟩
  --> n : ℕ;  hn : L ≤ n
  obtain ⟨x, x0, ex⟩ := exists_root (sub_nonneg.2 lM) h0
  --> x : ℝ;  x0 : 0 ≤ x;  ex : x ^ L = (M ^ L).trace - nrm M ^ L
  obtain ⟨y, y0, ey⟩ := exists_root (sub_nonneg.2 lN) h0
  --> y : ℝ;  y0 : 0 ≤ y;  ey : y ^ L = (N ^ L).trace - nrm N ^ L
  have hx : x ≤ th := le_of_pow_le_pow_left₀ h0.ne' hth (by linarith)
  have hy : y ≤ th := le_of_pow_le_pow_left₀ h0.ne' hth (by linarith)
  have := (gap_of_trace (v := v) hM hL h0 x0 (by nlinarith [mom_zero_nonneg M v]) (by linarith)).trace_le n hn
  --> this : (M ^ n).trace ≤ nrm M ^ n + x ^ n
  have := (gap_of_trace (v := w) hN hL h0 y0 (by nlinarith [mom_zero_nonneg N w]) (by linarith)).trace_le n hn
  --> this : (N ^ n).trace ≤ nrm N ^ n + y ^ n
  obtain ⟨k, rfl⟩ := Nat.exists_eq_add_of_le hn
  --> k : ℕ;  hn : L ≤ L + k;  this✝ : (M ^ (L + k)).trace ≤ nrm M ^ (L + k) + x ^ (L + k)
  --> this : (N ^ (L + k)).trace ≤ nrm N ^ (L + k) + y ^ (L + k)
  --> ⊢ (M ^ (L + k)).trace + (N ^ (L + k)).trace ≤ nrm M ^ (L + k) + nrm N ^ (L + k) + th ^ (L + k)
  have : x ^ (L + k) + y ^ (L + k) ≤ th ^ (L + k) := by
    grw [pow_add th, ← (by linarith : x ^ L + y ^ L ≤ th ^ L), add_mul, pow_add, pow_add]; /-> ⊢ x ^ L * x ^ k + y ^ L * y ^ k ≤ x ^ L * th ^ k + y ^ L * th ^ k -/ gcongr
  linarith

/-- The moments `m` are within `A` of a geometric sequence with ratio `exp k`. -/
def Nearly (m : ℕ → ℝ) (k θ A : ℝ) : Prop := 0 < m 0 ∧ 0 < m 1 ∧ 0 < m 2 ∧ k - A ≤ (m 1).log - (m 0).log ∧
  (m 2).log - (1 + θ) * (m 1).log + θ * (m 0).log ≤ (1 - θ) * k + (1 + θ) * A

theorem Nearly.le_quot {m : ℕ → ℝ} {k A : ℝ} (h : Nearly m k θ A) : Real.exp (k - A) ≤ m 1 / m 0 := by
  grw [h.2.2.2.1, Real.exp_sub, Real.exp_log h.1, Real.exp_log h.2.1]

theorem exp_add_exp_le {x y R S : ℝ} (hx : x ≤ R) (hy : y ≤ R) (h : x + y ≤ R + S) :
    x.exp + y.exp ≤ R.exp + S.exp := by
  rw [← Real.exp_le_exp] at hx hy h
  --> hx : Real.exp x ≤ Real.exp R;  hy : Real.exp y ≤ Real.exp R;  h : Real.exp (x + y) ≤ Real.exp (R + S)
  rw [Real.exp_add, Real.exp_add] at h
  --> h : Real.exp x * Real.exp y ≤ Real.exp R * Real.exp S
  exact le_of_mul_le_mul_left (by nlinarith) R.exp_pos

theorem step_pair {k A A2 W F : ℝ} (hM : M.IsSymm) (hN : N.IsSymm) (nM : Nearly (mom M v) k θ A)
    (nN : Nearly (mom N w) k θ A) (n2 : Nearly (mom M v * mom N w) (2 * k) θ A2) (hL : Even L) (hL0 : 0 < L)
    (h0 : 0 ≤ ρ) (hθ : ρ ≤ θ) (h1 : θ < 1) (hF : F = (1 + θ) / (1 - θ))
    (h : trace (M ^ L) + trace (N ^ L) ≤ W * Real.exp (L * k))
    (hW : W ≤ 2 * Real.exp (-(L * A2 / 2)) + (ρ / Real.exp A) ^ L) :
    Gap M L (ρ * Real.exp (k - A)) ∧ ∀ n, L ≤ n → trace (M ^ n) + trace (N ^ n) ≤
      (Real.exp (n * F * A) + Real.exp (n * F * (A2 - A)) + (ρ / Real.exp A) ^ n) * Real.exp (n * k) := by
  have r1 := hθ.trans_lt h1
  --> r1 : ρ < 1
  have e (n : ℕ) : (ρ / Real.exp A) ^ n * Real.exp (n * k) = (ρ * Real.exp (k - A)) ^ n := by
    rw [Real.exp_nat_mul, Real.exp_sub]; /-> ⊢ (ρ / Real.exp A) ^ n * Real.exp k ^ n = (ρ * (Real.exp k / Real.exp A)) ^ n -/ ring
  have hp := Real.exp_pos (k - A)
  --> hp : 0 < Real.exp (k - A)
  have := nrm_nonneg M
  --> this : 0 ≤ nrm M
  have := nrm_nonneg N
  --> this : 0 ≤ nrm N
  obtain ⟨gM, gN, hn⟩ := gap_pair hM hN hL hL0 (by positivity) (lt_mom_of_le_div r1 hp nM.le_quot)
      (lt_mom_of_le_div r1 hp nN.le_quot) <| by
    --> ⊢ (M ^ L).trace + (N ^ L).trace ≤ nrm M ^ L + nrm N ^ L + (ρ * Real.exp (k - A)) ^ L
    grw [h, hW, add_mul, e, add_le_add_iff_right, mul_assoc, ← Real.exp_add]
    --> ⊢ 2 * Real.exp (-(↑L * A2 / 2) + ↑L * k) ≤ nrm M ^ L + nrm N ^ L
    have q := n2.le_quot.trans ((mul_div_mul_comm ..).trans_le
      (mul_le_mul (quot_le_nrm M v) (quot_le_nrm N w) (hp.le.trans nN.le_quot) (nrm_nonneg M)))
    --> q : Real.exp (2 * k - A2) ≤ nrm M * nrm N
    have : Real.exp (-(L * A2 / 2) + L * k) ^ 2 ≤ nrm M ^ L * nrm N ^ L := by
      grw [← mul_pow, ← q, ← Real.exp_nat_mul, ← Real.exp_nat_mul, Real.exp_le_exp]; push_cast; /-> ⊢ 2 * (-(↑L * A2 / 2) + ↑L * k) ≤ ↑L * (2 * k - A2) -/ linarith
    exact le_of_sq_le_sq (by linarith [sq_nonneg (nrm M ^ L - nrm N ^ L)]) (by positivity)
  --> gM : Gap M L (ρ * Real.exp (k - A));  gN : Gap N L (ρ * Real.exp (k - A))
  --> hn : ∀ (n : ℕ), L ≤ n → (M ^ n).trace + (N ^ n).trace ≤ nrm M ^ n + nrm N ^ n + (ρ * Real.exp (k - A)) ^ n
  refine ⟨gM, fun n hLn => ?_⟩
  --> n : ℕ;  hLn : L ≤ n
  obtain ⟨_, _, pM, lM, -⟩ := ((gM.rel h0 r1 hp.le nM.le_quot).1.mono nM.2.1 hθ h1).log_bounds nM.2.1
  --> left✝¹ : 0 < mom M v 0;  left✝ : 0 < mom M v 2;  pM : 0 < nrm M
  --> lM : (1 - θ) * Real.log (nrm M) ≤ Real.log (mom M v 2) - (1 + θ) * Real.log (mom M v 1) + θ * Real.log (mom M v 0)
  obtain ⟨_, _, pN, lN, -⟩ := ((gN.rel h0 r1 hp.le nN.le_quot).1.mono nN.2.1 hθ h1).log_bounds nN.2.1
  --> left✝¹ : 0 < mom N w 0;  left✝ : 0 < mom N w 2;  pN : 0 < nrm N
  --> lN : (1 - θ) * Real.log (nrm N) ≤ Real.log (mom N w 2) - (1 + θ) * Real.log (mom N w 1) + θ * Real.log (mom N w 0)
  obtain ⟨-, _, -, -, tM⟩ := nM
  --> left✝ : 0 < mom M v 1
  --> tM : Real.log (mom M v 2) - (1 + θ) * Real.log (mom M v 1) + θ * Real.log (mom M v 0) ≤ (1 - θ) * k + (1 + θ) * A
  obtain ⟨-, _, -, -, tN⟩ := nN
  --> left✝ : 0 < mom N w 1
  --> tN : Real.log (mom N w 2) - (1 + θ) * Real.log (mom N w 1) + θ * Real.log (mom N w 0) ≤ (1 - θ) * k + (1 + θ) * A
  have t2 := n2.2.2.2.2
  --> t2 : Real.log ((mom M v * mom N w) 2) - (1 + θ) * Real.log ((mom M v * mom N w) 1) + θ * Real.log ((mom M v * mom N w) 0) ≤ (1 - θ) * (2 * k) + (1 + θ) * A2
  simp (disch := positivity) only [Pi.mul_apply, Real.log_mul] at t2
  --> t2 : Real.log (mom M v 2) + Real.log (mom N w 2) - (1 + θ) * (Real.log (mom M v 1) + Real.log (mom N w 1)) + θ * (Real.log (mom M v 0) + Real.log (mom N w 0)) ≤ (1 - θ) * (2 * k) + (1 + θ) * A2
  grw [hn n hLn, add_mul, e, add_le_add_iff_right, add_mul, ← Real.exp_log pM, ← Real.exp_log pN]
  --> ⊢ Real.exp (Real.log (nrm M)) ^ n + Real.exp (Real.log (nrm N)) ^ n ≤ Real.exp (↑n * F * A) * Real.exp (↑n * k) + Real.exp (↑n * F * (A2 - A)) * Real.exp (↑n * k)
  simp only [← Real.exp_add, ← Real.exp_nat_mul, mul_assoc, ← mul_add, hF]
  --> ⊢ Real.exp (↑n * Real.log (nrm M)) + Real.exp (↑n * Real.log (nrm N)) ≤ Real.exp (↑n * ((1 + θ) / (1 - θ) * A + k)) + Real.exp (↑n * ((1 + θ) / (1 - θ) * (A2 - A) + k))
  have := sub_pos.2 h1
  --> this : 0 < 1 - θ
  have : 0 < n := by omega
  apply exp_add_exp_le <;> field_simp <;> linarith

end Parity

section Bootstrap
variable {σ χ : Type*} [Fintype σ] [DecidableEq σ] [Fintype χ] [DecidableEq χ]
variable (a : Ten σ σ σ) (B : σ → Matrix χ χ ℝ) (c : χ → ℝ) (ps : σ → ℕ) (pc : χ → ℕ)

/-- `a` and `B` conserve the parities `ps` and `pc` of their legs. -/
structure Graded : Prop where
  ten : ∀ u d, HasPar ps ps (ps u + ps d) (hmat a u d)
  mps : ∀ s, HasPar pc pc (ps s) (B s)

/-- Everything that is known at level 1. -/
structure Level1 (θ : ℝ) (xe xo : ℕ → ℝ) : Prop extends Cert a B c, Graded a B ps pc, RelGaps a B c θ where
  exc0 : ∀ L, 4 ≤ L → Even L → PExc (parProd pc pc) (E0 B) L (xe L) (xo L)
  exc1 : ∀ L, 4 ≤ L → Even L → PExc (parProd (parProd pc ps) pc) (E1 a B) L (xe L) (xo L)
  exc2 : ∀ L, 4 ≤ L → Even L → PExc (parProd (parProd pc ps) (parProd pc ps)) (E2 a B) L (xe L) (xo L)

def parZ (k : ℕ) (t : ℝ) (m n : ℕ) : ℝ := parTr k (parSum ps m) (ringT (twist t ps) a m) n

def gauged (m n : ℕ) : ℝ := parZ a ps 0 1 m n + parZ a ps 0 (-1) m n

variable {a B c ps pc} {θ θ₁ ρ s t e A A2 W F : ℝ} {xe xo : ℕ → ℝ} {m n L : ℕ}

theorem Gap1.level1 (g : Gap1 a B c θ ρ) (h : Cert a B c) : Level1 a B c 0 0 θ (ρ ^ ·) 0 :=
  ⟨h, ⟨fun _ _ _ _ _ => rfl, fun _ _ _ _ => rfl⟩, g.toRelGaps,
    fun L h4 hL => (g.exc0 L h4).pexc h.isSymm0 hL (by omega) fun _ => rfl,
    fun L h4 hL => (g.exc1 L h4).pexc h.isSymm1 hL (by omega) fun _ => rfl,
    fun L h4 hL => (g.exc2 L h4).pexc h.isSymm2 hL (by omega) fun _ => rfl⟩

theorem Z2T_twist (hs : s ^ 2 = 1) (t : ℝ) (m n : ℕ) :
    Z2T (twist t ps) (twist s ps) a m n = parZ a ps 0 t m n + s * parZ a ps 1 t m n := by
  rw [Z2T, onsite_twist, trace_twist hs]; /-> ⊢ parTr 0 (parSum ps m) (ringT (twist t ps) a m) n + s * parTr 1 (parSum ps m) (ringT (twist t ps) a m) n = … -/ rfl

theorem gauged_comm (ha : D4 a) (ps : σ → ℕ) (m n : ℕ) : gauged a ps m n = gauged a ps n m ∧
    parZ a ps 1 1 m n + parZ a ps 1 (-1) m n = gauged a ps n m - 2 * parZ a ps 0 (-1) n m := by
  have h (s t : ℝ) (hs : s ^ 2 = 1 := by simp) (ht : t ^ 2 = 1 := by simp) :
      parZ a ps 0 t m n + s * parZ a ps 1 t m n = parZ a ps 0 s n m + t * parZ a ps 1 s n m := by
    rw [← Z2T_twist hs, ← Z2T_twist ht, Z2T_flip, ha.diagFlip_eq]
  unfold gauged
  --> ⊢ parZ a ps 0 1 m n + parZ a ps 0 (-1) m n = parZ a ps 0 1 n m + parZ a ps 0 (-1) n m ∧ … = parZ a ps 0 1 n m + parZ a ps 0 (-1) n m - 2 * parZ a ps 0 (-1) n m
  constructor <;> linarith [h 1 1, h 1 (-1), h (-1) 1, h (-1) (-1)]

theorem Graded.grow (g : Graded a B ps pc) (d : σ) : HasPar (parProd pc ps) (parProd pc ps) (ps d) (grow a B d) :=
  hasPar_emat g.mps (g.ten · d)

theorem Graded.vmat (g : Graded a B ps pc) (c : χ → ℝ) : HasPar (parProd pc ps) pc 0 (Vmat B c) := fun i j h => by
  --> ⊢ (0 + parProd pc ps i + pc j) % 2 = 0
  have := g.mps _ _ _ (right_ne_zero_of_mul h)
  --> this : (ps i.2 + pc i.1 + pc j) % 2 = 0
  simp only [parProd]; /-> ⊢ (0 + (pc i.1 + ps i.2) + pc j) % 2 = 0 -/ omega

theorem HasPar.flat {p : σ → ℕ} {q : χ → ℕ} {X : Matrix σ χ ℝ} (h : HasPar p q 0 X) (i : σ × χ) (hi : flat X i ≠ 0) :
    parProd p q i % 2 = 0 := by simpa [parProd] using h _ _ hi

theorem Graded.par0 (g : Graded a B ps pc) (h : Cert a B c) : Par (parProd pc pc) (E0 B) (trial0 c) :=
  ⟨h.isSymm0, hasPar_emat g.mps g.mps, ((hasPar_diagonal pc c).mul (hasPar_diagonal pc c)).flat⟩

theorem Graded.par1 (g : Graded a B ps pc) (h : Cert a B c) : Par (parProd (parProd pc ps) pc) (E1 a B) (trial1 B c) :=
  ⟨h.isSymm1, hasPar_emat g.grow g.mps, ((g.vmat c).mul (hasPar_diagonal pc c)).flat⟩

theorem Graded.par2 (g : Graded a B ps pc) (h : Cert a B c) :
    Par (parProd (parProd pc ps) (parProd pc ps)) (E2 a B) (trial2 B c) :=
  ⟨h.isSymm2, hasPar_emat g.grow g.grow, ((g.vmat c).mul (g.vmat c).transpose).flat⟩

theorem Graded.ring (g : Graded a B ps pc) (ha : D4 a) (t : ℝ) (m : ℕ) :
    Par (parSum ps m) (ringT (twist t ps) a m) (mpsT (twist t pc) B m) :=
  ⟨ringT_isSymm _ ha.mirror.ud m,
    fun u d h => by simpa [parSum, sum_add_distrib] using (hasPar_oprod fun i => g.ten (u i) (d i)).trace h,
    fun s => (hasPar_oprod fun i => g.mps (s i)).trace⟩

/-- How the bootstrap starts. -/
theorem Graded.gauged_le (g : Graded a B ps pc) (ha : D4 a) (hn : Even n) (h0 : 0 < n) :
    gauged a ps m n ≤ Z2 a m n + Z2T (twist (-1) ps) 1 a m n := by
  have h (t) : parZ a ps 0 t m n ≤ Z2T (twist t ps) 1 a m n := by
    rw [← twist_one ps, Z2T_twist (by simp)]
    --> ⊢ parZ a ps 0 t m n ≤ parZ a ps 0 t m n + 1 * parZ a ps 1 t m n
    simpa using! (g.ring ha t m).mat.parTr_nonneg (g.ring ha t m).symm hn h0 1
  grw [gauged, h, h, twist_one, Z2T_one]

theorem Cert.nearly {M : ℕ → ℝ} {N lo η : ℝ} (h : Cert a B c) (g : RelGaps a B c θ₁) (hθ : θ₁ ≤ θ) (h1 : θ < 1)
    (he : (gam0 B c + gam2 a B c) / (1 - θ₁) ≤ e) (hN : 0 ≤ N) (w0 : Within (M 0) (nrm (E0 B)) N lo η)
    (w1 : Within (M 1) (nrm (E1 a B)) N lo η) (w2 : Within (M 2) (nrm (E2 a B)) N lo η) :
    Nearly M (N * (kappa a B c).log) θ (N * e + η) := by
  have g0 := h.gam0_nonneg
  --> g0 : 0 ≤ gam0 B c
  have g2 := h.gam2_nonneg
  --> g2 : 0 ≤ gam2 a B c
  have t0 := g.gap0.nonneg.trans hθ
  --> t0 : 0 ≤ θ
  have t1 := sub_pos.2 g.gap0.lt_one
  --> t1 : 0 < 1 - θ₁
  have e0 : 0 ≤ e := le_trans (by positivity) he
  have hr := (h.rayleigh g.gap0).2.2
  --> hr : Real.log (kappa a B c) - gam0 B c / (1 - θ₁) ≤ Real.log (nrm (E1 a B)) - Real.log (nrm (E0 B))
  have ht := (h.temple g hθ).2
  --> ht : Real.log (nrm (E2 a B)) - (1 + θ) * Real.log (nrm (E1 a B)) + θ * Real.log (nrm (E0 B)) ≤ (1 - θ) * Real.log (kappa a B c) + (gam2 a B c + (θ₁ + θ - 1) * gam0 B c) / (1 - θ₁)
  grw [le_add_of_nonneg_right (a := gam0 B c) g2, he] at hr
  --> hr : Real.log (kappa a B c) - e ≤ Real.log (nrm (E1 a B)) - Real.log (nrm (E0 B))
  grw [(by linarith : θ₁ + θ - 1 ≤ 1), one_mul, add_comm (gam2 ..), he] at ht
  --> ht : … ≤ (1 - θ) * Real.log (kappa a B c) + e
  refine ⟨w0.1, w1.1, w2.1, by linarith [w0.2.2, w1.2.1, mul_le_mul_of_nonneg_left hr hN], ?_⟩
  --> ⊢ Real.log (M 2) - (1 + θ) * Real.log (M 1) + θ * Real.log (M 0) ≤ (1 - θ) * (N * Real.log (kappa a B c)) + (1 + θ) * (N * e + η)
  grw [w0.2.2, w2.2.2, ← w1.2.1]
  --> ⊢ N * Real.log (nrm (E2 a B)) + lo + η - (1 + θ) * (N * Real.log (nrm (E1 a B)) + lo) + θ * (N * Real.log (nrm (E0 B)) + lo + η) ≤ …
  linarith [mul_le_mul_of_nonneg_left ht hN, (by positivity : 0 ≤ θ * N * e)]

theorem Level1.moments (H : Level1 a B c ps pc θ₁ xe xo) (hθ : θ₁ ≤ θ) (h1 : θ < 1)
    (he : (gam0 B c + gam2 a B c) / (1 - θ₁) ≤ e) (h4 : 4 ≤ m) (hm : Even m) (hx : xo m < 1) :
    letI M (t) := mom (ringT (twist t ps) a m) (mpsT (twist t pc) B m)
    Nearly (M 1) (m * (kappa a B c).log) θ (m * e + (xe m - (1 - xo m).log)) ∧
    Nearly (M (-1)) (m * (kappa a B c).log) θ (m * e + (xe m - (1 - xo m).log)) ∧
    Nearly (M 1 * M (-1)) (2 * (m * (kappa a B c).log)) θ (2 * m * e + (2 * xe m - (1 - xo m ^ 2).log)) := by
  obtain ⟨p0, p1, -⟩ := H.rayleigh H.gap0
  --> p0 : 0 < nrm (E0 B);  p1 : 0 < nrm (E1 a B)
  have w0 := (H.exc0 m h4 hm).within (H.par0 H.toCert) hm (by omega) p0 hx
  have w1 := (H.exc1 m h4 hm).within (H.par1 H.toCert) hm (by omega) p1 hx
  have w2 := (H.exc2 m h4 hm).within (H.par2 H.toCert) hm (by omega) (H.temple H.toRelGaps hθ).1 hx
  simp only [← twist_kronecker, ← (mom_ringT H.d4 _ _ B m).2.1, ← (mom_ringT H.d4 _ _ B m).2.2, Nat.cast_mul] at w0 w1 w2
  rw [← (mom_ringT H.d4 (twist 1 ps) _ B m).1, ← (mom_ringT H.d4 (twist (-1) ps) _ B m).1] at w0
  rw [← mul_assoc]
  --> ⊢ … ∧ … ∧ Nearly … (2 * ↑m * Real.log (kappa a B c)) θ …
  exact ⟨H.nearly H.toRelGaps hθ h1 he (by positivity) w0.1 w1.1 w2.1,
    H.nearly H.toRelGaps hθ h1 he (by positivity) w0.2.1 w1.2.1 w2.2.1,
    H.nearly H.toRelGaps hθ h1 he (by positivity) w0.2.2 w1.2.2 w2.2.2⟩

/-- One step of the bootstrap, from `L × m` to `m × n`. -/
theorem Level1.step (H : Level1 a B c ps pc θ₁ xe xo) (he : (gam0 B c + gam2 a B c) / (1 - θ₁) ≤ e)
    (hL : Even L) (hL0 : 0 < L) (h4 : 4 ≤ m) (hm : Even m) (hx : xo m < 1)
    (hA : A = m * e + (xe m - (1 - xo m).log)) (hA2 : A2 = 2 * m * e + (2 * xe m - (1 - xo m ^ 2).log))
    (h0 : 0 ≤ ρ) (h1 : ρ < 1) (hF : F = (1 + max θ₁ ρ) / (1 - max θ₁ ρ))
    (h : gauged a ps L m ≤ W * Real.exp (L * m * (kappa a B c).log))
    (hW : W ≤ 2 * Real.exp (-(L * A2 / 2)) + (ρ / Real.exp A) ^ L) :
    Gap (parProj 0 (parSum ps m) * ringT (twist 1 ps) a m) L (ρ * Real.exp (m * (kappa a B c).log - A)) ∧
    ∀ n, L ≤ n → gauged a ps m n ≤ (Real.exp (n * F * A) + Real.exp (n * F * (A2 - A)) + (ρ / Real.exp A) ^ n) *
      Real.exp (m * n * (kappa a B c).log) := by
  have t1 := max_lt H.gap0.lt_one h1
  --> t1 : max θ₁ ρ < 1
  have hn := H.moments (le_max_left θ₁ ρ) t1 he h4 hm hx
  have r (t) := H.ring H.d4 t m
  --> r : ∀ (t : ℝ), Par (parSum ps m) (ringT (twist t ps) a m) (mpsT (twist t pc) B m)
  have e (n) (hn : 0 < n) : gauged a ps m n = _ :=
    congrArg₂ HAdd.hAdd ((r 1).mat.parTr_eq hn 0) ((r (-1)).mat.parTr_eq hn 0)
  --> he : (gam0 B c + gam2 a B c) / (1 - θ₁) ≤ e✝;  hA : A = ↑m * e✝ + (xe m - Real.log (1 - xo m))
  --> hA2 : A2 = 2 * ↑m * e✝ + (2 * xe m - Real.log (1 - xo m ^ 2))
  --> e : ∀ (n : ℕ), 0 < n → gauged a ps m n = ((parProj 0 (parSum ps m) * ringT (twist 1 ps) a m) ^ n).trace + ((parProj 0 (parSum ps m) * ringT (twist (-1) ps) a m) ^ n).trace
  beta_reduce at hn
  rw [← (r 1).mom_eq, ← (r (-1)).mom_eq, ← hA, ← hA2] at hn
  rw [(gauged_comm H.d4 ..).1, e L hL0, mul_assoc] at h
  --> h : ((parProj 0 (parSum ps m) * ringT (twist 1 ps) a m) ^ L).trace + ((parProj 0 (parSum ps m) * ringT (twist (-1) ps) a m) ^ L).trace ≤ W * Real.exp (↑L * (↑m * Real.log (kappa a B c)))
  refine (step_pair ((r _).isSymm 0) ((r _).isSymm 0) hn.1 hn.2.1 hn.2.2 hL hL0 h0 (le_max_right ..) t1 hF h hW).imp_right
    fun h n hn => ?_
  --> h : ∀ (n : ℕ), L ≤ n → (… ^ n).trace + (… ^ n).trace ≤ (Real.exp (↑n * F * A) + Real.exp (↑n * F * (A2 - A)) + (ρ / Real.exp A) ^ n) * Real.exp (↑n * (↑m * Real.log (kappa a B c)))
  --> n : ℕ;  hn : L ≤ n
  rw [e n (by omega), mul_comm (m : ℝ), mul_assoc (n : ℝ) m]
  --> ⊢ ((parProj 0 (parSum ps m) * ringT (twist 1 ps) a m) ^ n).trace + ((parProj 0 (parSum ps m) * ringT (twist (-1) ps) a m) ^ n).trace ≤ … * Real.exp (↑n * (↑m * Real.log (kappa a B c)))
  exact h n hn

/-- The end of the bootstrap. -/
theorem Level1.finish {ρo : ℝ} (H : Level1 a B c ps pc θ₁ xe xo) (he : (gam0 B c + gam2 a B c) / (1 - θ₁) ≤ e)
    (hL4 : 4 ≤ L) (hL : Even L) (hxL : xo L < 1) (h4 : 4 ≤ m) (hm : Even m) (hx : xo m < 1)
    (hA : A = m * e + (xe m - (1 - xo m).log)) (hA2 : A2 = L * e + (xe L - (1 - xo L).log))
    (h0 : 0 ≤ ρ) (h1 : ρ < 1) (r0 : 0 ≤ ρo) (r1 : ρo ≤ 1)
    (h : gauged a ps L m ≤ W * Real.exp (L * m * (kappa a B c).log))
    (hW : W ≤ 2 * Real.exp (-(m * A2)) + (ρo / Real.exp A) ^ L)
    (g : Gap (parProj 0 (parSum ps m) * ringT (twist 1 ps) a m) L (ρ * Real.exp (m * (kappa a B c).log - A)))
    (hLn : L ≤ n) (hn : Even n) :
    RelGap (ringOp a m) (Ice.mps B m) (max θ₁ ρ) ∧ Excess (ringOp a m) n (ρ ^ n + ρo ^ n) := by
  have r := H.ring H.d4
  --> r : ∀ (t : ℝ) (m : ℕ), Par (parSum ps m) (ringT (twist t ps) a m) (mpsT (twist t pc) B m)
  have q1 := hA ▸ (H.moments le_rfl H.gap0.lt_one he h4 hm hx).1
  --> q1 : Nearly ((fun t => mom (ringT (twist t ps) a m) (mpsT (twist t pc) B m)) 1) (↑m * Real.log (kappa a B c)) θ₁ A
  have q2 := hA2 ▸ (H.moments le_rfl H.gap0.lt_one he hL4 hL hxL).2.1.le_quot
  --> q2 : Real.exp (↑L * Real.log (kappa a B c) - A2) ≤ (fun t => mom (ringT (twist t ps) a L) (mpsT (twist t pc) B L)) (-1) 1 / (fun t => mom (ringT (twist t ps) a L) (mpsT (twist t pc) B L)) (-1) 0
  beta_reduce at q1 q2
  --> q1 : Nearly (mom (ringT (twist 1 ps) a m) (mpsT (twist 1 pc) B m)) (↑m * Real.log (kappa a B c)) θ₁ A
  --> q2 : … ≤ mom (ringT (twist (-1) ps) a L) (mpsT (twist (-1) pc) B L) 1 / mom (ringT (twist (-1) ps) a L) (mpsT (twist (-1) pc) B L) 0
  obtain ⟨g, x⟩ := (r 1 m).relGap hL (by omega) g (by
    --> ⊢ parTr 1 (parSum ps m) (ringT (twist 1 ps) a m) L ≤ (ρo * Real.exp (↑m * Real.log (kappa a B c) - A)) ^ L
    have p1 : 0 ≤ parZ a ps 1 (-1) m L := (r _ m).mat.parTr_nonneg (r _ m).symm hL (by omega) 1
    have p2 : Real.exp (-(m * A2)) * Real.exp (L * m * (kappa a B c).log) ≤ parZ a ps 0 (-1) L m := by
      grw [← (r _ L).mom_eq, quot_le_nrm] at q2
      --> q2 : Real.exp (↑L * Real.log (kappa a B c) - A2) ≤ nrm (parProj 0 (parSum ps L) * ringT (twist (-1) ps) a L)
      grw [parZ, (r _ L).mat.parTr_eq (by omega), ← nrm_pow_le_trace ((r _ L).isSymm 0) hm (by omega), ← q2,
        ← Real.exp_add, ← Real.exp_nat_mul, Real.exp_le_exp]
      --> ⊢ -(↑m * A2) + ↑L * ↑m * Real.log (kappa a B c) ≤ ↑m * (↑L * Real.log (kappa a B c) - A2)
      linarith
    have p3 : (ρo * Real.exp (m * (kappa a B c).log - A)) ^ L =
        (ρo / Real.exp A) ^ L * Real.exp (L * m * (kappa a B c).log) := by
      rw [mul_assoc, Real.exp_nat_mul, Real.exp_sub]; /-> ⊢ (ρo * (Real.exp (↑m * Real.log (kappa a B c)) / Real.exp A)) ^ L = (ρo / Real.exp A) ^ L * Real.exp (↑m * Real.log (kappa a B c)) ^ L -/ ring
    grw [hW] at h
    --> h : gauged a ps L m ≤ (2 * Real.exp (-(↑m * A2)) + (ρo / Real.exp A) ^ L) * …
    rw [p3, ← parZ]
    --> ⊢ parZ a ps 1 1 m L ≤ (ρo / Real.exp A) ^ L * Real.exp (↑L * ↑m * Real.log (kappa a B c))
    linarith [(gauged_comm H.d4 ps m L).2]) h0 h1 r0 r1 (Real.exp_nonneg _) q1.le_quot
  --> g : RelGap (ringT (twist 1 ps) a m) (mpsT (twist 1 pc) B m) ρ
  --> x : ∀ (n : ℕ), L ≤ n → Even n → PExc (parSum ps m) (ringT (twist 1 ps) a m) n (ρ ^ n) (ρo ^ n)
  obtain ⟨-, x1, x2⟩ := x n hLn hn
  --> x1 : parTr 0 (parSum ps m) (ringT (twist 1 ps) a m) n ≤ (1 + ρ ^ n) * nrm (ringT (twist 1 ps) a m) ^ n
  --> x2 : parTr 1 (parSum ps m) (ringT (twist 1 ps) a m) n ≤ ρo ^ n * nrm (ringT (twist 1 ps) a m) ^ n
  simp only [twist_one] at g x1 x2 q1
  --> g : RelGap (ringT 1 a m) (mpsT 1 B m) ρ
  --> x1 : parTr 0 (parSum ps m) (ringT 1 a m) n ≤ (1 + ρ ^ n) * nrm (ringT 1 a m) ^ n
  --> x2 : parTr 1 (parSum ps m) (ringT 1 a m) n ≤ ρo ^ n * nrm (ringT 1 a m) ^ n
  --> q1 : Nearly (mom (ringT 1 a m) (mpsT 1 B m)) (↑m * Real.log (kappa a B c)) θ₁ A
  refine ⟨g.mono q1.2.1 (le_max_right ..) (max_lt H.gap0.lt_one h1), ?_⟩
  --> ⊢ Excess (ringOp a m) n (ρ ^ n + ρo ^ n)
  rw [Excess, trace_eq_parTr (parSum ps m)]
  --> ⊢ parTr 0 (parSum ps m) (ringOp a m) n + parTr 1 (parSum ps m) (ringOp a m) n ≤ (1 + (ρ ^ n + ρo ^ n)) * nrm (ringOp a m) ^ n
  linarith

end Bootstrap

end Ice
end

section -- Ice.Skew
/-! The Z3-gauged model on a skew torus, as a sum over quasi-periodic spins on ℤ³ (owner: helper5). -/
noncomputable section
namespace Ice.Gauge
open Matrix Finset Function

abbrev F3 := ZMod 3

/-- The weight of a bond whose spins differ by `d`. -/
def kk (d : F3) : ℝ := if d = 0 then 1 else -1 / 2

theorem kk_aff (ε : F3ˣ) (h x y : F3) : kk (ε * x + h - (ε * y + h)) = kk (x - y) := by
  simp [kk, ← mul_sub]

theorem unit_sq : ∀ ε : F3ˣ, (ε : F3) * ε = 1 := by decide

theorem unit_zpow (ε : F3ˣ) (n : ℤ) : ε ^ n = if Even n then 1 else ε := by
  have : ε ^ (2 : ℤ) = 1 := by revert ε; /-> ⊢ ∀ (ε : F3ˣ), ε ^ 2 = 1 -/ decide
  obtain ⟨k, rfl | rfl⟩ := n.even_or_odd' <;> simp only [_root_.zpow_add, _root_.zpow_mul, this] <;> simp

section Periodic
variable {α : Type*} {f : ℤ → α} {n : ℕ}

theorem periodic_emod {n : ℤ} (h : Periodic f n) (t : ℤ) : f (t % n) = f t := by
  rw [Int.emod_def, mul_comm]; /-> ⊢ f (t - t / n * n) = f t -/ exact h.sub_int_mul_eq _

theorem exists_divmod (hn : 0 < n) (t : ℤ) : ∃ (k : ℤ) (i : Fin n), t = k * n + i :=
  have : NeZero n := ⟨hn.ne'⟩
  ⟨_, _, ((Int.divModEquiv n).symm_apply_apply t).symm⟩

theorem periodic_forall {P : ℤ → Prop} (hn : 0 < n) (h : ∀ t, P (t + n) ↔ P t) (h0 : ∀ i : Fin n, P i) (t : ℤ) :
    P t := by
  obtain ⟨k, i, rfl⟩ := exists_divmod hn t
  --> k : ℤ;  i : Fin n  ⊢ P (k * ↑n + ↑↑i)
  rw [add_comm]
  --> ⊢ P (↑↑i + k * ↑n)
  exact (Periodic.int_mul (f := P) (fun t => propext (h t)) k i).mpr (h0 i)

theorem exists_ext (hn : 0 < n) (γ : Equiv.Perm α) (x : Fin n → α) :
    ∃ f : ℤ → α, (∀ t, γ (f (t + n)) = f t) ∧ ∀ i : Fin n, f i = x i := by
  have : NeZero n := ⟨hn.ne'⟩
  have e (k : ℤ) (i : Fin n) : Int.divModEquiv n (k * n + i) = (k, i) := (Int.divModEquiv n).apply_symm_apply (k, i)
  refine ⟨fun t => (γ⁻¹ ^ (Int.divModEquiv n t).1) (x (Int.divModEquiv n t).2), fun t => ?_, fun i => ?_⟩
  --> t : ℤ
  --> ⊢ γ ((fun t => (γ⁻¹ ^ ((Int.divModEquiv n) t).1) (x ((Int.divModEquiv n) t).2)) (t + ↑n)) = (fun t => (γ⁻¹ ^ ((Int.divModEquiv n) t).1) (x ((Int.divModEquiv n) t).2)) t
  · obtain ⟨k, i, rfl⟩ := exists_divmod hn t
    --> k : ℤ;  i : Fin n  ⊢ γ (… (k * ↑n + ↑↑i + ↑n)) = … (k * ↑n + ↑↑i)
    simp only [show k * n + i + n = (1 + k) * n + i by ring, e]
    --> ⊢ γ ((γ⁻¹ ^ (1 + k)) (x i)) = (γ⁻¹ ^ k) (x i)
    simp [_root_.zpow_add]
  --> i : Fin n  ⊢ (fun t => (γ⁻¹ ^ ((Int.divModEquiv n) t).1) (x ((Int.divModEquiv n) t).2)) ↑↑i = x i
  · rw [show (i : ℤ) = 0 * n + i by ring]
    --> ⊢ (fun t => (γ⁻¹ ^ ((Int.divModEquiv n) t).1) (x ((Int.divModEquiv n) t).2)) (0 * ↑n + ↑↑i) = x i
    simp only [e]; /-> ⊢ (γ⁻¹ ^ 0) (x i) = x i -/ rfl

@[to_additive]
theorem prod_shift [CommMonoid α] (h : Periodic f n) (u : ℤ) : ∏ i : Fin n, f (i + u) = ∏ i : Fin n, f i := by
  have : Periodic (fun u => ∏ i : Fin n, f (i + u)) 1 := fun u => by
    --> ⊢ (fun u => ∏ i, f (↑↑i + u)) (u + 1) = (fun u => ∏ i, f (↑↑i + u)) u
    rcases n with _ | n
    --> h : Periodic f ↑0
    · rfl
    --> h : Periodic f ↑(n + 1)
    beta_reduce
    --> ⊢ ∏ i, f (↑↑i + (u + 1)) = ∏ i, f (↑↑i + u)
    rw [Fin.prod_univ_castSucc, Fin.prod_univ_succ, mul_comm, ← h ((0 : Fin (n + 1)) + u)]
    --> ⊢ f (↑↑(Fin.last n) + (u + 1)) * ∏ i, f (↑↑i.castSucc + (u + 1)) = f (↑↑0 + u + ↑(n + 1)) * ∏ i, f (↑↑i.succ + u)
    congr! 2 <;> simp <;> ring_nf
  simpa using (periodic_emod this u).symm

theorem prod_period [CommMonoid α] (h : Periodic f n) (k : ℕ) : ∏ i : Fin (k * n), f i = (∏ i : Fin n, f i) ^ k := by
  simp [← finProdFinEquiv.prod_comp, Fintype.prod_prod_type, mul_comm (n : ℤ), h.nat_mul _ _]

end Periodic

section QP
variable {X Y : Type*} [AddCommGroup X] [AddCommGroup Y] {σ : X → F3} {v w : X} {ε η : F3ˣ}

/-- Translating `σ` by `v` changes it by the sign `ε` and a constant. -/
def QP (σ : X → F3) (v : X) (ε : F3ˣ) : Prop := ∃ h, ∀ x, ε * σ (x + v) + h = σ x

theorem QP.add : QP σ v ε → QP σ w η → QP σ (v + w) (ε * η) := fun ⟨h, e⟩ ⟨h', e'⟩ =>
  ⟨ε * h' + h, fun x => by rw [← e x, ← e' (x + v), add_assoc x]; push_cast; /-> ⊢ ↑ε * ↑η * σ (x + (v + w)) + (↑ε * h' + h) = ↑ε * (↑η * σ (x + (v + w)) + h') + h -/ ring⟩

theorem QP.neg : QP σ v ε → QP σ (-v) ε⁻¹ := fun ⟨h, e⟩ =>
  ⟨-((ε⁻¹ : F3ˣ) * h), fun x => by rw [← e (x + -v), mul_add, Units.inv_mul_cancel_left, add_neg_cancel_right, neg_add_cancel_right]⟩

theorem QP.zsmul (h : QP σ v ε) (n : ℤ) : QP σ (n • v) (ε ^ n) := by
  induction n with
  --> ⊢ QP σ (0 • v) (ε ^ 0)
  | zero => exact ⟨0, by simp⟩
  --> n : ℕ;  ih : QP σ (↑n • v) (ε ^ ↑n)  ⊢ QP σ ((↑n + 1) • v) (ε ^ (↑n + 1))
  | succ n ih => rw [add_smul, one_smul, _root_.zpow_add_one]; /-> ⊢ QP σ (↑n • v + v) (ε ^ ↑n * ε) -/ exact ih.add h
  --> n : ℕ;  ih : QP σ (-↑n • v) (ε ^ (-↑n))  ⊢ QP σ ((-↑n - 1) • v) (ε ^ (-↑n - 1))
  | pred n ih => rw [sub_smul, one_smul, _root_.zpow_sub_one, sub_eq_add_neg]; /-> ⊢ QP σ (-↑n • v + -v) (ε ^ (-↑n) * ε⁻¹) -/ exact ih.add h.neg

theorem QP.comp (L : Y ≃+ X) (v : Y) : QP (σ ∘ L) v ε ↔ QP σ (L v) ε := by
  simp only [QP, L.surjective.forall, Function.comp_apply, map_add]

def bond (σ : X → F3) (x e : X) : ℝ := kk (σ x - σ (x + e))

theorem QP.bond (h : QP σ v ε) (x e : X) : bond σ (x + v) e = bond σ x e := by
  obtain ⟨h, H⟩ := h
  --> h : F3;  H : ∀ (x : X), ↑ε * σ (x + v) + h = σ x
  rw [Gauge.bond, Gauge.bond, ← H x, ← H (x + e), kk_aff, add_right_comm]

end QP

abbrev X3 := ℤ × ℤ × ℤ

def wt (σ : X3 → F3) (x : X3) : ℝ := bond σ x (0, 1, 0) * bond σ x (0, 0, 1) * bond σ x (1, 0, 0)

def cuboid (c a b : ℕ) (F : X3 → ℝ) : ℝ := ∏ t : Fin c, ∏ x : Fin a, ∏ y : Fin b, F (t, x, y)

def Lat (a b : ℕ) (ε : F3ˣ) (u : ℤ × ℤ) (η : F3ˣ) (c : ℕ) (σ : X3 → F3) : Prop :=
  QP σ (0, a, 0) ε ∧ QP σ (0, 0, b) 1 ∧ QP σ (c, u) η

/-- The gauged partition function, with periods `(0, a, 0)`, `(0, 0, b)`, `(c, u)` twisted by `ε`, `1`, `η`. -/
def Wq (a b : ℕ) (ε : F3ˣ) (u : ℤ × ℤ) (η : F3ˣ) (c : ℕ) : ℝ :=
  3⁻¹ * ∑' σ : {σ // Lat a b ε u η c σ}, (32 / 33) ^ (a * b * c) * cuboid c a b (wt σ.1)

variable {a b c a' b' c' k g p : ℕ} {ε η ε' η' : F3ˣ} {u u' : ℤ × ℤ} {σ : X3 → F3}

theorem Lat.comb (h : Lat a b 1 u η c σ) (i j l : ℤ) {v : X3} (hv : v = (l * c, i * a + l * u.1, j * b + l * u.2))
    (hε : ε = η ^ l) : QP σ v ε := by
  obtain ⟨u1, u2⟩ := u
  --> u1 u2 : ℤ;  h : Lat a b 1 (u1, u2) η c σ
  --> hv : v = (l * ↑c, i * ↑a + l * (u1, u2).1, j * ↑b + l * (u1, u2).2)
  simpa [hv, hε] using ((h.1.zsmul i).add (h.2.1.zsmul j)).add (h.2.2.zsmul l)

theorem Wq_congr (L : X3 ≃+ X3) (hP : ∀ σ, Lat a b ε u η c σ ↔ Lat a' b' ε' u' η' c' (σ ∘ L))
    (hb : ∀ σ, Lat a b ε u η c σ → Lat a' b' ε' u' η' c' (σ ∘ L) → cuboid c a b (wt σ) = cuboid c' a' b' (wt (σ ∘ L)))
    (hv : a * b * c = a' * b' * c') : Wq a b ε u η c = Wq a' b' ε' u' η' c' := by
  rw [Wq, Wq, hv, ← (Equiv.subtypeEquiv (L.symm.toEquiv.arrowCongr (.refl F3)) hP).tsum_eq]
  --> ⊢ 3⁻¹ * ∑' (σ : { σ // Lat a b ε u η c σ }), (32 / 33) ^ (a' * b' * c') * cuboid c a b (wt ↑σ) = 3⁻¹ * ∑' (c_1 : { a_1 // Lat a b ε u η c a_1 }), (32 / 33) ^ (a' * b' * c') * cuboid c' a' b' (wt ↑(((L.symm.arrowCongr (Equiv.refl F3)).subtypeEquiv hP) c_1))
  congr! 4 with σ
  --> σ : { σ // Lat a b ε u η c σ }
  --> ⊢ cuboid c a b (wt ↑σ) = cuboid c' a' b' (wt ↑(((L.symm.arrowCongr (Equiv.refl F3)).subtypeEquiv hP) σ))
  exact hb _ σ.2 ((hP _).1 σ.2)

def swapXY : X3 ≃+ X3 := ⟨⟨fun x => (x.1, x.2.2, x.2.1), fun x => (x.1, x.2.2, x.2.1), fun _ => rfl, fun _ => rfl⟩, fun _ _ => rfl⟩

def swapTX : X3 ≃+ X3 := ⟨⟨fun x => (x.2.1, x.1, x.2.2), fun x => (x.2.1, x.1, x.2.2), fun _ => rfl, fun _ => rfl⟩, fun _ _ => rfl⟩

theorem cuboid_swapXY : cuboid c a b (wt σ) = cuboid c b a (wt (σ ∘ swapXY)) := by
  refine prod_congr rfl fun t _ => prod_comm.trans ?_
  --> t : Fin c;  x✝ : t ∈ univ
  --> ⊢ ∏ y, ∏ x, wt σ (↑↑t, ↑↑x, ↑↑y) = ∏ x, ∏ y, wt (σ ∘ ⇑swapXY) (↑↑t, ↑↑x, ↑↑y)
  congr! 2
  --> x✝¹ : Fin b;  a✝¹ : x✝¹ ∈ univ;  x✝ : Fin a;  a✝ : x✝ ∈ univ
  --> ⊢ wt σ (↑↑t, ↑↑x✝, ↑↑x✝¹) = wt (σ ∘ ⇑swapXY) (↑↑t, ↑↑x✝¹, ↑↑x✝)
  exact congr($(mul_comm _ _) * _)

theorem cuboid_swapTX : cuboid c a b (wt σ) = cuboid a c b (wt (σ ∘ swapTX)) := by
  refine prod_comm.trans (prod_congr rfl fun x _ => ?_)
  --> x : Fin a;  x✝ : x ∈ univ
  --> ⊢ ∏ x_1, ∏ y, wt σ (↑↑x_1, ↑↑x, ↑↑y) = ∏ x_1, ∏ y, wt (σ ∘ ⇑swapTX) (↑↑x, ↑↑x_1, ↑↑y)
  congr! 2
  --> x✝¹ : Fin c;  a✝¹ : x✝¹ ∈ univ;  x✝ : Fin b;  a✝ : x✝ ∈ univ
  --> ⊢ wt σ (↑↑x✝¹, ↑↑x, ↑↑x✝) = wt (σ ∘ ⇑swapTX) (↑↑x, ↑↑x✝¹, ↑↑x✝)
  exact (by intros; ring : ∀ x y z : ℝ, x * y * z = z * y * x) _ _ _

theorem Wq_swapXY : Wq a b 1 u η c = Wq b a 1 u.swap η c :=
  Wq_congr swapXY (fun σ => by simp only [Lat, QP.comp]; exact and_left_comm) (fun _ _ _ => cuboid_swapXY) (by ring)

theorem Wq_swapTX : Wq a b ε 0 η c = Wq c b η 0 ε a :=
  Wq_congr swapTX (fun σ => by simp only [Lat, QP.comp]; /-> ⊢ QP σ (0, ↑a, 0) ε ∧ QP σ (0, 0, ↑b) 1 ∧ QP σ (↑c, 0) η ↔ QP σ (swapTX (0, ↑c, 0)) η ∧ QP σ (swapTX (0, 0, ↑b)) 1 ∧ QP σ (swapTX (↑a, 0)) ε -/ exact (by tauto : ∀ p q r, p ∧ q ∧ r ↔ r ∧ q ∧ p) _ _ _)
    (fun _ _ _ => cuboid_swapTX) (by ring)

theorem Wq_swapTY : Wq a b ε 0 1 c = Wq a c ε 0 1 b := Wq_swapTX.trans (Wq_swapXY.trans Wq_swapTX)

theorem Wq_periodic (i j : ℤ) (h : u' = (i * a + u.1, j * b + u.2)) : Wq a b 1 u η c = Wq a b 1 u' η c :=
  Wq_congr (.refl _) (fun σ => ⟨fun H => ⟨H.1, H.2.1, H.comb i j 1 (by simp [h]) (by simp)⟩,
    fun H => ⟨H.1, H.2.1, H.comb (-i) (-j) 1 (by simp [h]) (by simp)⟩⟩) (fun _ _ _ => rfl) rfl

theorem Lat.cuboid_mul (h : Lat a b ε u η c σ) (k : ℕ) : cuboid (k * c) a b (wt σ) = cuboid c a b (wt σ) ^ k := by
  have e {v ε} (h : QP σ v ε) (t x y) : wt σ (t + v.1, x + v.2.1, y + v.2.2) = wt σ (t, x, y) := by
    simp only [wt, ← h.bond (t, x, y)]; /-> ⊢ bond σ (t + v.1, x + v.2.1, y + v.2.2) (0, 1, 0) * bond σ (t + v.1, x + v.2.1, y + v.2.2) (0, 0, 1) * bond σ (t + v.1, x + v.2.1, y + v.2.2) (1, 0, 0) = bond σ ((t, x, y) + v) (0, 1, 0) * bond σ ((t, x, y) + v) (0, 0, 1) * bond σ ((t, x, y) + v) (1, 0, 0) -/ rfl
  have e1 := e h.1
  --> e1 : ∀ (t x y : ℤ), wt σ (t + (0, ↑a, 0).1, x + (0, ↑a, 0).2.1, y + (0, ↑a, 0).2.2) = wt σ (t, x, y)
  have e2 := e h.2.1
  --> e2 : ∀ (t x y : ℤ), wt σ (t + (0, 0, ↑b).1, x + (0, 0, ↑b).2.1, y + (0, 0, ↑b).2.2) = wt σ (t, x, y)
  simp only [add_zero] at e1 e2
  --> e1 : ∀ (t x y : ℤ), wt σ (t, x + ↑a, y) = wt σ (t, x, y)
  --> e2 : ∀ (t x y : ℤ), wt σ (t, x, y + ↑b) = wt σ (t, x, y)
  refine prod_period (f := fun t => ∏ x : Fin a, ∏ y : Fin b, wt σ (t, x, y)) (fun t => ?_) k
  --> t : ℤ  ⊢ (fun t => ∏ x, ∏ y, wt σ (t, ↑↑x, ↑↑y)) (t + ↑c) = (fun t => ∏ x, ∏ y, wt σ (t, ↑↑x, ↑↑y)) t
  simp only [← e h.2.2 t, fun t x => prod_shift (f := fun y => wt σ (t, x, y)) (e2 t x)]
  --> ⊢ ∏ x, ∏ y, wt σ (t + ↑c, ↑↑x, ↑↑y) = ∏ x, ∏ i, wt σ (t + ↑c, ↑↑x + u.1, ↑↑i)
  exact (prod_shift (f := fun x => ∏ y : Fin b, wt σ (t + c, x, y)) (fun x => by simp only [e1]) _).symm

theorem cuboid_mem (c a b : ℕ) (σ) : cuboid c a b (wt σ) ∈ Submonoid.powers (-1 / 2 : ℝ) := by
  have (d : F3) : kk d ∈ Submonoid.powers (-1 / 2 : ℝ) := by unfold kk; /-> ⊢ (if d = 0 then 1 else -1 / 2) ∈ Submonoid.powers (-1 / 2) -/ split <;> simp
  exact prod_mem fun _ _ => prod_mem fun _ _ => prod_mem fun _ _ => mul_mem (mul_mem (this _) (this _)) (this _)

/-- Modular invariance. -/
theorem Wq_modular {m u2 : ℤ} (hk : Even k) (hk0 : 0 < k) (hm : IsCoprime m k) (hu : (b : ℤ) ∣ k * u2) :
    ∃ u', ∀ η, Wq (k * g) b 1 (m * g, u2) η p = Wq (k * p) b 1 u' η g := by
  obtain ⟨m', k', h⟩ := hm
  --> m' k' : ℤ;  h : m' * m + k' * ↑k = 1
  obtain ⟨j, hj⟩ := hu
  --> j : ℤ;  hj : ↑k * u2 = ↑b * j
  have odd : ¬Even m' ∧ ¬Even m := by simpa [parity_simps, hk] using congr(¬Even $h)
  refine ⟨(m' * p, m' * u2), fun η => Wq_congr swapTX (fun σ => ⟨fun H => ?_, fun H => ?_⟩) (fun σ H H' => ?_) (by ring)⟩
  --> η : F3ˣ;  σ : X3 → F3;  H : Lat (k * g) b 1 (m * ↑g, u2) η p σ
  --> ⊢ Lat (k * p) b 1 (m' * ↑p, m' * u2) η g (σ ∘ ⇑swapTX)
  · simp only [Lat, QP.comp]
    --> ⊢ QP σ (swapTX (0, ↑(k * p), 0)) 1 ∧ QP σ (swapTX (0, 0, ↑b)) 1 ∧ QP σ (swapTX (↑g, m' * ↑p, m' * u2)) η
    exact ⟨H.comb (-m) (-j) k (by simp [swapTX]; grind) (by rw [unit_zpow]; simp [hk]), H.2.1,
      H.comb k' 0 m' (by simp [swapTX]; grind) (by rw [unit_zpow, if_neg odd.1])⟩
  --> η : F3ˣ;  σ : X3 → F3;  H : Lat (k * p) b 1 (m' * ↑p, m' * u2) η g (σ ∘ ⇑swapTX)
  --> ⊢ Lat (k * g) b 1 (m * ↑g, u2) η p σ
  · change Lat _ _ _ _ _ _ ((σ ∘ swapTX) ∘ swapTX)
    --> ⊢ Lat (k * g) b 1 (m * ↑g, u2) η p ((σ ∘ ⇑swapTX) ∘ ⇑swapTX)
    generalize σ ∘ swapTX = τ at H
    --> τ : X3 → F3;  H : Lat (k * p) b 1 (m' * ↑p, m' * u2) η g τ
    --> ⊢ Lat (k * g) b 1 (m * ↑g, u2) η p (τ ∘ ⇑swapTX)
    simp only [Lat, QP.comp]
    --> ⊢ QP τ (swapTX (0, ↑(k * g), 0)) 1 ∧ QP τ (swapTX (0, 0, ↑b)) 1 ∧ QP τ (swapTX (↑p, m * ↑g, u2)) η
    exact ⟨H.comb (-m') (-m' * j) k (by simp [swapTX]; grind) (by rw [unit_zpow]; simp [hk]), H.2.1,
      H.comb k' (k' * j) m (by simp [swapTX]; grind) (by rw [unit_zpow, if_neg odd.2])⟩
  --> η : F3ˣ;  σ : X3 → F3;  H : Lat (k * g) b 1 (m * ↑g, u2) η p σ
  --> H' : Lat (k * p) b 1 (m' * ↑p, m' * u2) η g (σ ∘ ⇑swapTX)
  --> ⊢ cuboid p (k * g) b (wt σ) = cuboid g (k * p) b (wt (σ ∘ ⇑swapTX))
  · have e := (H.cuboid_mul k).symm.trans (cuboid_swapTX.trans (H'.cuboid_mul k))
    --> e : cuboid p (k * g) b (wt σ) ^ k = cuboid g (k * p) b (wt (σ ∘ ⇑swapTX)) ^ k
    obtain ⟨r, hr⟩ := cuboid_mem p (k * g) b σ
    --> r : ℕ;  hr : (fun x => (-1 / 2) ^ x) r = cuboid p (k * g) b (wt σ)
    obtain ⟨s, hs⟩ := cuboid_mem g (k * p) b (σ ∘ swapTX)
    --> s : ℕ;  hs : (fun x => (-1 / 2) ^ x) s = cuboid g (k * p) b (wt (σ ∘ ⇑swapTX))
    rw [← hr, ← hs] at e ⊢
    --> e : (fun x => (-1 / 2) ^ x) r ^ k = (fun x => (-1 / 2) ^ x) s ^ k
    --> ⊢ (fun x => (-1 / 2) ^ x) r = (fun x => (-1 / 2) ^ x) s
    have := congr(|$e|)
    --> this : |(fun x => (-1 / 2) ^ x) r ^ k| = |(fun x => (-1 / 2) ^ x) s ^ k|
    norm_num [← pow_mul, hk0.ne'] at this
    --> this : r = s
    rw [this]

/-- A twisted trace as a sum over quasi-periodic paths. -/
theorem path_sum {Ω H C : Type*} [Fintype Ω] [DecidableEq Ω] [Fintype H] (hc : 0 < c) (γ : H → Equiv.Perm Ω)
    (A : Matrix Ω Ω ℝ) (h : C → H) (f : C → ℤ → Ω) (hf : Injective f) (hp : ∀ σ t, γ (h σ) (f σ (t + c)) = f σ t)
    (hs : ∀ k (x : ℤ → Ω), (∀ t, γ k (x (t + c)) = x t) → (∀ t : Fin c, A (x t) (x (t + 1)) ≠ 0) → ∃ σ, h σ = k ∧ f σ = x) :
    ∑ k, ∑ x, (A ^ c) (γ k x) x = ∑' σ, ∏ t : Fin c, A (f σ t) (f σ (t + 1)) := by
  obtain ⟨n, rfl⟩ := Nat.exists_eq_add_one.2 hc
  --> n : ℕ;  hc : 0 < n + 1;  hp : ∀ (σ : C) (t : ℤ), (γ (h σ)) (f σ (t + ↑(n + 1))) = f σ t
  --> hs : ∀ (k : H) (x : ℤ → Ω), (∀ (t : ℤ), (γ k) (x (t + ↑(n + 1))) = x t) → (∀ (t : Fin (n + 1)), A (x ↑↑t) (x (↑↑t + 1)) ≠ 0) → ∃ σ, h σ = k ∧ f σ = x
  --> ⊢ ∑ k, ∑ x, (A ^ (n + 1)) ((γ k) x) x = ∑' (σ : C), ∏ t, A (f σ ↑↑t) (f σ (↑↑t + 1))
  let F (y : H × Ω × (Fin n → Ω)) :=
    ∏ i, A (Fin.cons (α := fun _ => Ω) (γ y.1 y.2.1) y.2.2 i) (Fin.snoc (α := fun _ => Ω) y.2.2 y.2.1 i)
  let r (k : H) (x : ℤ → Ω) : H × Ω × (Fin n → Ω) := (k, x (n + 1), fun i => x (i + 1))
  have e {k} {x : ℤ → Ω} (hx : ∀ t, γ k (x (t + (n + 1 : ℕ))) = x t) (i : Fin (n + 1)) :
      Fin.cons (α := fun _ => Ω) (γ (r k x).1 (r k x).2.1) (r k x).2.2 i = x i := by
    cases i using Fin.cases <;> simp [r, ← hx 0]
  have eF {k} {x : ℤ → Ω} (hx : ∀ t, γ k (x (t + (n + 1 : ℕ))) = x t) :
      F (r k x) = ∏ t : Fin (n + 1), A (x t) (x (t + 1)) :=
    prod_congr rfl fun i _ => by rw [e hx]; /-> k : H;  x : ℤ → Ω;  hx : ∀ (t : ℤ), (γ k) (x (t + ↑(n + 1))) = x t;  i : Fin (n + 1);  x✝ : i ∈ univ  ⊢ A (x ↑↑i) (Fin.snoc (r k x).2.2 (r k x).2.1 i) = A (x ↑↑i) (x (↑↑i + 1)) -/ cases i using Fin.lastCases <;> simp [r]
  have inj : Injective fun σ => r (h σ) (f σ) := fun σ τ E => hf <| funext <| periodic_forall hc
    (fun t => by rw [← hp σ t, ← hp τ t, show h σ = h τ from congr($E.1), Equiv.apply_eq_iff_eq])
    fun i => by rw [← e (hp σ), ← e (hp τ)]; /-> σ τ : C;  E : (fun σ => r (h σ) (f σ)) σ = (fun σ => r (h σ) (f σ)) τ;  i : Fin (n + 1)  ⊢ Fin.cons ((γ (r (h σ) (f σ)).1) (r (h σ) (f σ)).2.1) (r (h σ) (f σ)).2.2 i = Fin.cons ((γ (r (h τ) (f τ)).1) (r (h τ) (f τ)).2.1) (r (h τ) (f τ)).2.2 i -/ simp only [E]
  simp only [← eF (hp _)]
  --> ⊢ ∑ k, ∑ x, (A ^ (n + 1)) ((γ k) x) x = ∑' (σ : C), F (r (h σ) (f σ))
  rw [inj.tsum_eq (f := F), tsum_fintype]
  --> ⊢ ∑ k, ∑ x, (A ^ (n + 1)) ((γ k) x) x = ∑ b, F b
  · simp only [Fintype.sum_prod_type, ← oprod_const, oprod_apply_eq_sum, F]
  --> ⊢ support F ⊆ Set.range fun σ => r (h σ) (f σ)
  rintro ⟨k, y, z⟩ hy
  --> k : H;  y : Ω;  z : Fin n → Ω;  hy : (k, y, z) ∈ support F
  --> ⊢ (k, y, z) ∈ Set.range fun σ => r (h σ) (f σ)
  obtain ⟨x, hx, hz⟩ := exists_ext hc (γ k) (Fin.cons (γ k y) z)
  --> x : ℤ → Ω;  hx : ∀ (t : ℤ), (γ k) (x (t + ↑(n + 1))) = x t
  --> hz : ∀ (i : Fin (n + 1)), x ↑↑i = Fin.cons ((γ k) y) z i
  have : r k x = (k, y, z) := Prod.ext rfl <| Prod.ext (by simpa using (hx 0).trans (hz 0)) (funext fun i => hz i.succ)
  rw [mem_support, ← this, eF hx, prod_ne_zero_iff] at hy
  --> hy : ∀ a ∈ univ, A (x ↑↑a) (x (↑↑a + 1)) ≠ 0
  obtain ⟨σ, rfl, rfl⟩ := hs k x hx fun t => hy t (mem_univ t)
  --> σ : C;  hy : ∀ a ∈ univ, A (f σ ↑↑a) (f σ (↑↑a + 1)) ≠ 0
  --> hx : ∀ (t : ℤ), (γ (h σ)) (f σ (t + ↑(n + 1))) = f σ t
  --> hz : ∀ (i : Fin (n + 1)), f σ ↑↑i = Fin.cons ((γ (h σ)) y) z i;  this : r (h σ) (f σ) = (h σ, y, z)
  --> ⊢ (h σ, y, z) ∈ Set.range fun σ => r (h σ) (f σ)
  exact ⟨σ, this⟩

end Ice.Gauge
end
end

section -- Ice.Gauge
/-! The transfer matrix of the Z3-gauged model, and its twisted traces (owner: helper5). -/
noncomputable section
namespace Ice.Gauge
open Matrix Finset Function

/-- The spins of one layer, with any holonomy. -/
structure St (a b : ℕ) (ε : F3ˣ) where
  val : ℤ × ℤ → F3
  pos : 0 < a ∧ 0 < b
  qp1 : QP val (a, 0) ε
  qp2 : QP val (0, b) 1

variable {a b c : ℕ} {ε η η' : F3ˣ} {u u' : ℤ × ℤ} {k k' : F3} {h : F3 × F3} {σ τ : St a b ε}

@[ext] theorem St.ext (H : ∀ x, σ.1 x = τ.1 x) : σ = τ := by
  cases σ; cases τ; congr; /-> val✝¹ : ℤ × ℤ → F3;  pos✝¹ : 0 < a ∧ 0 < b;  qp1✝¹ : QP val✝¹ (↑a, 0) ε;  qp2✝¹ : QP val✝¹ (0, ↑b) 1;  val✝ : ℤ × ℤ → F3;  pos✝ : 0 < a ∧ 0 < b;  qp1✝ : QP val✝ (↑a, 0) ε;  qp2✝ : QP val✝ (0, ↑b) 1;  H : ∀ (x : ℤ × ℤ), { val := val✝¹, pos := pos✝¹, qp1 := qp1✝¹, qp2 := qp2✝¹ }.val x = { val := val✝, pos := pos✝, qp1 := qp1✝, qp2 := qp2✝ }.val x  ⊢ val✝¹ = val✝ -/ exact funext H

def hol (σ : St a b ε) : F3 × F3 := (σ.1 0 - ε * σ.1 (a, 0), σ.1 0 - σ.1 (0, b))

def res (σ : St a b ε) (x : Tor a b) : F3 := σ.1 (x.1, x.2)

theorem hol_fst (σ : St a b ε) (x y : ℤ) : ε * σ.1 (x + a, y) + (hol σ).1 = σ.1 (x, y) := by
  obtain ⟨h, H⟩ := σ.qp1
  --> h : F3;  H : ∀ (x : ℤ × ℤ), ↑ε * σ.val (x + (↑a, 0)) + h = σ.val x
  have h0 := H 0
  --> h0 : ↑ε * σ.val (0 + (↑a, 0)) + h = σ.val 0
  have h1 := H (x, y)
  --> h1 : ↑ε * σ.val ((x, y) + (↑a, 0)) + h = σ.val (x, y)
  simp only [zero_add, Prod.mk_add_mk, add_zero, hol] at *
  --> h0 : ↑ε * σ.val (↑a, 0) + h = σ.val 0;  h1 : ↑ε * σ.val (x + ↑a, y) + h = σ.val (x, y)
  --> ⊢ ↑ε * σ.val (x + ↑a, y) + (σ.val 0 - ↑ε * σ.val (↑a, 0)) = σ.val (x, y)
  linear_combination h1 - h0

theorem hol_snd (σ : St a b ε) (x y : ℤ) : σ.1 (x, y + b) + (hol σ).2 = σ.1 (x, y) := by
  obtain ⟨h, H⟩ := σ.qp2
  --> h : F3;  H : ∀ (x : ℤ × ℤ), ↑1 * σ.val (x + (0, ↑b)) + h = σ.val x
  have h0 := H 0
  --> h0 : ↑1 * σ.val (0 + (0, ↑b)) + h = σ.val 0
  have h1 := H (x, y)
  --> h1 : ↑1 * σ.val ((x, y) + (0, ↑b)) + h = σ.val (x, y)
  simp only [zero_add, Prod.mk_add_mk, add_zero, hol, Units.val_one] at *
  --> H : ∀ (x : ℤ × ℤ), 1 * σ.val (x + (0, ↑b)) + h = σ.val x;  h0 : 1 * σ.val (0, ↑b) + h = σ.val 0
  --> h1 : 1 * σ.val (x, y + ↑b) + h = σ.val (x, y)
  --> ⊢ σ.val (x, y + ↑b) + (σ.val 0 - σ.val (0, ↑b)) = σ.val (x, y)
  linear_combination h1 - h0

theorem hol_eq (H1 : ∀ x y, ε * σ.1 (x + a, y) + h.1 = σ.1 (x, y)) (H2 : ∀ x y, σ.1 (x, y + b) + h.2 = σ.1 (x, y)) :
    hol σ = h :=
  Prod.ext (add_left_cancel ((hol_fst σ 0 0).trans (H1 0 0).symm)) (add_left_cancel ((hol_snd σ 0 0).trans (H2 0 0).symm))

theorem hol_res_injective : Injective fun σ : St a b ε => (hol σ, res σ) := by
  intro σ τ H
  --> σ τ : St a b ε;  H : (fun σ => (hol σ, res σ)) σ = (fun σ => (hol σ, res σ)) τ  ⊢ σ = τ
  obtain ⟨H1, H2⟩ := Prod.mk.inj H
  --> H1 : hol σ = hol τ;  H2 : res σ = res τ
  ext ⟨x, y⟩
  --> x y : ℤ  ⊢ σ.val (x, y) = τ.val (x, y)
  revert x
  --> ⊢ ∀ (x : ℤ), σ.val (x, y) = τ.val (x, y)
  refine periodic_forall σ.pos.1 (fun x => by rw [← hol_fst σ x, ← hol_fst τ x]; simp [H1]) fun x => ?_
  --> x : Fin a  ⊢ σ.val (↑↑x, y) = τ.val (↑↑x, y)
  revert y
  --> ⊢ ∀ (y : ℤ), σ.val (↑↑x, y) = τ.val (↑↑x, y)
  exact periodic_forall σ.pos.2 (fun y => by rw [← hol_snd σ x y, ← hol_snd τ x y]; simp [H1]) fun y => congr($H2 (x, y))

instance instFintypeSt : Fintype (St a b ε) := Fintype.ofInjective _ hol_res_injective

instance instDecEqSt : DecidableEq (St a b ε) := Classical.decEq _

theorem exists_st (ha : 0 < a) (hb : 0 < b) (hh : ε * h.2 = h.2) (q : Tor a b → F3) :
    ∃ σ : St a b ε, hol σ = h ∧ res σ = q := by
  choose r hr1 hr2 using fun y => exists_ext ha (ε.mulLeft.trans (.addRight h.1)) fun x => q (x, y)
  --> r : Fin b → ℤ → F3
  --> hr1 : ∀ (y : Fin b) (t : ℤ), (Equiv.trans ε.mulLeft (Equiv.addRight h.1)) (r y (t + ↑a)) = r y t
  --> hr2 : ∀ (y : Fin b) (i : Fin a), r y ↑↑i = q (i, y)
  obtain ⟨s, hs1, hs2⟩ := exists_ext hb (.addRight fun _ => h.2) r
  --> s : ℤ → ℤ → F3;  hs1 : ∀ (t : ℤ), (Equiv.addRight fun x => h.2) (s (t + ↑b)) = s t
  --> hs2 : ∀ (i : Fin b), s ↑↑i = r i
  have H2 (x y : ℤ) : s (y + b) x + h.2 = s y x := congr($(hs1 y) x)
  have H1 (x : ℤ) : ∀ y, ε * s y (x + a) + h.1 = s y x :=
    periodic_forall hb (fun y => by rw [← H2 x y, ← H2 _ y, mul_add, hh, add_right_comm, add_left_inj])
      fun y => by rw [hs2]; /-> x : ℤ;  y : Fin b  ⊢ ↑ε * r y (x + ↑a) + h.1 = r y x -/ exact hr1 y x
  exact ⟨⟨fun x => s x.2 x.1, ⟨ha, hb⟩, ⟨h.1, by simpa using H1⟩, ⟨h.2, by simpa using H2⟩⟩, hol_eq H1 H2,
    funext fun x => by simp [res, hs2, hr2]⟩

theorem hol_ok (σ : St a b ε) : ε * (hol σ).2 = (hol σ).2 := by
  linear_combination ε * hol_snd σ (0 + a) 0 - hol_snd σ 0 0 + hol_fst σ 0 0 - hol_fst σ 0 (0 + b)

theorem sum_sector (σ : St a b ε) (f : (Tor a b → F3) → ℝ) :
    ∑ τ : St a b ε, (if hol τ = hol σ then f (res τ) else 0) = ∑ q, f q := by
  rw [← sum_filter]
  --> ⊢ ∑ a_1 with hol a_1 = hol σ, f (res a_1) = ∑ q, f q
  refine sum_nbij res (by simp) (fun τ h τ' h' e => hol_res_injective (by simp_all)) (fun q _ => ?_) (by simp)
  --> q : Tor a b → F3;  x✝ : q ∈ ↑univ  ⊢ q ∈ res '' ↑{a_1 | hol a_1 = hol σ}
  simpa using exists_st σ.pos.1 σ.pos.2 (hol_ok σ) q

theorem QP.act {X : Type*} [AddCommGroup X] {σ : X → F3} {v : X} (H : QP σ v ε) (u : X) (η k : F3) :
    QP (fun x => η * σ (x + u) + k) v ε :=
  let ⟨h, H⟩ := H
  ⟨η * h + k - ε * k, fun x => by simp only [add_right_comm x v]; /-> ⊢ ↑ε * (η * σ (x + u + v) + k) + (η * h + k - ↑ε * k) = η * σ (x + u) + k -/ linear_combination η * H (x + u)⟩

def act (u : ℤ × ℤ) (η : F3ˣ) (k : F3) : Equiv.Perm (St a b ε) :=
  .ofBijective (fun σ => ⟨_, σ.pos, σ.qp1.act u η k, σ.qp2.act u η k⟩) <| Finite.injective_iff_bijective.1
    fun σ τ H => St.ext fun x => by simpa using congr($H.1 (x - u))

@[simp] theorem act_val (x : ℤ × ℤ) : (act u η k σ).1 x = η * σ.1 (x + u) + k := rfl

theorem hol_act : hol (act u η k σ) = (η * (hol σ).1 + (k - ε * k), η * (hol σ).2) := by
  obtain ⟨u, v⟩ := u
  --> u v : ℤ  ⊢ hol ((act (u, v) η k) σ) = (↑η * (hol σ).1 + (k - ↑ε * k), ↑η * (hol σ).2)
  refine hol_eq (fun x y => ?_) fun x y => ?_ <;> simp only [act_val, Prod.mk_add_mk, add_right_comm x a, add_right_comm y b]
  --> x y : ℤ
  --> ⊢ ↑ε * (↑η * σ.val (x + u + ↑a, y + v) + k) + (↑η * (hol σ).1 + (k - ↑ε * k)) = ↑η * σ.val (x + u, y + v) + k
  · linear_combination η * hol_fst σ (x + u) (y + v)
  --> x y : ℤ  ⊢ ↑η * σ.val (x + u, y + v + ↑b) + k + ↑η * (hol σ).2 = ↑η * σ.val (x + u, y + v) + k
  · linear_combination η * hol_snd σ (x + u) (y + v)

theorem hol_act_inj : hol (act u η k σ) = hol (act u η k τ) ↔ hol σ = hol τ := by
  simp [hol_act, Prod.ext_iff]

theorem prod_shift2 {f : ℤ × ℤ → ℝ} (h1 : Periodic f (a, 0)) (h2 : Periodic f (0, b)) (u : ℤ × ℤ) :
    ∏ x : Tor a b, f (((x.1 : ℤ), (x.2 : ℤ)) + u) = ∏ x : Tor a b, f (x.1, x.2) := by
  obtain ⟨u, v⟩ := u
  --> u v : ℤ  ⊢ ∏ x, f ((↑↑x.1, ↑↑x.2) + (u, v)) = ∏ x, f (↑↑x.1, ↑↑x.2)
  simp only [Periodic, Prod.forall, Prod.mk_add_mk, add_zero] at h1 h2
  --> h1 : ∀ (a_1 b : ℤ), f (a_1 + ↑a, b) = f (a_1, b);  h2 : ∀ (a b_1 : ℤ), f (a, b_1 + ↑b) = f (a, b_1)
  simp only [Fintype.prod_prod_type, Prod.mk_add_mk, fun x => prod_shift (f := fun y => f (x, y)) (h2 x)]
  --> ⊢ ∏ x, ∏ i, f (↑↑x + u, ↑↑i) = ∏ x, ∏ x_1, f (↑↑x, ↑↑x_1)
  exact prod_shift (f := fun x => ∏ y : Fin b, f (x, y)) (fun x => by simp only [h1]) _

def wS (σ : St a b ε) : ℝ :=
  ∏ x : Tor a b, 32 / 33 * (bond σ.1 (x.1, x.2) (1, 0) * bond σ.1 (x.1, x.2) (0, 1))

def GS : Matrix (St a b ε) (St a b ε) ℝ :=
  of fun σ τ => if hol τ = hol σ then ∏ x, 2 / 3 * kk (res σ x - res τ x) else 0

def TS (a b : ℕ) (ε : F3ˣ) : Matrix (St a b ε) (St a b ε) ℝ :=
  GS * (diagonal (fun σ => (3 / 2) ^ (a * b) * wS σ) * GS)

theorem wS_act : wS (act u η k σ) = wS σ := by
  refine .trans ?_ (prod_shift2 (f := fun x => 32 / 33 * (bond σ.1 x (1, 0) * bond σ.1 x (0, 1)))
    (fun x => by simp only [σ.qp1.bond]) (fun x => by simp only [σ.qp2.bond]) u)
  --> ⊢ wS ((act u η k) σ) = ∏ x, 32 / 33 * (bond σ.val ((↑↑x.1, ↑↑x.2) + u) (1, 0) * bond σ.val ((↑↑x.1, ↑↑x.2) + u) (0, 1))
  simp only [wS, bond, act_val, kk_aff, add_right_comm _ u]

theorem GS_act : GS (act u η k σ) (act u η k τ) = GS σ τ := by
  simp only [GS, of_apply, hol_act_inj, res, act_val, kk_aff]
  --> ⊢ (if hol τ = hol σ then ∏ x, 2 / 3 * kk (σ.val ((↑↑x.1, ↑↑x.2) + u) - τ.val ((↑↑x.1, ↑↑x.2) + u)) else 0) = if hol τ = hol σ then ∏ x, 2 / 3 * kk (σ.val (↑↑x.1, ↑↑x.2) - τ.val (↑↑x.1, ↑↑x.2)) else 0
  refine ite_congr rfl (fun H => prod_shift2 (f := fun x => 2 / 3 * kk (σ.1 x - τ.1 x)) ?_ ?_ u) fun _ => rfl
  --> H : hol τ = hol σ  ⊢ Periodic (fun x => 2 / 3 * kk (σ.val x - τ.val x)) (↑a, 0)
  · rintro ⟨x, y⟩; beta_reduce; rw [← hol_fst σ x, ← hol_fst τ x, H, kk_aff]; /-> x y : ℤ  ⊢ 2 / 3 * kk (σ.val ((x, y) + (↑a, 0)) - τ.val ((x, y) + (↑a, 0))) = 2 / 3 * kk (σ.val (x + ↑a, y) - τ.val (x + ↑a, y)) -/ simp
  --> H : hol τ = hol σ  ⊢ Periodic (fun x => 2 / 3 * kk (σ.val x - τ.val x)) (0, ↑b)
  · rintro ⟨x, y⟩; beta_reduce; rw [← hol_snd σ x y, ← hol_snd τ x y, H]; /-> x y : ℤ  ⊢ 2 / 3 * kk (σ.val ((x, y) + (0, ↑b)) - τ.val ((x, y) + (0, ↑b))) = 2 / 3 * kk (σ.val (x, y + ↑b) + (hol σ).2 - (τ.val (x, y + ↑b) + (hol σ).2)) -/ simp

theorem kk_sub (x y : F3) : kk (x - y) = 3 / 2 * (if x = y then 1 else 0) - 1 / 2 := by
  simp only [kk, sub_eq_zero]; /-> ⊢ (if x = y then 1 else -1 / 2) = (3 / 2 * if x = y then 1 else 0) - 1 / 2 -/ split <;> norm_num

theorem kk_comm (x y : F3) : kk (x - y) = kk (y - x) := by simp only [kk_sub, eq_comm]

theorem GS_symm : (GS : Matrix (St a b ε) _ ℝ).IsSymm :=
  .ext fun σ τ => by simp only [GS, of_apply, @eq_comm _ (hol σ), kk_comm (res σ _)]

theorem GS_mul {κ : Type*} (f : F3 × F3 → (Tor a b → F3) → κ → ℝ) (σ : St a b ε) (s : κ) :
    ∑ τ, GS σ τ * f (hol τ) (res τ) s = ∑ q : Tor a b → F3, (∏ x, 2 / 3 * kk (res σ x - q x)) * f (hol σ) q s := by
  rw [← sum_sector σ]
  --> ⊢ ∑ τ, GS σ τ * f (hol τ) (res τ) s = ∑ τ, if hol τ = hol σ then (∏ x, 2 / 3 * kk (res σ x - res τ x)) * f (hol σ) (res τ) s else 0
  exact sum_congr rfl fun τ _ => by by_cases H : hol τ = hol σ <;> simp [GS, H]

theorem GS_idem : GS * GS = (GS : Matrix (St a b ε) _ ℝ) := by
  have (x y : F3) : 2 / 3 * kk (x - y) = ∑ z, 2 / 3 * kk (x - z) * (2 / 3 * kk (z - y)) := by
    simp [kk_sub, mul_sub, sub_mul]; /-> ⊢ (if x = y then 1 else 0) - 2 / 3 * 2⁻¹ = (if x = y then 1 else 0) - 2 / 3 * 2⁻¹ - (2 / 3 * 2⁻¹ - 3 * (2 / 3 * 2⁻¹ * (2 / 3 * 2⁻¹))) -/ norm_num
  ext σ τ
  --> σ τ : St a b ε  ⊢ (GS * GS) σ τ = GS σ τ
  refine (GS_mul (fun h q (τ : St a b ε) => if hol τ = h then ∏ x, 2 / 3 * kk (q x - res τ x) else 0) σ τ).trans ?_
  --> ⊢ (∑ q, (∏ x, 2 / 3 * kk (res σ x - q x)) * if hol τ = hol σ then ∏ x, 2 / 3 * kk (q x - res τ x) else 0) = GS σ τ
  rw [GS, of_apply]
  --> ⊢ … = if hol τ = hol σ then ∏ x, 2 / 3 * kk (res σ x - res τ x) else 0
  split
  --> h✝ : hol τ = hol σ
  --> ⊢ ∑ x, (∏ x_1, 2 / 3 * kk (res σ x_1 - x x_1)) * ∏ x_1, 2 / 3 * kk (x x_1 - res τ x_1) = ∏ x, 2 / 3 * kk (res σ x - res τ x)
  · simp only [this (res σ _) (res τ _), Fintype.prod_sum, ← prod_mul_distrib]
  --> h✝ : ¬hol τ = hol σ  ⊢ ∑ x, (∏ x_1, 2 / 3 * kk (res σ x_1 - x x_1)) * 0 = 0
  · simp

def Sm (u : ℤ × ℤ) (η : F3ˣ) (k : F3) : Matrix (St a b ε) (St a b ε) ℝ := (1 : Matrix _ _ ℝ).submatrix (act u η k) id

theorem Sm_mul {κ : Type*} (A : Matrix (St a b ε) κ ℝ) : (Sm u η k : Matrix (St a b ε) _ ℝ) * A = A.submatrix (act u η k) id :=
  one_submatrix_mul _ (.refl _) A

theorem Sm_mul_Sm : (Sm u η k : Matrix (St a b ε) _ ℝ) * Sm u' η' k' = Sm (u + u') (η * η') (η' * k + k') := by
  rw [Sm_mul, Sm, Sm, submatrix_submatrix]
  --> ⊢ submatrix 1 (⇑(act u' η' k') ∘ ⇑(act u η k)) (id ∘ id) = submatrix 1 (⇑(act (u + u') (η * η') (↑η' * k + k'))) id
  congr 1
  --> ⊢ ⇑(act u' η' k') ∘ ⇑(act u η k) = ⇑(act (u + u') (η * η') (↑η' * k + k'))
  ext σ x
  --> σ : St a b ε;  x : ℤ × ℤ
  --> ⊢ ((⇑(act u' η' k') ∘ ⇑(act u η k)) σ).val x = ((act (u + u') (η * η') (↑η' * k + k')) σ).val x
  simp [add_assoc, add_comm u]; /-> ⊢ ↑η' * (↑η * σ.val (x + (u' + u)) + k) + k' = ↑η * ↑η' * σ.val (x + (u' + u)) + (↑η' * k + k') -/ ring

theorem Sm_zero : (Sm 0 1 0 : Matrix (St a b ε) _ ℝ) = 1 := by
  have (σ : St a b ε) : act 0 1 0 σ = σ := by ext; /-> x✝ : ℤ × ℤ  ⊢ ((act 0 1 0) σ).val x✝ = σ.val x✝ -/ simp
  ext σ τ; rw [Sm, submatrix_apply]; erw [this σ]; /-> σ τ : St a b ε  ⊢ 1 σ (id τ) = 1 σ τ -/ rfl

theorem Sm_transpose : (Sm u η k : Matrix (St a b ε) _ ℝ)ᵀ = Sm (-u) η (-η * k) := by
  have (σ : St a b ε) : act u η k (act (-u) η (-η * k) σ) = σ := by ext; /-> ⊢ ((act u η k) ((act (-u) η (-↑η * k)) σ)).val x✝ = σ.val x✝ -/ simp [mul_add, ← mul_assoc, unit_sq]
  ext σ τ
  --> σ τ : St a b ε  ⊢ (Sm u η k)ᵀ σ τ = Sm (-u) η (-↑η * k) σ τ
  refine if_congr ?_ rfl rfl
  --> ⊢ (act u η k) τ = id σ ↔ (act (-u) η (-↑η * k)) σ = id τ
  rw [id, id, eq_comm, ← (act u η k).apply_eq_iff_eq (y := τ), this]

theorem Sm_commute {A : Matrix (St a b ε) (St a b ε) ℝ} (H : ∀ σ τ, A (act u η k σ) (act u η k τ) = A σ τ) :
    Commute (Sm u η k) A := by
  ext σ τ
  --> σ τ : St a b ε  ⊢ (Sm u η k * A) σ τ = (A * Sm u η k) σ τ
  obtain ⟨τ, rfl⟩ := (act u η k).surjective τ
  --> ⊢ (Sm u η k * A) σ ((act u η k) τ) = (A * Sm u η k) σ ((act u η k) τ)
  rw [Sm_mul, Sm, mul_submatrix_one]; /-> ⊢ A.submatrix (⇑(act u η k)) id σ ((act u η k) τ) = A.submatrix id (⇑(Equiv.symm (act u η k)) ∘ id) σ ((act u η k) τ) -/ simp [H]

theorem Sm_comm_GS : Commute (Sm u η k) (GS : Matrix (St a b ε) _ ℝ) := Sm_commute fun _ _ => GS_act

theorem Sm_comm_TS : Commute (Sm u η k) (TS a b ε) :=
  Sm_comm_GS.mul_right (.mul_right (Sm_commute fun σ τ => by simp [diagonal_apply, wS_act]) Sm_comm_GS)

theorem TS_symm : (TS a b ε).IsSymm := by simp [Matrix.IsSymm, TS, GS_symm.eq, mul_assoc]

/-- A shift and a sign, followed by the projector on Z3 singlets. -/
def Sh (u : ℤ × ℤ) (η : F3ˣ) : Matrix (St a b ε) (St a b ε) ℝ := (3 : ℝ)⁻¹ • ∑ k, Sm u η k

theorem Sm_mul_Sh : (Sm u η k : Matrix (St a b ε) _ ℝ) * Sh u' η' = Sh (u + u') (η * η') := by
  simp only [Sh, mul_smul_comm, mul_sum, Sm_mul_Sm]
  --> ⊢ 3⁻¹ • ∑ x, Sm (u + u') (η * η') (↑η' * k + x) = 3⁻¹ • ∑ k, Sm (u + u') (η * η') k
  exact congrArg _ (Equiv.sum_comp (.addLeft _) _)

theorem Sh_mul_Sh : (Sh u η : Matrix (St a b ε) _ ℝ) * Sh u' η' = Sh (u + u') (η * η') := by
  rw [Sh]
  --> ⊢ (3⁻¹ • ∑ k, Sm u η k) * Sh u' η' = Sh (u + u') (η * η')
  simp only [smul_mul_assoc, sum_mul, Sm_mul_Sh, sum_const, card_univ, ZMod.card]
  --> ⊢ 3⁻¹ • 3 • Sh (u + u') (η * η') = Sh (u + u') (η * η')
  module

theorem Sh_transpose : (Sh u η : Matrix (St a b ε) _ ℝ)ᵀ = Sh (-u) η := by
  simp only [Sh, transpose_smul, transpose_sum, Sm_transpose]
  --> ⊢ 3⁻¹ • ∑ x, Sm (-u) η (-↑η * x) = 3⁻¹ • ∑ k, Sm (-u) η k
  exact congrArg _ (Equiv.sum_comp (-η).mulLeft _)

theorem Sm_comm_Sh : Commute (Sm u η k) (Sh u' η' : Matrix (St a b ε) _ ℝ) := transpose_injective <| by
  --> ⊢ (Sm u η k * Sh u' η')ᵀ = (Sh u' η' * Sm u η k)ᵀ
  rw [Sm_mul_Sh]; /-> ⊢ (Sh (u + u') (η * η'))ᵀ = (Sh u' η' * Sm u η k)ᵀ -/ simp only [transpose_mul, Sh_transpose, Sm_transpose, Sm_mul_Sh, neg_add]

theorem Sh_comm_TS : Commute (Sh u η) (TS a b ε) := .smul_left (.sum_left _ _ _ fun _ _ => Sm_comm_TS) _

theorem trace_Sh (ha : 0 < a) (hb : 0 < b) (hc : 0 < c) : trace (Sh u η * TS a b ε ^ c) = Wq a b ε u η c := by
  let A : Matrix (St a b ε) _ ℝ := diagonal (fun σ => (3 / 2) ^ (a * b) * wS σ) * GS
  have e1 (n : ℕ) : A ^ (n + 1) * GS = A ^ (n + 1) := by simp only [pow_succ, A, mul_assoc, GS_idem]
  have e2 (n : ℕ) : TS a b ε ^ (n + 1) = GS * A ^ (n + 1) := by
    induction n with
    --> ⊢ TS a b ε ^ (0 + 1) = GS * A ^ (0 + 1)
    | zero => simp [TS, A]
    --> ih : TS a b ε ^ (n + 1) = GS * A ^ (n + 1)  ⊢ TS a b ε ^ (n + 1 + 1) = GS * A ^ (n + 1 + 1)
    | succ n ih => rw [pow_succ, ih, TS, ← mul_assoc, mul_assoc GS, e1, mul_assoc, ← pow_succ]
  have e3 (k : F3) : trace (Sm u η k * TS a b ε ^ c) = ∑ x, (A ^ c) (act u η k x) x := by
    obtain ⟨n, rfl⟩ := Nat.exists_eq_add_one.2 hc
    --> n : ℕ;  hc : 0 < n + 1
    --> ⊢ (Sm u η k * TS a b ε ^ (n + 1)).trace = ∑ x, (A ^ (n + 1)) ((act u η k) x) x
    rw [e2, Sm_comm_GS.left_comm, trace_mul_comm, mul_assoc, e1, Sm_mul]; /-> ⊢ ((A ^ (n + 1)).submatrix (⇑(act u η k)) id).trace = ∑ x, (A ^ (n + 1)) ((act u η k) x) x -/ rfl
  simp only [Sh, smul_mul_assoc, sum_mul, trace_smul, trace_sum, e3, Wq, smul_eq_mul]
  --> ⊢ 3⁻¹ * ∑ x, ∑ x_1, (A ^ c) ((act u η x) x_1) x_1 = 3⁻¹ * ∑' (σ : { σ // Lat a b ε u η c σ }), (32 / 33) ^ (a * b * c) * cuboid c a b (wt ↑σ)
  choose h1 H1 using fun σ : {σ // Lat a b ε u η c σ} => σ.2.1
  --> h1 : { σ // Lat a b ε u η c σ } → F3
  --> H1 : ∀ (σ : { σ // Lat a b ε u η c σ }) (x : X3), ↑ε * ↑σ (x + (0, ↑a, 0)) + h1 σ = ↑σ x
  choose h2 H2 using fun σ : {σ // Lat a b ε u η c σ} => σ.2.2.1
  --> h2 : { σ // Lat a b ε u η c σ } → F3
  --> H2 : ∀ (σ : { σ // Lat a b ε u η c σ }) (x : X3), ↑1 * ↑σ (x + (0, 0, ↑b)) + h2 σ = ↑σ x
  choose h3 H3 using fun σ : {σ // Lat a b ε u η c σ} => σ.2.2.2
  --> h3 : { σ // Lat a b ε u η c σ } → F3
  --> H3 : ∀ (σ : { σ // Lat a b ε u η c σ }) (x : X3), ↑η * ↑σ (x + (↑c, u)) + h3 σ = ↑σ x
  let f (σ : {σ // Lat a b ε u η c σ}) (t : ℤ) : St a b ε := ⟨fun x => σ.1 (t, x), ⟨ha, hb⟩,
    ⟨h1 σ, fun x => by simpa using H1 σ (t, x)⟩, ⟨h2 σ, fun x => by simpa using H2 σ (t, x)⟩⟩
  have hf : ∀ σ t, hol (f σ t) = (h1 σ, h2 σ) := fun σ t =>
    hol_eq (fun x y => by simpa using H1 σ (t, x, y)) fun x y => by simpa using H2 σ (t, x, y)
  rw [path_sum hc (act u η) A h3 f (fun σ τ H => Subtype.ext (funext fun x => congr(($H x.1).1 x.2)))
    fun σ t => St.ext fun x => H3 σ (t, x)]
  --> ⊢ 3⁻¹ * ∑' (σ : { σ // Lat a b ε u η c σ }), ∏ t, A (f σ ↑↑t) (f σ (↑↑t + 1)) = …
  · congr! 3 with σ
    --> σ : { σ // Lat a b ε u η c σ }
    --> ⊢ ∏ t, A (f σ ↑↑t) (f σ (↑↑t + 1)) = (32 / 33) ^ (a * b * c) * cuboid c a b (wt ↑σ)
    simp only [A, diagonal_mul, GS, of_apply, hf, if_true, wS, cuboid, wt, prod_mul_distrib, Fintype.prod_prod_type,
      Fin.prod_const]
    simp only [bond, res, f, Prod.mk_add_mk, add_zero, div_pow]
    field_simp
    ring
  --> ⊢ ∀ (k : F3) (x : ℤ → St a b ε), (∀ (t : ℤ), (act u η k) (x (t + ↑c)) = x t) → (∀ (t : Fin c), A (x ↑↑t) (x (↑↑t + 1)) ≠ 0) → ∃ σ, h3 σ = k ∧ f σ = x
  intro k x hx hA
  --> k : F3;  x : ℤ → St a b ε;  hx : ∀ (t : ℤ), (act u η k) (x (t + ↑c)) = x t
  --> hA : ∀ (t : Fin c), A (x ↑↑t) (x (↑↑t + 1)) ≠ 0
  have : Periodic (fun t => hol (x t)) 1 := periodic_forall hc
    (fun t => by beta_reduce; /-> t : ℤ  ⊢ hol (x (t + ↑c + 1)) = hol (x (t + ↑c)) ↔ hol (x (t + 1)) = hol (x t) -/ rw [← hx t, ← hx (t + 1), hol_act_inj, add_right_comm])
    fun t => by_contra fun H => hA t (by simp [A, GS, H])
  have H (t : ℤ) : hol (x 0) = hol (x t) := by simpa using periodic_emod this t
  have H' (p : X3) : η * (x (p.1 + c)).1 (p.2 + u) + k = (x p.1).1 p.2 := congr($(hx p.1).1 p.2)
  let σ : {σ // Lat a b ε u η c σ} := ⟨fun p => (x p.1).1 p.2,
    ⟨(hol (x 0)).1, fun (t, i, j) => by simpa [H t] using hol_fst (x t) i j⟩,
    ⟨(hol (x 0)).2, fun (t, i, j) => by simpa [H t] using hol_snd (x t) i j⟩, k, H'⟩
  exact ⟨σ, add_left_cancel ((H3 σ 0).trans (H' 0).symm), rfl⟩

/-- The projector on Z3 singlets that are also invariant under the sign `η`. -/
def PS (η : F3ˣ) : Matrix (St a b ε) (St a b ε) ℝ := (2 : ℝ)⁻¹ • (Sh 0 1 + Sh 0 η)

theorem PS_sector : Sector (PS η) (TS a b ε) := by
  refine ⟨by simp [Matrix.IsSymm, PS, Sh_transpose], ?_, (Sh_comm_TS.add_left Sh_comm_TS).smul_left _⟩
  --> ⊢ PS η * PS η = PS η
  have : η * η = 1 := Units.ext (unit_sq η)
  simp only [PS, smul_mul_assoc, mul_smul_comm, mul_add, add_mul, Sh_mul_Sh, add_zero, mul_one, one_mul, this]
  --> ⊢ 2⁻¹ • (2⁻¹ • (Sh 0 1 + Sh 0 η) + 2⁻¹ • (Sh 0 η + Sh 0 1)) = 2⁻¹ • (Sh 0 1 + Sh 0 η)
  module

/-- The transfer matrix of the `a × b` torus twisted by `ε`, in the sector `η`, with an extra weight `z` per site. -/
def MS (z : ℝ) (a b : ℕ) (ε η : F3ˣ) : Matrix (St a b ε) (St a b ε) ℝ := z ^ (a * b) • (PS η * TS a b ε)

variable {z : ℝ}

theorem MS_symm : (MS z a b ε η).IsSymm := (PS_sector.isSymm TS_symm).smul _

theorem Sm_comm_MS : Commute (Sm u η' k) (MS z a b ε η) :=
  .smul_right (.mul_right (.smul_right (Sm_comm_Sh.add_right Sm_comm_Sh) _) Sm_comm_TS) _

theorem trace_Sm_MS (ha : 0 < a) (hb : 0 < b) (hc : 0 < c) :
    trace (Sm u 1 0 * MS z a b ε η ^ c) = z ^ (a * b * c) * ((Wq a b ε u 1 c + Wq a b ε u η c) / 2) := by
  rw [MS, smul_pow, PS_sector.pow hc, mul_smul_comm, ← mul_assoc, PS, mul_smul_comm, mul_add]
  --> ⊢ ((z ^ (a * b)) ^ c • (2⁻¹ • (Sm u 1 0 * Sh 0 1 + Sm u 1 0 * Sh 0 η) * TS a b ε ^ c)).trace = …
  simp only [Sm_mul_Sh, smul_mul_assoc, add_mul, trace_smul, trace_add, trace_Sh ha hb hc, add_zero, one_mul, smul_eq_mul]
  --> ⊢ (z ^ (a * b)) ^ c * (2⁻¹ * (Wq a b ε u 1 c + Wq a b ε u η c)) = …
  ring

theorem trace_MS (ha : 0 < a) (hb : 0 < b) (hc : 0 < c) :
    trace (MS z a b ε η ^ c) = z ^ (a * b * c) * ((Wq a b ε 0 1 c + Wq a b ε 0 η c) / 2) := by
  rw [← trace_Sm_MS ha hb hc, Sm_zero, one_mul]

end Ice.Gauge
end
end

section -- Ice.Frame
/-! From the gauged spin basis to bond bases (owner: helper5). -/
noncomputable section
namespace Ice.Gauge
open Matrix Finset Function

variable {V A ι κ : Type*} [Fintype V] [DecidableEq V] [Fintype A] [Fintype ι] [Fintype κ] [DecidableEq κ]
variable {a b c n : ℕ} {ε η : F3ˣ} {k : F3} {h h' : F3 × F3}

def kpow (V : Type*) [Fintype V] (U : Matrix A ι ℝ) : Matrix (V → A) (V → ι) ℝ := of fun q s => ∏ x, U (q x) (s x)

theorem kpow_mul (U : Matrix A ι ℝ) {κ : Type*} (W : Matrix ι κ ℝ) : kpow V U * kpow V W = kpow V (U * W) := by
  ext; /-> i✝ : V → A;  j✝ : V → κ  ⊢ (kpow V U * kpow V W) i✝ j✝ = kpow V (U * W) i✝ j✝ -/ simp only [mul_apply, kpow, of_apply, Fintype.prod_sum, prod_mul_distrib]

theorem kpow_tight {U : Matrix A κ ℝ} {c : ℝ} (h : Uᵀ * U = c • 1) : (kpow V U)ᵀ * kpow V U = c ^ Fintype.card V • 1 := by
  refine (kpow_mul Uᵀ U).trans ?_
  --> ⊢ kpow V (Uᵀ * U) = c ^ Fintype.card V • 1
  ext; /-> i✝ j✝ : V → κ  ⊢ kpow V (Uᵀ * U) i✝ j✝ = (c ^ Fintype.card V • 1) i✝ j✝ -/ simp [h, kpow, one_apply, prod_ite_zero, funext_iff]

/-- `U q` is the bond vector of the spins `q`, and `g η k` represents `q ↦ η q + k`. -/
structure Frame (U : Matrix (V → F3) κ ℝ) (g : F3ˣ → F3 → Matrix κ κ ℝ) : Prop where
  gram : ∀ q q', U q ⬝ᵥ U q' = ∏ x, kk (q x - q' x)
  tight : Uᵀ * U = (3 / 2 : ℝ) ^ Fintype.card V • 1
  rep : ∀ η k q, (U * g η k) q = U fun x => η * q x + k

def rotN (k s t : ℕ) : ℝ :=
  if s = t then (if k = 0 then 1 else -0.5) else if k = 0 then 0 else if k + t = 2 then √3 / 2 else -√3 / 2

def v1 : Matrix F3 (Fin 2) ℝ := of fun q s => rotN q.val 0 s

def g1 (η : F3ˣ) (k : F3) : Matrix (Fin 2) (Fin 2) ℝ := of fun s t => if η = 1 ∨ s = 0 then rotN k.val s t else -rotN k.val s t

theorem F3_cases : ∀ q : F3, q = (0 : ℕ) ∨ q = (1 : ℕ) ∨ q = (2 : ℕ) := by decide

theorem unit_cases : ∀ η : F3ˣ, η = 1 ∨ η = -1 := by decide

theorem sum_F3 {M : Type*} [AddCommMonoid M] (f : F3 → M) : ∑ q, f q = ∑ q ∈ range 3, f q := by
  rw [sum_range]; /-> ⊢ ∑ q, f q = ∑ i, f ↑↑i -/ exact sum_congr rfl fun q _ => congrArg f (ZMod.natCast_zmod_val (n := 3) q).symm

theorem v1_gram (q q' : F3) : (v1 * v1ᵀ) q q' = kk (q - q') := by
  have := Real.mul_self_sqrt (x := 3) (by simp)
  --> this : √3 * √3 = 3
  rcases F3_cases q with rfl | rfl | rfl <;> rcases F3_cases q' with rfl | rfl | rfl <;>
    simp only [mul_apply, transpose_apply, v1, of_apply, ZMod.val_natCast] <;> simp +decide [kk, rotN] <;> linarith

theorem v1_tight : v1ᵀ * v1 = (3 / 2 : ℝ) • 1 := by
  have := Real.mul_self_sqrt (x := 3) (by simp)
  --> this : √3 * √3 = 3
  ext s t
  --> s t : Fin 2  ⊢ (v1ᵀ * v1) s t = ((3 / 2) • 1) s t
  simp only [mul_apply, transpose_apply, v1, of_apply, sum_F3, ZMod.val_natCast]
  --> ⊢ ∑ x ∈ range 3, rotN (x % 3) 0 ↑s * rotN (x % 3) 0 ↑t = ((3 / 2) • 1) s t
  fin_cases s <;> fin_cases t <;> simp [sum_range_succ, rotN] <;> linarith

theorem v1_rep (η : F3ˣ) (k q : F3) : (v1 * g1 η k) q = v1 (η * q + k) := by
  have := Real.mul_self_sqrt (x := 3) (by simp)
  --> this : √3 * √3 = 3
  ext s
  --> s : Fin 2  ⊢ (v1 * g1 η k) q s = v1 (↑η * q + k) s
  simp only [mul_apply, v1, g1, of_apply, Fin.sum_univ_two]
  --> ⊢ ((rotN (ZMod.val q) 0 ↑0 * if η = 1 ∨ True then rotN (ZMod.val k) ↑0 ↑s else -rotN (ZMod.val k) ↑0 ↑s) + rotN (ZMod.val q) 0 ↑1 * if η = 1 ∨ 1 = 0 then rotN (ZMod.val k) ↑1 ↑s else -rotN (ZMod.val k) ↑1 ↑s) = rotN (ZMod.val (↑η * q + k)) 0 ↑s
  rcases F3_cases q with rfl | rfl | rfl <;> rcases F3_cases k with rfl | rfl | rfl <;> rcases unit_cases η with rfl | rfl <;>
    fin_cases s <;> simp +decide only [rotN, ↓reduceIte] <;> linarith

theorem frame_bits (e : κ ≃ (V → Fin 2)) : Frame ((kpow V v1).submatrix id e) fun η k => (kpow V (g1 η k)).submatrix e e where
  gram q q' := (e.sum_comp fun s => kpow V v1 q s * kpow V v1 q' s).trans <|
    (congr($(kpow_mul v1 v1ᵀ) q q')).trans (prod_congr rfl fun _ _ => v1_gram ..)
  tight := by
    --> ⊢ ((kpow V v1).submatrix id ⇑e)ᵀ * (kpow V v1).submatrix id ⇑e = (3 / 2) ^ Fintype.card V • 1
    rw [transpose_submatrix, ← submatrix_mul _ _ _ _ _ bijective_id, kpow_tight v1_tight, ← submatrix_one_equiv e]; /-> ⊢ ((3 / 2) ^ Fintype.card V • 1).submatrix ⇑e ⇑e = (3 / 2) ^ Fintype.card V • submatrix 1 ⇑e ⇑e -/ rfl
  rep η k q := by ext; rw [submatrix_mul_equiv, kpow_mul]; /-> x✝ : κ  ⊢ (kpow V (v1 * g1 η k)).submatrix id (⇑e) q x✝ = (kpow V v1).submatrix id (⇑e) (fun x => ↑η * q x + k) x✝ -/ simp [kpow, v1_rep]

def cols : (Tor a b → F3) ≃ (Fin b → Fin a → F3) := (Equiv.curry ..).trans (Equiv.piComm _)

def ringU (U : Matrix (Fin a → F3) κ ℝ) (b : ℕ) : Matrix (Tor a b → F3) (Fin b → κ) ℝ := (kpow _ U).submatrix cols id

theorem Frame.ring {U : Matrix (Fin a → F3) κ ℝ} {g} (H : Frame U g) (b : ℕ) : Frame (ringU U b) fun η k => onsite (g η k) where
  gram q q' := (congr($(kpow_mul U Uᵀ) (cols q) (cols q'))).trans <| by
    --> ⊢ kpow (Fin b) (U * Uᵀ) (cols q) (cols q') = ∏ x, kk (q x - q' x)
    rw [Fintype.prod_prod_type_right, kpow, of_apply]; /-> ⊢ ∏ x, (U * Uᵀ) (cols q x) (cols q' x) = ∏ y, ∏ x, kk (q (x, y) - q' (x, y)) -/ exact prod_congr rfl fun _ _ => H.gram ..
  tight := by rw [ringU, transpose_submatrix, submatrix_mul_equiv, kpow_tight H.tight]; /-> ⊢ (((3 / 2) ^ Fintype.card (Fin a)) ^ Fintype.card (Fin b) • 1).submatrix id id = (3 / 2) ^ Fintype.card (Tor a b) • 1 -/ simp [pow_mul]
  rep η k q := funext fun s => (congr($(kpow_mul U (g η k)) (cols q) s)).trans (by simp only [kpow, of_apply, H.rep]; /-> ⊢ ∏ x, U (fun x_1 => ↑η * cols q x x_1 + k) (s x) = ringU U b (fun x => ↑η * q x + k) s -/ rfl)

def nxt (ε : F3ˣ) (k : F3) (f : Fin n → F3) (i : Fin n) : F3 :=
  if i + 1 = n then ε * (f (finRotate n i) - k) else f (finRotate n i)

theorem finRotate_val (i : Fin n) : (finRotate n i : ℕ) = (i + 1) % n := by
  obtain ⟨n, rfl⟩ := Nat.exists_eq_add_one.2 i.pos
  --> i : Fin (n + 1)  ⊢ ↑((finRotate (n + 1)) i) = (↑i + 1) % (n + 1)
  simp [Fin.val_add]

theorem nxt_eq {f : ℤ → F3} (H : ∀ t, ε * f (t + n) + k = f t) (i : Fin n) : nxt ε k (fun j : Fin n => f j) i = f (i + 1) := by
  rw [nxt, finRotate_val]
  --> ⊢ (if ↑i + 1 = n then ↑ε * (f ↑((↑i + 1) % n) - k) else f ↑((↑i + 1) % n)) = f (↑↑i + 1)
  split_ifs with e
  --> e : ↑i + 1 = n  ⊢ ↑ε * (f ↑((↑i + 1) % n) - k) = f (↑↑i + 1)
  · rw [← Nat.cast_add_one, e, Nat.mod_self, ← H]; /-> ⊢ ↑ε * (↑ε * f (↑0 + ↑n) + k - k) = f ↑n -/ simp [← mul_assoc, unit_sq]
  --> e : ¬↑i + 1 = n  ⊢ f ↑((↑i + 1) % n) = f (↑↑i + 1)
  · rw [Nat.mod_eq_of_lt (by omega)]; /-> ⊢ f ↑(↑i + 1) = f (↑↑i + 1) -/ rfl

/-- The weight of a column of spins. -/
def colW (ε : F3ˣ) (k : F3) (q : Fin a → F3) : ℝ := ∏ i, 32 / 33 * kk (q i - nxt ε k q i)

def wY (ε : F3ˣ) (h : F3 × F3) (q : Fin b → Fin a → F3) : ℝ :=
  ∏ j, colW ε h.1 (q j) * ∏ i, kk (q j i - nxt 1 h.2 (q · i) j)

theorem wS_eq (σ : St a b ε) : wS σ = wY ε (hol σ) (cols (res σ)) := by
  simp only [wS, wY, colW, Fintype.prod_prod_type_right, ← prod_mul_distrib, mul_assoc, bond, Prod.mk_add_mk, add_zero]
  --> ⊢ ∏ x, ∏ x_1, 32 / 33 * (kk (σ.val (↑↑x_1, ↑↑x) - σ.val (↑↑x_1 + 1, ↑↑x)) * kk (σ.val (↑↑x_1, ↑↑x) - σ.val (↑↑x_1, ↑↑x + 1))) = ∏ j, ∏ x, 32 / 33 * (kk (cols (res σ) j x - nxt ε (hol σ).1 (cols (res σ) j) x) * kk (cols (res σ) j x - nxt 1 (hol σ).2 (fun x_1 => cols (res σ) x_1 x) j))
  congr! 6 with j _ i
  --> j : Fin b;  a✝¹ : j ∈ univ;  i : Fin a;  a✝ : i ∈ univ
  --> ⊢ σ.val (↑↑i + 1, ↑↑j) = nxt ε (hol σ).1 (cols (res σ) j) i
  · exact (nxt_eq (f := fun x => σ.1 (x, j)) (hol_fst σ · j) i).symm
  --> j : Fin b;  a✝¹ : j ∈ univ;  i : Fin a;  a✝ : i ∈ univ
  --> ⊢ σ.val (↑↑i, ↑↑j + 1) = nxt 1 (hol σ).2 (fun x => cols (res σ) x i) j
  · exact (nxt_eq (f := fun y => σ.1 (i, y)) (by simpa using hol_snd σ i) j).symm

def Rm (U : Matrix (Tor a b → F3) κ ℝ) (ε : F3ˣ) (h : F3 × F3) : Matrix κ κ ℝ :=
  of fun s t => ∑ q, wY ε h (cols q) * (U q s * U q t)

theorem ringOp_eq_Rm {U : Matrix (Fin a → F3) κ ℝ} {g} (H : Frame U g) (hb : 0 < b) :
    ringOp (cpTen (colW ε 0) U) b = Rm (ringU U b) ε 0 := by
  ext s t
  --> s t : Fin b → κ  ⊢ ringOp (cpTen (colW ε 0) U) b s t = Rm (ringU U b) ε 0 s t
  simp only [ringT, Rm, of_apply, one_mul, trace_oprod_eq_sum hb, hmat, cpTen, Fintype.prod_sum]
  --> ⊢ ∑ x, ∑ x_1, ∏ i, colW ε 0 (x_1 i) * (U (x_1 i) (x i) * U (x_1 i) (s i) * U (x_1 i) (x ((finRotate b) i)) * U (x_1 i) (t i)) = ∑ q, wY ε 0 (cols q) * (ringU U b q s * ringU U b q t)
  rw [sum_comm, ← cols.sum_comp]
  --> ⊢ ∑ i, ∑ x, ∏ i_1, colW ε 0 (cols i i_1) * (U (cols i i_1) (x i_1) * U (cols i i_1) (s i_1) * U (cols i i_1) (x ((finRotate b) i_1)) * U (cols i i_1) (t i_1)) = …
  refine sum_congr rfl fun q _ => ?_
  --> q : Tor a b → F3;  x✝ : q ∈ univ
  --> ⊢ ∑ x, ∏ i, colW ε 0 (cols q i) * (U (cols q i) (x i) * U (cols q i) (s i) * U (cols q i) (x ((finRotate b) i)) * U (cols q i) (t i)) = …
  simp only [ringU, submatrix_apply, kpow, of_apply, id, wY, nxt, Prod.fst_zero, Prod.snd_zero, sub_zero, Units.val_one,
    one_mul, ite_self, ← H.gram, prod_mul_distrib, ← sum_bond (finRotate b) (U <| cols q ·), mul_sum, sum_mul]
  --> ⊢ ∑ x, (∏ x, colW ε 0 (cols q x)) * ((((∏ x_1, U (cols q x_1) (x x_1)) * ∏ x, U (cols q x) (s x)) * ∏ x_1, U (cols q x_1) (x ((finRotate b) x_1))) * ∏ x, U (cols q x) (t x)) = ∑ i, (∏ x, colW ε 0 (cols q x)) * ((∏ x, U (cols q x) (i x)) * ∏ x, U (cols q x) (i ((finRotate b) x))) * ((∏ x, U (cols q x) (s x)) * ∏ x, U (cols q x) (t x))
  congr! 1; /-> a✝ : x✝ ∈ univ  ⊢ (∏ x, colW ε 0 (cols q x)) * ((((∏ x, U (cols q x) (x✝ x)) * ∏ x, U (cols q x) (s x)) * ∏ x, U (cols q x) (x✝ ((finRotate b) x))) * ∏ x, U (cols q x) (t x)) = (∏ x, colW ε 0 (cols q x)) * ((∏ x, U (cols q x) (x✝ x)) * ∏ x, U (cols q x) (x✝ ((finRotate b) x))) * … -/ ring

def JS (ε : F3ˣ) (U : Matrix (Tor a b → F3) κ ℝ) (h : F3 × F3) : Matrix (St a b ε) κ ℝ :=
  of fun σ s => if hol σ = h then U (res σ) s else 0

def avg (g : F3ˣ → F3 → Matrix κ κ ℝ) (η : F3ˣ) : Matrix κ κ ℝ := (6 : ℝ)⁻¹ • (∑ k, g 1 k + ∑ k, g η k)

theorem pow_intertwine [DecidableEq ι] {M : Matrix ι ι ℝ} {N : Matrix κ κ ℝ} {J : Matrix ι κ ℝ} (h : M * J = J * N) (n : ℕ) :
    M ^ n * J = J * N ^ n := by
  simp only [← oprod_const]; /-> ⊢ (oprod fun x => M) * J = J * oprod fun x => N -/ exact oprod_intertwine fun _ => h

theorem mom_intertwine [DecidableEq ι] {M : Matrix ι ι ℝ} {N : Matrix κ κ ℝ} {J : Matrix ι κ ℝ} (hM : M.IsSymm) (h : M * J = J * N)
    (v : κ → ℝ) (i j : ℕ) : mom M (J *ᵥ v) (i + j) = (N ^ i *ᵥ v) ⬝ᵥ (Jᵀ * J) *ᵥ N ^ j *ᵥ v := by
  simp only [mom_add hM, mulVec_mulVec, pow_intertwine h]
  --> ⊢ (J * N ^ i) *ᵥ v ⬝ᵥ (J * N ^ j) *ᵥ v = N ^ i *ᵥ v ⬝ᵥ (Jᵀ * J * N ^ j) *ᵥ v
  simp only [← mulVec_mulVec]
  --> ⊢ J *ᵥ N ^ i *ᵥ v ⬝ᵥ J *ᵥ N ^ j *ᵥ v = N ^ i *ᵥ v ⬝ᵥ Jᵀ *ᵥ J *ᵥ N ^ j *ᵥ v
  rw [dotProduct_mulVec _ Jᵀ, vecMul_transpose]

namespace Frame
variable {U : Matrix (Tor a b → F3) κ ℝ} {g : F3ˣ → F3 → Matrix κ κ ℝ} (H : Frame U g)
include H

theorem GS_diag (f : F3 × F3 → (Tor a b → F3) → ℝ) :
    (GS : Matrix (St a b ε) _ ℝ) * (diagonal (fun σ : St a b ε => (3 / 2) ^ (a * b) * f (hol σ) (res σ)) * JS ε U h) =
      JS ε U h * of fun s t => ∑ q, f h q * (U q s * U q t) := by
  ext σ t
  --> σ : St a b ε;  t : κ  ⊢ (GS * …) σ t = (JS ε U h * …) σ t
  rw [mul_apply]
  --> ⊢ ∑ j, GS σ j * … j t = …
  simp only [diagonal_mul]
  --> ⊢ ∑ x, GS σ x * ((3 / 2) ^ (a * b) * f (hol x) (res x) * JS ε U h x t) = …
  refine (GS_mul (fun h' q t => (3 / 2) ^ (a * b) * f h' q * if h' = h then U q t else 0) σ t).trans ?_
  --> ⊢ ∑ q, (∏ x, 2 / 3 * kk (res σ x - q x)) * ((3 / 2) ^ (a * b) * f (hol σ) q * if hol σ = h then U q t else 0) = …
  simp only [mul_apply, JS, of_apply]
  --> ⊢ … = ∑ j, (if hol σ = h then U (res σ) j else 0) * ∑ q, f h q * (U q j * U q t)
  split_ifs with e
  swap; /-> e : ¬hol σ = h  ⊢ ∑ x, (∏ x_1, 2 / 3 * kk (res σ x_1 - x x_1)) * ((3 / 2) ^ (a * b) * f (hol σ) x * 0) = ∑ x, 0 * ∑ q, f h q * (U q x * U q t) -/ simp
  --> e : hol σ = h
  --> ⊢ ∑ x, (∏ x_1, 2 / 3 * kk (res σ x_1 - x x_1)) * ((3 / 2) ^ (a * b) * f (hol σ) x * U x t) = ∑ x, U (res σ) x * ∑ q, f h q * (U q x * U q t)
  simp only [e, prod_mul_distrib, ← H.gram, dotProduct, mul_sum, sum_mul, prod_const, card_univ, Fintype.card_prod, Fintype.card_fin]
  --> ⊢ ∑ x, ∑ i, (2 / 3) ^ (a * b) * (U (res σ) i * U x i) * ((3 / 2) ^ (a * b) * f h x * U x t) = ∑ x, ∑ i, U (res σ) x * (f h i * (U i x * U i t))
  rw [sum_comm]
  --> ⊢ ∑ y, ∑ x, (2 / 3) ^ (a * b) * (U (res σ) y * U x y) * ((3 / 2) ^ (a * b) * f h x * U x t) = …
  congr! 2; simp only [div_pow]; /-> a✝¹ : x✝¹ ∈ univ;  x✝ : Tor a b → F3;  a✝ : x✝ ∈ univ  ⊢ 2 ^ (a * b) / 3 ^ (a * b) * (U (res σ) x✝¹ * U x✝ x✝¹) * (3 ^ (a * b) / 2 ^ (a * b) * f h x✝ * U x✝ t) = U (res σ) x✝¹ * (f h x✝ * (U x✝ x✝¹ * U x✝ t)) -/ field_simp

theorem TS_JS : TS a b ε * JS ε U h = JS ε U h * Rm U ε h := by
  have e : (GS : Matrix (St a b ε) _ ℝ) * JS ε U h = JS ε U h := by
    have := H.GS_diag (ε := ε) (h := h) 1
    --> this : GS * ((diagonal fun σ => (3 / 2) ^ (a * b) * 1 (hol σ) (res σ)) * JS ε U h) = JS ε U h * of fun s t => ∑ q, 1 h q * (U q s * U q t)
    simp only [Pi.one_apply, one_mul, mul_one, ← smul_one_eq_diagonal] at this
    --> this : GS * ((3 / 2) ^ (a * b) • 1 * JS ε U h) = JS ε U h * of fun s t => ∑ x, U x s * U x t
    change _ = JS ε U h * (Uᵀ * U) at this
    --> this : GS * ((3 / 2) ^ (a * b) • 1 * JS ε U h) = JS ε U h * (Uᵀ * U)
    simp only [H.tight, Fintype.card_prod, Fintype.card_fin, Matrix.mul_smul, Matrix.smul_mul, Matrix.mul_one, Matrix.one_mul] at this
    --> this : (3 / 2) ^ (a * b) • (GS * JS ε U h) = (3 / 2) ^ (a * b) • JS ε U h
    exact smul_right_injective (r := (3 / 2 : ℝ) ^ (a * b)) _ (by positivity) this
  --> e : GS * JS ε U h = JS ε U h
  simp only [TS, Matrix.mul_assoc, e, wS_eq]
  --> ⊢ GS * ((diagonal fun σ => (3 / 2) ^ (a * b) * wY ε (hol σ) (cols (res σ))) * JS ε U h) = JS ε U h * Rm U ε h
  exact H.GS_diag fun h q => wY ε h (cols q)

theorem Sm_JS (e : h' = (η * h.1 + (k - ε * k), η * h.2)) : (Sm 0 η k : Matrix (St a b ε) _ ℝ) * JS ε U h' = JS ε U h * g η k := by
  ext σ t
  --> σ : St a b ε;  t : κ  ⊢ (Sm 0 η k * JS ε U h') σ t = (JS ε U h * g η k) σ t
  have : hol (act 0 η k σ) = h' ↔ hol σ = h := by simp [e, hol_act, Prod.ext_iff]
  rw [Sm_mul]
  --> ⊢ (JS ε U h').submatrix (⇑(act 0 η k)) id σ t = (JS ε U h * g η k) σ t
  simp only [mul_apply, submatrix_apply, JS, of_apply, this]
  --> ⊢ (if hol σ = h then U (res ((act 0 η k) σ)) (id t) else 0) = ∑ j, (if hol σ = h then U (res σ) j else 0) * g η k j t
  split
  --> h✝ : hol σ = h  ⊢ U (res ((act 0 η k) σ)) (id t) = ∑ x, U (res σ) x * g η k x t
  · rw [← mul_apply, H.rep]; unfold res; /-> ⊢ U (fun x => ((act 0 η k) σ).val (↑↑x.1, ↑↑x.2)) (id t) = U (fun x => ↑η * σ.val (↑↑x.1, ↑↑x.2) + k) t -/ simp
  --> h✝ : ¬hol σ = h  ⊢ 0 = ∑ x, 0 * g η k x t
  · simp

theorem JS_JS (ha : 0 < a) (hb : 0 < b) (hh : ε * h.2 = h.2) :
    (JS ε U h)ᵀ * JS ε U h' = if h = h' then (3 / 2 : ℝ) ^ (a * b) • 1 else 0 := by
  obtain ⟨σ, rfl, -⟩ := exists_st ha hb hh 0
  --> σ : St a b ε;  hh : ↑ε * (hol σ).2 = (hol σ).2
  --> ⊢ (JS ε U (hol σ))ᵀ * JS ε U h' = if hol σ = h' then (3 / 2) ^ (a * b) • 1 else 0
  split_ifs with e
  --> e : hol σ = h'  ⊢ (JS ε U (hol σ))ᵀ * JS ε U h' = (3 / 2) ^ (a * b) • 1
  · refine .trans ?_ (by simpa using H.tight)
    --> ⊢ (JS ε U (hol σ))ᵀ * JS ε U h' = Uᵀ * U
    ext s t
    --> s t : κ  ⊢ ((JS ε U (hol σ))ᵀ * JS ε U h') s t = (Uᵀ * U) s t
    simp only [mul_apply, JS, transpose_apply, of_apply, ← e, ite_zero_mul_ite_zero, and_self]
    --> ⊢ (∑ j, if hol j = hol σ then U (res j) s * U (res j) t else 0) = ∑ j, U j s * U j t
    exact sum_sector σ fun q => U q s * U q t
  --> e : ¬hol σ = h'  ⊢ (JS ε U (hol σ))ᵀ * JS ε U h' = 0
  · ext s t
    --> s t : κ  ⊢ ((JS ε U (hol σ))ᵀ * JS ε U h') s t = 0 s t
    exact sum_eq_zero fun τ _ => by simp only [JS, transpose_apply, of_apply]; /-> τ : St a b ε;  x✝ : τ ∈ univ  ⊢ ((if hol τ = hol σ then U (res τ) s else 0) * if hol τ = h' then U (res τ) t else 0) = 0 -/ grind

theorem MS_JS (hh : η = 1 ∨ h = 0) : MS 1 a b 1 η * JS 1 U h = JS 1 U h * (avg g η * Rm U 1 h) := by
  have e {η : F3ˣ} (hh : η = 1 ∨ h = 0) (k) := H.Sm_JS (ε := 1) (η := η) (h := h) (h' := h) (k := k) (by rcases hh with rfl | rfl <;> ext <;> simp)
  --> e : ∀ {η : F3ˣ}, η = 1 ∨ h = 0 → ∀ (k : F3), Sm 0 η k * JS 1 U h = JS 1 U h * g η k
  rw [MS, one_pow, one_smul, Matrix.mul_assoc, H.TS_JS, ← Matrix.mul_assoc, ← Matrix.mul_assoc]
  --> ⊢ PS η * JS 1 U h * Rm U 1 h = JS 1 U h * avg g η * Rm U 1 h
  congr 1
  --> ⊢ PS η * JS 1 U h = JS 1 U h * avg g η
  simp only [PS, Sh, avg, Matrix.smul_mul, Matrix.add_mul, Matrix.sum_mul, Matrix.mul_smul, Matrix.mul_add, Matrix.mul_sum, e hh, e (.inl rfl)]
  --> ⊢ 2⁻¹ • (3⁻¹ • ∑ x, JS 1 U h * g 1 x + 3⁻¹ • ∑ x, JS 1 U h * g η x) = 6⁻¹ • (∑ a_1, JS 1 U h * g 1 a_1 + ∑ a_1, JS 1 U h * g η a_1)
  module

theorem isSymm (ha : 0 < a) (hb : 0 < b) (hh : η = 1 ∨ h = 0) : (avg g η * Rm U 1 h).IsSymm := by
  have : ((JS 1 U h)ᵀ * (MS 1 a b 1 η * JS 1 U h)).IsSymm := by simp [Matrix.IsSymm, MS_symm.eq, Matrix.mul_assoc]
  rw [H.MS_JS hh, ← Matrix.mul_assoc, H.JS_JS ha hb (one_mul _)] at this
  --> this : ((if h = h then (3 / 2) ^ (a * b) • 1 else 0) * (avg g η * Rm U 1 h)).IsSymm
  simpa [smul_smul] using this.smul ((3 / 2 : ℝ) ^ (a * b))⁻¹

theorem trace_eq (ha : 0 < a) (hb : 0 < b) : trace (MS 1 a b 1 1 ^ (c + 1)) = ∑ h, trace ((avg g 1 * Rm U 1 h) ^ (c + 1)) := by
  have e1 : ∑ h, JS 1 U h * (JS 1 U h)ᵀ = (3 / 2 : ℝ) ^ (a * b) • GS := by
    ext σ τ
    --> σ τ : St a b 1  ⊢ (∑ h, JS 1 U h * (JS 1 U h)ᵀ) σ τ = ((3 / 2) ^ (a * b) • GS) σ τ
    simp [Matrix.sum_apply, mul_apply, JS, GS, prod_mul_distrib, ← H.gram, ← mul_assoc, ← mul_pow, dotProduct, @eq_comm _ (hol σ), ← div_pow]
  have e2 : MS 1 a b 1 1 ^ (c + 1) * GS = MS 1 a b 1 1 ^ (c + 1) := by simp [pow_succ, MS, TS, mul_assoc, GS_idem]
  have := congr(trace (MS 1 a b 1 1 ^ (c + 1) * $e1))
  --> this : (MS 1 a b 1 1 ^ (c + 1) * ∑ h, JS 1 U h * (JS 1 U h)ᵀ).trace = (MS 1 a b 1 1 ^ (c + 1) * (3 / 2) ^ (a * b) • GS).trace
  simp only [mul_sum, ← Matrix.mul_assoc, pow_intertwine (H.MS_JS (.inl rfl)), trace_sum, trace_mul_cycle (JS 1 U _),
    H.JS_JS (ε := 1) ha hb (one_mul _)] at this
  --> this : ∑ x, ((if True then (3 / 2) ^ (a * b) • 1 else 0) * (avg g 1 * Rm U 1 x) ^ (c + 1)).trace = …
  simpa [e2, ← mul_sum] using this.symm

theorem moments (ha : 0 < a) (hb : 0 < b) (φ : κ → ℝ) : ∃ v, ∀ i j, mom (MS 1 a b ε 1) v (i + j) =
    ∑ k : F3, if ε * k = k then (Rm U ε 0 ^ i *ᵥ φ) ⬝ᵥ g 1 k *ᵥ Rm U ε 0 ^ j *ᵥ φ else 0 := by
  have S : Sector (PS 1) (TS a b ε) := PS_sector
  refine ⟨(√(3 / (3 / 2) ^ (a * b)) • ((PS 1 : Matrix (St a b ε) _ ℝ) * JS ε U 0)) *ᵥ φ, fun i j => ?_⟩
  --> i j : ℕ  ⊢ mom (MS 1 a b ε 1) ((√(3 / (3 / 2) ^ (a * b)) • (PS 1 * JS ε U 0)) *ᵥ φ) (i + j) = …
  rw [mom_intertwine (N := Rm U ε 0) MS_symm]
  --> ⊢ Rm U ε 0 ^ i *ᵥ φ ⬝ᵥ (…ᵀ * √(3 / (3 / 2) ^ (a * b)) • (PS 1 * JS ε U 0)) *ᵥ Rm U ε 0 ^ j *ᵥ φ = …
  · have e (k) := H.Sm_JS (ε := ε) (η := 1) (h := (ε * k - k, 0)) (h' := 0) (k := k) (by ext <;> simp)
    --> e : ∀ (k : F3), Sm 0 1 k * JS ε U 0 = JS ε U (↑ε * k - k, 0) * g 1 k
    rw [transpose_smul, Matrix.smul_mul, Matrix.mul_smul, smul_smul, Real.mul_self_sqrt (by positivity), transpose_mul, S.symm.eq,
      Matrix.mul_assoc, ← Matrix.mul_assoc (PS 1), S.idem, show (PS 1 : Matrix (St a b ε) _ ℝ) = Sh 0 1 by rw [PS]; /-> ⊢ 2⁻¹ • (Sh 0 1 + Sh 0 1) = Sh 0 1 -/ module]
    --> ⊢ Rm U ε 0 ^ i *ᵥ φ ⬝ᵥ ((3 / (3 / 2) ^ (a * b)) • ((JS ε U 0)ᵀ * (Sh 0 1 * JS ε U 0))) *ᵥ Rm U ε 0 ^ j *ᵥ φ = …
    simp only [Sh, Matrix.smul_mul, Matrix.sum_mul, e, Matrix.mul_smul, Matrix.mul_sum, ← Matrix.mul_assoc,
      H.JS_JS (h := 0) ha hb (mul_zero _), smul_sum, sum_mulVec, dotProduct_sum]
    --> ⊢ ∑ i_1, Rm U ε 0 ^ i *ᵥ φ ⬝ᵥ ((3 / (3 / 2) ^ (a * b)) • 3⁻¹ • ((if 0 = (↑ε * i_1 - i_1, 0) then (3 / 2) ^ (a * b) • 1 else 0) * g 1 i_1)) *ᵥ Rm U ε 0 ^ j *ᵥ φ = …
    congr! 1 with k
    --> k : F3;  a✝ : k ∈ univ
    --> ⊢ Rm U ε 0 ^ i *ᵥ φ ⬝ᵥ ((3 / (3 / 2) ^ (a * b)) • 3⁻¹ • ((if 0 = (↑ε * k - k, 0) then (3 / 2) ^ (a * b) • 1 else 0) * g 1 k)) *ᵥ Rm U ε 0 ^ j *ᵥ φ = …
    by_cases e : ε * k = k
    --> e : ↑ε * k = k
    · simp [e, Prod.ext_iff, smul_mulVec, -mulVec_mulVec]; /-> ⊢ 3 / (3 / 2) ^ (a * b) * (3⁻¹ * ((3 / 2) ^ (a * b) * …)) = Rm U ε 0 ^ i *ᵥ φ ⬝ᵥ g 1 k *ᵥ Rm U ε 0 ^ j *ᵥ φ -/ field_simp
    --> e : ¬↑ε * k = k
    · simp [e, Prod.ext_iff, (sub_ne_zero.2 e).symm]
  --> ⊢ MS 1 a b ε 1 * √(3 / (3 / 2) ^ (a * b)) • (PS 1 * JS ε U 0) = √(3 / (3 / 2) ^ (a * b)) • (PS 1 * JS ε U 0) * Rm U ε 0
  · rw [Matrix.mul_smul, Matrix.smul_mul, MS, one_pow, one_smul, Matrix.mul_assoc _ (JS ε U 0), ← H.TS_JS, ← Matrix.mul_assoc,
      ← Matrix.mul_assoc, S.comm, mul_assoc, S.idem]

end Frame

end Ice.Gauge
end
end

section -- Ice.Weyl
/-! The gaps of level 1 from Weyl's inequality and the ring of two, and what they give for a periodic slab (owner: helper5). -/
noncomputable section
namespace Ice.Gauge
open Matrix Finset
open scoped Kronecker

variable {ι κ σ Q : Type*} [Fintype ι] [DecidableEq ι] [Fintype κ] [DecidableEq κ] [Fintype σ] [DecidableEq σ] [Fintype Q]
variable {M u : Matrix ι ι ℝ} {x v : ι → ℝ} {n t n' t' δ θ μ ξ ρ : ℝ} {F : σ → Matrix ι ι ℝ} {G : σ → Matrix κ κ ℝ} {L p : ℕ}

abbrev Ev (n : ℕ) : Prop := n % 2 = 0 ∧ 0 < n

theorem Ev.even (h : Ev L) : Even L := Nat.even_iff.2 h.1

/-- Bounds on the two largest singular values. -/
structure Sv (M : Matrix ι ι ℝ) (n t : ℝ) : Prop where
  le : nrm M ≤ n
  nonneg : 0 ≤ t
  rest : Rest M t

theorem Sv.of_pow (hM : M.IsSymm) (hp : 0 < p) (n0 : 0 ≤ n) (t0 : 0 ≤ t) (hn : frob2 (M ^ p) ≤ n ^ (p + p))
    (ht : (frob2 (M ^ p) - t ^ (p + p)) * (v ⬝ᵥ v) < (M ^ p *ᵥ v) ⬝ᵥ (M ^ p *ᵥ v)) : Sv M n t := by
  rw [frob2_eq_trace, (hM.pow p).eq, ← pow_add] at hn ht
  --> hn : (M ^ (p + p)).trace ≤ n ^ (p + p)
  --> ht : ((M ^ (p + p)).trace - t ^ (p + p)) * v ⬝ᵥ v < M ^ p *ᵥ v ⬝ᵥ M ^ p *ᵥ v
  refine ⟨nrm_le_of_trace hM ⟨p, rfl⟩ (by omega) n0 hn, t0, ?_⟩
  --> ⊢ Rest M t
  obtain ⟨x, u, e⟩ := exists_eigen hM
  --> x : ι → ℝ;  u : Matrix ι ι ℝ;  e : Eigen M x u
  rcases isEmpty_or_nonempty ι with _ | _
  --> h✝ : IsEmpty ι
  · simp at ht
  --> h✝ : Nonempty ι
  obtain ⟨j, hj⟩ := e.exists_top
  --> j : ι;  hj : |x j| = nrm M
  refine ⟨x, u, j, e, hj, fun i hi => le_of_pow_le_pow_left₀ (n := p + p) (by omega) t0 ?_⟩
  --> i : ι;  hi : i ≠ j  ⊢ |x i| ^ (p + p) ≤ t ^ (p + p)
  grw [← mom_add hM, le_of_abs_le (abs_mom_le ..), mom_zero, e.trace_eq, ← hj] at ht
  --> ht : (∑ i, x i ^ (p + p) - t ^ (p + p)) * v ⬝ᵥ v < |x j| ^ (p + p) * v ⬝ᵥ v
  have ev : Even (p + p) := ⟨p, rfl⟩
  rw [ev.pow_abs] at ht ⊢
  --> ht : (∑ i, x i ^ (p + p) - t ^ (p + p)) * v ⬝ᵥ v < x j ^ (p + p) * v ⬝ᵥ v
  --> ⊢ x i ^ (p + p) ≤ t ^ (p + p)
  linarith [lt_of_mul_lt_mul_right ht (dot_self_nonneg v), add_le_sum (fun i _ => ev.pow_nonneg (x i)) (mem_univ i) (mem_univ j) hi]

theorem vnorm_orth (h : uᵀ * u = 1) (v : ι → ℝ) : vnorm (u *ᵥ v) = vnorm v := by
  rw [← sq_eq_sq₀ (vnorm_nonneg _) (vnorm_nonneg _), vnorm_sq, vnorm_sq, dotProduct_mulVec, vecMul_mulVec, h, vecMul_one]

theorem vnorm_diag (h : u * uᵀ = 1) (t0 : 0 ≤ t) :
    ((∀ i, (u *ᵥ v) i ≠ 0 → |x i| ≤ t) → vnorm ((uᵀ * diagonal x * u) *ᵥ v) ≤ t * vnorm v) ∧
    ((∀ i, (u *ᵥ v) i ≠ 0 → t ≤ |x i|) → t * vnorm v ≤ vnorm ((uᵀ * diagonal x * u) *ᵥ v)) := by
  rw [← mulVec_mulVec, ← mulVec_mulVec, vnorm_orth (u := uᵀ) h, ← vnorm_orth (mul_eq_one_comm.1 h) v, ← abs_of_nonneg t0, ← vnorm_smul]
  --> ⊢ ((∀ (i : ι), (u *ᵥ v) i ≠ 0 → |x i| ≤ |t|) → vnorm (diagonal x *ᵥ u *ᵥ v) ≤ vnorm (t • u *ᵥ v)) ∧ ((∀ (i : ι), (u *ᵥ v) i ≠ 0 → |t| ≤ |x i|) → vnorm (t • u *ᵥ v) ≤ vnorm (diagonal x *ᵥ u *ᵥ v))
  generalize u *ᵥ v = w
  --> w : ι → ℝ
  --> ⊢ ((∀ (i : ι), w i ≠ 0 → |x i| ≤ |t|) → vnorm (diagonal x *ᵥ w) ≤ vnorm (t • w)) ∧ ((∀ (i : ι), w i ≠ 0 → |t| ≤ |x i|) → vnorm (t • w) ≤ vnorm (diagonal x *ᵥ w))
  constructor <;> refine fun H => vnorm_mono fun i => ?_ <;> by_cases e : w i = 0 <;> simp [mulVec_diagonal, e, H]

theorem Sv.weyl (hM : M.IsSymm) (h : u * uᵀ = 1) (j : ι) (t0 : 0 ≤ t) (hn : ∀ i, |x i| ≤ n) (ht : ∀ i ≠ j, |x i| ≤ t)
    (hδ : nrm (M - uᵀ * diagonal x * u) ≤ δ) : Sv M (n + δ) (t + δ) := by
  have d0 := (nrm_nonneg _).trans hδ
  --> d0 : 0 ≤ δ
  have n0 := (abs_nonneg _).trans (hn j)
  --> n0 : 0 ≤ n
  have l {t v} (t0 : 0 ≤ t) (H : ∀ i, (u *ᵥ v) i ≠ 0 → |x i| ≤ t) : vnorm (M *ᵥ v) ≤ (t + δ) * vnorm v := by
    have := vnorm_nonneg v
    --> this : 0 ≤ vnorm v
    grw [← add_sub_cancel (uᵀ * diagonal x * u) M, add_mulVec, vnorm_add_le, (vnorm_diag h t0).1 H, vnorm_mulVec_le, opn_eq_nrm, hδ, add_mul]
  refine ⟨opn_le_of_forall (by positivity) fun v => l n0 fun i _ => hn i, by positivity, ?_⟩
  --> ⊢ Rest M (t + δ)
  obtain ⟨y, w, e⟩ := exists_eigen hM
  --> y : ι → ℝ;  w : Matrix ι ι ℝ;  e : Eigen M y w
  have : Nonempty ι := ⟨j⟩
  obtain ⟨k, hk⟩ := e.exists_top
  --> k : ι;  hk : |y k| = nrm M
  refine ⟨y, w, k, e, hk, fun i hi => ?_⟩
  --> i : ι;  hi : i ≠ k  ⊢ |y i| ≤ t + δ
  obtain ⟨v, v0, v1, v2⟩ : ∃ v : ι → ℝ, v ≠ 0 ∧ ((u * wᵀ) *ᵥ v) j = 0 ∧ ∀ l, v l ≠ 0 → l = i ∨ l = k := by
    generalize u * wᵀ = O
    --> O : Matrix ι ι ℝ  ⊢ ∃ v, v ≠ 0 ∧ (O *ᵥ v) j = 0 ∧ ∀ (l : ι), v l ≠ 0 → l = i ∨ l = k
    by_cases h0 : O j i = 0
    --> h0 : O j i = 0
    · exact ⟨Pi.single i 1, by simp, by simpa, by simp +contextual [Pi.single_apply]⟩
    --> h0 : ¬O j i = 0
    · exact ⟨Pi.single i (O j k) - Pi.single k (O j i), Function.ne_iff.2 ⟨k, by simpa [hi]⟩, by simp [mulVec_sub, mul_comm],
        fun l => by contrapose; /-> l : ι  ⊢ ¬(l = i ∨ l = k) → (Pi.single i (O j k) - Pi.single k (O j i)) l = 0 -/ simp +contextual⟩
  refine le_of_mul_le_mul_right (a := vnorm (wᵀ *ᵥ v)) (le_trans ?_ (l t0 fun l hl => ht l ?_)) ?_
  --> ⊢ |y i| * vnorm (wᵀ *ᵥ v) ≤ vnorm (M *ᵥ wᵀ *ᵥ v)
  · rw [← pow_one M, e.pow_eq, pow_one]
    --> ⊢ |y i| * vnorm (wᵀ *ᵥ v) ≤ vnorm ((wᵀ * diagonal y * w) *ᵥ wᵀ *ᵥ v)
    refine (vnorm_diag e.orth (abs_nonneg _)).2 fun l hl => ?_
    --> l : ι;  hl : (w *ᵥ wᵀ *ᵥ v) l ≠ 0  ⊢ |y i| ≤ |y l|
    rcases v2 l (by simpa [e.orth] using hl) with rfl | rfl
    --> hi : l ≠ k;  v2 : ∀ (l_1 : ι), v l_1 ≠ 0 → l_1 = l ∨ l_1 = k  ⊢ |y l| ≤ |y l|
    exacts [le_rfl, hk ▸ e.abs_le i]
  --> l : ι;  hl : (u *ᵥ wᵀ *ᵥ v) l ≠ 0  ⊢ l ≠ j
  · rintro rfl; /-> ht : ∀ (i : ι), i ≠ l → |x i| ≤ t;  v1 : ((u * wᵀ) *ᵥ v) l = 0  ⊢ False -/ exact hl (by rwa [mulVec_mulVec])
  --> ⊢ 0 < vnorm (wᵀ *ᵥ v)
  · rw [vnorm_orth (u := wᵀ) e.orth]; /-> ⊢ 0 < vnorm v -/ simpa [vnorm]

def gramOf (F : σ → Matrix ι ι ℝ) : Matrix σ σ ℝ := of fun s t => trace (F s * F t)

theorem trace_emat_sq : trace (emat F G ^ 2) = ∑ s, ∑ t, gramOf F s t * gramOf G s t := by
  simp only [sq, emat, sum_mul_sum, trace_sum, ← mul_kronecker_mul, trace_kronecker]; /-> ⊢ ∑ x, ∑ x_1, (F x * F x_1).trace * (G x * G x_1).trace = ∑ s, ∑ t, gramOf F s t * gramOf G s t -/ rfl

theorem gramOf_sum (C : σ → Q → ℝ) (F : Q → Matrix ι ι ℝ) (s t : σ) :
    gramOf (fun s => ∑ q, C s q • F q) s t = ∑ q, C s q * ∑ r, C t r * gramOf F q r := by
  simp only [gramOf, of_apply, sum_mul_sum, trace_sum, smul_mul_smul, trace_smul]
  --> ⊢ ∑ x, ∑ x_1, (C s x * C t x_1) • (F x * F x_1).trace = ∑ q, C s q * ∑ r, C t r * (F q * F r).trace
  simp only [mul_sum, smul_eq_mul, mul_assoc]

theorem Sv.emat (hF : ∀ s, (F s).IsSymm) (hG : ∀ s, (G s).IsSymm) {o : σ} (f : Sv (F o) n t) (g : Sv (G o) n' t')
    (hδ : δ = √(∑ s, ∑ t, if s = o ∨ t = o then 0 else gramOf F s t * gramOf G s t)) :
    Sv (emat F G) (n * n' + δ) (max (t * n') (n * t') + δ) := by
  obtain ⟨f1, t0, x, u, j, e, -, f2⟩ := f
  --> f1 : nrm (F o) ≤ n;  t0 : 0 ≤ t;  x : ι → ℝ;  u : Matrix ι ι ℝ;  j : ι;  e : Eigen (F o) x u
  --> f2 : ∀ (i : ι), i ≠ j → |x i| ≤ t
  obtain ⟨g1, -, y, w, k, e', -, g2⟩ := g
  --> g1 : nrm (G o) ≤ n';  y : κ → ℝ;  w : Matrix κ κ ℝ;  k : κ;  e' : Eigen (G o) y w
  --> g2 : ∀ (i : κ), i ≠ k → |y i| ≤ t'
  have n0 := (nrm_nonneg _).trans f1
  --> n0 : 0 ≤ n
  have n0' := (nrm_nonneg _).trans g1
  --> n0' : 0 ≤ n'
  refine .weyl (u := u ⊗ₖ w) (x := fun i => x i.1 * y i.2) (emat_isSymm hF hG) ?_ (j, k) (by positivity)
    (fun i => by grw [abs_mul, e.abs_le, f1, e'.abs_le, g1]) (fun i hi => ?_) ?_
  --> ⊢ kroneckerMap (fun x1 x2 => x1 * x2) u w * (kroneckerMap (fun x1 x2 => x1 * x2) u w)ᵀ = 1
  · rw [← kroneckerMap_transpose, ← mul_kronecker_mul, e.orth, e'.orth, one_kronecker_one]
  --> i : ι × κ;  hi : i ≠ (j, k)  ⊢ |x i.1 * y i.2| ≤ max (t * n') (n * t')
  · rw [Ne, Prod.ext_iff, not_and_or] at hi
    --> hi : ¬i.1 = (j, k).1 ∨ ¬i.2 = (j, k).2
    exact le_max_iff.2 (hi.imp (fun h => by grw [abs_mul, f2 _ h, e'.abs_le, g1]) fun h => by grw [abs_mul, e.abs_le, f1, g2 _ h])
  --> ⊢ nrm (Ice.emat F G - ((kroneckerMap (fun x1 x2 => x1 * x2) u w)ᵀ * diagonal fun i => x i.1 * y i.2) * kroneckerMap (fun x1 x2 => x1 * x2) u w) ≤ δ
  have e1 := e.pow_eq 1
  --> e1 : F o ^ 1 = uᵀ * diagonal (x ^ 1) * u
  have e2 := e'.pow_eq 1
  --> e2 : G o ^ 1 = wᵀ * diagonal (y ^ 1) * w
  simp only [pow_one] at e1 e2
  --> e1 : F o = uᵀ * diagonal x * u;  e2 : G o = wᵀ * diagonal y * w
  have : Ice.emat F G - F o ⊗ₖ G o = Ice.emat (fun s => if s = o then 0 else F s) G := by
    rw [Ice.emat, ← sum_erase_eq_sub (mem_univ o), Ice.emat, ← filter_ne', sum_filter]
    --> ⊢ (∑ a, if a ≠ o then kroneckerMap (fun x1 x2 => x1 * x2) (F a) (G a) else 0) = ∑ s, kroneckerMap (fun x1 x2 => x1 * x2) (if s = o then 0 else F s) (G s)
    congr! 1; /-> a✝ : x✝ ∈ univ  ⊢ (if x✝ ≠ o then kroneckerMap (fun x1 x2 => x1 * x2) (F x✝) (G x✝) else 0) = kroneckerMap (fun x1 x2 => x1 * x2) (if x✝ = o then 0 else F x✝) (G x✝) -/ split <;> simp_all
  rw [← kroneckerMap_transpose, ← diagonal_kronecker_diagonal, ← mul_kronecker_mul, ← mul_kronecker_mul, ← e1, ← e2, this, hδ]
  --> ⊢ nrm (Ice.emat (fun s => if s = o then 0 else F s) G) ≤ √(∑ s, ∑ t, if s = o ∨ t = o then 0 else gramOf F s t * gramOf G s t)
  refine nrm_le_of_trace (emat_isSymm (fun s => by split <;> simp [hF]) hG) even_two two_pos (by positivity) ?_
  --> ⊢ (Ice.emat (fun s => if s = o then 0 else F s) G ^ 2).trace ≤ … ^ 2
  grw [Real.sq_sqrt', ← le_max_left, trace_emat_sq]
  --> ⊢ ∑ s, ∑ t, gramOf (fun s => if s = o then 0 else F s) s t * gramOf G s t ≤ ∑ s, …
  gcongr with s _ t
  --> t0 : 0 ≤ t✝;  f2 : ∀ (i : ι), i ≠ j → |x i| ≤ t✝;  s : σ;  a✝¹ : s ∈ univ;  t : σ;  a✝ : t ∈ univ
  --> ⊢ gramOf (fun s => if s = o then 0 else F s) s t * gramOf G s t ≤ if s = o ∨ t = o then 0 else gramOf F s t * gramOf G s t
  by_cases hs : s = o <;> by_cases ht : t = o <;> simp [gramOf, hs, ht]

theorem hmat_cp (w : Q → ℝ) (U : Q → σ → ℝ) (u d : σ) :
    hmat (cpTen w U) u d = ∑ q, U q u • (w q * U q d) • vecMulVec (U q) (U q) := by
  ext; simp only [hmat, cpTen, of_apply, Matrix.sum_apply]; congr! 1; simp [vecMulVec]; /-> x✝ : Q;  a✝ : x✝ ∈ univ  ⊢ w x✝ * (U x✝ i✝ * U x✝ u * U x✝ j✝ * U x✝ d) = U x✝ u * (w x✝ * U x✝ d * (U x✝ i✝ * U x✝ j✝)) -/ ring

theorem gramOf_hmat (w : Q → ℝ) (U : Q → σ → ℝ) (o s t : σ) : gramOf (hmat (cpTen w U) · o) s t =
    ∑ q, U q s * ∑ r, U r t * (w q * w r * (U q ⬝ᵥ U r) ^ 2 * (U q o * U r o)) := by
  simp only [hmat_cp, gramOf_sum]
  --> ⊢ ∑ q, U q s * ∑ r, U r t * gramOf (fun q => (w q * U q o) • vecMulVec (U q) (U q)) q r = …
  congr! 4; simp [gramOf, vecMulVec_mul_vecMulVec]; /-> x✝¹ : Q;  a✝¹ : x✝¹ ∈ univ;  x✝ : Q;  a✝ : x✝ ∈ univ  ⊢ w x✝ * U x✝ o * (w x✝¹ * U x✝¹ o * (U x✝¹ ⬝ᵥ U x✝ * U x✝¹ ⬝ᵥ U x✝)) = w x✝¹ * w x✝ * (U x✝¹ ⬝ᵥ U x✝) ^ 2 * (U x✝¹ o * U x✝ o) -/ ring

theorem gramOf_grow (w : Q → ℝ) (U : Q → σ → ℝ) (s t : σ) : gramOf (grow (cpTen w U) F) s t =
    ∑ q, U q s * ∑ r, U r t * (w q * w r * (U q ⬝ᵥ U r) ^ 2 * ∑ s, U q s * ∑ t, U r t * gramOf F s t) := by
  have : grow (cpTen w U) F = fun s => ∑ q, U q s • w q • (∑ s, U q s • F s) ⊗ₖ vecMulVec (U q) (U q) := by
    ext; simp [grow, hmat, cpTen, Matrix.sum_apply, vecMulVec, mul_sum, sum_mul]
    --> i✝ j✝ : ι × σ
    --> ⊢ ∑ c, ∑ i, F c i✝.1 j✝.1 * (w i * (U i i✝.2 * U i c * U i j✝.2 * U i x✝)) = ∑ x, ∑ i, U x x✝ * (w x * (U x i * F i i✝.1 j✝.1 * (U x i✝.2 * U x j✝.2)))
    rw [sum_comm]; congr! 2; /-> x✝¹ : Q;  a✝¹ : x✝¹ ∈ univ;  a✝ : x✝ ∈ univ  ⊢ F x✝ i✝.1 j✝.1 * (w x✝¹ * (U x✝¹ i✝.2 * U x✝¹ x✝ * U x✝¹ j✝.2 * U x✝¹ x✝²)) = U x✝¹ x✝² * (w x✝¹ * (U x✝¹ x✝ * F x✝ i✝.1 j✝.1 * (U x✝¹ i✝.2 * U x✝¹ j✝.2))) -/ ring
  classical
  rw [this, gramOf_sum]
  --> ⊢ ∑ q, U q s * ∑ r, U r t * gramOf (fun q => w q • kroneckerMap (fun x1 x2 => x1 * x2) (∑ s, U q s • F s) (vecMulVec (U q) (U q))) q r = …
  congr! 4
  --> x✝¹ : Q;  a✝¹ : x✝¹ ∈ univ;  x✝ : Q;  a✝ : x✝ ∈ univ
  --> ⊢ gramOf … x✝¹ x✝ = w x✝¹ * w x✝ * (U x✝¹ ⬝ᵥ U x✝) ^ 2 * ∑ s, U x✝¹ s * ∑ t, U x✝ t * gramOf F s t
  rw [← gramOf_sum U]
  --> ⊢ … = w x✝¹ * w x✝ * (U x✝¹ ⬝ᵥ U x✝) ^ 2 * gramOf (fun s => ∑ q, U s q • F q) x✝¹ x✝
  simp [gramOf, ← mul_kronecker_mul, trace_kronecker, vecMulVec_mul_vecMulVec]; /-> ⊢ w x✝ * (w x✝¹ * (((∑ s, U x✝¹ s • F s) * ∑ s, U x✝ s • F s).trace * (U x✝¹ ⬝ᵥ U x✝ * U x✝¹ ⬝ᵥ U x✝))) = w x✝¹ * w x✝ * (U x✝¹ ⬝ᵥ U x✝) ^ 2 * ((∑ s, U x✝¹ s • F s) * ∑ s, U x✝ s • F s).trace -/ ring

theorem d4_cp (w : Q → ℝ) (U : Q → σ → ℝ) : D4 (cpTen w U) := by
  constructor <;> intros <;> exact sum_congr rfl fun _ _ => by ring

structure Ring2 (F : σ → Matrix ι ι ℝ) (G : σ → Matrix κ κ ℝ) (g : F3 → Matrix σ σ ℝ) (μ θ ξ ρ : ℝ) : Prop where
  rest : Rest (emat F G) (θ * μ)
  excess : ∑ s, ∑ t, gramOf F s t * gramOf G s t ≤ (1 + ξ) * μ ^ 2
  twisted : ∀ k ≠ 0, ∑ s, ∑ t, gramOf F s t * (∑ q, g k s q * ∑ r, g k t r * gramOf G q r) ≤ (ρ * μ) ^ 2

theorem Ring2.relGap {g v} (R : Ring2 F G g μ θ ξ ρ) (t0 : 0 ≤ θ) (t1 : θ < 1)
    (hv : μ ≤ mom (emat F G) v 1 / mom (emat F G) v 0) (m0 : 0 < μ) : RelGap (emat F G) v θ := by
  obtain ⟨x, u, j, e, hj, H⟩ := R.rest
  --> x : ι × κ → ℝ;  u : Matrix (ι × κ) (ι × κ) ℝ;  j : ι × κ;  e : Eigen (emat F G) x u
  --> hj : |x j| = nrm (emat F G);  H : ∀ (i : ι × κ), i ≠ j → |x i| ≤ θ * μ
  have := lt_mom_of_le_div t1 m0 hv
  --> this : θ * μ * mom (emat F G) v 0 < mom (emat F G) v 1
  rw [e.mom_eq, e.mom_eq] at this
  --> this : θ * μ * ∑ i, (u i ⬝ᵥ v) ^ 2 * x i ^ 0 < ∑ i, (u i ⬝ᵥ v) ^ 2 * x i ^ 1
  obtain ⟨i, hi⟩ := exists_gt_of_mean (fun _ => sq_nonneg _) this
  --> i : ι × κ;  hi : θ * μ < x i
  obtain rfl : i = j := by_contra fun h => hi.not_ge (le_of_abs_le (H i h))
  rw [abs_of_nonneg (by nlinarith)] at hj
  --> hj : x i = nrm (emat F G)
  exact ⟨t0, t1, .of_sum (fun _ => sq_nonneg _) (fun k => (eq_or_ne k i).imp (by rintro rfl; exact hj) fun h => by grw [H k h, hv]) (e.mom_eq v)⟩

theorem Ring2.within {g} (R : Ring2 F G g μ θ ξ ρ) (hF : ∀ s, (F s).IsSymm) (hG : ∀ s, (G s).IsSymm) (g0 : g 0 = 1)
    (h0 : 0 ≤ θ ∧ 0 ≤ ξ ∧ 0 ≤ ρ ∧ ρ < 0.5) (hv : μ ≤ nrm (emat F G)) (m0 : 0 < μ) (hL : Ev L) (ε : F3ˣ) :
    Within (∑ k : F3, if ε * k = k then mps F L ⬝ᵥ onsite (g k) *ᵥ mps G L else 0) (nrm (emat F G)) L
      (1 - 2 * ρ ^ L).log (ξ * θ ^ (L - 2) - 2 * (1 - 2 * ρ ^ L).log) := by
  obtain ⟨t0, x0, r0, r1⟩ := h0
  --> t0 : 0 ≤ θ;  x0 : 0 ≤ ξ;  r0 : 0 ≤ ρ;  r1 : ρ < 0.5
  have n0 := m0.trans_le hv
  --> n0 : 0 < nrm (emat F G)
  have r2 : 0 < 1 - 2 * ρ ^ L := by linarith [pow_le_of_le_one r0 (by linarith) hL.2.ne']
  have l1 := nrm_pow_le_trace (emat_isSymm hF hG) hL.even hL.2
  --> l1 : nrm (emat F G) ^ L ≤ (emat F G ^ L).trace
  have l2 : trace (emat F G ^ L) - nrm (emat F G) ^ L ≤ ξ * θ ^ (L - 2) * nrm (emat F G) ^ L := by
    obtain ⟨x, u, j, e, hj, H⟩ := R.rest
    --> x : ι × κ → ℝ;  u : Matrix (ι × κ) (ι × κ) ℝ;  j : ι × κ;  e : Eigen (emat F G) x u
    --> hj : |x j| = nrm (emat F G);  H : ∀ (i : ι × κ), i ≠ j → |x i| ≤ θ * μ
    have E {L} (hL : Even L) : trace (emat F G ^ L) - nrm (emat F G) ^ L = ∑ i ∈ univ.erase j, x i ^ L := by
      simp [e.trace_eq, ← hj, hL.pow_abs]
    obtain ⟨k, rfl⟩ := Nat.exists_eq_add_of_le (by omega : 2 ≤ L)
    --> k : ℕ;  hL : Ev (2 + k);  r2 : 0 < 1 - 2 * ρ ^ (2 + k)
    --> l1 : nrm (emat F G) ^ (2 + k) ≤ (emat F G ^ (2 + k)).trace
    --> ⊢ (emat F G ^ (2 + k)).trace - nrm (emat F G) ^ (2 + k) ≤ ξ * θ ^ (2 + k - 2) * nrm (emat F G) ^ (2 + k)
    grw [E hL.even, le_of_abs_le (abs_sum_le_sum_abs _ _), sum_pow_add_le even_two k fun i hi => H i (ne_of_mem_erase hi),
      ← E even_two, trace_emat_sq, R.excess, pow_le_pow_left₀ m0.le hv 2, one_add_mul, add_sub_cancel_left, hv, Nat.add_sub_cancel_left]
    --> ⊢ ξ * nrm (emat F G) ^ 2 * (θ * nrm (emat F G)) ^ k ≤ ξ * θ ^ k * nrm (emat F G) ^ (2 + k)
    exact le_of_eq (by ring)
  have l3 (k : F3) (hk : k ≠ 0) : |if ε * k = k then mps F L ⬝ᵥ onsite (g k) *ᵥ mps G L else 0| ≤ ρ ^ L * nrm (emat F G) ^ L := by
    split
    swap; rw [abs_zero]; /-> h✝ : ¬↑ε * k = k  ⊢ 0 ≤ ρ ^ L * nrm (emat F G) ^ L -/ positivity
    --> h✝ : ↑ε * k = k  ⊢ |mps F L ⬝ᵥ onsite (g k) *ᵥ mps G L| ≤ ρ ^ L * nrm (emat F G) ^ L
    grw [onsite_mulVec_mpsT, mps_dotProduct, ← hv, ← mul_pow]
    --> ⊢ |((emat F fun s => ∑ t, g k s t • G t) ^ L).trace| ≤ (ρ * μ) ^ L
    exact abs_trace_pow_le_of_le (emat_isSymm hF (by simp [Matrix.IsSymm, transpose_sum, (hG _).eq])) even_two two_pos (by omega)
      (by positivity) (by simpa only [trace_emat_sq, gramOf_sum (g k)] using R.twisted k hk)
  obtain ⟨_, _⟩ := abs_le.1 (l3 (1 : ℕ) (by decide))
  --> left✝ : -(ρ ^ L * nrm (emat F G) ^ L) ≤ if ↑ε * ↑1 = ↑1 then mps F L ⬝ᵥ onsite (g ↑1) *ᵥ mps G L else 0
  --> right✝ : (if ↑ε * ↑1 = ↑1 then mps F L ⬝ᵥ onsite (g ↑1) *ᵥ mps G L else 0) ≤ ρ ^ L * nrm (emat F G) ^ L
  obtain ⟨_, _⟩ := abs_le.1 (l3 (2 : ℕ) (by decide))
  --> left✝ : -(ρ ^ L * nrm (emat F G) ^ L) ≤ if ↑ε * ↑2 = ↑2 then mps F L ⬝ᵥ onsite (g ↑2) *ᵥ mps G L else 0
  --> right✝ : (if ↑ε * ↑2 = ↑2 then mps F L ⬝ᵥ onsite (g ↑2) *ᵥ mps G L else 0) ≤ ρ ^ L * nrm (emat F G) ^ L
  have p0 := pow_pos n0 L
  --> p0 : 0 < nrm (emat F G) ^ L
  rw [← div_mul_cancel₀ (Finset.sum _ _) p0.ne', sum_F3, sum_range_succ, sum_range_succ, sum_range_one, if_pos (by simp),
    Nat.cast_zero, g0, onsite_one, one_mulVec, mps_dotProduct]
  --> ⊢ Within ((((emat F G ^ L).trace + if ↑ε * ↑1 = ↑1 then mps F L ⬝ᵥ onsite (g ↑1) *ᵥ mps G L else 0) + if ↑ε * ↑2 = ↑2 then mps F L ⬝ᵥ onsite (g ↑2) *ᵥ mps G L else 0) / nrm (emat F G) ^ L * nrm (emat F G) ^ L) (nrm (emat F G)) (↑L) (Real.log (1 - 2 * ρ ^ L)) …
  refine within_of_le (hi := ξ * θ ^ (L - 2) + 2 * ρ ^ L) n0 r2 ((le_div_iff₀ p0).2 (by linarith))
    (le_trans ((div_le_iff₀ p0).2 (by linarith)) (Real.add_one_le_exp _)) (by linarith [Real.log_le_sub_one_of_pos r2])

/-- Rayleigh's and Temple's bounds for the slab of `p` layers: `k` is its free energy, and `A L` the error on a ring of `L`. -/
def SlabOK (p : ℕ) (ε : F3ˣ) (θ₁ k : ℝ) (A : ℕ → ℝ) : Prop := ∀ z, 0 < z → ∀ L, Ev L →
  z ^ (p * L) * Real.exp (L * k - A L) ≤ nrm (MS z p L ε 1) ∧ ∀ c θ, Ev c → θ₁ ≤ θ → θ < 1 →
    trace (MS z p L ε 1 ^ c) ≤ (1 + θ ^ c) * (z ^ (p * L) * Real.exp (L * k - A L)) ^ c →
    nrm (MS z p L ε 1) ≤ z ^ (p * L) * Real.exp (L * k + (1 + θ) / (1 - θ) * A L)

theorem nearly_smul {k A s : ℝ} (h : Nearly (mom M v) k θ A) (hs : 0 < s) : Nearly (mom (s • M) v) (s.log + k) θ A := by
  obtain ⟨_, _, _, _, _⟩ := h
  --> left✝³ : 0 < mom M v 0;  left✝² : 0 < mom M v 1;  left✝¹ : 0 < mom M v 2
  --> left✝ : k - A ≤ Real.log (mom M v 1) - Real.log (mom M v 0)
  --> right✝ : Real.log (mom M v 2) - (1 + θ) * Real.log (mom M v 1) + θ * Real.log (mom M v 0) ≤ (1 - θ) * k + (1 + θ) * A
  have (n : ℕ) : mom (s • M) v n = s ^ n * mom M v n := by simp [mom, smul_pow, smul_mulVec]
  simp (disch := positivity) only [Nearly, this, Real.log_mul, Real.log_pow]
  --> ⊢ 0 < s ^ 0 * mom M v 0 ∧ 0 < s ^ 1 * mom M v 1 ∧ 0 < s ^ 2 * mom M v 2 ∧ Real.log s + k - A ≤ ↑1 * Real.log s + Real.log (mom M v 1) - (↑0 * Real.log s + Real.log (mom M v 0)) ∧ ↑2 * Real.log s + Real.log (mom M v 2) - (1 + θ) * (↑1 * Real.log s + Real.log (mom M v 1)) + θ * (↑0 * Real.log s + Real.log (mom M v 0)) ≤ (1 - θ) * (Real.log s + k) + (1 + θ) * A
  push_cast
  --> ⊢ 0 < s ^ 0 * mom M v 0 ∧ 0 < s ^ 1 * mom M v 1 ∧ 0 < s ^ 2 * mom M v 2 ∧ Real.log s + k - A ≤ 1 * Real.log s + Real.log (mom M v 1) - (0 * Real.log s + Real.log (mom M v 0)) ∧ 2 * Real.log s + Real.log (mom M v 2) - (1 + θ) * (1 * Real.log s + Real.log (mom M v 1)) + θ * (0 * Real.log s + Real.log (mom M v 0)) ≤ …
  exact ⟨by positivity, by positivity, by positivity, by linarith, by linarith⟩

theorem slabOK {U : Matrix (Fin p → F3) σ ℝ} {g ε a} {B : σ → Matrix ι ι ℝ} {c : ι → ℝ} {e : ℝ} (H : Frame U g) (hp : 0 < p)
    (ha : a = cpTen (colW ε 0) U) (C : Cert a B c) (h0 : 0 ≤ θ ∧ 0 ≤ ξ ∧ 0 ≤ ρ ∧ ρ < 0.5) (t1 : θ < 1)
    (R0 : Ring2 B B (g 1) (z10 B c / z00 c) θ ξ ρ) (R1 : Ring2 (grow a B) B (g 1) (z10 B c / z00 c * kappa a B c) θ ξ ρ)
    (R2 : Ring2 (grow a B) (grow a B) (g 1) (z10 B c / z00 c * kappa a B c ^ 2 / (gam0 B c).exp) θ ξ ρ)
    (he : (gam0 B c + gam2 a B c) / (1 - θ) ≤ e) :
    SlabOK p ε θ (kappa a B c).log fun L => L * e + (ξ * θ ^ (L - 2) - 2 * (1 - 2 * ρ ^ L).log) := by
  obtain ⟨q0, q1, q2⟩ := C.quot
  --> q0 : z10 B c / z00 c ≤ mom (E0 B) (trial0 c) 1 / mom (E0 B) (trial0 c) 0
  --> q1 : z10 B c / z00 c * kappa a B c ≤ mom (E1 a B) (trial1 B c) 1 / mom (E1 a B) (trial1 B c) 0
  --> q2 : z10 B c / z00 c * kappa a B c ^ 2 / Real.exp (gam0 B c) ≤ mom (E2 a B) (trial2 B c) 1 / mom (E2 a B) (trial2 B c) 0
  have := C.kappa_pos; have := C.z00_pos; have := C.z10_pos
  --> this✝¹ : 0 < kappa a B c;  this✝ : 0 < z00 c;  this : 0 < z10 B c
  have g0 : g 1 0 = 1 := by
    have : U * g 1 0 = U := by ext; /-> i✝ : Fin p → F3;  j✝ : σ  ⊢ (U * g 1 0) i✝ j✝ = U i✝ j✝ -/ simp [H.rep]
    exact smul_right_injective (r := (3 / 2 : ℝ) ^ p) _ (by positivity) (by simpa [← Matrix.mul_assoc, H.tight] using congr(Uᵀ * $this))
  intro z z0 L hL
  --> z : ℝ;  z0 : 0 < z;  L : ℕ;  hL : Ev L  ⊢ (long)
  obtain ⟨v, hv⟩ := (H.ring L).moments (ε := ε) hp hL.2 (mps B L)
  --> v : St p L ε → ℝ
  --> hv : ∀ (i j : ℕ), mom (MS 1 p L ε 1) v (i + j) = ∑ k, if ↑ε * k = k then Rm (ringU U L) ε 0 ^ i *ᵥ mps B L ⬝ᵥ onsite (g 1 k) *ᵥ Rm (ringU U L) ε 0 ^ j *ᵥ mps B L else 0
  --> ⊢ (long)
  have s := grow_isSymm C.d4 C.symm
  --> s : ∀ (d : σ), (grow a B d).IsSymm  ⊢ (long)
  have e1 : ringOp a L *ᵥ mps B L = mps (grow a B) L := by rw [← vecMul_transpose, (C.d4.mirror.isSymm L).eq, mps_vecMul]
  rw [← ringOp_eq_Rm H hL.2, ← ha] at hv
  --> hv : ∀ (i j : ℕ), mom (MS 1 p L ε 1) v (i + j) = ∑ k, if ↑ε * k = k then ringOp a L ^ i *ᵥ mps B L ⬝ᵥ onsite (g 1 k) *ᵥ ringOp a L ^ j *ᵥ mps B L else 0
  --> ⊢ (long)
  have N {t} (h : θ ≤ t) (h1 : t < 1) := nearly_smul (v := v) (M := MS 1 p L ε 1) (hs := pow_pos z0 (p * L)) <| C.nearly
    ⟨R0.relGap h0.1 t1 q0 (by positivity), R1.relGap h0.1 t1 q1 (by positivity), R2.relGap h0.1 t1 q2 (by positivity)⟩ h h1 he L.cast_nonneg
    (lo := (1 - 2 * ρ ^ L).log) (η := ξ * θ ^ (L - 2) - 2 * (1 - 2 * ρ ^ L).log)
    (by simpa [hv 0 0] using! R0.within C.symm C.symm g0 h0 (q0.trans (quot_le_nrm ..)) (by positivity) hL ε)
    (by simpa [hv 1 0, e1] using! R1.within s C.symm g0 h0 (q1.trans (quot_le_nrm ..)) (by positivity) hL ε)
    (by simpa [hv 1 1, e1] using! R2.within s s g0 h0 (q2.trans (quot_le_nrm ..)) (by positivity) hL ε)
  --> N : ∀ {t : ℝ}, θ ≤ t → t < 1 → Nearly (mom (z ^ (p * L) • MS 1 p L ε 1) v) (Real.log (z ^ (p * L)) + ↑L * Real.log (kappa a B c)) t (↑L * e + (ξ * θ ^ (L - 2) - 2 * Real.log (1 - 2 * ρ ^ L)))
  --> ⊢ (long)
  rw [show z ^ (p * L) • MS 1 p L ε 1 = MS z p L ε 1 by simp [MS]] at N
  --> N : ∀ {t : ℝ}, θ ≤ t → t < 1 → Nearly (mom (MS z p L ε 1) v) … t …  ⊢ (long)
  have q := (N le_rfl t1).le_quot
  --> q : Real.exp (Real.log (z ^ (p * L)) + ↑L * Real.log (kappa a B c) - (↑L * e + (ξ * θ ^ (L - 2) - 2 * Real.log (1 - 2 * ρ ^ L)))) ≤ mom (MS z p L ε 1) v 1 / mom (MS z p L ε 1) v 0
  --> ⊢ (long)
  rw [add_sub_assoc, Real.exp_add, Real.exp_log (by positivity)] at q
  --> q : z ^ (p * L) * Real.exp (↑L * Real.log (kappa a B c) - …) ≤ …  ⊢ (long)
  refine ⟨q.trans (quot_le_nrm ..), fun n t hn h h1 T => ?_⟩
  --> n : ℕ;  t : ℝ;  hn : Ev n;  h : θ ≤ t;  h1 : t < 1
  --> T : (MS z p L ε 1 ^ n).trace ≤ (1 + t ^ n) * (z ^ (p * L) * Real.exp (↑L * Real.log (kappa a B c) - (fun L => ↑L * e + (ξ * θ ^ (L - 2) - 2 * Real.log (1 - 2 * ρ ^ L))) L)) ^ n
  --> ⊢ nrm (MS z p L ε 1) ≤ z ^ (p * L) * Real.exp (↑L * Real.log (kappa a B c) + (1 + t) / (1 - t) * (fun L => …) L)
  obtain ⟨-, -, n0, l, -⟩ := (relGap_of_trace MS_symm hn.even hn.2 (h0.1.trans h) h1 (by positivity) q T).1.log_bounds (N h h1).2.1
  --> n0 : 0 < nrm (MS z p L ε 1)
  --> l : (1 - t) * Real.log (nrm (MS z p L ε 1)) ≤ Real.log (mom (MS z p L ε 1) v 2) - (1 + t) * Real.log (mom (MS z p L ε 1) v 1) + t * Real.log (mom (MS z p L ε 1) v 0)
  have := sub_pos.2 h1
  --> this : 0 < 1 - t
  grw [← Real.exp_log (pow_pos z0 _), ← Real.exp_add, ← Real.log_le_iff_le_exp n0, (le_div_iff₀' this).2 (l.trans (N h h1).2.2.2.2)]
  --> ⊢ ((1 - t) * (Real.log (z ^ (p * L)) + ↑L * Real.log (kappa a B c)) + (1 + t) * (↑L * e + …)) / (1 - t) ≤ Real.log (z ^ (p * L)) + (↑L * Real.log (kappa a B c) + (1 + t) / (1 - t) * (fun L => ↑L * e + (ξ * θ ^ (L - 2) - 2 * Real.log (1 - 2 * ρ ^ L))) L)
  exact le_of_eq (by field_simp; /-> ⊢ … + … = (1 - t) * Real.log (z ^ (p * L)) + ((1 - t) * ↑L * Real.log (kappa a B c) + (1 + t) * (↑L * e + …)) -/ ring)

end Ice.Gauge
end
end

section -- Ice.Rules
/-! The rules of the bootstrap in three dimensions (owner: helper5). -/

noncomputable section
namespace Ice.Gauge
open Matrix Finset

attribute [local irreducible] MS

abbrev trS (z : ℝ) (a b : ℕ) (ε η : F3ˣ) (c : ℕ) : ℝ := trace (MS z a b ε η ^ c)

variable {z y h t α θ : ℝ} {a b c a' b' p g J : ℕ} {ε η η' : F3ˣ}

theorem trS_swap (ha : 0 < a) (hb : 0 < b) (hc : 0 < c) : trS z a b ε 1 c = trS z a c ε 1 b := by
  rw [trS, trS, trace_MS ha hb hc, trace_MS ha hc hb, Wq_swapTY, mul_right_comm a]

theorem trS_flip (ha : 0 < a) (hb : 0 < b) (hc : 0 < c) : trS z a b 1 η c = trS z b a 1 η c := by
  simp only [trace_MS ha hb hc, trace_MS hb ha hc, Wq_swapXY (a := a), mul_comm a]; /-> ⊢ z ^ (b * a * c) * ((Wq b a 1 (Prod.swap 0) 1 c + Wq b a 1 (Prod.swap 0) η c) / 2) = z ^ (b * a * c) * ((Wq b a 1 0 1 c + Wq b a 1 0 η c) / 2) -/ rfl

theorem trS_even (ha : 0 < a) (hb : 0 < b) (hc : 0 < c) (η : F3ˣ) : 2 * trS z a b 1 η c = trS z c b 1 1 a + trS z c b η 1 a := by
  simp only [trace_MS ha hb hc, trace_MS hc hb ha, Wq_swapTX (a := a)]; /-> ⊢ 2 * (z ^ (a * b * c) * ((Wq c b 1 0 1 a + Wq c b η 0 1 a) / 2)) = z ^ (c * b * a) * ((Wq c b 1 0 1 a + Wq c b 1 0 1 a) / 2) + z ^ (c * b * a) * ((Wq c b η 0 1 a + Wq c b η 0 1 a) / 2) -/ ring

theorem trS_rot (ha : 0 < a) (hb : 0 < b) (hc : 0 < c) : trS z a b 1 1 c = trS z c b 1 1 a := by
  linarith [trS_even (z := z) ha hb hc 1]

theorem trS_nonneg (hc : Ev c) : 0 ≤ trS z a b ε η c := trace_pow_nonneg MS_symm hc.even

theorem trS_nonneg' (ha : Ev a) (hb : 0 < b) (hc : 0 < c) : 0 ≤ trS z a b 1 η c :=
  nonneg_of_mul_nonneg_right (trS_even ha.2 hb hc η ▸ add_nonneg (trS_nonneg ha) (trS_nonneg ha)) two_pos

theorem trS_sector (ha : 0 < a) (hb : 0 < b) (hc : Ev c) (η : F3ˣ) : trS z a b ε η c ≤ trS z a b ε 1 c := by
  have e : η * η = 1 := Units.ext (unit_sq η)
  have := (le_of_abs_le (abs_trace_mul_pow_le (M := MS 1 a b ε 1) MS_symm hc.even (Sm 0 η 0))).trans <|
    mul_le_of_le_one_left (trS_nonneg hc) (nrm_le_one_of_orthogonal (by simp [Sm_transpose, Sm_mul_Sm, e, Sm_zero]))
  --> this : (Sm 0 η 0 * MS 1 a b ε 1 ^ c).trace ≤ (MS 1 a b ε 1 ^ c).trace
  rw [MS, one_pow, one_smul, PS_sector.pow hc.2, show (PS 1 : Matrix (St a b ε) _ ℝ) = Sh 0 1 by rw [PS]; module] at this
  --> this : (Sm 0 η 0 * (Sh 0 1 * TS a b ε ^ c)).trace ≤ (Sh 0 1 * TS a b ε ^ c).trace
  simp only [← mul_assoc, Sm_mul_Sh, trace_Sh ha hb hc.2, add_zero, mul_one] at this
  --> this : Wq a b ε 0 η c ≤ Wq a b ε 0 1 c
  have := (hc.even.mul_left (a * b)).pow_nonneg z
  --> this : 0 ≤ z ^ (a * b * c)
  simp only [trace_MS ha hb hc.2]; /-> ⊢ z ^ (a * b * c) * ((Wq a b ε 0 1 c + Wq a b ε 0 η c) / 2) ≤ z ^ (a * b * c) * ((Wq a b ε 0 1 c + Wq a b ε 0 1 c) / 2) -/ gcongr

theorem trS_twist (ha : Ev a) (hb : 0 < b) (hc : 0 < c) (ε : F3ˣ) : trS z a b ε 1 c ≤ trS z a b 1 1 c := by
  linarith [trS_even (z := z) hc hb ha.2 1, trS_even (z := z) hc hb ha.2 ε, trS_sector (z := z) (ε := 1) hc hb ha ε]

theorem trS_mono (ha : Ev a) (hb : Ev b) (hc : 0 < c) (la : a ≤ a') (lb : b ≤ b') (y0 : 0 ≤ y) :
    (trS z c b ε 1 a ≤ y ^ (a * b) → trS z c b' ε 1 a' ≤ y ^ (a' * b')) ∧
    (y ^ (a' * b') ≤ trS z c b' ε 1 a' → y ^ (a * b) ≤ trS z c b ε 1 a) := by
  have e {b} (hb : 0 < b) := trS_swap (z := z) (ε := ε) hc hb ha.2
  --> e : ∀ {b : ℕ}, 0 < b → trS z c b ε 1 a = trS z c a ε 1 b
  have hb' := hb.2.trans_le lb
  --> hb' : 0 < b'
  constructor <;> intro H
  --> H : trS z c b ε 1 a ≤ y ^ (a * b)  ⊢ trS z c b' ε 1 a' ≤ y ^ (a' * b')
  · rw [e hb.2, pow_mul] at H
    --> H : trS z c a ε 1 b ≤ (y ^ a) ^ b
    exact pow_mul' y .. ▸ trace_pow_le_of_le MS_symm ha.even ha.2 la (by positivity)
      ((e hb').trans_le (pow_right_comm y .. ▸ trace_pow_le_of_le MS_symm hb.even hb.2 lb (by positivity) H))
  --> H : y ^ (a' * b') ≤ trS z c b' ε 1 a'  ⊢ y ^ (a * b) ≤ trS z c b ε 1 a
  · rw [e hb.2, pow_mul]
    --> ⊢ (y ^ a) ^ b ≤ trS z c a ε 1 b
    exact le_trace_pow_of_le MS_symm hb.even hb.2 lb (by positivity) (pow_right_comm y .. ▸
      (le_trace_pow_of_le MS_symm ha.even ha.2 la (by positivity) (pow_mul' y .. ▸ H)).trans_eq (e hb'))

theorem nrmS_mono (ha : Ev a) (hb : Ev b) (la : a ≤ a') (lb : b ≤ b') (y0 : 0 ≤ y) (H : y ^ (a' * b') ≤ nrm (MS z a' b' 1 η')) :
    y ^ (a * b) ≤ nrm (MS z a b 1 η) := by
  refine le_nrm_of_trace (K := 2) MS_symm fun n => ⟨2 * n + 2, by omega, ?_⟩
  --> n : ℕ  ⊢ (y ^ (a * b)) ^ (2 * n + 2) ≤ 2 * (MS z a b 1 η ^ (2 * n + 2)).trace
  have hc : Ev (2 * n + 2) := by omega
  rw [trS_even ha.2 hb.2 hc.2, pow_right_comm]
  --> ⊢ (y ^ (2 * n + 2)) ^ (a * b) ≤ trS z (2 * n + 2) b 1 1 a + trS z (2 * n + 2) b η 1 a
  refine le_add_of_le_of_nonneg ((trS_mono ha hb hc.2 la lb (by positivity)).2 ?_) (trS_nonneg ha)
  --> ⊢ (y ^ (2 * n + 2)) ^ (a' * b') ≤ trS z (2 * n + 2) b' 1 1 a'
  grw [pow_right_comm, H, nrm_pow_le_trace MS_symm hc.even hc.2, trS_rot hc.2 (by omega) (by omega)]
  --> ⊢ (MS z a' b' 1 η' ^ (2 * n + 2)).trace ≤ trS z a' b' 1 1 (2 * n + 2)
  exact trS_sector (by omega) (by omega) hc _

theorem nrmS_sector (ha : Ev a) (hb : Ev b) : nrm (MS z a b 1 η) ≤ nrm (MS z a b 1 η') := by
  obtain ⟨y, y0, e⟩ := exists_root (nrm_nonneg (MS z a b 1 η)) (mul_pos ha.2 hb.2)
  --> y : ℝ;  y0 : 0 ≤ y;  e : y ^ (a * b) = nrm (MS z a b 1 η)
  exact e.ge.trans (nrmS_mono ha hb le_rfl le_rfl y0 e.le)

theorem trS_grow (ha : Ev a) (hb : Ev b) (hc : Ev c) (la : a ≤ a') (lb : b ≤ b') (h0 : 0 ≤ h) (t0 : 0 ≤ t)
    (H1 : trS z a b 1 1 c ≤ h ^ (a * b)) (H2 : 2 * trS z a b 1 η c ≤ h ^ (a * b) + t ^ (a * b)) :
    2 * trS z a' b' 1 η c ≤ h ^ (a' * b') + t ^ (a' * b') := by
  have n0 := mul_pos ha.2 hb.2
  --> n0 : 0 < a * b
  choose y y0 e using fun ε => exists_root (x := trS z c b ε 1 a) (trS_nonneg ha) n0
  --> y : F3ˣ → ℝ;  y0 : ∀ (ε : F3ˣ), 0 ≤ y ε;  e : ∀ (ε : F3ˣ), y ε ^ (a * b) = trS z c b ε 1 a
  have m (ε : F3ˣ) := (trS_mono ha hb hc.2 la lb (y0 ε)).1 (e ε).ge
  --> m : ∀ (ε : F3ˣ), trS z c b' ε 1 a' ≤ y ε ^ (a' * b')
  grw [trS_even (by omega) (by omega) hc.2, m, m]
  --> ⊢ y 1 ^ (a' * b') + y η ^ (a' * b') ≤ h ^ (a' * b') + t ^ (a' * b')
  simpa using majorize (x := fun i => y (![1, η] i)) (fun i => ⟨y0 _, le_of_pow_le_pow_left₀ n0.ne' h0 <| by
    --> i : Fin (Nat.succ 0).succ  ⊢ y (![1, η] i) ^ (a * b) ≤ h ^ (a * b)
    grw [e, trS_twist hc hb.2 ha.2, trS_rot hc.2 hb.2 ha.2, H1]⟩) h0 t0 n0 (Nat.mul_le_mul la lb)
    (by simpa [e, trS_even ha.2 hb.2 hc.2] using H2)

theorem shifts_MS : Shifts (MS z a b ε η) (Sm · 1 0) :=
  ⟨Sm_zero, by simp [Sm_mul_Sm], by simp [Sm_transpose], fun _ => Sm_comm_MS⟩

theorem dominant_MS (hp : Ev p) (y0 : 0 ≤ y) (H : y ≤ nrm (MS z a b ε η)) (h : trS z a b ε η p < 2 * y ^ p) :
    Dominant (MS z a b ε η) p := ⟨MS_symm, hp.even, hp.2, h.trans_le (by gcongr)⟩

theorem shiftEx_le {n : ℕ} {i j : ℤ} (ha : a = 2 ^ (n + 1) * g) (hg : Ev g) (hp : 0 < p) (lp : 2 ^ (n + 1) * p ≤ a)
    (hi : Odd i ∨ Odd j) (y0 : 0 ≤ y) (H : y ^ (a * a) ≤ nrm (MS z a a 1 η))
    (h : trS z (2 ^ (n + 1) * p) a 1 η g < 2 * (y ^ (a * a)) ^ p) :
    |shiftEx (Sm (i * g, j * g) 1 0) (MS z a a 1 η) p| ≤ trS z (2 ^ (n + 1) * p) a 1 η g - (y ^ (a * a)) ^ p := by
  have ev : Ev (2 ^ (n + 1) * p) := ⟨by simp [← Nat.even_iff, parity_simps], by positivity⟩
  have a0 := ev.2.trans_le lp
  --> a0 : 0 < a
  have m {i} (hi : Odd i) (j : ℤ) := Wq_modular (k := 2 ^ (n + 1)) (g := g) (p := p) (b := a) (m := i) (u2 := j * g)
    (by simp [parity_simps]) (by positivity) (by push_cast; exact (Int.isCoprime_two_right.2 hi).pow_right) ⟨j, by simp [ha]; /-> hi✝ : Odd i✝ ∨ Odd j✝;  hi : Odd i  ⊢ 2 ^ (n + 1) * (j * ↑g) = 2 ^ (n + 1) * ↑g * j -/ ring⟩
  --> m : ∀ {i : ℤ}, Odd i → ∀ (j : ℤ), ∃ u', ∀ (η : F3ˣ), Wq (2 ^ (n + 1) * g) a 1 (i * ↑g, j * ↑g) η p = Wq (2 ^ (n + 1) * p) a 1 u' η g
  rw [← ha] at m
  --> m : ∀ {i : ℤ}, Odd i → ∀ (j : ℤ), ∃ u', ∀ (η : F3ˣ), Wq a a 1 (i * ↑g, j * ↑g) η p = Wq (2 ^ (n + 1) * p) a 1 u' η g
  obtain ⟨u, hu⟩ : ∃ u, ∀ η, Wq a a 1 (i * g, j * g) η p = Wq (2 ^ (n + 1) * p) a 1 u η g :=
    hi.elim (m · j) fun h => (m h i).imp fun u h η => Wq_swapXY.trans (h η)
  have v (y : ℝ) : (y ^ (a * a)) ^ p = (y ^ (2 ^ (n + 1) * p * a)) ^ g := by rw [ha]; /-> ⊢ (y ^ (2 ^ (n + 1) * g * (2 ^ (n + 1) * g))) ^ p = (y ^ (2 ^ (n + 1) * p * (2 ^ (n + 1) * g))) ^ g -/ ring
  have l := nrmS_mono (η := η) ev ⟨by simp [ha, Nat.mul_mod, hg.1], a0⟩ lp le_rfl y0 H
  --> l : y ^ (2 ^ (n + 1) * p * a) ≤ nrm (MS z (2 ^ (n + 1) * p) a 1 η)
  have s := (dominant_MS hg (by positivity) l (v y ▸ h)).shifted shifts_MS u
  --> s : ||(Sm u 1 0 * MS z (2 ^ (n + 1) * p) a 1 η ^ g).trace| - nrm (MS z (2 ^ (n + 1) * p) a 1 η) ^ g| ≤ (MS z (2 ^ (n + 1) * p) a 1 η ^ g).trace - nrm (MS z (2 ^ (n + 1) * p) a 1 η) ^ g
  obtain ⟨x, x0, e⟩ := exists_root (nrm_nonneg (MS z a a 1 η)) (mul_pos a0 a0)
  --> x : ℝ;  x0 : 0 ≤ x;  e : x ^ (a * a) = nrm (MS z a a 1 η)
  have l1 := pow_le_pow_left₀ (by positivity) (nrmS_mono (η := η) ev ⟨by simp [ha, Nat.mul_mod, hg.1], a0⟩ lp le_rfl x0 e.le) g
  --> l1 : (x ^ (2 ^ (n + 1) * p * a)) ^ g ≤ nrm (MS z (2 ^ (n + 1) * p) a 1 η) ^ g
  have l2 := pow_le_pow_left₀ (by positivity) H p
  --> l2 : (y ^ (a * a)) ^ p ≤ nrm (MS z a a 1 η) ^ p
  rw [← v, e] at l1
  --> l1 : nrm (MS z a a 1 η) ^ p ≤ nrm (MS z (2 ^ (n + 1) * p) a 1 η) ^ g
  rw [shiftEx, trace_Sm_MS a0 a0 hp, hu, hu, pow_mul z, v, ← pow_mul z, ← trace_Sm_MS ev.2 a0 hg.2]
  --> ⊢ ||(Sm u 1 0 * MS z (2 ^ (n + 1) * p) a 1 η ^ g).trace| - nrm (MS z a a 1 η) ^ p| ≤ …
  rw [abs_le] at s ⊢
  --> s : -(… - …) ≤ |(Sm u 1 0 * MS z (2 ^ (n + 1) * p) a 1 η ^ g).trace| - nrm (MS z (2 ^ (n + 1) * p) a 1 η) ^ g ∧ |(Sm u 1 0 * MS z (2 ^ (n + 1) * p) a 1 η ^ g).trace| - nrm (MS z (2 ^ (n + 1) * p) a 1 η) ^ g ≤ (MS z (2 ^ (n + 1) * p) a 1 η ^ g).trace - nrm (MS z (2 ^ (n + 1) * p) a 1 η) ^ g
  --> ⊢ -(trS z (2 ^ (n + 1) * p) a 1 η g - (y ^ (a * a)) ^ p) ≤ … ∧ |(Sm u 1 0 * MS z (2 ^ (n + 1) * p) a 1 η ^ g).trace| - nrm (MS z a a 1 η) ^ p ≤ …
  constructor <;> linarith [s.1, s.2]

theorem dyadic_sum {F : ℤ → ℤ → ℝ} {E : ℕ → ℝ} (ha : a = 2 ^ J * g) (hg : Ev g)
    (H : ∀ n < J, ∀ g i j, a = 2 ^ (n + 1) * g → Ev g → Odd i ∨ Odd j → F (i * g) (j * g) ≤ E n) :
    ∑ i : Fin (2 ^ J), ∑ j : Fin (2 ^ J), F (i * g) (j * g) ≤ F 0 0 + ∑ n ∈ range J, 3 * 4 ^ n * E n := by
  induction J generalizing g with
  --> ha : a = 2 ^ 0 * g
  --> H : ∀ n < 0, ∀ (g : ℕ) (i j : ℤ), a = 2 ^ (n + 1) * g → Ev g → Odd i ∨ Odd j → F (i * ↑g) (j * ↑g) ≤ E n
  --> ⊢ ∑ i, ∑ j, F (↑↑i * ↑g) (↑↑j * ↑g) ≤ F 0 0 + ∑ n ∈ range 0, 3 * 4 ^ n * E n
  | zero => simp
  | succ J ih =>
    --> ih : ∀ {g : ℕ}, a = 2 ^ J * g → Ev g → (∀ n < J, ∀ (g : ℕ) (i j : ℤ), a = 2 ^ (n + 1) * g → Ev g → Odd i ∨ Odd j → F (i * ↑g) (j * ↑g) ≤ E n) → ∑ i, ∑ j, F (↑↑i * ↑g) (↑↑j * ↑g) ≤ F 0 0 + ∑ n ∈ range J, 3 * 4 ^ n * E n
    --> ha : a = 2 ^ (J + 1) * g
    --> H : ∀ n < J + 1, ∀ (g : ℕ) (i j : ℤ), a = 2 ^ (n + 1) * g → Ev g → Odd i ∨ Odd j → F (i * ↑g) (j * ↑g) ≤ E n
    --> ⊢ ∑ i, ∑ j, F (↑↑i * ↑g) (↑↑j * ↑g) ≤ F 0 0 + ∑ n ∈ range (J + 1), 3 * 4 ^ n * E n
    grw [sum_range_succ, ← add_assoc, ← ih (g := 2 * g) (by rw [ha]; ring) (by omega) fun n h => H n (by omega)]
    --> ⊢ ∑ i, ∑ j, F (↑↑i * ↑g) (↑↑j * ↑g) ≤ ∑ i, ∑ j, F (↑↑i * ↑(2 * g)) (↑↑j * ↑(2 * g)) + 3 * 4 ^ J * E J
    change ∑ i : Fin (2 ^ J * 2), ∑ j : Fin (2 ^ J * 2), _ ≤ _
    trans ∑ i : Fin (2 ^ J), ∑ j : Fin (2 ^ J), (F (i * (2 * g)) (j * (2 * g)) + E J + (E J + E J))
    --> ⊢ ∑ i, ∑ j, F (↑↑i * ↑g) (↑↑j * ↑g) ≤ ∑ i, ∑ j, (F (↑↑i * (2 * ↑g)) (↑↑j * (2 * ↑g)) + E J + (E J + E J))
    · simp only [← finProdFinEquiv.sum_comp, Fintype.sum_prod_type, Fin.sum_univ_two, ← sum_add_distrib]
      --> ⊢ ∑ x, ∑ x_1, (F (↑↑(finProdFinEquiv (x, 0)) * ↑g) (↑↑(finProdFinEquiv (x_1, 0)) * ↑g) + F (↑↑(finProdFinEquiv (x, 0)) * ↑g) (↑↑(finProdFinEquiv (x_1, 1)) * ↑g) + (F (↑↑(finProdFinEquiv (x, 1)) * ↑g) (↑↑(finProdFinEquiv (x_1, 0)) * ↑g) + F (↑↑(finProdFinEquiv (x, 1)) * ↑g) (↑↑(finProdFinEquiv (x_1, 1)) * ↑g))) ≤ …
      gcongr
      --> x✝ : Fin (2 ^ J);  a✝¹ : x✝ ∈ univ;  x : Fin (2 ^ J);  a✝ : x ∈ univ
      --> ⊢ F (↑↑(finProdFinEquiv (x✝, 0)) * ↑g) (↑↑(finProdFinEquiv (x, 0)) * ↑g) ≤ F (↑↑x✝ * (2 * ↑g)) (↑↑x * (2 * ↑g))
      · simp [mul_assoc, mul_left_comm]
      --> x✝ : Fin (2 ^ J);  a✝¹ : x✝ ∈ univ;  x : Fin (2 ^ J);  a✝ : x ∈ univ
      --> ⊢ F (↑↑(finProdFinEquiv (x✝, 0)) * ↑g) (↑↑(finProdFinEquiv (x, 1)) * ↑g) ≤ E J
      all_goals exact H J (by omega) g _ _ ha hg (by simp [parity_simps])
    --> ⊢ ∑ i, ∑ j, (F (↑↑i * (2 * ↑g)) (↑↑j * (2 * ↑g)) + E J + (E J + E J)) ≤ …
    · simp [sum_add_distrib, show (4 : ℝ) = 2 * 2 by norm_num, mul_pow]; /-> ⊢ ∑ x, ∑ x_1, F (↑↑x * (2 * ↑g)) (↑↑x_1 * (2 * ↑g)) + 2 ^ J * (2 ^ J * E J) + (2 ^ J * (2 ^ J * E J) + 2 ^ J * (2 ^ J * E J)) ≤ ∑ x, ∑ x_1, F (↑↑x * (2 * ↑g)) (↑↑x_1 * (2 * ↑g)) + 3 * (2 ^ J * 2 ^ J) * E J -/ linarith

theorem rest_MS {Y : ℕ → ℕ → ℝ} (ha : Ev a) (hb : Ev b) (hp : Ev p) (y0 : 0 ≤ y) (H : y ^ (a * b) ≤ nrm (MS z a b 1 η))
    (hd : trS z a b 1 η p < 2 * (y ^ (a * b)) ^ p) (a0 : 0 ≤ α) (a1 : 2 * α ≤ y ^ (a * b)) (a2 : α ≤ θ)
    (hJ : J = 0 ∨ a = b ∧ a % (2 ^ J * 2) = 0 ∧ 2 ^ J * (p + 2) ≤ a)
    (hY : ∀ n < J, ∀ r < 3, trS z (2 ^ (n + 1) * (p + r)) b 1 η (a / 2 ^ (n + 1)) - (y ^ (a * b)) ^ (p + r) ≤ Y n r ∧
      Y n r < (y ^ (a * b)) ^ (p + r))
    (h : filt (fun c => trS z a b 1 η c - (y ^ (a * b)) ^ c) p α + ∑ n ∈ range J, 3 * 4 ^ n * (Y n 2 + 2 * α * Y n 1 + α ^ 2 * Y n 0)
      < 4 ^ J * (θ ^ p * (θ - α) ^ 2)) : Rest (MS z a b 1 η) θ := by
  have D := dominant_MS hp (by positivity) H hd
  --> D : Dominant (MS z a b 1 η) p
  have h1 : 0 ≤ trS z a b 1 η (p + 1) := trS_nonneg' ha hb.2 p.succ_pos
  grw [← D.filt_one h1 (by positivity) H a1] at h
  --> h : |filt (shiftEx 1 (MS z a b 1 η)) p α| + … < 4 ^ J * (θ ^ p * (θ - α) ^ 2)
  rcases hJ with rfl | ⟨rfl, hg, lp⟩
  --> hY : ∀ n < 0, ∀ r < 3, trS z (2 ^ (n + 1) * (p + r)) b 1 η (a / 2 ^ (n + 1)) - (y ^ (a * b)) ^ (p + r) ≤ Y n r ∧ Y n r < (y ^ (a * b)) ^ (p + r)
  --> h : … + ∑ n ∈ range 0, … < 4 ^ 0 * (θ ^ p * (θ - α) ^ 2)
  · exact D.rest h1 shifts_MS (fun _ : Unit => 0) a0 a2 (by simpa [Sm_zero] using h)
  --> hb : Ev a;  H : y ^ (a * a) ≤ nrm (MS z a a 1 η);  hd : trS z a a 1 η p < 2 * (y ^ (a * a)) ^ p
  --> a1 : 2 * α ≤ y ^ (a * a)
  --> hY : ∀ n < J, ∀ r < 3, trS z (2 ^ (n + 1) * (p + r)) a 1 η (a / 2 ^ (n + 1)) - (y ^ (a * a)) ^ (p + r) ≤ Y n r ∧ Y n r < (y ^ (a * a)) ^ (p + r)
  --> h : |filt (shiftEx 1 (MS z a a 1 η)) p α| + … < 4 ^ J * (θ ^ p * (θ - α) ^ 2)
  --> D : Dominant (MS z a a 1 η) p;  h1 : 0 ≤ trS z a a 1 η (p + 1);  hg : a % (2 ^ J * 2) = 0
  --> lp : 2 ^ J * (p + 2) ≤ a  ⊢ Rest (MS z a a 1 η) θ
  obtain ⟨g, hg⟩ := Nat.dvd_of_mod_eq_zero hg
  --> g : ℕ;  hg : a = 2 ^ J * 2 * g
  rw [mul_assoc] at hg
  --> hg : a = 2 ^ J * (2 * g)
  let F (i j : ℤ) := |filt (shiftEx (Sm (i, j) 1 0) (MS z a a 1 η)) p α|
  have s := dyadic_sum (F := F) (E := fun n => Y n 2 + 2 * α * Y n 1 + α ^ 2 * Y n 0) hg
    ⟨by omega, Nat.pos_of_mul_pos_left (hg ▸ ha.2)⟩ fun n hn g i j e hg hi => by
      --> hg✝ : a = 2 ^ J * (2 * g✝);  n : ℕ;  hn : n < J;  i j : ℤ;  e : a = 2 ^ (n + 1) * g;  hg : Ev g
      --> hi : Odd i ∨ Odd j  ⊢ F (i * ↑g) (j * ↑g) ≤ Y n 2 + 2 * α * Y n 1 + α ^ 2 * Y n 0
      have (r : ℕ) (hr : r < 3) : |shiftEx (Sm (i * g, j * g) 1 0) (MS z a a 1 η) (p + r)| ≤ Y n r := by
        have := hY n hn r hr
        --> this : trS z (2 ^ (n + 1) * (p + r)) a 1 η (a / 2 ^ (n + 1)) - (y ^ (a * a)) ^ (p + r) ≤ Y n r ∧ Y n r < (y ^ (a * a)) ^ (p + r)
        rw [Nat.div_eq_of_eq_mul_right (by positivity) e] at this
        --> this : trS z (2 ^ (n + 1) * (p + r)) a 1 η g - (y ^ (a * a)) ^ (p + r) ≤ Y n r ∧ Y n r < (y ^ (a * a)) ^ (p + r)
        exact (shiftEx_le e hg (by omega) (le_trans (by gcongr <;> omega) lp) hi y0 H (by linarith [this.1, this.2])).trans this.1
      grw [← this 0 (by simp), ← this 1 (by simp), ← this 2 (by simp)]
      --> ⊢ F (i * ↑g) (j * ↑g) ≤ |shiftEx (Sm (i * ↑g, j * ↑g) 1 0) (MS z a a 1 η) (p + 2)| + 2 * α * |shiftEx (Sm (i * ↑g, j * ↑g) 1 0) (MS z a a 1 η) (p + 1)| + α ^ 2 * |shiftEx (Sm (i * ↑g, j * ↑g) 1 0) (MS z a a 1 η) (p + 0)|
      refine (abs_add_le _ _).trans ?_
      --> ⊢ |… - 2 * α * …| + |α ^ 2 * shiftEx (Sm (i * ↑g, j * ↑g) 1 0) (MS z a a 1 η) p| ≤ |shiftEx (Sm (i * ↑g, j * ↑g) 1 0) (MS z a a 1 η) (p + 2)| + 2 * α * |shiftEx (Sm (i * ↑g, j * ↑g) 1 0) (MS z a a 1 η) (p + 1)| + …
      grw [abs_sub]; /-> ⊢ … + |2 * α * …| + |α ^ 2 * shiftEx (Sm (i * ↑g, j * ↑g) 1 0) (MS z a a 1 η) p| ≤ |shiftEx (Sm (i * ↑g, j * ↑g) 1 0) (MS z a a 1 η) (p + 2)| + 2 * α * |shiftEx (Sm (i * ↑g, j * ↑g) 1 0) (MS z a a 1 η) (p + 1)| + … -/ simp [abs_of_nonneg a0]
  --> s : ∑ i, ∑ j, F (↑↑i * ↑(2 * g)) (↑↑j * ↑(2 * g)) ≤ F 0 0 + ∑ n ∈ range J, 3 * 4 ^ n * (Y n 2 + 2 * α * Y n 1 + α ^ 2 * Y n 0)
  have per (i j k l : ℤ) : F ((i + k * 2 ^ J) * (2 * g)) ((j + l * 2 ^ J) * (2 * g)) = F (i * (2 * g)) (j * (2 * g)) := by
    have e (c : ℕ) (η : F3ˣ) := Wq_periodic (a := a) (b := a) (c := c) (η := η) (u := (i * (2 * g), j * (2 * g)))
      (u' := ((i + k * 2 ^ J) * (2 * g), (j + l * 2 ^ J) * (2 * g))) k l (by ext <;> simp [hg] <;> ring)
    --> e : ∀ (c : ℕ) (η : F3ˣ), Wq a a 1 (i * (2 * ↑g), j * (2 * ↑g)) η c = Wq a a 1 ((i + k * 2 ^ J) * (2 * ↑g), (j + l * 2 ^ J) * (2 * ↑g)) η c
    simp (disch := omega) only [F, filt, shiftEx, trace_Sm_MS, ← e]
  have e (w : Tor (2 ^ J) (2 ^ J)) : ∑ v : Tor (2 ^ J) (2 ^ J), F ((v.1 + -w.1) * (2 * g)) ((v.2 + -w.2) * (2 * g)) =
      ∑ i : Fin (2 ^ J), ∑ j : Fin (2 ^ J), F (i * (2 * g)) (j * (2 * g)) := by
    simp only [Fintype.sum_prod_type, fun i => sum_shift (n := 2 ^ J) (f := fun j => F (i * (2 * g)) (j * (2 * g))) fun j => by
      --> i j : ℤ
      --> ⊢ (fun j => F (i * (2 * ↑g)) (j * (2 * ↑g))) (j + ↑(2 ^ J)) = (fun j => F (i * (2 * ↑g)) (j * (2 * ↑g))) j
      simpa using per i j 0 1]
    --> ⊢ ∑ x, ∑ i, F ((↑↑x + -↑↑w.1) * (2 * ↑g)) (↑↑i * (2 * ↑g)) = ∑ i, ∑ j, F (↑↑i * (2 * ↑g)) (↑↑j * (2 * ↑g))
    exact sum_shift (f := fun i => ∑ j : Fin (2 ^ J), F (i * (2 * g)) (j * (2 * g)))
      (fun i => sum_congr rfl fun j _ => by simpa using per i j 1 0) _
  refine D.rest h1 shifts_MS (fun v : Tor (2 ^ J) (2 ^ J) => (v.1 * g, v.2 * g)) a0 a2 ?_
  --> ⊢ ∑ a_1, ∑ b, |filt (shiftEx (Sm (2 • (↑↑a_1.1 * ↑g, ↑↑a_1.2 * ↑g) - 2 • (↑↑b.1 * ↑g, ↑↑b.2 * ↑g)) 1 0) (MS z a a 1 η)) p α| < ↑(Fintype.card (Tor (2 ^ J) (2 ^ J))) ^ 2 * (θ ^ p * (θ - α) ^ 2)
  calc _ = ∑ w : Tor (2 ^ J) (2 ^ J), _ := sum_comm.trans <| sum_congr rfl fun w _ => .trans (by
        --> w : Tor (2 ^ J) (2 ^ J);  x✝ : w ∈ univ
        --> ⊢ ∑ x, |filt (shiftEx (Sm (2 • (↑↑x.1 * ↑g, ↑↑x.2 * ↑g) - 2 • (↑↑w.1 * ↑g, ↑↑w.2 * ↑g)) 1 0) (MS z a a 1 η)) p α| = ∑ v, F ((↑↑v.1 + -↑↑w.1) * (2 * ↑g)) ((↑↑v.2 + -↑↑w.2) * (2 * ↑g))
        congr! 1; unfold F; congr 4; ext <;> simp <;> ring) (e w)
    _ < _ := by
      rw [sum_const, nsmul_eq_mul, card_univ, sq, mul_assoc]
      --> ⊢ … * ∑ i, ∑ j, F (↑↑i * (2 * ↑g)) (↑↑j * (2 * ↑g)) < ↑(Fintype.card (Tor (2 ^ J) (2 ^ J))) * (↑(Fintype.card (Tor (2 ^ J) (2 ^ J))) * (θ ^ p * (θ - α) ^ 2))
      gcongr
      --> ⊢ ∑ i, ∑ j, F (↑↑i * (2 * ↑g)) (↑↑j * (2 * ↑g)) < ↑(Fintype.card (Tor (2 ^ J) (2 ^ J))) * (θ ^ p * (θ - α) ^ 2)
      refine s.trans_lt ?_
      --> ⊢ F 0 0 + ∑ n ∈ range J, 3 * 4 ^ n * (Y n 2 + 2 * α * Y n 1 + α ^ 2 * Y n 0) < …
      norm_num [F, Prod.mk_zero_zero, Sm_zero, ← mul_pow, h]

theorem MS_smul (z : ℝ) : MS z a b ε η = z ^ (a * b) • MS 1 a b ε η := by simp [MS]

theorem nrm_MS (z0 : 0 < z) : nrm (MS z a b ε η) = z ^ (a * b) * nrm (MS 1 a b ε η) := by
  rw [MS_smul, nrm_smul, abs_of_pos (by positivity)]

def sg (n : ℕ) : F3ˣ := if n = 0 then 1 else -1

@[simp] theorem sg_zero : sg 0 = 1 := rfl

def slabErr (θ e ξ ρ : ℝ) (L : ℕ) : ℝ := L * e + (ξ * θ ^ (L - 2) - 2 * (1 - 2 * ρ ^ L).log)

theorem SlabOK.round {k k' e ξ ρ : ℝ} (H : SlabOK p ε θ k (slabErr θ (e - |k - k'|) ξ ρ)) (t0 : 0 ≤ θ) :
    SlabOK p ε θ k' (slabErr θ e ξ ρ) := fun z z0 L hL => by
  --> ⊢ z ^ (p * L) * Real.exp (↑L * k' - slabErr θ e ξ ρ L) ≤ nrm (MS z p L ε 1) ∧ ∀ (c : ℕ) (θ_1 : ℝ), Ev c → θ ≤ θ_1 → θ_1 < 1 → (MS z p L ε 1 ^ c).trace ≤ (1 + θ_1 ^ c) * (z ^ (p * L) * Real.exp (↑L * k' - slabErr θ e ξ ρ L)) ^ c → nrm (MS z p L ε 1) ≤ z ^ (p * L) * Real.exp (↑L * k' + (1 + θ_1) / (1 - θ_1) * slabErr θ e ξ ρ L)
  obtain ⟨h1, h2⟩ := H z z0 L hL
  --> h1 : z ^ (p * L) * Real.exp (↑L * k - slabErr θ (e - |k - k'|) ξ ρ L) ≤ nrm (MS z p L ε 1)
  --> h2 : ∀ (c : ℕ) (θ_1 : ℝ), Ev c → θ ≤ θ_1 → θ_1 < 1 → (MS z p L ε 1 ^ c).trace ≤ (1 + θ_1 ^ c) * (z ^ (p * L) * Real.exp (↑L * k - slabErr θ (e - |k - k'|) ξ ρ L)) ^ c → nrm (MS z p L ε 1) ≤ z ^ (p * L) * Real.exp (↑L * k + (1 + θ_1) / (1 - θ_1) * slabErr θ (e - |k - k'|) ξ ρ L)
  rw [show slabErr θ (e - |k - k'|) ξ ρ L = slabErr θ e ξ ρ L - |L * (k - k')| by simp [slabErr]; ring] at h1 h2
  --> h1 : z ^ (p * L) * Real.exp (↑L * k - (slabErr θ e ξ ρ L - |↑L * (k - k')|)) ≤ nrm (MS z p L ε 1)
  --> h2 : ∀ (c : ℕ) (θ_1 : ℝ), Ev c → θ ≤ θ_1 → θ_1 < 1 → (MS z p L ε 1 ^ c).trace ≤ (1 + θ_1 ^ c) * (z ^ (p * L) * Real.exp (↑L * k - (slabErr θ e ξ ρ L - |↑L * (k - k')|))) ^ c → nrm (MS z p L ε 1) ≤ z ^ (p * L) * Real.exp (↑L * k + (1 + θ_1) / (1 - θ_1) * (slabErr θ e ξ ρ L - |↑L * (k - k')|))
  have l : L * k' - slabErr θ e ξ ρ L ≤ L * k - (slabErr θ e ξ ρ L - |L * (k - k')|) := by linarith [neg_abs_le (L * (k - k'))]
  refine ⟨by grw [l, h1], fun c t hc t1 t2 T => (h2 c t hc t1 t2 ?_).trans ?_⟩
  --> c : ℕ;  t : ℝ;  hc : Ev c;  t1 : θ ≤ t;  t2 : t < 1
  --> T : (MS z p L ε 1 ^ c).trace ≤ (1 + t ^ c) * (z ^ (p * L) * Real.exp (↑L * k' - slabErr θ e ξ ρ L)) ^ c
  --> ⊢ (MS z p L ε 1 ^ c).trace ≤ (1 + t ^ c) * (z ^ (p * L) * Real.exp (↑L * k - (slabErr θ e ξ ρ L - |↑L * (k - k')|))) ^ c
  · have := t0.trans t1
    --> this : 0 ≤ t
    grw [T, l]
  --> c : ℕ;  t : ℝ;  hc : Ev c;  t1 : θ ≤ t;  t2 : t < 1
  --> T : (MS z p L ε 1 ^ c).trace ≤ (1 + t ^ c) * (z ^ (p * L) * Real.exp (↑L * k' - slabErr θ e ξ ρ L)) ^ c
  --> ⊢ z ^ (p * L) * Real.exp (↑L * k + (1 + t) / (1 - t) * (slabErr θ e ξ ρ L - |↑L * (k - k')|)) ≤ z ^ (p * L) * Real.exp (↑L * k' + (1 + t) / (1 - t) * slabErr θ e ξ ρ L)
  · gcongr _ * Real.exp ?_
    --> ⊢ ↑L * k + … ≤ ↑L * k' + …
    nlinarith [le_abs_self (L * (k - k')), abs_nonneg (L * (k - k')), (one_le_div (sub_pos.2 t2)).2 (by linarith : 1 - t ≤ 1 + t)]

/-- The gap of the gauged matrix gives that of the transfer matrix in any bond basis. -/
theorem Frame.temple {κ : Type*} [Fintype κ] [DecidableEq κ] {U : Matrix (Tor a b → F3) κ ℝ} {g} (H : Frame U g) (ha : Ev a) (hb : Ev b) :
    letI N := avg g η * Rm U 1 0
    nrm N ≤ nrm (MS 1 a b 1 η) ∧ ∀ {z t p}, 0 < z → Rest (MS z a b 1 η) (z ^ (a * b) * t) → Dominant (MS z a b 1 η) p →
      ∀ v, Temple (mom N v) (nrm N) t := by
  set N := avg g η * Rm U 1 0
  --> ⊢ nrm N ≤ nrm (MS 1 a b 1 η) ∧ ∀ {z t : ℝ} {p : ℕ}, 0 < z → … → Dominant (MS z a b 1 η) p → ∀ (v : κ → ℝ), Temple (mom N v) (nrm N) t
  have m (v : κ → ℝ) (k : ℕ) : mom (MS 1 a b 1 η) (JS 1 U 0 *ᵥ v) k = (3 / 2) ^ (a * b) * mom N v k := by
    simpa [H.JS_JS (ε := 1) ha.2 hb.2 (one_mul _), smul_mulVec, mom] using mom_intertwine MS_symm (H.MS_JS (η := η) (.inr rfl)) v 0 k
  have l : nrm N ≤ nrm (MS 1 a b 1 η) := nrm_le_of_forall (nrm_nonneg _) fun v => by
    --> v : κ → ℝ  ⊢ N *ᵥ v ⬝ᵥ N *ᵥ v ≤ nrm (MS 1 a b 1 η) ^ 2 * v ⬝ᵥ v
    have := le_of_abs_le (abs_mom_le (MS 1 a b 1 η) (JS 1 U 0 *ᵥ v) 2)
    --> this : mom (MS 1 a b 1 η) (JS 1 U 0 *ᵥ v) 2 ≤ nrm (MS 1 a b 1 η) ^ 2 * mom (MS 1 a b 1 η) (JS 1 U 0 *ᵥ v) 0
    rwa [m, m, mul_left_comm, mul_le_mul_iff_right₀ (by positivity), mom_two (H.isSymm ha.2 hb.2 (.inr rfl)), mom_zero] at this
  refine ⟨l, fun {z t p} z0 ⟨x, u, j, e, hj, R⟩ D v => ?_⟩
  --> z t : ℝ;  p : ℕ;  z0 : 0 < z;  x✝ : Rest (MS z a b 1 η) (z ^ (a * b) * t)
  --> D : Dominant (MS z a b 1 η) p;  v : κ → ℝ;  x : St a b 1 → ℝ;  u : Matrix (St a b 1) (St a b 1) ℝ
  --> j : St a b 1;  e : Eigen (MS z a b 1 η) x u;  hj : |x j| = nrm (MS z a b 1 η)
  --> R : ∀ (i : St a b 1), i ≠ j → |x i| ≤ z ^ (a * b) * t
  obtain ⟨y, w, e'⟩ : ∃ y w, Eigen N y w := exists_eigen (H.isSymm ha.2 hb.2 (.inr rfl))
  refine .of_sum (fun _ => sq_nonneg _) (fun i => ?_) (e'.mom_eq v)
  --> i : κ  ⊢ y i = nrm N ∨ |y i| ≤ t
  have h1 : MS z a b 1 η ^ 1 * JS 1 U 0 = z ^ (a * b) • (JS 1 U 0 * N ^ 1) := by simp [MS_smul z, H.MS_JS (.inr rfl), N]
  have h2 : diagonal x * (u * JS 1 U 0 * wᵀ) = z ^ (a * b) • (u * JS 1 U 0 * wᵀ * diagonal y) := by
    have := congr(u * $h1 * wᵀ)
    --> this : u * (MS z a b 1 η ^ 1 * JS 1 U 0) * wᵀ = u * z ^ (a * b) • (JS 1 U 0 * N ^ 1) * wᵀ
    rw [e.pow_eq, e'.pow_eq] at this
    --> this : u * (uᵀ * diagonal (x ^ 1) * u * JS 1 U 0) * wᵀ = u * z ^ (a * b) • (JS 1 U 0 * (wᵀ * diagonal (y ^ 1) * w)) * wᵀ
    simpa [Matrix.mul_assoc, ← Matrix.mul_assoc u uᵀ, e.orth, e'.orth] using this
  have h3 : ((u * JS 1 U 0 * wᵀ)ᵀ * (u * JS 1 U 0 * wᵀ)) i i ≠ 0 := by
    simp [Matrix.mul_assoc, ← Matrix.mul_assoc uᵀ u, mul_eq_one_comm.1 e.orth, ← Matrix.mul_assoc (JS 1 U 0)ᵀ (JS 1 U 0),
      H.JS_JS (ε := 1) ha.2 hb.2 (one_mul _), e'.orth]
  generalize u * JS 1 U 0 * wᵀ = O at h2 h3
  --> O : Matrix (St a b 1) κ ℝ;  h2 : diagonal x * O = z ^ (a * b) • (O * diagonal y)
  --> h3 : (Oᵀ * O) i i ≠ 0
  obtain ⟨k, -, hk⟩ := exists_ne_zero_of_sum_ne_zero h3
  --> k : St a b 1;  hk : (fun j => Oᵀ i j) k * (fun j => O j i) k ≠ 0
  have h4 : x k = z ^ (a * b) * y i := mul_right_cancel₀ (right_ne_zero_of_mul hk) (by have := congr($h2 k i); simp at this; /-> this : x k * O k i = z ^ (a * b) * (O k i * y i)  ⊢ x k * (fun j => O j i) k = z ^ (a * b) * y i * (fun j => O j i) k -/ linarith)
  have z1 := pow_pos z0 (a * b)
  --> z1 : 0 < z ^ (a * b)
  refine (eq_or_ne k j).imp (fun h => (le_of_abs_le (e'.abs_le i)).antisymm (l.trans_eq ?_)) fun h => ?_
  --> h : k = j  ⊢ nrm (MS 1 a b 1 η) = y i
  · rwa [h, D.top e hj (trS_nonneg' ha hb.2 p.succ_pos), nrm_MS z0, mul_right_inj' z1.ne'] at h4
  --> h : k ≠ j  ⊢ |y i| ≤ t
  · simpa [h4, abs_of_pos z0, z1] using R k h

end Ice.Gauge
end
end

section -- Ice.PowSum
/-! Power sums of eigenvalues, polynomial filters, and the traces of the gauged model with a shift inserted (owner: helper5). -/

noncomputable section
namespace Ice
open Matrix Finset Gauge

/-- Temple's inequalities for moments `m` of a measure on `{lam} ∪ [lo, hi]`. -/
def Band (m : ℕ → ℝ) (lam lo hi : ℝ) : Prop := lo * (lam * m 0 - m 1) ≤ lam * m 1 - m 2 ∧ lam * m 1 - m 2 ≤ hi * (lam * m 0 - m 1)

namespace Gauge

def PowSum (X : ℕ → ℝ) (S : ℝ → Prop) : Prop :=
  ∃ (ι : Type) (s : Finset ι) (y : ι → ℝ), (∀ i ∈ s, S (y i)) ∧ ∀ c, 0 < c → X c = ∑ i ∈ s, y i ^ c

def lin (n : ℕ) (P X : ℕ → ℝ) : ℝ := ∑ k ∈ range n, P k * X (4 + k)

def Confines (n : ℕ) (P : ℕ → ℝ) (B lo hi : ℝ) : Prop :=
  ∀ y, |y| ≤ 1 → 0 ≤ lin n P (y ^ ·) ∧ (lin n P (y ^ ·) ≤ B → lo ≤ y ∧ y ≤ hi)

variable {X P : ℕ → ℝ} {S : ℝ → Prop} {a b c g m n p q : ℕ} {θ B lo hi z : ℝ} {η : F3ˣ}

theorem lin_mono (h : ∀ i < 4 + n, 0 ≤ ∑ k ∈ range n, if i < 4 + k then P k else 0) (h1 : 1 ≤ θ) : 0 ≤ lin n P (θ ^ · - 1) := by
  refine (sum_nonneg (s := range (4 + n)) fun i hi => mul_nonneg (h i (mem_range.1 hi))
    (sub_nonneg.2 (pow_le_pow_right₀ h1 i.le_succ))).trans_eq ?_
  --> ⊢ ∑ i ∈ range (4 + n), (∑ k ∈ range n, if i < 4 + k then P k else 0) * (θ ^ i.succ - θ ^ i) = lin n P fun x => θ ^ x - 1
  simp only [sum_mul, ite_zero_mul]
  --> ⊢ (∑ x ∈ range (4 + n), ∑ x_1 ∈ range n, if x < 4 + x_1 then P x_1 * (θ ^ x.succ - θ ^ x) else 0) = lin n P fun x => θ ^ x - 1
  refine sum_comm.trans (sum_congr rfl fun k hk => ?_)
  --> k : ℕ;  hk : k ∈ range n
  --> ⊢ (∑ x ∈ range (4 + n), if x < 4 + k then P k * (θ ^ x.succ - θ ^ x) else 0) = P k * (fun x => θ ^ x - 1) (4 + k)
  rw [← sum_filter, show {i ∈ range (4 + n) | i < 4 + k} = range (4 + k) by grind, ← mul_sum, sum_range_sub (θ ^ ·), pow_zero]

namespace PowSum

theorem nonneg (H : PowSum X S) (hq : Ev q) : 0 ≤ X q :=
  let ⟨_, _, _, _, e⟩ := H
  e q hq.2 ▸ sum_nonneg fun _ _ => hq.even.pow_nonneg _

theorem root (H : PowSum X S) (hq : Ev q) (t0 : 0 ≤ θ) (h : X q ≤ θ ^ q) : PowSum X (|·| ≤ θ) := by
  obtain ⟨ι, s, y, -, e⟩ := H
  --> ι : Type;  s : Finset ι;  y : ι → ℝ;  e : ∀ (c : ℕ), 0 < c → X c = ∑ i ∈ s, y i ^ c
  refine ⟨ι, s, y, fun i hi => le_of_pow_le_pow_left₀ hq.2.ne' t0 (le_trans ?_ h), e⟩
  --> i : ι;  hi : i ∈ s  ⊢ |y i| ^ q ≤ X q
  rw [hq.even.pow_abs, e q hq.2]
  --> ⊢ y i ^ q ≤ ∑ i ∈ s, y i ^ q
  exact single_le_sum (fun i _ => hq.even.pow_nonneg (y i)) hi

theorem abs_le (H : PowSum X S) (h : ∀ y, S y → |y| ≤ θ) (hq : Ev q) (k : ℕ) : |X (q + k)| ≤ X q * θ ^ k := by
  obtain ⟨ι, s, y, H, e⟩ := H
  --> ι : Type;  s : Finset ι;  y : ι → ℝ;  H : ∀ i ∈ s, S (y i)
  --> e : ∀ (c : ℕ), 0 < c → X c = ∑ i ∈ s, y i ^ c
  grw [e q hq.2, e _ (by omega), abs_sum_le_sum_abs, sum_mul]
  --> ⊢ ∑ i ∈ s, |y i ^ (q + k)| ≤ ∑ i ∈ s, y i ^ q * θ ^ k
  exact sum_le_sum fun i hi => by grw [abs_pow, pow_add, ← hq.even.pow_abs (y i), ← h _ (H i hi)]

theorem le (H : PowSum X S) (m : ℕ) (w : ℕ → ℝ) (ex : ℕ → ℕ) (h : ∀ y, S y → ∑ k ∈ range m, w k * y ^ (4 + ex k) ≤ lin n P (y ^ ·)) :
    ∑ k ∈ range m, w k * X (4 + ex k) ≤ lin n P X := by
  obtain ⟨ι, s, y, H, e⟩ := H
  --> ι : Type;  s : Finset ι;  y : ι → ℝ;  H : ∀ i ∈ s, S (y i)
  --> e : ∀ (c : ℕ), 0 < c → X c = ∑ i ∈ s, y i ^ c
  simp (disch := omega) only [lin, e, mul_sum, sum_comm (t := s)]
  --> ⊢ ∑ y_1 ∈ s, ∑ x ∈ range m, w x * y y_1 ^ (4 + ex x) ≤ ∑ y_1 ∈ s, ∑ x ∈ range n, P x * y y_1 ^ (4 + x)
  exact sum_le_sum fun i hi => h _ (H i hi)

theorem shrink (H : PowSum X (|·| ≤ 1)) (C : Confines n P B lo hi) (h : lin n P X ≤ B) : PowSum X fun y => lo ≤ y ∧ y ≤ hi := by
  obtain ⟨ι, s, y, H, e⟩ := H
  --> ι : Type;  s : Finset ι;  y : ι → ℝ;  H : ∀ i ∈ s, (fun x => |x| ≤ 1) (y i)
  --> e : ∀ (c : ℕ), 0 < c → X c = ∑ i ∈ s, y i ^ c
  simp (disch := omega) only [lin, e, mul_sum, sum_comm (t := s)] at h
  --> h : ∑ y_1 ∈ s, ∑ x ∈ range n, P x * y y_1 ^ (4 + x) ≤ B
  exact ⟨ι, s, y, fun i hi => (C _ (H i hi)).2 ((single_le_sum (fun i hi => (C _ (H i hi)).1) hi).trans h), e⟩

theorem sq (H : PowSum X (|·| ≤ 1)) (C : Confines n P B lo hi) : 0 ≤ lin n P fun c => X (2 * c) := by
  obtain ⟨ι, s, y, H, e⟩ := H
  --> ι : Type;  s : Finset ι;  y : ι → ℝ;  H : ∀ i ∈ s, (fun x => |x| ≤ 1) (y i)
  --> e : ∀ (c : ℕ), 0 < c → X c = ∑ i ∈ s, y i ^ c
  simp (disch := omega) only [lin, e, mul_sum, sum_comm (t := s), pow_mul]
  --> ⊢ 0 ≤ ∑ y_1 ∈ s, ∑ x ∈ range n, P x * (y y_1 ^ 2) ^ (4 + x)
  exact sum_nonneg fun i hi => (C _ (by simpa using H i hi)).1

end PowSum

section
variable {ι G U : Type} [Fintype ι] [DecidableEq ι] [AddCommGroup G] [Fintype U] [Nonempty U] {M : Matrix ι ι ℝ} {S : G → Matrix ι ι ℝ}
variable (D : Dominant M 4) (h1 : 0 ≤ trace (M ^ 5)) (H : Shifts M S)
include D h1 H

theorem shiftEx_eq : ∃ x u j R, Eigen M x u ∧ |x j| = nrm M ∧ Shifts (diagonal x) R ∧
    ∀ a, |R a j j| = 1 ∧ ∀ c ≥ 4, shiftEx (S a) M c = R a j j * ∑ i ∈ univ.erase j, R a i i * x i ^ c := by
  obtain ⟨x, u, j, e, hj⟩ := D.exists
  --> x : ι → ℝ;  u : Matrix ι ι ℝ;  j : ι;  e : Eigen M x u;  hj : |x j| = nrm M
  obtain ⟨R, H, hR⟩ := e.shifts H
  --> R : G → Matrix ι ι ℝ;  H : Shifts (diagonal x) R
  --> hR : ∀ (a : G) (c : ℕ), (S a * M ^ c).trace = ∑ i, R a i i * x i ^ c
  have s (a) := (H.simple (D.simple e hj) a).1
  --> s : ∀ (a : G), |R a j j| = 1
  refine ⟨x, u, j, R, e, hj, H, fun a => ⟨s a, fun c hc => ?_⟩⟩
  --> a : G;  c : ℕ;  hc : c ≥ 4
  obtain ⟨k, rfl⟩ := Nat.exists_eq_add_of_le hc
  --> k : ℕ;  hc : 4 + k ≥ 4
  --> ⊢ shiftEx (S a) M (4 + k) = R a j j * ∑ i ∈ univ.erase j, R a i i * x i ^ (4 + k)
  have := (D.near e hj (H.abs_le a) k).trans (by have := D.nrm_pos; linear_combination nrm M ^ k * D.lt : _ ≤ nrm M ^ (4 + k))
  --> this : |∑ i, R a i i * x i ^ (4 + k) - R a j j * x j ^ (4 + k)| ≤ nrm M ^ (4 + k)
  rw [shiftEx, sum_erase_eq_sub (mem_univ j)]
  --> ⊢ |(S a * M ^ (4 + k)).trace| - nrm M ^ (4 + k) = R a j j * (∑ x_1, R a x_1 x_1 * x x_1 ^ (4 + k) - R a j j * x j ^ (4 + k))
  rw [← hR, D.top e hj h1] at this ⊢
  --> this : |(S a * M ^ (4 + k)).trace - R a j j * nrm M ^ (4 + k)| ≤ nrm M ^ (4 + k)
  --> ⊢ … = R a j j * ((S a * M ^ (4 + k)).trace - R a j j * nrm M ^ (4 + k))
  generalize nrm M ^ (4 + k) = y, trace (S a * M ^ (4 + k)) = t at this ⊢
  --> y t : ℝ;  this : |t - R a j j * y| ≤ y  ⊢ |t| - y = R a j j * (t - R a j j * y)
  obtain s | s := eq_or_eq_neg_of_abs_eq (s a) <;> rw [s] at this ⊢ <;> clear * - this <;> grind

theorem abs_shiftEx_le (a : G) (hc : c % 2 = 0 ∧ 4 ≤ c) (t0 : 0 ≤ θ) (hX : ∀ c, X c = trace (M ^ c) - nrm M ^ c)
    (h : X (c + 2 * m) ≤ X c * θ ^ (2 * m)) : |shiftEx (S a) M (c + m)| ≤ X c * θ ^ m := by
  obtain ⟨x, u, j, R, e, hj, H, hR⟩ := shiftEx_eq D h1 H
  --> x : ι → ℝ;  u : Matrix ι ι ℝ;  j : ι;  R : G → Matrix ι ι ℝ;  e : Eigen M x u;  hj : |x j| = nrm M
  --> H : Shifts (diagonal x) R
  --> hR : ∀ (a : G), |R a j j| = 1 ∧ ∀ c ≥ 4, shiftEx (S a) M c = R a j j * ∑ i ∈ univ.erase j, R a i i * x i ^ c
  replace hX (c) : X c = ∑ i ∈ univ.erase j, x i ^ c := by simp [hX, e.trace_eq, D.top e hj h1]
  have p {c} (hc : c % 2 = 0) (i) (_ : i ∈ univ.erase j) := (Nat.even_iff.2 hc).pow_nonneg (x i)
  --> p : ∀ {c : ℕ}, c % 2 = 0 → ∀ i ∈ univ.erase j, 0 ≤ x i ^ c
  have X0 := hX c ▸ sum_nonneg (p hc.1)
  --> X0 : 0 ≤ X c
  have := sum_sq_le_sum_mul_sum_of_sq_le_mul _ (r := fun i => R a i i * x i ^ (c + m)) (p hc.1) (p (c := c + 2 * m) (by omega))
    fun i _ => by grw [mul_pow, ← sq_abs, H.abs_le]; /-> i : ι;  x✝ : i ∈ univ.erase j  ⊢ 1 ^ 2 * (x i ^ (c + m)) ^ 2 ≤ x i ^ c * x i ^ (c + 2 * m) -/ exact le_of_eq (by ring)
  --> this : (∑ i ∈ univ.erase j, R a i i * x i ^ (c + m)) ^ 2 ≤ (∑ i ∈ univ.erase j, x i ^ c) * ∑ i ∈ univ.erase j, x i ^ (c + 2 * m)
  rw [← hX, ← hX] at this
  --> this : (∑ i ∈ univ.erase j, R a i i * x i ^ (c + m)) ^ 2 ≤ X c * X (c + 2 * m)
  rw [(hR a).2 _ (by omega), abs_mul, (hR a).1, one_mul]
  --> ⊢ |∑ i ∈ univ.erase j, R a i i * x i ^ (c + m)| ≤ X c * θ ^ m
  exact abs_le_of_sq_le_sq (by linear_combination this + X c * h) (by positivity)

theorem band_of_shifts (h4 : trace (M ^ 4) - nrm M ^ 4 ≤ 1) (f : U → G) (C : Confines n P B lo hi)
    (h : ∑ a, ∑ b, |lin n P (shiftEx (S (f a - f b)) M)| ≤ Fintype.card U ^ 2 * B) (v) : Band (mom M v) (nrm M) lo hi := by
  obtain ⟨x, u, j, R, e, hj, H, hR⟩ := shiftEx_eq D h1 H
  --> x : ι → ℝ;  u : Matrix ι ι ℝ;  j : ι;  R : G → Matrix ι ι ℝ;  e : Eigen M x u;  hj : |x j| = nrm M
  --> H : Shifts (diagonal x) R
  --> hR : ∀ (a : G), |R a j j| = 1 ∧ ∀ c ≥ 4, shiftEx (S a) M c = R a j j * ∑ i ∈ univ.erase j, R a i i * x i ^ c
  have t := D.top e hj h1
  --> t : x j = nrm M
  have x1 (i) (hi : i ∈ univ.erase j) := C (x i) <| by
    --> C : Confines n P B lo hi✝;  i : ι;  hi : i ∈ univ.erase j  ⊢ |x i| ≤ 1
    grw [e.trace_eq, ← t, ← sum_erase_eq_sub (mem_univ j), ← single_le_sum (fun i _ => by positivity) hi] at h4
    --> h4 : x i ^ 4 ≤ 1
    exact le_of_pow_le_pow_left₀ four_ne_zero zero_le_one (by simpa [D.even.pow_abs])
  --> x1 : ∀ i ∈ univ.erase j, (0 ≤ lin n P fun x_1 => x i ^ x_1) ∧ ((lin n P fun x_1 => x i ^ x_1) ≤ B → lo ≤ x i ∧ x i ≤ hi)
  let φ (y : ℝ) := if y = x j then 0 else max (lin n P (y ^ ·)) 0
  have hφ (i) (hi : i ∈ univ.erase j) : φ (x i) = lin n P (x i ^ ·) := by simp [φ, D.simple e hj i (ne_of_mem_erase hi), x1 i hi]
  have E (a : G) : lin n P (shiftEx (S a) M) = R a j j * ∑ i, R a i i * φ (x i) := by
    rw [← sum_erase univ (a := j) (by simp [φ]), sum_congr rfl fun i hi => by rw [hφ i hi]]
    --> ⊢ lin n P (shiftEx (S a) M) = R a j j * ∑ i ∈ univ.erase j, R a i i * lin n P fun x_1 => x i ^ x_1
    simp only [lin, (hR a).2 _ (Nat.le_add_right ..), mul_sum, mul_left_comm (P _)]
    --> ⊢ ∑ x_1 ∈ range n, ∑ x_2 ∈ univ.erase j, R a j j * (R a x_2 x_2 * (P x_1 * x x_2 ^ (4 + x_1))) = ∑ x_1 ∈ univ.erase j, ∑ i ∈ range n, R a j j * (R a x_1 x_1 * (P i * x x_1 ^ (4 + i)))
    exact sum_comm
  simp only [E, abs_mul, hR, one_mul] at h
  --> h : ∑ x_1, ∑ x_2, |∑ i, R (f x_1 - f x_2) i i * φ (x i)| ≤ ↑(Fintype.card U) ^ 2 * B
  have (i : ι) : lo * (nrm M - x i) ≤ x i * (nrm M - x i) ∧ x i * (nrm M - x i) ≤ hi * (nrm M - x i) := by
    obtain rfl | n := eq_or_ne i j
    --> hj : |x i| = nrm M
    --> hR : ∀ (a : G), |R a i i| = 1 ∧ ∀ c ≥ 4, shiftEx (S a) M c = R a i i * ∑ i ∈ univ.erase i, R a i i * x i ^ c
    --> t : x i = nrm M
    --> x1 : ∀ i_1 ∈ univ.erase i, (0 ≤ lin n P fun x_1 => x i_1 ^ x_1) ∧ ((lin n P fun x_1 => x i_1 ^ x_1) ≤ B → lo ≤ x i_1 ∧ x i_1 ≤ hi)
    --> hφ : ∀ i_1 ∈ univ.erase i, φ (x i_1) = lin n P fun x_1 => x i_1 ^ x_1
    --> E : ∀ (a : G), lin n P (shiftEx (S a) M) = R a i i * ∑ i, R a i i * φ (x i)
    · simp [t]
    --> C : Confines n✝ P B lo hi
    --> x1 : ∀ i ∈ univ.erase j, (0 ≤ lin n✝ P fun x_1 => x i ^ x_1) ∧ ((lin n✝ P fun x_1 => x i ^ x_1) ≤ B → lo ≤ x i ∧ x i ≤ hi)
    --> hφ : ∀ i ∈ univ.erase j, φ (x i) = lin n✝ P fun x_1 => x i ^ x_1
    --> E : ∀ (a : G), lin n✝ P (shiftEx (S a) M) = R a j j * ∑ i, R a i i * φ (x i);  n : i ≠ j
    have := (H.multiplicity f (φ := φ) (fun y => by unfold φ; positivity) i).trans h
    --> this : ↑(Fintype.card U) ^ 2 * φ (x i) ≤ ↑(Fintype.card U) ^ 2 * B
    rw [mul_le_mul_iff_right₀ (by positivity), hφ i (by simpa)] at this
    --> this : (lin n✝ P fun x_1 => x i ^ x_1) ≤ B
    obtain ⟨_, _⟩ := (x1 i (by simpa)).2 this
    --> left✝ : lo ≤ x i;  right✝ : x i ≤ hi
    have := sub_nonneg.2 (le_of_abs_le (e.abs_le i))
    --> this : 0 ≤ nrm M - x i
    constructor <;> gcongr
  simp only [Band, e.mom_eq, mul_sum, ← sum_sub_distrib]
  --> ⊢ ∑ i, lo * (nrm M * ((u i ⬝ᵥ v) ^ 2 * x i ^ 0) - (u i ⬝ᵥ v) ^ 2 * x i ^ 1) ≤ ∑ x_1, (nrm M * ((u x_1 ⬝ᵥ v) ^ 2 * x x_1 ^ 1) - (u x_1 ⬝ᵥ v) ^ 2 * x x_1 ^ 2) ∧ ∑ x_1, (nrm M * ((u x_1 ⬝ᵥ v) ^ 2 * x x_1 ^ 1) - (u x_1 ⬝ᵥ v) ^ 2 * x x_1 ^ 2) ≤ ∑ i, hi * (nrm M * ((u i ⬝ᵥ v) ^ 2 * x i ^ 0) - (u i ⬝ᵥ v) ^ 2 * x i ^ 1)
  constructor <;> refine sum_le_sum fun i _ => ?_
  --> i : ι;  x✝ : i ∈ univ  ⊢ … ≤ nrm M * ((u i ⬝ᵥ v) ^ 2 * x i ^ 1) - (u i ⬝ᵥ v) ^ 2 * x i ^ 2
  · linear_combination (u i ⬝ᵥ v) ^ 2 * (this i).1
  --> i : ι;  x✝ : i ∈ univ  ⊢ nrm M * ((u i ⬝ᵥ v) ^ 2 * x i ^ 1) - (u i ⬝ᵥ v) ^ 2 * x i ^ 2 ≤ …
  · linear_combination (u i ⬝ᵥ v) ^ 2 * (this i).2

end

theorem odd_pow (hc : 0 < c) : (MS z a b 1 1 - MS z a b 1 η) ^ c = MS z a b 1 1 ^ c - MS z a b 1 η ^ c := by
  have S : Sector (PS 1 - PS η) (TS a b 1) := by
    refine ⟨PS_sector.symm.sub PS_sector.symm, ?_, Commute.sub_left PS_sector.comm PS_sector.comm⟩
    --> ⊢ (PS 1 - PS η) * (PS 1 - PS η) = PS 1 - PS η
    have : η * η = 1 := Units.ext (unit_sq η)
    simp only [PS, smul_mul_assoc, mul_smul_comm, mul_add, add_mul, mul_sub, sub_mul, Sh_mul_Sh, add_zero, mul_one, one_mul, this]
    --> ⊢ 2⁻¹ • (2⁻¹ • (Sh 0 1 + Sh 0 1) - 2⁻¹ • (Sh 0 1 + Sh 0 η) + (2⁻¹ • (Sh 0 1 + Sh 0 1) - 2⁻¹ • (Sh 0 1 + Sh 0 η))) - 2⁻¹ • (2⁻¹ • (Sh 0 1 + Sh 0 1) - 2⁻¹ • (Sh 0 1 + Sh 0 η) + (2⁻¹ • (Sh 0 η + Sh 0 η) - 2⁻¹ • (Sh 0 η + Sh 0 1))) = 2⁻¹ • (Sh 0 1 + Sh 0 1) - 2⁻¹ • (Sh 0 1 + Sh 0 η)
    module
  simp only [MS, ← smul_sub, ← sub_mul, smul_pow, S.pow hc, PS_sector.pow hc]

theorem powSum_odd (z : ℝ) (a b : ℕ) (η : F3ˣ) : PowSum (fun c => trS z a b 1 1 c - trS z a b 1 η c) ⊤ :=
  have ⟨x, u, e⟩ := exists_eigen (M := MS z a b 1 1 - MS z a b 1 η) (MS_symm.sub MS_symm)
  ⟨_, univ, x, by simp, fun c hc => by simp only [← e.trace_eq, trS, odd_pow hc, trace_sub]⟩

attribute [local irreducible] MS

theorem trS_thick (hm : 0 < m) (hn : 0 < n) (hq : Ev q) (hp : q ≤ p) (t0 : 0 ≤ θ) (h : trS z q m 1 1 n ≤ θ ^ q) :
    trS z p m η 1 n ≤ θ ^ p := by
  obtain ⟨k, rfl⟩ := Nat.exists_eq_add_of_le hp
  --> k : ℕ;  hp : q ≤ q + k  ⊢ trS z (q + k) m η 1 n ≤ θ ^ (q + k)
  obtain ⟨x, u, e⟩ := exists_eigen (M := MS z n m 1 η) MS_symm
  --> x : St n m 1 → ℝ;  u : Matrix (St n m 1) (St n m 1) ℝ;  e : Eigen (MS z n m 1 η) x u
  have E : PowSum (trS z n m 1 η) ⊤ := ⟨_, univ, x, by simp, fun c _ => e.trace_eq c⟩
  have O := powSum_odd z n m η
  --> O : PowSum (fun c => trS z n m 1 1 c - trS z n m 1 η c) ⊤
  rw [trS_rot hq.2 hm hn] at h
  --> h : trS z n m 1 1 q ≤ θ ^ q
  have h1 := le_of_abs_le ((E.root hq t0 (by linarith [O.nonneg hq])).abs_le (fun _ => id) hq k)
  --> h1 : trS z n m 1 η (q + k) ≤ trS z n m 1 η q * θ ^ k
  have h2 := neg_le_of_abs_le ((O.root hq t0 (by linarith [E.nonneg hq])).abs_le (fun _ => id) hq k)
  --> h2 : -((trS z n m 1 1 q - trS z n m 1 η q) * θ ^ k) ≤ trS z n m 1 1 (q + k) - trS z n m 1 η (q + k)
  have e := trS_even (z := z) hn hm (hq.2.trans_le hp)
  --> e : ∀ (η : F3ˣ), 2 * trS z n m 1 η (q + k) = trS z (q + k) m 1 1 n + trS z (q + k) m η 1 n
  linear_combination h1 + h2 + θ ^ k * h - e η + e 1 / 2

/-- The power sums of the even eigenvalues but the top (`s = 0`), or of the odd ones. -/
def Xs (z : ℝ) (a b s c : ℕ) : ℝ :=
  if s = 0 then trS z a b 1 (-1) c - nrm (MS z a b 1 (-1)) ^ c else trS z a b 1 1 c - trS z a b 1 (-1) c

theorem powSum_Xs (D : Dominant (MS z a b 1 (-1)) 4) (ha : Ev a) (hb : 0 < b) : ∀ s, PowSum (Xs z a b s) ⊤
  | _ + 1 => powSum_odd ..
  | 0 =>
    have ⟨x, u, j, e, hj⟩ := D.exists
    ⟨_, univ.erase j, x, by simp, fun c _ => by simp [Xs, e.trace_eq, D.top e hj (trS_nonneg' ha hb (by simp))]⟩

theorem Wq_turn (n g p : ℕ) {k : ℕ} {i j : ℤ} (hk : k = 2 ^ (n + 1)) (ha : a = k * g) (hi : Odd i ∨ Odd j) :
    ∃ u, ∀ η, Wq a a 1 (i * g, j * g) η p = Wq (k * p) a 1 u η g := by
  have m {i} (hi : Odd i) (j : ℤ) := Wq_modular (k := 2 ^ (n + 1)) (g := g) (p := p) (b := a) (m := i) (u2 := j * g)
    (by simp [parity_simps]) (by positivity) (by push_cast; exact (Int.isCoprime_two_right.2 hi).pow_right) ⟨j, by simp [ha, hk]; ring⟩
  --> m : ∀ {i : ℤ}, Odd i → ∀ (j : ℤ), ∃ u', ∀ (η : F3ˣ), Wq (2 ^ (n + 1) * g) a 1 (i * ↑g, j * ↑g) η p = Wq (2 ^ (n + 1) * p) a 1 u' η g
  rw [← hk, ← ha] at m
  --> m : ∀ {i : ℤ}, Odd i → ∀ (j : ℤ), ∃ u', ∀ (η : F3ˣ), Wq a a 1 (i * ↑g, j * ↑g) η p = Wq (k * p) a 1 u' η g
  exact hi.elim (m · j) fun h => (m h i).imp fun u h η => Wq_swapXY.trans (h η)

theorem odd_shifts (z : ℝ) (ha : 0 < a) (hb : 0 < b) : ∃ (x : St a b 1 → ℝ) (R : _), Shifts (diagonal x) R ∧ (∀ c, 0 < c → Xs z a b 1 c = ∑ i, x i ^ c) ∧
    ∀ u c, 0 < c → ∑ i, R u i i * x i ^ c = z ^ (a * b * c) * (Wq a b 1 u 1 c - Wq a b 1 u (-1) c) / 2 := by
  obtain ⟨x, u, e⟩ := exists_eigen (M := MS z a b 1 1 - MS z a b 1 (-1)) (MS_symm.sub MS_symm)
  --> x : St a b 1 → ℝ;  u : Matrix (St a b 1) (St a b 1) ℝ;  e : Eigen (MS z a b 1 1 - MS z a b 1 (-1)) x u
  obtain ⟨R, H, h⟩ := e.shifts (S := (Sm · 1 0)) {(shifts_MS : Shifts (MS z a b 1 1) _) with comm := fun _ => Commute.sub_right Sm_comm_MS Sm_comm_MS}
  --> R : ℤ × ℤ → Matrix (St a b 1) (St a b 1) ℝ;  H : Shifts (diagonal x) R
  --> h : ∀ (a_1 : ℤ × ℤ) (c : ℕ), (Sm a_1 1 0 * (MS z a b 1 1 - MS z a b 1 (-1)) ^ c).trace = ∑ i, R a_1 i i * x i ^ c
  refine ⟨x, R, H, fun c hc => by simp [← e.trace_eq, Xs, trS, odd_pow hc], fun u c hc => ?_⟩
  --> e : Eigen (MS z a b 1 1 - MS z a b 1 (-1)) x u✝;  u : ℤ × ℤ;  c : ℕ;  hc : 0 < c
  simp only [← h, odd_pow hc, mul_sub, trace_sub, trace_Sm_MS ha hb hc]; /-> ⊢ z ^ (a * b * c) * ((Wq a b 1 u 1 c + Wq a b 1 u 1 c) / 2) - z ^ (a * b * c) * ((Wq a b 1 u 1 c + Wq a b 1 u (-1) c) / 2) = (z ^ (a * b * c) * Wq a b 1 u 1 c - z ^ (a * b * c) * Wq a b 1 u (-1) c) / 2 -/ ring

theorem powSum_share {e : ℕ → ℝ} (ha : a = 2 * g) (hg : Ev g) (h4 : Xs z a a 1 4 ≤ 1) (C : Confines n P ((B + 3 * ∑ k ∈ range n, |P k| * e k) / 4) lo hi)
    (q0 : lin n P (Xs z a a 1) ≤ B) (h : ∀ k < n, Xs z (2 * (4 + k)) a 1 g ≤ e k) : PowSum (Xs z a a 1) fun y => lo ≤ y ∧ y ≤ hi := by
  have a0 : 0 < a := by omega
  obtain ⟨x, R, H, X, W⟩ := odd_shifts z a0 a0
  --> x : St a a 1 → ℝ;  R : ℤ × ℤ → Matrix (St a a 1) (St a a 1) ℝ;  H : Shifts (diagonal x) R
  --> X : ∀ (c : ℕ), 0 < c → Xs z a a 1 c = ∑ i, x i ^ c
  --> W : ∀ (u : ℤ × ℤ) (c : ℕ), 0 < c → ∑ i, R u i i * x i ^ c = z ^ (a * a * c) * (Wq a a 1 u 1 c - Wq a a 1 u (-1) c) / 2
  replace C (i) := C (x i) <| by
    --> i : St a a 1  ⊢ |x i| ≤ 1
    grw [X 4 four_pos, ← single_le_sum (fun i _ => by positivity) (mem_univ i)] at h4
    --> h4 : x i ^ 4 ≤ 1
    exact le_of_pow_le_pow_left₀ four_ne_zero zero_le_one (by rwa [Even.pow_abs ⟨2, rfl⟩, one_pow])
  --> C : ∀ (i : St a a 1), (0 ≤ lin n P fun x_1 => x i ^ x_1) ∧ ((lin n P fun x_1 => x i ^ x_1) ≤ … / 4 → lo ≤ x i ∧ x i ≤ hi)
  let F (i j : ℤ) := |∑ l, R (i * g, j * g) l l * max (lin n P (x l ^ ·)) 0|
  have F0 : F 0 0 ≤ B := by
    simp (disch := omega) only [lin, X, mul_sum, sum_comm (s := range n)] at q0
    --> q0 : ∑ y, ∑ x_1 ∈ range n, P x_1 * x y ^ (4 + x_1) ≤ B
    simpa [F, C, Prod.mk_zero_zero, H.zero, abs_sum_of_nonneg]
  have F1 (i j) (hi : Odd i ∨ Odd j) : F i j ≤ ∑ k ∈ range n, |P k| * e k := by
    simp only [F, max_eq_left (C _).1]
    --> ⊢ |∑ x_1, R (i * ↑g, j * ↑g) x_1 x_1 * lin n P fun x_2 => x x_1 ^ x_2| ≤ ∑ k ∈ range n, |P k| * e k
    simp only [lin, mul_sum, mul_left_comm _ (P _)]
    --> ⊢ |∑ x_1, ∑ x_2 ∈ range n, P x_2 * (R (i * ↑g, j * ↑g) x_1 x_1 * x x_1 ^ (4 + x_2))| ≤ ∑ k ∈ range n, |P k| * e k
    grw [sum_comm, abs_sum_le_sum_abs]
    --> ⊢ ∑ i_1 ∈ range n, |∑ x_1, P i_1 * (R (i * ↑g, j * ↑g) x_1 x_1 * x x_1 ^ (4 + i_1))| ≤ ∑ k ∈ range n, |P k| * e k
    refine sum_le_sum fun k hk => ?_
    --> k : ℕ;  hk : k ∈ range n
    --> ⊢ |∑ x_1, P k * (R (i * ↑g, j * ↑g) x_1 x_1 * x x_1 ^ (4 + k))| ≤ |P k| * e k
    obtain ⟨u, hu⟩ := Wq_turn (k := 2) 0 g (4 + k) rfl ha hi
    --> u : ℤ × ℤ;  hu : ∀ (η : F3ˣ), Wq a a 1 (i * ↑g, j * ↑g) η (4 + k) = Wq (2 * (4 + k)) a 1 u η g
    obtain ⟨y, S, H, X, V⟩ := odd_shifts (a := 2 * (4 + k)) z (by omega) a0
    --> y : St (2 * (4 + k)) a 1 → ℝ;  S : ℤ × ℤ → Matrix (St (2 * (4 + k)) a 1) (St (2 * (4 + k)) a 1) ℝ
    --> H : Shifts (diagonal y) S;  X : ∀ (c : ℕ), 0 < c → Xs z (2 * (4 + k)) a 1 c = ∑ i, y i ^ c
    --> V : ∀ (u : ℤ × ℤ) (c : ℕ), 0 < c → ∑ i, S u i i * y i ^ c = z ^ (2 * (4 + k) * a * c) * (Wq (2 * (4 + k)) a 1 u 1 c - Wq (2 * (4 + k)) a 1 u (-1) c) / 2
    grw [← mul_sum, abs_mul, W _ _ (by omega), hu, hu, show a * a * (4 + k) = 2 * (4 + k) * a * g by rw [ha]; ring, ← V _ _ hg.2,
      ← h k (mem_range.1 hk), X _ hg.2, abs_sum_le_sum_abs]
    --> ⊢ |P k| * ∑ i, |S u i i * y i ^ g| ≤ |P k| * ∑ i, y i ^ g
    gcongr; /-> hi : Odd i✝ ∨ Odd j;  hu : ∀ (η : F3ˣ), Wq a a 1 (i✝ * ↑g, j * ↑g) η (4 + k) = Wq (2 * (4 + k)) a 1 u η g;  i : St (2 * (4 + k)) a 1;  a✝ : i ∈ univ  ⊢ |S u i i * y i ^ g| ≤ y i ^ g -/ grw [abs_mul, H.abs_le, abs_pow, hg.even.pow_abs, one_mul]
  refine ⟨_, univ, x, fun i _ => (C i).2 ?_, X⟩
  --> i : St a a 1;  x✝ : i ∈ univ
  --> ⊢ (lin n P fun x_1 => x i ^ x_1) ≤ (B + 3 * ∑ k ∈ range n, |P k| * e k) / 4
  have := (H.multiplicity (fun v : Tor 2 2 => (v.1 * g, v.2 * g)) (fun y => le_max_right (lin n P (y ^ ·)) 0) i).trans_eq
    (c := ∑ v : Tor 2 2, ∑ w : Tor 2 2, F (v.1 - w.1) (v.2 - w.2)) (by simp [F, sub_mul])
  --> this : ↑(Fintype.card (Tor 2 2)) ^ 2 * max (lin n P fun x_1 => x i ^ x_1) 0 ≤ ∑ v, ∑ w, F (↑↑v.1 - ↑↑w.1) (↑↑v.2 - ↑↑w.2)
  simp [Fintype.sum_prod_type, C] at this
  --> this : (4 ^ 2 * lin n P fun x_1 => x i ^ x_1) ≤ F 0 0 + F 0 (-1) + (F (-1) 0 + F (-1) (-1)) + (F 0 1 + F 0 0 + (F (-1) 1 + F (-1) 0)) + (F 1 0 + F 1 (-1) + (F 0 0 + F 0 (-1)) + (F 1 1 + F 1 0 + (F 0 1 + F 0 0)))
  grw [F0, F1 _ 1, F1 _ 1, F1 _ 1, F1 _ (-1), F1 _ (-1), F1 _ (-1), F1, F1] at this
  --> this : … ≤ B + ∑ k ∈ range n, |P k| * e k + (∑ k ∈ range n, |P k| * e k + ∑ k ∈ range n, |P k| * e k) + (∑ k ∈ range n, |P k| * e k + B + (∑ k ∈ range n, |P k| * e k + ∑ k ∈ range n, |P k| * e k)) + (∑ k ∈ range n, |P k| * e k + ∑ k ∈ range n, |P k| * e k + (B + ∑ k ∈ range n, |P k| * e k) + (∑ k ∈ range n, |P k| * e k + ∑ k ∈ range n, |P k| * e k + (∑ k ∈ range n, |P k| * e k + B)))
  · linarith
  --> this : … ≤ B + ∑ k ∈ range n, |P k| * e k + (∑ k ∈ range n, |P k| * e k + ∑ k ∈ range n, |P k| * e k) + (∑ k ∈ range n, |P k| * e k + B + (∑ k ∈ range n, |P k| * e k + ∑ k ∈ range n, |P k| * e k)) + (F 1 0 + ∑ k ∈ range n, |P k| * e k + (B + ∑ k ∈ range n, |P k| * e k) + (∑ k ∈ range n, |P k| * e k + F 1 0 + (∑ k ∈ range n, |P k| * e k + B)))
  --> ⊢ Odd 1 ∨ Odd 0
  all_goals decide

theorem shiftEx_near (n : ℕ) {k : ℕ} {i j : ℤ} (hk : k = 2 ^ (n + 1)) (ha : a = k * g) (g4 : 4 ≤ g) (hp : 0 < p) (lp : k * p ≤ a)
    (hi : Odd i ∨ Odd j) (D : Dominant (MS z (k * p) a 1 (-1)) 4) (t0 : 0 ≤ θ)
    (decay : ∀ c, Ev c → ∀ m, Xs z (k * p) a 0 (c + m) ≤ Xs z (k * p) a 0 c * θ ^ m) : letI B := nrm (MS z a a 1 (-1)) ^ p
    ∃ d, 0 ≤ d ∧ (B + d) ^ k + (Xs z (k * p) a 0 a + Xs z (k * p) a 1 a) = B ^ k + (Xs z a a 0 (k * p) + Xs z a a 1 (k * p)) ∧
      |shiftEx (Sm (i * g, j * g) 1 0) (MS z a a 1 (-1)) p - d| ≤ Xs z (k * p) a 0 (g / 2 * 2) * θ ^ (g % 2) := by
  have hg : 0 < g := by omega
  have ev {p} (hp : 0 < p) : Ev (k * p) := by simpa [Ev, ← Nat.even_iff, parity_simps, hk]
  have ea : Ev a := ha ▸ ev hg
  replace ev := ev hp
  --> ev : Ev (k * p)
  obtain ⟨u, hu⟩ := Wq_turn n g p hk ha hi
  --> u : ℤ × ℤ;  hu : ∀ (η : F3ˣ), Wq a a 1 (i * ↑g, j * ↑g) η p = Wq (k * p) a 1 u η g
  have v (y : ℝ) : (y ^ (a * a)) ^ p = (y ^ (k * p * a)) ^ g := by rw [ha]; /-> ⊢ (y ^ (k * g * (k * g))) ^ p = (y ^ (k * p * (k * g))) ^ g -/ ring
  have s := abs_shiftEx_le D (trS_nonneg' ev ea.2 (by simp)) shifts_MS u (by omega) t0 (by simp [Xs]) (decay (g / 2 * 2) (by omega) (2 * (g % 2)))
  --> s : |shiftEx (Sm u 1 0) (MS z (k * p) a 1 (-1)) (g / 2 * 2 + g % 2)| ≤ Xs z (k * p) a 0 (g / 2 * 2) * θ ^ (g % 2)
  rw [Nat.div_add_mod'] at s
  --> s : |shiftEx (Sm u 1 0) (MS z (k * p) a 1 (-1)) g| ≤ Xs z (k * p) a 0 (g / 2 * 2) * θ ^ (g % 2)
  obtain ⟨x, x0, e⟩ := exists_root (nrm_nonneg (MS z a a 1 (-1))) (mul_pos ea.2 ea.2)
  --> x : ℝ;  x0 : 0 ≤ x;  e : x ^ (a * a) = nrm (MS z a a 1 (-1))
  have l := pow_le_pow_left₀ (by positivity) (nrmS_mono (η := -1) ev ea lp le_rfl x0 e.le) g
  --> l : (x ^ (k * p * a)) ^ g ≤ nrm (MS z (k * p) a 1 (-1)) ^ g
  rw [← v, e] at l
  --> l : nrm (MS z a a 1 (-1)) ^ p ≤ nrm (MS z (k * p) a 1 (-1)) ^ g
  refine ⟨_, sub_nonneg.2 l, ?_, ?_⟩
  --> ⊢ (nrm (MS z a a 1 (-1)) ^ p + (nrm (MS z (k * p) a 1 (-1)) ^ g - nrm (MS z a a 1 (-1)) ^ p)) ^ k + … = …
  · simp [Xs, trS_swap ev.2 ea.2 ea.2, trS_rot ev.2 ea.2 ea.2, ← pow_mul', ← ha]
  --> ⊢ |… - (nrm (MS z (k * p) a 1 (-1)) ^ g - nrm (MS z a a 1 (-1)) ^ p)| ≤ …
  · rwa [shiftEx, sub_sub_sub_cancel_right, trace_Sm_MS ea.2 ea.2 hp, hu, hu, pow_mul z, v, ← pow_mul z, ← trace_Sm_MS ev.2 ea.2 hg]

theorem band_MS {Q0 Q2 Q4 : ℝ} (ha : a = 4 * g) (hg : 0 < g) (D : Dominant (MS z a a 1 (-1)) 4) (h4 : Xs z a a 0 4 ≤ 1)
    (C : Confines n P ((Q0 + 3 * Q2 + 12 * Q4) / 16) lo hi) (q0 : lin n P (Xs z a a 0) ≤ Q0)
    (q : ∀ i j : ℤ, Odd i ∨ Odd j → letI Q (g : ℕ) := |lin n P (shiftEx (Sm (i * g, j * g) 1 0) (MS z a a 1 (-1)))|
      Q (2 * g) ≤ Q2 ∧ Q g ≤ Q4) : ∀ v, Band (mom (MS z a a 1 (-1)) v) (nrm (MS z a a 1 (-1))) lo hi := by
  have ea : Ev a := by omega
  refine band_of_shifts D (trS_nonneg' ea ea.2 (by simp)) shifts_MS h4 (fun v : Tor 4 4 => (v.1 * g, v.2 * g)) C ?_
  --> ⊢ ∑ a_1, ∑ b, |lin n P (shiftEx (Sm ((↑↑a_1.1 * ↑g, ↑↑a_1.2 * ↑g) - (↑↑b.1 * ↑g, ↑↑b.2 * ↑g)) 1 0) (MS z a a 1 (-1)))| ≤ ↑(Fintype.card (Tor 4 4)) ^ 2 * ((Q0 + 3 * Q2 + 12 * Q4) / 16)
  have (i j : ℤ) : |lin n P (shiftEx (Sm (i * g, j * g) 1 0) (MS z a a 1 (-1)))| ≤
      (if i = 0 ∧ j = 0 then Q0 else if i % 2 = 0 ∧ j % 2 = 0 then Q2 else Q4) ∨ 3 < i.natAbs ∨ 3 < j.natAbs := by
    refine or_iff_not_imp_right.2 fun _ => ?_
    --> x✝ : ¬(3 < i.natAbs ∨ 3 < j.natAbs)
    --> ⊢ |lin n P (shiftEx (Sm (i * ↑g, j * ↑g) 1 0) (MS z a a 1 (-1)))| ≤ if i = 0 ∧ j = 0 then Q0 else if i % 2 = 0 ∧ j % 2 = 0 then Q2 else Q4
    simp only [Int.odd_iff] at q
    --> q : ∀ (i j : ℤ), i % 2 = 1 ∨ j % 2 = 1 → |lin n P (shiftEx (Sm (i * ↑(2 * g), j * ↑(2 * g)) 1 0) (MS z a a 1 (-1)))| ≤ Q2 ∧ … ≤ Q4
    split_ifs with h h'
    --> h : i = 0 ∧ j = 0  ⊢ |lin n P (shiftEx (Sm (i * ↑g, j * ↑g) 1 0) (MS z a a 1 (-1)))| ≤ Q0
    · rw [← abs_of_nonneg (((powSum_Xs D ea ea.2 0).root (q := 4) (by omega) zero_le_one (by simpa)).le 0 0 0 fun y h => (C y h).1)] at q0
      --> q0 : |lin n P (Xs z a a 0)| ≤ Q0
      simpa [h, Prod.mk_zero_zero, Sm_zero, lin, shiftEx, Xs, fun k => abs_of_nonneg (trS_nonneg' (z := z) (η := -1) (c := 4 + k) ea ea.2 (by simp))] using q0
    --> h : ¬(i = 0 ∧ j = 0);  h' : i % 2 = 0 ∧ j % 2 = 0
    --> ⊢ |lin n P (shiftEx (Sm (i * ↑g, j * ↑g) 1 0) (MS z a a 1 (-1)))| ≤ Q2
    · simpa [← mul_assoc, Int.ediv_mul_cancel_of_emod_eq_zero, h'] using (q (i / 2) (j / 2) (by omega)).1
    --> h : ¬(i = 0 ∧ j = 0);  h' : ¬(i % 2 = 0 ∧ j % 2 = 0)
    --> ⊢ |lin n P (shiftEx (Sm (i * ↑g, j * ↑g) 1 0) (MS z a a 1 (-1)))| ≤ Q4
    · exact (q i j (by omega)).2
  refine (sum_le_sum fun v _ => sum_le_sum fun w _ => le_of_eq_of_le ?_ ((this (v.1 - w.1) (v.2 - w.2)).resolve_right (by omega))).trans ?_
  --> v : Tor 4 4;  x✝¹ : v ∈ univ;  w : Tor 4 4;  x✝ : w ∈ univ
  --> ⊢ |lin n P (shiftEx (Sm ((↑↑v.1 * ↑g, ↑↑v.2 * ↑g) - (↑↑w.1 * ↑g, ↑↑w.2 * ↑g)) 1 0) (MS z a a 1 (-1)))| = |lin n P (shiftEx (Sm ((↑↑v.1 - ↑↑w.1) * ↑g, (↑↑v.2 - ↑↑w.2) * ↑g) 1 0) (MS z a a 1 (-1)))|
  · simp [sub_mul]
  --> ⊢ (∑ i, ∑ i_1, if ↑↑i.1 - ↑↑i_1.1 = 0 ∧ ↑↑i.2 - ↑↑i_1.2 = 0 then Q0 else if (↑↑i.1 - ↑↑i_1.1) % 2 = 0 ∧ (↑↑i.2 - ↑↑i_1.2) % 2 = 0 then Q2 else Q4) ≤ …
  · simp +decide only [Fintype.sum_prod_type, Fin.sum_univ_four, ↓reduceIte]
    norm_num; linarith

end Gauge
end Ice
end
end

section -- Ice.Model
/-! The 3D model: `t`, `T`, slabs, spins, twisted `Z3`, the `S3` action, PEPS moments (owner: helper1). -/
noncomputable section
namespace Ice
open Matrix Finset

variable {m n k a b c : ℕ} {δ ι κ π Q V : Type*} [Fintype δ] [DecidableEq δ] [Fintype ι] [DecidableEq ι]
  [Fintype κ] [DecidableEq κ] [Fintype π] [Fintype Q] [Fintype V] [DecidableEq V]

abbrev Mat2 := Matrix (Fin 2) (Fin 2) ℝ

abbrev S3 := Equiv.Perm (Fin 3)

/-- The weight of a site with `n` occupied bonds. -/
def tw (n : ℕ) : ℝ :=
  if n = 0 then 1 else if n = 2 then 1 / 11 else if n = 4 then 3 / 11 else if n = 6 then 9 / 11 else 0

/-- The tensor `t`, as a matrix in the third direction. -/
def t6 (l u r d : Fin 2) : Mat2 := of fun p q => tw (l + u + r + d + p + q)

/-- The transfer matrix `T` on the `m × n` torus. -/
def T3 (m n : ℕ) : Matrix (Tor m n → Fin 2) (Tor m n → Fin 2) ℝ := pepo t6 m n

def Z3 (a b c : ℕ) : ℝ := trace (T3 a b ^ c)

/-- `k` layers closed by `G`: periodic for `G = 1`, twisted for `rep3 h`, open for `spinE 0`. -/
def slab (G : Mat2) (k : ℕ) (l u r d : Fin k → Fin 2) : ℝ := trace (G * layers t6 k l u r d)

/-- `a_k = A t^k A`. -/
def sand (A : Fin 2 → Ten δ δ δ) (k : ℕ) (l u r d : δ × (Fin k → Fin 2) × δ) : ℝ :=
  pepsDot A (pepsAct (layers t6 k) A) l u r d

/-- The PEPS tensor of the empty state `|0⟩`. -/
def vacA (p : Fin 2) (_ _ _ _ : Unit) : ℝ := if p = 0 then 1 else 0

def spinV : Fin 3 → Fin 2 → ℝ := ![![1, 0], ![-1 / 2, √3 / 2], ![-1 / 2, -√3 / 2]]

def spinW (s s' : Fin 3) : ℝ := if s = s' then 1 else -1 / 2

def spinE (s : Fin 3) : Mat2 := vecMulVec (spinV s) (spinV s)

/-- The product vector of a family of spins. -/
def spinVec (s : V → Fin 3) (p : V → Fin 2) : ℝ := ∏ x, spinV (s x) (p x)

/-- The orthogonal matrix that sends `spinV s` to `spinV (h s)`. -/
def rep3 (h : S3) : Mat2 := (2 / 3 : ℝ) • ∑ s, vecMulVec (spinV (h s)) (spinV s)

def permP : S3 := Equiv.swap 1 2

def permG : S3 := finRotate 3

/-- The projector on the `S3`-trivial sector. -/
def PiS3 (m n : ℕ) : Matrix (Tor m n → Fin 2) (Tor m n → Fin 2) ℝ := (1 / 6 : ℝ) • ∑ h, onsite (rep3 h)

/-- The weight of a line of spins closed by `G`. -/
def lineW (G : Mat2) (s : Fin k → Fin 3) : ℝ := trace (G * oprod fun z => spinE (s z))

def layerW (G₁ G₂ : Mat2) (s : Tor m n → Fin 3) : ℝ :=
  (32 / 33) ^ (m * n) * ((∏ y, lineW G₁ fun x => s (x, y)) * ∏ x, lineW G₂ fun y => s (x, y))

/-- `T` with any matrices on the seams: `G₁` closes the lines of length `m`, `G₂` those of length `n`. -/
def T3T (G₁ G₂ : Mat2) (m n : ℕ) : Matrix (Tor m n → Fin 2) (Tor m n → Fin 2) ℝ :=
  ∑ s : Tor m n → Fin 3, layerW G₁ G₂ s • siteKron fun x => spinE (s x)

/-- `Z3` with any matrices on the three seams. -/
def Z3T (G₁ G₂ G₃ : Mat2) (a b c : ℕ) : ℝ := trace (onsite G₃ * T3T G₁ G₂ a b ^ c)

variable {G G' G₁ G₂ G₃ H₁ H₂ : Mat2} {A : Fin 2 → Ten δ δ δ}

/-! ### Symmetries of the tensors -/

theorem tw_nonneg (n : ℕ) : 0 ≤ tw n := by unfold tw; /-> ⊢ 0 ≤ if n = 0 then 1 else if n = 2 then 1 / 11 else if n = 4 then 3 / 11 else if n = 6 then 9 / 11 else 0 -/ positivity

theorem t6_lr (l u r d : Fin 2) : t6 l u r d = t6 r u l d := by
  ext p q; simp only [t6, of_apply]; congr 1; /-> p q : Fin 2  ⊢ ↑l + ↑u + ↑r + ↑d + ↑p + ↑q = ↑r + ↑u + ↑l + ↑d + ↑p + ↑q -/ ring

theorem t6_diag (l u r d : Fin 2) : t6 l u r d = t6 u l d r := by
  ext p q; simp only [t6, of_apply]; congr 1; /-> p q : Fin 2  ⊢ ↑l + ↑u + ↑r + ↑d + ↑p + ↑q = ↑u + ↑l + ↑d + ↑r + ↑p + ↑q -/ ring

theorem t6_symm (l u r d p q : Fin 2) : t6 l u r d p q = t6 l u r d q p := by
  simp only [t6, of_apply]; congr 1; /-> ⊢ ↑l + ↑u + ↑r + ↑d + ↑p + ↑q = ↑l + ↑u + ↑r + ↑d + ↑q + ↑p -/ ring

theorem D4_layers (F : Mat2 → ℝ) (k : ℕ) : D4 fun l u r d => F (layers t6 k l u r d) :=
  ⟨fun _ _ _ _ => congrArg (F ∘ oprod) (funext fun _ => t6_lr ..),
    fun _ _ _ _ => congrArg (F ∘ oprod) (funext fun _ => t6_diag ..)⟩

theorem D4_slab (G : Mat2) (k : ℕ) : D4 (slab G k) := D4_layers (fun M => trace (G * M)) k

theorem D4_pepsDot {A : π → Ten ι ι ι} {B : π → Ten κ κ κ} (hA : ∀ p, D4 (A p)) (hB : ∀ p, D4 (B p)) :
    D4 (pepsDot A B) :=
  ⟨fun _ _ _ _ => sum_congr rfl fun p _ => by rw [(hA p).lr, (hB p).lr],
    fun _ _ _ _ => sum_congr rfl fun p _ => by rw [(hA p).diag, (hB p).diag]⟩

theorem D4_pepsAct {W : ι → ι → ι → ι → Matrix π π ℝ} {B : π → Ten κ κ κ}
    (hW : ∀ p q, D4 fun l u r d => W l u r d p q) (hB : ∀ p, D4 (B p)) (p : π) : D4 (pepsAct W B p) :=
  D4_pepsDot (hW p) hB

theorem D4_sand (hA : ∀ p, D4 (A p)) (k : ℕ) : D4 (sand A k) :=
  D4_pepsDot hA (D4_pepsAct (fun p q => D4_layers (· p q) k) hA)

theorem D4_cpTen (w : Q → ℝ) (U : Q → ι → ℝ) : D4 (cpTen w U) :=
  ⟨fun _ _ _ _ => sum_congr rfl fun _ _ => by ring, fun _ _ _ _ => sum_congr rfl fun _ _ => by ring⟩

theorem D4_vacA (p : Fin 2) : D4 (vacA p) := ⟨fun _ _ _ _ => rfl, fun _ _ _ _ => rfl⟩

theorem T3_isSymm (m n : ℕ) : (T3 m n).IsSymm := by
  ext p q
  --> p q : Tor m n → Fin 2  ⊢ (T3 m n)ᵀ p q = T3 m n p q
  simp only [T3, pepo, transpose_apply, of_apply, t6_symm _ _ _ _ (p _)]

/-! ### Slabs and moments as 2D networks -/

theorem T3_pow (m n k : ℕ) : T3 m n ^ k = pepo (layers t6 k) m n := pepo_pow ..

theorem trace_onsite_T3 (G : Mat2) (hm : 0 < m) (hn : 0 < n) (k : ℕ) :
    trace (onsite G * T3 m n ^ k) = Z2 (slab G k) m n := by
  rw [T3_pow, onsite_mul_pepo, pepo_trace, Z2_eq_net _ hm hn]; /-> ⊢ (net fun x l u r d => (G * layers t6 k l u r d).trace) = net fun x => slab G k -/ rfl

theorem Z3_eq_Z2 (ha : 0 < a) (hb : 0 < b) (c : ℕ) : Z3 a b c = Z2 (slab 1 c) a b := by
  simp [← trace_onsite_T3 1 ha hb, Z3]

theorem mom_T3_peps (A : Fin 2 → Ten δ δ δ) (hm : 0 < m) (hn : 0 < n) (k : ℕ) :
    mom (T3 m n) (peps A m n) k = Z2 (sand A k) m n := by
  rw [mom, T3_pow, pepo_mulVec, peps_dot, Z2_eq_net _ hm hn]; /-> ⊢ (net fun x => pepsDot A (pepsAct (layers t6 k) A)) = net fun x => sand A k -/ rfl

theorem peps_vacA (m n : ℕ) : peps vacA m n = Pi.single 0 1 := by
  ext p
  --> p : Tor m n → Fin 2  ⊢ peps vacA m n p = Pi.single 0 1 p
  simp [peps, net_unique, vacA, Fintype.prod_boole, Pi.single_apply, funext_iff]

theorem slab_open (k : ℕ) (l u r d : Fin k → Fin 2) : slab (spinE 0) k l u r d = layers t6 k l u r d 0 0 := by
  simp [slab, trace, mul_apply, spinE, spinV, vecMulVec_apply, -cons_vecMulVec, -vecMulVec_cons]

theorem mom_T3_vacA (hm : 0 < m) (hn : 0 < n) (k : ℕ) :
    mom (T3 m n) (peps vacA m n) k = Z2 (slab (spinE 0) k) m n := by
  simp [mom, peps_vacA, T3_pow, Z2_eq_net _ hm hn, pepo, net, slab_open]

/-! ### Spins -/

theorem spinV_dot (s s' : Fin 3) : spinV s ⬝ᵥ spinV s' = spinW s s' := by
  have : √3 * √3 = 3 := by simp
  fin_cases s <;> fin_cases s' <;> simp [spinV, spinW] <;> linarith

theorem sum_spinV : ∑ s, spinV s = 0 := by
  ext i; /-> i : Fin 2  ⊢ (∑ s, spinV s) i = 0 i -/ fin_cases i <;> simp [spinV, Fin.sum_univ_three] <;> ring

theorem sum_spinE : ∑ s, spinE s = (3 / 2 : ℝ) • 1 := by
  have : √3 * √3 = 3 := by simp
  ext i j
  --> i j : Fin 2  ⊢ (∑ s, spinE s) i j = ((3 / 2) • 1) i j
  simp only [Fin.sum_univ_three, Matrix.add_apply, spinE, vecMulVec_apply]
  --> ⊢ spinV 0 i * spinV 0 j + spinV 1 i * spinV 1 j + spinV 2 i * spinV 2 j = ((3 / 2) • 1) i j
  fin_cases i <;> fin_cases j <;> simp [spinV] <;> linarith

theorem tw_eq_spin (l u r d p q : Fin 2) : tw (l + u + r + d + p + q) =
    ∑ s, 32 / 33 * (spinV s l * spinV s u * spinV s r * spinV s d) * (spinV s p * spinV s q) := by
  have h1 (i : Fin 2) : spinV 0 i = 0 ^ i.1 ∧ spinV 1 i = -(-√3) ^ i.1 / 2 ∧ spinV 2 i = -√3 ^ i.1 / 2 := by
    fin_cases i <;> simp [spinV]
  have h2 (n : ℕ) (h : n ≤ 6) : tw n = 32 / 33 * (0 ^ n + (-√3) ^ n / 64 + √3 ^ n / 64) := by
    have : √3 * √3 = 3 := by simp
    interval_cases n <;> simp [tw] <;> grind
  rw [h2 _ (by omega)]
  --> ⊢ 32 / 33 * (0 ^ (↑l + ↑u + ↑r + ↑d + ↑p + ↑q) + (-√3) ^ (↑l + ↑u + ↑r + ↑d + ↑p + ↑q) / 64 + √3 ^ (↑l + ↑u + ↑r + ↑d + ↑p + ↑q) / 64) = …
  simp only [Fin.sum_univ_three, h1, pow_add]
  ring

theorem t6_eq_spin (l u r d : Fin 2) :
    t6 l u r d = ∑ s, (32 / 33 * (spinV s l * spinV s u * spinV s r * spinV s d)) • spinE s := by
  ext p q
  --> p q : Fin 2
  --> ⊢ t6 l u r d p q = (∑ s, (32 / 33 * (spinV s l * spinV s u * spinV s r * spinV s d)) • spinE s) p q
  simp only [t6, of_apply, tw_eq_spin, Matrix.sum_apply, Matrix.smul_apply, spinE, vecMulVec_apply, smul_eq_mul]

theorem layers_eq_spin (k : ℕ) (l u r d : Fin k → Fin 2) : layers t6 k l u r d =
    ∑ s : Fin k → Fin 3, ((32 / 33) ^ k * (spinVec s l * spinVec s u * spinVec s r * spinVec s d)) •
      oprod fun z => spinE (s z) := by
  simp only [layers, t6_eq_spin, oprod_sum_smul, prod_mul_distrib, spinVec, Fin.prod_const]

/-- A slab in CP form. -/
theorem slab_eq_cp (G : Mat2) (k : ℕ) :
    slab G k = cpTen (fun s : Fin k → Fin 3 => (32 / 33) ^ k * lineW G s) spinVec := by
  ext l u r d
  --> l u r d : Fin k → Fin 2
  --> ⊢ slab G k l u r d = cpTen (fun s => (32 / 33) ^ k * lineW G s) spinVec l u r d
  simp only [slab, layers_eq_spin, mul_sum, trace_sum, Matrix.mul_smul, trace_smul, cpTen, lineW, smul_eq_mul]
  --> ⊢ ∑ x, (32 / 33) ^ k * (spinVec x l * spinVec x u * spinVec x r * spinVec x d) * (G * oprod fun z => spinE (x z)).trace = ∑ q, (32 / 33) ^ k * (G * oprod fun z => spinE (q z)).trace * (spinVec q l * spinVec q u * spinVec q r * spinVec q d)
  exact sum_congr rfl fun _ _ => by ring

theorem spinVec_dot (s s' : V → Fin 3) : spinVec s ⬝ᵥ spinVec s' = ∏ x, spinW (s x) (s' x) := by
  simp only [← spinV_dot, dotProduct, Fintype.prod_sum, spinVec, prod_mul_distrib]

theorem siteKron_spinE (s : V → Fin 3) (p q : V → Fin 2) :
    siteKron (fun x => spinE (s x)) p q = spinVec s p * spinVec s q := prod_mul_distrib

theorem lineW_one (hk : 0 < k) (s : Fin k → Fin 3) : lineW 1 s = ∏ z, spinW (s z) (s (finRotate k z)) := by
  simp only [lineW, one_mul, trace_oprod_eq_sum hk, spinE, vecMulVec_apply, prod_mul_distrib, ← spinV_dot]
  --> ⊢ ∑ x, (∏ x_1, spinV (s x_1) (x x_1)) * ∏ x_1, spinV (s x_1) (x ((finRotate k) x_1)) = ∏ x, spinV (s x) ⬝ᵥ spinV (s ((finRotate k) x))
  exact sum_bond (finRotate k) (fun z => spinV (s z)) fun z => spinV (s z)

theorem oprod_spinE (s : Fin (k + 1) → Fin 3) : (oprod fun z => spinE (s z)) =
    (∏ z : Fin k, spinW (s z.castSucc) (s z.succ)) • vecMulVec (spinV (s 0)) (spinV (s (Fin.last k))) := by
  induction k with
  --> s : Fin (0 + 1) → Fin 3
  --> ⊢ (oprod fun z => spinE (s z)) = … • vecMulVec (spinV (s 0)) (spinV (s (Fin.last 0)))
  | zero => simp [oprod_succ, spinE]
  | succ k ih =>
    --> ih : ∀ (s : Fin (k + 1) → Fin 3), (oprod fun z => spinE (s z)) = (∏ z, spinW (s z.castSucc) (s z.succ)) • vecMulVec (spinV (s 0)) (spinV (s (Fin.last k)))
    --> s : Fin (k + 1 + 1) → Fin 3
    --> ⊢ (oprod fun z => spinE (s z)) = … • vecMulVec (spinV (s 0)) (spinV (s (Fin.last (k + 1))))
    rw [oprod_succ, ih]
    --> ⊢ spinE (s 0) * (∏ z, spinW (s z.castSucc.succ) (s z.succ.succ)) • vecMulVec (spinV (s (Fin.succ 0))) (spinV (s (Fin.last k).succ)) = …
    simp [spinE, vecMulVec_mul_vecMulVec, ← spinV_dot, Fin.prod_univ_succ, smul_smul, mul_comm]

theorem lineW_succ (G : Mat2) (s : Fin (k + 1) → Fin 3) : lineW G s =
    (∏ z : Fin k, spinW (s z.castSucc) (s z.succ)) * (G *ᵥ spinV (s 0) ⬝ᵥ spinV (s (Fin.last k))) := by
  simp only [lineW, oprod_spinE, Matrix.mul_smul, trace_smul, mul_vecMulVec, trace_vecMulVec, smul_eq_mul]

theorem T3T_apply (G₁ G₂ : Mat2) (p q : Tor m n → Fin 2) :
    T3T G₁ G₂ m n p q = ∑ s : Tor m n → Fin 3, layerW G₁ G₂ s * (spinVec s p * spinVec s q) := by
  simp only [T3T, Matrix.sum_apply, Matrix.smul_apply, siteKron_spinE, smul_eq_mul]

theorem layerW_one (hm : 0 < m) (hn : 0 < n) (s : Tor m n → Fin 3) :
    layerW 1 1 s = ∏ x, 32 / 33 * (spinW (s x) (s (east x)) * spinW (s x) (s (south x))) := by
  simp only [layerW, lineW_one hm, lineW_one hn, prod_mul_distrib]
  --> ⊢ (32 / 33) ^ (m * n) * ((∏ x, ∏ z, spinW (s (z, x)) (s ((finRotate m) z, x))) * ∏ x, ∏ z, spinW (s (x, z)) (s (x, (finRotate n) z))) = (∏ x, 32 / 33) * ((∏ x, spinW (s x) (s (east x))) * ∏ x, spinW (s x) (s (south x)))
  rw [prod_comm, prod_const]
  --> ⊢ (32 / 33) ^ (m * n) * ((∏ y, ∏ x, spinW (s (y, x)) (s ((finRotate m) y, x))) * …) = (32 / 33) ^ #univ * …
  simp only [Fintype.prod_prod_type, card_univ, Fintype.card_prod, Fintype.card_fin]
  --> ⊢ … = (32 / 33) ^ (m * n) * ((∏ x, ∏ y, spinW (s (x, y)) (s (east (x, y)))) * ∏ x, ∏ y, spinW (s (x, y)) (s (south (x, y))))
  rfl

theorem T3T_one (hm : 0 < m) (hn : 0 < n) : T3T 1 1 m n = T3 m n := by
  ext p q
  --> p q : Tor m n → Fin 2  ⊢ T3T 1 1 m n p q = T3 m n p q
  have h := net_cp (fun x s => 32 / 33 * (spinV s (p x) * spinV s (q x))) spinV
  --> h : (net fun x => cpTen (fun s => 32 / 33 * (spinV s (p x) * spinV s (q x))) spinV) = spinZ (fun x s => 32 / 33 * (spinV s (p x) * spinV s (q x))) fun q q' => spinV q ⬝ᵥ spinV q'
  simp only [T3T_apply, T3, pepo, t6, of_apply, tw_eq_spin]
  --> ⊢ ∑ s, layerW 1 1 s * (spinVec s p * spinVec s q) = net fun x l u r d => ∑ s, 32 / 33 * (spinV s l * spinV s u * spinV s r * spinV s d) * (spinV s (p x) * spinV s (q x))
  convert h.symm using 1
  --> ⊢ … = spinZ (fun x s => 32 / 33 * (spinV s (p x) * spinV s (q x))) fun q q' => spinV q ⬝ᵥ spinV q'
  · simp only [spinZ, layerW_one hm hn, spinV_dot, spinVec, ← prod_mul_distrib]
    --> ⊢ ∑ x, ∏ x_1, 32 / 33 * (spinW (x x_1) (x (east x_1)) * spinW (x x_1) (x (south x_1))) * (spinV (x x_1) (p x_1) * spinV (x x_1) (q x_1)) = ∑ x, ∏ x_1, 32 / 33 * (spinV (x x_1) (p x_1) * spinV (x x_1) (q x_1)) * (spinW (x x_1) (x (east x_1)) * spinW (x x_1) (x (south x_1)))
    exact sum_congr rfl fun _ _ => prod_congr rfl fun _ _ => by ring
  --> ⊢ (net …) = net fun x => cpTen (fun s => 32 / 33 * (spinV s (p x) * spinV s (q x))) spinV
  · exact net_equiv (.refl _) fun _ _ _ _ _ => sum_congr rfl fun _ _ => mul_right_comm ..

theorem T3T_isSymm (G₁ G₂ : Mat2) (m n : ℕ) : (T3T G₁ G₂ m n).IsSymm := by
  ext p q
  --> p q : Tor m n → Fin 2  ⊢ (T3T G₁ G₂ m n)ᵀ p q = T3T G₁ G₂ m n p q
  simp only [transpose_apply, T3T_apply, mul_comm (spinVec _ p)]

/-- The row operator of a slab is a 3D transfer matrix. -/
theorem ringT_slab (G₁ G₂ : Mat2) (m n : ℕ) : ringT (onsite G₁) (slab G₂ n) m =
    (T3T G₁ G₂ m n).submatrix (Equiv.curry _ _ _).symm (Equiv.curry _ _ _).symm := by
  have h (u d : Fin n → Fin 2) : hmat (slab G₂ n) u d = ∑ s : Fin n → Fin 3,
      ((32 / 33) ^ n * lineW G₂ s * (spinVec s u * spinVec s d)) • siteKron fun y => spinE (s y) := by
    ext l r
    --> l r : Fin n → Fin 2  ⊢ hmat (slab G₂ n) u d l r = (∑ s, …) l r
    simp only [hmat, of_apply, slab_eq_cp, cpTen, Matrix.sum_apply, Matrix.smul_apply, siteKron_spinE, smul_eq_mul]
    --> ⊢ ∑ x, (32 / 33) ^ n * lineW G₂ x * (spinVec x l * spinVec x u * spinVec x r * spinVec x d) = ∑ x, (32 / 33) ^ n * lineW G₂ x * (spinVec x u * spinVec x d) * (spinVec x l * spinVec x r)
    exact sum_congr rfl fun _ _ => by ring
  ext p q
  --> p q : Fin m → Fin n → Fin 2
  --> ⊢ ringT (onsite G₁) (slab G₂ n) m p q = (T3T G₁ G₂ m n).submatrix (⇑…) (⇑…) p q
  simp only [ringT, of_apply, h, oprod_sum_smul, oprod_siteKron, mul_sum, trace_sum, Matrix.mul_smul, trace_smul,
    onsite, siteKron_mul, siteKron_trace, submatrix_apply, T3T_apply, smul_eq_mul]
  --> ⊢ ∑ x, (∏ i, (32 / 33) ^ n * lineW G₂ (x i) * (spinVec (x i) (p i) * spinVec (x i) (q i))) * ∏ x_1, (G₁ * oprod fun i => spinE (x i x_1)).trace = ∑ s, layerW G₁ G₂ s * (spinVec s (… p) * spinVec s (… q))
  refine Fintype.sum_equiv (Equiv.curry _ _ _).symm _ _ fun s => ?_
  --> s : Fin m → Fin n → Fin 3
  --> ⊢ (∏ i, (32 / 33) ^ n * lineW G₂ (s i) * (spinVec (s i) (p i) * spinVec (s i) (q i))) * ∏ x, (G₁ * oprod fun i => spinE (s i x)).trace = layerW G₁ G₂ ((Equiv.curry (Fin m) (Fin n) (Fin 3)).symm s) * (spinVec ((Equiv.curry (Fin m) (Fin n) (Fin 3)).symm s) … * spinVec ((Equiv.curry (Fin m) (Fin n) (Fin 3)).symm s) …)
  simp only [layerW, lineW, spinVec, Fintype.prod_prod_type, prod_mul_distrib, Fin.prod_const,
    Equiv.curry_symm_apply, Function.uncurry_apply_pair]
  --> ⊢ (((32 / 33) ^ n) ^ m * ∏ x, (G₂ * oprod fun z => spinE (s x z)).trace) * ((∏ x, ∏ x_1, spinV (s x x_1) (p x x_1)) * ∏ x, ∏ x_1, spinV (s x x_1) (q x x_1)) * … = (32 / 33) ^ (m * n) * ((∏ y, (G₁ * oprod fun z => spinE (s z y)).trace) * ∏ x, (G₂ * oprod fun z => spinE (s x z)).trace) * ((∏ x, ∏ x_1, spinV (s x x_1) (p x x_1)) * ∏ x, ∏ x_1, spinV (s x x_1) (q x x_1))
  ring

/-- Transposing the torus. -/
def torSwap (m n : ℕ) (X : Type*) : (Tor m n → X) ≃ (Tor n m → X) :=
  ⟨fun s x => s x.swap, fun s x => s x.swap, fun _ => rfl, fun _ => rfl⟩

theorem T3T_swap (G₁ G₂ : Mat2) (m n : ℕ) :
    T3T G₁ G₂ m n = (T3T G₂ G₁ n m).submatrix (torSwap m n _) (torSwap m n _) := by
  have h (s p) : spinVec (torSwap m n _ s) (torSwap m n _ p) = spinVec s p :=
    Fintype.prod_equiv (.prodComm _ _) _ _ fun _ => rfl
  --> h : ∀ (s : Tor m n → Fin 3) (p : Tor m n → Fin 2), spinVec ((torSwap m n (Fin 3)) s) ((torSwap m n (Fin 2)) p) = spinVec s p
  ext p q
  --> p q : Tor m n → Fin 2
  --> ⊢ T3T G₁ G₂ m n p q = (T3T G₂ G₁ n m).submatrix (⇑(torSwap m n (Fin 2))) (⇑(torSwap m n (Fin 2))) p q
  simp only [submatrix_apply, T3T_apply]
  --> ⊢ ∑ s, layerW G₁ G₂ s * (spinVec s p * spinVec s q) = ∑ s, layerW G₂ G₁ s * (spinVec s ((torSwap m n (Fin 2)) p) * spinVec s ((torSwap m n (Fin 2)) q))
  refine Fintype.sum_equiv (torSwap m n _) _ _ fun s => ?_
  --> s : Tor m n → Fin 3
  --> ⊢ … = layerW G₂ G₁ ((torSwap m n (Fin 3)) s) * (spinVec ((torSwap m n (Fin 3)) s) ((torSwap m n (Fin 2)) p) * spinVec ((torSwap m n (Fin 3)) s) ((torSwap m n (Fin 2)) q))
  rw [h, h]
  --> ⊢ … = … * (spinVec s p * spinVec s q)
  simp only [layerW, torSwap, Equiv.coe_fn_mk, Prod.swap_prod_mk]
  --> ⊢ (32 / 33) ^ (m * n) * ((∏ y, lineW G₁ fun x => s (x, y)) * ∏ x, lineW G₂ fun y => s (x, y)) * (spinVec s p * spinVec s q) = (32 / 33) ^ (n * m) * ((∏ x, lineW G₂ fun y => s (x, y)) * ∏ y, lineW G₁ fun x => s (x, y)) * (spinVec s p * spinVec s q)
  ring

/-! ### The twisted partition function -/

theorem trace_mul_pow_submatrix (e : κ ≃ ι) (K M : Matrix ι ι ℝ) (k : ℕ) :
    trace (K.submatrix e e * M.submatrix e e ^ k) = trace (K * M ^ k) := by
  induction k generalizing K with
  --> ⊢ (K.submatrix ⇑e ⇑e * M.submatrix ⇑e ⇑e ^ 0).trace = (K * M ^ 0).trace
  | zero => simpa [trace] using e.sum_comp fun i => K i i
  --> ih : ∀ (K : Matrix ι ι ℝ), (K.submatrix ⇑e ⇑e * M.submatrix ⇑e ⇑e ^ k).trace = (K * M ^ k).trace
  --> ⊢ (K.submatrix ⇑e ⇑e * M.submatrix ⇑e ⇑e ^ (k + 1)).trace = (K * M ^ (k + 1)).trace
  | succ k ih => simp only [pow_succ', ← mul_assoc, submatrix_mul_equiv, ih]

theorem Z3T_one (ha : 0 < a) (hb : 0 < b) (c : ℕ) : Z3T 1 1 1 a b c = Z3 a b c := by
  simp [Z3T, Z3, T3T_one ha hb]

theorem Z3T_swap12 (G₁ G₂ G₃ : Mat2) (a b c : ℕ) : Z3T G₁ G₂ G₃ a b c = Z3T G₂ G₁ G₃ b a c := by
  rw [Z3T, Z3T, T3T_swap, ← trace_mul_pow_submatrix (torSwap a b _)]
  --> ⊢ (onsite G₃ * (T3T G₂ G₁ b a).submatrix ⇑(torSwap a b (Fin 2)) ⇑(torSwap a b (Fin 2)) ^ c).trace = ((onsite G₃).submatrix ⇑(torSwap a b (Fin 2)) ⇑(torSwap a b (Fin 2)) * (T3T G₂ G₁ b a).submatrix ⇑(torSwap a b (Fin 2)) ⇑(torSwap a b (Fin 2)) ^ c).trace
  congr 2
  --> ⊢ onsite G₃ = (onsite G₃).submatrix ⇑(torSwap a b (Fin 2)) ⇑(torSwap a b (Fin 2))
  ext p q
  --> p q : Tor a b → Fin 2
  --> ⊢ onsite G₃ p q = (onsite G₃).submatrix (⇑(torSwap a b (Fin 2))) (⇑(torSwap a b (Fin 2))) p q
  exact Fintype.prod_equiv (.prodComm _ _) _ _ fun _ => rfl

theorem Z3T_eq_Z2T' (G₁ G₂ G₃ : Mat2) (a b c : ℕ) :
    Z3T G₁ G₂ G₃ a b c = Z2T (onsite G₁) (onsite G₃) (slab G₂ b) a c := by
  rw [Z3T, Z2T, ringT_slab, ← trace_mul_pow_submatrix (Equiv.curry _ _ _).symm]
  --> ⊢ ((onsite G₃).submatrix ⇑(Equiv.curry (Fin a) (Fin b) (Fin 2)).symm ⇑(Equiv.curry (Fin a) (Fin b) (Fin 2)).symm * (T3T G₁ G₂ a b).submatrix ⇑(Equiv.curry (Fin a) (Fin b) (Fin 2)).symm ⇑(Equiv.curry (Fin a) (Fin b) (Fin 2)).symm ^ c).trace = (onsite (onsite G₃) * (T3T G₁ G₂ a b).submatrix ⇑(Equiv.curry (Fin a) (Fin b) (Fin 2)).symm ⇑(Equiv.curry (Fin a) (Fin b) (Fin 2)).symm ^ c).trace
  congr 2
  --> ⊢ … = onsite (onsite G₃)
  ext p q
  --> p q : Fin a → Fin b → Fin 2  ⊢ (onsite G₃).submatrix (⇑…) (⇑…) p q = onsite (onsite G₃) p q
  exact Fintype.prod_prod_type _

theorem Z3T_swap13 (G₁ G₂ G₃ : Mat2) (a b c : ℕ) : Z3T G₁ G₂ G₃ a b c = Z3T G₃ G₂ G₁ c b a := by
  rw [Z3T_eq_Z2T', Z3T_eq_Z2T', Z2T_flip, (D4_slab _ _).diagFlip_eq]

theorem Z3T_swap23 (G₁ G₂ G₃ : Mat2) (a b c : ℕ) : Z3T G₁ G₂ G₃ a b c = Z3T G₁ G₃ G₂ a c b := by
  rw [Z3T_swap12, Z3T_swap13, Z3T_swap12]

theorem Z3T_eq_Z2T (G₁ G₂ G₃ : Mat2) (a b c : ℕ) :
    Z3T G₁ G₂ G₃ a b c = Z2T (onsite G₁) (onsite G₂) (slab G₃ c) a b := by
  rw [Z3T_swap23, Z3T_eq_Z2T']

theorem Z3T_eq_spin (G₁ G₂ G₃ : Mat2) (a b c : ℕ) : Z3T G₁ G₂ G₃ a b c =
    ∑ s : Fin c → Tor a b → Fin 3, (∏ z, layerW G₁ G₂ (s z)) * ∏ x, lineW G₃ fun z => s z x := by
  simp only [Z3T, T3T, ← oprod_const, oprod_sum_smul, oprod_siteKron, mul_sum, trace_sum, Matrix.mul_smul,
    trace_smul, onsite, siteKron_mul, siteKron_trace, smul_eq_mul, lineW]

theorem Z3_swap12 (ha : 0 < a) (hb : 0 < b) (c : ℕ) : Z3 a b c = Z3 b a c := by
  rw [← Z3T_one ha hb, Z3T_swap12, Z3T_one hb ha]

theorem Z3_swap23 (ha : 0 < a) (hb : 0 < b) (hc : 0 < c) : Z3 a b c = Z3 a c b := by
  rw [← Z3T_one ha hb, Z3T_swap23, Z3T_one ha hc]

theorem Z3T_nonneg (G₁ G₂ : Mat2) (a b : ℕ) (hc : Even c) : 0 ≤ Z3T G₁ G₂ 1 a b c := by
  simpa [Z3T] using trace_pow_nonneg (T3T_isSymm G₁ G₂ a b) hc

theorem trace_onsite_T3_nonneg (G : Mat2) (hm : 0 < m) (hn : 0 < n) (he : Even n) (k : ℕ) :
    0 ≤ trace (onsite G * T3 m n ^ k) :=
  trace_onsite_T3 G hm hn k ▸ Z2_nonneg (D4_slab G k).mirror.ud m he

/-- `Z3 ^ (1 / (a b c))` is antitone in even sizes. -/
theorem Z3_le_of_le {a' b' c' : ℕ} {x : ℝ} (hx : 0 ≤ x) (ha : Even a) (hb : Even b) (hc : Even c)
    (ha0 : 0 < a) (hb0 : 0 < b) (hc0 : 0 < c) (ha' : a ≤ a') (hb' : b ≤ b') (hc' : c ≤ c')
    (h : Z3 a b c ≤ x ^ (a * b * c)) : Z3 a' b' c' ≤ x ^ (a' * b' * c') := by
  rw [pow_mul] at h
  --> h : Z3 a b c ≤ (x ^ (a * b)) ^ c
  have := trace_pow_le_of_le (T3_isSymm a b) hc hc0 hc' (by positivity) h
  --> this : (T3 a b ^ c').trace ≤ (x ^ (a * b)) ^ c'
  rw [← Z3, Z3_eq_Z2 ha0 hb0, pow_right_comm] at this
  --> this : Z2 (slab 1 c') a b ≤ (x ^ c') ^ (a * b)
  rw [Z3_eq_Z2 (by omega) (by omega), pow_mul']
  --> ⊢ Z2 (slab 1 c') a' b' ≤ (x ^ c') ^ (a' * b')
  exact Z2_le_of_le (D4_slab _ _).mirror (by positivity) ha hb ha0 hb0 ha' hb' this

theorem Z3_le_of_nrm {x : ℝ} (hx : 0 ≤ x) (hm : Even m) (hn : Even n) (hm0 : 0 < m) (hn0 : 0 < n)
    (ha : m ≤ a) (hb : n ≤ b) (h : nrm (T3 m n) ≤ x ^ (m * n)) (c : ℕ) : Z3 a b c ≤ (2 * x ^ c) ^ (a * b) := by
  rw [Z3_eq_Z2 (by omega) (by omega)]
  --> ⊢ Z2 (slab 1 c) a b ≤ (2 * x ^ c) ^ (a * b)
  refine Z2_le_of_le (D4_slab _ _).mirror (by positivity) hm hn hm0 hn0 ha hb ?_
  --> ⊢ Z2 (slab 1 c) m n ≤ (2 * x ^ c) ^ (m * n)
  rw [← Z3_eq_Z2 hm0 hn0, mul_pow, pow_right_comm]
  --> ⊢ Z3 m n c ≤ 2 ^ (m * n) * (x ^ (m * n)) ^ c
  refine (trace_pow_le_card (T3_isSymm m n) c).trans ?_
  --> ⊢ ↑(Fintype.card (Tor m n → Fin 2)) * nrm (T3 m n) ^ c ≤ 2 ^ (m * n) * (x ^ (m * n)) ^ c
  have := nrm_nonneg (T3 m n)
  --> this : 0 ≤ nrm (T3 m n)
  gcongr
  --> ⊢ ↑(Fintype.card (Tor m n → Fin 2)) ≤ 2 ^ (m * n)
  simp

/-- `nrm (T3 m n) ^ (1 / (m n))` is antitone in even sizes. -/
theorem nrm_T3_le_of_le {x : ℝ} (hx : 0 ≤ x) (hm : Even m) (hn : Even n) (hm0 : 0 < m) (hn0 : 0 < n)
    (ha : m ≤ a) (hb : n ≤ b) (h : nrm (T3 m n) ≤ x ^ (m * n)) : nrm (T3 a b) ≤ x ^ (a * b) := by
  refine le_of_frequently_pow_le (K := 2 ^ (a * b)) (by positivity) fun c => ⟨2 * (c + 1), by omega, ?_⟩
  --> c : ℕ  ⊢ nrm (T3 a b) ^ (2 * (c + 1)) ≤ 2 ^ (a * b) * (x ^ (a * b)) ^ (2 * (c + 1))
  rw [pow_right_comm, ← mul_pow]
  --> ⊢ nrm (T3 a b) ^ (2 * (c + 1)) ≤ (2 * x ^ (2 * (c + 1))) ^ (a * b)
  exact (nrm_pow_le_trace (T3_isSymm a b) (even_two_mul _) (by omega)).trans
    (Z3_le_of_nrm hx hm hn hm0 hn0 ha hb h _)

theorem nrm_T3_comm (hm : 0 < m) (hn : 0 < n) : nrm (T3 m n) = nrm (T3 n m) := by
  rw [← T3T_one hm hn, T3T_swap, nrm_submatrix, T3T_one hn hm]

/-! ### The `S3` action -/

@[simp] theorem rep3_mulVec (h : S3) (s : Fin 3) : rep3 h *ᵥ spinV s = spinV (h s) := by
  ext i
  --> i : Fin 2  ⊢ (rep3 h *ᵥ spinV s) i = spinV (h s) i
  have := congrFun ((Equiv.sum_comp h spinV).trans sum_spinV) i
  --> this : (∑ i, spinV (h i)) i = 0 i
  simp only [rep3, smul_mulVec, sum_mulVec, vecMulVec_mulVec, spinV_dot]
  --> ⊢ ((2 / 3) • ∑ x, MulOpposite.op (spinW x s) • spinV (h x)) i = spinV (h s) i
  fin_cases s <;> simp [Fin.sum_univ_three, spinW] at this ⊢ <;> linarith

@[simp] theorem rep3_one : rep3 1 = 1 := by
  show (2 / 3 : ℝ) • ∑ s, spinE s = 1
  rw [sum_spinE, smul_smul]; /-> ⊢ (2 / 3 * (3 / 2)) • 1 = 1 -/ norm_num

theorem rep3_mul (h h' : S3) : rep3 h * rep3 h' = rep3 (h * h') := by
  nth_rw 2 [rep3]
  --> ⊢ rep3 h * (2 / 3) • ∑ s, vecMulVec (spinV (h' s)) (spinV s) = rep3 (h * h')
  simp only [Matrix.mul_smul, mul_sum, mul_vecMulVec, rep3_mulVec]
  --> ⊢ (2 / 3) • ∑ x, vecMulVec (spinV (h (h' x))) (spinV x) = rep3 (h * h')
  rfl

theorem rep3_transpose (h : S3) : (rep3 h)ᵀ = rep3 h⁻¹ := by
  simp only [rep3, transpose_smul, transpose_sum, transpose_vecMulVec]
  --> ⊢ (2 / 3) • ∑ x, vecMulVec (spinV x) (spinV (h x)) = (2 / 3) • ∑ s, vecMulVec (spinV (h⁻¹ s)) (spinV s)
  exact congrArg _ (Fintype.sum_equiv h _ _ (by simp))

theorem rep3_permP : rep3 permP = diagonal fun i => (-1) ^ i.1 := by
  have : √3 * √3 = 3 := by simp
  have e : permP 0 = 0 ∧ permP 1 = 2 ∧ permP 2 = 1 := by decide
  ext i j
  --> i j : Fin 2  ⊢ rep3 permP i j = diagonal (fun i => (-1) ^ ↑i) i j
  simp only [rep3, Fin.sum_univ_three, Matrix.add_apply, Matrix.smul_apply, vecMulVec_apply, e]
  --> ⊢ (2 / 3) • (spinV 0 i * spinV 0 j + spinV 2 i * spinV 1 j + spinV 1 i * spinV 2 j) = diagonal (fun i => (-1) ^ ↑i) i j
  fin_cases i <;> fin_cases j <;> simp [spinV] <;> linarith

theorem rep3_permG : rep3 permG = !![-1 / 2, -√3 / 2; √3 / 2, -1 / 2] := by
  have : √3 * √3 = 3 := by simp
  have e : permG 0 = 1 ∧ permG 1 = 2 ∧ permG 2 = 0 := by decide
  ext i j
  --> i j : Fin 2  ⊢ rep3 permG i j = !![-1 / 2, -√3 / 2; √3 / 2, -1 / 2] i j
  simp only [rep3, Fin.sum_univ_three, Matrix.add_apply, Matrix.smul_apply, vecMulVec_apply, e]
  --> ⊢ (2 / 3) • (spinV 1 i * spinV 0 j + spinV 2 i * spinV 1 j + spinV 0 i * spinV 2 j) = …
  fin_cases i <;> fin_cases j <;> simp [spinV] <;> linarith

theorem rep3_mul_spinE (h : S3) (s : Fin 3) : rep3 h * spinE s = spinE (h s) * rep3 h := by
  simp only [spinE, mul_vecMulVec, vecMulVec_mul, ← mulVec_transpose, rep3_transpose, rep3_mulVec,
    Equiv.Perm.coe_inv, Equiv.symm_apply_apply]

theorem lineW_perm {h : S3} (hG : rep3 h * G = G' * rep3 h) (s : Fin k → Fin 3) :
    lineW G' (fun z => h (s z)) = lineW G s := by
  unfold lineW
  --> ⊢ (G' * oprod fun z => spinE ((fun z => h (s z)) z)).trace = (G * oprod fun z => spinE (s z)).trace
  induction k generalizing G G' with
  | zero =>
    --> s : Fin 0 → Fin 3
    have : G' = rep3 h * G * rep3 h⁻¹ := by simp [hG, mul_assoc, rep3_mul]
    simp only [oprod_zero, mul_one]
    --> ⊢ trace G' = trace G
    rw [this, trace_mul_cycle, rep3_mul]; /-> ⊢ (rep3 (h⁻¹ * h) * G).trace = trace G -/ simp
  | succ k ih =>
    --> ih : ∀ {G G' : Mat2}, rep3 h * G = G' * rep3 h → ∀ (s : Fin k → Fin 3), (G' * oprod fun z => spinE ((fun z => h (s z)) z)).trace = (G * oprod fun z => spinE (s z)).trace
    --> s : Fin (k + 1) → Fin 3
    simp only [oprod_succ, ← mul_assoc]
    --> ⊢ trace (G' * spinE (h (s 0)) * oprod fun i => spinE (h (s i.succ))) = trace (G * spinE (s 0) * oprod fun i => spinE (s i.succ))
    exact ih (by rw [← mul_assoc, hG, mul_assoc, rep3_mul_spinE, mul_assoc]) _

theorem onsite_mul_T3T {h : S3} (h₁ : rep3 h * G₁ = H₁ * rep3 h) (h₂ : rep3 h * G₂ = H₂ * rep3 h) (m n : ℕ) :
    onsite (rep3 h) * T3T G₁ G₂ m n = T3T H₁ H₂ m n * onsite (rep3 h) := by
  simp only [T3T, mul_sum, sum_mul, Matrix.mul_smul, Matrix.smul_mul, onsite, siteKron_mul, rep3_mul_spinE]
  --> ⊢ (∑ x, layerW G₁ G₂ x • siteKron fun x_1 => spinE (h (x x_1)) * rep3 h) = ∑ x, layerW H₁ H₂ x • siteKron fun x_1 => spinE (x x_1) * rep3 h
  refine Fintype.sum_equiv (.piCongrRight fun _ => h) _ _ fun s => ?_
  --> s : Tor m n → Fin 3
  --> ⊢ (layerW G₁ G₂ s • siteKron fun x => spinE (h (s x)) * rep3 h) = layerW H₁ H₂ ((Equiv.piCongrRight fun x => h) s) • siteKron fun x => spinE ((Equiv.piCongrRight fun x => h) s x) * rep3 h
  simp [layerW, lineW_perm h₁, lineW_perm h₂]

theorem commute_onsite_T3 (h : S3) (hm : 0 < m) (hn : 0 < n) : Commute (onsite (rep3 h)) (T3 m n) :=
  T3T_one hm hn ▸ onsite_mul_T3T (by simp) (by simp) m n

theorem onsite_mul_PiS3 (h : S3) (m n : ℕ) : onsite (rep3 h) * PiS3 m n = PiS3 m n := by
  simp only [PiS3, Matrix.mul_smul, mul_sum, onsite_mul, rep3_mul]
  --> ⊢ (1 / 6) • ∑ x, onsite (rep3 (h * x)) = (1 / 6) • ∑ h, onsite (rep3 h)
  exact congrArg _ (Fintype.sum_equiv (.mulLeft h) _ _ fun _ => rfl)

theorem sector_PiS3 (hm : 0 < m) (hn : 0 < n) : Sector (PiS3 m n) (T3 m n) where
  symm := by
    --> ⊢ (PiS3 m n).IsSymm
    simp only [Matrix.IsSymm, PiS3, transpose_smul, transpose_sum, onsite_transpose, rep3_transpose]
    --> ⊢ (1 / 6) • ∑ i, onsite (rep3 i⁻¹) = (1 / 6) • ∑ h, onsite (rep3 h)
    exact congrArg _ (Fintype.sum_equiv (.inv S3) _ _ fun _ => rfl)
  idem := by
    --> ⊢ PiS3 m n * PiS3 m n = PiS3 m n
    nth_rw 1 [PiS3]
    --> ⊢ ((1 / 6) • ∑ h, onsite (rep3 h)) * PiS3 m n = PiS3 m n
    simp only [Matrix.smul_mul, sum_mul, onsite_mul_PiS3, sum_const, ← Nat.cast_smul_eq_nsmul ℝ, smul_smul]
    --> ⊢ (1 / 6 * ↑(#univ)) • PiS3 m n = PiS3 m n
    norm_num [Fintype.card_perm, Nat.factorial]
  comm := (Commute.sum_left _ _ _ fun h _ => commute_onsite_T3 h hm hn).smul_left _

theorem sum_S3 (f : S3 → ℝ) : ∑ h, f h =
    f 1 + f permP + f permG + f (permG * permP) + f (permP * permG) + f (permP * permG * permP) := by
  rw [show (univ : Finset S3) = ⟨[1, permP, permG, permG * permP, permP * permG, permP * permG * permP],
    by decide⟩ by decide]
  --> ⊢ ∑ h ∈ { val := ↑[1, permP, permG, permG * permP, permP * permG, permP * permG * permP], nodup := ⋯ }, f h = …
  simp [add_assoc]

theorem trace_PiS3_mul (M : Matrix (Tor m n → Fin 2) (Tor m n → Fin 2) ℝ) :
    trace (PiS3 m n * M) = 1 / 6 * ∑ h, trace (onsite (rep3 h) * M) := by
  simp only [PiS3, Matrix.smul_mul, sum_mul, trace_smul, trace_sum, smul_eq_mul]

theorem trace_PiS3_T3 (hm : 0 < m) (hn : 0 < n) (k : ℕ) : trace (PiS3 m n * T3 m n ^ k) =
    (Z2 (slab 1 k) m n + 3 * Z2 (slab (rep3 permP) k) m n + 2 * Z2 (slab (rep3 permG) k) m n) / 6 := by
  have e (h h' : S3) (hh : ∃ x, h = x * h' * x⁻¹) :
      trace (onsite (rep3 h) * T3 m n ^ k) = trace (onsite (rep3 h') * T3 m n ^ k) := by
    obtain ⟨x, rfl⟩ := hh
    --> x : S3  ⊢ (onsite (rep3 (x * h' * x⁻¹)) * T3 m n ^ k).trace = (onsite (rep3 h') * T3 m n ^ k).trace
    rw [← rep3_mul, ← onsite_mul, mul_assoc, ((commute_onsite_T3 _ hm hn).pow_right k).eq, ← mul_assoc,
      trace_mul_cycle, onsite_mul, rep3_mul, inv_mul_cancel_left]
  rw [trace_PiS3_mul, sum_S3, e (permG * permP) permP (by decide), e (permP * permG) permP (by decide),
    e (permP * permG * permP) permG (by decide)]
  --> ⊢ 1 / 6 * ((onsite (rep3 1) * T3 m n ^ k).trace + (onsite (rep3 permP) * T3 m n ^ k).trace + (onsite (rep3 permG) * T3 m n ^ k).trace + (onsite (rep3 permP) * T3 m n ^ k).trace + (onsite (rep3 permP) * T3 m n ^ k).trace + (onsite (rep3 permG) * T3 m n ^ k).trace) = …
  simp only [trace_onsite_T3 _ hm hn, rep3_one]
  --> ⊢ 1 / 6 * (Z2 (slab 1 k) m n + Z2 (slab (rep3 permP) k) m n + Z2 (slab (rep3 permG) k) m n + Z2 (slab (rep3 permP) k) m n + Z2 (slab (rep3 permP) k) m n + Z2 (slab (rep3 permG) k) m n) = …
  ring

/-- The norm of `T` is attained in the trivial sector. -/
theorem nrm_PiS3_T3 (hm : 0 < m) (hn : 0 < n) (he : Even n) : nrm (PiS3 m n * T3 m n) = nrm (T3 m n) := by
  refine (sector_PiS3 hm hn).nrm_eq (T3_isSymm m n) (K := 6) fun k _ _ => ?_
  --> k : ℕ;  x✝¹ : Even k;  x✝ : 0 < k  ⊢ (T3 m n ^ k).trace ≤ 6 * (PiS3 m n * T3 m n ^ k).trace
  have := single_le_sum (fun h _ => trace_onsite_T3_nonneg (rep3 h) hm hn he k) (mem_univ 1)
  --> this : (onsite (rep3 1) * T3 m n ^ k).trace ≤ ∑ x, (onsite (rep3 x) * T3 m n ^ k).trace
  simpa [trace_PiS3_mul] using this

end Ice
end
end

section -- Ice.Value
/-! `value` in terms of the transfer matrix (owner: helper1). -/

noncomputable section
namespace Ice
open Matrix Finset Filter Topology

/-- The free energy `f` of the network of `t`. -/
def freeE : ℝ := value - Real.log (11 / 4)

namespace Value
open Problem

abbrev Box (L : ℕ) := Fin L × Tor L L

variable {L : ℕ} {R : Type*} [CommSemiring R]

def step : Fin 3 → Equiv.Perm (Box L) :=
  ![(finRotate L).prodCongr (.refl _), (Equiv.refl _).prodCongr east, (Equiv.refl _).prodCongr south]

def net3 (a : Box L → (Fin 3 → Fin 2) → (Fin 3 → Fin 2) → R) : R :=
  ∑ s : Fin 3 → Box L → Fin 2, ∏ x, a x (fun j => s j x) fun j => s j ((step j).symm x)

def potts3 (w : Box L → Fin 3 → R) (G : Fin 3 → Fin 3 → R) : R :=
  ∑ s : Box L → Fin 3, (∏ x, w x (s x)) * ∏ j, ∏ x, G (s x) (s (step j x))

theorem net3_cp (w : Box L → Fin 3 → R) (U W : Fin 3 → Fin 2 → R) :
    net3 (fun x o i => ∑ q, w x q * ∏ j, U q (o j) * W q (i j)) = potts3 w fun q q' => U q ⬝ᵥ W q' := by
  simp only [net3, Fintype.prod_sum]
  --> ⊢ ∑ x, ∑ x_1, ∏ i, w i (x_1 i) * ∏ x_2, U (x_1 i) (x x_2 i) * W (x_1 i) (x x_2 ((Equiv.symm (step x_2)) i)) = potts3 w fun q q' => U q ⬝ᵥ W q'
  refine sum_comm.trans (sum_congr rfl fun s _ => ?_)
  --> s : Box L → Fin 3;  x✝ : s ∈ univ
  --> ⊢ ∑ x, ∏ i, w i (s i) * ∏ x_1, U (s i) (x x_1 i) * W (s i) (x x_1 ((Equiv.symm (step x_1)) i)) = (∏ x, w x (s x)) * ∏ j, ∏ x, (fun q q' => U q ⬝ᵥ W q') (s x) (s ((step j) x))
  have (j : Fin 3) : ∏ x, U (s x) ⬝ᵥ W (s (step j x)) =
      ∑ h : Box L → Fin 2, (∏ x, U (s x) (h x)) * ∏ x, W (s x) (h ((step j).symm x)) := by
    rw [sum_bond (step j).symm (fun x => U (s x)) fun x => W (s x)]
    --> ⊢ ∏ x, U (s x) ⬝ᵥ W (s ((step j) x)) = ∏ x, W (s x) ⬝ᵥ U (s ((Equiv.symm (step j)) x))
    exact Fintype.prod_equiv (step j) _ _ fun x => by rw [Equiv.symm_apply_apply, dotProduct_comm]
  simp only [this, Fintype.prod_sum, mul_sum, prod_mul_distrib, prod_comm (s := (univ : Finset (Fin 3)))]

theorem net3_smul (c : Box L → R) (a : Box L → (Fin 3 → Fin 2) → (Fin 3 → Fin 2) → R) :
    net3 (fun x o i => c x * a x o i) = (∏ x, c x) * net3 a := by
  simp only [net3, prod_mul_distrib, mul_sum]

abbrev Ok (b : Bool) (o i : Fin 3 → Fin 2) : Prop := b → 3 ∣ ∑ j, ((o j).1 + (1 - (i j).1))

/-- The number of arrow configurations on the torus that obey the rule wherever `b` holds. -/
def cnt (b : Box L → Bool) : ℕ :=
  #{s : Fin 3 → Box L → Fin 2 | ∀ x, Ok (b x) (fun j => s j x) fun j => s j ((step j).symm x)}

def cw (b : Bool) (q : Fin 3) : ℤ := if b then 1 else if q = 0 then 3 else 0

def bw (q q' : Fin 3) : ℤ := if q = q' then 2 else -1

theorem cnt_eq (b : Box L → Bool) : (∏ _x : Box L, 3) * cnt b = potts3 (fun x => cw (b x)) bw := by
  let K := QuadraticAlgebra ℤ (-1) (-1)
  let U (q : Fin 3) (o : Fin 2) : K := ⟨0, 1⟩ ^ (q.1 * (1 + o.1))
  let W (q : Fin 3) (o : Fin 2) : K := ⟨0, 1⟩ ^ (q.1 * (2 - o.1))
  have h1 : ∀ b o i, ∑ q, (cw b q : K) * ∏ j, U q (o j) * W q (i j) = 3 * if Ok b o i then 1 else 0 := by
    decide +kernel
  have h2 : ∀ q q', U q ⬝ᵥ W q' = bw q q' := by decide +kernel
  have := net3_cp (fun x q => (cw (b x) q : K)) U W
  --> this : (net3 fun x o i => ∑ q, ↑(cw (b x) q) * ∏ j, U q (o j) * W q (i j)) = potts3 (fun x q => ↑(cw (b x) q)) fun q q' => U q ⬝ᵥ W q'
  simp only [h1, h2, net3_smul] at this
  --> this : ((∏ x, 3) * net3 fun x o i => if Ok (b x) o i then 1 else 0) = potts3 (fun x q => ↑(cw (b x) q)) fun q q' => ↑(bw q q')
  simp only [net3, Fintype.prod_boole, sum_boole] at this
  --> this : (∏ x, 3) * ↑(#{x | ∀ (i : Box L), Ok (b i) (fun j => x j i) fun j => x j ((Equiv.symm (step j)) i)}) = …
  apply Int.cast_injective (α := K)
  --> ⊢ ↑((∏ _x, 3) * ↑(cnt b)) = ↑(potts3 (fun x => cw (b x)) bw)
  have c (z : ℤ) : (z : K) = Int.castRingHom K z := rfl
  simp only [potts3, c, map_sum, map_mul, map_prod, map_natCast, map_ofNat] at this ⊢
  --> this : … = ∑ x, (∏ x_1, (Int.castRingHom K) (cw (b x_1) (x x_1))) * ∏ x_1, ∏ x_2, (Int.castRingHom K) (bw (x x_2) (x ((step x_1) x_2)))
  --> ⊢ (∏ x, 3) * ↑(cnt b) = ∑ x, (∏ x_1, (Int.castRingHom K) (cw (b x_1) (x x_1))) * ∏ x_1, ∏ x_2, (Int.castRingHom K) (bw (x x_2) (x ((step x_1) x_2)))
  convert this
  --> ⊢ cnt b = #{x | ∀ (i : Box L), Ok (b i) (fun j => x j i) fun j => x j ((Equiv.symm (step j)) i)}
  rfl

/-- The site tensors in the basis of `t`. -/
def tt (b : Bool) (o i : Fin 3 → Fin 2) : ℝ := ∑ q, cw b q * ∏ j, ((2 : ℝ) • spinV q) (o j) * spinV q (i j)

theorem cnt_eq_potts (b : Box L → Bool) :
    (∏ _x : Box L, 3) * cnt b = potts3 (fun x q => (cw (b x) q : ℝ)) fun q q' => 2 * spinW q q' := by
  have h (q q' : Fin 3) : 2 * spinW q q' = bw q q' := by unfold spinW bw; /-> ⊢ (2 * if q = q' then 1 else -1 / 2) = ↑(if q = q' then 2 else -1) -/ split_ifs <;> norm_num
  simp only [h, potts3]
  --> ⊢ (∏ _x, 3) * ↑(cnt b) = ∑ x, (∏ x_1, ↑(cw (b x_1) (x x_1))) * ∏ x_1, ∏ x_2, ↑(bw (x x_2) (x ((step x_1) x_2)))
  exact_mod_cast cnt_eq b

theorem cnt_eq_net (b : Box L → Bool) : (∏ _x : Box L, 3) * cnt b = net3 fun x => tt (b x) := by
  unfold tt
  --> ⊢ (∏ _x, 3) * ↑(cnt b) = net3 fun x o i => ∑ q, ↑(cw (b x) q) * ∏ j, (2 • spinV q) (o j) * spinV q (i j)
  rw [cnt_eq_potts, net3_cp _ fun q => (2 : ℝ) • spinV q]
  --> ⊢ (potts3 (fun x q => ↑(cw (b x) q)) fun q q' => 2 * spinW q q') = potts3 (fun x q => ↑(cw (b x) q)) fun q q' => 2 • spinV q ⬝ᵥ spinV q'
  simp only [smul_dotProduct, spinV_dot, smul_eq_mul]

theorem tt_bounds (b : Bool) (o i : Fin 3 → Fin 2) :
    0 ≤ tt b o i ∧ tt b o i ≤ (if b then 1 else 3) * tt true o i := by
  have h0 (i : Fin 2) : spinV 0 i = 0 ^ i.1 := by fin_cases i <;> simp [spinV]
  obtain ⟨n, h1, h2⟩ : ∃ n, tt true o i = 33 / 4 * tw n ∧ tt false o i = 24 * 0 ^ n := by
    refine ⟨o 0 + o 1 + o 2 + i 0 + i 1 + i 2, ?_, ?_⟩
    --> ⊢ tt true o i = 33 / 4 * tw (↑(o 0) + ↑(o 1) + ↑(o 2) + ↑(i 0) + ↑(i 1) + ↑(i 2))
    · simp [tt, tw_eq_spin, cw, Fin.sum_univ_three, Fin.prod_univ_three]; ring
    --> ⊢ tt false o i = 24 * 0 ^ (↑(o 0) + ↑(o 1) + ↑(o 2) + ↑(i 0) + ↑(i 1) + ↑(i 2))
    · simp [tt, cw, Fin.prod_univ_three, h0, pow_add]; /-> ⊢ 3 * (2 * 0 ^ ↑(o 0) * 0 ^ ↑(i 0) * (2 * 0 ^ ↑(o 1) * 0 ^ ↑(i 1)) * (2 * 0 ^ ↑(o 2) * 0 ^ ↑(i 2))) = 24 * (0 ^ ↑(o 0) * 0 ^ ↑(o 1) * 0 ^ ↑(o 2) * 0 ^ ↑(i 0) * 0 ^ ↑(i 1) * 0 ^ ↑(i 2)) -/ ring
  have := tw_nonneg n
  --> this : 0 ≤ tw n
  cases b <;> simp [h1, h2, this]
  --> ⊢ 24 * 0 ^ n ≤ 3 * (33 / 4 * tw n)
  rcases n with _ | n
  --> h1 : tt true o i = 33 / 4 * tw 0;  h2 : tt false o i = 24 * 0 ^ 0;  this : 0 ≤ tw 0
  --> ⊢ 24 * 0 ^ 0 ≤ 3 * (33 / 4 * tw 0)
  · norm_num [tw]
  --> h1 : tt true o i = 33 / 4 * tw (n + 1);  h2 : tt false o i = 24 * 0 ^ (n + 1);  this : 0 ≤ tw (n + 1)
  --> ⊢ 24 * 0 ^ (n + 1) ≤ 3 * (33 / 4 * tw (n + 1))
  · simpa

theorem cnt_le (b : Box L → Bool) : (cnt b : ℝ) ≤ (∏ x, if b x then 1 else 3) * cnt fun _ : Box L => true := by
  refine le_of_mul_le_mul_left ?_ (by positivity : 0 < ∏ _x : Box L, (3 : ℝ))
  --> ⊢ (∏ _x, 3) * ↑(cnt b) ≤ (∏ _x, 3) * ((∏ x, if b x = true then 1 else 3) * ↑(cnt fun x => true))
  rw [mul_left_comm, cnt_eq_net, cnt_eq_net, ← net3_smul]
  --> ⊢ (net3 fun x => tt (b x)) ≤ net3 fun x o i => (if b x = true then 1 else 3) * tt true o i
  exact sum_le_sum fun _ _ => prod_le_prod (fun _ _ => (tt_bounds ..).1) fun _ _ => (tt_bounds ..).2

theorem le_cnt (b : Box L → Bool) : (cnt fun _ : Box L => true) ≤ cnt b :=
  card_le_card (monotone_filter_right _ fun _ _ h x _ => h x rfl)

theorem cnt_pos (b : Box L → Bool) : 0 < cnt b := card_pos.2 ⟨0, by simp [Ok]⟩

theorem cnt_true (hL : 0 < L) : (cnt fun _ : Box L => true) = (11 / 4) ^ L ^ 3 * Z3 L L L := by
  refine mul_left_cancel₀ (by positivity : ∏ _x : Box L, (3 : ℝ) ≠ 0) ?_
  --> ⊢ (∏ _x, 3) * ↑(cnt fun x => true) = (∏ _x, 3) * ((11 / 4) ^ L ^ 3 * Z3 L L L)
  rw [cnt_eq_potts, ← Z3T_one hL hL, Z3T_eq_spin, mul_sum, mul_sum]
  --> ⊢ (potts3 (fun x q => ↑(cw true q)) fun q q' => 2 * spinW q q') = ∑ i, (∏ _x, 3) * ((11 / 4) ^ L ^ 3 * ((∏ z, layerW 1 1 (i z)) * ∏ x, lineW 1 fun z => i z x))
  refine Fintype.sum_equiv (.curry _ _ _) _ _ fun s => ?_
  --> s : Fin L × Tor L L → Fin 3
  --> ⊢ (∏ x, (fun x q => ↑(cw true q)) x (s x)) * ∏ j, ∏ x, (fun q q' => 2 * spinW q q') (s x) (s ((step j) x)) = (∏ _x, 3) * ((11 / 4) ^ L ^ 3 * ((∏ z, layerW 1 1 ((Equiv.curry (Fin L) (Tor L L) (Fin 3)) s z)) * ∏ x, lineW 1 fun z => (Equiv.curry (Fin L) (Tor L L) (Fin 3)) s z x))
  rw [show (11 / 4 : ℝ) ^ L ^ 3 = ∏ _x : Box L, (11 / 4 : ℝ) by rw [prod_const]; /-> ⊢ (11 / 4) ^ L ^ 3 = (11 / 4) ^ #univ -/ simp [pow_three]]
  --> ⊢ … = (∏ _x, 3) * ((∏ _x, 11 / 4) * …)
  simp only [layerW_one hL hL, lineW_one hL, Fin.prod_univ_three]
  rw [prod_comm (s := (univ : Finset (Tor L L)))]
  simp only [Fintype.prod_prod_type (α₂ := Tor L L), ← prod_mul_distrib]
  refine prod_congr rfl fun z _ => prod_congr rfl fun x _ => ?_
  --> z : Fin L;  x✝¹ : z ∈ univ;  x : Tor L L;  x✝ : x ∈ univ  ⊢ (long)
  simp [cw, step]
  --> ⊢ 2 * spinW (s (z, x)) (s (z + 1, x)) * (2 * spinW (s (z, x)) (s (z, east x))) * (2 * spinW (s (z, x)) (s (z, south x))) = 3 * (11 / 4 * (32 / 33 * (spinW (s (z, x)) (s (z, east x)) * spinW (s (z, x)) (s (z, south x))) * spinW (s (z, x)) (s (z + 1, x))))
  ring

def emb (x : Box L) : Site := ![x.1, x.2.1, x.2.2]

def inside (x : Box L) : Bool := ∀ i, 0 < emb x i

theorem emb_inj {x y : Box L} : emb x = emb y ↔ x = y := by simp [emb, Prod.ext_iff, Fin.ext_iff]

theorem mem_cube {y : Site} : y ∈ cube L ↔ ∃ x : Box L, emb x = y := by
  simp only [cube, Fintype.mem_piFinset, mem_Ico]
  --> ⊢ (∀ (a : Fin 3), 0 ≤ y a ∧ y a < ↑L) ↔ ∃ x, emb x = y
  constructor
  --> ⊢ (∀ (a : Fin 3), 0 ≤ y a ∧ y a < ↑L) → ∃ x, emb x = y
  · intro h
    --> h : ∀ (a : Fin 3), 0 ≤ y a ∧ y a < ↑L
    let z (i) : Fin L := ⟨(y i).toNat, by have := h i; /-> i : Fin 3;  this : 0 ≤ y i ∧ y i < ↑L  ⊢ (y i).toNat < L -/ omega⟩
    exact ⟨(z 0, z 1, z 2), funext fun i => by fin_cases i <;> simp [emb, z, h]⟩
  --> ⊢ (∃ x, emb x = y) → ∀ (a : Fin 3), 0 ≤ y a ∧ y a < ↑L
  · rintro ⟨x, rfl⟩ i
    --> x : Box L;  i : Fin 3  ⊢ 0 ≤ emb x i ∧ emb x i < ↑L
    fin_cases i <;> simp [emb]

theorem emb_step {x : Box L} {j : Fin 3} (h : 0 < emb x j) : emb ((step j).symm x) = emb x - Pi.single j 1 := by
  have (z : Fin L) (h : 0 < z.1) : (((finRotate L).symm z).1 : ℤ) = z - 1 := by
    have := z.neZero
    --> this : NeZero L
    rw [coe_finRotate_symm_of_ne_zero (by rintro rfl; simp at h)]; /-> ⊢ ↑(↑z - 1) = ↑↑z - 1 -/ omega
  ext i
  --> i : Fin 3  ⊢ emb ((Equiv.symm (step j)) x) i = (emb x - Pi.single j 1) i
  fin_cases j <;> simp [emb] at h <;> fin_cases i <;> simp [emb, step, east, south, -finRotate_symm_apply, this _ h]

theorem count_eq (L : ℕ) : count L = cnt (inside (L := L)) := by
  let F (S : Finset (Site × Fin 3)) (j) (x : Box L) : Fin 2 := if (emb x, j) ∈ S then 1 else 0
  have hF (S) : (∀ x ∈ cube L, (∀ i, 0 < x i) → 3 ∣ arrowsOut S x) ↔
      ∀ x, Ok (inside x) (fun j => F S j x) fun j => F S j ((step j).symm x) := by
    simp only [mem_cube, forall_exists_index, forall_apply_eq_imp_iff, Ok, inside, decide_eq_true_eq]
    --> ⊢ (∀ (a : Box L), (∀ (i : Fin 3), 0 < emb a i) → 3 ∣ arrowsOut S (emb a)) ↔ ∀ (x : Box L), (∀ (i : Fin 3), 0 < emb x i) → 3 ∣ ∑ x_1, (↑(F S x_1 x) + (1 - ↑(F S x_1 ((Equiv.symm (step x_1)) x))))
    refine forall₂_congr fun x h => iff_of_eq (congrArg _ (sum_congr rfl fun j _ => ?_))
    --> x : Box L;  h : ∀ (i : Fin 3), 0 < emb x i;  j : Fin 3;  x✝ : j ∈ univ
    --> ⊢ ((if (emb x, j) ∈ S then 1 else 0) + if (emb x - Pi.single j 1, j) ∈ S then 0 else 1) = ↑(F S j x) + (1 - ↑(F S j ((Equiv.symm (step j)) x)))
    simp only [F, emb_step (h j)]
    --> ⊢ … = ↑(if (emb x, j) ∈ S then 1 else 0) + (1 - ↑(if (emb x - Pi.single j 1, j) ∈ S then 1 else 0))
    split_ifs <;> rfl
  rw [cnt, ← Fintype.card_subtype, ← Nat.card_eq_fintype_card]
  --> ⊢ count L = Nat.card { x // ∀ (x_1 : Box L), Ok (inside x_1) (fun j => x j x_1) fun j => x j ((Equiv.symm (step j)) x_1) }
  refine Nat.card_eq_of_bijective (fun S => ⟨F S, (hF _).1 S.2.2⟩) ⟨fun S T h => ?_, fun s => ?_⟩
  --> S T : { S // S ⊆ cube L ×ˢ univ ∧ ∀ x ∈ cube L, (∀ (i : Fin 3), 0 < x i) → 3 ∣ arrowsOut S x }
  --> h : (fun S => ⟨F ↑S, ⋯⟩) S = (fun S => ⟨F ↑S, ⋯⟩) T  ⊢ S = T
  · have (S T) (hS : S ⊆ cube L ×ˢ univ) (h : F S = F T) : S ⊆ T := by
      rintro ⟨y, j⟩ hy
      --> y : Site;  j : Fin 3;  hy : (y, j) ∈ S  ⊢ (y, j) ∈ T
      obtain ⟨x, rfl⟩ := mem_cube.1 (mem_product.1 (hS hy)).1
      --> x : Box L;  hy : (emb x, j) ∈ S  ⊢ (emb x, j) ∈ T
      simpa [F, hy] using congrFun₂ h.symm j x
    exact Subtype.ext ((this _ _ S.2.1 congr($h.1)).antisymm (this _ _ T.2.1 congr($h.1).symm))
  --> s : { x // ∀ (x_1 : Box L), Ok (inside x_1) (fun j => x j x_1) fun j => x j ((Equiv.symm (step j)) x_1) }
  --> ⊢ ∃ a, (fun S => ⟨F ↑S, ⋯⟩) a = s
  · let S := image (fun e : Box L × Fin 3 => (emb e.1, e.2)) {e | s.1 e.2 e.1 = 1}
    have : F S = s := by
      funext j x
      --> j : Fin 3;  x : Box L  ⊢ F S j x = ↑s j x
      have : (emb x, j) ∈ S ↔ s.1 j x = 1 := by simp [S, emb_inj, -Prod.exists, Prod.exists (β := Fin 3)]
      simp only [F, this]
      --> ⊢ (if ↑s j x = 1 then 1 else 0) = ↑s j x
      split_ifs <;> omega
    exact ⟨⟨S, image_subset_iff.2 fun e _ => mem_product.2 ⟨mem_cube.2 ⟨_, rfl⟩, mem_univ _⟩,
      (hF _).2 (this ▸ s.2)⟩, Subtype.ext this⟩

theorem count_pos (L : ℕ) : (0 : ℝ) < count L := by simpa [count_eq] using cnt_pos _

theorem le_count (hL : 0 < L) : (11 / 4) ^ L ^ 3 * Z3 L L L ≤ count L := by
  rw [← cnt_true hL, count_eq]
  --> ⊢ ↑(cnt fun x => true) ≤ ↑(cnt inside)
  exact_mod_cast le_cnt _

theorem count_le (hL : 0 < L) : count L ≤ 3 ^ (3 * L ^ 2) * ((11 / 4) ^ L ^ 3 * Z3 L L L) := by
  rw [← cnt_true hL, count_eq]
  --> ⊢ ↑(cnt inside) ≤ 3 ^ (3 * L ^ 2) * ↑(cnt fun x => true)
  refine (cnt_le _).trans (mul_le_mul_of_nonneg_right ?_ (by positivity))
  --> ⊢ (∏ x, if inside x = true then 1 else 3) ≤ 3 ^ (3 * L ^ 2)
  rw [prod_ite, prod_const_one, prod_const, one_mul]
  --> ⊢ 3 ^ #{x | ¬inside x = true} ≤ 3 ^ (3 * L ^ 2)
  refine pow_le_pow_right₀ (by norm_num) ?_
  --> ⊢ #{x | ¬inside x = true} ≤ 3 * L ^ 2
  obtain ⟨n, rfl⟩ := Nat.exists_eq_add_one.2 hL
  --> n : ℕ;  hL : 0 < n + 1  ⊢ #{x | ¬inside x = true} ≤ 3 * (n + 1) ^ 2
  have h : ({x | inside x} : Finset (Box (n + 1))) = Ioi 0 ×ˢ Ioi 0 ×ˢ Ioi 0 := by
    ext x; /-> x : Box (n + 1)  ⊢ x ∈ {x | inside x = true} ↔ x ∈ Ioi 0 ×ˢ Ioi 0 ×ˢ Ioi 0 -/ simp [inside, Fin.forall_fin_succ, emb, Fin.pos_iff_ne_zero]
  rw [← compl_filter, card_compl, h]
  --> ⊢ Fintype.card (Box (n + 1)) - #(Ioi 0 ×ˢ Ioi 0 ×ˢ Ioi 0) ≤ 3 * (n + 1) ^ 2
  simp
  --> ⊢ (n + 1) * ((n + 1) * (n + 1)) ≤ 3 * (n + 1) ^ 2 + n * (n * n)
  nlinarith

def seq (L : ℕ) : ℝ := Real.log (count L) / (L : ℝ) ^ 3

theorem seq_le {m n : ℕ} {f : ℝ} (hm : Even m) (hn : Even n) (hm0 : 0 < m) (hn0 : 0 < n)
    (h : nrm (T3 m n) ≤ Real.exp (m * n * f)) {y : ℝ} (hy : Real.log (11 / 4) + f < y) :
    ∀ᶠ L in atTop, seq L ≤ y := by
  have := (tendsto_const_div_atTop_nhds_zero_nat (3 * Real.log 3 + Real.log 2)).const_add (Real.log (11 / 4) + f)
  --> this : Tendsto (fun x => Real.log (11 / 4) + f + (3 * Real.log 3 + Real.log 2) / ↑x) atTop (𝓝 (Real.log (11 / 4) + f + 0))
  filter_upwards [eventually_ge_atTop m, eventually_ge_atTop n, this.eventually_le_const (by simpa using hy)]
    with L h1 h2 h3
  --> L : ℕ;  h1 : m ≤ L;  h2 : n ≤ L;  h3 : Real.log (11 / 4) + f + (3 * Real.log 3 + Real.log 2) / ↑L ≤ y
  have hL : 0 < L := by omega
  have h4 := count_le hL
  --> h4 : ↑(count L) ≤ 3 ^ (3 * L ^ 2) * ((11 / 4) ^ L ^ 3 * Z3 L L L)
  grw [Z3_le_of_nrm (Real.exp_nonneg f) hm hn hm0 hn0 h1 h2 (by simpa [← Real.exp_nat_mul] using h)] at h4
  --> h4 : ↑(count L) ≤ 3 ^ (3 * L ^ 2) * ((11 / 4) ^ L ^ 3 * (2 * Real.exp f ^ L) ^ (L * L))
  have := count_pos L
  --> this : 0 < ↑(count L)
  grw [← h3, seq, h4]
  --> ⊢ Real.log (3 ^ (3 * L ^ 2) * ((11 / 4) ^ L ^ 3 * (2 * Real.exp f ^ L) ^ (L * L))) / ↑L ^ 3 ≤ Real.log (11 / 4) + f + (3 * Real.log 3 + Real.log 2) / ↑L
  simp (disch := positivity) only [Real.log_mul, Real.log_pow, Real.log_exp]
  --> ⊢ (↑(3 * L ^ 2) * Real.log 3 + (↑(L ^ 3) * Real.log (11 / 4) + ↑(L * L) * (Real.log 2 + ↑L * f))) / ↑L ^ 3 ≤ …
  apply le_of_eq
  --> ⊢ (↑(3 * L ^ 2) * Real.log 3 + (↑(L ^ 3) * Real.log (11 / 4) + ↑(L * L) * (Real.log 2 + ↑L * f))) / ↑L ^ 3 = Real.log (11 / 4) + f + (3 * Real.log 3 + Real.log 2) / ↑L
  push_cast
  --> ⊢ (3 * ↑L ^ 2 * Real.log 3 + (↑L ^ 3 * Real.log (11 / 4) + ↑L * ↑L * (Real.log 2 + ↑L * f))) / ↑L ^ 3 = …
  field

end Value

variable {m n : ℕ} {f : ℝ}

/-- Any even torus gives an upper bound. -/
theorem freeE_le (hm : Even m) (hn : Even n) (hm0 : 0 < m) (hn0 : 0 < n)
    (h : nrm (T3 m n) ≤ Real.exp (m * n * f)) : freeE ≤ f :=
  sub_le_iff_le_add'.2 <| le_of_forall_gt_imp_ge_of_dense fun _ hy =>
    limsup_le_of_le (isCoboundedUnder_le_of_le _ (x := 0) fun _ => by positivity) (Value.seq_le hm hn hm0 hn0 h hy)

theorem exp_le_nrm_T3 (hm : Even m) (hn : Even n) (hm0 : 0 < m) (hn0 : 0 < n) :
    Real.exp (m * n * freeE) ≤ nrm (T3 m n) := by
  refine le_of_forall_gt_imp_ge_of_dense fun y hy => ?_
  --> y : ℝ;  hy : nrm (T3 m n) < y  ⊢ Real.exp (↑m * ↑n * freeE) ≤ y
  have e : y = Real.exp (m * n * (Real.log y / (m * n))) := by
    rw [mul_div_cancel₀ _ (by positivity), Real.exp_log ((nrm_nonneg _).trans_lt hy)]
  grw [freeE_le hm hn hm0 hn0 (hy.le.trans_eq e), ← e]

/-- Large even tori give a lower bound. -/
theorem le_freeE (L₀ : ℕ) (h : ∀ L, Even L → L₀ < L → Real.exp (L * L * f) ≤ nrm (T3 L L)) : f ≤ freeE := by
  have hb : IsBoundedUnder (· ≤ ·) atTop Value.seq :=
    ⟨_, Value.seq_le (f := nrm (T3 2 2) / 4) even_two even_two two_pos two_pos
      (le_trans (by push_cast; linarith) (Real.add_one_le_exp _)) (lt_add_one _)⟩
  refine le_sub_iff_add_le'.2 (le_limsup_of_frequently_le (frequently_atTop.2 fun a => ?_) hb)
  --> a : ℕ  ⊢ ∃ b, a ≤ b ∧ Real.log (11 / 4) + f ≤ Real.log ↑(Problem.count b) / ↑b ^ 3
  obtain ⟨L, he, hL⟩ : ∃ L, Even L ∧ a + L₀ < L := ⟨_, even_two_mul (a + L₀ + 1), by omega⟩
  have h0 : 0 < L := by omega
  refine ⟨L, by omega, ?_⟩
  --> ⊢ Real.log (11 / 4) + f ≤ Real.log ↑(Problem.count L) / ↑L ^ 3
  have h1 := Value.le_count h0
  --> h1 : (11 / 4) ^ L ^ 3 * Z3 L L L ≤ ↑(Problem.count L)
  grw [Z3, ← nrm_pow_le_trace (T3_isSymm L L) he h0, ← h L he (by omega)] at h1
  --> h1 : (11 / 4) ^ L ^ 3 * Real.exp (↑L * ↑L * f) ^ L ≤ ↑(Problem.count L)
  grw [← h1]
  --> ⊢ Real.log (11 / 4) + f ≤ Real.log ((11 / 4) ^ L ^ 3 * Real.exp (↑L * ↑L * f) ^ L) / ↑L ^ 3
  simp (disch := positivity) only [Real.log_mul, Real.log_pow, Real.log_exp]
  --> ⊢ Real.log (11 / 4) + f ≤ (↑(L ^ 3) * Real.log (11 / 4) + ↑L * (↑L * ↑L * f)) / ↑L ^ 3
  apply le_of_eq
  --> ⊢ Real.log (11 / 4) + f = (↑(L ^ 3) * Real.log (11 / 4) + ↑L * (↑L * ↑L * f)) / ↑L ^ 3
  push_cast
  --> ⊢ Real.log (11 / 4) + f = (↑L ^ 3 * Real.log (11 / 4) + ↑L * (↑L * ↑L * f)) / ↑L ^ 3
  field

end Ice
end
end

section -- Ice.Likely
namespace Ice
open MeasureTheory

/-- What `Facts` says about an assertion that names the draw. -/
def Likely (p : Chance.Draw → Prop) : Prop := (1 : ℝ) / 10 ^ 9 < Chance.law.real {d | p d}

theorem Likely.mono {p q : Chance.Draw → Prop} (h : Likely p) (hpq : ∀ d, p d → q d) : Likely q :=
  h.trans_le (measureReal_mono hpq)

theorem Likely.exists {p : Chance.Draw → Prop} (h : Likely p) : ∃ d, p d := by
  by_contra hn
  have : {d | p d} = ∅ := Set.eq_empty_of_forall_notMem fun d hd => hn ⟨d, hd⟩
  rw [Likely, this] at h
  norm_num at h

theorem Likely.const {p : Chance.Draw → Prop} {q : Prop} (h : Likely p) (hpq : ∀ d, p d → q) : q :=
  h.exists.elim hpq

/-- The language's `psd`. -/
def NumPsd … (left out)

end Ice
end

section -- Ice.Level3
/-! Level 3: bounds on `value` from bounds on the 2D networks `sand A k` (owner: helper1). -/
noncomputable section
namespace Ice
open Matrix Finset

variable {m n : ℕ} {δ κ : Type*} [Fintype δ] [DecidableEq δ] [Fintype κ] [DecidableEq κ] {A : Fin 2 → Ten δ δ δ}

def natA (D : ℕ) (A : ℕ → ℕ → ℕ → ℕ → ℕ → ℝ) (p : Fin 2) (l u r d : Fin D) : ℝ := A p l u r d

/-- The gap of `T` that a PEPS sees in the trivial sector. -/
def Gap3 (m n : ℕ) (mu th : ℝ) : Prop :=
  mu ≤ nrm (T3 m n) → ∀ (D : ℕ) (A : Fin 2 → Ten (Fin D) (Fin D) (Fin D)),
    Temple (fun k => peps A m n ⬝ᵥ ((PiS3 m n * T3 m n ^ k) *ᵥ peps A m n)) (nrm (T3 m n)) th

theorem Z2_rebase {U : δ → κ → ℝ} (hU : ∀ i j, U i ⬝ᵥ U j = if i = j then 1 else 0) (a : Ten δ δ δ)
    (hm : 0 < m) (hn : 0 < n) : Z2 (rebase U a) m n = Z2 a m n := by
  rw [Z2_eq_net _ hm hn, Z2_eq_net _ hm hn, net_rebase hU]

/-- THE LOWER BOUND. -/
theorem lower_of_sand {L1 L2 : ℕ} {u0 l1 b : ℝ} (h0 : Up2 (sand A 0) L1 L2 u0) (h1 : Low2 (sand A 1) l1)
    (hb : b ≤ Real.log (11 / 4) + (l1 - u0)) : Lower b := by
  refine hb.trans <| le_sub_iff_add_le'.1 <| le_freeE (L1 + L2) fun L he hL => ?_
  --> L : ℕ;  he : Even L;  hL : L1 + L2 < L  ⊢ Real.exp (↑L * ↑L * (l1 - u0)) ≤ nrm (T3 L L)
  have p : 0 < L := by omega
  have h := le_of_abs_le (abs_mom_le (T3 L L) (peps A L L) 1)
  --> h : mom (T3 L L) (peps A L L) 1 ≤ nrm (T3 L L) ^ 1 * mom (T3 L L) (peps A L L) 0
  have := nrm_nonneg (T3 L L)
  --> this : 0 ≤ nrm (T3 L L)
  rw [mom_T3_peps A p p, mom_T3_peps A p p, pow_one] at h
  --> h : Z2 (sand A 1) L L ≤ nrm (T3 L L) * Z2 (sand A 0) L L
  grw [h0 L L (by omega) (by omega), ← h1 L L he he p p] at h
  --> h : Real.exp (↑L * ↑L * l1) ≤ nrm (T3 L L) * Real.exp (↑L * ↑L * u0)
  rwa [mul_sub, Real.exp_sub, div_le_iff₀ (Real.exp_pos _)]

theorem permP_peps (par : δ → ℕ)
    (h : ∀ p l u r d, (par l + par r + (par u + par d)) % 2 = p.1 ∨ A p l u r d = 0) (m n : ℕ) :
    onsite (rep3 permP) *ᵥ peps A m n = peps A m n := by
  ext p
  --> p : Tor m n → Fin 2  ⊢ (onsite (rep3 permP) *ᵥ peps A m n) p = peps A m n p
  rw [onsite_mulVec_peps, rep3_permP]
  --> ⊢ peps (fun p l u r d => ∑ q, diagonal (fun i => (-1) ^ ↑i) p q * A q l u r d) m n p = peps A m n p
  refine .trans ?_ (net_sign (s := fun i => (-1) ^ par i) (by simp [← mul_pow]) _)
  --> ⊢ … = net fun x l u r d => (-1) ^ par l * (-1) ^ par r * ((-1) ^ par u * (-1) ^ par d) * A (p x) l u r d
  refine net_equiv (.refl _) fun x l u r d => ?_
  --> x : Tor m n;  l u r d : δ
  --> ⊢ … (p x) l u r d = (-1) ^ par ((Equiv.refl δ) l) * (-1) ^ par ((Equiv.refl δ) r) * ((-1) ^ par ((Equiv.refl δ) u) * (-1) ^ par ((Equiv.refl δ) d)) * A (p x) ((Equiv.refl δ) l) ((Equiv.refl δ) u) ((Equiv.refl δ) r) ((Equiv.refl δ) d)
  simp only [diagonal_apply, ite_mul, zero_mul, sum_ite_eq, mem_univ, if_true, Equiv.refl_apply, ← pow_add]
  --> ⊢ (-1) ^ ↑(p x) * A (p x) l u r d = (-1) ^ (par l + par r + (par u + par d)) * A (p x) l u r d
  rcases h (p x) l u r d with h | h
  --> h : (par l + par r + (par u + par d)) % 2 = ↑(p x)
  · rw [← h, ← neg_one_pow_eq_pow_mod_two]
  --> h : A (p x) l u r d = 0
  · simp [h]

theorem PiS3_mom (hm : 0 < m) (hn : 0 < n) {v : (Tor m n → Fin 2) → ℝ} (hv : onsite (rep3 permP) *ᵥ v = v) (k : ℕ) :
    3 * v ⬝ᵥ ((PiS3 m n * T3 m n ^ k) *ᵥ v) =
      mom (T3 m n) v k + 2 * v ⬝ᵥ (onsite (rep3 permG) *ᵥ T3 m n ^ k *ᵥ v) := by
  have h1 (h : S3) (w) : v ⬝ᵥ (onsite (rep3 (permP * h)) *ᵥ w) = v ⬝ᵥ (onsite (rep3 h) *ᵥ w) := by
    rw [← rep3_mul, ← onsite_mul, ← mulVec_mulVec, dotProduct_mulVec, ← mulVec_transpose, onsite_transpose,
      rep3_transpose, show permP⁻¹ = permP by decide, hv]
  have h2 (h : S3) : onsite (rep3 (h * permP)) *ᵥ T3 m n ^ k *ᵥ v = onsite (rep3 h) *ᵥ T3 m n ^ k *ᵥ v := by
    rw [← rep3_mul, ← onsite_mul, ← mulVec_mulVec, mulVec_mulVec v, ((commute_onsite_T3 _ hm hn).pow_right k).eq,
      ← mulVec_mulVec, hv]
  have h3 := h2 1
  --> h3 : onsite (rep3 (1 * permP)) *ᵥ T3 m n ^ k *ᵥ v = onsite (rep3 1) *ᵥ T3 m n ^ k *ᵥ v
  rw [one_mul] at h3
  --> h3 : onsite (rep3 permP) *ᵥ T3 m n ^ k *ᵥ v = onsite (rep3 1) *ᵥ T3 m n ^ k *ᵥ v
  rw [← mulVec_mulVec, PiS3, smul_mulVec, sum_mulVec, dotProduct_smul, dotProduct_sum, sum_S3]
  --> ⊢ 3 * (1 / 6) • (v ⬝ᵥ onsite (rep3 1) *ᵥ T3 m n ^ k *ᵥ v + v ⬝ᵥ onsite (rep3 permP) *ᵥ T3 m n ^ k *ᵥ v + … + v ⬝ᵥ onsite (rep3 (permG * permP)) *ᵥ T3 m n ^ k *ᵥ v + v ⬝ᵥ onsite (rep3 (permP * permG)) *ᵥ T3 m n ^ k *ᵥ v + v ⬝ᵥ onsite (rep3 (permP * permG * permP)) *ᵥ T3 m n ^ k *ᵥ v) = mom (T3 m n) v k + 2 * v ⬝ᵥ onsite (rep3 permG) *ᵥ T3 m n ^ k *ᵥ v
  simp only [h1, h2, h3, rep3_one, onsite_one, one_mulVec, mom, smul_eq_mul]
  --> ⊢ 3 * (1 / 6 * (v ⬝ᵥ T3 m n ^ k *ᵥ v + v ⬝ᵥ T3 m n ^ k *ᵥ v + … + … + v ⬝ᵥ onsite (rep3 permG) *ᵥ T3 m n ^ k *ᵥ v + v ⬝ᵥ onsite (rep3 permG) *ᵥ T3 m n ^ k *ᵥ v)) = v ⬝ᵥ T3 m n ^ k *ᵥ v + 2 * v ⬝ᵥ onsite (rep3 permG) *ᵥ T3 m n ^ k *ᵥ v
  ring

theorem twisted_mom_le (hA : ∀ p, D4 (A p)) (G : Mat2) (k : ℕ) (hm : 2 ≤ m) (hn : 4 ≤ n) (h8 : m * n % 8 = 0) :
    |peps A m n ⬝ᵥ (onsite G *ᵥ T3 m n ^ k *ᵥ peps A m n)| ≤
      |peps A 2 4 ⬝ᵥ (onsite G *ᵥ T3 2 4 ^ k *ᵥ peps A 2 4)| ^ (m * n / 8) := by
  simp only [mulVec_mulVec, T3_pow, onsite_mul_pepo]
  --> ⊢ |peps A m n ⬝ᵥ pepo (fun l u r d => G * layers t6 k l u r d) m n *ᵥ peps A m n| ≤ |peps A 2 4 ⬝ᵥ pepo (fun l u r d => G * layers t6 k l u r d) 2 4 *ᵥ peps A 2 4| ^ (m * n / 8)
  simp only [pepo_mulVec, peps_dot]
  --> ⊢ |net fun x => pepsDot A (pepsAct … A)| ≤ |net fun x => pepsDot A (pepsAct … A)| ^ (m * n / 8)
  rw [← Z2_eq_net _ (by omega) (by omega), ← Z2_eq_net _ (by omega) (by omega)]
  --> ⊢ |Z2 (pepsDot A …) m n| ≤ |Z2 (pepsDot A …) 2 4| ^ (m * n / 8)
  have h := D4_pepsDot hA (D4_pepsAct (W := fun l u r d => G * layers t6 k l u r d)
    (fun p q => D4_layers (fun M => (G * M) p q) k) hA)
  --> h : D4 (pepsDot A (pepsAct (fun l u r d => G * layers t6 k l u r d) A))
  generalize pepsDot A _ = a at h ⊢
  --> a : δ × (Fin k → Fin 2) × δ → δ × (Fin k → Fin 2) × δ → δ × (Fin k → Fin 2) × δ → δ × (Fin k → Fin 2) × δ → ℝ
  --> h : D4 a  ⊢ |Z2 a m n| ≤ |Z2 a 2 4| ^ (m * n / 8)
  have e := Real.rpow_inv_natCast_pow (abs_nonneg (Z2 a 2 4)) (by norm_num : 8 ≠ 0)
  --> e : (|Z2 a 2 4| ^ (↑8)⁻¹) ^ 8 = |Z2 a 2 4|
  rw [← e, ← pow_mul, Nat.mul_div_cancel' (by omega)]
  --> ⊢ |Z2 a m n| ≤ (|Z2 a 2 4| ^ (↑8)⁻¹) ^ (m * n)
  exact abs_Z2_le_of_le h.mirror (by positivity) even_two (by decide) two_pos four_pos hm hn
    ((le_abs_self _).trans e.ge)

theorem net_eq_trace (hm : 0 < m) (hn : 0 < n) (a : Tor m n → Ten δ δ δ) :
    net a = trace (oprod fun y => of fun u d : Fin m → δ => trace (oprod fun x => hmat (a (x, y)) (u x) (d x))) := by
  let e := (torSwap m n δ).trans (.curry _ _ _)
  simp only [trace_oprod_eq_sum hm, trace_oprod_eq_sum hn, of_apply, Fintype.prod_sum]
  --> ⊢ net a = ∑ x, ∑ x_1, ∏ i, ∏ i_1, hmat (a (i_1, i)) (x i i_1) (x ((finRotate n) i) i_1) (x_1 i i_1) (x_1 i ((finRotate m) i_1))
  exact sum_comm.trans <| Fintype.sum_equiv e _ _ fun _ => Fintype.sum_equiv e _ _ fun _ =>
    Fintype.prod_prod_type_right _

def Net24.enc : Fin 256 ≃ (Tor 2 4 → Fin 2) :=
  (finFunctionFinEquiv (m := 2) (n := 4 * 2)).symm.trans ((finProdFinEquiv.symm.trans (.prodComm _ _)).arrowCongr (.refl _))

theorem Net24.enc_apply (p : Fin 256) (x : Fin 2) (y : Fin 4) : (enc p (x, y)).1 = p.1 / 2 ^ (x.1 + 2 * y.1) % 2 := rfl

theorem Net24.val_spec (P : Net24) {D : ℕ} (hD : P.D = D) (p q : Fin 256) :
    P.val p q = net fun x (l u r d : Fin D) => P.W (enc p x) (enc q x) l u r d := by
  subst hD
  let e : Fin (P.D ^ 2) ≃ (Fin 2 → Fin P.D) := finFunctionFinEquiv.symm
  let R (p q : ℕ) := of fun u d : Fin (P.D ^ 2) => P.row p q u d
  rw [net_eq_trace two_pos four_pos, ← trace_submatrix_equiv e, ← oprod_submatrix]
  --> ⊢ P.val ↑p ↑q = (oprod fun i => (of fun u d => (oprod fun x => hmat (fun l u r d => P.W ↑(enc p (x, i)) ↑(enc q (x, i)) ↑l ↑u ↑r ↑d) (u x) (d x)).trace).submatrix ⇑e ⇑e).trace
  trans trace (oprod fun y : Fin 4 => R (p / 4 ^ y.1 % 4) (q / 4 ^ y.1 % 4))
  --> ⊢ P.val ↑p ↑q = (oprod fun y => R (↑p / 4 ^ ↑y % 4) (↑q / 4 ^ ↑y % 4)).trace
  · have h (p : ℕ) : p % 16 / 4 = p / 4 % 4 ∧ p / 16 / 4 = p / 64 := by omega
    simp only [oprod_succ, oprod_zero, mul_one]
    --> ⊢ P.val ↑p ↑q = (R (↑p / 4 ^ ↑0 % 4) (↑q / 4 ^ ↑0 % 4) * (R (↑p / 4 ^ ↑(Fin.succ 0) % 4) (↑q / 4 ^ ↑(Fin.succ 0) % 4) * (R (↑p / 4 ^ ↑(Fin.succ 0).succ % 4) (↑q / 4 ^ ↑(Fin.succ 0).succ % 4) * R (↑p / 4 ^ ↑(Fin.succ 0).succ.succ % 4) (↑q / 4 ^ ↑(Fin.succ 0).succ.succ % 4)))).trace
    rw [← mul_assoc]
    --> ⊢ P.val ↑p ↑q = (… * … * …).trace
    simp [P.val_eq, P.two_eq, sum_range, trace, mul_apply, R, h]
  --> ⊢ (oprod fun y => R (↑p / 4 ^ ↑y % 4) (↑q / 4 ^ ↑y % 4)).trace = …
  · congr 2
    --> ⊢ (fun y => …) = …
    ext y u d
    --> y : Fin 4;  u d : Fin (P.D ^ 2)
    --> ⊢ R (↑p / 4 ^ ↑y % 4) (↑q / 4 ^ ↑y % 4) u d = (of fun u d => (oprod fun x => hmat (fun l u r d => P.W ↑(enc p (x, y)) ↑(enc q (x, y)) ↑l ↑u ↑r ↑d) (u x) (d x)).trace).submatrix (⇑e) (⇑e) u d
    have h (p : ℕ) : p / 4 ^ y.1 % 4 / 2 = p / (2 * 4 ^ y.1) % 2 := by
      rw [mul_comm, ← Nat.div_div_eq_div_mul]; /-> ⊢ p / 4 ^ ↑y % 4 / 2 = p / 4 ^ ↑y / 2 % 2 -/ omega
    simp [R, P.row_eq, P.site_eq, sum_range, oprod_succ, trace, mul_apply, hmat, enc_apply, e, pow_add, pow_mul, h]

theorem Tee24.val_spec (P : Tee24) (p q : Fin 256) : P.net.val p q = T3 2 4 (Net24.enc p) (Net24.enc q) := by
  simp only [P.net.val_spec P.net_D_eq, P.net_W_eq, P.t_eq]; /-> ⊢ (net fun x l u r d => if ↑l + ↑u + ↑r + ↑d + ↑(Net24.enc p x) + ↑(Net24.enc q x) = 0 then 1 else if ↑l + ↑u + ↑r + ↑d + ↑(Net24.enc p x) + ↑(Net24.enc q x) = 2 then 1 / 11 else if ↑l + ↑u + ↑r + ↑d + ↑(Net24.enc p x) + ↑(Net24.enc q x) = 4 then 3 / 11 else if ↑l + ↑u + ↑r + ↑d + ↑(Net24.enc p x) + ↑(Net24.enc q x) = 6 then 9 / 11 else 0) = T3 2 4 (Net24.enc p) (Net24.enc q) -/ rfl

theorem Up3.d4 (P : Up3) (p : Fin 2) : D4 (natA P.D P.A p) :=
  ⟨fun l u r d => (P.symm p p.2 l l.2 u u.2 r r.2 d d.2).1, fun l u r d => (P.symm p p.2 l l.2 u u.2 r r.2 d d.2).2.1⟩

theorem Up3.twisted_spec (P : Up3) (k : ℕ) : P.twisted k =
    |peps (natA P.D P.A) 2 4 ⬝ᵥ (onsite (rep3 permG) *ᵥ T3 2 4 ^ k *ᵥ peps (natA P.D P.A) 2 4)| := by
  have h0 (p : Fin 256) : P.psi.val p 0 = peps (natA P.D P.A) 2 4 (Net24.enc p) :=
    (P.psi.val_spec P.psi_D_eq p 0).trans (by rw [P.psi_W_eq]; /-> p : Fin 256  ⊢ (net fun x l u r d => (fun p q l u r d => P.A p l u r d) ↑(Net24.enc p x) ↑(Net24.enc 0 x) ↑l ↑u ↑r ↑d) = peps (natA P.D P.A) 2 4 (Net24.enc p) -/ rfl)
  have hg (p q : Fin 256) : P.g.val p q = onsite (rep3 permG) (Net24.enc p) (Net24.enc q) := by
    rw [P.g.val_spec P.g_D_eq, net_unique, P.g_W_eq, rep3_permG]
    --> ⊢ ∏ x, (fun p q l u r d => if p = q then -1 / 2 else (↑p - ↑q) * √3 / 2) ↑(Net24.enc p x) ↑(Net24.enc q x) ↑default ↑default ↑default ↑default = onsite !![-1 / 2, -√3 / 2; √3 / 2, -1 / 2] (Net24.enc p) (Net24.enc q)
    simp only [onsite, siteKron, of_apply]
    --> ⊢ (∏ x, if ↑(Net24.enc p x) = ↑(Net24.enc q x) then -1 / 2 else (↑↑(Net24.enc p x) - ↑↑(Net24.enc q x)) * √3 / 2) = ∏ x, ![![-1 / 2, -√3 / 2], ![√3 / 2, -1 / 2]] (Net24.enc p x) (Net24.enc q x)
    refine prod_congr rfl fun x _ => ?_
    --> x : Tor 2 4;  x✝ : x ∈ univ  ⊢ (if ↑(Net24.enc p x) = ↑(Net24.enc q x) then -1 / 2 else …) = …
    generalize Net24.enc p x = i, Net24.enc q x = j
    --> i j : Fin 2
    --> ⊢ (if ↑i = ↑j then -1 / 2 else (↑↑i - ↑↑j) * √3 / 2) = ![![-1 / 2, -√3 / 2], ![√3 / 2, -1 / 2]] i j
    fin_cases i <;> fin_cases j <;> simp
  generalize peps (natA P.D P.A) 2 4 = v at h0 ⊢
  --> v : (Tor 2 4 → Fin 2) → ℝ;  h0 : ∀ (p : Fin 256), P.psi.val (↑p) 0 = v (Net24.enc p)
  --> ⊢ P.twisted k = |v ⬝ᵥ onsite (rep3 permG) *ᵥ T3 2 4 ^ k *ᵥ v|
  have hv (p : Fin 256) : P.vec k p = (T3 2 4 ^ k *ᵥ v) (Net24.enc p) := by
    induction k generalizing p with
    --> ⊢ P.vec 0 ↑p = (T3 2 4 ^ 0 *ᵥ v) (Net24.enc p)
    | zero => rw [P.vec_eq, if_pos rfl, h0, pow_zero, one_mulVec]
    | succ k ih =>
      --> ih : ∀ (p : Fin 256), P.vec k ↑p = (T3 2 4 ^ k *ᵥ v) (Net24.enc p)
      --> ⊢ P.vec (k + 1) ↑p = (T3 2 4 ^ (k + 1) *ᵥ v) (Net24.enc p)
      rw [P.vec_eq, if_neg (by omega), pow_succ', ← mulVec_mulVec, sum_range, mulVec, dotProduct]
      --> ⊢ ∑ i, P.T.net.val ↑p ↑i * P.vec (k + 1 - 1) ↑i = ∑ i, T3 2 4 (Net24.enc p) i * (T3 2 4 ^ k *ᵥ v) i
      exact Fintype.sum_equiv Net24.enc _ _ fun q => by rw [P.T.val_spec, ← ih]; /-> q : Fin 256  ⊢ T3 2 4 (Net24.enc p) (Net24.enc q) * P.vec (k + 1 - 1) ↑q = T3 2 4 (Net24.enc p) (Net24.enc q) * P.vec k ↑q -/ rfl
  simp only [P.twisted_eq, sum_range, h0, hg, hv]
  --> ⊢ |∑ x, v (Net24.enc x) * ∑ x_1, onsite (rep3 permG) (Net24.enc x) (Net24.enc x_1) * (T3 2 4 ^ k *ᵥ v) (Net24.enc x_1)| = …
  simp only [mulVec, dotProduct, ← Net24.enc.sum_comp]

/-- THE UPPER BOUND. -/
theorem Up3.upper (P : Up3) (h0 : Up2 (sand (natA P.D P.A) 0) P.L1 P.L2 P.u0)
    (h1 : Low2 (sand (natA P.D P.A) 1) P.l1) (h2 : Up2 (sand (natA P.D P.A) 2) P.L1 P.L2 P.u2)
    (hG : Gap3 P.L1 P.L2 P.mu P.th) : Upper P.bound := by
  obtain ⟨s1, s2, e1, e2, s8⟩ := P.sizes
  --> s1 : 2 ≤ P.L1;  s2 : 4 ≤ P.L2;  e1 : P.L1 % 2 = 0;  e2 : P.L2 % 2 = 0;  s8 : P.L1 * P.L2 % 8 = 0
  obtain ⟨mu0, hmu, th0, hth, ht⟩ := P.temple
  --> mu0 : 0 ≤ P.mu;  hmu : P.mu * P.m0 < P.m1;  th0 : 0 ≤ P.th;  hth : P.th ≤ P.top
  --> ht : P.m2 + P.top * P.th * P.m0 < (P.top + P.th) * P.m1
  rw [← Nat.even_iff] at e1 e2
  --> e1 : Even P.L1;  e2 : Even P.L2
  have p1 : 0 < P.L1 := by omega
  have p2 : 0 < P.L2 := by omega
  have hQ := sector_PiS3 p1 p2
  --> hQ : Sector (PiS3 P.L1 P.L2) (T3 P.L1 P.L2)
  let v := peps (natA P.D P.A) P.L1 P.L2
  let M (k : ℕ) := v ⬝ᵥ ((PiS3 P.L1 P.L2 * T3 P.L1 P.L2 ^ k) *ᵥ v)
  have hM (k : ℕ) : |3 * M k - Z2 (sand (natA P.D P.A) k) P.L1 P.L2| ≤ 2 * P.twisted k ^ (P.L1 * P.L2 / 8) := by
    rw [PiS3_mom p1 p2 (permP_peps (A := natA P.D P.A) (P.par ·)
      (fun p l u r d => (P.symm p p.2 l l.2 u u.2 r r.2 d d.2).2.2) _ _), mom_T3_peps _ p1 p2, add_sub_cancel_left,
      abs_mul, abs_two, P.twisted_spec]
    --> ⊢ 2 * |peps (natA P.D P.A) P.L1 P.L2 ⬝ᵥ onsite (rep3 permG) *ᵥ T3 P.L1 P.L2 ^ k *ᵥ peps (natA P.D P.A) P.L1 P.L2| ≤ 2 * |peps (natA P.D P.A) 2 4 ⬝ᵥ onsite (rep3 permG) *ᵥ T3 2 4 ^ k *ᵥ peps (natA P.D P.A) 2 4| ^ (P.L1 * P.L2 / 8)
    grw [twisted_mom_le P.d4 _ k s1 s2 s8]
  simp only [abs_le] at hM
  --> hM : ∀ (k : ℕ), -(2 * P.twisted k ^ (P.L1 * P.L2 / 8)) ≤ … ∧ 3 * M k - Z2 (sand (natA P.D P.A) k) P.L1 P.L2 ≤ 2 * P.twisted k ^ (P.L1 * P.L2 / 8)
  have m0 : 3 * M 0 ≤ P.m0 := by rw [P.m0_eq, P.N_eq]; /-> ⊢ 3 * M 0 ≤ Real.exp (↑P.L1 * ↑P.L2 * P.u0) + 2 * P.twisted 0 ^ (P.L1 * P.L2 / 8) -/ linarith [(hM 0).2, h0 _ _ le_rfl le_rfl]
  have m1 : P.m1 ≤ 3 * M 1 := by rw [P.m1_eq, P.N_eq]; /-> ⊢ Real.exp (↑P.L1 * ↑P.L2 * P.l1) - 2 * P.twisted 1 ^ (P.L1 * P.L2 / 8) ≤ 3 * M 1 -/ linarith [(hM 1).1, h1 _ _ e1 e2 p1 p2]
  have m2 : 3 * M 2 ≤ P.m2 := by rw [P.m2_eq, P.N_eq]; /-> ⊢ 3 * M 2 ≤ Real.exp (↑P.L1 * ↑P.L2 * P.u2) + 2 * P.twisted 2 ^ (P.L1 * P.L2 / 8) -/ linarith [(hM 2).2, h2 _ _ le_rfl le_rfl]
  have ray := le_of_abs_le (abs_mom_le (PiS3 P.L1 P.L2 * T3 P.L1 P.L2) (PiS3 P.L1 P.L2 *ᵥ v) 1)
  --> ray : mom (PiS3 P.L1 P.L2 * T3 P.L1 P.L2) (PiS3 P.L1 P.L2 *ᵥ v) 1 ≤ nrm (PiS3 P.L1 P.L2 * T3 P.L1 P.L2) ^ 1 * mom (PiS3 P.L1 P.L2 * T3 P.L1 P.L2) (PiS3 P.L1 P.L2 *ᵥ v) 0
  have pos := mom_zero (PiS3 P.L1 P.L2 * T3 P.L1 P.L2) _ ▸ dot_self_nonneg (PiS3 P.L1 P.L2 *ᵥ v)
  --> pos : 0 ≤ mom (PiS3 P.L1 P.L2 * T3 P.L1 P.L2) (PiS3 P.L1 P.L2 *ᵥ v) 0
  rw [show mom _ (PiS3 P.L1 P.L2 *ᵥ v) = M from hQ.mom_eq v] at ray pos
  --> ray : M 1 ≤ nrm (PiS3 P.L1 P.L2 * T3 P.L1 P.L2) ^ 1 * M 0;  pos : 0 ≤ M 0
  rw [nrm_PiS3_T3 p1 p2 e2, pow_one] at ray
  --> ray : M 1 ≤ nrm (T3 P.L1 P.L2) * M 0
  have hT : Temple M _ _ := hG (lt_of_mul_lt_mul_right (by nlinarith) pos).le _ _
  --> hT : Temple M (nrm (T3 P.L1 P.L2)) P.th
  have top0 := th0.trans hth
  --> top0 : 0 ≤ P.top
  grw [← m0, ← m2, m1] at ht
  --> ht : 3 * M 2 + P.top * P.th * (3 * M 0) < (P.top + P.th) * (3 * M 1)
  exact (sub_le_sub_iff_right _).1 (freeE_le e1 e2 p1 p2 ((hT.mem_Ioo hth (by linarith)).2.le.trans (by rw [P.top_eq, P.N_eq])))

end Ice
end
end

section -- Ice.Deflate
/-! A certificate whose corner `C` isn't diagonal, and a bound on its residual from `|Δ²| ≤ |Δ|²` (owner: helper5). -/
noncomputable section
namespace Ice.Gauge
open Matrix Finset

variable {ι κ σ Q : Type*} [Fintype ι] [DecidableEq ι] [Fintype κ] [DecidableEq κ] [Fintype σ] [DecidableEq σ] [Fintype Q]

def ip (X Y : Matrix κ ι ℝ) : ℝ := ∑ x, ∑ y, X x y * Y x y

theorem ip_eq (X Y : Matrix κ ι ℝ) : ip X Y = trace (Xᵀ * Y) := sum_comm

theorem ip_self (X : Matrix κ ι ℝ) : ip X X = frob2 X := by simp only [ip, frob2, sq]

theorem ip_dist (X Y : Matrix κ ι ℝ) (t : ℝ) : frob2 X - 2 * t * ip X Y + t ^ 2 * frob2 Y = frob2 (X - t • Y) := by
  simp only [ip, frob2, mul_sum, ← sum_sub_distrib, ← sum_add_distrib, Matrix.sub_apply, Matrix.smul_apply, smul_eq_mul]
  --> ⊢ ∑ x, ∑ x_1, (X x x_1 ^ 2 - 2 * t * (X x x_1 * Y x x_1) + t ^ 2 * Y x x_1 ^ 2) = ∑ i, ∑ j, (X i j - t * Y i j) ^ 2
  congr! 2; /-> x✝¹ : κ;  a✝¹ : x✝¹ ∈ univ;  x✝ : ι;  a✝ : x✝ ∈ univ  ⊢ X x✝¹ x✝ ^ 2 - 2 * t * (X x✝¹ x✝ * Y x✝¹ x✝) + t ^ 2 * Y x✝¹ x✝ ^ 2 = (X x✝¹ x✝ - t * Y x✝¹ x✝) ^ 2 -/ ring

theorem deflate {H : Matrix κ κ ℝ} {V : Matrix κ ι ℝ} {C E G : Matrix ι ι ℝ} (hH : Hᵀ = H) (hC : Cᵀ = C) (hE : Eᵀ = E)
    (hG : Vᵀ * V = G) (m k : ℝ) : fro (H * H - (m * k ^ 2) • (V * Vᵀ)) ≤
      frob2 H - (m * k) ^ 2 * frob2 C + frob2 (E * G - (m * k) • C) + 4 * √(ip (E * G) E) * √(frob2 (H * V - (m * k) • (V * C))) +
        ip (E * G) E * √(frob2 (G - m • (C * C))) + |m| * ip G 1 * frob2 (E * C - k • 1) := by
  have e1 : ip (E * G) E = fro (V * E) ^ 2 := by simp [fro_sq, ← ip_self, ip_eq, ← hG, hE, Matrix.mul_assoc, trace_mul_comm E]
  have e2 : ip G 1 = frob2 V := by simp [← ip_self, ip_eq, ← hG]
  have le (X Y : Matrix κ ι ℝ) : trace (Xᵀ * Y) ≤ fro X * fro Y := le_of_sq_le_sq
    (by grw [trace_mul_sq_le, frob2_transpose, mul_pow, fro_sq, fro_sq]) (mul_nonneg (fro_nonneg _) (fro_nonneg _))
  set R := H * V - (m * k) • (V * C)
  --> ⊢ … ≤ … + 4 * √(ip (E * G) E) * √(frob2 R) + … + …
  set Z := E * G - (m * k) • C
  --> ⊢ … ≤ frob2 H - (m * k) ^ 2 * frob2 C + frob2 Z + 4 * √(ip (E * G) E) * √(frob2 R) + … + …
  set J := E * C - k • 1
  --> ⊢ … ≤ … + |m| * ip G 1 * frob2 J
  set Δ := H - V * E * Vᵀ
  have e3 : frob2 Δ = frob2 H - (m * k) ^ 2 * frob2 C + trace (Z * Z) + 2 * trace ((V * E)ᵀ * -R) := by
    have c (X : Matrix κ ι ℝ) := trace_mul_comm X Vᵀ
    --> c : ∀ (X : Matrix κ ι ℝ), (X * Vᵀ).trace = (Vᵀ * X).trace
    have c' (X) := trace_mul_comm X E
    --> c' : ∀ (X : Matrix ι ι ℝ), (X * E).trace = (E * X).trace
    simp [← ip_self, ip_eq, Δ, Z, R, ← hG, hH, hC, hE, Matrix.mul_sub, Matrix.sub_mul, ← Matrix.mul_assoc, c, c', trace_mul_comm (V * E * Vᵀ) H,
      trace_mul_comm (E * Vᵀ * V) C]; /-> ⊢ (H * H).trace - (E * Vᵀ * H * V).trace - ((E * Vᵀ * H * V).trace - (E * Vᵀ * V * E * Vᵀ * V).trace) = (H * H).trace - (m * k) ^ 2 * (C * C).trace + ((E * Vᵀ * V * E * Vᵀ * V).trace - m * k * (C * E * Vᵀ * V).trace - m * k * ((C * E * Vᵀ * V).trace - m * k * (C * C).trace)) + 2 * (m * k * (C * E * Vᵀ * V).trace - (E * Vᵀ * H * V).trace) -/ ring
  have e4 : H * H - (m * k ^ 2) • (V * Vᵀ) =
      Δ * Δ + R * (V * E)ᵀ + V * E * Rᵀ - V * E * (G - m • (C * C)) * (V * E)ᵀ - m • (V * J * Jᵀ * Vᵀ) := by
    simp [Δ, J, R, ← hG, hH, hC, hE, Matrix.mul_sub, Matrix.sub_mul, Matrix.mul_assoc]; /-> ⊢ H * H - (m * k ^ 2) • (V * Vᵀ) = H * H - V * (E * (Vᵀ * H)) - (H * (V * (E * Vᵀ)) - V * (E * (Vᵀ * (V * (E * Vᵀ))))) + (H * (V * (E * Vᵀ)) - (m * k) • (V * (C * (E * Vᵀ)))) + (V * (E * (Vᵀ * H)) - (m * k) • (V * (E * (C * Vᵀ)))) - (V * (E * (Vᵀ * (V * (E * Vᵀ)))) - m • (V * (E * (C * (C * (E * Vᵀ)))))) - m • (V * (E * (C * (C * (E * Vᵀ)))) - k • (V * (C * (E * Vᵀ))) - k • (V * (E * (C * Vᵀ)) - k • (V * Vᵀ))) -/ module
  have l1 := le (V * E) (-R)
  --> l1 : ((V * E)ᵀ * -R).trace ≤ fro (V * E) * fro (-R)
  have l2 := le_of_sq_le_sq ((trace_mul_sq_le Z Z).trans (sq _).ge) (frob2_nonneg _)
  --> l2 : (Z * Z).trace ≤ frob2 Z
  generalize V * E = X at e1 e3 e4 l1
  --> X : Matrix κ ι ℝ;  e1 : ip (E * G) E = fro X ^ 2
  --> e3 : frob2 Δ = frob2 H - (m * k) ^ 2 * frob2 C + (Z * Z).trace + 2 * (Xᵀ * -R).trace
  --> e4 : H * H - (m * k ^ 2) • (V * Vᵀ) = Δ * Δ + R * Xᵀ + X * Rᵀ - X * (G - m • (C * C)) * Xᵀ - m • (V * J * Jᵀ * Vᵀ)
  --> l1 : (Xᵀ * -R).trace ≤ fro X * fro (-R)
  have := fro_nonneg X; have := fro_nonneg V; have := fro_nonneg J
  --> this✝¹ : 0 ≤ fro X;  this✝ : 0 ≤ fro V;  this : 0 ≤ fro J
  grw [e4, e1, e2, fro_sub_le, fro_sub_le, fro_add_le, fro_add_le, fro_smul, fro_mul_le Δ, fro_mul_le R, fro_mul_le X, fro_mul_le _ Xᵀ, fro_mul_le _ Vᵀ]
  --> ⊢ fro Δ * fro Δ + fro R * fro Xᵀ + fro X * fro Rᵀ + fro (X * (G - m • (C * C))) * fro Xᵀ + |m| * (fro (V * J * Jᵀ) * fro Vᵀ) ≤ … + 4 * √(fro X ^ 2) * √(frob2 R) + fro X ^ 2 * √(frob2 (G - m • (C * C))) + |m| * frob2 V * frob2 J
  simp only [fro_transpose, ← fro_eq_sqrt, Real.sqrt_sq (fro_nonneg X)]
  --> ⊢ fro Δ * fro Δ + fro R * fro X + fro X * fro R + fro (X * (G - m • (C * C))) * fro X + |m| * (fro (V * J * Jᵀ) * fro V) ≤ … + 4 * fro X * fro R + fro X ^ 2 * fro (G - m • (C * C)) + |m| * frob2 V * frob2 J
  grw [fro_mul_le X, fro_mul_le _ Jᵀ, fro_transpose, fro_mul_le V]
  --> ⊢ … + fro X * fro (G - m • (C * C)) * fro X + |m| * (fro V * fro J * fro J * fro V) ≤ …
  simp only [← fro_sq, fro_neg] at e3 l1 l2 ⊢
  --> e3 : fro Δ ^ 2 = fro H ^ 2 - (m * k) ^ 2 * fro C ^ 2 + (Z * Z).trace + 2 * (Xᵀ * -R).trace
  --> l1 : (Xᵀ * -R).trace ≤ fro X * fro R;  l2 : (Z * Z).trace ≤ fro Z ^ 2
  --> ⊢ … ≤ fro H ^ 2 - (m * k) ^ 2 * fro C ^ 2 + fro Z ^ 2 + 4 * fro X * fro R + fro X ^ 2 * fro (G - m • (C * C)) + |m| * fro V ^ 2 * fro J ^ 2
  linear_combination e3 + 2 * l1 + l2

variable (w : Q → ℝ) (U : Q → σ → ℝ) (B : σ → Matrix ι ι ℝ) (C : Matrix ι ι ℝ)

def atSpin (q : Q) := ∑ s, U q s • B s

def cornerN (q : Q) := w q • (atSpin U B q * (C * atSpin U B q))

def cornerF (s : σ) := ∑ q, U q s • (cornerN w U B C q * (C * atSpin U B q))

def cornerG := ∑ s, (C * B s)ᵀ * (C * B s)

variable {B C} (hB : ∀ s, (B s)ᵀ = B s)
include hB

theorem corner_symm (hC : Cᵀ = C) : (∀ q, (cornerN w U B C q).IsSymm) ∧ ∀ s, (cornerF w U B C s).IsSymm := by
  have this (q) : (atSpin U B q)ᵀ = atSpin U B q := by simp [atSpin, transpose_sum, hB]
  simp [Matrix.IsSymm, cornerF, cornerN, transpose_sum, mul_assoc, *]

theorem corner_traces (c : ι → ℝ) (h : C = diagonal c) :
    (Vmat B c)ᵀ * Vmat B c = cornerG B C ∧ z21 (cpTen w U) B c = ∑ s, frob2 (cornerF w U B C s) ∧
    ip (Hmat (cpTen w U) B c * Vmat B c) (Vmat B c * C) = ∑ s, ip (cornerF w U B C s) (C * B s * C) ∧
    frob2 (Hmat (cpTen w U) B c) = ∑ q, ∑ r, (U q ⬝ᵥ U r) ^ 2 * ip (cornerN w U B C q) (cornerN w U B C r) := by
  have eV (x s y) : Vmat B c (x, s) y = (C * B s) x y := by simp [h, Vmat]
  have eH (x s y t) : Hmat (cpTen w U) B c (x, s) (y, t) = ∑ q, U q s * U q t * cornerN w U B C q x y := by
    simp only [cornerN, atSpin, mul_sum _ _ C, sum_mul_sum, Matrix.mul_smul _ (U _ _) (B _), smul_mul_smul]
    --> ⊢ Hmat (cpTen w U) B c (x, s) (y, t) = ∑ x_1, U x_1 s * U x_1 t * (w x_1 • ∑ x, ∑ x_2, (U x_1 x * U x_1 x_2) • (B x * (C * B x_2))) x y
    simp only [Hmat, cpTen, of_apply, Matrix.smul_apply, Matrix.sum_apply, sum_mul, smul_eq_mul, mul_sum (ι := σ)]
    --> ⊢ ∑ x_1, ∑ x_2, ∑ x_3, w x_3 * (U x_3 x_1 * U x_3 x_2 * U x_3 t * U x_3 s) * ∑ x_4, B x_1 x x_4 * c x_4 * B x_2 x_4 y = ∑ x_1, ∑ x_2, ∑ i, U x_1 s * U x_1 t * (w x_1 * (U x_1 x_2 * U x_1 i * (B x_2 * (C * B i)) x y))
    rw [sum_comm_cycle]; congr! 3
    --> x✝² : Q;  a✝² : x✝² ∈ univ;  a✝¹ : x✝¹ ∈ univ;  a✝ : x✝ ∈ univ
    --> ⊢ w x✝² * (U x✝² x✝¹ * U x✝² x✝ * U x✝² t * U x✝² s) * ∑ x_1, B x✝¹ x x_1 * c x_1 * B x✝ x_1 y = U x✝² s * U x✝² t * (w x✝² * (U x✝² x✝¹ * U x✝² x✝ * (B x✝¹ * (C * B x✝)) x y))
    simp only [mul_apply (M := B _), ← eV, Vmat, of_apply, mul_assoc]; /-> ⊢ w x✝² * (U x✝² x✝¹ * (U x✝² x✝ * (U x✝² t * (U x✝² s * ∑ x_1, B x✝¹ x x_1 * (c x_1 * B x✝ x_1 y))))) = U x✝² s * (U x✝² t * (w x✝² * (U x✝² x✝¹ * (U x✝² x✝ * ∑ x_1, B x✝¹ x x_1 * (c x_1 * B x✝ x_1 y))))) -/ ring
  have eF (x s y) : (Hmat (cpTen w U) B c * Vmat B c) (x, s) y = cornerF w U B C s x y := by
    simp only [mul_apply (N := Vmat B c), Fintype.sum_prod_type_right, eH, eV, sum_mul, cornerF, atSpin, mul_sum, Matrix.mul_smul,
      Matrix.sum_apply, Matrix.smul_apply, mul_apply (M := cornerN w U B C _), smul_eq_mul]
    --> ⊢ ∑ x_1, ∑ x_2, ∑ x_3, U x_3 s * U x_3 x_1 * cornerN w U B C x_3 x x_2 * (C * B x_1) x_2 y = ∑ x_1, ∑ x_2, ∑ i, U x_1 s * (U x_1 x_2 * (cornerN w U B C x_1 x i * (C * B x_2) i y))
    rw [sum_comm_cycle]; congr! 3; /-> x✝² : Q;  a✝² : x✝² ∈ univ;  a✝¹ : x✝¹ ∈ univ;  a✝ : x✝ ∈ univ  ⊢ U x✝² s * U x✝² x✝¹ * cornerN w U B C x✝² x x✝ * (C * B x✝¹) x✝ y = U x✝² s * (U x✝² x✝¹ * (cornerN w U B C x✝² x x✝ * (C * B x✝¹) x✝ y)) -/ ring
  refine ⟨?_, ?_, ?_, ?_⟩
  --> ⊢ (Vmat B c)ᵀ * Vmat B c = cornerG B C
  · ext; /-> i✝ j✝ : ι  ⊢ ((Vmat B c)ᵀ * Vmat B c) i✝ j✝ = cornerG B C i✝ j✝ -/ simp only [cornerG, Matrix.sum_apply, mul_apply (M := _ᵀ), Fintype.sum_prod_type_right, transpose_apply, eV]
  --> ⊢ z21 (cpTen w U) B c = ∑ s, frob2 (cornerF w U B C s)
  · simp only [z21, frob2, Fintype.sum_prod_type_right, eF]
  --> ⊢ ip (Hmat (cpTen w U) B c * Vmat B c) (Vmat B c * C) = ∑ s, ip (cornerF w U B C s) (C * B s * C)
  · simp only [ip, Fintype.sum_prod_type_right, eF, mul_apply (N := C), eV]
  --> ⊢ frob2 (Hmat (cpTen w U) B c) = ∑ q, ∑ r, (U q ⬝ᵥ U r) ^ 2 * ip (cornerN w U B C q) (cornerN w U B C r)
  have c1 (f : ι → Q → ℝ) := sum_comm (s := univ) (t := univ) (f := f)
  --> c1 : ∀ (f : ι → Q → ℝ), ∑ x, ∑ y, f x y = ∑ y, ∑ x, f x y
  have c2 (f : σ → Q → ℝ) := sum_comm (s := univ) (t := univ) (f := f)
  --> c2 : ∀ (f : σ → Q → ℝ), ∑ x, ∑ y, f x y = ∑ y, ∑ x, f x y
  have c3 (f : σ → ι → ℝ) := sum_comm (s := univ) (t := univ) (f := f)
  --> c3 : ∀ (f : σ → ι → ℝ), ∑ x, ∑ y, f x y = ∑ y, ∑ x, f x y
  simp only [frob2, ip, Fintype.sum_prod_type, eH, dotProduct, sq, sum_mul_sum (ι := σ) (κ := σ), sum_mul_sum (ι := Q), mul_sum (ι := ι)]
  --> ⊢ ∑ x, ∑ x_1, ∑ x_2, ∑ x_3, ∑ x_4, ∑ x_5, U x_4 x_1 * U x_4 x_3 * cornerN w U B C x_4 x x_2 * (U x_5 x_1 * U x_5 x_3 * cornerN w U B C x_5 x x_2) = ∑ x, ∑ r, ∑ x_1, ∑ i, (∑ i, ∑ j, U x i * U r i * (U x j * U r j)) * (cornerN w U B C x x_1 i * cornerN w U B C r x_1 i)
  simp only [sum_mul, c1, c2, c3]
  --> ⊢ ∑ x, ∑ y, ∑ x_1, ∑ y_1, ∑ x_2, ∑ x_3, U x x_2 * U x x_3 * cornerN w U B C x x_1 y_1 * (U y x_2 * U y x_3 * cornerN w U B C y x_1 y_1) = ∑ x, ∑ x_1, ∑ x_2, ∑ x_3, ∑ x_4, ∑ i, U x x_4 * U x_1 x_4 * (U x i * U x_1 i) * (cornerN w U B C x x_2 x_3 * cornerN w U B C x_1 x_2 x_3)
  congr! 6; /-> x✝⁵ : Q;  a✝⁵ : x✝⁵ ∈ univ;  x✝⁴ : Q;  a✝⁴ : x✝⁴ ∈ univ;  x✝³ : ι;  a✝³ : x✝³ ∈ univ;  x✝² : ι;  a✝² : x✝² ∈ univ;  x✝¹ : σ;  a✝¹ : x✝¹ ∈ univ;  x✝ : σ;  a✝ : x✝ ∈ univ  ⊢ U x✝⁵ x✝¹ * U x✝⁵ x✝ * cornerN w U B C x✝⁵ x✝³ x✝² * (U x✝⁴ x✝¹ * U x✝⁴ x✝ * cornerN w U B C x✝⁴ x✝³ x✝²) = U x✝⁵ x✝¹ * U x✝⁴ x✝¹ * (U x✝⁵ x✝ * U x✝⁴ x✝) * (cornerN w U B C x✝⁵ x✝³ x✝² * cornerN w U B C x✝⁴ x✝³ x✝²) -/ ring

omit hB in
theorem exists_gauge (hC : C.IsSymm) : ∃ (f : Matrix ι ι ℝ →ₐ[ℝ] Matrix ι ι ℝ) (c : ι → ℝ), f C = diagonal c ∧ (∀ X, (f X)ᵀ = f Xᵀ) ∧
    (∀ X, trace (f X) = trace X) ∧ ∀ X n t, X.IsSymm → Sv X n t → Sv (f X) n t := by
  obtain ⟨u, h, d⟩ := exists_isDiag hC
  --> u : Matrix ι ι ℝ;  h : u * uᵀ = 1;  d : (u * C * uᵀ).IsDiag
  have h' := mul_eq_one_comm.1 h
  --> h' : uᵀ * u = 1
  refine ⟨.ofLinearMap ⟨⟨(u * · * uᵀ), by simp [mul_add, add_mul]⟩, by simp⟩ (by simpa) (by simp [mul_assoc, ← mul_assoc uᵀ, h']),
    _, d.diagonal_diag.symm, by simp [mul_assoc], by simp [trace_mul_cycle u, h'], fun X n t s ⟨l, t0, x, v, j, e, _, H⟩ => ?_⟩
  --> X : Matrix ι ι ℝ;  n t : ℝ;  s : X.IsSymm;  x✝ : Sv X n t;  l : nrm X ≤ n;  t0 : 0 ≤ t;  x : ι → ℝ
  --> v : Matrix ι ι ℝ;  j : ι;  e : Eigen X x v;  left✝ : |x j| = nrm X;  H : ∀ (i : ι), i ≠ j → |x i| ≤ t
  --> ⊢ Sv ((AlgHom.ofLinearMap { toFun := fun x => u * x * uᵀ, map_add' := ⋯, map_smul' := ⋯ } ⋯ ⋯) X) n t
  simpa using Sv.weyl (M := u * X * uᵀ) (u := v * uᵀ) (δ := 0) (by simp [Matrix.IsSymm, s.eq, mul_assoc])
    (by simp [mul_assoc, ← mul_assoc uᵀ, h', e.orth]) j t0 (fun i => (e.abs_le i).trans l) H
    ((opn_le_fro _).trans (by rw [← pow_one X, e.pow_eq]; /-> ⊢ fro (u * (vᵀ * diagonal (x ^ 1) * v) * uᵀ - (v * uᵀ)ᵀ * diagonal x * (v * uᵀ)) ≤ 0 -/ simp [mul_assoc, fro_zero]))

end Ice.Gauge
end
end

section -- Ice.Slab
/-! What comp/G3Slabs.py and its parts prove (owner: helper5). -/

noncomputable section
namespace Ice
open Matrix Finset Gauge
open scoped Bindings

namespace Gauge

def kp (f : ℕ → ℕ → ℝ) (a b p q s : ℕ) : ℝ := ∏ i ∈ range p, f (q / a ^ i % a) (s / b ^ i % b)

theorem kp_add (f : ℕ → ℕ → ℝ) (a b h k q s : ℕ) :
    kp f a b (h + k) q s = kp f a b k (q / a ^ h) (s / b ^ h) * kp f a b h (q % a ^ h) (s % b ^ h) := by
  simp only [kp, prod_range_add, Nat.div_div_eq_div_mul, pow_add, mul_comm (∏ _ ∈ range k, _)]
  --> ⊢ (∏ i ∈ range h, f (q / a ^ i % a) (s / b ^ i % b)) * ∏ x ∈ range k, f (q / (a ^ h * a ^ x) % a) (s / (b ^ h * b ^ x) % b) = (∏ i ∈ range h, f (q % a ^ h / a ^ i % a) (s % b ^ h / b ^ i % b)) * ∏ x ∈ range k, f (q / (a ^ h * a ^ x) % a) (s / (b ^ h * b ^ x) % b)
  refine congrArg (· * _) (prod_congr rfl fun i hi => ?_)
  --> i : ℕ;  hi : i ∈ range h
  --> ⊢ f (q / a ^ i % a) (s / b ^ i % b) = f (q % a ^ h / a ^ i % a) (s % b ^ h / b ^ i % b)
  obtain ⟨j, rfl⟩ := Nat.exists_eq_add_of_lt (mem_range.1 hi)
  --> j : ℕ;  hi : i ∈ range (i + j + 1)
  --> ⊢ f (q / a ^ i % a) (s / b ^ i % b) = f (q % a ^ (i + j + 1) / a ^ i % a) (s % b ^ (i + j + 1) / b ^ i % b)
  simp [add_assoc, pow_add, Nat.mod_mul_right_div_self]

def spins (p q : ℕ) (i : Fin p) : F3 := (q / 3 ^ i.1 : ℕ)

theorem sum_spins {p : ℕ} (f : (Fin p → F3) → ℝ) : ∑ q, f q = ∑ q : Fin (3 ^ p), f (spins p q) :=
  ((finFunctionFinEquiv (m := 3)).symm.sum_comp f).symm

def Um (p : ℕ) : Matrix (Fin p → F3) (Fin (2 ^ p)) ℝ := (kpow _ v1).submatrix id finFunctionFinEquiv.symm

def gm (p : ℕ) (η : F3ˣ) (k : F3) := (kpow (Fin p) (g1 η k)).submatrix finFunctionFinEquiv.symm finFunctionFinEquiv.symm

theorem frame_Um (p : ℕ) : Frame (Um p) (gm p) := frame_bits _

theorem sum_symm {f : ℕ → ℕ → ℝ} (h : ∀ x y, f x y = f y x) (n : ℕ) :
    ∑ x ∈ range n, (f x x + 2 * ∑ y ∈ range x, f x y) = ∑ x ∈ range n, ∑ y ∈ range n, f x y := by
  induction n with
  --> ⊢ ∑ x ∈ range 0, (f x x + 2 * ∑ y ∈ range x, f x y) = ∑ x ∈ range 0, ∑ y ∈ range 0, f x y
  | zero => rfl
  --> ih : ∑ x ∈ range n, (f x x + 2 * ∑ y ∈ range x, f x y) = ∑ x ∈ range n, ∑ y ∈ range n, f x y
  --> ⊢ ∑ x ∈ range (n + 1), (f x x + 2 * ∑ y ∈ range x, f x y) = ∑ x ∈ range (n + 1), ∑ y ∈ range (n + 1), f x y
  | succ n ih => rw [sum_range_succ, ih]; simp only [sum_range_succ, sum_add_distrib, h _ n]; /-> ⊢ ∑ x ∈ range n, ∑ y ∈ range n, f x y + (f n n + 2 * ∑ y ∈ range n, f n y) = ∑ x ∈ range n, ∑ y ∈ range n, f x y + ∑ y ∈ range n, f n y + (∑ y ∈ range n, f n y + f n n) -/ ring

theorem resum {n} (e : Fin n ≃ Fin n) {f g : Fin n → ℝ} (h : ∀ i, f (e i) = g i) : ∑ i, f i = ∑ i, g i := by
  simp only [← h, e.sum_comp]

end Gauge

theorem G3Kron.eq (K : G3Kron) (q i j : ℕ) : K.y q i j = ∑ s ∈ range (K.b ^ K.p), kp (K.f j) K.a K.b K.p q s * K.x s i j := by
  obtain ⟨k, e⟩ := Nat.exists_eq_add_of_le (K.h_eq.trans_le (Nat.div_le_self ..))
  --> k : ℕ;  e : K.p = K.h + k
  simp only [K.y_eq, K.mid_eq, K.K_eq, K.A_eq, K.B_eq, e, kp_add]
  rw [pow_add, mul_comm, Nat.add_sub_cancel_left]
  simp only [sum_range, ← finProdFinEquiv.sum_comp, Fintype.sum_prod_type, mul_sum]
  congr! 2 with t _ s
  --> t : Fin (K.b ^ k);  a✝¹ : t ∈ univ;  s : Fin (K.b ^ K.h);  a✝ : s ∈ univ  ⊢ (long)
  simp [kp, Nat.add_mul_div_left _ _ s.pos, Nat.div_eq_of_lt s.2, Nat.mod_eq_of_lt s.2, mul_assoc]

namespace G3Rot
variable (R : G3Rot)

theorem rot_eq' : R.rot = rotN := funext₃ R.rot_eq

theorem bond_eq' (x y : ℕ) : R.bond (x + 2 * y) = kk (x - y) := by
  rw [show (x - y : F3) = (x + 2 * y : ℕ) by grind]
  --> ⊢ R.bond (x + 2 * y) = kk ↑(x + 2 * y)
  simp only [R.bond_eq, kk, ZMod.natCast_eq_zero_iff, Nat.dvd_iff_mod_eq_zero]; /-> ⊢ (if (x + 2 * y) % 3 = 0 then 1 else -0.5) = if (x + 2 * y) % 3 = 0 then 1 else -1 / 2 -/ norm_num

theorem col_eq' (p tw k q : ℕ) : (32 / 33) ^ p * R.col p tw k q = colW (sg tw) k (spins p q) := by
  simp only [R.col_eq, bond_eq', prod_range, colW, nxt, spins, finRotate_val, sg, prod_mul_distrib, Fin.prod_const]
  --> ⊢ (32 / 33) ^ p * ∏ i, kk (↑(q / 3 ^ ↑i) - ↑(if ↑i + 1 = p then (if tw = 0 then 1 else 2) * (q + 2 * k) else q / 3 ^ (↑i + 1))) = (32 / 33) ^ p * ∏ x, kk (↑(q / 3 ^ ↑x) - if ↑x + 1 = p then ↑(if tw = 0 then 1 else -1) * (↑(q / 3 ^ ((↑x + 1) % p)) - ↑k) else ↑(q / 3 ^ ((↑x + 1) % p)))
  congr! 4 with i
  --> i : Fin p;  a✝ : i ∈ univ
  --> ⊢ … = if ↑i + 1 = p then ↑(if tw = 0 then 1 else -1) * (↑(q / 3 ^ ((↑i + 1) % p)) - ↑k) else ↑(q / 3 ^ ((↑i + 1) % p))
  by_cases h : i + 1 = p
  --> h : ↑i + 1 = p
  · by_cases t : tw = 0 <;> simp [h, t] <;> grind
  --> h : ¬↑i + 1 = p
  · simp [h, Nat.mod_eq_of_lt (by omega : i + 1 < p)]

theorem dot_eq' (p q r k : ℕ) : R.dot p q r k = ∏ i, kk (spins p q i - (spins p r i - k)) := by
  simp only [R.dot_eq, bond_eq', prod_range, spins]
  --> ⊢ ∏ i, kk (↑(q / 3 ^ ↑i) - ↑(r / 3 ^ ↑i + 2 * k)) = ∏ i, kk (↑(q / 3 ^ ↑i) - (↑(r / 3 ^ ↑i) - ↑k))
  congr! 3; /-> x✝ : Fin p;  a✝ : x✝ ∈ univ  ⊢ ↑(r / 3 ^ ↑x✝ + 2 * k) = ↑(r / 3 ^ ↑x✝) - ↑k -/ grind

end G3Rot

namespace G3Spin
variable (S : G3Spin)

def Bm (s : ℕ) : Matrix (Fin S.chi) (Fin S.chi) ℝ := of fun x y => S.B s x y
abbrev Bs (s : Fin (2 ^ S.p)) := S.Bm s
abbrev C := S.Bm (2 ^ S.p)
abbrev ws (q : Fin (3 ^ S.p)) := S.w q
abbrev Us (q : Fin (3 ^ S.p)) (s : Fin (2 ^ S.p)) := S.U q s

theorem kp_v (q s : ℕ) : kp (S.R.rot · 0 ·) 3 2 S.p q s = S.U q s ∧ kp (fun s q => S.R.rot q 0 s) 2 3 S.p s q = S.U q s := by
  simp only [kp, and_self, U_eq, u_eq, weight_eq, ← prod_pow_eq_pow_sum, ← prod_mul_distrib, S.R.rot_eq, S.R.unit_eq, S.R.bond_eq]
  --> ⊢ (∏ x ∈ range S.p, if 0 = s / 2 ^ x % 2 then if q / 3 ^ x % 3 = 0 then 1 else -0.5 else if q / 3 ^ x % 3 = 0 then 0 else if q / 3 ^ x % 3 + s / 2 ^ x % 2 = 2 then √3 / 2 else -√3 / 2) = ∏ x ∈ range S.p, (if s / 2 ^ x % 2 = 0 then if q / 3 ^ x % 3 % 3 = 0 then 1 else -0.5 else if q / 3 ^ x % 3 = 0 then 0 else 1.5 - ↑(q / 3 ^ x % 3)) * √3 ^ (s / 2 ^ x % 2)
  refine prod_congr rfl fun i _ => ?_
  --> i : ℕ;  x✝ : i ∈ range S.p
  --> ⊢ (if 0 = s / 2 ^ i % 2 then if q / 3 ^ i % 3 = 0 then 1 else -0.5 else if q / 3 ^ i % 3 = 0 then 0 else if q / 3 ^ i % 3 + s / 2 ^ i % 2 = 2 then √3 / 2 else -√3 / 2) = (if s / 2 ^ i % 2 = 0 then if q / 3 ^ i % 3 % 3 = 0 then 1 else -0.5 else if q / 3 ^ i % 3 = 0 then 0 else 1.5 - ↑(q / 3 ^ i % 3)) * √3 ^ (s / 2 ^ i % 2)
  have := (q / 3 ^ i).mod_lt three_pos; have := (s / 2 ^ i).mod_lt two_pos
  --> this✝ : q / 3 ^ i % 3 < 3;  this : s / 2 ^ i % 2 < 2
  interval_cases q / 3 ^ i % 3 <;> interval_cases s / 2 ^ i % 2 <;> norm_num <;> ring

theorem U_eq' (q : ℕ) (s : Fin (2 ^ S.p)) : S.U q s = Um S.p (spins _ q) s := by
  rw [← (S.kp_v ..).1, kp, S.R.rot_eq', prod_range]; /-> ⊢ ∏ i, rotN (q / 3 ^ ↑i % 3) 0 (↑s / 2 ^ ↑i % 2) = Um S.p (spins S.p q) s -/ rfl

theorem a_eq : cpTen S.ws S.Us = cpTen (colW (sg S.tw) 0) (Um S.p) := by
  ext; /-> x✝³ x✝² x✝¹ x✝ : Fin (2 ^ S.p)  ⊢ cpTen S.ws S.Us x✝³ x✝² x✝¹ x✝ = cpTen (colW (sg S.tw) 0) (Um S.p) x✝³ x✝² x✝¹ x✝ -/ simp [cpTen, sum_spins, U_eq', S.w_eq, G3Rot.col_eq']

theorem dot_eq (q r) : S.Us q ⬝ᵥ S.Us r = S.R.dot S.p q r 0 := by simp [dotProduct, S.U_eq', G3Rot.dot_eq', ← (frame_Um _).gram]

theorem B_symm (s x y : ℕ) : S.B s x y = S.B s y x := by simp only [B_eq, code_eq, code_n_eq, code_g_eq, min_comm, max_comm]

theorem symm (s) : (S.Bm s)ᵀ = S.Bm s := IsSymm.ext fun _ _ => S.B_symm ..

theorem sign_sq (g s) : S.sign g s ^ 2 = 1 := by simp [sign_eq]

structure Sym (g : ℕ) where
  q : Fin (3 ^ S.p) ≃ Fin (3 ^ S.p)
  s : Fin (2 ^ S.p) ≃ Fin (2 ^ S.p)
  x : Fin S.chi ≃ Fin S.chi
  eq : (∀ i : Fin _, S.move 0 g i = q i) ∧ (∀ i : Fin _, S.move 1 g i = s i) ∧ ∀ i : Fin _, S.move 2 g i = x i
  w (i) : S.w (q i) = S.w i
  U (i j) : S.U (q i) (s j) = S.sign g j * S.U i j
  U0 (i) : S.U (q i) 0 = S.U i 0
  B (i y z) : S.Bm (s i) (x y) (x z) = S.sign g i * S.Bm i y z
  C (y z) : S.C (x y) (x z) = S.C y z

variable {S} (ok : S.ok = 1)
include ok

theorem sym {g} (hg : g < 4 * S.p) : Nonempty (S.Sym g) := by
  simp only [ok_eq, mul_eq_one, permutes_eq, kept_eq, keeps_eq, keeps_n_eq, Nat.one_ne_zero.ite_eq_left_iff, size_eq, Q_eq, d_eq] at ok
  obtain ⟨⟨⟨h1, h2⟩, h3, h4, h5⟩, -⟩ := ok
  --> h1 : ∀ g < 4 * S.p, ∀ k < 3, ∀ i < if k = 0 then 3 ^ S.p else if k = 1 then 2 ^ S.p else S.chi, (S.move k g i < if k = 0 then 3 ^ S.p else if k = 1 then 2 ^ S.p else S.chi) ∧ S.move k (S.least 2 g) (S.move k g i) = i
  --> h2 : ∀ g < 4 * S.p, ∀ k < 2, S.move 1 g (k * 2 ^ S.p) = k * 2 ^ S.p ∧ S.move 3 g (k * 2 ^ S.p) = 0
  --> h3 : ∀ g < 4 * S.p, ∀ q < 3 ^ S.p, S.R.col S.p S.tw 0 (S.move 0 g q) = S.R.col S.p S.tw 0 q
  --> h4 : ∀ g < 4 * S.p, ∀ q < 3 ^ S.p, ∀ s < 2 ^ S.p, S.u (S.move 0 g q) (S.move 1 g s) = S.sign g s * S.u q s ∧ S.weight (S.move 1 g s) = S.weight s
  --> h5 : ∀ g < 4 * S.p, ∀ s < 2 ^ S.p + 1, ∀ x < S.chi, ∀ y < S.chi, x < y ∨ S.move 3 g s = 0 ∧ S.code (S.move 1 g s) (S.move 2 g x) (S.move 2 g y) = S.code s x y ∨ S.move 3 g s ≠ 0 ∧ S.code (S.move 1 g s) (S.move 2 g x) (S.move 2 g y) + S.code s x y = 2 ^ 61
  specialize h1 g hg; specialize h2 g hg; specialize h4 g hg
  --> h1 : ∀ k < 3, ∀ i < if k = 0 then 3 ^ S.p else if k = 1 then 2 ^ S.p else S.chi, (S.move k g i < if k = 0 then 3 ^ S.p else if k = 1 then 2 ^ S.p else S.chi) ∧ S.move k (S.least 2 g) (S.move k g i) = i
  --> h2 : ∀ k < 2, S.move 1 g (k * 2 ^ S.p) = k * 2 ^ S.p ∧ S.move 3 g (k * 2 ^ S.p) = 0
  --> h4 : ∀ q < 3 ^ S.p, ∀ s < 2 ^ S.p, S.u (S.move 0 g q) (S.move 1 g s) = S.sign g s * S.u q s ∧ S.weight (S.move 1 g s) = S.weight s
  have e {n} {f f' : ℕ → ℕ} (h : ∀ i < n, f i < n ∧ f' (f i) = i) : ∃ e : Fin n ≃ Fin n, ∀ i : Fin n, f i = e i :=
    ⟨.ofBijective (fun i => ⟨_, (h i i.2).1⟩) (Finite.injective_iff_bijective.1 fun i j e =>
      Fin.ext (by rw [← (h i i.2).2, Fin.mk.inj e, (h j j.2).2])), fun _ => rfl⟩
  obtain ⟨q, hq⟩ := @e (3 ^ S.p) _ _ (h1 0 (by simp))
  --> q : Fin (3 ^ S.p) ≃ Fin (3 ^ S.p);  hq : ∀ (i : Fin (3 ^ S.p)), S.move 0 g ↑i = ↑(q i)
  obtain ⟨s, hs⟩ := @e (2 ^ S.p) _ _ (h1 1 (by simp))
  --> s : Fin (2 ^ S.p) ≃ Fin (2 ^ S.p);  hs : ∀ (i : Fin (2 ^ S.p)), S.move 1 g ↑i = ↑(s i)
  obtain ⟨x, hx⟩ := @e S.chi _ _ (h1 2 (by simp))
  --> x : Fin S.chi ≃ Fin S.chi;  hx : ∀ (i : Fin S.chi), S.move 2 g ↑i = ↑(x i)
  have U (i) (j : Fin (2 ^ S.p)) : S.U (q i) (S.move 1 g j) = S.sign g j * S.U i j := by simp [U_eq, ← hq, h4 i i.2, mul_assoc]
  have B (i) (hi : i ≤ 2 ^ S.p) (y z) : S.B (S.move 1 g i) (x y) (x z) = S.sign g i * S.B i y z := by
    wlog h : z ≤ y generalizing y z
    --> this : ∀ (y z : Fin S.chi), z ≤ y → S.B (S.move 1 g i) ↑(x y) ↑(x z) = S.sign g i * S.B i ↑y ↑z
    --> h : ¬z ≤ y
    · rw [B_symm, this _ _ (le_of_not_ge h), B_symm]
    --> h : z ≤ y
    simp only [B_eq, sign_eq, ← hx]
    --> ⊢ (↑(S.code (S.move 1 g i) (S.move 2 g ↑y) (S.move 2 g ↑z)) - ↑(2 ^ 60)) / ↑(2 ^ 36) = (if S.move 3 g i = 0 then 1 else -1) * ((↑(S.code i ↑y ↑z) - ↑(2 ^ 60)) / ↑(2 ^ 36))
    obtain ⟨a, b⟩ | ⟨a, b⟩ := (h5 g hg i (Nat.lt_succ_of_le hi) y y.2 z z.2).resolve_left h.not_gt
    --> a : S.move 3 g i = 0;  b : S.code (S.move 1 g i) (S.move 2 g ↑y) (S.move 2 g ↑z) = S.code i ↑y ↑z
    · simp [a, b]
    --> a : S.move 3 g i ≠ 0
    --> b : S.code (S.move 1 g i) (S.move 2 g ↑y) (S.move 2 g ↑z) + S.code i ↑y ↑z = 2 ^ 61
    · rify at b; rw [if_neg a]; /-> b : ↑(S.code (S.move 1 g i) (S.move 2 g ↑y) (S.move 2 g ↑z)) + ↑(S.code i ↑y ↑z) = 2 ^ 61  ⊢ (↑(S.code (S.move 1 g i) (S.move 2 g ↑y) (S.move 2 g ↑z)) - ↑(2 ^ 60)) / ↑(2 ^ 36) = -1 * ((↑(S.code i ↑y ↑z) - ↑(2 ^ 60)) / ↑(2 ^ 36)) -/ linear_combination b / 2 ^ 36
  exact ⟨q, s, x, ⟨hq, hs, hx⟩, by simp [w_eq, ← hq, h3 g hg], by simp [← hs, U],
    fun i => by have := h2 0 two_pos; simp at this; simpa [sign_eq, this] using U i 0, fun i => hs i ▸ B i i.2.le,
    by have := h2 1 one_lt_two; simp at this; /-> this : S.move 1 g (2 ^ S.p) = 2 ^ S.p ∧ S.move 3 g (2 ^ S.p) = 0  ⊢ ∀ (y z : Fin S.chi), S.C (x y) (x z) = S.C y z -/ simpa [sign_eq, this, Bm] using B _ le_rfl⟩

theorem least_sym (k) (hk : k < 2) {n} (i : Fin n) (hn : S.size k = n := by simp [size_eq, Q_eq, d_eq]) :
    Nonempty (S.Sym (S.least k i)) ∧ S.least k (S.move k (S.least k i) i) = 0 :=
  ((Nat.one_ne_zero.ite_eq_left_iff.1 (S.found_eq ▸ (mul_eq_one.1 (S.ok_eq ▸ ok)).2)).1 k hk i (hn ▸ i.2)).imp_left (sym ok)

theorem find_sym (k) (hk : k < 2) (x y : Fin S.chi) : ∃ G : S.Sym (S.find (2 * k) x y), let P e := S.pair e (S.find (2 * k + 1) x y)
    P 0 = G.x x ∧ P 1 = G.x y ∨ k = 1 ∧ P 0 = G.x y ∧ P 1 = G.x x := by
  have h := (Nat.one_ne_zero.ite_eq_left_iff.1 (S.found_eq ▸ (mul_eq_one.1 (S.ok_eq ▸ ok)).2)).2 k hk x x.2 y y.2
  --> h : S.takes (S.find (2 * k) ↑x ↑y) (↑x) (↑y) (S.find (2 * k + 1) ↑x ↑y) = 1 ∨ k = 1 ∧ S.takes (S.find 2 ↑x ↑y) (↑y) (↑x) (S.find 3 ↑x ↑y) = 1
  simp only [takes_eq, Nat.one_ne_zero.ite_eq_left_iff] at h
  --> h : S.find (2 * k) ↑x ↑y < 4 * S.p ∧ S.pair 0 (S.find (2 * k + 1) ↑x ↑y) = S.move 2 (S.find (2 * k) ↑x ↑y) ↑x ∧ S.pair 1 (S.find (2 * k + 1) ↑x ↑y) = S.move 2 (S.find (2 * k) ↑x ↑y) ↑y ∨ k = 1 ∧ S.find 2 ↑x ↑y < 4 * S.p ∧ S.pair 0 (S.find 3 ↑x ↑y) = S.move 2 (S.find 2 ↑x ↑y) ↑y ∧ S.pair 1 (S.find 3 ↑x ↑y) = S.move 2 (S.find 2 ↑x ↑y) ↑x
  obtain h | ⟨rfl, h⟩ := h <;> obtain ⟨G⟩ := sym ok h.1 <;> exact ⟨G, by simp [h, G.eq]⟩

theorem read_bond {X : Fin (2 ^ S.p) → Fin (2 ^ S.p) → ℝ} {T : ℕ → ℕ → ℝ} (h : ∀ s t : Fin _, S.least 1 s = 0 → T s t = X s t)
    (c : ∀ g (G : S.Sym g) s t, X (G.s s) (G.s t) = S.sign g s * S.sign g t * X s t) (s t : Fin _) :
    S.sign (S.least 1 s) s * S.sign (S.least 1 s) t * T (S.move 1 (S.least 1 s) s) (S.move 1 (S.least 1 s) t) = X s t := by
  obtain ⟨⟨G⟩, e⟩ := least_sym ok 1 one_lt_two s
  --> e : S.least 1 (S.move 1 (S.least 1 ↑s) ↑s) = 0;  G : S.Sym (S.least 1 ↑s)
  simp only [G.eq] at e ⊢
  --> e : S.least 1 ↑(G.s s) = 0
  --> ⊢ S.sign (S.least 1 ↑s) ↑s * S.sign (S.least 1 ↑s) ↑t * T ↑(G.s s) ↑(G.s t) = X s t
  simp [h _ _ e, c, ← mul_assoc _ _ (X s t), ← sq, mul_pow, sign_sq]

end G3Spin

open G3Spin
variable {S : G3Spin}

local macro "signs" : tactic => `(tactic| first | rfl | ring_nf <;> simp only [sign_sq, one_mul, mul_one] <;> ring)

namespace G3Cert
variable {E : G3Cert} (h : E.S = S) (ok : S.ok = 1)
include h ok

local notation "N'" => cornerN S.ws S.Us S.Bs S.C
local notation "F'" => cornerF S.ws S.Us S.Bs S.C

theorem entries (x y : Fin S.chi) : E.M 2 x y = cornerG S.Bs S.C x y ∧ E.M 3 x y = ∑ s, F' s x y * (S.C * S.Bs s * S.C) x y ∧
    E.M 4 x y = ∑ s, F' s x y * F' s x y ∧ E.M 5 x y = ∑ q, ∑ r, (S.Us q ⬝ᵥ S.Us r) ^ 2 * (N' q x y * N' r x y) := by
  have mul {g} (G : S.Sym g) {X Y X' Y' : Matrix _ _ ℝ} (c : ℝ) (h : ∀ x y z, X (G.x x) (G.x z) * Y (G.x z) (G.x y) = c * (X' x z * Y' z y)) (x y) :
    (X * Y) (G.x x) (G.x y) = c * (X' * Y') x y := (resum G.x (h x y)).trans (mul_sum ..).symm
  have cV {g} (G : S.Sym g) (s) := @mul g G S.C (S.Bm (G.s s)) S.C (S.Bm s) (S.sign g s) (by simp [G.C, G.B, mul_left_comm])
  --> cV : ∀ {g : ℕ} (G : S.Sym g) (s : Fin (2 ^ S.p)) (x y : Fin S.chi), (S.C * S.Bm ↑(G.s s)) (G.x x) (G.x y) = S.sign g ↑s * (S.C * S.Bm ↑s) x y
  have cW {g} (G : S.Sym g) (s) := @mul g G (S.C * S.Bm (G.s s)) S.C (S.C * S.Bm s) S.C (S.sign g s) (by simp [G.C, cV, mul_assoc])
  --> cW : ∀ {g : ℕ} (G : S.Sym g) (s : Fin (2 ^ S.p)) (x y : Fin S.chi), (S.C * S.Bm ↑(G.s s) * S.C) (G.x x) (G.x y) = S.sign g ↑s * (S.C * S.Bm ↑s * S.C) x y
  have cB {g} (G : S.Sym g) (q x y) : atSpin S.Us S.Bs (G.q q) (G.x x) (G.x y) = atSpin S.Us S.Bs q x y := by
    simp only [atSpin, Matrix.sum_apply]; /-> ⊢ ∑ c, (S.Us (G.q q) c • S.Bs c) (G.x x) (G.x y) = ∑ c, (S.Us q c • S.Bs c) x y -/ exact resum G.s fun _ => by simp [G.U, G.B]; /-> x✝ : Fin (2 ^ S.p)  ⊢ S.sign g ↑x✝ * S.U ↑q ↑x✝ * (S.sign g ↑x✝ * S.Bm (↑x✝) x y) = S.Us q x✝ * S.Bs x✝ x y -/ signs
  have cU {g} (G : S.Sym g) (q x y) : (S.C * atSpin S.Us S.Bs (G.q q)) (G.x x) (G.x y) = (S.C * atSpin S.Us S.Bs q) x y :=
    resum G.x (by simp [G.C, cB])
  have cN {g} (G : S.Sym g) (q x y) : N' (G.q q) (G.x x) (G.x y) = N' q x y := congrArg₂ (· * ·) (G.w q) (resum G.x (by simp [cU, cB]))
  have cF {g} (G : S.Sym g) (s x y) : F' (G.s s) (G.x x) (G.x y) = S.sign g s * F' s x y := by
    simp only [cornerF, Matrix.sum_apply, Matrix.smul_apply, mul_apply (M := N' _), smul_eq_mul, mul_sum]
    --> ⊢ ∑ x_1, ∑ i, S.Us x_1 (G.s s) * (cornerN S.ws S.Us S.Bs S.C x_1 (G.x x) i * (S.C * atSpin S.Us S.Bs x_1) i (G.x y)) = ∑ x_1, ∑ i, S.sign g ↑s * (S.Us x_1 s * (cornerN S.ws S.Us S.Bs S.C x_1 x i * (S.C * atSpin S.Us S.Bs x_1) i y))
    exact resum G.q fun _ => resum G.x (by simp [G.U, cN, cU, mul_assoc])
  obtain ⟨sN, sF⟩ := corner_symm S.ws S.Us (B := S.Bs) (S.symm ·) (S.symm (2 ^ S.p))
  --> sN : ∀ (q : Fin (3 ^ S.p)), (cornerN S.ws S.Us S.Bs (S.Bm (2 ^ S.p)) q).IsSymm
  --> sF : ∀ (s : Fin (2 ^ S.p)), (cornerF S.ws S.Us S.Bs (S.Bm (2 ^ S.p)) s).IsSymm
  have f0 := find_sym ok 0 two_pos
  --> f0 : ∀ (x y : Fin S.chi), ∃ G, have P := fun e => S.pair e (S.find (2 * 0 + 1) ↑x ↑y); P 0 = ↑(G.x x) ∧ P 1 = ↑(G.x y) ∨ 0 = 1 ∧ P 0 = ↑(G.x y) ∧ P 1 = ↑(G.x x)
  have f1 := find_sym ok 1 one_lt_two
  --> f1 : ∀ (x y : Fin S.chi), ∃ G, have P := fun e => S.pair e (S.find (2 * 1 + 1) ↑x ↑y); P 0 = ↑(G.x x) ∧ P 1 = ↑(G.x y) ∨ 1 = 1 ∧ P 0 = ↑(G.x y) ∧ P 1 = ↑(G.x x)
  simp at f0 f1
  --> f0 : ∀ (x y : Fin S.chi), ∃ G, S.pair 0 (S.find 1 ↑x ↑y) = ↑(G.x x) ∧ S.pair 1 (S.find 1 ↑x ↑y) = ↑(G.x y)
  --> f1 : ∀ (x y : Fin S.chi), ∃ G, S.pair 0 (S.find 3 ↑x ↑y) = ↑(G.x x) ∧ S.pair 1 (S.find 3 ↑x ↑y) = ↑(G.x y) ∨ S.pair 0 (S.find 3 ↑x ↑y) = ↑(G.x y) ∧ S.pair 1 (S.find 3 ↑x ↑y) = ↑(G.x x)
  have tV {i} {x y : Fin S.chi} (e : S.pair 0 i = x ∧ S.pair 1 i = y) (s) : E.BV s i 0 = S.Bm s x y ∧ E.BV s i 1 = (S.C * S.Bm s) x y := by
    simp only [BV_eq, BV_x_eq, BV_y_eq, h, e, d_eq]; /-> ⊢ (if True then S.B s ↑x ↑y else ∑ x_1 ∈ range S.chi, S.B (2 ^ S.p) (↑x) x_1 * S.B s x_1 ↑y) = S.Bm s x y ∧ (if 1 = 0 then S.B s ↑x ↑y else ∑ x_1 ∈ range S.chi, S.B (2 ^ S.p) (↑x) x_1 * S.B s x_1 ↑y) = (S.C * S.Bm s) x y -/ exact ⟨rfl, sum_range _⟩
  have rV (s : Fin (2 ^ S.p)) (x y : Fin _) : E.V s x y = (S.C * S.Bm s) x y := by
    obtain ⟨G, e⟩ := f0 x y
    --> G : S.Sym (S.find 0 ↑x ↑y)
    --> e : S.pair 0 (S.find 1 ↑x ↑y) = ↑(G.x x) ∧ S.pair 1 (S.find 1 ↑x ↑y) = ↑(G.x y)
    simp only [V_eq, h, tV e, G.eq, cV]; /-> ⊢ S.sign (S.find 0 ↑x ↑y) ↑s * (S.sign (S.find 0 ↑x ↑y) ↑s * (S.C * S.Bm ↑s) x y) = (S.C * S.Bm ↑s) x y -/ signs
  have rU (q x y : Fin _) : let T := E.up.y (S.move 0 (S.find 0 x y) q) (S.find 1 x y)
      T 0 = atSpin S.Us S.Bs q x y ∧ T 1 = (S.C * atSpin S.Us S.Bs q) x y := by
    obtain ⟨G, e⟩ := f0 x y
    --> G : S.Sym (S.find 0 ↑x ↑y)
    --> e : S.pair 0 (S.find 1 ↑x ↑y) = ↑(G.x x) ∧ S.pair 1 (S.find 1 ↑x ↑y) = ↑(G.x y)
    rw [← cB G, ← cU G]; simp [G3Kron.eq, h, kp_v, tV e, G.eq]
    --> ⊢ ∑ x_1 ∈ range (2 ^ S.p), S.U (↑(G.q q)) x_1 * S.Bm x_1 (G.x x) (G.x y) = atSpin S.Us S.Bs (G.q q) (G.x x) (G.x y) ∧ ∑ x_1 ∈ range (2 ^ S.p), S.U (↑(G.q q)) x_1 * (S.C * S.Bm x_1) (G.x x) (G.x y) = (S.C * atSpin S.Us S.Bs (G.q q)) (G.x x) (G.x y)
    simp [sum_range, atSpin, mul_sum, Matrix.sum_apply]
  have tN {i} {x y : Fin S.chi} (e : S.pair 0 i = x ∧ S.pair 1 i = y) (q : Fin _) : E.N q i = N' q x y := by
    simp only [N_eq, N_x_eq, N_y_eq, h, e]; simp only [sum_range, (rU ..).1, (rU ..).2]; /-> ⊢ S.w ↑q * ∑ x_1, atSpin S.Us S.Bs q x x_1 * (S.C * atSpin S.Us S.Bs q) x_1 y = cornerN S.ws S.Us S.Bs S.C q x y -/ rfl
  have rN (q x y : Fin _) : E.N (S.move 0 (S.find 2 x y) q) (S.find 3 x y) = N' q x y := by
    obtain ⟨G, e | e⟩ := f1 x y <;> simp only [G.eq, tN e, cN, (sN q).apply x y]
  have tF {i} {x y : Fin S.chi} (e : S.pair 0 i = x ∧ S.pair 1 i = y) (s : Fin _) : E.HV.y s i 0 = F' s x y := by
    simp [E.HV.eq, NV_eq, NV_x_eq, NV_y_eq, h, e, kp_v]; simp only [sum_range, rN, (rU ..).2, cornerF, Matrix.sum_apply]; /-> ⊢ ∑ x_1, S.U ↑x_1 ↑s * ∑ x_2, cornerN S.ws S.Us S.Bs S.C x_1 x x_2 * (S.C * atSpin S.Us S.Bs x_1) x_2 y = ∑ c, (S.Us c s • (cornerN S.ws S.Us S.Bs S.C c * (S.C * atSpin S.Us S.Bs c))) x y -/ rfl
  have K (q r : Fin _) : kp (fun q r => S.R.bond (q + 2 * r) ^ 2) 3 3 S.p q r = (S.Us q ⬝ᵥ S.Us r) ^ 2 := by
    simp [S.dot_eq, S.R.dot_eq, kp, prod_pow, S.R.bond_eq']
  have cK {g} (G : S.Sym g) (q r) : S.Us (G.q q) ⬝ᵥ S.Us (G.q r) = S.Us q ⬝ᵥ S.Us r := resum G.s fun _ => by simp only [Us, G.U]; /-> g : ℕ;  G : S.Sym g;  q r : Fin (3 ^ S.p);  x✝ : Fin (2 ^ S.p)  ⊢ S.sign g ↑x✝ * S.U ↑q ↑x✝ * (S.sign g ↑x✝ * S.U ↑r ↑x✝) = S.U ↑q ↑x✝ * S.U ↑r ↑x✝ -/ signs
  have sW (s) : (S.C * S.Bm s * S.C).IsSymm := by simp [Matrix.IsSymm, S.symm, mul_assoc]
  simp [M_eq, entry_eq, entry_x_eq, entry_y_eq, E.KN.eq, h, d_eq, Q_eq]
  obtain ⟨G, e | e⟩ := f1 x y <;>
  · simp only [e, sum_range, rV, tF e, tN e, K, ← mul_sum, cornerG, Matrix.sum_apply]
    refine ⟨resum G.s fun _ => resum G.x fun _ => ?_, resum G.s fun _ => ?_, resum G.s fun _ => ?_,
      resum G.q fun _ => (mul_sum ..).trans (resum G.q fun _ => ?_)⟩ <;>
    simp only [← mul_apply, Bs, cV, cW, cF, cN, cK, (sN _).apply x y, (sF _).apply x y, (sW _).apply x y, transpose_apply,
      show ∀ z y : Fin _, S.B (2 ^ S.p) z y = S.C z y from fun _ _ => rfl] <;> signs

theorem sound {f : Matrix _ _ ℝ →ₐ[ℝ] Matrix _ _ ℝ} {c : Fin S.chi → ℝ} (hc : f S.C = diagonal c) (ft : ∀ X, (f X)ᵀ = f Xᵀ)
    (tr : ∀ X, trace (f X) = trace X) {a B} (ha : a = cpTen S.ws S.Us) (hB : B = fun s => f (S.Bs s)) :
    (E.m00 = z00 c ∧ E.m10 = z10 B c ∧ E.m11 = z11 a B c ∧ E.dot 6 6 = z20 B c) ∧ fro (Ymat a B c (E.m * E.kap ^ 2)) ≤ E.Y := by
  have s (s) : (B s)ᵀ = B s := by simp [hB, ft, S.symm]
  have sH : (Hmat a B c)ᵀ = _ := Hmat_isSymm (ha ▸ d4_cp _ _) s
  --> sH : (Hmat a B c)ᵀ = Hmat a B c
  have fi (X Y) : ip (f X) (f Y) = ip X Y := by simp only [ip_eq, ft, ← map_mul, tr]
  have e : cornerG B (f S.C) = f (cornerG S.Bs S.C) ∧ (∀ q, cornerN S.ws S.Us B (f S.C) q = f (N' q)) ∧
    ∀ s, cornerF S.ws S.Us B (f S.C) s = f (F' s) := by simp [cornerF, cornerN, cornerG, atSpin, hB, ft]
  have T := corner_traces S.ws S.Us s c hc
  --> T : (Vmat B c)ᵀ * Vmat B c = cornerG B (f S.C) ∧ z21 (cpTen S.ws S.Us) B c = ∑ s, frob2 (cornerF S.ws S.Us B (f S.C) s) ∧ ip (Hmat (cpTen S.ws S.Us) B c * Vmat B c) (Vmat B c * f S.C) = ∑ s, ip (cornerF S.ws S.Us B (f S.C) s) (f S.C * B s * f S.C) ∧ frob2 (Hmat (cpTen S.ws S.Us) B c) = ∑ q, ∑ r, (S.Us q ⬝ᵥ S.Us r) ^ 2 * ip (cornerN S.ws S.Us B (f S.C) q) (cornerN S.ws S.Us B (f S.C) r)
  simp only [e, ← ha, z21, congrFun hB, ← map_mul, ← ip_self, fi] at T
  --> T : (Vmat B c)ᵀ * Vmat B c = f (cornerG S.Bs S.C) ∧ ip (Hmat a B c * Vmat B c) (Hmat a B c * Vmat B c) = ∑ x, ip (cornerF S.ws S.Us S.Bs S.C x) (cornerF S.ws S.Us S.Bs S.C x) ∧ ip (Hmat a B c * Vmat B c) (Vmat B c * f S.C) = ∑ x, ip (cornerF S.ws S.Us S.Bs S.C x) (S.C * S.Bs x * S.C) ∧ ip (Hmat a B c) (Hmat a B c) = ∑ x, ∑ x_1, (S.Us x ⬝ᵥ S.Us x_1) ^ 2 * ip (cornerN S.ws S.Us S.Bs S.C x) (cornerN S.ws S.Us S.Bs S.C x_1)
  set G := cornerG S.Bs S.C
  let I := S.Bm (2 ^ S.p + 1)
  let P := [S.C * S.C, I * S.C, I * G, 1, S.C, I, G]
  have eP (k) (hk : k < 7) (x y : Fin S.chi) : E.P k x y = P[k] x y := by
    rw [P_eq, h]
    --> ⊢ (if k < 3 then ∑ z ∈ range S.chi, E.M (min k 1) (↑x) z * E.M (k / 2 * 2) z ↑y else if 3 < k then E.M (k - 4) ↑x ↑y else ↑(if ↑x = ↑y then 1 else 0)) = P[k] x y
    interval_cases k <;> simp [sum_range, entries h ok, E.M_eq 0, E.M_eq 1, h, d_eq, Fin.val_inj] <;> rfl
  have d (k l) (hk : k < 7) (hl : l < 7) : E.dot k l = ip (f P[k]) (f P[l]) := by
    rw [fi, E.dot_eq, h]; /-> ⊢ ∑ x ∈ range S.chi, ∑ y ∈ range S.chi, E.P k x y * E.P l x y = ip P[k] P[l] -/ simp only [sum_range, eP, hk, hl, ip]
  have t : E.m11 = ip (Hmat a B c * Vmat B c) (Vmat B c * f S.C) ∧ E.total 8 = frob2 (Hmat a B c * Vmat B c) ∧ E.total 9 = frob2 (Hmat a B c) := by
    simp [← ip_self, T, m11_eq, total_eq, P_eq, h]
    --> ⊢ ∑ x ∈ range S.chi, ∑ x_1 ∈ range S.chi, E.M 3 x x_1 = ∑ x, ip (cornerF S.ws S.Us S.Bs S.C x) (S.C * S.Bs x * S.C) ∧ ∑ x ∈ range S.chi, ∑ x_1 ∈ range S.chi, E.M 4 x x_1 = ∑ x, ip (cornerF S.ws S.Us S.Bs S.C x) (cornerF S.ws S.Us S.Bs S.C x) ∧ ∑ x ∈ range S.chi, ∑ x_1 ∈ range S.chi, E.M 5 x x_1 = ∑ x, ∑ x_1, (S.Us x ⬝ᵥ S.Us x_1) ^ 2 * ip (cornerN S.ws S.Us S.Bs S.C x) (cornerN S.ws S.Us S.Bs S.C x_1)
    simp only [sum_range, entries h ok, ip, mul_sum]
    exact ⟨sum_comm_cycle, sum_comm_cycle, sum_comm_cycle.trans (sum_congr rfl fun _ _ => sum_comm_cycle)⟩
  have z : E.m10 = frob2 (Vmat B c * diagonal c) := by
    simp [m10_eq, d, P, ← T.1, hc, ← ip_self, ip_eq, Matrix.mul_assoc, trace_mul_comm (diagonal c)]
  refine ⟨⟨by simp [m00_eq, d, P, hc, z00_eq_frob2, ip_self], z.trans (z10_eq_frob2 ..).symm, ?_, by simp [d, P, z20, T.1, ip_self]⟩,
    (deflate sH (diagonal_transpose c) (E := f I) (by rw [ft, S.symm]) T.1 _ _).trans ?_⟩
  --> ⊢ E.m11 = z11 a B c
  · simp [t.1, z11_eq_trace s, ip_eq, sH, hc, Matrix.mul_assoc, trace_mul_comm (Vmat B c)ᵀ]
  --> ⊢ frob2 (Hmat a B c) - (E.m * E.kap) ^ 2 * frob2 (diagonal c) + frob2 (f I * f G - (E.m * E.kap) • diagonal c) + 4 * √(ip (f I * f G) (f I)) * √(frob2 (Hmat a B c * Vmat B c - (E.m * E.kap) • (Vmat B c * diagonal c))) + ip (f I * f G) (f I) * √(frob2 (f G - E.m • (diagonal c * diagonal c))) + |E.m| * ip (f G) 1 * frob2 (f I * diagonal c - E.kap • 1) ≤ E.Y
  · simp [Y_eq, dist_eq, d, P, t, z, hc, ip_self, ip_dist, t_eq]

end G3Cert

theorem G3Sv.sv (E : G3Sv) (h : E.ok = 1) {n} (hn : E.n = n) {M : Matrix (Fin n) (Fin n) ℝ} (hM : M.IsSymm)
    (e : ∀ i j : Fin n, E.M i j = M i j) : Sv M E.top E.sec := by
  have e4 : M ^ 4 = of fun i j : Fin n => E.M4 i j := by
    ext; simp only [M4_eq, M2_eq, hn, pow_mul M 2 2, sq]; /-> i✝ j✝ : Fin n  ⊢ (M * M * (M * M)) i✝ j✝ = of (fun i j => ∑ x ∈ range n, (∑ x_1 ∈ range n, E.M (↑i) x_1 * E.M x_1 x) * ∑ x_1 ∈ range n, E.M x x_1 * E.M x_1 ↑j) i✝ j✝ -/ simp [sum_range, e, mul_apply]
  rw [E.ok_eq, Nat.one_ne_zero.ite_eq_left_iff, F_eq, hn] at h
  --> h : 0 ≤ E.top ∧ 0 ≤ E.sec ∧ ∑ i ∈ range n, ∑ j ∈ range n, E.M4 i j ^ 2 ≤ E.top ^ 8 ∧ (∑ i ∈ range n, ∑ j ∈ range n, E.M4 i j ^ 2 - E.sec ^ 8) * ∑ i ∈ range n, E.M4 0 i ^ 2 < ∑ i ∈ range n, (∑ j ∈ range n, E.M4 i j * E.M4 0 j) ^ 2
  refine .of_pow (v := fun i : Fin n => E.M4 0 i) hM four_pos h.1 h.2.1 ?_ ?_ <;> simp_all [frob2, sum_range, sq, dotProduct, mulVec]

namespace G3Gap
variable {E : G3Gap} {ι κ : Type*} [Fintype ι] [DecidableEq ι] [Fintype κ] [DecidableEq κ]

structure Fam (E : G3Gap) (F : Fin (2 ^ S.p) → Matrix ι ι ℝ) (i : ℕ) : Prop where
  symm : ∀ s, (F s).IsSymm
  gram : ∀ s t, gramOf F s t = E.gram s t i
  sv : Sv (F 0) (E.top i) (E.sec i)

variable (h : E.S = S) (ok : S.ok = 1)
include h

theorem rest_eq' (i j : ℕ) :
    E.rest i j = √(∑ s : Fin (2 ^ S.p), ∑ t : Fin (2 ^ S.p), if s = 0 ∨ t = 0 then 0 else E.gram s t i * E.gram s t j) := by
  rw [rest_eq, h, d_eq]; /-> ⊢ √(∑ s ∈ range (2 ^ S.p), ∑ t ∈ range (2 ^ S.p), if s = 0 ∨ t = 0 then 0 else E.gram s t i * E.gram s t j) = … -/ simp only [sum_range, Fin.val_eq_zero_iff]

theorem ring2 {F : _ → Matrix ι ι ℝ} {G : _ → Matrix κ κ ℝ} {i j μ} (f : E.Fam F i) (g : E.Fam G j) (H : E.pair i j μ = 1) :
    Ring2 F G (gm S.p 1) μ E.th E.xi E.rho := by
  have e (k : ℕ) (s t) : gm S.p 1 (k + 1 : ℕ) s t = E.rot k s t := by
    rw [rot_eq, h, prod_range]; /-> ⊢ gm S.p 1 (↑(k + 1)) s t = ∏ i, S.R.rot ((k + 1) % 3) (↑s / 2 ^ ↑i % 2) (↑t / 2 ^ ↑i % 2) -/ simp [gm, kpow, g1, G3Rot.rot_eq', -Nat.cast_add]
  simp [pair_eq, Nat.one_ne_zero.ite_eq_left_iff, -ite_eq_left_iff, twisted_eq, turned_eq, h, d_eq] at H
  simp only [sum_range, ← f.gram, ← g.gram] at H
  --> H : max (E.sec i * E.top j) (E.top i * E.sec j) + E.rest i j ≤ E.th * μ ∧ ∑ x, ∑ x_1, gramOf F x x_1 * gramOf G x x_1 ≤ (1 + E.xi) * μ ^ 2 ∧ ∑ x, ∑ x_1, gramOf F x x_1 * ∑ x_2, E.rot 0 ↑x ↑x_2 * ∑ x, E.rot 0 ↑x_1 ↑x * gramOf G x_2 x ≤ (E.rho * μ) ^ 2 ∧ ∑ x, ∑ x_1, gramOf F x x_1 * ∑ x_2, E.rot 1 ↑x ↑x_2 * ∑ x, E.rot 1 ↑x_1 ↑x * gramOf G x_2 x ≤ (E.rho * μ) ^ 2
  obtain ⟨h1, h2, h3, h4⟩ := H
  --> h1 : max (E.sec i * E.top j) (E.top i * E.sec j) + E.rest i j ≤ E.th * μ
  --> h2 : ∑ x, ∑ x_1, gramOf F x x_1 * gramOf G x x_1 ≤ (1 + E.xi) * μ ^ 2
  --> h3 : ∑ x, ∑ x_1, gramOf F x x_1 * ∑ x_2, E.rot 0 ↑x ↑x_2 * ∑ x, E.rot 0 ↑x_1 ↑x * gramOf G x_2 x ≤ (E.rho * μ) ^ 2
  --> h4 : ∑ x, ∑ x_1, gramOf F x x_1 * ∑ x_2, E.rot 1 ↑x ↑x_2 * ∑ x, E.rot 1 ↑x_1 ↑x * gramOf G x_2 x ≤ (E.rho * μ) ^ 2
  refine ⟨(Sv.emat f.symm g.symm f.sv g.sv (by simp only [rest_eq' h, f.gram, g.gram])).rest.mono h1, h2, fun k hk => ?_⟩
  --> k : F3;  hk : k ≠ 0
  --> ⊢ ∑ s, ∑ t, gramOf F s t * ∑ q, gm S.p 1 k s q * ∑ r, gm S.p 1 k t r * gramOf G q r ≤ (E.rho * μ) ^ 2
  obtain rfl | rfl := (F3_cases k).resolve_left hk <;> simpa only [e]

include ok

theorem grams : (∀ s t : Fin _, E.gram s t 0 = gramOf S.Bs s t) ∧ ∀ j (s t : Fin (2 ^ S.p)), E.gram s t (j + 1) = ∑ q, S.Us q s *
    if j = 2 then S.w q * S.U q 0 ^ 2 * S.U q t else ∑ r, S.Us r t * (S.w q * S.w r * (S.Us q ⬝ᵥ S.Us r) ^ 2 *
      if j = 0 then ∑ s, S.Us q s * ∑ t, S.Us r t * gramOf S.Bs s t else S.U q 0 * S.U r 0) := by
  have c0 (g) (G : S.Sym g) (s t) : gramOf S.Bs (G.s s) (G.s t) = S.sign g s * S.sign g t * gramOf S.Bs s t := by
    simp only [gramOf, of_apply, trace, diag_apply, mul_apply, mul_sum]
    --> ⊢ ∑ i, ∑ j, S.Bs (G.s s) i j * S.Bs (G.s t) j i = ∑ x, ∑ i, S.sign g ↑s * S.sign g ↑t * (S.Bs s x i * S.Bs t i x)
    exact resum G.x fun _ => resum G.x fun _ => by simp only [G.B]; /-> x✝¹ x✝ : Fin S.chi  ⊢ S.sign g ↑s * S.Bm (↑s) x✝¹ x✝ * (S.sign g ↑t * S.Bm (↑t) x✝ x✝¹) = S.sign g ↑s * S.sign g ↑t * (S.Bs s x✝¹ x✝ * S.Bs t x✝ x✝¹) -/ ring
  have r0 (s t : Fin _) : E.phi s t = gramOf S.Bs s t := by
    rw [phi_eq, phi_g_eq, h]
    --> ⊢ S.sign (S.least 1 ↑s) ↑s * S.sign (S.least 1 ↑s) ↑t * E.rows (S.move 1 (S.least 1 ↑s) ↑s) (S.move 1 (S.least 1 ↑s) ↑t) = gramOf S.Bs s t
    refine read_bond ok (fun s t e => ?_) c0 s t
    --> e : S.least 1 ↑s = 0  ⊢ E.rows ↑s ↑t = gramOf S.Bs s t
    rw [rows_eq, h, if_pos e, sum_symm (f := fun x y => S.B s x y * S.B t x y) (by simp [B_symm])]
    --> ⊢ ∑ x ∈ range S.chi, ∑ y ∈ range S.chi, S.B (↑s) x y * S.B (↑t) x y = gramOf S.Bs s t
    simp only [sum_range]; /-> ⊢ ∑ i, ∑ i_1, S.B ↑s ↑i ↑i_1 * S.B ↑t ↑i ↑i_1 = gramOf S.Bs s t -/ exact sum_congr rfl fun _ _ => sum_congr rfl fun _ _ => congrArg _ (B_symm ..)
  refine ⟨by simpa [gram_eq], fun j s t => ?_⟩
  --> j : ℕ;  s t : Fin (2 ^ S.p)
  set M := fun q r : Fin _ => S.w q * S.w r * (S.Us q ⬝ᵥ S.Us r) ^ 2 *
    if j = 0 then ∑ s, S.Us q s * ∑ t, S.Us r t * gramOf S.Bs s t else S.U q 0 * S.U r 0
  let X (q t : Fin _) := if j = 2 then S.w q * S.U q 0 ^ 2 * S.U q t else ∑ r, S.Us r t * M q r
  have cM {g} (G : S.Sym g) (q r) : M (G.q q) (G.q r) = M q r := by
    simp only [M, G.w, G.U0, mul_sum]
    --> ⊢ (S.w ↑q * S.w ↑r * (S.Us (G.q q) ⬝ᵥ S.Us (G.q r)) ^ 2 * if j = 0 then ∑ x, ∑ i, S.Us (G.q q) x * (S.Us (G.q r) i * gramOf S.Bs x i) else S.U (↑q) 0 * S.U (↑r) 0) = S.w ↑q * S.w ↑r * (S.Us q ⬝ᵥ S.Us r) ^ 2 * if j = 0 then ∑ x, ∑ i, S.Us q x * (S.Us r i * gramOf S.Bs x i) else S.U (↑q) 0 * S.U (↑r) 0
    refine congr(_ * $(resum G.s fun _ => ?_) ^ 2 * ite _ $(resum G.s fun _ => resum G.s fun _ => ?_) _) <;> simp only [Us, G.U, c0] <;> signs
  have cX {g} (G : S.Sym g) (q t) : X (G.q q) (G.s t) = S.sign g t * X q t := by
    simp only [X, mul_ite, mul_sum, G.w, G.U0, G.U, mul_left_comm _ (S.sign _ _)]
    --> ⊢ (if j = 2 then S.sign g ↑t * (S.w ↑q * S.U (↑q) 0 ^ 2 * S.U ↑q ↑t) else ∑ r, S.Us r (G.s t) * M (G.q q) r) = if j = 2 then S.sign g ↑t * (S.w ↑q * S.U (↑q) 0 ^ 2 * S.U ↑q ↑t) else ∑ i, S.sign g ↑t * (S.Us i t * M q i)
    exact congrArg _ (resum G.q (by simp [cM, G.U, mul_assoc]))
  refine Eq.trans (by simp [gram_eq, gram_g_eq, h]) (read_bond ok (T := (E.down · · j)) (X := fun s t => ∑ q, S.Us q s * X q t)
    (fun s t e => ?_) (fun g G s t => (resum G.q fun _ => by simp only [Us, G.U, cX]; ring).trans (mul_sum ..).symm) s t)
  --> e : S.least 1 ↑s = 0  ⊢ E.down (↑s) (↑t) j = ∑ q, S.Us q s * X q t
  rw [down_eq, h, if_pos e, Q_eq, sum_range]
  --> ⊢ ∑ i, S.U ↑i ↑s * (S.sign (S.least 0 ↑i) ↑t * E.back (S.move 0 (S.least 0 ↑i) ↑i) (S.move 1 (S.least 0 ↑i) ↑t) j) = ∑ q, S.Us q s * X q t
  congr! 2 with q
  --> q : Fin (3 ^ S.p);  a✝ : q ∈ univ
  --> ⊢ S.sign (S.least 0 ↑q) ↑t * E.back (S.move 0 (S.least 0 ↑q) ↑q) (S.move 1 (S.least 0 ↑q) ↑t) j = X q t
  obtain ⟨⟨G⟩, e⟩ := least_sym ok 0 two_pos q
  --> e : S.least 0 (S.move 0 (S.least 0 ↑q) ↑q) = 0;  G : S.Sym (S.least 0 ↑q)
  simp only [G.eq] at e ⊢
  --> e : S.least 0 ↑(G.q q) = 0  ⊢ S.sign (S.least 0 ↑q) ↑t * E.back (↑(G.q q)) (↑(G.s t)) j = X q t
  suffices E.back (G.q q) (G.s t) j = X (G.q q) (G.s t) by rw [this, cX]; /-> this : E.back (↑(G.q q)) (↑(G.s t)) j = X (G.q q) (G.s t)  ⊢ S.sign (S.least 0 ↑q) ↑t * (S.sign (S.least 0 ↑q) ↑t * X q t) = X q t -/ signs
  simp only [back_eq, mix_eq, half_eq, h, e, if_true, Q_eq, d_eq]
  --> ⊢ (if j = 2 then S.w ↑(G.q q) * S.U (↑(G.q q)) 0 ^ 2 * S.U ↑(G.q q) ↑(G.s t) else ∑ x ∈ range (3 ^ S.p), S.U x ↑(G.s t) * (S.w ↑(G.q q) * S.w x * S.R.dot S.p (↑(G.q q)) x 0 ^ 2 * if j = 0 then ∑ x_1 ∈ range (2 ^ S.p), S.U x x_1 * ∑ x ∈ range (2 ^ S.p), S.U (↑(G.q q)) x * E.phi x x_1 else S.U (↑(G.q q)) 0 * S.U x 0)) = X (G.q q) (G.s t)
  simp only [sum_range, X, M, S.dot_eq, r0, mul_sum]
  congr! 5; rw [sum_comm]; /-> a✝² : ¬j = 2;  a✝¹ : x✝ ∈ univ;  a✝ : j = 0  ⊢ ∑ y, ∑ x, S.U ↑x✝ ↑x * (S.U ↑(G.q q) ↑y * gramOf S.Bs y x) = ∑ x, ∑ i, S.Us (G.q q) x * (S.Us x✝ i * gramOf S.Bs x i) -/ simp only [mul_left_comm]

theorem fam0 (v : E.singular 0 = 1) : E.Fam S.Bs 0 := ⟨(S.symm ·), by simp [grams h ok], by
  --> ⊢ Sv (S.Bs 0) (E.top 0) (E.sec 0)
  simpa [top_eq, sec_eq] using! (E.singular_e 0).sv (E.singular_eq 0 ▸ v) (by simp [h]) (S.symm 0) (by simp [h, Bm])⟩

theorem fam1 {F : _ → Matrix ι ι ℝ} (f : E.Fam F 0) (v : E.singular 1 = 1) : E.Fam (grow (cpTen S.ws S.Us) F) 1 := by
  obtain ⟨g0, g⟩ := grams h ok
  --> g0 : ∀ (s t : Fin (2 ^ S.p)), E.gram (↑s) (↑t) 0 = gramOf S.Bs s t
  --> g : ∀ (j : ℕ) (s t : Fin (2 ^ S.p)), E.gram (↑s) (↑t) (j + 1) = ∑ q, S.Us q s * if j = 2 then S.w ↑q * S.U (↑q) 0 ^ 2 * S.U ↑q ↑t else ∑ r, S.Us r t * (S.w ↑q * S.w ↑r * (S.Us q ⬝ᵥ S.Us r) ^ 2 * if j = 0 then ∑ s, S.Us q s * ∑ t, S.Us r t * gramOf S.Bs s t else S.U (↑q) 0 * S.U (↑r) 0)
  have s (s) : (hmat (cpTen S.ws S.Us) s 0).IsSymm := IsSymm.ext fun i j => (d4_cp S.ws S.Us).lr j s i 0
  refine ⟨grow_isSymm (d4_cp _ _) f.symm, by simp [gramOf_grow, f.gram, g, g0], ?_⟩
  --> ⊢ Sv (grow (cpTen S.ws S.Us) F 0) (E.top 1) (E.sec 1)
  simpa [top_eq, sec_eq] using! Sv.emat (δ := E.off) f.symm s f.sv ((E.singular_e 1).sv (E.singular_eq 1 ▸ v) (by simp [h, d_eq]) (s 0)
    fun i j => by simp [g, hmat, cpTen, Us]; congr! 1; ring) (by simp [off_eq, rest_eq' h, f.gram, g, gramOf_hmat, Us])

end G3Gap

open G3Gap G3Cert in
theorem G3Slab.slabOK (E : G3Slab) (h : E.ok = 1) :
    SlabOK E.S.p (sg E.S.tw) (E.sn 0) (E.sn 1) (slabErr (E.sn 0) (E.sn 2) (E.sn 3) (E.sn 4)) := by
  obtain ⟨ok, p0, pos, h0, t1, g1, he, v0, v1, r0, r1, r2⟩ := Nat.one_ne_zero.ite_eq_left_iff.1 (E.ok_eq ▸ h)
  --> ok : E.S.ok = 1;  p0 : 0 < E.S.p;  pos : 0 < E.Z.m11
  --> h0 : 0 ≤ E.sn 0 ∧ 0 ≤ E.sn 3 ∧ 0 ≤ E.sn 4 ∧ E.sn 4 < 0.5;  t1 : E.sn 0 < 1;  g1 : E.g2 < 1
  --> he : (E.Z.g0 + E.g2 / (1 - E.g2)) / (1 - E.sn 0) ≤ E.sn 2 - |Real.log E.Z.kap - E.sn 1|
  --> v0 : E.ring.singular 0 = 1;  v1 : E.ring.singular 1 = 1;  r0 : E.ring.pair 0 0 E.Z.m = 1
  --> r1 : E.ring.pair 1 0 E.Z.t = 1;  r2 : E.ring.pair 1 1 (E.mu / Real.exp E.Z.g0) = 1
  obtain ⟨f, c, hc, ft, tr, sv⟩ := exists_gauge (E.S.symm (2 ^ E.S.p))
  --> f : Matrix (Fin E.S.chi) (Fin E.S.chi) ℝ →ₐ[ℝ] Matrix (Fin E.S.chi) (Fin E.S.chi) ℝ
  --> c : Fin E.S.chi → ℝ;  hc : f (E.S.Bm (2 ^ E.S.p)) = diagonal c
  --> ft : ∀ (X : Matrix (Fin E.S.chi) (Fin E.S.chi) ℝ), (f X)ᵀ = f Xᵀ
  --> tr : ∀ (X : Matrix (Fin E.S.chi) (Fin E.S.chi) ℝ), (f X).trace = X.trace
  --> sv : ∀ (X : Matrix (Fin E.S.chi) (Fin E.S.chi) ℝ) (n t : ℝ), X.IsSymm → Sv X n t → Sv (f X) n t
  obtain ⟨z, Y⟩ := G3Cert.sound E.Z_S_eq ok hc ft tr rfl rfl
  --> z : E.Z.m00 = z00 c ∧ E.Z.m10 = z10 (fun s => f (E.S.Bs s)) c ∧ E.Z.m11 = z11 (cpTen E.S.ws E.S.Us) (fun s => f (E.S.Bs s)) c ∧ E.Z.dot 6 6 = z20 (fun s => f (E.S.Bs s)) c
  --> Y : fro (Ymat (cpTen E.S.ws E.S.Us) (fun s => f (E.S.Bs s)) c (E.Z.m * E.Z.kap ^ 2)) ≤ E.Z.Y
  have s := E.ring_S_eq
  --> s : E.ring.S = E.S
  obtain ⟨a1, a2, a3⟩ := fam0 s ok v0
  --> a1 : ∀ (s : Fin (2 ^ E.S.p)), (E.S.Bs s).IsSymm
  --> a2 : ∀ (s t : Fin (2 ^ E.S.p)), gramOf E.S.Bs s t = E.ring.gram (↑s) (↑t) 0
  --> a3 : Sv (E.S.Bs 0) (E.ring.top 0) (E.ring.sec 0)
  have f0 : E.ring.Fam (fun s => f (E.S.Bs s)) 0 :=
    ⟨by simp [Matrix.IsSymm, ft, E.S.symm], by simpa only [gramOf, ← map_mul, tr], sv _ _ _ (a1 0) a3⟩
  have f1 := fam1 s ok f0 v1
  --> f1 : E.ring.Fam (grow (cpTen E.S.ws E.S.Us) fun s => f (E.S.Bs s)) 1
  have R := And.intro (ring2 s f0 f0 r0) (And.intro (ring2 s f1 f0 r1) (ring2 s f1 f1 r2))
  --> R : Ring2 (fun s => f (E.S.Bs s)) (fun s => f (E.S.Bs s)) (gm E.S.p 1) E.Z.m E.ring.th E.ring.xi E.ring.rho ∧ Ring2 (grow (cpTen E.S.ws E.S.Us) fun s => f (E.S.Bs s)) (fun s => f (E.S.Bs s)) (gm E.S.p 1) E.Z.t E.ring.th E.ring.xi E.ring.rho ∧ Ring2 (grow (cpTen E.S.ws E.S.Us) fun s => f (E.S.Bs s)) (grow (cpTen E.S.ws E.S.Us) fun s => f (E.S.Bs s)) (gm E.S.p 1) (E.mu / Real.exp E.Z.g0) E.ring.th E.ring.xi E.ring.rho
  simp only [mu_eq, t_eq, m_eq, kap_eq, g0_eq, z, ring_th_eq, ring_xi_eq, ring_rho_eq] at R pos he
  --> pos : 0 < z11 (cpTen E.S.ws E.S.Us) (fun s => f (E.S.Bs s)) c
  --> he : (Real.log (z20 (fun s => f (E.S.Bs s)) c * z00 c / z10 (fun s => f (E.S.Bs s)) c ^ 2) + E.g2 / (1 - E.g2)) / (1 - E.sn 0) ≤ E.sn 2 - |Real.log (z11 (cpTen E.S.ws E.S.Us) (fun s => f (E.S.Bs s)) c * z00 c / z10 (fun s => f (E.S.Bs s)) c ^ 2) - E.sn 1|
  have C : Cert _ _ c := ⟨d4_cp _ _, f0.symm, pos⟩
  --> C : Cert (cpTen E.S.ws E.S.Us) (fun s => f (E.S.Bs s)) c
  obtain ⟨z0, z1, -⟩ := C.all_pos
  --> z0 : 0 < z00 c;  z1 : 0 < z10 (fun s => f (E.S.Bs s)) c
  have m0 : 0 < E.mu := by simp only [mu_eq, m_eq, kap_eq, z]; /-> ⊢ 0 < z10 (fun s => f (E.S.Bs s)) c / z00 c * (z11 (cpTen E.S.ws E.S.Us) (fun s => f (E.S.Bs s)) c * z00 c / z10 (fun s => f (E.S.Bs s)) c ^ 2) ^ 2 -/ positivity
  refine SlabOK.round (Gauge.slabOK (frame_Um _) p0 E.S.a_eq C h0 t1 R.1 R.2.1 R.2.2 ?_) h0.1
  --> ⊢ (gam0 (fun s => f (E.S.Bs s)) c + gam2 (cpTen E.S.ws E.S.Us) (fun s => f (E.S.Bs s)) c) / (1 - E.sn 0) ≤ E.sn 2 - |Real.log (kappa (cpTen E.S.ws E.S.Us) (fun s => f (E.S.Bs s)) c) - E.sn 1|
  have t := sub_pos.2 t1
  --> t : 0 < 1 - E.sn 0
  grw [C.gam2_le g1 (mu := E.mu) (by grw [frob2_le_of_fro (E.mu_eq ▸ Y)]; simp [g2_eq, z, m0.ne', z1.ne'])]; /-> ⊢ (gam0 (fun s => f (E.S.Bs s)) c + E.g2 / (1 - E.g2)) / (1 - E.sn 0) ≤ … -/ exact he

theorem G3Slabs.sound (P : G3Slabs) (j) (hj : j < P.ns) :
    SlabOK (P.sp j 0) (sg (P.sp j 1)) (P.sn j 0) (P.sn j 1) (slabErr (P.sn j 0) (P.sn j 2) (P.sn j 3) (P.sn j 4)) := by
  simpa using (P.slab_e j).slabOK (P.slab_eq j ▸ prod_eq_one_iff.1 P.slabs j (mem_range.2 hj))

end Ice
end
end

section -- Ice.Ladder
/-! What comp/Ladder.py proves (owner: helper5). -/

namespace Ice.Ladder
open Matrix Finset Gauge

attribute [local irreducible] MS

structure Holds (z : ℝ) (a b : ℕ) (ε η : F3ˣ) (c : ℕ) (V : ℝ) : Prop where
  ha : Ev a
  hb : Ev b
  top : c = 0 → nrm (MS z a b ε η) ≤ V
  rest : c = 1 → Rest (MS z a b ε η) V ∧ ∃ p, Dominant (MS z a b ε η) p
  tr : Ev c → trS z a b ε η c ≤ V

structure Inputs (P : Ladder) : Prop where
  base : trS 1 4 2 1 1 4 ≤ P.W
  slabs : ∀ j < P.ns, SlabOK (P.sp j 0) (sg (P.sp j 1)) (P.sn j 0) (P.sn j 1) (slabErr (P.sn j 0) (P.sn j 2) (P.sn j 3) (P.sn j 4))

structure Scale (P : Ladder) (z : ℝ) : Prop extends Inputs P where
  lo : P.zlo ≤ z
  hi : z ≤ 1

variable {P : Ladder} {z V t u : ℝ} {i a b e h c r p m : ℕ}

theorem Scale.ray (S : P.Scale z) (j b : ℕ) : 0 < P.ray j b ∧
    P.ray j b ≤ z ^ (P.sp j 0 * b) * Real.exp (b * P.sn j 1 - slabErr (P.sn j 0) (P.sn j 2) (P.sn j 3) (P.sn j 4) b) := by
  obtain ⟨-, -, z0, -⟩ := P.params
  --> z0 : 0 < P.zlo
  rw [P.ray_eq, P.err_eq]
  --> ⊢ 0 < P.zlo ^ (P.sp j 0 * b) * Real.exp (↑b * P.sn j 1 - (↑b * P.sn j 2 + (P.sn j 3 * P.sn j 0 ^ (b - 2) - 2 * Real.log (1 - 2 * P.sn j 4 ^ b)))) ∧ P.zlo ^ (P.sp j 0 * b) * Real.exp (↑b * P.sn j 1 - (↑b * P.sn j 2 + (P.sn j 3 * P.sn j 0 ^ (b - 2) - 2 * Real.log (1 - 2 * P.sn j 4 ^ b)))) ≤ …
  exact ⟨by positivity, by grw [S.lo, slabErr]⟩

theorem Scale.low (S : P.Scale z) (ha : Ev a) (hb : Ev b) (lb : b ≤ P.L) (hp : 0 < p) (e : ℕ) :
    P.low a b e p ≤ trS z p b (sg e) 1 a := by
  obtain ⟨hL, -, z0, -⟩ := P.params
  --> hL : P.L % 2 = 0 ∧ 0 < P.L;  z0 : 0 < P.zlo
  rw [P.low_eq]
  --> ⊢ (if P.low_j e p < P.ns ∧ P.sp (P.low_j e p) 0 = p ∧ P.sp (P.low_j e p) 1 = e then Real.exp (Real.log (P.ray (P.low_j e p) P.L) / ↑P.L) ^ (a * b) else 0) ≤ trS z p b (sg e) 1 a
  generalize P.low_j e p = j
  --> j : ℕ
  --> ⊢ (if j < P.ns ∧ P.sp j 0 = p ∧ P.sp j 1 = e then Real.exp (Real.log (P.ray j P.L) / ↑P.L) ^ (a * b) else 0) ≤ trS z p b (sg e) 1 a
  split_ifs with H
  swap; /-> H : ¬(j < P.ns ∧ P.sp j 0 = p ∧ P.sp j 1 = e)  ⊢ 0 ≤ trS z p b (sg e) 1 a -/ exact trS_nonneg ha
  --> H : j < P.ns ∧ P.sp j 0 = p ∧ P.sp j 1 = e
  --> ⊢ Real.exp (Real.log (P.ray j P.L) / ↑P.L) ^ (a * b) ≤ trS z p b (sg e) 1 a
  obtain ⟨hj, rfl, rfl⟩ := H
  --> hj : j < P.ns;  hp : 0 < P.sp j 0
  --> ⊢ Real.exp (Real.log (P.ray j P.L) / ↑P.L) ^ (a * b) ≤ trS z (P.sp j 0) b (sg (P.sp j 1)) 1 a
  refine (trS_mono ha hb hp le_rfl lb (Real.exp_nonneg _)).2 (le_trans ?_ (nrm_pow_le_trace MS_symm ha.even ha.2))
  --> ⊢ Real.exp (Real.log (P.ray j P.L) / ↑P.L) ^ (a * P.L) ≤ nrm (MS z (P.sp j 0) P.L (sg (P.sp j 1)) 1) ^ a
  obtain ⟨r0, r1⟩ := S.ray j P.L
  --> r0 : 0 < P.ray j P.L
  --> r1 : P.ray j P.L ≤ z ^ (P.sp j 0 * P.L) * Real.exp (↑P.L * P.sn j 1 - slabErr (P.sn j 0) (P.sn j 2) (P.sn j 3) (P.sn j 4) P.L)
  rw [pow_mul', ← Real.exp_nat_mul, mul_div_cancel₀ _ (by simp [hL.2.ne']), Real.exp_log r0]
  --> ⊢ P.ray j P.L ^ a ≤ nrm (MS z (P.sp j 0) P.L (sg (P.sp j 1)) 1) ^ a
  exact pow_le_pow_left₀ r0.le (r1.trans (S.slabs j hj z (z0.trans_le S.lo) _ hL).1) _

theorem Scale.step (S : P.Scale z) (ax : P.nabs ≤ i → nrm (MS z P.L P.L 1 1) = P.ell ^ (P.L * P.L))
    (ih : ∀ {a b e h c}, 0 < P.U i a b e h c → Holds z a b (sg e) (sg h) c (P.U i a b e h c))
    (H : P.rule i a b e h c r p m V t u = 1) : Holds z a b (sg e) (sg h) c V := by
  obtain ⟨hL, l0, z0, -⟩ := P.params
  --> hL : P.L % 2 = 0 ∧ 0 < P.L;  l0 : 0 < P.ell;  z0 : 0 < P.zlo
  replace z0 := z0.trans_le S.lo
  --> z0 : 0 < z
  simp only [P.rule_eq, P.rule_norms_eq, P.rule_traces_eq, P.rule_powers_eq, P.rule_gaps_eq, Nat.one_ne_zero.ite_eq_left_iff,
    P.rule_top_eq, P.rule_th_eq, P.rule_tr_eq, P.lo_eq] at H
  obtain ⟨ha, hb, hp, la, lb, V0, t0, ⟨rfl, H⟩ | ⟨hc, H⟩ | ⟨hi, rfl, u4, u6, hd, H⟩⟩ := H
  --> ha : a % 2 = 0 ∧ 0 < a;  hb : b % 2 = 0 ∧ 0 < b;  hp : p % 2 = 0 ∧ 0 < p;  la : a ≤ P.L;  lb : b ≤ P.L
  --> V0 : 0 ≤ V;  t0 : 0 ≤ t
  --> H : r = 0 ∧ P.nabs ≤ i ∧ a = P.L ∧ b = P.L ∧ e = 0 ∧ P.ell ^ (a * b) ≤ V ∨ r = 1 ∧ 0 < P.U i a b e h p ∧ P.U i a b e h p ≤ V ^ p ∨ r = 2 ∧ e = 0 ∧ 0 < P.U i a b e m 0 ∧ P.U i a b e m 0 ≤ V ∨ r = 3 ∧ h = 0 ∧ m < P.ns ∧ P.sp m 0 = a ∧ P.sp m 1 = e ∧ 0 < P.U i a b e h p ∧ P.sn m 0 ≤ t ∧ t < 1 ∧ P.U i a b e h p ≤ (1 + t ^ p) * P.ray m b ^ p ∧ Real.exp (↑b * P.sn m 1 + (1 + t) / (1 - t) * P.err m b) ≤ V
  --> ⊢ Holds z a b (sg e) (sg h) 0 V
  · refine ⟨ha, hb, fun _ => ?_, by simp, by simp⟩
    --> x✝ : 0 = 0  ⊢ nrm (MS z a b (sg e) (sg h)) ≤ V
    obtain ⟨-, hi, rfl, rfl, rfl, H⟩ | ⟨-, u, H⟩ | ⟨-, rfl, u, H⟩ | ⟨-, rfl, hm, rfl, rfl, u, t1, t2, T, H⟩ := H
    --> hi : P.nabs ≤ i;  ha : P.L % 2 = 0 ∧ 0 < P.L;  la : P.L ≤ P.L;  hb : P.L % 2 = 0 ∧ 0 < P.L
    --> lb : P.L ≤ P.L;  H : P.ell ^ (P.L * P.L) ≤ V  ⊢ nrm (MS z P.L P.L (sg 0) (sg h)) ≤ V
    · exact (nrmS_sector ha hb).trans ((ax hi).trans_le H)
    --> u : 0 < P.U i a b e h p;  H : P.U i a b e h p ≤ V ^ p
    · exact nrm_le_of_trace MS_symm (Ev.even hp) hp.2 V0 (((ih u).tr hp).trans H)
    --> u : 0 < P.U i a b 0 m 0;  H : P.U i a b 0 m 0 ≤ V  ⊢ nrm (MS z a b (sg 0) (sg h)) ≤ V
    · exact (nrmS_sector ha hb).trans (((ih u).top rfl).trans H)
    --> hm : m < P.ns;  ha : P.sp m 0 % 2 = 0 ∧ 0 < P.sp m 0;  la : P.sp m 0 ≤ P.L
    --> u : 0 < P.U i (P.sp m 0) b (P.sp m 1) 0 p;  t1 : P.sn m 0 ≤ t;  t2 : t < 1
    --> T : P.U i (P.sp m 0) b (P.sp m 1) 0 p ≤ (1 + t ^ p) * P.ray m b ^ p
    --> H : Real.exp (↑b * P.sn m 1 + (1 + t) / (1 - t) * P.err m b) ≤ V
    --> ⊢ nrm (MS z (P.sp m 0) b (sg (P.sp m 1)) (sg 0)) ≤ V
    · obtain ⟨r0, r1⟩ := S.ray m b
      --> r0 : 0 < P.ray m b
      --> r1 : P.ray m b ≤ z ^ (P.sp m 0 * b) * Real.exp (↑b * P.sn m 1 - slabErr (P.sn m 0) (P.sn m 2) (P.sn m 3) (P.sn m 4) b)
      grw [sg_zero, (S.slabs m hm z z0 b hb).2 p t hp t1 t2 (((ih u).tr hp).trans (by grw [T, r1])), S.hi, ← H, P.err_eq, one_pow, one_mul, slabErr]
  --> ha : a % 2 = 0 ∧ 0 < a;  hb : b % 2 = 0 ∧ 0 < b;  hp : p % 2 = 0 ∧ 0 < p;  la : a ≤ P.L;  lb : b ≤ P.L
  --> V0 : 0 ≤ V;  t0 : 0 ≤ t;  hc : c % 2 = 0 ∧ 0 < c
  · refine ⟨ha, hb, by omega, by omega, fun _ => ?_⟩
    --> x✝ : Ev c  ⊢ trS z a b (sg e) (sg h) c ≤ V
    obtain (⟨-, rfl, rfl, rfl, rfl, rfl, H⟩ | ⟨-, rfl, u, H⟩ | ⟨-, u, H⟩ | ⟨-, rfl, u, v, H⟩) | ⟨-, l, u, v, T, H⟩ |
      ⟨-, rfl, la, lb, u0, u, v, T1, T2, H⟩ := H
    --> ha : 4 % 2 = 0 ∧ 0 < 4;  la : 4 ≤ P.L;  hb : 2 % 2 = 0 ∧ 0 < 2;  lb : 2 ≤ P.L;  H : P.W ≤ V
    --> hc : 4 % 2 = 0 ∧ 0 < 4;  x✝ : Ev 4  ⊢ trS z 4 2 (sg 0) (sg 0) 4 ≤ V
    · have : 0 ≤ trS 1 4 2 1 1 4 := trS_nonneg hc
      grw [← H, ← S.base, sg_zero, trS, MS_smul, smul_pow, trace_smul, smul_eq_mul, S.hi]; /-> ⊢ (1 ^ (4 * 2)) ^ 4 * (MS 1 4 2 1 1 ^ 4).trace ≤ trS 1 4 2 1 1 4 -/ simp
    --> u : 0 < P.U i a c e 0 b;  H : P.U i a c e 0 b ≤ V  ⊢ trS z a b (sg e) (sg 0) c ≤ V
    · exact (trS_swap ha.2 hb.2 hc.2).trans_le (((ih u).tr hb).trans H)
    --> u : 0 < P.U i b a 0 0 c;  H : P.U i b a 0 0 c ≤ V
    · grw [trS_sector ha.2 hb.2 hc, trS_twist ha hb.2 hc.2, trS_flip ha.2 hb.2 hc.2]; /-> ⊢ trS z b a 1 1 c ≤ V -/ exact ((ih u).tr hc).trans H
    --> u : 0 < P.U i c b 0 0 a;  v : 0 < P.U i c b h 0 a;  H : P.U i c b 0 0 a + P.U i c b h 0 a ≤ 2 * V
    --> ⊢ trS z a b (sg 0) (sg h) c ≤ V
    · exact le_of_mul_le_mul_left ((trS_even ha.2 hb.2 hc.2 _).trans_le ((add_le_add ((ih u).tr ha) ((ih v).tr ha)).trans H)) two_pos
    --> l : p ≤ c;  u : 0 < P.U i a b e h 0;  v : 0 < P.U i a b e h p
    --> T : P.U i a b e h p ≤ P.U i a b e h 0 ^ p + t ^ p;  H : P.U i a b e h 0 ^ c + t ^ c ≤ V
    · exact (trace_majorize MS_symm (Ev.even hp) hp.2 l ((ih u).top rfl) t0 (((ih v).tr hp).trans T)).trans H
    --> la : m ≤ a;  lb : m ≤ b;  u0 : 0 ≤ u✝;  u : 0 < P.U i m m 0 0 c;  v : 0 < P.U i m m 0 h c
    --> T1 : P.U i m m 0 0 c ≤ u✝ ^ (m * m);  T2 : 2 * P.U i m m 0 h c ≤ u✝ ^ (m * m) + t ^ (m * m)
    --> H : u✝ ^ (a * b) + t ^ (a * b) ≤ 2 * V  ⊢ trS z a b (sg 0) (sg h) c ≤ V
    · exact le_of_mul_le_mul_left ((trS_grow (ih u).ha (ih u).ha hc la lb u0 t0 (((ih u).tr hc).trans T1)
        (by grw [← T2, ← (ih v).tr hc, sg_zero])).trans H) two_pos
  --> ha : a % 2 = 0 ∧ 0 < a;  hb : b % 2 = 0 ∧ 0 < b;  hp : p % 2 = 0 ∧ 0 < p;  la : a ≤ P.L;  lb : b ≤ P.L
  --> V0 : 0 ≤ V;  t0 : 0 ≤ t;  hi : P.nabs ≤ i;  u4 : 0 < P.U i a b 0 h p;  u6 : 0 < P.U i a b 0 h (p + 2)
  --> hd : P.U i a b 0 h p < 2 * (P.ell ^ (a * b)) ^ p  ⊢ Holds z a b (sg 0) (sg h) c V
  have lo := nrmS_mono (η := sg h) ha hb la lb l0.le (ax hi).ge
  --> lo : P.ell ^ (a * b) ≤ nrm (MS z a b 1 (sg h))
  replace u4 := (ih u4).tr hp
  --> u4 : trS z a b (sg 0) (sg h) p ≤ P.U i a b 0 h p
  replace u6 := (ih u6).tr (by omega)
  --> u6 : trS z a b (sg 0) (sg h) (p + 2) ≤ P.U i a b 0 h (p + 2)
  rw [sg_zero] at u4 u6 ⊢
  --> u4 : trS z a b 1 (sg h) p ≤ P.U i a b 0 h p;  u6 : trS z a b 1 (sg h) (p + 2) ≤ P.U i a b 0 h (p + 2)
  --> ⊢ Holds z a b 1 (sg h) c V
  have D := dominant_MS hp (by positivity) lo (u4.trans_lt hd)
  --> D : Dominant (MS z a b 1 (sg h)) p
  have q {k4 k5 k6 : ℝ} (h4 : 0 ≤ k4) (h5 : 0 ≤ k5) (h6 : 0 ≤ k6) : letI X (c : ℕ) := trS z a b 1 (sg h) c - (P.ell ^ (a * b)) ^ c
      k6 * X (p + 2) - k5 * X (p + 1) + k4 * X p ≤ P.quad i a b h p k4 k5 k6 := by
    have l := S.low ha hb lb p.succ_pos
    --> l : ∀ (e : ℕ), P.low a b e p.succ ≤ trS z p.succ b (sg e) 1 a
    simp only [P.quad_eq, P.lo_eq]
    --> ⊢ k6 * (trS z a b 1 (sg h) (p + 2) - (P.ell ^ (a * b)) ^ (p + 2)) - k5 * (trS z a b 1 (sg h) (p + 1) - (P.ell ^ (a * b)) ^ (p + 1)) + k4 * (trS z a b 1 (sg h) p - (P.ell ^ (a * b)) ^ p) ≤ k6 * (P.U i a b 0 h (p + 2) - (P.ell ^ (a * b)) ^ (p + 2)) - k5 * ((P.low a b 0 (p + 1) + P.low a b h (p + 1)) / 2 - (P.ell ^ (a * b)) ^ (p + 1)) + k4 * (P.U i a b 0 h p - (P.ell ^ (a * b)) ^ p)
    gcongr
    --> ⊢ (P.low a b 0 (p + 1) + P.low a b h (p + 1)) / 2 ≤ trS z a b 1 (sg h) (p + 1)
    grw [div_le_iff₀' two_pos, l, l, trS_even ha.2 hb.2 p.succ_pos, sg_zero]
  obtain ⟨-, rfl, hm, u, t1, hk, h5, H⟩ | ⟨-, rfl, t1, t2, hm, hY, H⟩ := H
  --> hm : m % 2 = 1;  u : 0 < P.U i a b 0 h 0;  t1 : t < P.U i a b 0 h 1
  --> hk : 0 ≤ P.K4 (P.U i a b 0 h 1) t m ∧ 0 ≤ P.K6 (P.U i a b 0 h 1) t m ∧ P.K5 (P.U i a b 0 h 1) t m ≤ P.K6 (P.U i a b 0 h 1) t m * P.ell ^ (a * b)
  --> h5 : 0 ≤ P.K5 (P.U i a b 0 h 1) t m
  --> H : P.U i a b 0 h 0 ^ (p + (m + 1)) + P.quad i a b h p (P.K4 (P.U i a b 0 h 1) t m) (P.K5 (P.U i a b 0 h 1) t m) (P.K6 (P.U i a b 0 h 1) t m) ≤ V
  --> ⊢ Holds z a b 1 (sg h) (p + (m + 1)) V
  · refine ⟨ha, hb, by omega, by omega, fun _ => le_trans ?_ H⟩
    --> x✝ : Ev (p + (m + 1))
    --> ⊢ trS z a b 1 (sg h) (p + (m + 1)) ≤ P.U i a b 0 h 0 ^ (p + (m + 1)) + P.quad i a b h p (P.K4 (P.U i a b 0 h 1) t m) (P.K5 (P.U i a b 0 h 1) t m) (P.K6 (P.U i a b 0 h 1) t m)
    exact (D.radau (trS_nonneg' ha hb.2 p.succ_pos) ((ih (t0.trans_lt t1)).rest rfl).1 (by positivity) lo t0 t1
      (P.K6_eq ..) (P.K5_eq ..) (P.K4_eq ..) hk).trans (add_le_add (pow_le_pow_left₀ (nrm_nonneg _) ((ih u).top rfl) _) (q hk.1 h5 hk.2.1))
  --> t1 : 2 * t ≤ P.ell ^ (a * b);  t2 : t ≤ V
  --> hm : m = 0 ∨ a = b ∧ a % (2 ^ m * 2) = 0 ∧ 2 ^ m * (p + 2) ≤ a
  --> hY : ∀ l < m, ∀ k < 3, |P.Y i a b h p l k| < (P.ell ^ (a * b)) ^ (p + k)
  --> H : P.quad i a b h p (t ^ 2) (2 * t) 1 + ∑ l ∈ range m, 3 * 4 ^ l * (P.Y i a b h p l 2 + 2 * t * P.Y i a b h p l 1 + t ^ 2 * P.Y i a b h p l 0) < 4 ^ m * (V ^ p * (V - t) ^ 2)
  --> ⊢ Holds z a b 1 (sg h) 1 V
  refine ⟨ha, hb, by simp, fun _ => ⟨?_, p, D⟩, by simp⟩
  --> x✝ : 1 = 1  ⊢ Rest (MS z a b 1 (sg h)) V
  refine rest_MS (Y := P.Y i a b h p) ha hb hp l0.le lo (u4.trans_lt hd) t0 t1 t2 hm (fun n hn r hr => ?_) ?_
  --> n : ℕ;  hn : n < m;  hr : r < 3
  --> ⊢ trS z (2 ^ (n + 1) * (p + r)) b 1 (sg h) (a / 2 ^ (n + 1)) - (P.ell ^ (a * b)) ^ (p + r) ≤ P.Y i a b h p n r ∧ P.Y i a b h p n r < (P.ell ^ (a * b)) ^ (p + r)
  · obtain ⟨y1, y2⟩ := abs_lt.1 (hY n hn r hr)
    --> y1 : -(P.ell ^ (a * b)) ^ (p + r) < P.Y i a b h p n r
    --> y2 : P.Y i a b h p n r < (P.ell ^ (a * b)) ^ (p + r)
    refine ⟨?_, y2⟩
    --> ⊢ trS z (2 ^ (n + 1) * (p + r)) b 1 (sg h) (a / 2 ^ (n + 1)) - (P.ell ^ (a * b)) ^ (p + r) ≤ P.Y i a b h p n r
    rw [P.Y_eq, P.lo_eq] at y1 ⊢
    --> y1 : -(P.ell ^ (a * b)) ^ (p + r) < P.U i (2 ^ (n + 1) * (p + r)) b 0 h (a / 2 ^ (n + 1)) - (P.ell ^ (a * b)) ^ (p + r)
    --> ⊢ … ≤ P.U i (2 ^ (n + 1) * (p + r)) b 0 h (a / 2 ^ (n + 1)) - (P.ell ^ (a * b)) ^ (p + r)
    refine sub_le_sub_right ((ih (e := 0) (by linarith)).tr ?_) _
    --> ⊢ Ev (a / 2 ^ (n + 1))
    obtain ⟨g, rfl⟩ := (mul_dvd_mul_right (pow_dvd_pow 2 hn) 2).trans (Nat.dvd_of_mod_eq_zero (hm.resolve_left (by omega)).2.1)
    --> g : ℕ;  ha : 2 ^ n.succ * 2 * g % 2 = 0 ∧ 0 < 2 ^ n.succ * 2 * g;  la : 2 ^ n.succ * 2 * g ≤ P.L
    --> hd : P.U i (2 ^ n.succ * 2 * g) b 0 h p < 2 * (P.ell ^ (2 ^ n.succ * 2 * g * b)) ^ p
    --> lo : P.ell ^ (2 ^ n.succ * 2 * g * b) ≤ nrm (MS z (2 ^ n.succ * 2 * g) b 1 (sg h))
    --> u4 : trS z (2 ^ n.succ * 2 * g) b 1 (sg h) p ≤ P.U i (2 ^ n.succ * 2 * g) b 0 h p
    --> u6 : trS z (2 ^ n.succ * 2 * g) b 1 (sg h) (p + 2) ≤ P.U i (2 ^ n.succ * 2 * g) b 0 h (p + 2)
    --> D : Dominant (MS z (2 ^ n.succ * 2 * g) b 1 (sg h)) p
    --> q : ∀ {k4 k5 k6 : ℝ}, 0 ≤ k4 → 0 ≤ k5 → 0 ≤ k6 → k6 * (fun c => trS z (2 ^ n.succ * 2 * g) b 1 (sg h) c - (P.ell ^ (2 ^ n.succ * 2 * g * b)) ^ c) (p + 2) - k5 * (fun c => trS z (2 ^ n.succ * 2 * g) b 1 (sg h) c - (P.ell ^ (2 ^ n.succ * 2 * g * b)) ^ c) (p + 1) + k4 * (fun c => trS z (2 ^ n.succ * 2 * g) b 1 (sg h) c - (P.ell ^ (2 ^ n.succ * 2 * g * b)) ^ c) p ≤ P.quad i (2 ^ n.succ * 2 * g) b h p k4 k5 k6
    --> t1 : 2 * t ≤ P.ell ^ (2 ^ n.succ * 2 * g * b)
    --> hm : m = 0 ∨ 2 ^ n.succ * 2 * g = b ∧ 2 ^ n.succ * 2 * g % (2 ^ m * 2) = 0 ∧ 2 ^ m * (p + 2) ≤ 2 ^ n.succ * 2 * g
    --> hY : ∀ l < m, ∀ k < 3, |P.Y i (2 ^ n.succ * 2 * g) b h p l k| < (P.ell ^ (2 ^ n.succ * 2 * g * b)) ^ (p + k)
    --> H : P.quad i (2 ^ n.succ * 2 * g) b h p (t ^ 2) (2 * t) 1 + ∑ l ∈ range m, 3 * 4 ^ l * (P.Y i (2 ^ n.succ * 2 * g) b h p l 2 + 2 * t * P.Y i (2 ^ n.succ * 2 * g) b h p l 1 + t ^ 2 * P.Y i (2 ^ n.succ * 2 * g) b h p l 0) < 4 ^ m * (V ^ p * (V - t) ^ 2)
    --> y1 : -(P.ell ^ (2 ^ n.succ * 2 * g * b)) ^ (p + r) < P.U i (2 ^ (n + 1) * (p + r)) b 0 h (2 ^ n.succ * 2 * g / 2 ^ (n + 1)) - (P.ell ^ (2 ^ n.succ * 2 * g * b)) ^ (p + r)
    --> y2 : P.Y i (2 ^ n.succ * 2 * g) b h p n r < (P.ell ^ (2 ^ n.succ * 2 * g * b)) ^ (p + r)
    --> ⊢ Ev (2 ^ n.succ * 2 * g / 2 ^ (n + 1))
    simpa [mul_assoc, Ev] using ha.2
  --> ⊢ filt (fun c => trS z a b 1 (sg h) c - (P.ell ^ (a * b)) ^ c) p t + ∑ n ∈ range m, 3 * 4 ^ n * (P.Y i a b h p n 2 + 2 * t * P.Y i a b h p n 1 + t ^ 2 * P.Y i a b h p n 0) < 4 ^ m * (V ^ p * (V - t) ^ 2)
  · unfold filt; /-> ⊢ … (p + 2) - 2 * t * (fun c => trS z a b 1 (sg h) c - (P.ell ^ (a * b)) ^ c) (p + 1) + t ^ 2 * (fun c => trS z a b 1 (sg h) c - (P.ell ^ (a * b)) ^ c) p + … < 4 ^ m * (V ^ p * (V - t) ^ 2) -/ linarith [q (sq_nonneg t) (mul_nonneg zero_le_two t0) zero_le_one]

theorem Scale.holds (S : P.Scale z) (hi : i ≤ P.n) (ax : P.nabs < i → nrm (MS z P.L P.L 1 1) = P.ell ^ (P.L * P.L))
    (u : 0 < P.U i a b e h c) : Holds z a b (sg e) (sg h) c (P.U i a b e h c) := by
  induction i using Nat.strong_induction_on generalizing a b e h c with | _ i ih
  --> ih : ∀ m < i, ∀ {a b e h c : ℕ}, m ≤ P.n → (P.nabs < m → nrm (MS z P.L P.L 1 1) = P.ell ^ (P.L * P.L)) → 0 < P.U m a b e h c → Holds z a b (sg e) (sg h) c (P.U m a b e h c)
  rw [P.U_eq] at u ⊢
  --> u : 0 < if P.U_j i a b e h c < i ∧ P.key (P.U_j i a b e h c) 0 = a ∧ P.key (P.U_j i a b e h c) 1 = b ∧ P.key (P.U_j i a b e h c) 2 = e ∧ P.key (P.U_j i a b e h c) 3 = h ∧ P.key (P.U_j i a b e h c) 4 = c then P.val (P.U_j i a b e h c) 0 else 0
  --> ⊢ Holds z a b (sg e) (sg h) c (if P.U_j i a b e h c < i ∧ P.key (P.U_j i a b e h c) 0 = a ∧ P.key (P.U_j i a b e h c) 1 = b ∧ P.key (P.U_j i a b e h c) 2 = e ∧ P.key (P.U_j i a b e h c) 3 = h ∧ P.key (P.U_j i a b e h c) 4 = c then P.val (P.U_j i a b e h c) 0 else 0)
  generalize P.U_j i a b e h c = j at *
  --> j : ℕ
  --> u : 0 < if j < i ∧ P.key j 0 = a ∧ P.key j 1 = b ∧ P.key j 2 = e ∧ P.key j 3 = h ∧ P.key j 4 = c then P.val j 0 else 0
  --> ⊢ Holds z a b (sg e) (sg h) c (if j < i ∧ P.key j 0 = a ∧ P.key j 1 = b ∧ P.key j 2 = e ∧ P.key j 3 = h ∧ P.key j 4 = c then P.val j 0 else 0)
  split_ifs at u ⊢ with H
  swap; /-> H : ¬(j < i ∧ P.key j 0 = a ∧ P.key j 1 = b ∧ P.key j 2 = e ∧ P.key j 3 = h ∧ P.key j 4 = c);  u : 0 < 0  ⊢ Holds z a b (sg e) (sg h) c 0 -/ simp at u
  --> H : j < i ∧ P.key j 0 = a ∧ P.key j 1 = b ∧ P.key j 2 = e ∧ P.key j 3 = h ∧ P.key j 4 = c
  --> u : 0 < P.val j 0  ⊢ Holds z a b (sg e) (sg h) c (P.val j 0)
  obtain ⟨hj, rfl, rfl, rfl, rfl, rfl⟩ := H
  --> hj : j < i
  --> ⊢ Holds z (P.key j 0) (P.key j 1) (sg (P.key j 2)) (sg (P.key j 3)) (P.key j 4) (P.val j 0)
  exact S.step (fun _ => ax (by omega)) (ih j hj (by omega) fun _ => ax (by omega)) (P.steps j (by omega))

theorem Inputs.top (I : P.Inputs) (u : 0 < P.U P.nabs a b 0 0 0) : nrm (MS 1 a b 1 1) ≤ P.U P.nabs a b 0 0 0 :=
  have ⟨_, _, _, z1, hn⟩ := P.params
  (Scale.holds ⟨I, z1, le_rfl⟩ hn (by simp) u).top rfl

theorem Inputs.rest (I : P.Inputs) (H : P.ell ^ (P.L * P.L) ≤ nrm (MS 1 P.L P.L 1 1)) :
    ∃ z, 0 < z ∧ Rest (MS z P.L P.L 1 (-1)) (z ^ (P.L * P.L) * P.gap) ∧ ∃ p, Dominant (MS z P.L P.L 1 (-1)) p := by
  obtain ⟨⟨-, L0⟩, l0, z0, -⟩ := P.params
  --> L0 : 0 < P.L;  l0 : 0 < P.ell;  z0 : 0 < P.zlo
  obtain ⟨u, T, v⟩ := P.ends
  --> u : 0 < P.U P.nabs P.L P.L 0 0 0;  T : P.zlo ^ (P.L * P.L) * P.U P.nabs P.L P.L 0 0 0 ≤ P.lo P.L P.L
  --> v : 0 < P.U P.n P.L P.L 0 1 1
  have n0 := (pow_pos l0 _).trans_le H
  --> n0 : 0 < nrm (MS 1 P.L P.L 1 1)
  grw [← I.top u, P.lo_eq, ← le_div_iff₀ n0] at T
  --> T : P.zlo ^ (P.L * P.L) ≤ P.ell ^ (P.L * P.L) / nrm (MS 1 P.L P.L 1 1)
  obtain ⟨z, z2, e⟩ := exists_root ((pow_pos z0 _).le.trans T) (mul_pos L0 L0)
  --> z : ℝ;  z2 : 0 ≤ z;  e : z ^ (P.L * P.L) = P.ell ^ (P.L * P.L) / nrm (MS 1 P.L P.L 1 1)
  have z3 := le_of_pow_le_pow_left₀ (by positivity) z2 (T.trans e.ge)
  --> z3 : P.zlo ≤ z
  have e' : nrm (MS z P.L P.L 1 1) = P.ell ^ (P.L * P.L) := by rw [nrm_MS (z0.trans_le z3), e, div_mul_cancel₀ _ n0.ne']
  have S : P.Scale z := ⟨I, z3, (pow_le_one_iff_of_nonneg z2 (by positivity)).1 (e.trans_le ((div_le_one n0).2 H))⟩
  refine ⟨z, z0.trans_le z3, ((S.holds le_rfl (fun _ => e') v).rest rfl).imp_left (·.mono ?_)⟩
  --> x✝ : Rest (MS z P.L P.L (sg 0) (sg 1)) (P.U P.n P.L P.L 0 1 1)
  --> ⊢ P.U P.n P.L P.L 0 1 1 ≤ z ^ (P.L * P.L) * P.gap
  grw [P.gap_eq, ← z3, mul_div_cancel₀ _ (by positivity)]

theorem Inputs.temple (I : P.Inputs) {κ : Type*} [Fintype κ] [DecidableEq κ] {U : Matrix (Tor P.L P.L → F3) κ ℝ} {g} (F : Frame U g)
    (H : P.ell ^ (P.L * P.L) ≤ nrm (avg g (-1) * Rm U 1 0)) (v : κ → ℝ) :
    Temple (mom (avg g (-1) * Rm U 1 0) v) (nrm (avg g (-1) * Rm U 1 0)) P.gap :=
  have ⟨l, T⟩ := F.temple (η := -1) P.params.1 P.params.1
  have ⟨_, z0, R, _, D⟩ := I.rest (H.trans (l.trans (nrmS_sector P.params.1 P.params.1)))
  T z0 R D v

end Ice.Ladder
end

section -- Ice.G3
/-! The gap of the 3D transfer matrix in the `S3`-trivial sector: `G3.gap3` (owner: helper5). See notes/g3.md. -/

namespace Ice
open Matrix Finset Gauge

attribute [local irreducible] MS

theorem G3Base.sector_N_eq' (E : G3Base) (h1 h2 : ℕ) (s t : Fin ((2 ^ 4) ^ 2)) : E.sector_N h1 h2 s t =
    (Rm (ringU (Um 4) 2) 1 (h1, h2) * avg (fun η k => onsite (V := Fin 2) (gm 4 η k)) 1)
      (finFunctionFinEquiv.symm s) (finFunctionFinEquiv.symm t) := by
  have e1 (k q : ℕ) (s t : Fin (2 ^ 4)) :
      kp (E.sector_f k) 4 3 4 (E.mesh s t) q = Um 4 (spins 4 q) s * Um 4 (spins 4 q · + k) t := by
    simp only [kp, prod_range, Um, submatrix_apply, kpow, of_apply, id, ← prod_mul_distrib]
    --> ⊢ ∏ i, E.sector_f k (E.mesh ↑s ↑t / 4 ^ ↑i % 4) (q / 3 ^ ↑i % 3) = ∏ x, v1 (spins 4 q x) (finFunctionFinEquiv.symm s x) * v1 (spins 4 q x + ↑k) (finFunctionFinEquiv.symm t x)
    refine prod_congr rfl fun i _ => ?_
    --> i : Fin 4;  x✝ : i ∈ univ
    --> ⊢ … = v1 (spins 4 q i) (finFunctionFinEquiv.symm s i) * v1 (spins 4 q i + ↑k) (finFunctionFinEquiv.symm t i)
    simp only [sector_f_eq, E.digits s s.2 t t.2 i i.2, G3Rot.rot_eq', v1, of_apply, spins, ZMod.val_add, ZMod.val_natCast]; simp; /-> ⊢ rotN (q / 3 ^ ↑i % 3) 0 (↑s / 2 ^ ↑i % 2) * rotN ((q / 3 ^ ↑i + k) % 3) 0 (↑t / 2 ^ ↑i % 2) = rotN (q / 3 ^ ↑i % 3) 0 ↑(finFunctionFinEquiv.symm s i) * rotN ((q / 3 ^ ↑i + k) % 3) 0 ↑(finFunctionFinEquiv.symm t i) -/ rfl
  have e2 (k : ℕ) (s t) : (Rm (ringU (Um 4) 2) 1 (h1, h2) * onsite (V := Fin 2) (gm 4 1 k)) s t =
      3 * ∑ q ∈ range (3 ^ 4), kp (E.sector_f k) 4 3 4 (E.mesh (s 0) (t 0)) q *
        ∑ r ∈ range (3 ^ 4), kp (E.sector_f k) 4 3 4 (E.mesh (s 1) (t 1)) r * E.sector_w h1 h2 q r := by
    trans ∑ q, wY 1 (h1, h2) (cols q) * (ringU (Um 4) 2 q s * (ringU (Um 4) 2 * onsite (V := Fin 2) (gm 4 1 k)) q t)
    --> ⊢ … = ∑ q, wY 1 (↑h1, ↑h2) (cols q) * (ringU (Um 4) 2 q s * (ringU (Um 4) 2 * onsite (gm 4 1 ↑k)) q t)
    · simp only [mul_apply, Rm, of_apply, sum_mul, mul_sum, mul_assoc]; /-> ⊢ ∑ j, ∑ x, wY 1 (↑h1, ↑h2) (cols x) * (ringU (Um 4) 2 x s * (ringU (Um 4) 2 x j * onsite (gm 4 1 ↑k) j t)) = ∑ x, ∑ i, wY 1 (↑h1, ↑h2) (cols x) * (ringU (Um 4) 2 x s * (ringU (Um 4) 2 x i * onsite (gm 4 1 ↑k) i t)) -/ exact sum_comm
    --> ⊢ ∑ q, wY 1 (↑h1, ↑h2) (cols q) * (ringU (Um 4) 2 q s * (ringU (Um 4) 2 * onsite (gm 4 1 ↑k)) q t) = …
    rw [← (cols.trans (finTwoArrowEquiv _)).symm.sum_comp]
    --> ⊢ ∑ i, wY 1 (↑h1, ↑h2) (cols ((cols.trans (finTwoArrowEquiv (Fin 4 → F3))).symm i)) * (ringU (Um 4) 2 ((cols.trans (finTwoArrowEquiv (Fin 4 → F3))).symm i) s * … ((cols.trans (finTwoArrowEquiv (Fin 4 → F3))).symm i) t) = …
    simp only [((frame_Um 4).ring 2).rep, Fintype.sum_prod_type, sum_spins, sum_range, mul_sum, e1, sector_w_eq, G3Rot.dot_eq']
    congr! 2
    --> x✝¹ : Fin (3 ^ 4);  a✝¹ : x✝¹ ∈ univ;  x✝ : Fin (3 ^ 4);  a✝ : x✝ ∈ univ  ⊢ (long)
    simp [wY, show ∀ k q : ℕ, colW 1 k (spins 4 q) = _ from fun k q => (E.R.col_eq' 4 0 k q).symm,
      ringU, kpow, nxt, show ∀ q : Tor 4 2 → F3, cols (q · + k) = fun j i => cols q j i + k from fun _ => rfl]; ring
  simp only [avg, Matrix.mul_smul, mul_add, mul_sum, Matrix.smul_apply, Matrix.add_apply, Matrix.sum_apply]
  --> ⊢ E.sector_N h1 h2 ↑s ↑t = 6⁻¹ • (∑ c, (Rm (ringU (Um 4) 2) 1 (↑h1, ↑h2) * onsite (gm 4 1 c)) (finFunctionFinEquiv.symm s) (finFunctionFinEquiv.symm t) + ∑ c, (Rm (ringU (Um 4) 2) 1 (↑h1, ↑h2) * onsite (gm 4 1 c)) (finFunctionFinEquiv.symm s) (finFunctionFinEquiv.symm t))
  rw [sum_F3, sum_range_succ, sum_range_succ, sum_range_one]
  simp only [e2, sector_N_eq, sum_range_succ _ 2, sum_range_succ _ 1, sum_range_one, G3Kron.eq, sector_k1_a_eq, sector_k1_b_eq, sector_k1_p_eq,
    sector_k1_f_eq, sector_k1_x_eq, sector_k2_a_eq, sector_k2_b_eq, sector_k2_p_eq, sector_k2_f_eq, sector_k2_x_eq]
  repeat rw [finFunctionFinEquiv_symm_apply_val]
  simp; ring

theorem Gauge.Frame.trace_neg {a b : ℕ} {κ : Type} [Fintype κ] [DecidableEq κ] {U : Matrix (Tor a b → F3) κ ℝ} {g} (H : Frame U g)
    (ha : 0 < a) (hb : 0 < b) (c : ℕ) (h) : trace ((avg g 1 * Rm U 1 (-h)) ^ c) = trace ((avg g 1 * Rm U 1 h) ^ c) := by
  have e (c : ℕ) : g (-1) 0 * (avg g 1 * Rm U 1 (-h)) ^ c * g (-1) 0 = (avg g 1 * Rm U 1 h) ^ c := by
    have s (h) := H.Sm_JS (ε := 1) (η := -1) (k := 0) (h := -h) (h' := h) (by simp)
    --> s : ∀ (h : F3 × F3), Sm 0 (-1) 0 * JS 1 U h = JS 1 U (-h) * g (-1) 0
    have m (h) := pow_intertwine (H.MS_JS (h := h) (.inl rfl)) c
    --> m : ∀ (h : F3 × F3), MS 1 a b 1 1 ^ c * JS 1 U h = JS 1 U h * (avg g 1 * Rm U 1 h) ^ c
    have : Sm 0 (-1) 0 * (MS 1 a b 1 1 ^ c * Sm 0 (-1) 0) = MS 1 a b 1 1 ^ c := by
      simp [(Sm_comm_MS.pow_right c).left_comm, Sm_mul_Sm, Sm_zero]
    replace := congr((JS 1 U h)ᵀ * ($this * JS 1 U h))
    --> this : (JS 1 U h)ᵀ * (… * JS 1 U h) = (JS 1 U h)ᵀ * (MS 1 a b 1 1 ^ c * JS 1 U h)
    rw [Matrix.mul_assoc, Matrix.mul_assoc, s, ← Matrix.mul_assoc (_ ^ c), m, m] at this
    --> this : (JS 1 U h)ᵀ * (Sm 0 (-1) 0 * (JS 1 U (-h) * (avg g 1 * Rm U 1 (-h)) ^ c * g (-1) 0)) = (JS 1 U h)ᵀ * (JS 1 U h * (avg g 1 * Rm U 1 h) ^ c)
    simp only [← Matrix.mul_assoc (Sm _ _ _), s] at this
    --> this : (JS 1 U h)ᵀ * (JS 1 U (- -h) * g (-1) 0 * (avg g 1 * Rm U 1 (-h)) ^ c * g (-1) 0) = …
    simpa [← Matrix.mul_assoc, H.JS_JS (ε := 1) ha hb (one_mul _)] using this
  rw [← e c, trace_mul_cycle, show g (-1) 0 * g (-1) 0 = 1 by simpa using e 0, one_mul]

theorem Gauge.trace_le_fro {ι : Type} [Fintype ι] [DecidableEq ι] (X : Matrix ι ι ℝ) (n : ℕ) : trace (X ^ (n + 2)) ≤ fro X ^ (n + 2) := by
  have := fro_nonneg X
  --> this : 0 ≤ fro X
  have l : fro (X ^ (n + 1)) ≤ fro X ^ (n + 1) := by
    induction n with
    --> ⊢ fro (X ^ (0 + 1)) ≤ fro X ^ (0 + 1)
    | zero => simp
    --> ih : fro (X ^ (n + 1)) ≤ fro X ^ (n + 1)  ⊢ fro (X ^ (n + 1 + 1)) ≤ fro X ^ (n + 1 + 1)
    | succ n ih => grw [pow_succ, fro_mul_le, ih, ← pow_succ]
  have := fro_nonneg (X ^ (n + 1))
  --> this : 0 ≤ fro (X ^ (n + 1))
  exact le_of_sq_le_sq (by grw [pow_succ X, trace_mul_sq_le, ← fro_sq, ← fro_sq, l, ← mul_pow, ← pow_succ]) (by positivity)

theorem G3Base.sector_le (E : G3Base) (h1 h2 n : ℕ) :
    trace ((avg (fun η k => onsite (V := Fin 2) (gm 4 η k)) 1 * Rm (ringU (Um 4) 2) 1 (h1, h2)) ^ (2 * n + 3 + 1)) ≤ √(E.sector h1 h2) ^ (n + 2) := by
  have e := E.sector_N_eq' h1 h2
  --> e : ∀ (s t : Fin ((2 ^ 4) ^ 2)), E.sector_N h1 h2 ↑s ↑t = (Rm (ringU (Um 4) 2) 1 (↑h1, ↑h2) * avg (fun η k => onsite (gm 4 η k)) 1) (finFunctionFinEquiv.symm s) (finFunctionFinEquiv.symm t)
  generalize Rm _ 1 _ = R at e ⊢
  --> R : Matrix (Fin 2 → Fin (2 ^ 4)) (Fin 2 → Fin (2 ^ 4)) ℝ
  --> e : ∀ (s t : Fin ((2 ^ 4) ^ 2)), E.sector_N h1 h2 ↑s ↑t = (R * …) (finFunctionFinEquiv.symm s) (finFunctionFinEquiv.symm t)
  --> ⊢ ((avg (fun η k => onsite (gm 4 η k)) 1 * R) ^ (2 * n + 3 + 1)).trace ≤ √(E.sector h1 h2) ^ (n + 2)
  generalize avg _ 1 = A at e ⊢
  --> A : Matrix (Fin 2 → Fin (2 ^ 4)) (Fin 2 → Fin (2 ^ 4)) ℝ
  --> e : ∀ (s t : Fin ((2 ^ 4) ^ 2)), E.sector_N h1 h2 ↑s ↑t = (R * A) (finFunctionFinEquiv.symm s) (finFunctionFinEquiv.symm t)
  --> ⊢ ((A * R) ^ (2 * n + 3 + 1)).trace ≤ √(E.sector h1 h2) ^ (n + 2)
  rw [pow_succ (A * R), ← mul_assoc, mul_pow_mul, trace_mul_cycle, ← pow_succ']
  --> ⊢ ((R * A) ^ (2 * n + 3 + 1)).trace ≤ √(E.sector h1 h2) ^ (n + 2)
  generalize R * A = N at e
  --> N : Matrix (Fin 2 → Fin (2 ^ 4)) (Fin 2 → Fin (2 ^ 4)) ℝ
  --> e : ∀ (s t : Fin ((2 ^ 4) ^ 2)), E.sector_N h1 h2 ↑s ↑t = N (finFunctionFinEquiv.symm s) (finFunctionFinEquiv.symm t)
  --> ⊢ (N ^ (2 * n + 3 + 1)).trace ≤ √(E.sector h1 h2) ^ (n + 2)
  grw [show 2 * n + 3 + 1 = 2 * (n + 2) from rfl, pow_mul, trace_le_fro, fro_eq_sqrt, sq]
  --> ⊢ √(frob2 (N * N)) ^ (n + 2) ≤ √(E.sector h1 h2) ^ (n + 2)
  gcongr
  --> ⊢ frob2 (N * N) ≤ E.sector h1 h2
  simp only [sector_eq, sector_rows_eq, sector_cols_eq, show 256 = (2 ^ 4) ^ 2 from rfl, sum_range, e, frob2, mul_apply,
    ← finFunctionFinEquiv.symm.sum_comp]
  gcongr; split
  --> i✝ : Fin ((2 ^ 4) ^ 2);  a✝¹ : i✝ ∈ univ;  i : Fin ((2 ^ 4) ^ 2);  a✝ : i ∈ univ
  --> h✝ : (∑ x, N (finFunctionFinEquiv.symm i✝) (finFunctionFinEquiv.symm x) ^ 2) * ∑ x, N (finFunctionFinEquiv.symm x) (finFunctionFinEquiv.symm i) ^ 2 < E.cut
  --> ⊢ (∑ i_1, N (finFunctionFinEquiv.symm i✝) (finFunctionFinEquiv.symm i_1) * N (finFunctionFinEquiv.symm i_1) (finFunctionFinEquiv.symm i)) ^ 2 ≤ (∑ x, N (finFunctionFinEquiv.symm i✝) (finFunctionFinEquiv.symm x) ^ 2) * ∑ x, N (finFunctionFinEquiv.symm x) (finFunctionFinEquiv.symm i) ^ 2
  exacts [sum_mul_sq_le_sq_mul_sq .., le_rfl]

theorem G3Base.le (E : G3Base) {c} (hc : 2 * E.n + 3 + 1 = c) : trS 1 4 2 1 1 c ≤ E.W := by
  have F := (frame_Um 4).ring 2
  --> F : Frame (ringU (Um 4) 2) fun η k => onsite (gm 4 η k)
  have (f : F3 × F3 → ℝ) (e : ∀ h, f (-h) = f h) : ∑ h, f h = ∑ h ∈ range 5, (min (h + 1) 2 : ℕ) * f (((h + 1) / 3 : ℕ), (h % 3 : ℕ)) := by
    have : f (0, 2) = _ ∧ f (2, 0) = _ ∧ f (2, 2) = _ ∧ f (2, 1) = _ := ⟨e (0, 1), e (1, 0), e (1, 1), e (1, 2)⟩
    --> this : f (0, 2) = f (0, 1) ∧ f (2, 0) = f (1, 0) ∧ f (2, 2) = f (1, 1) ∧ f (2, 1) = f (1, 2)
    simp [Fintype.sum_prod_type, sum_F3, ↓sum_range_succ, this]; /-> ⊢ f (0, 0) + f (0, 1) + f (0, 1) + (f (1, 0) + f (1, 1) + f (1, 2)) + (f (1, 0) + f (1, 2) + f (1, 1)) = f (0, 0) + 2 * f (0, 1) + 2 * f (1, 2) + 2 * f (1, 0) + 2 * f (1, 1) -/ ring
  rw [← hc, trS, F.trace_eq four_pos two_pos, W_eq, this _ (F.trace_neg four_pos two_pos _)]
  --> ⊢ ∑ h ∈ range 5, ↑(min (h + 1) 2) * ((avg (fun η k => onsite (gm 4 η k)) 1 * Rm (ringU (Um 4) 2) 1 (↑((h + 1) / 3), ↑(h % 3))) ^ (2 * E.n + 3 + 1)).trace ≤ ∑ h ∈ range 5, ↑(min (h + 1) 2) * √(E.sector ((h + 1) / 3) (h % 3)) ^ (E.n + 2)
  gcongr; /-> h : ℕ;  a✝ : h ∈ range 5  ⊢ ((avg (fun η k => onsite (gm 4 η k)) 1 * Rm (ringU (Um 4) 2) 1 (↑((h + 1) / 3), ↑(h % 3))) ^ (2 * E.n + 3 + 1)).trace ≤ √(E.sector ((h + 1) / 3) (h % 3)) ^ (E.n + 2) -/ apply sector_le

theorem Gauge.model {a b : ℕ} (ha : 0 < a) (hb : 0 < b) :
    PiS3 a b * T3 a b = avg (fun η k => kpow _ (g1 η k)) (-1) * Rm (kpow _ v1) 1 0 := by
  have v : spinV = fun q s => v1 (ZMod.finEquiv 3 q) s := by
    ext q s; change _ = rotN q 0 s; /-> q : Fin 3;  s : Fin 2  ⊢ spinV q s = rotN (↑q) 0 ↑s -/ fin_cases q <;> fin_cases s <;> norm_num [spinV, rotN]
  congr 1 <;> ext s t
  --> s t : Tor a b → Fin 2  ⊢ PiS3 a b s t = avg (fun η k => kpow (Tor a b) (g1 η k)) (-1) s t
  · have e (h : S3) (η : F3ˣ) (k : ℕ) (e : ∀ q, ZMod.finEquiv 3 (h q) = η * ZMod.finEquiv 3 q + k) : rep3 h = (g1 η k)ᵀ := by
      trans (2 / 3 : ℝ) • ((v1 * g1 η k)ᵀ * v1)
      --> ⊢ rep3 h = (2 / 3) • ((v1 * g1 η ↑k)ᵀ * v1)
      · simp only [rep3, v, e, ← v1_rep]; /-> ⊢ ((2 / 3) • ∑ x, vecMulVec (fun s => (v1 * g1 η ↑k) ((ZMod.finEquiv 3) x) s) fun s => v1 ((ZMod.finEquiv 3) x) s) = (2 / 3) • ((v1 * g1 η ↑k)ᵀ * v1) -/ rfl
      --> ⊢ (2 / 3) • ((v1 * g1 η ↑k)ᵀ * v1) = (g1 η ↑k)ᵀ
      · simp [Matrix.mul_assoc, v1_tight, smul_smul]
    rw [← (sector_PiS3 ha hb).symm.apply]
    --> ⊢ PiS3 a b t s = avg (fun η k => kpow (Tor a b) (g1 η k)) (-1) s t
    simp only [PiS3, avg, Matrix.smul_apply, Matrix.add_apply, Matrix.sum_apply, sum_S3, sum_F3, sum_range_succ, sum_range_zero]
    --> ⊢ (1 / 6) • (onsite (rep3 1) t s + onsite (rep3 permP) t s + onsite (rep3 permG) t s + onsite (rep3 (permG * permP)) t s + onsite (rep3 (permP * permG)) t s + onsite (rep3 (permP * permG * permP)) t s) = 6⁻¹ • (0 s t + kpow (Tor a b) (g1 1 ↑0) s t + kpow (Tor a b) (g1 1 ↑1) s t + kpow (Tor a b) (g1 1 ↑2) s t + (0 s t + kpow (Tor a b) (g1 (-1) ↑0) s t + kpow (Tor a b) (g1 (-1) ↑1) s t + kpow (Tor a b) (g1 (-1) ↑2) s t))
    rw [e 1 1 0, e permP (-1) 0, e permG 1 1, e _ (-1) 1, e _ (-1) 2, e _ 1 2]
    --> ⊢ (1 / 6) • (onsite (g1 1 ↑0)ᵀ t s + onsite (g1 (-1) ↑0)ᵀ t s + onsite (g1 1 ↑1)ᵀ t s + onsite (g1 (-1) ↑1)ᵀ t s + onsite (g1 (-1) ↑2)ᵀ t s + onsite (g1 1 ↑2)ᵀ t s) = …
    · simp [onsite, siteKron, kpow]; /-> ⊢ ∏ x, g1 1 0 (s x) (t x) + ∏ x, g1 (-1) 0 (s x) (t x) + ∏ x, g1 1 1 (s x) (t x) + ∏ x, g1 (-1) 1 (s x) (t x) + ∏ x, g1 (-1) 2 (s x) (t x) + ∏ x, g1 1 2 (s x) (t x) = ∏ x, g1 1 0 (s x) (t x) + ∏ x, g1 1 1 (s x) (t x) + ∏ x, g1 1 2 (s x) (t x) + (∏ x, g1 (-1) 0 (s x) (t x) + ∏ x, g1 (-1) 1 (s x) (t x) + ∏ x, g1 (-1) 2 (s x) (t x)) -/ ring
    --> ⊢ ∀ (q : Fin 3), (ZMod.finEquiv 3) ((permP * permG * permP) q) = ↑1 * (ZMod.finEquiv 3) q + ↑2
    all_goals decide
  --> s t : Tor a b → Fin 2  ⊢ T3 a b s t = Rm (kpow (Tor a b) v1) 1 0 s t
  · rw [← T3T_one ha hb, T3T_apply]
    --> ⊢ ∑ s_1, layerW 1 1 s_1 * (spinVec s_1 s * spinVec s_1 t) = Rm (kpow (Tor a b) v1) 1 0 s t
    refine Fintype.sum_equiv (.piCongrRight fun _ => (ZMod.finEquiv 3).toEquiv) _ _ fun q => ?_
    --> q : Tor a b → Fin 3
    --> ⊢ layerW 1 1 q * (spinVec q s * spinVec q t) = wY 1 0 (cols ((Equiv.piCongrRight fun x => (ZMod.finEquiv 3).toEquiv) q)) * (kpow (Tor a b) v1 ((Equiv.piCongrRight fun x => (ZMod.finEquiv 3).toEquiv) q) s * kpow (Tor a b) v1 ((Equiv.piCongrRight fun x => (ZMod.finEquiv 3).toEquiv) q) t)
    simp [layerW_one ha hb, spinVec, v, kpow, wY, colW, nxt, kk, sub_eq_zero, spinW, cols, Function.swap, east, south, ← prod_mul_distrib,
      Fintype.prod_prod_type_right, mul_assoc, -mul_ite, -ite_mul]

theorem G3.inputs (P : G3) : P.lad.Inputs := ⟨P.lad_W_eq ▸ P.base.le (by rw [base_n_eq]), by simpa only [slabs_ns_eq, slabs_sp_eq, slabs_sn_eq] using P.slabs.sound⟩

theorem G3.nrm_le (P : G3) {m n : ℕ} (hm : 4 ≤ m) (hn : 8 ≤ n) : nrm (T3 m n) ≤ Real.exp P.x ^ (m * n) := by
  refine nrm_T3_le_of_le (Real.exp_nonneg _) ?_ ?_ ?_ ?_ hm hn ?le
  case' le =>
    --> ⊢ nrm (T3 4 8) ≤ Real.exp P.x ^ (4 * 8)
    rw [← nrm_PiS3_T3, model, ← Real.exp_nat_mul, x_eq]
    --> ⊢ nrm (avg (fun η k => kpow (Tor 4 8) (g1 η k)) (-1) * Rm (kpow (Tor 4 8) v1) 1 0) ≤ Real.exp (↑(4 * 8) * (Real.log (P.lad.U P.lad.nabs 4 8 0 0 0) / 32))
    refine ((frame_bits (.refl _)).temple ?_ ?_).1.trans ((nrmS_sector ?_ ?_).trans ((P.inputs.top P.small).trans
      (by simp [mul_div_cancel₀, Real.exp_log P.small])))
  --> ⊢ Ev 4
  all_goals decide

theorem G3.even (P : G3) : Even P.lad.L ∧ 0 < P.lad.L := ⟨Ev.even P.lad.params.1, P.lad.params.1.2⟩

theorem G3.temple (P : G3) {L : ℕ} (hL : P.lad.L = L) (H : P.lad.ell ^ (L * L) ≤ nrm (T3 L L)) (v) :
    Temple (fun k => v ⬝ᵥ (PiS3 L L * T3 L L ^ k) *ᵥ v) (nrm (T3 L L)) P.lad.gap := by
  subst hL
  --> H : P.lad.ell ^ (P.lad.L * P.lad.L) ≤ nrm (T3 P.lad.L P.lad.L);  v : (Tor P.lad.L P.lad.L → Fin 2) → ℝ
  --> ⊢ Temple (fun k => v ⬝ᵥ (PiS3 P.lad.L P.lad.L * T3 P.lad.L P.lad.L ^ k) *ᵥ v) (nrm (T3 P.lad.L P.lad.L)) P.lad.gap
  obtain ⟨e, h⟩ := P.even
  --> e : Even P.lad.L;  h : 0 < P.lad.L
  rw [← nrm_PiS3_T3 h h e] at H ⊢
  --> H : P.lad.ell ^ (P.lad.L * P.lad.L) ≤ nrm (PiS3 P.lad.L P.lad.L * T3 P.lad.L P.lad.L)
  --> ⊢ Temple … (nrm (PiS3 P.lad.L P.lad.L * T3 P.lad.L P.lad.L)) P.lad.gap
  simp only [← (sector_PiS3 h h).mom_eq]
  --> ⊢ Temple (mom … (PiS3 P.lad.L P.lad.L *ᵥ v)) (nrm (PiS3 P.lad.L P.lad.L * T3 P.lad.L P.lad.L)) P.lad.gap
  rw [model h h] at H ⊢
  --> H : P.lad.ell ^ (P.lad.L * P.lad.L) ≤ nrm (avg (fun η k => kpow (Tor P.lad.L P.lad.L) (g1 η k)) (-1) * Rm (kpow (Tor P.lad.L P.lad.L) v1) 1 0)
  --> ⊢ Temple (mom (avg (fun η k => kpow (Tor P.lad.L P.lad.L) (g1 η k)) (-1) * Rm (kpow (Tor P.lad.L P.lad.L) v1) 1 0) (PiS3 P.lad.L P.lad.L *ᵥ v)) (nrm (avg (fun η k => kpow (Tor P.lad.L P.lad.L) (g1 η k)) (-1) * Rm (kpow (Tor P.lad.L P.lad.L) v1) 1 0)) P.lad.gap
  exact P.inputs.temple (frame_bits (.refl _)) H _

theorem G3.gap3 (P : G3) : Gap3 P.L P.L P.mu P.th := fun H _ _ => P.th_eq ▸ P.temple P.L_eq.symm (P.mu_eq ▸ H) _

end Ice
end

section -- Ice.Limit
/-! The gauged model has the same top eigenvalue as `T`, and one almost pure torus bounds the free energy from below (owner: helper5). -/

noncomputable section
namespace Ice.Gauge
open Matrix Finset

attribute [local irreducible] MS

variable {a b c m : ℕ} {z d : ℝ}

theorem g1_orth (k : F3) : (g1 1 k)ᵀ * g1 1 k = 1 := by
  have : (v1 * g1 1 k)ᵀ * (v1 * g1 1 k) = v1ᵀ * v1 := by
    ext s t
    --> s t : Fin 2  ⊢ ((v1 * g1 1 k)ᵀ * (v1 * g1 1 k)) s t = (v1ᵀ * v1) s t
    rw [mul_apply, mul_apply, ← Equiv.sum_comp (.addRight k) fun q => v1ᵀ s q * v1 q t]
    --> ⊢ ∑ j, (v1 * g1 1 k)ᵀ s j * (v1 * g1 1 k) j t = ∑ i, v1ᵀ s ((Equiv.addRight k) i) * v1 ((Equiv.addRight k) i) t
    simp only [transpose_apply, v1_rep]; /-> ⊢ ∑ x, v1 (↑1 * x + k) s * v1 (↑1 * x + k) t = ∑ i, v1 ((Equiv.addRight k) i) s * v1 ((Equiv.addRight k) i) t -/ simp
  simpa [Matrix.mul_assoc, ← Matrix.mul_assoc v1ᵀ, v1_tight] using this

theorem spinV_eq : spinV = fun q s => v1 (ZMod.finEquiv 3 q) s := by
  ext q s; change _ = rotN q 0 s; fin_cases q <;> fin_cases s <;> norm_num [spinV, rotN]

theorem lineW_eq (ha : 0 < a) (ε : F3ˣ) (k : F3) (s : Fin a → Fin 3) :
    lineW (g1 ε (-ε * k))ᵀ s = ∏ i, kk (ZMod.finEquiv 3 (s i) - nxt ε k (fun i => ZMod.finEquiv 3 (s i)) i) := by
  obtain ⟨a, rfl⟩ := Nat.exists_eq_add_one.2 ha
  --> ha : 0 < a + 1;  s : Fin (a + 1) → Fin 3
  rw [lineW_succ, Fin.prod_univ_castSucc, mulVec_transpose, dotProduct_comm, spinV_eq]
  --> ⊢ (∏ z, spinW (s z.castSucc) (s z.succ)) * (fun q s => v1 ((ZMod.finEquiv 3) q) s) (s (Fin.last a)) ⬝ᵥ (fun q s => v1 ((ZMod.finEquiv 3) q) s) (s 0) ᵥ* g1 ε (-↑ε * k) = (∏ i, kk ((ZMod.finEquiv 3) (s i.castSucc) - nxt ε k (fun i => (ZMod.finEquiv 3) (s i)) i.castSucc)) * kk ((ZMod.finEquiv 3) (s (Fin.last a)) - nxt ε k (fun i => (ZMod.finEquiv 3) (s i)) (Fin.last a))
  congr 1
  --> ⊢ ∏ z, spinW (s z.castSucc) (s z.succ) = ∏ i, …
  · exact prod_congr rfl fun i _ => by simp [nxt, i.2.ne, kk, sub_eq_zero, spinW]
  --> ⊢ (fun q s => v1 ((ZMod.finEquiv 3) q) s) (s (Fin.last a)) ⬝ᵥ (fun q s => v1 ((ZMod.finEquiv 3) q) s) (s 0) ᵥ* g1 ε (-↑ε * k) = kk ((ZMod.finEquiv 3) (s (Fin.last a)) - nxt ε k (fun i => (ZMod.finEquiv 3) (s i)) (Fin.last a))
  · refine (congrArg _ (v1_rep ..)).trans ((v1_gram ..).trans ?_)
    --> ⊢ kk ((ZMod.finEquiv 3) (s (Fin.last a)) - (↑ε * (ZMod.finEquiv 3) (s 0) + -↑ε * k)) = …
    simp [nxt, sub_eq_add_neg, mul_add]

theorem Rm_eq (ha : 0 < a) (hb : 0 < b) (h : F3 × F3) : Rm (kpow _ v1) 1 h = T3T (g1 1 (-(1 : F3ˣ) * h.1))ᵀ (g1 1 (-(1 : F3ˣ) * h.2))ᵀ a b := by
  ext s t
  --> s t : Tor a b → Fin 2
  --> ⊢ Rm (kpow (Tor a b) v1) 1 h s t = T3T (g1 1 (-↑1 * h.1))ᵀ (g1 1 (-↑1 * h.2))ᵀ a b s t
  rw [T3T_apply]
  --> ⊢ Rm (kpow (Tor a b) v1) 1 h s t = ∑ s_1, layerW (g1 1 (-↑1 * h.1))ᵀ (g1 1 (-↑1 * h.2))ᵀ s_1 * (spinVec s_1 s * spinVec s_1 t)
  refine .symm (Fintype.sum_equiv (.piCongrRight fun _ => (ZMod.finEquiv 3).toEquiv) _ _ fun q => ?_)
  --> q : Tor a b → Fin 3
  --> ⊢ layerW (g1 1 (-↑1 * h.1))ᵀ (g1 1 (-↑1 * h.2))ᵀ q * (spinVec q s * spinVec q t) = wY 1 h (cols ((Equiv.piCongrRight fun x => (ZMod.finEquiv 3).toEquiv) q)) * (kpow (Tor a b) v1 ((Equiv.piCongrRight fun x => (ZMod.finEquiv 3).toEquiv) q) s * kpow (Tor a b) v1 ((Equiv.piCongrRight fun x => (ZMod.finEquiv 3).toEquiv) q) t)
  simp only [layerW, lineW_eq ha, lineW_eq hb, wY, colW, prod_mul_distrib, Fin.prod_const, pow_mul, mul_assoc, spinVec, spinV_eq]
  rw [prod_comm (s := (univ : Finset (Fin a)))]; rfl

theorem nrm_eq_T3 (ha : Ev a) (hb : Ev b) (η : F3ˣ) : nrm (MS 1 a b 1 η) = nrm (T3 a b) := by
  have F := frame_bits (.refl (Tor a b → Fin 2))
  --> F : Frame ((kpow (Tor a b) v1).submatrix id ⇑(Equiv.refl (Tor a b → Fin 2))) fun η k => (kpow (Tor a b) (g1 η k)).submatrix ⇑(Equiv.refl (Tor a b → Fin 2)) ⇑(Equiv.refl (Tor a b → Fin 2))
  refine le_antisymm ((nrmS_sector (η' := 1) ha hb).trans ?_) ?_
  swap
  --> ⊢ nrm (T3 a b) ≤ nrm (MS 1 a b 1 η)
  · rw [← nrm_PiS3_T3 ha.2 hb.2 hb.even, model ha.2 hb.2]
    --> ⊢ nrm (avg (fun η k => kpow (Tor a b) (g1 η k)) (-1) * Rm (kpow (Tor a b) v1) 1 0) ≤ nrm (MS 1 a b 1 η)
    exact (F.temple ha hb).1.trans (nrmS_sector ha hb)
  --> ⊢ nrm (MS 1 a b 1 1) ≤ nrm (T3 a b)
  have o (a b) {G : Mat2} (h : Gᵀ * G = 1) : nrm (onsite (V := Tor a b) G) ≤ 1 :=
    nrm_le_one_of_orthogonal (by rw [onsite_transpose, onsite_mul, h, onsite_one])
  have l {a b c G₁ G₂ X} (hc : Ev c) (h : nrm X ≤ 1) : trace (X * T3T G₁ G₂ a b ^ c) ≤ Z3T G₁ G₂ 1 a b c := by
    have := trace_pow_nonneg (T3T_isSymm G₁ G₂ a b) hc.even
    --> this : 0 ≤ (T3T G₁ G₂ a b ^ c).trace
    grw [le_of_abs_le (abs_trace_mul_pow_le (T3T_isSymm ..) hc.even _), h]; /-> ⊢ 1 * (T3T G₁ G₂ a b ^ c).trace ≤ Z3T G₁ G₂ 1 a b c -/ simp [Z3T]
  have t (a b) (k : F3) := o a b (G := (g1 1 k)ᵀ) (mul_eq_one_comm.1 (g1_orth k))
  --> t : ∀ (a b : ℕ) (k : F3), nrm (onsite (g1 1 k)ᵀ) ≤ 1
  have R (h) : nrm (Rm (kpow (Tor a b) v1) 1 h) ≤ nrm (T3 a b) := le_nrm_of_trace (K := 1) (T3_isSymm a b) fun n => by
    --> h : F3 × F3;  n : ℕ
    --> ⊢ ∃ n_1, n ≤ n_1 ∧ nrm (Rm (kpow (Tor a b) v1) 1 h) ^ n_1 ≤ 1 * (T3 a b ^ n_1).trace
    have hc : Ev (2 * n + 2) := by omega
    refine ⟨2 * n + 2, by omega, ?_⟩
    --> ⊢ nrm (Rm (kpow (Tor a b) v1) 1 h) ^ (2 * n + 2) ≤ 1 * (T3 a b ^ (2 * n + 2)).trace
    grw [Rm_eq ha.2 hb.2, nrm_pow_le_trace (T3T_isSymm ..) hc.even hc.2, ← one_mul (T3T _ _ a b ^ _),
      l hc (nrm_le_one_of_orthogonal (by simp)), Z3T_swap13, Z3T, l ha (t ..), Z3T_swap13, Z3T_swap23, Z3T, l hb (t ..), Z3T_swap23,
      Z3T_one ha.2 hb.2, one_mul, Z3]
  have A : nrm (avg (fun η k => onsite (V := Tor a b) (g1 η k)) 1) ≤ 1 := by
    grw [avg, nrm_smul, nrm_add_le, sum_F3, sum_range_succ, sum_range_succ, sum_range_one, nrm_add_le, nrm_add_le,
      o a b (g1_orth _), o a b (g1_orth _), o a b (g1_orth _)]
    --> ⊢ |6⁻¹| * (1 + 1 + 1 + (1 + 1 + 1)) ≤ 1
    norm_num
  refine le_of_frequently_pow_le (K := ∑ _h : F3 × F3, (Fintype.card (Tor a b → Fin 2) : ℝ)) (nrm_nonneg _) fun n => ⟨2 * n + 2, by omega, ?_⟩
  --> n : ℕ
  --> ⊢ nrm (MS 1 a b 1 1) ^ (2 * n + 2) ≤ (∑ _h, ↑(Fintype.card (Tor a b → Fin 2))) * nrm (T3 a b) ^ (2 * n + 2)
  grw [nrm_pow_le_trace (p := 2 * n + 2) MS_symm (by grind) (by simp), F.trace_eq ha.2 hb.2, sum_mul]
  --> ⊢ ∑ h, ((avg (fun η k => (kpow (Tor a b) (g1 η k)).submatrix ⇑(Equiv.refl (Tor a b → Fin 2)) ⇑(Equiv.refl (Tor a b → Fin 2))) 1 * Rm ((kpow (Tor a b) v1).submatrix id ⇑(Equiv.refl (Tor a b → Fin 2))) 1 h) ^ (2 * n + 1 + 1)).trace ≤ ∑ i, ↑(Fintype.card (Tor a b → Fin 2)) * nrm (T3 a b) ^ (2 * n + 2)
  gcongr with h
  --> h : F3 × F3;  a✝ : h ∈ univ
  --> ⊢ ((avg (fun η k => (kpow (Tor a b) (g1 η k)).submatrix ⇑(Equiv.refl (Tor a b → Fin 2)) ⇑(Equiv.refl (Tor a b → Fin 2))) 1 * Rm ((kpow (Tor a b) v1).submatrix id ⇑(Equiv.refl (Tor a b → Fin 2))) 1 h) ^ (2 * n + 1 + 1)).trace ≤ ↑(Fintype.card (Tor a b → Fin 2)) * nrm (T3 a b) ^ (2 * n + 2)
  grw [trace_pow_le_card (F.isSymm ha.2 hb.2 (.inl rfl))]
  --> ⊢ ↑(Fintype.card (Tor a b → Fin 2)) * nrm … ^ (2 * n + 1 + 1) ≤ …
  gcongr
  --> ⊢ 0 ≤ nrm (avg (fun η k => (kpow (Tor a b) (g1 η k)).submatrix ⇑(Equiv.refl (Tor a b → Fin 2)) ⇑(Equiv.refl (Tor a b → Fin 2))) 1 * Rm ((kpow (Tor a b) v1).submatrix id ⇑(Equiv.refl (Tor a b → Fin 2))) 1 h)
  exacts [nrm_nonneg _, (nrm_mul_le ..).trans ((mul_le_of_le_one_left (nrm_nonneg _) A).trans (R h))]

theorem trS_pos (z0 : 0 < z) (ha : Ev a) (hb : Ev b) (hc : Ev c) : 0 < trS z a b 1 1 c := by
  grw [trS, ← nrm_pow_le_trace MS_symm hc.even hc.2, nrm_MS z0, nrm_eq_T3 ha hb, ← exp_le_nrm_T3 ha.even hb.even ha.2 hb.2]
  --> ⊢ 0 < (z ^ (a * b) * Real.exp (↑a * ↑b * freeE)) ^ c
  positivity

def logS (z : ℝ) (a b c : ℕ) : ℝ := (trS z a b 1 1 c).log

/-- Doubling the length squares the second Rényi entropy. -/
theorem renyi_sq (z0 : 0 < z) (ha : Ev a) (hb : Ev b) (hm : Ev m) (d0 : 0 ≤ d) (d1 : d ≤ 0.1)
    (H : 2 * logS z a b m - logS z a b (2 * m) ≤ d) : 2 * logS z a b (2 * m) - logS z a b (2 * (2 * m)) ≤ d ^ 2 := by
  have p1 := trS_pos z0 ha hb hm
  --> p1 : 0 < trS z a b 1 1 m
  have p2 := trS_pos (c := 2 * m) z0 ha hb (by omega)
  --> p2 : 0 < trS z a b 1 1 (2 * m)
  have p4 := trS_pos (c := 2 * (2 * m)) z0 ha hb (by omega)
  --> p4 : 0 < trS z a b 1 1 (2 * (2 * m))
  have e {s t d : ℝ} (hs : 0 < s) (ht : 0 < t) : 2 * s.log - t.log ≤ d ↔ s ^ 2 ≤ d.exp * t := by
    rw [← Real.log_le_log_iff (x := s ^ 2) (by positivity) (by positivity), Real.log_mul d.exp_ne_zero ht.ne']; /-> ⊢ 2 * Real.log s - Real.log t ≤ d ↔ Real.log (s ^ 2) ≤ Real.log (Real.exp d) + Real.log t -/ simp
  rw [logS, logS, e ‹_› ‹_›] at H ⊢
  --> H : trS z a b 1 1 m ^ 2 ≤ Real.exp d * trS z a b 1 1 (2 * m)
  --> ⊢ trS z a b 1 1 (2 * m) ^ 2 ≤ Real.exp (d ^ 2) * trS z a b 1 1 (2 * (2 * m))
  obtain ⟨x, u, E⟩ := exists_eigen (M := MS z a b 1 1) MS_symm
  --> x : St a b 1 → ℝ;  u : Matrix (St a b 1) (St a b 1) ℝ;  E : Eigen (MS z a b 1 1) x u
  have (s : Finset (St a b 1)) : letI t (c : ℕ) := ∑ i ∈ s, x i ^ c
      0 ≤ t m ∧ t (2 * m) ≤ t m ^ 2 ∧ 2 * (t (2 * m) ^ 2 - t (2 * (2 * m))) ≤ (t m ^ 2 - t (2 * m)) ^ 2 := by
    simp only [pow_mul' _ 2]
    --> ⊢ 0 ≤ ∑ i ∈ s, x i ^ m ∧ ∑ x_1 ∈ s, (x x_1 ^ m) ^ 2 ≤ (∑ i ∈ s, x i ^ m) ^ 2 ∧ 2 * ((∑ x_1 ∈ s, (x x_1 ^ m) ^ 2) ^ 2 - ∑ x_1 ∈ s, ((x x_1 ^ m) ^ 2) ^ 2) ≤ ((∑ i ∈ s, x i ^ m) ^ 2 - ∑ x_1 ∈ s, (x x_1 ^ m) ^ 2) ^ 2
    induction s using Finset.cons_induction with
    --> ⊢ 0 ≤ ∑ i ∈ ∅, x i ^ m ∧ ∑ x_1 ∈ ∅, (x x_1 ^ m) ^ 2 ≤ (∑ i ∈ ∅, x i ^ m) ^ 2 ∧ 2 * ((∑ x_1 ∈ ∅, (x x_1 ^ m) ^ 2) ^ 2 - ∑ x_1 ∈ ∅, ((x x_1 ^ m) ^ 2) ^ 2) ≤ ((∑ i ∈ ∅, x i ^ m) ^ 2 - ∑ x_1 ∈ ∅, (x x_1 ^ m) ^ 2) ^ 2
    | empty => simp
    | cons i s _ ih =>
      --> i : St a b 1;  h✝ : i ∉ s
      --> ih : 0 ≤ ∑ i ∈ s, x i ^ m ∧ ∑ x_1 ∈ s, (x x_1 ^ m) ^ 2 ≤ (∑ i ∈ s, x i ^ m) ^ 2 ∧ 2 * ((∑ x_1 ∈ s, (x x_1 ^ m) ^ 2) ^ 2 - ∑ x_1 ∈ s, ((x x_1 ^ m) ^ 2) ^ 2) ≤ ((∑ i ∈ s, x i ^ m) ^ 2 - ∑ x_1 ∈ s, (x x_1 ^ m) ^ 2) ^ 2
      --> ⊢ 0 ≤ ∑ i ∈ cons i s h✝, x i ^ m ∧ ∑ x_1 ∈ cons i s h✝, (x x_1 ^ m) ^ 2 ≤ (∑ i ∈ cons i s h✝, x i ^ m) ^ 2 ∧ 2 * ((∑ x_1 ∈ cons i s h✝, (x x_1 ^ m) ^ 2) ^ 2 - ∑ x_1 ∈ cons i s h✝, ((x x_1 ^ m) ^ 2) ^ 2) ≤ ((∑ i ∈ cons i s h✝, x i ^ m) ^ 2 - ∑ x_1 ∈ cons i s h✝, (x x_1 ^ m) ^ 2) ^ 2
      obtain ⟨h0, h1, h2⟩ := ih
      --> h0 : 0 ≤ ∑ i ∈ s, x i ^ m;  h1 : ∑ x_1 ∈ s, (x x_1 ^ m) ^ 2 ≤ (∑ i ∈ s, x i ^ m) ^ 2
      --> h2 : 2 * ((∑ x_1 ∈ s, (x x_1 ^ m) ^ 2) ^ 2 - ∑ x_1 ∈ s, ((x x_1 ^ m) ^ 2) ^ 2) ≤ ((∑ i ∈ s, x i ^ m) ^ 2 - ∑ x_1 ∈ s, (x x_1 ^ m) ^ 2) ^ 2
      have y := hm.even.pow_nonneg (x i)
      --> y : 0 ≤ x i ^ m
      simp only [Finset.sum_cons]
      --> ⊢ 0 ≤ x i ^ m + ∑ i ∈ s, x i ^ m ∧ (x i ^ m) ^ 2 + ∑ x_1 ∈ s, (x x_1 ^ m) ^ 2 ≤ (x i ^ m + ∑ i ∈ s, x i ^ m) ^ 2 ∧ 2 * (((x i ^ m) ^ 2 + ∑ x_1 ∈ s, (x x_1 ^ m) ^ 2) ^ 2 - (((x i ^ m) ^ 2) ^ 2 + ∑ x_1 ∈ s, ((x x_1 ^ m) ^ 2) ^ 2)) ≤ ((x i ^ m + ∑ i ∈ s, x i ^ m) ^ 2 - ((x i ^ m) ^ 2 + ∑ x_1 ∈ s, (x x_1 ^ m) ^ 2)) ^ 2
      refine ⟨?_, ?_, ?_⟩ <;>
        linarith [mul_nonneg y h0, mul_nonneg (mul_nonneg y h0) (sub_nonneg.2 h1), mul_nonneg (mul_nonneg y y) (sub_nonneg.2 h1)]
  obtain ⟨-, h1, h2⟩ := this univ
  --> h1 : (fun c => ∑ i, x i ^ c) (2 * m) ≤ (fun c => ∑ i, x i ^ c) m ^ 2
  --> h2 : 2 * ((fun c => ∑ i, x i ^ c) (2 * m) ^ 2 - (fun c => ∑ i, x i ^ c) (2 * (2 * m))) ≤ ((fun c => ∑ i, x i ^ c) m ^ 2 - (fun c => ∑ i, x i ^ c) (2 * m)) ^ 2
  simp only [← E.trace_eq, trS] at h1 h2 H p2 p4 ⊢
  --> H : (MS z a b 1 1 ^ m).trace ^ 2 ≤ Real.exp d * (MS z a b 1 1 ^ (2 * m)).trace
  --> p2 : 0 < (MS z a b 1 1 ^ (2 * m)).trace;  p4 : 0 < (MS z a b 1 1 ^ (2 * (2 * m))).trace
  --> h1 : (MS z a b 1 1 ^ (2 * m)).trace ≤ (MS z a b 1 1 ^ m).trace ^ 2
  --> h2 : 2 * ((MS z a b 1 1 ^ (2 * m)).trace ^ 2 - (MS z a b 1 1 ^ (2 * (2 * m))).trace) ≤ ((MS z a b 1 1 ^ m).trace ^ 2 - (MS z a b 1 1 ^ (2 * m)).trace) ^ 2
  --> ⊢ (MS z a b 1 1 ^ (2 * m)).trace ^ 2 ≤ Real.exp (d ^ 2) * (MS z a b 1 1 ^ (2 * (2 * m))).trace
  replace h1 := sub_nonneg.2 h1
  --> h1 : 0 ≤ (MS z a b 1 1 ^ m).trace ^ 2 - (MS z a b 1 1 ^ (2 * m)).trace
  have : d.exp ≤ 1 + 1.1 * d := by nlinarith [le_of_abs_le (Real.abs_exp_sub_one_sub_id_le (x := d) (by rw [abs_of_nonneg d0]; /-> ⊢ d ≤ 1 -/ linarith))]
  replace H := H.trans (mul_le_mul_of_nonneg_right this p2.le)
  --> H : (MS z a b 1 1 ^ m).trace ^ 2 ≤ (1 + 1.1 * d) * (MS z a b 1 1 ^ (2 * m)).trace
  grw [H] at h2
  --> h2 : … ≤ ((1 + 1.1 * d) * (MS z a b 1 1 ^ (2 * m)).trace - (MS z a b 1 1 ^ (2 * m)).trace) ^ 2
  grw [← Real.add_one_le_exp, show trace (MS z a b 1 1 ^ (2 * (2 * m))) ≥ (1 - 0.605 * d ^ 2) * trace (MS z a b 1 1 ^ (2 * m)) ^ 2 by linarith,
    ← mul_assoc]
  --> ⊢ (MS z a b 1 1 ^ (2 * m)).trace ^ 2 ≤ (d ^ 2 + 1) * (1 - 0.605 * d ^ 2) * (MS z a b 1 1 ^ (2 * m)).trace ^ 2
  exact le_mul_of_one_le_left (sq_nonneg _) (by clear * - d0 d1; /-> ⊢ 1 ≤ (d ^ 2 + 1) * (1 - 0.605 * d ^ 2) -/ nlinarith [pow_le_pow_left₀ d0 d1 2, sq_nonneg d])

theorem logS_double (z0 : 0 < z) (hm : Ev m) (d0 : 0 ≤ d) (d1 : d ≤ 0.01)
    (H : 2 * logS z (2 * m) (2 * m) m - logS z (2 * m) (2 * m) (2 * m) ≤ d) (j : ℕ) :
    8 ^ j * (logS z (2 * m) (2 * m) (2 * m) - 5 * d ^ 2) ≤ logS z (2 ^ j * (2 * m)) (2 ^ j * (2 * m)) (2 ^ j * (2 * m)) := by
  induction j generalizing m with
  --> ⊢ 8 ^ 0 * … ≤ logS z (2 ^ 0 * (2 * m)) (2 ^ 0 * (2 * m)) (2 ^ 0 * (2 * m))
  | zero => simp [sq_nonneg]
  | succ j ih =>
    --> ih : ∀ {m : ℕ}, Ev m → 2 * logS z (2 * m) (2 * m) m - logS z (2 * m) (2 * m) (2 * m) ≤ d → 8 ^ j * (logS z (2 * m) (2 * m) (2 * m) - 5 * d ^ 2) ≤ logS z (2 ^ j * (2 * m)) (2 ^ j * (2 * m)) (2 ^ j * (2 * m))
    --> ⊢ 8 ^ (j + 1) * … ≤ logS z (2 ^ (j + 1) * (2 * m)) (2 ^ (j + 1) * (2 * m)) (2 ^ (j + 1) * (2 * m))
    have e2 : Ev (2 * m) := by omega
    have e4 : Ev (2 * (2 * m)) := by omega
    have s {a b c} (ha : Ev a) (hb : Ev b) (hc : Ev c) : logS z a b c = logS z a c b ∧ logS z a b c = logS z b a c ∧
        logS z a (2 * b) c ≤ 2 * logS z a b c := by
      refine ⟨congrArg _ (trS_swap ha.2 hb.2 hc.2), congrArg _ (trS_flip ha.2 hb.2 hc.2), ?_⟩
      --> ⊢ logS z a (2 * b) c ≤ 2 * logS z a b c
      obtain ⟨y, y0, e⟩ := exists_root (trS_pos z0 ha hc hb).le hb.2
      --> y : ℝ;  y0 : 0 ≤ y;  e : y ^ b = trS z a c 1 1 b
      rw [logS, logS, trS_swap ha.2 hb.2 hc.2, trS_swap ha.2 (by omega) hc.2, ← e]
      --> ⊢ Real.log (trS z a c 1 1 (2 * b)) ≤ 2 * Real.log (y ^ b)
      exact (Real.log_le_log (trS_pos z0 ha hc (by omega)) (trace_pow_le_of_le MS_symm hb.even hb.2 (by omega) y0 e.ge)).trans (by simp [mul_assoc])
    have dd := mul_le_mul_of_nonneg_left d1 d0
    --> dd : d * d ≤ d * 1e-2
    obtain ⟨_, -, _⟩ := s e2 e2 hm
    --> left✝ : logS z (2 * m) (2 * m) m = logS z (2 * m) m (2 * m)
    --> right✝ : logS z (2 * m) (2 * (2 * m)) m ≤ 2 * logS z (2 * m) (2 * m) m
    obtain ⟨_, _, -⟩ := s e2 e4 e2
    --> left✝¹ : logS z (2 * m) (2 * (2 * m)) (2 * m) = logS z (2 * m) (2 * m) (2 * (2 * m))
    --> left✝ : logS z (2 * m) (2 * (2 * m)) (2 * m) = logS z (2 * (2 * m)) (2 * m) (2 * m)
    obtain ⟨-, _, -⟩ := s e2 e4 hm
    --> left✝ : logS z (2 * m) (2 * (2 * m)) m = logS z (2 * (2 * m)) (2 * m) m
    obtain ⟨-, -, _⟩ := s e4 e2 hm
    --> right✝ : logS z (2 * (2 * m)) (2 * (2 * m)) m ≤ 2 * logS z (2 * (2 * m)) (2 * m) m
    obtain ⟨_, _, -⟩ := s e4 e2 e4
    --> left✝¹ : logS z (2 * (2 * m)) (2 * m) (2 * (2 * m)) = logS z (2 * (2 * m)) (2 * (2 * m)) (2 * m)
    --> left✝ : logS z (2 * (2 * m)) (2 * m) (2 * (2 * m)) = logS z (2 * m) (2 * (2 * m)) (2 * (2 * m))
    have h0 := renyi_sq z0 e2 e2 hm d0 (by linarith) H
    --> h0 : 2 * logS z (2 * m) (2 * m) (2 * m) - logS z (2 * m) (2 * m) (2 * (2 * m)) ≤ d ^ 2
    have h1 := renyi_sq (d := 2.01 * d) z0 e2 e4 hm (by linarith) (by linarith) (by linarith)
    --> h1 : 2 * logS z (2 * m) (2 * (2 * m)) (2 * m) - logS z (2 * m) (2 * (2 * m)) (2 * (2 * m)) ≤ (2.01 * d) ^ 2
    have h2 := renyi_sq (d := 4.1 * d) z0 e4 e4 hm (by linarith) (by linarith) (by linarith)
    --> h2 : 2 * logS z (2 * (2 * m)) (2 * (2 * m)) (2 * m) - logS z (2 * (2 * m)) (2 * (2 * m)) (2 * (2 * m)) ≤ (4.1 * d) ^ 2
    grw [pow_succ, pow_succ 2, mul_assoc, mul_assoc, ← ih e2 (by linarith)]
    --> ⊢ 8 ^ j * (8 * …) ≤ 8 ^ j * (logS z (2 * (2 * m)) (2 * (2 * m)) (2 * (2 * m)) - 5 * d ^ 2)
    gcongr _ * ?_
    --> ⊢ 8 * … ≤ … - 5 * d ^ 2
    linarith [sq_nonneg d]

theorem le_freeE_of_pure {f : ℝ} (z0 : 0 < z) (hm : Ev m) (d0 : 0 ≤ d) (d1 : d ≤ 0.01)
    (H : 2 * logS z (2 * m) (2 * m) m - logS z (2 * m) (2 * m) (2 * m) ≤ d)
    (hf : (2 * m) ^ 3 * (z.log + f) ≤ logS z (2 * m) (2 * m) (2 * m) - 5 * d ^ 2) : f ≤ freeE := by
  refine le_freeE 0 fun L e L0 => ?_
  --> L : ℕ;  e : Even L;  L0 : 0 < L  ⊢ Real.exp (↑L * ↑L * f) ≤ nrm (T3 L L)
  have hL : Ev L := ⟨Nat.even_iff.1 e, L0⟩
  refine le_of_mul_le_mul_left ?_ (pow_pos z0 (L * L))
  --> ⊢ z ^ (L * L) * Real.exp (↑L * ↑L * f) ≤ z ^ (L * L) * nrm (T3 L L)
  rw [← nrm_eq_T3 hL hL 1, ← nrm_MS z0, ← Nat.cast_mul, Real.exp_nat_mul, ← mul_pow]
  --> ⊢ (z * Real.exp f) ^ (L * L) ≤ nrm (MS z L L 1 1)
  refine le_nrm_of_trace (K := 1) MS_symm fun n => ?_
  --> n : ℕ  ⊢ ∃ n_1, n ≤ n_1 ∧ ((z * Real.exp f) ^ (L * L)) ^ n_1 ≤ 1 * (MS z L L 1 1 ^ n_1).trace
  have h := logS_double z0 hm d0 d1 H (n + L)
  --> h : 8 ^ (n + L) * (logS z (2 * m) (2 * m) (2 * m) - 5 * d ^ 2) ≤ logS z (2 ^ (n + L) * (2 * m)) (2 ^ (n + L) * (2 * m)) (2 ^ (n + L) * (2 * m))
  set R := 2 ^ (n + L) * (2 * m) with hR
  have l : n + L ≤ R := Nat.lt_two_pow_self.le.trans (Nat.le_mul_of_pos_right _ (by omega))
  have eR : Ev R := ⟨by rw [hR, mul_left_comm]; omega, by omega⟩
  refine ⟨R, by omega, ?_⟩
  --> ⊢ ((z * Real.exp f) ^ (L * L)) ^ R ≤ 1 * (MS z L L 1 1 ^ R).trace
  rw [one_mul, pow_right_comm]
  --> ⊢ ((z * Real.exp f) ^ R) ^ (L * L) ≤ (MS z L L 1 1 ^ R).trace
  refine le_of_le_of_eq ((trS_mono (a' := R) (b' := R) hL hL eR.2 (by omega) (by omega) (by positivity)).2 ?_) (trS_rot eR.2 L0 L0)
  --> ⊢ ((z * Real.exp f) ^ R) ^ (R * R) ≤ trS z R R 1 1 R
  rw [← Real.log_le_log_iff (by positivity) (trS_pos z0 eR eR eR)]
  --> ⊢ Real.log (((z * Real.exp f) ^ R) ^ (R * R)) ≤ Real.log (trS z R R 1 1 R)
  grw [← hf, show (8 : ℝ) = 2 ^ 3 by norm_num, pow_right_comm] at h
  --> h : (2 ^ (n + L)) ^ 3 * ((2 * ↑m) ^ 3 * (Real.log z + f)) ≤ logS z R R R
  refine le_of_eq_of_le ?_ h
  --> ⊢ Real.log (((z * Real.exp f) ^ R) ^ (R * R)) = (2 ^ (n + L)) ^ 3 * ((2 * ↑m) ^ 3 * (Real.log z + f))
  simp [Real.log_mul, z0.ne', R]; /-> ⊢ 2 ^ (n + L) * (2 * ↑m) * (2 ^ (n + L) * (2 * ↑m)) * (2 ^ (n + L) * (2 * ↑m) * (Real.log z + f)) = … -/ ring

/-- The finite-size correction to the free energy. -/
theorem sub_le_freeE {X : ℝ} (z0 : 0 < z) (hm : Ev m) (ha : a = 2 * m) (X0 : 0 ≤ X) (X1 : X ≤ 0.005) (h1 : 1 ≤ nrm (MS z a a 1 1))
    (H : trS z a a 1 1 m ≤ nrm (MS z a a 1 1) ^ m + X) : (nrm (T3 a a)).log / a ^ 2 - 20 * X ^ 2 / a ^ 3 ≤ freeE := by
  have e : Ev a := by omega
  have l := Real.log_le_log (by positivity) (nrm_pow_le_trace (M := MS z a a 1 1) MS_symm e.even e.2)
  --> l : Real.log (nrm (MS z a a 1 1) ^ a) ≤ Real.log (MS z a a 1 1 ^ a).trace
  have u := Real.log_le_log (y := nrm (MS z a a 1 1) ^ m * X.exp) (trS_pos z0 e e hm)
    (by grw [← Real.add_one_le_exp]; /-> ⊢ trS z a a 1 1 m ≤ nrm (MS z a a 1 1) ^ m * (X + 1) -/ nlinarith [one_le_pow₀ (n := m) h1])
  --> u : Real.log (trS z a a 1 1 m) ≤ Real.log (nrm (MS z a a 1 1) ^ m * Real.exp X)
  have n0 := (Real.exp_pos _).trans_le (exp_le_nrm_T3 e.even e.even e.2 e.2)
  --> n0 : 0 < nrm (T3 a a)
  rw [Real.log_mul (by positivity) X.exp_ne_zero, Real.log_exp] at u
  --> u : Real.log (trS z a a 1 1 m) ≤ Real.log (nrm (MS z a a 1 1) ^ m) + X
  rw [Real.log_pow, nrm_MS z0, nrm_eq_T3 e e, Real.log_mul (by positivity) n0.ne', Real.log_pow] at l u
  --> l : ↑a * (↑(a * a) * Real.log z + Real.log (nrm (T3 a a))) ≤ Real.log (MS z a a 1 1 ^ a).trace
  --> u : Real.log (trS z a a 1 1 m) ≤ ↑m * (↑(a * a) * Real.log z + Real.log (nrm (T3 a a))) + X
  subst ha
  --> h1 : 1 ≤ nrm (MS z (2 * m) (2 * m) 1 1)
  --> H : trS z (2 * m) (2 * m) 1 1 m ≤ nrm (MS z (2 * m) (2 * m) 1 1) ^ m + X;  e : Ev (2 * m)
  --> l : ↑(2 * m) * (↑(2 * m * (2 * m)) * Real.log z + Real.log (nrm (T3 (2 * m) (2 * m)))) ≤ Real.log (MS z (2 * m) (2 * m) 1 1 ^ (2 * m)).trace
  --> u : Real.log (trS z (2 * m) (2 * m) 1 1 m) ≤ ↑m * (↑(2 * m * (2 * m)) * Real.log z + Real.log (nrm (T3 (2 * m) (2 * m)))) + X
  --> n0 : 0 < nrm (T3 (2 * m) (2 * m))
  --> ⊢ Real.log (nrm (T3 (2 * m) (2 * m))) / ↑(2 * m) ^ 2 - 20 * X ^ 2 / ↑(2 * m) ^ 3 ≤ freeE
  push_cast at l u ⊢
  --> l : 2 * ↑m * (2 * ↑m * (2 * ↑m) * Real.log z + Real.log (nrm (T3 (2 * m) (2 * m)))) ≤ …
  --> u : … ≤ ↑m * (2 * ↑m * (2 * ↑m) * Real.log z + Real.log (nrm (T3 (2 * m) (2 * m)))) + X
  --> ⊢ Real.log (nrm (T3 (2 * m) (2 * m))) / (2 * ↑m) ^ 2 - 20 * X ^ 2 / (2 * ↑m) ^ 3 ≤ freeE
  have := hm.2
  --> this : 0 < m
  refine le_freeE_of_pure (d := 2 * X) z0 hm (by linarith) (by linarith) (by unfold logS; linarith) ?_
  --> ⊢ (2 * ↑m) ^ 3 * (Real.log z + (… - 20 * X ^ 2 / (2 * ↑m) ^ 3)) ≤ logS z (2 * m) (2 * m) (2 * m) - 5 * (2 * X) ^ 2
  grw [logS, trS, ← l]
  --> ⊢ … ≤ 2 * ↑m * (2 * ↑m * (2 * ↑m) * Real.log z + Real.log (nrm (T3 (2 * m) (2 * m)))) - 5 * (2 * X) ^ 2
  exact le_of_eq (by field_simp; /-> ⊢ 2 ^ 3 * ↑m ^ 3 * Real.log z + (2 * ↑m * Real.log (nrm (T3 (2 * m) (2 * m))) - 20 * X ^ 2) = 2 * (↑m * (2 ^ 2 * ↑m ^ 2 * Real.log z + Real.log (nrm (T3 (2 * m) (2 * m)))) - 2 * X ^ 2 * 5) -/ ring)

end Ice.Gauge
end
end

section -- Ice.Band
/-! What comp/G3Chain.py, G3Pos.py and G3Band.py prove (owner: helper5). -/

noncomputable section
namespace Ice
open Matrix Finset Gauge
open scoped Bindings

attribute [local irreducible] MS

namespace G3Chain

structure Inputs (C : G3Chain) : Prop where
  base : trS 1 4 2 1 1 6 ≤ C.W
  slabs : ∀ j < C.ns, SlabOK (C.sp j 0) (sg (C.sp j 1)) (C.sn j 0) (C.sn j 1) (slabErr (C.sn j 0) (C.sn j 2) (C.sn j 3) (C.sn j 4))

variable {C : G3Chain} (I : C.Inputs)
include I

theorem Inputs.holds (i : ℕ) (hi : i < C.rows) : C.node i 1 < C.ns ∧ Ev (C.node i 2) ∧ Ev (C.node i 3) ∧
    trS 1 (C.sp (C.node i 1) 0) (C.node i 2) (sg (C.sp (C.node i 1) 1)) 1 (C.node i 3) ≤ (C.num i 0).exp := by
  induction i using Nat.strong_induction_on with | _ i ih
  --> ih : ∀ m < i, m < C.rows → C.node m 1 < C.ns ∧ Ev (C.node m 2) ∧ Ev (C.node m 3) ∧ trS 1 (C.sp (C.node m 1) 0) (C.node m 2) (sg (C.sp (C.node m 1) 1)) 1 (C.node m 3) ≤ Real.exp (C.num m 0)
  have H := C.steps i hi
  --> H : C.step i (C.node i 0) (C.node i 1) (C.node i 2) (C.node i 3) (C.num i 0) (C.num i 1) (C.num i 2) (C.num i 3) = 1
  simp only [C.step_eq, Nat.one_ne_zero.ite_eq_left_iff, step_q_eq, step_e_eq, step_c_eq] at H
  generalize C.node i 0 = o, C.node i 1 = j, C.node i 2 = m, C.node i 3 = n, C.num i 3 = h at H ⊢
  --> o j m n : ℕ;  h : ℝ
  --> ⊢ j < C.ns ∧ Ev m ∧ Ev n ∧ trS 1 (C.sp j 0) m (sg (C.sp j 1)) 1 n ≤ Real.exp (C.num i 0)
  obtain ⟨hj, hm, hn, ⟨p, e, rfl, rfl, H⟩ | ⟨ho, e, l, q0, hq, H, t0, T, V⟩⟩ := H <;> refine ⟨hj, hm, hn, ?_⟩
  --> hj : j < C.ns;  p : C.sp j 0 = 4;  e : C.sp j 1 = 0;  hm : 2 % 2 = 0 ∧ 0 < 2
  --> H : C.W ≤ Real.exp (C.num i 0);  hn : 6 % 2 = 0 ∧ 0 < 6
  --> ⊢ trS 1 (C.sp j 0) 2 (sg (C.sp j 1)) 1 6 ≤ Real.exp (C.num i 0)
  · rw [p, e]; /-> ⊢ trS 1 4 2 (sg 0) 1 6 ≤ Real.exp (C.num i 0) -/ exact I.base.trans H
  --> hj : j < C.ns;  hm : m % 2 = 0 ∧ 0 < m;  hn : n % 2 = 0 ∧ 0 < n;  ho : o < i;  e : C.node o 3 = m
  --> l : C.node o 2 ≤ n;  q0 : 0 < C.sp (C.node o 1) 0
  --> hq : C.sp (C.node o 1) 0 = C.sp j 0 ∧ C.sp (C.node o 1) 1 = C.sp j 1 ∨ C.sp (C.node o 1) 0 % 2 = 0 ∧ C.sp (C.node o 1) 1 = 0 ∧ C.sp (C.node o 1) 0 ≤ C.sp j 0
  --> H : C.step_v o j m ≤ ↑(C.node o 2) * h ∨ C.sn j 0 ≤ C.num i 1 ∧ C.num i 1 < 1 ∧ Real.exp (C.step_v o j m + ↑(C.node o 2) * C.err j m) ≤ 1 + C.num i 1 ^ C.node o 2 ∧ (1 + C.num i 1) / (1 - C.num i 1) * C.err j m ≤ h
  --> t0 : 0 ≤ C.num i 2;  T : Real.exp (C.step_v o j m) ≤ Real.exp h ^ C.node o 2 + C.num i 2 ^ C.node o 2
  --> V : (Real.exp h ^ n + C.num i 2 ^ n) * Real.exp (↑m * C.sn j 1) ^ n ≤ Real.exp (C.num i 0)
  --> ⊢ trS 1 (C.sp j 0) m (sg (C.sp j 1)) 1 n ≤ Real.exp (C.num i 0)
  obtain ⟨-, hc, -, ih⟩ := ih o ho (by omega)
  --> hc : Ev (C.node o 2)
  --> ih : trS 1 (C.sp (C.node o 1) 0) (C.node o 2) (sg (C.sp (C.node o 1) 1)) 1 (C.node o 3) ≤ Real.exp (C.num o 0)
  rw [e] at ih
  --> ih : trS 1 (C.sp (C.node o 1) 0) (C.node o 2) (sg (C.sp (C.node o 1) 1)) 1 m ≤ Real.exp (C.num o 0)
  have tr : trS 1 (C.sp j 0) m (sg (C.sp j 1)) 1 (C.node o 2) ≤ (C.step_v o j m).exp * (m * C.sn j 1).exp ^ C.node o 2 := by
    rw [← Real.exp_nat_mul, ← Real.exp_add, step_v_eq, step_c_eq, step_q_eq, sub_add_cancel, trS_swap (by omega) hm.2 hc.2, mul_comm,
      mul_div_assoc, Real.exp_nat_mul]
    --> ⊢ trS 1 (C.sp j 0) (C.node o 2) (sg (C.sp j 1)) 1 m ≤ Real.exp (C.num o 0 / ↑(C.sp (C.node o 1) 0)) ^ C.sp j 0
    rw [← mul_div_cancel₀ (C.num o 0) (Nat.cast_ne_zero.2 q0.ne'), Real.exp_nat_mul] at ih
    --> ih : … ≤ Real.exp (C.num o 0 / ↑(C.sp (C.node o 1) 0)) ^ C.sp (C.node o 1) 0
    obtain ⟨p, e⟩ | ⟨p, e, l⟩ := hq
    --> p : C.sp (C.node o 1) 0 = C.sp j 0;  e : C.sp (C.node o 1) 1 = C.sp j 1
    · rwa [← p, ← e]
    --> p : C.sp (C.node o 1) 0 % 2 = 0;  e : C.sp (C.node o 1) 1 = 0;  l : C.sp (C.node o 1) 0 ≤ C.sp j 0
    · exact trS_thick hc.2 hm.2 ⟨p, q0⟩ l (Real.exp_nonneg _) (by rwa [e] at ih)
  rw [add_mul, ← mul_pow, ← mul_pow] at V
  --> V : (Real.exp h * Real.exp (↑m * C.sn j 1)) ^ n + (C.num i 2 * Real.exp (↑m * C.sn j 1)) ^ n ≤ Real.exp (C.num i 0)
  refine (trace_majorize MS_symm hc.even hc.2 l ?_ (by positivity) (tr.trans (by grw [T, add_mul, mul_pow, mul_pow]))).trans V
  --> ⊢ nrm (MS 1 (C.sp j 0) m (sg (C.sp j 1)) 1) ≤ Real.exp h * Real.exp (↑m * C.sn j 1)
  rw [show C.err j m = slabErr _ _ _ _ m from C.err_eq j m] at H
  --> H : C.step_v o j m ≤ ↑(C.node o 2) * h ∨ C.sn j 0 ≤ C.num i 1 ∧ C.num i 1 < 1 ∧ Real.exp (C.step_v o j m + ↑(C.node o 2) * slabErr (C.sn j 0) (C.sn j 2) (C.sn j 3) (C.sn j 4) m) ≤ 1 + C.num i 1 ^ C.node o 2 ∧ (1 + C.num i 1) / (1 - C.num i 1) * slabErr (C.sn j 0) (C.sn j 2) (C.sn j 3) (C.sn j 4) m ≤ h
  obtain H | ⟨t1, t2, T, H⟩ := H
  --> H : C.step_v o j m ≤ ↑(C.node o 2) * h
  · exact nrm_le_of_trace MS_symm hc.even hc.2 (by positivity) (tr.trans (by grw [H, Real.exp_nat_mul, mul_pow]))
  --> t1 : C.sn j 0 ≤ C.num i 1;  t2 : C.num i 1 < 1
  --> T : Real.exp (C.step_v o j m + ↑(C.node o 2) * slabErr (C.sn j 0) (C.sn j 2) (C.sn j 3) (C.sn j 4) m) ≤ 1 + C.num i 1 ^ C.node o 2
  --> H : (1 + C.num i 1) / (1 - C.num i 1) * slabErr (C.sn j 0) (C.sn j 2) (C.sn j 3) (C.sn j 4) m ≤ h
  refine ((I.slabs j hj 1 one_pos m hm).2 _ _ hc t1 t2 (tr.trans ?_)).trans (by grw [H]; /-> ⊢ 1 ^ (C.sp j 0 * m) * Real.exp (↑m * C.sn j 1 + h) ≤ Real.exp h * Real.exp (↑m * C.sn j 1) -/ simp [Real.exp_add, mul_comm])
  --> ⊢ Real.exp (C.step_v o j m) * Real.exp (↑m * C.sn j 1) ^ C.node o 2 ≤ (1 + C.num i 1 ^ C.node o 2) * (1 ^ (C.sp j 0 * m) * Real.exp (↑m * C.sn j 1 - slabErr (C.sn j 0) (C.sn j 2) (C.sn j 3) (C.sn j 4) m)) ^ C.node o 2
  grw [← T]; simp only [one_pow, one_mul, ← Real.exp_nat_mul, ← Real.exp_add, Real.exp_le_exp]; /-> ⊢ C.step_v o j m + ↑(C.node o 2) * (↑m * C.sn j 1) ≤ C.step_v o j m + ↑(C.node o 2) * … + ↑(C.node o 2) * (↑m * C.sn j 1 - slabErr (C.sn j 0) (C.sn j 2) (C.sn j 3) (C.sn j 4) m) -/ linarith

theorem Inputs.nrm_le {m n : ℕ} (hm : 4 ≤ m) (hn : 8 ≤ n) : nrm (T3 m n) ≤ C.x.exp ^ (m * n) := by
  obtain ⟨h, p, e, h8⟩ := C.found
  --> h : C.small < C.rows;  p : C.sp (C.node C.small 1) 0 = 4;  e : C.sp (C.node C.small 1) 1 = 0
  --> h8 : C.node C.small 2 = 8
  obtain ⟨-, -, hc, H⟩ := I.holds _ h
  --> hc : Ev (C.node C.small 3)
  --> H : trS 1 (C.sp (C.node C.small 1) 0) (C.node C.small 2) (sg (C.sp (C.node C.small 1) 1)) 1 (C.node C.small 3) ≤ Real.exp (C.num C.small 0)
  rw [p, e, h8] at H
  --> H : trS 1 4 8 (sg 0) 1 (C.node C.small 3) ≤ Real.exp (C.num C.small 0)
  refine nrm_T3_le_of_le (Real.exp_nonneg _) (by decide) (by decide) (by simp) (by simp) hm hn ?_
  --> ⊢ nrm (T3 4 8) ≤ Real.exp C.x ^ (4 * 8)
  rw [← nrm_eq_T3 (by omega) (by omega) 1]
  --> ⊢ nrm (MS 1 4 8 1 1) ≤ Real.exp C.x ^ (4 * 8)
  refine nrm_le_of_trace MS_symm hc.even hc.2 (by positivity) (H.trans_eq ?_)
  --> ⊢ Real.exp (C.num C.small 0) = (Real.exp C.x ^ (4 * 8)) ^ C.node C.small 3
  have := hc.2
  --> this : 0 < C.node C.small 3
  rw [x_eq, ← Real.exp_nat_mul, ← Real.exp_nat_mul]; push_cast; /-> ⊢ Real.exp (C.num C.small 0) = Real.exp (↑(C.node C.small 3) * (32 * (C.num C.small 0 / 32 / ↑(C.node C.small 3)))) -/ field_simp

end G3Chain

theorem G3Pos.sound (E : G3Pos) (H : E.ok = 1) {x : ℝ} (h0 : E.x0 ≤ x) (h1 : x ≤ E.x1) : E.lo < ∑ k ∈ range E.n, E.coef k * x ^ E.ex k := by
  rw [ok_eq, Nat.one_ne_zero.ite_eq_left_iff] at H
  --> H : 0 < E.cells ∧ 0 < E.h ∧ (∀ k < E.n, E.ex k ≤ E.deg) ∧ ∀ i < E.cells, E.lo < ∑ j ∈ range E.deg, min (E.term i (j + 1)) 0 + E.term i 0
  obtain ⟨c0, p, d, H⟩ := H
  --> c0 : 0 < E.cells;  p : 0 < E.h;  d : ∀ k < E.n, E.ex k ≤ E.deg
  --> H : ∀ i < E.cells, E.lo < ∑ j ∈ range E.deg, min (E.term i (j + 1)) 0 + E.term i 0
  obtain ⟨t, rfl⟩ : ∃ t, x = E.x0 + t * E.h := ⟨(x - E.x0) / E.h, by field_simp; /-> ⊢ x = E.x0 + (x - E.x0) -/ ring⟩
  --> ⊢ E.lo < ∑ k ∈ range E.n, E.coef k * (E.x0 + t * E.h) ^ E.ex k
  have t0 : 0 ≤ t := by nlinarith
  have t1 : ⌈t⌉₊ ≤ E.cells := Nat.ceil_le.2 (by nlinarith [(eq_div_iff (by positivity)).1 E.h_eq])
  obtain ⟨i, s, hi, s0, s1, rfl⟩ : ∃ (i : ℕ) (s : ℝ), i < E.cells ∧ 0 ≤ s ∧ s ≤ 1 ∧ t = s + i := by
    refine ⟨⌈t⌉₊ - 1, _, by omega, ?_, ?_, (sub_add_cancel ..).symm⟩ <;> have := Nat.le_ceil t <;> have := Nat.ceil_lt_add_one t0 <;>
      generalize ⌈t⌉₊ = i at * <;> cases i <;> push_cast at * <;> linarith
  --> ⊢ E.lo < ∑ k ∈ range E.n, E.coef k * (E.x0 + (s + ↑i) * E.h) ^ E.ex k
  refine (H i hi).trans_le (le_of_le_of_eq (b := ∑ j ∈ range (E.deg + 1), E.term i j * s ^ j) ?_ ?_)
  --> ⊢ ∑ j ∈ range E.deg, min (E.term i (j + 1)) 0 + E.term i 0 ≤ ∑ j ∈ range (E.deg + 1), E.term i j * s ^ j
  · rw [sum_range_succ', pow_zero, mul_one]
    --> ⊢ … ≤ ∑ k ∈ range E.deg, E.term i (k + 1) * s ^ (k + 1) + E.term i 0
    gcongr with j
    --> j : ℕ;  a✝ : j ∈ range E.deg  ⊢ min (E.term i (j + 1)) 0 ≤ E.term i (j + 1) * s ^ (j + 1)
    exact (le_mul_of_le_one_right (min_le_right ..) (pow_le_one₀ (n := j + 1) s0 s1)).trans (by grw [min_le_left])
  --> ⊢ ∑ j ∈ range (E.deg + 1), E.term i j * s ^ j = ∑ k ∈ range E.n, E.coef k * (E.x0 + (s + ↑i) * E.h) ^ E.ex k
  simp only [term_eq, sum_mul]
  --> ⊢ ∑ x ∈ range (E.deg + 1), ∑ i_1 ∈ range E.n, E.coef i_1 * ↑((E.ex i_1).choose x) * (E.x0 + ↑i * E.h) ^ (E.ex i_1 - x) * E.h ^ x * s ^ x = …
  refine sum_comm.trans (sum_congr rfl fun k hk => ?_)
  --> k : ℕ;  hk : k ∈ range E.n
  --> ⊢ ∑ x ∈ range (E.deg + 1), E.coef k * ↑((E.ex k).choose x) * (E.x0 + ↑i * E.h) ^ (E.ex k - x) * E.h ^ x * s ^ x = …
  rw [add_mul, add_left_comm, add_pow (s * _), mul_sum, ← sum_subset (range_mono (Nat.succ_le_succ (d k (mem_range.1 hk))))
    (by simp +contextual [Nat.choose_eq_zero_of_lt])]
  --> ⊢ ∑ x ∈ range (E.ex k).succ, … = ∑ i_1 ∈ range (E.ex k + 1), E.coef k * ((s * E.h) ^ i_1 * (E.x0 + ↑i * E.h) ^ (E.ex k - i_1) * ↑((E.ex k).choose i_1))
  congr! 1; /-> a✝ : x✝ ∈ range (E.ex k + 1)  ⊢ E.coef k * ↑((E.ex k).choose x✝) * (E.x0 + ↑i * E.h) ^ (E.ex k - x✝) * E.h ^ x✝ * s ^ x✝ = E.coef k * ((s * E.h) ^ x✝ * (E.x0 + ↑i * E.h) ^ (E.ex k - x✝) * ↑((E.ex k).choose x✝)) -/ ring

namespace G3Band
variable {E : G3Band} {a s t m : ℕ} {x y B : ℝ}

theorem above_lt (H : E.above a s t m x y B = 1) {u : ℝ} (h : x ≤ u ∧ u ≤ y) : ∃ v > B, lin E.n (E.hint a s t) (u ^ ·) = u ^ 4 * v +
    ∑ k ∈ range m, (if t = 1 then 1 else E.hint E.L 0 (t + 2) k) * u ^ (4 + if t = 1 then (1 + s) * E.g / 2 * 2 - 4 else 4 + 2 * k) := by
  have := G3Pos.sound _ ((E.above_eq ..).symm.trans H) (x := u) (by simp [h]) (by simp [h])
  --> this : (E.above_e a s t m x y B).lo < ∑ k ∈ range (E.above_e a s t m x y B).n, (E.above_e a s t m x y B).coef k * u ^ (E.above_e a s t m x y B).ex k
  refine ⟨_, E.above_e_lo_eq a s t m x y B ▸ this, ?_⟩
  --> ⊢ … = u ^ 4 * ∑ k ∈ range (E.above_e a s t m x y B).n, (E.above_e a s t m x y B).coef k * u ^ (E.above_e a s t m x y B).ex k + …
  rw [above_e_n_eq, sum_range_add, mul_add]
  --> ⊢ … = u ^ 4 * ∑ x_1 ∈ range E.n, (E.above_e a s t m x y B).coef x_1 * u ^ (E.above_e a s t m x y B).ex x_1 + u ^ 4 * ∑ x_1 ∈ range m, (E.above_e a s t m x y B).coef (E.n + x_1) * u ^ (E.above_e a s t m x y B).ex (E.n + x_1) + …
  simp [lin, sum_range, mul_sum, pow_add u 4, mul_left_comm (u ^ 4), -mul_ite, -ite_mul, -pow_ite]

theorem confines_sound (H : E.confines a s t B = 1) : Confines E.n (E.hint a s t) B (E.ends a s t 0) (E.ends a s t 1) := by
  rw [confines_eq, Nat.one_ne_zero.ite_eq_left_iff] at H
  --> H : 0 ≤ B ∧ E.ends a s t 0 < 0 ∧ 0 < E.ends a s t 1 ∧ E.above a s t 0 (E.ends a s t 0) (E.ends a s t 1) 0 = 1 ∧ E.above a s t 0 (-1) (E.ends a s t 0) (B / E.ends a s t 0 ^ 4) = 1 ∧ E.above a s t 0 (E.ends a s t 1) 1 (B / E.ends a s t 1 ^ 4) = 1
  obtain ⟨B0, l, r, h1, h2, h3⟩ := H
  --> B0 : 0 ≤ B;  l : E.ends a s t 0 < 0;  r : 0 < E.ends a s t 1
  --> h1 : E.above a s t 0 (E.ends a s t 0) (E.ends a s t 1) 0 = 1
  --> h2 : E.above a s t 0 (-1) (E.ends a s t 0) (B / E.ends a s t 0 ^ 4) = 1
  --> h3 : E.above a s t 0 (E.ends a s t 1) 1 (B / E.ends a s t 1 ^ 4) = 1
  intro u hu
  --> u : ℝ;  hu : |u| ≤ 1
  --> ⊢ (0 ≤ lin E.n (E.hint a s t) fun x => u ^ x) ∧ ((lin E.n (E.hint a s t) fun x => u ^ x) ≤ B → E.ends a s t 0 ≤ u ∧ u ≤ E.ends a s t 1)
  rw [abs_le] at hu
  --> hu : -1 ≤ u ∧ u ≤ 1
  by_cases h : E.ends a s t 0 ≤ u ∧ u ≤ E.ends a s t 1
  --> h : E.ends a s t 0 ≤ u ∧ u ≤ E.ends a s t 1
  · obtain ⟨v, hv, e⟩ := above_lt h1 h
    --> v : ℝ;  hv : v > 0
    --> e : (lin E.n (E.hint a s t) fun x => u ^ x) = u ^ 4 * v + ∑ k ∈ range 0, (if t = 1 then 1 else E.hint E.L 0 (t + 2) k) * u ^ (4 + if t = 1 then (1 + s) * E.g / 2 * 2 - 4 else 4 + 2 * k)
    exact ⟨by rw [e, sum_range_zero]; positivity, fun _ => h⟩
  --> h : ¬(E.ends a s t 0 ≤ u ∧ u ≤ E.ends a s t 1)
  have k {x y e} (H : E.above a s t 0 x y (B / e ^ 4) = 1) (h : x ≤ u ∧ u ≤ y) (e0 : e ≠ 0) (l : |e| ≤ |u|) :
      B < lin E.n (E.hint a s t) (u ^ ·) := by
    obtain ⟨v, hv, h⟩ := above_lt H h
    --> v : ℝ;  hv : v > B / e ^ 4
    --> h : (lin E.n (E.hint a s t) fun x => u ^ x) = u ^ 4 * v + ∑ k ∈ range 0, (if t = 1 then 1 else E.hint E.L 0 (t + 2) k) * u ^ (4 + if t = 1 then (1 + s) * E.g / 2 * 2 - 4 else 4 + 2 * k)
    have : 0 < v := lt_of_le_of_lt (by positivity) hv
    grw [h, sum_range_zero, add_zero, ← Even.pow_abs ⟨2, rfl⟩, ← l, Even.pow_abs ⟨2, rfl⟩]
    --> ⊢ B < e ^ (2 + 2) * v
    exact (div_lt_iff₀' (c := e ^ 4) (by positivity)).1 hv
  have := k h2
  --> this : -1 ≤ u ∧ u ≤ E.ends a s t 0 → E.ends a s t 0 ≠ 0 → |E.ends a s t 0| ≤ |u| → B < lin E.n (E.hint a s t) fun x => u ^ x
  have := k h3
  --> this : E.ends a s t 1 ≤ u ∧ u ≤ 1 → E.ends a s t 1 ≠ 0 → |E.ends a s t 1| ≤ |u| → …
  grind

abbrev M (E : G3Band) (a : ℕ) := MS (-E.f).exp a E.L 1 (-1)

abbrev Y (E : G3Band) (a : ℕ) := Xs (-E.f).exp a E.L

theorem evL (E : G3Band) : Ev E.L := by have := E.sizes; have := E.L_eq; /-> this✝ : E.n % 2 = 1 ∧ 1 < E.n ∧ 3 + E.n ≤ E.g ∧ E.X ≤ 5e-3;  this : E.L = 4 * E.g -/ omega

structure Known (E : G3Band) (a s : ℕ) : Prop where
  dom : Dominant (E.M a) 4
  le_one : E.Y a s 4 ≤ 1
  unit : PowSum (E.Y a s) (|·| ≤ 1)
  est : ∀ t < 6, lin E.n (E.hint a s t) (E.Y a s) ≤ E.est a s t
  crude : ∀ c, c % 2 = 0 ∧ 4 ≤ c → 0 ≤ E.Y a s c ∧ E.Y a s c ≤ E.crude a s c
  decay : ∀ c, Ev c → ∀ m, E.Y a s (c + m) ≤ E.Y a s c * E.radius a s ^ m
  pow : E.Y a s ((1 + s) * E.g / 2 * 2) ≤ E.est a s 1
  sq : a = E.L → ∀ t, t = 2 ∨ t = 3 → lin E.n (E.hint E.L 0 (t + 2)) (fun c => E.Y a s (2 * c)) ≤ E.est a s t
  top : s = 0 → nrm (E.M a) ^ (4 + (E.n - 1)) - 1 ≤ E.box a s (E.n - 1) 1

variable (I : E.C.Inputs)
include I

theorem known_sound (h1 : 1 ≤ nrm (E.M E.L)) (H : E.known a = 1) (s : ℕ) (hs : s < 2 := by simp) : E.Known a s := by
  induction a using Nat.strong_induction_on with | _ a ih
  --> ih : ∀ m < a, E.known m = 1 → E.Known m s
  rw [known_eq, Nat.one_ne_zero.ite_eq_left_iff] at H
  obtain ⟨ha, la, H⟩ := H
  --> ha : a % 2 = 0 ∧ 0 < a;  la : a ≤ E.L
  obtain ⟨n2, n1, ng, -⟩ := E.sizes
  --> n2 : E.n % 2 = 1;  n1 : 1 < E.n;  ng : 3 + E.n ≤ E.g
  have hL := E.evL
  --> hL : Ev E.L
  have l : 1 ≤ nrm (E.M a) := by simpa using nrmS_mono (η := -1) ha hL la le_rfl zero_le_one ((one_pow _).trans_le h1)
  have T (k) (hk : k < E.n) (e) (he : e < 2) :
      trS (-E.f).exp (4 + k) E.L (sg e) 1 a ∈ Set.Icc (E.torus a k e 0) (E.torus a k e 1) := by
    obtain ⟨r, e1, e2, e3, e4⟩ := (H e he).1 k hk
    --> r : E.row a k e < E.C.rows;  e1 : E.C.sp (E.C.node (E.row a k e) 1) 0 = 4 + k
    --> e2 : E.C.sp (E.C.node (E.row a k e) 1) 1 = e;  e3 : E.C.node (E.row a k e) 2 = a
    --> e4 : E.C.node (E.row a k e) 3 = E.L
    obtain ⟨j, -, -, u⟩ := I.holds _ r
    --> j : E.C.node (E.row a k e) 1 < E.C.ns
    --> u : trS 1 (E.C.sp (E.C.node (E.row a k e) 1) 0) (E.C.node (E.row a k e) 2) (sg (E.C.sp (E.C.node (E.row a k e) 1) 1)) 1 (E.C.node (E.row a k e) 3) ≤ Real.exp (E.C.num (E.row a k e) 0)
    have l := (I.slabs _ j 1 one_pos _ hL).1
    --> l : 1 ^ (E.C.sp (E.C.node (E.row a k e) 1) 0 * E.L) * Real.exp (↑E.L * E.C.sn (E.C.node (E.row a k e) 1) 1 - slabErr (E.C.sn (E.C.node (E.row a k e) 1) 0) (E.C.sn (E.C.node (E.row a k e) 1) 2) (E.C.sn (E.C.node (E.row a k e) 1) 3) (E.C.sn (E.C.node (E.row a k e) 1) 4) E.L) ≤ nrm (MS 1 (E.C.sp (E.C.node (E.row a k e) 1) 0) E.L (sg (E.C.sp (E.C.node (E.row a k e) 1) 1)) 1)
    rw [e1, e2, e3, e4, trS_swap (by simp) ha.2 hL.2] at u
    --> u : trS 1 (4 + k) E.L (sg e) 1 a ≤ Real.exp (E.C.num (E.row a k e) 0)
    rw [e1, e2, one_pow, one_mul] at l
    --> l : … ≤ nrm (MS 1 (4 + k) E.L (sg e) 1)
    rw [trS, MS_smul, smul_pow, trace_smul, ← pow_mul, torus_eq, torus_eq, torus_j_eq, E.C.err_eq, smul_eq_mul]
    constructor <;> gcongr _ * ?_
    --> ⊢ (if 0 = 0 then Real.exp (↑E.L * E.C.sn (E.C.node (E.row a k e) 1) 1 - (↑E.L * E.C.sn (E.C.node (E.row a k e) 1) 2 + (E.C.sn (E.C.node (E.row a k e) 1) 3 * E.C.sn (E.C.node (E.row a k e) 1) 0 ^ (E.L - 2) - 2 * Real.log (1 - 2 * E.C.sn (E.C.node (E.row a k e) 1) 4 ^ E.L)))) ^ a else Real.exp (E.C.num (E.row a k e) 0)) ≤ (MS 1 (4 + k) E.L (sg e) 1 ^ a).trace
    exacts [(pow_le_pow_left₀ (by positivity) l _).trans (nrm_pow_le_trace MS_symm (Ev.even ha) ha.2), u]
  have B (s k) (hk : k < E.n) :
      E.Y a s (4 + k) + ((if s = 0 then nrm (E.M a) else 1) ^ (4 + k) - 1) ∈ Set.Icc (E.box a s k 0) (E.box a s k 1) := by
    obtain ⟨_, _⟩ : trS _ _ _ 1 1 a ∈ _ := T k hk 0 (by simp)
    --> left✝ : E.torus a k 0 0 ≤ trS (Real.exp (-E.f)) (4 + k) E.L 1 1 a
    --> right✝ : trS (Real.exp (-E.f)) (4 + k) E.L 1 1 a ≤ E.torus a k 0 1
    obtain ⟨_, _⟩ : trS _ _ _ (-1) 1 a ∈ _ := T k hk 1 (by simp)
    --> left✝ : E.torus a k 1 0 ≤ trS (Real.exp (-E.f)) (4 + k) E.L (-1) 1 a
    --> right✝ : trS (Real.exp (-E.f)) (4 + k) E.L (-1) 1 a ≤ E.torus a k 1 1
    have e := trS_even (z := (-E.f).exp) (c := 4 + k) ha.2 hL.2 (by simp)
    --> e : ∀ (η : F3ˣ), 2 * trS (Real.exp (-E.f)) a E.L 1 η (4 + k) = trS (Real.exp (-E.f)) (4 + k) E.L 1 1 a + trS (Real.exp (-E.f)) (4 + k) E.L η 1 a
    simp only [box_eq, Xs, Nat.sub_self, Nat.sub_zero]
    split <;> constructor <;> linarith [e 1, e (-1), one_pow (M := ℝ) (4 + k)]
  have D : Dominant (E.M a) 4 := dominant_MS (by omega) zero_le_one l <| by
    --> ⊢ trS (Real.exp (-E.f)) a E.L 1 (-1) 4 < 2 * 1 ^ 4
    have := (B 0 0 (by omega)).2.trans_lt (H 0 two_pos).2.2.1
    --> this : E.Y a 0 (4 + 0) + ((if 0 = 0 then nrm (E.M a) else 1) ^ (4 + 0) - 1) < 1
    simp [Xs] at this; /-> this : trS (Real.exp (-E.f)) a E.L 1 (-1) 4 - 1 < 1 -/ linarith
  obtain ⟨-, tail, b, C, A⟩ := H s hs
  --> tail : ∀ t < 6, ∀ i < 4 + E.n, 0 ≤ ∑ k ∈ range E.n, if i < 4 + k then E.hint a s t k else 0
  --> b : E.box a s 0 1 < 1;  C : E.confines a s 0 (E.share a s) = 1
  --> A : ∀ t < if a = E.L then 3 else 1, E.above a s (t + 1) (if t = 0 then 1 else E.n) (E.ends a s 0 0) (E.ends a s 0 1) 0 = 1
  replace l : 1 ≤ if s = 0 then nrm (E.M a) else 1 := by grind
  have b4 : E.Y a s 4 ≤ E.box a s 0 1 := by linarith [(B s 0 (by omega)).2, one_le_pow₀ (n := 4 + 0) l]
  have U := (powSum_Xs D ha hL.2 s).root (q := 4) (by omega) zero_le_one (by linarith)
  --> U : PowSum (Xs (Real.exp (-E.f)) a E.L s) fun x => |x| ≤ 1
  have est (t) (ht : t < 6) : lin E.n (E.hint a s t) (E.Y a s) ≤ E.est a s t := by
    refine (le_add_of_nonneg_right (lin_mono (tail t ht) l)).trans ?_
    --> ⊢ (lin E.n (E.hint a s t) (E.Y a s) + lin E.n (E.hint a s t) fun x => (if s = 0 then nrm (E.M a) else 1) ^ x - 1) ≤ E.est a s t
    simp only [lin, est_eq, ← sum_add_distrib, ← mul_add]
    --> ⊢ ∑ x ∈ range E.n, E.hint a s t x * (E.Y a s (4 + x) + ((if s = 0 then nrm (E.M a) else 1) ^ (4 + x) - 1)) ≤ ∑ k ∈ range E.n, max (E.hint a s t k * E.box a s k 0) (E.hint a s t k * E.box a s k 1)
    gcongr with k hk
    --> k : ℕ;  hk : k ∈ range E.n
    --> ⊢ E.hint a s t k * (E.Y a s (4 + k) + ((if s = 0 then nrm (E.M a) else 1) ^ (4 + k) - 1)) ≤ …
    obtain ⟨x, y⟩ := B s k (mem_range.1 hk)
    --> x : E.box a s k 0 ≤ E.Y a s (4 + k) + ((if s = 0 then nrm (E.M a) else 1) ^ (4 + k) - 1)
    --> y : E.Y a s (4 + k) + ((if s = 0 then nrm (E.M a) else 1) ^ (4 + k) - 1) ≤ E.box a s k 1
    exact le_max_iff.2 ((le_total _ 0).imp (mul_le_mul_of_nonpos_left x) (mul_le_mul_of_nonneg_left y))
  replace C := E.share_eq a s ▸ confines_sound C
  --> C : Confines E.n (E.hint a s 0) (if a = E.L ∧ s = 1 then (E.est a s 0 + 3 * ∑ k ∈ range E.n, |E.hint a s 0 k| * E.crude (2 * (4 + k)) 1 (2 * E.g)) / 4 else E.est a s 0) (E.ends a s 0 0) (E.ends a s 0 1)
  have S : PowSum (E.Y a s) fun y => E.ends a s 0 0 ≤ y ∧ y ≤ E.ends a s 0 1 := by
    split_ifs at C with e
    --> e : a = E.L ∧ s = 1;  C : Confines E.n (E.hint a s 0) (… / 4) (E.ends a s 0 0) (E.ends a s 0 1)
    · obtain ⟨rfl, rfl⟩ := e
      --> ha : E.L % 2 = 0 ∧ 0 < E.L;  la : E.L ≤ E.L
      --> T : ∀ k < E.n, ∀ e < 2, trS (Real.exp (-E.f)) (4 + k) E.L (sg e) 1 E.L ∈ Set.Icc (E.torus E.L k e 0) (E.torus E.L k e 1)
      --> B : ∀ (s k : ℕ), k < E.n → E.Y E.L s (4 + k) + ((if s = 0 then nrm (E.M E.L) else 1) ^ (4 + k) - 1) ∈ Set.Icc (E.box E.L s k 0) (E.box E.L s k 1)
      --> D : Dominant (E.M E.L) 4;  hs : 1 < 2;  ih : ∀ m < E.L, E.known m = 1 → E.Known m 1
      --> tail : ∀ t < 6, ∀ i < 4 + E.n, 0 ≤ ∑ k ∈ range E.n, if i < 4 + k then E.hint E.L 1 t k else 0
      --> b : E.box E.L 1 0 1 < 1
      --> A : ∀ t < if E.L = E.L then 3 else 1, E.above E.L 1 (t + 1) (if t = 0 then 1 else E.n) (E.ends E.L 1 0 0) (E.ends E.L 1 0 1) 0 = 1
      --> l : 1 ≤ if 1 = 0 then nrm (E.M E.L) else 1;  b4 : E.Y E.L 1 4 ≤ E.box E.L 1 0 1
      --> U : PowSum (Xs (Real.exp (-E.f)) E.L E.L 1) fun x => |x| ≤ 1
      --> est : ∀ t < 6, lin E.n (E.hint E.L 1 t) (E.Y E.L 1) ≤ E.est E.L 1 t
      --> C : Confines E.n (E.hint E.L 1 0) ((E.est E.L 1 0 + 3 * ∑ k ∈ range E.n, |E.hint E.L 1 0 k| * E.crude (2 * (4 + k)) 1 (2 * E.g)) / 4) (E.ends E.L 1 0 0) (E.ends E.L 1 0 1)
      --> ⊢ PowSum (E.Y E.L 1) fun y => E.ends E.L 1 0 0 ≤ y ∧ y ≤ E.ends E.L 1 0 1
      have := E.L_eq
      --> this : E.L = 4 * E.g
      exact powSum_share (g := 2 * E.g) (by omega) (by omega) (b4.trans b.le) C (est 0 (by simp))
        fun k hk => ((ih _ (by omega) (E.widths.2 k hk).1).crude _ (by omega)).2
    --> e : ¬(a = E.L ∧ s = 1)
    --> C : Confines E.n (E.hint a s 0) (E.est a s 0) (E.ends a s 0 0) (E.ends a s 0 1)
    exact U.shrink C (est 0 (by simp))
  have A (t ht) := (S.le _ _ _ fun y hy => by
    --> t : ℕ;  ht : ?m.1170 t;  y : ℝ;  hy : E.ends a s 0 0 ≤ y ∧ y ≤ E.ends a s 0 1
    --> ⊢ ∑ k ∈ range (?m.1171 t ht), ?m.1172 t ht k * y ^ (4 + ?m.1173 t ht k) ≤ lin E.n (E.hint a s (t + 1)) fun x => y ^ x
    obtain ⟨v, hv, e⟩ := above_lt (A t ht) hy
    --> ht : t < if a = E.L then 3 else 1;  v : ℝ;  hv : v > 0
    --> e : (lin E.n (E.hint a s (t + 1)) fun x => y ^ x) = y ^ 4 * v + ∑ k ∈ range (if t = 0 then 1 else E.n), (if t + 1 = 1 then 1 else E.hint E.L 0 (t + 1 + 2) k) * y ^ (4 + if t + 1 = 1 then (1 + s) * E.g / 2 * 2 - 4 else 4 + 2 * k)
    exact (le_add_of_nonneg_left (by positivity)).trans e.ge).trans (est (t + 1) (by split at ht <;> omega))
  --> A : ∀ t < if a = E.L then 3 else 1, ∑ k ∈ range (if t = 0 then 1 else E.n), (if t + 1 = 1 then 1 else E.hint E.L 0 (t + 1 + 2) k) * E.Y a s (4 + if t + 1 = 1 then (1 + s) * E.g / 2 * 2 - 4 else 4 + 2 * k) ≤ E.est a s (t + 1)
  have d (c) (hc : Ev c) (m) := E.radius_eq a s ▸ le_of_abs_le (S.abs_le (fun y h => abs_le_max_abs_abs h.1 h.2) hc m)
  --> d : ∀ (c : ℕ), Ev c → ∀ (m : ℕ), E.Y a s (c + m) ≤ E.Y a s c * E.radius a s ^ m
  refine ⟨D, b4.trans b.le, U, est, fun c hc => ⟨U.nonneg (by omega), ?_⟩, d, ?_, fun e t ht => ?_, fun e => ?_⟩
  --> c : ℕ;  hc : c % 2 = 0 ∧ 4 ≤ c  ⊢ E.Y a s c ≤ E.crude a s c
  · have : 0 ≤ E.radius a s := by simp [radius_eq]
    grw [crude_eq, ← b4, Y, ← d 4 (by omega), Nat.add_sub_cancel' hc.2]
  --> ⊢ E.Y a s ((1 + s) * E.g / 2 * 2) ≤ E.est a s 1
  · simpa [show 4 ≤ (1 + s) * E.g / 2 * 2 by rw [add_mul]; omega] using A 0 (by split <;> simp)
  --> e : a = E.L;  t : ℕ;  ht : t = 2 ∨ t = 3
  --> ⊢ (lin E.n (E.hint E.L 0 (t + 2)) fun c => E.Y a s (2 * c)) ≤ E.est a s t
  · obtain rfl | rfl := ht
    --> ⊢ (lin E.n (E.hint E.L 0 (2 + 2)) fun c => E.Y a s (2 * c)) ≤ E.est a s 2
    exacts [by simpa [lin, mul_add, ← add_assoc] using A 1 (by simp [e]), by simpa [lin, mul_add, ← add_assoc] using A 2 (by simp [e])]
  --> e : s = 0  ⊢ nrm (E.M a) ^ (4 + (E.n - 1)) - 1 ≤ E.box a s (E.n - 1) 1
  · linarith [(if_pos e ▸ B s (E.n - 1) (by omega)).2, U.nonneg (q := 4 + (E.n - 1)) (by omega)]

theorem total_sound (h1 : 1 ≤ nrm (E.M E.L)) (ht : t = 2 ∨ t = 3) (C : Confines E.n (E.hint E.L 0 (t + 2)) (E.total t / 16) x y) :
    ∀ v, Band (mom (E.M E.L) v) (nrm (E.M E.L)) x y := by
  obtain ⟨n2, n1, ng, -⟩ := E.sizes
  --> n2 : E.n % 2 = 1;  n1 : 1 < E.n;  ng : 3 + E.n ≤ E.g
  have eL := E.L_eq
  --> eL : E.L = 4 * E.g
  have K0 := known_sound I h1 E.widths.1 0
  --> K0 : E.Known E.L 0
  have K1 := known_sound I h1 E.widths.1 1
  --> K1 : E.Known E.L 1
  have both {a} (H : E.known a = 1) (c) (hc : c % 2 = 0 ∧ 4 ≤ c) : E.Y a 0 c + E.Y a 1 c ∈ Set.Icc 0 (E.both a c) := by
    obtain ⟨_, _⟩ := (known_sound I h1 H 0).crude c hc
    --> left✝ : 0 ≤ E.Y a 0 c;  right✝ : E.Y a 0 c ≤ E.crude a 0 c
    obtain ⟨_, _⟩ := (known_sound I h1 H 1).crude c hc
    --> left✝ : 0 ≤ E.Y a 1 c;  right✝ : E.Y a 1 c ≤ E.crude a 1 c
    constructor <;> linarith [E.both_eq a c]
  have near {P X Z e : ℕ → ℝ} (r : ℝ) (h : ∀ k < E.n, |X (4 + k) - Z (4 + k) * r| ≤ e (4 + k)) :
      |lin E.n P X| ≤ |lin E.n P Z * r| + ∑ k ∈ range E.n, |P k| * e (4 + k) := by
    grw [← sub_le_iff_le_add', abs_sub_abs_le_abs_sub, lin, lin, sum_mul, ← sum_sub_distrib, abs_sum_le_sum_abs]
    --> ⊢ ∑ i ∈ range E.n, |P i * X (4 + i) - P i * Z (4 + i) * r| ≤ ∑ k ∈ range E.n, |P k| * e (4 + k)
    exact sum_le_sum fun k hk => by grw [mul_assoc, ← mul_sub, abs_mul, h k (mem_range.1 hk)]
  refine band_MS eL (by omega) K0.dom K0.le_one (E.total_eq t ▸ C) (K0.est _ (by omega)) fun i j hi => ⟨?_, ?_⟩
  --> i j : ℤ;  hi : Odd i ∨ Odd j
  --> ⊢ (fun g => |lin E.n (E.hint E.L 0 (t + 2)) (shiftEx (Sm (i * ↑g, j * ↑g) 1 0) (MS (Real.exp (-E.f)) E.L E.L 1 (-1)))|) (2 * E.g) ≤ (E.est E.L 0 t + E.est E.L 1 t) / 2 + ∑ k ∈ range E.n, |E.hint E.L 0 (t + 2) k| * E.two (4 + k)
  · refine (near (Z := fun c => E.Y E.L 0 (2 * c) + E.Y E.L 1 (2 * c)) (e := E.two) 2⁻¹ fun k hk => ?_).trans (add_le_add ?_ le_rfl)
    swap
    --> ⊢ |(lin E.n (E.hint E.L 0 (t + 2)) fun c => E.Y E.L 0 (2 * c) + E.Y E.L 1 (2 * c)) * 2⁻¹| ≤ (E.est E.L 0 t + E.est E.L 1 t) / 2
    · have := K0.sq rfl t ht; have := K1.sq rfl t ht; have := K0.unit.sq C; have := K1.unit.sq C
      --> this✝² : (lin E.n (E.hint E.L 0 (t + 2)) fun c => E.Y E.L 0 (2 * c)) ≤ E.est E.L 0 t
      --> this✝¹ : (lin E.n (E.hint E.L 0 (t + 2)) fun c => E.Y E.L 1 (2 * c)) ≤ E.est E.L 1 t
      --> this✝ : 0 ≤ lin E.n (E.hint E.L 0 (t + 2)) fun c => E.Y E.L 0 (2 * c)
      --> this : 0 ≤ lin E.n (E.hint E.L 0 (t + 2)) fun c => E.Y E.L 1 (2 * c)
      simp only [lin, mul_add (E.hint ..), sum_add_distrib, abs_le] at *
      --> near : ∀ {P X Z e : ℕ → ℝ} (r : ℝ), (∀ k < E.n, -e (4 + k) ≤ X (4 + k) - Z (4 + k) * r ∧ X (4 + k) - Z (4 + k) * r ≤ e (4 + k)) → -(|(∑ k ∈ range E.n, P k * Z (4 + k)) * r| + ∑ k ∈ range E.n, |P k| * e (4 + k)) ≤ ∑ k ∈ range E.n, P k * X (4 + k) ∧ ∑ k ∈ range E.n, P k * X (4 + k) ≤ |(∑ k ∈ range E.n, P k * Z (4 + k)) * r| + ∑ k ∈ range E.n, |P k| * e (4 + k)
      --> this✝² : ∑ x ∈ range E.n, E.hint E.L 0 (t + 2) x * E.Y E.L 0 (2 * (4 + x)) ≤ E.est E.L 0 t
      --> this✝¹ : ∑ x ∈ range E.n, E.hint E.L 0 (t + 2) x * E.Y E.L 1 (2 * (4 + x)) ≤ E.est E.L 1 t
      --> this✝ : 0 ≤ ∑ x ∈ range E.n, E.hint E.L 0 (t + 2) x * E.Y E.L 0 (2 * (4 + x))
      --> this : 0 ≤ ∑ x ∈ range E.n, E.hint E.L 0 (t + 2) x * E.Y E.L 1 (2 * (4 + x))
      --> ⊢ -((E.est E.L 0 t + E.est E.L 1 t) / 2) ≤ (∑ x ∈ range E.n, E.hint E.L 0 (t + 2) x * E.Y E.L 0 (2 * (4 + x)) + ∑ x ∈ range E.n, E.hint E.L 0 (t + 2) x * E.Y E.L 1 (2 * (4 + x))) * 2⁻¹ ∧ (∑ x ∈ range E.n, E.hint E.L 0 (t + 2) x * E.Y E.L 0 (2 * (4 + x)) + ∑ x ∈ range E.n, E.hint E.L 0 (t + 2) x * E.Y E.L 1 (2 * (4 + x))) * 2⁻¹ ≤ (E.est E.L 0 t + E.est E.L 1 t) / 2
      constructor <;> linarith
    --> k : ℕ;  hk : k < E.n
    --> ⊢ |shiftEx (Sm (i * ↑(2 * E.g), j * ↑(2 * E.g)) 1 0) … (4 + k) - (E.Y E.L 0 (2 * (4 + k)) + E.Y E.L 1 (2 * (4 + k))) * 2⁻¹| ≤ E.two (4 + k)
    have H := (E.widths.2 k hk).1
    --> H : E.known (2 * (4 + k)) = 1
    have K := known_sound I h1 H 0
    --> K : E.Known (2 * (4 + k)) 0
    obtain ⟨d, d0, e, h⟩ := shiftEx_near (k := 2) (g := 2 * E.g) 0 rfl (by omega) (by omega) (by omega) (by omega) hi K.dom (by simp [radius_eq]) K.decay
    --> d : ℝ;  d0 : 0 ≤ d
    --> e : (nrm (MS (Real.exp (-E.f)) E.L E.L 1 (-1)) ^ (4 + k) + d) ^ 2 + (Xs (Real.exp (-E.f)) (2 * (4 + k)) E.L 0 E.L + Xs (Real.exp (-E.f)) (2 * (4 + k)) E.L 1 E.L) = (nrm (MS (Real.exp (-E.f)) E.L E.L 1 (-1)) ^ (4 + k)) ^ 2 + (Xs (Real.exp (-E.f)) E.L E.L 0 (2 * (4 + k)) + Xs (Real.exp (-E.f)) E.L E.L 1 (2 * (4 + k)))
    --> h : |shiftEx (Sm (i * ↑(2 * E.g), j * ↑(2 * E.g)) 1 0) (MS (Real.exp (-E.f)) E.L E.L 1 (-1)) (4 + k) - d| ≤ Xs (Real.exp (-E.f)) (2 * (4 + k)) E.L 0 (2 * E.g / 2 * 2) * E.radius (2 * (4 + k)) 0 ^ (2 * E.g % 2)
    obtain ⟨a0, a1⟩ := both H E.L (by omega)
    --> a0 : 0 ≤ E.Y (2 * (4 + k)) 0 E.L + E.Y (2 * (4 + k)) 1 E.L
    --> a1 : E.Y (2 * (4 + k)) 0 E.L + E.Y (2 * (4 + k)) 1 E.L ≤ E.both (2 * (4 + k)) E.L
    obtain ⟨b0, b1⟩ := both E.widths.1 (2 * (4 + k)) (by omega)
    --> b0 : 0 ≤ E.Y E.L 0 (2 * (4 + k)) + E.Y E.L 1 (2 * (4 + k))
    --> b1 : E.Y E.L 0 (2 * (4 + k)) + E.Y E.L 1 (2 * (4 + k)) ≤ E.both E.L (2 * (4 + k))
    have l := sub_nonneg.2 (one_le_pow₀ (n := 4 + k) h1)
    --> l : 0 ≤ nrm (E.M E.L) ^ (4 + k) - 1
    have := b0.trans b1
    --> this : 0 ≤ E.both E.L (2 * (4 + k))
    grw [two_eq, ← (K.crude _ (by omega)).2, ← a1, ← K0.top rfl, ← pow_le_pow_right₀ (m := 4 + k) h1 (by omega), ← b1, ← b1, abs_sub_le _ d]
    --> ⊢ |… - d| + |d - …| ≤ E.Y (2 * (4 + k)) 0 (2 * E.g) + (E.Y (2 * (4 + k)) 0 E.L + E.Y (2 * (4 + k)) 1 E.L + (E.Y E.L 0 (2 * (4 + k)) + E.Y E.L 1 (2 * (4 + k))) * (nrm (E.M E.L) ^ (4 + k) - 1 + (E.Y E.L 0 (2 * (4 + k)) + E.Y E.L 1 (2 * (4 + k)))))
    refine add_le_add (by simpa [mul_comm E.g] using h) ?_
    --> ⊢ |d - (E.Y E.L 0 (2 * (4 + k)) + E.Y E.L 1 (2 * (4 + k))) * 2⁻¹| ≤ E.Y (2 * (4 + k)) 0 E.L + E.Y (2 * (4 + k)) 1 E.L + (E.Y E.L 0 (2 * (4 + k)) + E.Y E.L 1 (2 * (4 + k))) * (nrm (E.M E.L) ^ (4 + k) - 1 + (E.Y E.L 0 (2 * (4 + k)) + E.Y E.L 1 (2 * (4 + k))))
    clear * - a0 b0 e l d0
    unfold M at l
    --> l : 0 ≤ nrm (MS (Real.exp (-E.f)) E.L E.L 1 (-1)) ^ (4 + k) - 1
    generalize nrm (MS (-E.f).exp E.L E.L 1 (-1)) ^ (4 + k) = B at *
    --> B : ℝ;  e : (B + d) ^ 2 + … = B ^ 2 + …;  l : 0 ≤ B - 1  ⊢ … ≤ … + … * (B - 1 + …)
    have := mul_nonneg l d0
    --> this : 0 ≤ (B - 1) * d
    have u : d ≤ E.Y E.L 0 (2 * (4 + k)) + E.Y E.L 1 (2 * (4 + k)) := by nlinarith
    rw [abs_le]; /-> ⊢ -(… + …) ≤ d - (E.Y E.L 0 (2 * (4 + k)) + E.Y E.L 1 (2 * (4 + k))) * 2⁻¹ ∧ d - (E.Y E.L 0 (2 * (4 + k)) + E.Y E.L 1 (2 * (4 + k))) * 2⁻¹ ≤ E.Y (2 * (4 + k)) 0 E.L + E.Y (2 * (4 + k)) 1 E.L + (E.Y E.L 0 (2 * (4 + k)) + E.Y E.L 1 (2 * (4 + k))) * (B - 1 + (E.Y E.L 0 (2 * (4 + k)) + E.Y E.L 1 (2 * (4 + k)))) -/ constructor <;> nlinarith [mul_le_mul_of_nonneg_left u l, mul_self_le_mul_self d0 u]
  --> i j : ℤ;  hi : Odd i ∨ Odd j
  --> ⊢ (fun g => |lin E.n (E.hint E.L 0 (t + 2)) (shiftEx (Sm (i * ↑g, j * ↑g) 1 0) (MS (Real.exp (-E.f)) E.L E.L 1 (-1)))|) E.g ≤ ∑ k ∈ range E.n, |E.hint E.L 0 (t + 2) k| * E.four (4 + k)
  · refine (near (Z := 0) (e := E.four) 0 fun k hk => ?_).trans (by simp)
    --> k : ℕ;  hk : k < E.n
    --> ⊢ |shiftEx (Sm (i * ↑E.g, j * ↑E.g) 1 0) … (4 + k) - 0 (4 + k) * 0| ≤ E.four (4 + k)
    have H := (E.widths.2 k hk).2
    --> H : E.known (4 * (4 + k)) = 1
    have K := known_sound I h1 H 0
    --> K : E.Known (4 * (4 + k)) 0
    have r : 0 ≤ E.radius (4 * (4 + k)) 0 := by simp [radius_eq]
    obtain ⟨d, d0, e, h⟩ := shiftEx_near (k := 4) 1 rfl eL (by omega) (by omega) (by omega) hi K.dom r K.decay
    --> d : ℝ;  d0 : 0 ≤ d
    --> e : (nrm (MS (Real.exp (-E.f)) E.L E.L 1 (-1)) ^ (4 + k) + d) ^ 4 + (Xs (Real.exp (-E.f)) (4 * (4 + k)) E.L 0 E.L + Xs (Real.exp (-E.f)) (4 * (4 + k)) E.L 1 E.L) = (nrm (MS (Real.exp (-E.f)) E.L E.L 1 (-1)) ^ (4 + k)) ^ 4 + (Xs (Real.exp (-E.f)) E.L E.L 0 (4 * (4 + k)) + Xs (Real.exp (-E.f)) E.L E.L 1 (4 * (4 + k)))
    --> h : |shiftEx (Sm (i * ↑E.g, j * ↑E.g) 1 0) (MS (Real.exp (-E.f)) E.L E.L 1 (-1)) (4 + k) - d| ≤ Xs (Real.exp (-E.f)) (4 * (4 + k)) E.L 0 (E.g / 2 * 2) * E.radius (4 * (4 + k)) 0 ^ (E.g % 2)
    have a0 := (both H E.L (by omega)).1
    --> a0 : 0 ≤ E.Y (4 * (4 + k)) 0 E.L + E.Y (4 * (4 + k)) 1 E.L
    obtain ⟨B, B0, l⟩ := exists_nonneg_add_of_le (one_le_pow₀ (n := 4 + k) h1)
    --> B : ℝ;  B0 : 0 ≤ B;  l : 1 + B = nrm (E.M E.L) ^ (4 + k)
    grw [four_eq, ← K.pow, ← (both E.widths.1 _ (by omega)).2, abs_sub_le _ d, h, mul_zero, sub_zero, abs_of_nonneg d0, add_zero, one_mul]
    --> ⊢ Xs (Real.exp (-E.f)) (4 * (4 + k)) E.L 0 (E.g / 2 * 2) * E.radius (4 * (4 + k)) 0 ^ (E.g % 2) + d ≤ E.Y (4 * (4 + k)) 0 (E.g / 2 * 2) * E.radius (4 * (4 + k)) 0 ^ (E.g % 2) + (E.Y E.L 0 (4 * (4 + k)) + E.Y E.L 1 (4 * (4 + k)))
    rw [← l] at e
    --> e : (1 + B + d) ^ 4 + … = (1 + B) ^ 4 + …
    linear_combination e + a0 + (by ring_nf; positivity : 0 ≤ (1 + B + d) ^ 4 - (1 + B) ^ 4 - d)

theorem sound (H : E.mu ≤ nrm (T3 E.L E.L)) : (nrm (T3 E.L E.L)).log / E.L ^ 2 - E.tiny ≤ freeE ∧
    ∀ v, Band (fun k => v ⬝ᵥ (PiS3 E.L E.L * T3 E.L E.L ^ k) *ᵥ v) (nrm (T3 E.L E.L)) E.neg E.pos := by
  obtain ⟨n2, n1, ng, X⟩ := E.sizes
  --> n2 : E.n % 2 = 1;  n1 : 1 < E.n;  ng : 3 + E.n ≤ E.g;  X : E.X ≤ 5e-3
  have hL := E.evL
  --> hL : Ev E.L
  have m0 : 0 < E.mu := by rw [mu_eq]; /-> ⊢ 0 < Real.exp E.f ^ (E.L * E.L) -/ positivity
  have z : (-E.f).exp ^ (E.L * E.L) = E.mu⁻¹ := by simp [mu_eq, Real.exp_neg]
  have e (η) : nrm (MS (-E.f).exp E.L E.L 1 η) = E.mu⁻¹ * nrm (T3 E.L E.L) := by rw [nrm_MS (Real.exp_pos _), z, nrm_eq_T3 hL hL]
  have h1 (η) := ((one_le_inv_mul₀ m0).2 H).trans (e η).ge
  --> h1 : ∀ (η : F3ˣ), 1 ≤ nrm (MS (Real.exp (-E.f)) E.L E.L 1 η)
  refine ⟨?_, fun v => ?_⟩
  --> ⊢ Real.log (nrm (T3 E.L E.L)) / ↑E.L ^ 2 - E.tiny ≤ freeE
  · obtain ⟨_, h⟩ := (known_sound I (h1 _) E.widths.1 0).crude (2 * E.g) (by omega)
    --> left✝ : 0 ≤ E.Y E.L 0 (2 * E.g);  h : E.Y E.L 0 (2 * E.g) ≤ E.crude E.L 0 (2 * E.g)
    have K := known_sound I (h1 _) E.widths.1 1
    --> K : E.Known E.L 1
    have p : E.Y E.L 1 (2 * E.g) ≤ E.est E.L 1 1 := by simpa [mul_comm E.g] using K.pow
    refine E.tiny_eq ▸ sub_le_freeE (m := 2 * E.g) (Real.exp_pos _) (by omega) (by rw [L_eq]; /-> ⊢ 4 * E.g = 2 * (2 * E.g) -/ ring)
      (by linarith [E.X_eq, (K.unit.nonneg (by omega)).trans p]) X (h1 _) ?_
    --> ⊢ trS (Real.exp (-E.f)) E.L E.L 1 1 (2 * E.g) ≤ nrm (MS (Real.exp (-E.f)) E.L E.L 1 1) ^ (2 * E.g) + E.X
    grw [X_eq, ← h, ← p]; /-> ⊢ … ≤ … + (E.Y E.L 0 (2 * E.g) + E.Y E.L 1 (2 * E.g)) -/ simp [Xs, e]
  --> v : (Tor E.L E.L → Fin 2) → ℝ
  have F := frame_bits (.refl (Tor E.L E.L → Fin 2))
  --> F : Frame ((kpow (Tor E.L E.L) v1).submatrix id ⇑(Equiv.refl (Tor E.L E.L → Fin 2))) fun η k => (kpow (Tor E.L E.L) (g1 η k)).submatrix ⇑(Equiv.refl (Tor E.L E.L → Fin 2)) ⇑(Equiv.refl (Tor E.L E.L → Fin 2))
  obtain ⟨w, m⟩ : ∃ w, ∀ k, mom (E.M E.L) w k = E.mu⁻¹ ^ k * ((3 / 2) ^ (E.L * E.L) * mom (PiS3 E.L E.L * T3 E.L E.L) (PiS3 E.L E.L *ᵥ v) k) := by
    refine ⟨JS 1 (kpow _ v1) 0 *ᵥ PiS3 E.L E.L *ᵥ v, fun k => ?_⟩
    --> k : ℕ  ⊢ mom (E.M E.L) (JS 1 (kpow (Tor E.L E.L) v1) 0 *ᵥ PiS3 E.L E.L *ᵥ v) k = …
    have := mom_intertwine MS_symm (F.MS_JS (η := -1) (.inr rfl)) (PiS3 E.L E.L *ᵥ v) 0 k
    rw [F.JS_JS (ε := 1) hL.2 hL.2 (one_mul _)] at this
    rw [M, MS_smul, z, model hL.2 hL.2]
    --> ⊢ mom (E.mu⁻¹ • MS 1 E.L E.L 1 (-1)) … k = E.mu⁻¹ ^ k * ((3 / 2) ^ (E.L * E.L) * mom (avg (fun η k => kpow (Tor E.L E.L) (g1 η k)) (-1) * Rm (kpow (Tor E.L E.L) v1) 1 0) (PiS3 E.L E.L *ᵥ v) k)
    simpa [smul_mulVec, mom, smul_pow, m0.ne', -mulVec_mulVec] using this
  have l := (total_sound I (h1 _) (.inl rfl) (confines_sound E.final.1) w).1
  --> l : E.ends E.L 0 (2 + 2) 0 * (nrm (E.M E.L) * mom (E.M E.L) w 0 - mom (E.M E.L) w 1) ≤ nrm (E.M E.L) * mom (E.M E.L) w 1 - mom (E.M E.L) w 2
  have u := (total_sound I (h1 _) (.inr rfl) (confines_sound E.final.2) w).2
  --> u : nrm (E.M E.L) * mom (E.M E.L) w 1 - mom (E.M E.L) w 2 ≤ E.ends E.L 0 (3 + 2) 1 * (nrm (E.M E.L) * mom (E.M E.L) w 0 - mom (E.M E.L) w 1)
  simp only [m, e] at l u
  rw [← (sector_PiS3 hL.2 hL.2).mom_eq, neg_eq, pos_eq]
  --> ⊢ Band (mom (PiS3 E.L E.L * T3 E.L E.L) (PiS3 E.L E.L *ᵥ v)) (nrm (T3 E.L E.L)) (E.mu * E.ends E.L 0 4 0) (E.mu * E.ends E.L 0 5 1)
  field_simp at l u
  --> l : E.ends E.L 0 (2 + 2) 0 * E.mu * (nrm (T3 E.L E.L) * mom (PiS3 E.L E.L * T3 E.L E.L) (PiS3 E.L E.L *ᵥ v) 0 - mom (PiS3 E.L E.L * T3 E.L E.L) (PiS3 E.L E.L *ᵥ v) 1) ≤ nrm (T3 E.L E.L) * mom (PiS3 E.L E.L * T3 E.L E.L) (PiS3 E.L E.L *ᵥ v) 1 - mom (PiS3 E.L E.L * T3 E.L E.L) (PiS3 E.L E.L *ᵥ v) 2
  --> u : nrm (T3 E.L E.L) * mom (PiS3 E.L E.L * T3 E.L E.L) (PiS3 E.L E.L *ᵥ v) 1 - mom (PiS3 E.L E.L * T3 E.L E.L) (PiS3 E.L E.L *ᵥ v) 2 ≤ E.mu * (nrm (T3 E.L E.L) * mom (PiS3 E.L E.L * T3 E.L E.L) (PiS3 E.L E.L *ᵥ v) 0 - mom (PiS3 E.L E.L * T3 E.L E.L) (PiS3 E.L E.L *ᵥ v) 1) * E.ends E.L 0 (3 + 2) 1
  constructor <;> linarith

end G3Band

theorem G3Spec.inputs (P : G3Spec) : P.E.C.Inputs := P.E_C_eq ▸ ⟨P.C_W_eq ▸ P.base.le (by rw [base_n_eq]), by
  --> ⊢ ∀ j < P.C.ns, SlabOK (P.C.sp j 0) (sg (P.C.sp j 1)) (P.C.sn j 0) (P.C.sn j 1) (slabErr (P.C.sn j 0) (P.C.sn j 2) (P.C.sn j 3) (P.C.sn j 4))
  simpa only [slabs_ns_eq, slabs_sp_eq, slabs_sn_eq] using P.slabs.sound⟩

end Ice
end
end

section -- Ice.Base
/-! A baseline upper bound (owner: helper1). -/

namespace Ice

theorem Base.main (P : Base) : Upper P.bound := by
  refine (sub_le_sub_iff_right _).1 (freeE_le even_two (by decide) two_pos four_pos ?_)
  --> ⊢ nrm (T3 2 4) ≤ Real.exp (↑2 * ↑4 * (P.bound - Real.log (11 / 4)))
  rw [← nrm_submatrix _ Net24.enc]
  --> ⊢ nrm ((T3 2 4).submatrix ⇑Net24.enc ⇑Net24.enc) ≤ Real.exp (↑2 * ↑4 * (P.bound - Real.log (11 / 4)))
  refine nrm_le_of_weights ((T3_isSymm 2 4).submatrix _) (Real.exp_nonneg _) (P.w 199 ·) (fun p => (P.rows p p.2).1) fun p => ?_
  --> p : Fin 256  ⊢ ∑ j, |(T3 2 4).submatrix (⇑Net24.enc) (⇑Net24.enc) p j| * P.w 199 ↑j ≤ … * P.w 199 ↑p
  have := (P.rows p p.2).2
  --> this : ∑ q ∈ Finset.range 256, |P.T.net.val (↑p) q| * P.w 199 q ≤ Real.exp (8 * (P.bound - Real.log (11 / 4))) * P.w 199 ↑p
  simp only [Finset.sum_range, P.T.val_spec] at this
  --> this : ∑ x, |T3 2 4 (Net24.enc p) (Net24.enc x)| * P.w 199 ↑x ≤ …
  exact this.trans (by norm_num)

end Ice
end

section -- Ice.BaseLow
/-! A baseline lower bound (owner: helper1). -/

namespace Ice

theorem one_le_nrm_T3 (m n : ℕ) : 1 ≤ nrm (T3 m n) := by
  let e : Tor m n → Fin 2 → ℝ := fun _ => ![1, 0]
  have h : |net fun x l u r d => e x l * e x u * e x r * e x d| ≤ T3 m n 0 0 := by
    rw [T3, pepo, Matrix.of_apply]
    --> ⊢ |net fun x l u r d => e x l * e x u * e x r * e x d| ≤ net fun x l u r d => t6 l u r d (0 x) (0 x)
    exact abs_net_le fun x => by norm_num [e, t6, tw]
  have := le_of_abs_le (abs_mom_le (T3 m n) (Pi.single 0 1) 1)
  --> this : mom (T3 m n) (Pi.single 0 1) 1 ≤ nrm (T3 m n) ^ 1 * mom (T3 m n) (Pi.single 0 1) 0
  rw [net_rankOne] at h
  --> h : |∏ x, e x ⬝ᵥ e (east x) * e x ⬝ᵥ e (south x)| ≤ T3 m n 0 0
  simp [mom, e] at this h
  --> this : T3 m n 0 0 ≤ nrm (T3 m n);  h : 1 ≤ T3 m n 0 0
  linarith

end Ice
end

section -- Ice.Blk
/-! Operator norms of blocks, and the gap of a matrix that is dominated by one diagonal entry (owner: helper2). -/
namespace Ice
open Matrix Finset

section BlkRules
variable {ι κ ι' κ' S : Type*} {M M' : ι → κ → ℝ} {A : ι' → κ' → ℝ} {s : Finset ι} {t : Finset κ} {s' : Finset ι'}
  {t' : Finset κ'} {N N' : ℝ} {m n : ℕ} {p : ℕ → Finset ι} {q : ℕ → Finset κ}

/-- The block `s × t` of `M` has operator norm at most `N`. -/
structure Blk (M : ι → κ → ℝ) (s : Finset ι) (t : Finset κ) (N : ℝ) : Prop where
  nonneg : 0 ≤ N
  le : ∀ y : κ → ℝ, ∑ i ∈ s, (∑ j ∈ t, M i j * y j) ^ 2 ≤ N ^ 2 * ∑ j ∈ t, y j ^ 2

namespace Blk

theorem dot (h : Blk M s t N) (x : ι → ℝ) (y : κ → ℝ) :
    ∑ i ∈ s, x i * ∑ j ∈ t, M i j * y j ≤ √(∑ i ∈ s, x i ^ 2) * (N * √(∑ j ∈ t, y j ^ 2)) := by
  grw [Real.sum_mul_le_sqrt_mul_sqrt, h.le, Real.sqrt_mul (sq_nonneg N), Real.sqrt_sq h.nonneg]

theorem of_dot (h0 : 0 ≤ N) (h : ∀ (x : ι → ℝ) (y : κ → ℝ),
    ∑ i ∈ s, x i * ∑ j ∈ t, M i j * y j ≤ √(∑ i ∈ s, x i ^ 2) * (N * √(∑ j ∈ t, y j ^ 2))) : Blk M s t N := by
  have e {a b : ℝ} (ha : 0 ≤ a) (hb : 0 ≤ b) (h : a ≤ √a * (N * √b)) : a ≤ N ^ 2 * b := by
    have := sq_nonneg (√a - N * √b)
    --> this : 0 ≤ (√a - N * √b) ^ 2
    rw [sub_sq, mul_pow, Real.sq_sqrt ha, Real.sq_sqrt hb] at this
    --> this : 0 ≤ a - 2 * √a * (N * √b) + N ^ 2 * b
    linarith
  exact ⟨h0, fun y => e (by positivity) (by positivity) (le_trans (by simp only [sq, le_rfl]) (h _ y))⟩

theorem flip (h : Blk M s t N) : Blk (fun j i => M i j) t s N := .of_dot h.1 fun x y => by
  --> ⊢ ∑ i ∈ t, x i * ∑ j ∈ s, M j i * y j ≤ √(∑ i ∈ t, x i ^ 2) * (N * √(∑ j ∈ s, y j ^ 2))
  refine le_of_eq_of_le ?_ ((h.dot y x).trans_eq (by ring))
  --> ⊢ ∑ i ∈ t, x i * ∑ j ∈ s, M j i * y j = ∑ i ∈ s, y i * ∑ j ∈ t, M i j * x j
  simp only [mul_sum]; rw [sum_comm]; congr! 2; /-> x✝¹ : ι;  a✝¹ : x✝¹ ∈ s;  x✝ : κ;  a✝ : x✝ ∈ t  ⊢ x x✝ * (M x✝¹ x✝ * y x✝¹) = y x✝¹ * (M x✝¹ x✝ * x x✝) -/ ring

theorem rows {A : ι' → κ → ℝ} (h : Blk A s' t N) {f : ι → ι'} (hf : Set.InjOn f s) (hs : ∀ i ∈ s, f i ∈ s') :
    Blk (fun i => A (f i)) s t N := by
  classical
  refine ⟨h.1, fun y => le_trans ?_ (h.le y)⟩
  --> y : κ → ℝ  ⊢ ∑ i ∈ s, (∑ j ∈ t, A (f i) j * y j) ^ 2 ≤ ∑ i ∈ s', (∑ j ∈ t, A i j * y j) ^ 2
  exact (sum_image hf).ge.trans (sum_le_sum_of_subset_of_nonneg (image_subset_iff.2 hs) fun i _ _ => sq_nonneg (∑ j ∈ t, A i j * y j))

theorem comap (h : Blk A s' t' N) (f : ι → ι') (g : κ → κ') (e : ∀ i ∈ s, ∀ j ∈ t, M i j = A (f i) (g j))
    (hf : Set.InjOn f s := by intro _ _ _ _; simp +contextual [Prod.ext_iff])
    (hg : Set.InjOn g t := by intro _ _ _ _; simp +contextual [Prod.ext_iff])
    (hs : ∀ i ∈ s, f i ∈ s' := by simp +contextual) (ht : ∀ j ∈ t, g j ∈ t' := by simp +contextual) : Blk M s t N := by
  refine ⟨h.1, fun y => le_of_eq_of_le ?_ (((h.flip.rows hg ht).flip.rows hf hs).le y)⟩
  --> y : κ → ℝ  ⊢ ∑ i ∈ s, (∑ j ∈ t, M i j * y j) ^ 2 = ∑ i ∈ s, (∑ j ∈ t, A (f i) (g j) * y j) ^ 2
  simp +contextual only [e]

theorem frob (h0 : 0 ≤ N) (h : ∑ i ∈ s, ∑ j ∈ t, M i j ^ 2 ≤ N ^ 2) : Blk M s t N :=
  ⟨h0, fun y => by grw [← h, sum_mul]; /-> ⊢ ∑ i ∈ s, (∑ j ∈ t, M i j * y j) ^ 2 ≤ ∑ i ∈ s, (∑ j ∈ t, M i j ^ 2) * ∑ j ∈ t, y j ^ 2 -/ exact sum_le_sum fun i _ => sum_mul_sq_le_sq_mul_sq ..⟩

theorem gram (h : Blk (fun i j => ∑ l ∈ s, M l i * M l j) t t N) : Blk M s t √N := by
  refine ⟨by positivity, fun y => le_of_eq_of_le ?_ ((h.dot y y).trans_eq ?_)⟩
  --> y : κ → ℝ
  --> ⊢ ∑ i ∈ s, (∑ j ∈ t, M i j * y j) ^ 2 = ∑ i ∈ t, y i * ∑ j ∈ t, (∑ l ∈ s, M l i * M l j) * y j
  · simp only [sq, sum_mul, mul_sum, sum_comm (s := s)]; congr! 3; /-> x✝² : κ;  a✝² : x✝² ∈ t;  x✝¹ : κ;  a✝¹ : x✝¹ ∈ t;  x✝ : ι;  a✝ : x✝ ∈ s  ⊢ M x✝ x✝¹ * y x✝¹ * (M x✝ x✝² * y x✝²) = y x✝² * (M x✝ x✝² * M x✝ x✝¹ * y x✝¹) -/ ring
  --> y : κ → ℝ  ⊢ √(∑ i ∈ t, y i ^ 2) * (N * √(∑ j ∈ t, y j ^ 2)) = √N ^ 2 * ∑ j ∈ t, y j ^ 2
  · rw [Real.sq_sqrt h.1, mul_left_comm, Real.mul_self_sqrt (by positivity)]

theorem sum {r : Finset S} {M : S → ι → κ → ℝ} {N : S → ℝ} (h : ∀ k, Blk (M k) s t (N k)) :
    Blk (fun i j => ∑ k ∈ r, M k i j) s t (∑ k ∈ r, N k) := .of_dot (sum_nonneg fun k _ => (h k).1) fun x y => by
  --> ⊢ ∑ i ∈ s, x i * ∑ j ∈ t, (∑ k ∈ r, M k i j) * y j ≤ √(∑ i ∈ s, x i ^ 2) * ((∑ k ∈ r, N k) * √(∑ j ∈ t, y j ^ 2))
  simpa only [sum_mul, mul_sum, sum_comm (s := r)] using sum_le_sum (s := r) fun k _ => (h k).dot x y

theorem inf (h : Blk M s t N) (h' : Blk M s t N') : Blk M s t (min N N') := min_rec' _ h h'

theorem contract {r : Finset S} {F : ι × S → κ → ℝ} {G : ι' × S → κ' → ℝ} (h : Blk F (s ×ˢ r) t N)
    (h' : Blk G (s' ×ˢ r) t' N') :
    Blk (fun i j => ∑ k ∈ r, F (i.1, k) j.1 * G (j.2, k) i.2) (s ×ˢ t') (t ×ˢ s') (N * N') := by
  refine ⟨mul_nonneg h.1 h'.1, fun y => ?_⟩
  --> y : κ × ι' → ℝ
  --> ⊢ ∑ i ∈ s ×ˢ t', (∑ j ∈ t ×ˢ s', (∑ k ∈ r, F (i.1, k) j.1 * G (j.2, k) i.2) * y j) ^ 2 ≤ (N * N') ^ 2 * ∑ j ∈ t ×ˢ s', y j ^ 2
  have h1 := sum_le_sum (s := s) fun i _ => h'.flip.le fun k => ∑ j ∈ t, F (i, k.2) j * y (j, k.1)
  --> h1 : ∑ i ∈ s, ∑ i_1 ∈ t', (∑ j ∈ s' ×ˢ r, G j i_1 * ∑ j_1 ∈ t, F (i, j.2) j_1 * y (j_1, j.1)) ^ 2 ≤ ∑ i ∈ s, N' ^ 2 * ∑ j ∈ s' ×ˢ r, (∑ j_1 ∈ t, F (i, j.2) j_1 * y (j_1, j.1)) ^ 2
  have h2 := sum_le_sum (s := s') fun i _ => h.le fun j => y (j, i)
  --> h2 : ∑ i ∈ s', ∑ i_1 ∈ s ×ˢ r, (∑ j ∈ t, F i_1 j * y (j, i)) ^ 2 ≤ ∑ i ∈ s', N ^ 2 * ∑ j ∈ t, y (j, i) ^ 2
  simp only [← mul_sum, sum_product, sum_comm (s := s) (t := s')] at h1 h2
  --> h1 : ∑ x ∈ s, ∑ x_1 ∈ t', (∑ x_2 ∈ s', ∑ x_3 ∈ r, G (x_2, x_3) x_1 * ∑ x_4 ∈ t, F (x, x_3) x_4 * y (x_4, x_2)) ^ 2 ≤ N' ^ 2 * ∑ y_1 ∈ s', ∑ x ∈ s, ∑ x_1 ∈ r, (∑ x_2 ∈ t, F (x, x_1) x_2 * y (x_2, y_1)) ^ 2
  --> h2 : ∑ x ∈ s', ∑ x_1 ∈ s, ∑ y_1 ∈ r, (∑ j ∈ t, F (x_1, y_1) j * y (j, x)) ^ 2 ≤ N ^ 2 * ∑ i ∈ s', ∑ j ∈ t, y (j, i) ^ 2
  simp only [sum_product s, sum_product_right t]
  --> ⊢ ∑ x ∈ s, ∑ x_1 ∈ t', (∑ x_2 ∈ s', ∑ x_3 ∈ t, (∑ x_4 ∈ r, F (x, x_4) x_3 * G (x_2, x_4) x_1) * y (x_3, x_2)) ^ 2 ≤ (N * N') ^ 2 * ∑ y_1 ∈ s', ∑ x ∈ t, y (x, y_1) ^ 2
  grw [mul_comm N, mul_pow, mul_assoc, ← h2, ← h1]
  --> ⊢ … ≤ ∑ x ∈ s, ∑ x_1 ∈ t', (∑ x_2 ∈ s', ∑ x_3 ∈ r, G (x_2, x_3) x_1 * ∑ x_4 ∈ t, F (x, x_3) x_4 * y (x_4, x_2)) ^ 2
  apply le_of_eq
  --> ⊢ ∑ x ∈ s, ∑ x_1 ∈ t', (∑ x_2 ∈ s', ∑ x_3 ∈ t, (∑ x_4 ∈ r, F (x, x_4) x_3 * G (x_2, x_4) x_1) * y (x_3, x_2)) ^ 2 = ∑ x ∈ s, ∑ x_1 ∈ t', (∑ x_2 ∈ s', ∑ x_3 ∈ r, G (x_2, x_3) x_1 * ∑ x_4 ∈ t, F (x, x_3) x_4 * y (x_4, x_2)) ^ 2
  simp only [sum_mul, mul_sum, sum_comm (s := t)]; congr! 6; /-> x✝⁴ : ι;  a✝⁴ : x✝⁴ ∈ s;  x✝³ : κ';  a✝³ : x✝³ ∈ t';  x✝² : ι';  a✝² : x✝² ∈ s';  x✝¹ : S;  a✝¹ : x✝¹ ∈ r;  x✝ : κ;  a✝ : x✝ ∈ t  ⊢ F (x✝⁴, x✝¹) x✝ * G (x✝², x✝¹) x✝³ * y (x✝, x✝²) = G (x✝², x✝¹) x✝³ * (F (x✝⁴, x✝¹) x✝ * y (x✝, x✝²)) -/ ring

theorem kron (h : Blk M s t N) (h' : Blk A s' t' N') :
    Blk (fun i j => M i.1 j.1 * A i.2 j.2) (s ×ˢ s') (t ×ˢ t') (N * N') := by
  simpa using contract (r := {()}) (s := s) (t := t) (s' := t') (t' := s') (h.comap Prod.fst id fun _ _ _ _ => rfl)
    (h'.flip.comap Prod.fst id fun _ _ _ _ => rfl)

theorem mask [Fintype ι] [Fintype κ] [DecidableEq ι] [DecidableEq κ] (h : Blk M s t N) :
    Blk (fun i j => if i ∈ s then if j ∈ t then M i j else 0 else 0) univ univ N :=
  ⟨h.1, fun y => by grw [← sum_le_univ_sum_of_nonneg (s := t) fun j => sq_nonneg (y j), ← h.le]; /-> ⊢ ∑ i, (∑ j, (if i ∈ s then if j ∈ t then M i j else 0 else 0) * y j) ^ 2 ≤ ∑ i ∈ s, (∑ j ∈ t, M i j * y j) ^ 2 -/ simp⟩

structure Iso (U : ι → ι' → ℝ) (s : Finset ι) (s' : Finset ι') : Prop where
  blk : Blk U s s' 1
  zero : ∀ i ∉ s, ∀ j ∈ s', U i j = 0

theorem Iso.prod {U : ι → ι' → ℝ} {V : κ → κ' → ℝ} (h : Iso U s s') (h' : Iso V t t') :
    Iso (fun i j => U i.1 j.1 * V i.2 j.2) (s ×ˢ t) (s' ×ˢ t') :=
  ⟨by simpa using h.1.kron h'.1, by have := h.2; have := h'.2; /-> this✝ : ∀ i ∉ s, ∀ j ∈ s', U i j = 0;  this : ∀ i ∉ t, ∀ j ∈ t', V i j = 0  ⊢ ∀ i ∉ s ×ˢ t, ∀ j ∈ s' ×ˢ t', U i.1 j.1 * V i.2 j.2 = 0 -/ grind⟩

theorem turn [Fintype ι] {U : ι → ι' → ℝ} (h : Blk M s t N) (u : Iso U s s') : Blk (fun j k => ∑ i, M i j * U i k) t s' N := by
  refine Blk.flip ⟨h.1, fun y => ?_⟩
  --> y : κ → ℝ  ⊢ ∑ i ∈ s', (∑ j ∈ t, (∑ i_1, M i_1 j * U i_1 i) * y j) ^ 2 ≤ N ^ 2 * ∑ j ∈ t, y j ^ 2
  grw [← h.le, ← one_mul (∑ i ∈ s, _ ^ 2), ← one_pow 2, ← u.1.flip.le]
  --> ⊢ … ≤ ∑ i ∈ s', (∑ j ∈ s, U j i * ∑ j_1 ∈ t, M j j_1 * y j_1) ^ 2
  refine (sum_congr rfl fun k hk => ?_).le
  --> k : ι';  hk : k ∈ s'
  --> ⊢ (∑ j ∈ t, (∑ i, M i j * U i k) * y j) ^ 2 = (∑ j ∈ s, U j k * ∑ j_1 ∈ t, M j j_1 * y j_1) ^ 2
  rw [sum_subset (subset_univ s) fun i _ hi => by simp [u.2 i hi k hk]]
  --> ⊢ (∑ j ∈ t, (∑ i, M i j * U i k) * y j) ^ 2 = (∑ x, U x k * ∑ j ∈ t, M x j * y j) ^ 2
  simp only [sum_mul, mul_sum, sum_comm (s := t)]; congr! 3; /-> x✝¹ : ι;  a✝¹ : x✝¹ ∈ univ;  x✝ : κ;  a✝ : x✝ ∈ t  ⊢ M x✝¹ x✝ * U x✝¹ k * y x✝ = U x✝¹ k * (M x✝¹ x✝ * y x✝) -/ ring

def Cover (s : Finset ι) (n : ℕ) (p : ℕ → Finset ι) : Prop := ∀ i ∈ s, ∃ a ∈ range n, i ∈ p a

theorem Cover.prod (hs : Cover s m p) (ht : Cover t n q) : Cover (s ×ˢ t) (m * n) fun a => p (a / n) ×ˢ q (a % n) := by
  simp only [Cover, mem_product, mem_range] at *
  --> hs : ∀ i ∈ s, ∃ a < m, i ∈ p a;  ht : ∀ i ∈ t, ∃ a < n, i ∈ q a
  --> ⊢ ∀ (i : ι × κ), i.1 ∈ s ∧ i.2 ∈ t → ∃ a < m * n, i.1 ∈ p (a / n) ∧ i.2 ∈ q (a % n)
  intro i hi
  --> i : ι × κ;  hi : i.1 ∈ s ∧ i.2 ∈ t
  obtain ⟨a, ha, h1⟩ := hs _ hi.1
  --> a : ℕ;  ha : a < m;  h1 : i.1 ∈ p a
  obtain ⟨b, hb, h2⟩ := ht _ hi.2
  --> b : ℕ;  hb : b < n;  h2 : i.2 ∈ q b
  exact ⟨b + a * n, by nlinarith, by simp [Nat.add_mul_div_right _ _ hb.pos, Nat.div_eq_of_lt hb, Nat.mod_eq_of_lt hb, h1, h2]⟩

theorem cover {A : ℕ → ℕ → ℝ} (h : Blk A (range m) (range n) N) (hs : Cover s m p) (ht : Cover t n q)
    (e : ∀ a b, Blk M (p a) (q b) (A a b)) : Blk M s t N := .of_dot h.1 fun x y => by
  --> ⊢ ∑ i ∈ s, x i * ∑ j ∈ t, M i j * y j ≤ √(∑ i ∈ s, x i ^ 2) * (N * √(∑ j ∈ t, y j ^ 2))
  choose! f f1 f2 using hs
  --> f : ι → ℕ;  f1 : ∀ i ∈ s, f i ∈ range m;  f2 : ∀ i ∈ s, i ∈ p (f i)
  choose! g g1 g2 using ht
  --> g : κ → ℕ;  g1 : ∀ i ∈ t, g i ∈ range n;  g2 : ∀ i ∈ t, i ∈ q (g i)
  have e (a) (b) : Blk M {i ∈ s | f i = a} {j ∈ t | g j = b} (A a b) :=
    (e a b).comap id id (by simp) (hs := by grind) (ht := by grind)
  have := h.dot (fun a => √(∑ i ∈ s with f i = a, x i ^ 2)) fun b => √(∑ j ∈ t with g j = b, y j ^ 2)
  --> this : ∑ i ∈ range m, √(∑ i ∈ s with f i = i, x i ^ 2) * ∑ j ∈ range n, A i j * √(∑ j ∈ t with g j = j, y j ^ 2) ≤ √(∑ i ∈ range m, √(∑ i ∈ s with f i = i, x i ^ 2) ^ 2) * (N * √(∑ j ∈ range n, √(∑ j ∈ t with g j = j, y j ^ 2) ^ 2))
  simp (disch := positivity) only [Real.sq_sqrt, sum_fiberwise_of_maps_to f1, sum_fiberwise_of_maps_to g1] at this
  --> this : … ≤ √(∑ i ∈ s, x i ^ 2) * (N * √(∑ i ∈ t, y i ^ 2))
  grw [← this, ← sum_fiberwise_of_maps_to f1]
  --> ⊢ ∑ j ∈ range m, ∑ i ∈ s with f i = j, x i * ∑ j ∈ t, M i j * y j ≤ ∑ i ∈ range m, √(∑ i ∈ s with f i = i, x i ^ 2) * ∑ j ∈ range n, A i j * √(∑ j ∈ t with g j = j, y j ^ 2)
  gcongr 1 with a
  --> a : ℕ;  a✝ : a ∈ range m
  --> ⊢ ∑ i ∈ s with f i = a, x i * ∑ j ∈ t, M i j * y j ≤ √(∑ i ∈ s with f i = a, x i ^ 2) * ∑ j ∈ range n, A a j * √(∑ j ∈ t with g j = j, y j ^ 2)
  grw [mul_sum, ← sum_le_sum fun b _ => (e a b).dot x y, sum_comm]
  --> ⊢ … ≤ ∑ y_1 ∈ s with f y_1 = a, ∑ x_1 ∈ range n, x y_1 * ∑ j ∈ t with g j = x_1, M y_1 j * y j
  simp only [← mul_sum, sum_fiberwise_of_maps_to g1, le_rfl]

theorem entries {A : ℕ → ℕ → ℝ} (h : Blk A (range m) (range n) N) (hs : Cover s m p) (ht : Cover t n q)
    (e : ∀ a b, ∀ i ∈ p a, ∀ j ∈ q b, M i j = A a b) (hp : ∀ a, ∀ i ∈ p a, ∀ j ∈ p a, i = j)
    (hq : ∀ a, ∀ i ∈ q a, ∀ j ∈ q a, i = j) : Blk M s t N := by
  choose! f f1 f2 using hs
  --> f : ι → ℕ;  f1 : ∀ i ∈ s, f i ∈ range m;  f2 : ∀ i ∈ s, i ∈ p (f i)
  choose! g g1 g2 using ht
  --> g : κ → ℕ;  g1 : ∀ i ∈ t, g i ∈ range n;  g2 : ∀ i ∈ t, i ∈ q (g i)
  exact h.comap f g (fun i hi j hj => e _ _ i (f2 i hi) j (g2 j hj)) (fun i hi j hj e => hp _ i (f2 i hi) j (e ▸ f2 j hj))
    (fun i hi j hj e => hq _ i (g2 i hi) j (e ▸ g2 j hj)) f1 g1

/-- The class of a state: 0 for the vacuum, 1 if it is odd, 2 if it is even. -/
def cl (a : ℕ) : ℕ := min a (2 - a % 2)

variable [Fintype ι] [Fintype S]

def fib (f : ι → ℕ) (a : ℕ) : Finset ι := {i | f i = a}

abbrev cs (f : ι → ℕ) : ℕ → Finset ι := fib fun i => cl (f i)

@[simp, grind =] theorem mem_fib {f : ι → ℕ} {i : ι} : i ∈ fib f n ↔ f i = n := by simp [fib]

theorem cl_lt (a : ℕ) : cl a ∈ range 3 := by grind [cl]

theorem cover_univ (f : ι → ℕ) : Cover univ 3 (cs f) := fun i _ => ⟨_, cl_lt (f i), by simp⟩

theorem seam (f : S → ℕ) {M : S → ι → κ → ℝ} {N : ℕ → ℝ} (h : ∀ c, Blk (fun i j => ∑ k ∈ cs f c, M k i j) s t (N c)) :
    Blk (fun i j => ∑ k, M k i j) s t (∑ c ∈ range 3, N c) := by
  simpa only [cs, fib, sum_fiberwise_of_maps_to fun i _ => cl_lt (f i)] using sum (r := range 3) h

/-- At most one state has the grade 0. -/
def Vac (f : ι → ℕ) : Prop := ∀ i j, f i = 0 → f j = 0 → i = j

theorem Vac.prod {f : ι → ℕ} {g : κ → ℕ} (hf : Vac f) (hg : Vac g) : Vac (parProd f g) := fun i j hi hj => by
  --> ⊢ i = j
  simp only [parProd, Nat.add_eq_zero_iff] at hi hj
  --> hi : f i.1 = 0 ∧ g i.2 = 0;  hj : f j.1 = 0 ∧ g j.2 = 0
  exact Prod.ext (hf _ _ hi.1 hj.1) (hg _ _ hi.2 hj.2)

end Blk

theorem GOpn.blk (P : GOpn) {A : ℕ → ℕ → ℝ} (hN : N = P.N) (hm : P.m = m) (hn : P.n = n) (hA : P.M = A) :
    Blk A (range m) (range n) N := by
  subst_vars
  --> ⊢ Blk P.M (range P.m) (range P.n) P.N
  have g (e) (i) (j) (h : e ≤ P.k ∨ i = j) : P.G (e + 1) (min i j) (max i j) = if e = 0 then ∑ l ∈ range P.m, P.M l i * P.M l j
      else ∑ l ∈ range P.n, P.G e (min l i) (max l i) * P.G e (min l j) (max l j) := by
    rw [P.G_eq, if_neg (by omega), if_pos (by omega), if_neg (by omega)]
    --> ⊢ ∑ l ∈ range (if e + 1 = 1 then P.m else P.n), P.G (e + 1 - 1) (if e + 1 = 1 then l else min l (min i j)) (if e + 1 = 1 then min i j else max l (min i j)) * P.G (e + 1 - 1) (if e + 1 = 1 then l else min l (max i j)) (if e + 1 = 1 then max i j else max l (max i j)) = …
    by_cases z : e = 0 <;> rcases le_total i j with h | h <;> simp +contextual [z, h, P.G_eq 0, mul_comm, sum_range]
  have r {M : ℕ → ℕ → ℝ} {s t} (e) {x : ℝ} (h : Blk (fun i j => ∑ l ∈ s, M l i * M l j) t t (x / 2 ^ e).exp) :
      Blk M s t (x / 2 ^ (e + 1)).exp := by rw [pow_succ, ← div_div, Real.exp_half]; /-> ⊢ Blk M s t √(Real.exp (x / 2 ^ e)) -/ exact h.gram
  rw [P.N_eq]
  --> ⊢ Blk P.M (range P.m) (range P.n) (Real.exp (Real.log (∑ i ∈ range P.n, P.G (P.k + 2) i i + 1e-30 ^ 2 ^ (P.k + 2)) / ↑(2 ^ (P.k + 2))))
  generalize hx : Real.log _ = x
  --> x : ℝ;  hx : Real.log (∑ i ∈ range P.n, P.G (P.k + 2) i i + 1e-30 ^ 2 ^ (P.k + 2)) = x
  --> ⊢ Blk P.M (range P.m) (range P.n) (Real.exp (x / ↑(2 ^ (P.k + 2))))
  have h (e) : ∀ k, k + e = P.k → Blk (fun i j => P.G (k + 1) (min i j) (max i j)) (range P.n) (range P.n) (x / 2 ^ (e + 1)).exp := by
    induction e with
    | zero =>
      --> ⊢ ∀ (k : ℕ), k + 0 = P.k → Blk … (range P.n) (range P.n) (Real.exp (x / 2 ^ (0 + 1)))
      intro k hk
      --> k : ℕ;  hk : k + 0 = P.k
      have g (i) := g (P.k + 1) i i (.inr rfl)
      --> g : ∀ (i : ℕ), P.G (P.k + 1 + 1) (min i i) (max i i) = if P.k + 1 = 0 then ∑ l ∈ range P.m, P.M l i * P.M l i else ∑ l ∈ range P.n, P.G (P.k + 1) (min l i) (max l i) * P.G (P.k + 1) (min l i) (max l i)
      simp only [min_self, max_self, Nat.succ_ne_zero, if_false, ← sq] at g
      --> g : ∀ (i : ℕ), P.G (P.k + 1 + 1) i i = ∑ x ∈ range P.n, P.G (P.k + 1) (min x i) (max x i) ^ 2
      refine .frob (by positivity) ?_
      --> ⊢ ∑ i ∈ range P.n, ∑ j ∈ range P.n, P.G (k + 1) (min i j) (max i j) ^ 2 ≤ Real.exp (x / 2 ^ (0 + 1)) ^ 2
      simp only [← hx, g, zero_add, pow_one, Real.exp_half]
      --> ⊢ … ≤ √(Real.exp (Real.log (∑ x ∈ range P.n, ∑ x_1 ∈ range P.n, P.G (P.k + 1) (min x_1 x) (max x_1 x) ^ 2 + 1e-30 ^ 2 ^ (P.k + 2)))) ^ 2
      rw [Real.sq_sqrt (by positivity), Real.exp_log (by positivity), sum_comm, show k = P.k by omega]
      --> ⊢ ∑ y ∈ range P.n, ∑ x ∈ range P.n, P.G (P.k + 1) (min x y) (max x y) ^ 2 ≤ … + 1e-30 ^ 2 ^ (P.k + 2)
      exact le_add_of_nonneg_right (by positivity)
    --> ih : ∀ (k : ℕ), k + e = P.k → Blk (fun i j => P.G (k + 1) (min i j) (max i j)) (range P.n) (range P.n) (Real.exp (x / 2 ^ (e + 1)))
    --> ⊢ ∀ (k : ℕ), k + (e + 1) = P.k → Blk … (range P.n) (range P.n) (Real.exp (x / 2 ^ (e + 1 + 1)))
    | succ e ih => exact fun k hk => r _ ((ih (k + 1) (by omega)).comap id id fun i _ j _ => (g (k + 1) i j (by omega)).symm)
  push_cast
  --> ⊢ Blk P.M (range P.m) (range P.n) (Real.exp (x / 2 ^ (P.k + 2)))
  exact r _ ((h P.k 0 (by simp)).comap id id fun i _ j _ => (g 0 i j (by omega)).symm)

end BlkRules

section BlkGap
open Blk
variable {ι : Type*} [Fintype ι] [DecidableEq ι] {M u : Matrix ι ι ℝ} {x v : ι → ℝ} {p : ι → ℕ} {i j : ι} {L : ℕ}
  {k w t θ ρ φ mu : ℝ}

theorem Eigen.two (e : Eigen M x u) (hM : M.IsSymm) (hp : Vac p) (hi : i ≠ j) : ∃ (a b : ℝ) (y : ι → ℝ), 0 < a ^ 2 + b ^ 2 ∧
    ∑ l ∈ (fib p 0)ᶜ, y l ^ 2 = a ^ 2 + b ^ 2 ∧
    ∑ k ∈ (fib p 0)ᶜ, y k * ∑ l ∈ (fib p 0)ᶜ, M k l * y l = a ^ 2 * x i + b ^ 2 * x j ∧
    ∑ k, (∑ l ∈ (fib p 0)ᶜ, M k l * y l) ^ 2 = a ^ 2 * x i ^ 2 + b ^ 2 * x j ^ 2 := by
  obtain ⟨a, b, h0, h⟩ : ∃ a b : ℝ, 0 < a ^ 2 + b ^ 2 ∧ ∀ o, p o = 0 → (a • u i + b • u j) o = 0 := by
    by_cases! h : ∀ o, p o = 0 → u i o = 0
    --> h : ∀ (o : ι), p o = 0 → u i o = 0
    · exact ⟨1, 0, by simpa⟩
    --> h : ∃ o, p o = 0 ∧ u i o ≠ 0
    obtain ⟨o, ho, h⟩ := h
    --> o : ι;  ho : p o = 0;  h : u i o ≠ 0
    exact ⟨-u j o, u i o, by positivity, fun l hl => by simp [hp l o hl ho, mul_comm]⟩
  have m (k) : mom M (a • u i + b • u j) k = a ^ 2 * x i ^ k + b ^ 2 * x j ^ k := by
    rw [e.mom_eq, Fintype.sum_eq_add i j hi] <;> simp +contextual [e.dot_eq, hi, hi.symm]
  generalize a • u i + b • u j = y at *
  --> y : ι → ℝ;  h : ∀ (o : ι), p o = 0 → y o = 0
  --> m : ∀ (k : ℕ), mom M y k = a ^ 2 * x i ^ k + b ^ 2 * x j ^ k
  have s (z : ι → ℝ) : ∑ l ∈ (fib p 0)ᶜ, z l * y l = z ⬝ᵥ y := sum_subset (by simp) (by simp +contextual [h])
  refine ⟨a, b, y, h0, by simpa [sq, s, mom_zero] using m 0, ?_, ?_⟩
  --> ⊢ ∑ k ∈ (fib p 0)ᶜ, y k * ∑ l ∈ (fib p 0)ᶜ, M k l * y l = a ^ 2 * x i + b ^ 2 * x j
  · simpa [mul_comm (y _), s, mom_one, dotProduct_comm y] using! m 1
  --> ⊢ ∑ k, (∑ l ∈ (fib p 0)ᶜ, M k l * y l) ^ 2 = a ^ 2 * x i ^ 2 + b ^ 2 * x j ^ 2
  · rw [← m, mom_two hM]; simp only [s, sq]; /-> ⊢ ∑ x, M x ⬝ᵥ y * M x ⬝ᵥ y = M *ᵥ y ⬝ᵥ M *ᵥ y -/ rfl

theorem Eigen.second (e : Eigen M x u) (hM : M.IsSymm) (hp : Vac p) (h : Blk M univ (fib p 0)ᶜ t) (hj : |x j| = nrm M)
    (i : ι) (hi : i ≠ j) : |x i| ≤ t := by
  obtain ⟨a, b, y, h0, e0, -, e2⟩ := e.two hM hp hi
  --> a b : ℝ;  y : ι → ℝ;  h0 : 0 < a ^ 2 + b ^ 2;  e0 : ∑ l ∈ (fib p 0)ᶜ, y l ^ 2 = a ^ 2 + b ^ 2
  --> e2 : ∑ k, (∑ l ∈ (fib p 0)ᶜ, M k l * y l) ^ 2 = a ^ 2 * x i ^ 2 + b ^ 2 * x j ^ 2
  have := e0 ▸ e2 ▸ h.le y
  --> this : a ^ 2 * x i ^ 2 + b ^ 2 * x j ^ 2 ≤ t ^ 2 * (a ^ 2 + b ^ 2)
  grw [← sq_le_sq.2 ((e.abs_le i).trans hj.ge)] at this
  --> this : a ^ 2 * x i ^ 2 + b ^ 2 * x i ^ 2 ≤ t ^ 2 * (a ^ 2 + b ^ 2)
  exact abs_le_of_sq_le_sq (le_of_mul_le_mul_right (by linarith) h0) h.1

theorem Eigen.second' (e : Eigen M x u) (hM : M.IsSymm) (hp : Vac p) (hk : Blk M (fib p 0)ᶜ (fib p 0)ᶜ k)
    (hw : Blk M (fib p 0) (fib p 0)ᶜ w) (hj : |x j| = nrm M) (hi : i ≠ j) : (|x i| - k) * nrm M ≤ w ^ 2 := by
  obtain ⟨a, b, y, h0, e0, e1, e2⟩ := e.two hM hp hi
  --> a b : ℝ;  y : ι → ℝ;  h0 : 0 < a ^ 2 + b ^ 2;  e0 : ∑ l ∈ (fib p 0)ᶜ, y l ^ 2 = a ^ 2 + b ^ 2
  --> e1 : ∑ k ∈ (fib p 0)ᶜ, y k * ∑ l ∈ (fib p 0)ᶜ, M k l * y l = a ^ 2 * x i + b ^ 2 * x j
  --> e2 : ∑ k, (∑ l ∈ (fib p 0)ᶜ, M k l * y l) ^ 2 = a ^ 2 * x i ^ 2 + b ^ 2 * x j ^ 2
  have h2 := add_le_add (hw.le y) (hk.le y)
  --> h2 : ∑ i ∈ fib p 0, (∑ j ∈ (fib p 0)ᶜ, M i j * y j) ^ 2 + ∑ i ∈ (fib p 0)ᶜ, (∑ j ∈ (fib p 0)ᶜ, M i j * y j) ^ 2 ≤ w ^ 2 * ∑ j ∈ (fib p 0)ᶜ, y j ^ 2 + k ^ 2 * ∑ j ∈ (fib p 0)ᶜ, y j ^ 2
  rw [sum_add_sum_compl, e0, e2] at h2
  --> h2 : a ^ 2 * x i ^ 2 + b ^ 2 * x j ^ 2 ≤ w ^ 2 * (a ^ 2 + b ^ 2) + k ^ 2 * (a ^ 2 + b ^ 2)
  have k0 := hk.1
  --> k0 : 0 ≤ k
  have h1 : |a ^ 2 * x i + b ^ 2 * x j| ≤ k * (a ^ 2 + b ^ 2) :=
    abs_le_of_sq_le_sq (by grw [← e1, sum_mul_sq_le_sq_mul_sq, hk.le, e0]; linarith) (by positivity)
  have l := hj ▸ e.abs_le i
  --> l : |x i| ≤ |x j|
  rw [← hj]
  --> ⊢ (|x i| - k) * |x j| ≤ w ^ 2
  obtain l' | l' := le_total |x i| k
  --> l' : |x i| ≤ k
  · nlinarith [abs_nonneg (x j)]
  --> l' : k ≤ |x i|
  have h3 := mul_le_mul_of_nonneg_right l' (mul_nonneg k0 h0.le)
  --> h3 : k * (k * (a ^ 2 + b ^ 2)) ≤ |x i| * (k * (a ^ 2 + b ^ 2))
  have h4 := mul_le_mul_of_nonneg_right l (mul_nonneg (sq_nonneg b) (abs_nonneg (x j)))
  --> h4 : |x i| * (b ^ 2 * |x j|) ≤ |x j| * (b ^ 2 * |x j|)
  have h5 := mul_nonneg (sq_nonneg w) h0.le
  --> h5 : 0 ≤ w ^ 2 * (a ^ 2 + b ^ 2)
  have h6 {z : ℝ} (hz : 0 ≤ z) := (_root_.abs_le.1 h1).imp (mul_le_mul_of_nonneg_right · hz) (mul_le_mul_of_nonneg_right · hz)
  --> h6 : ∀ {z : ℝ}, 0 ≤ z → -(k * (a ^ 2 + b ^ 2)) * z ≤ (a ^ 2 * x i + b ^ 2 * x j) * z ∧ (a ^ 2 * x i + b ^ 2 * x j) * z ≤ k * (a ^ 2 + b ^ 2) * z
  have h7 := h6 (abs_nonneg (x j))
  --> h7 : -(k * (a ^ 2 + b ^ 2)) * |x j| ≤ (a ^ 2 * x i + b ^ 2 * x j) * |x j| ∧ (a ^ 2 * x i + b ^ 2 * x j) * |x j| ≤ k * (a ^ 2 + b ^ 2) * |x j|
  have h8 := h6 (sub_nonneg.2 l)
  --> h8 : -(k * (a ^ 2 + b ^ 2)) * (|x j| - |x i|) ≤ (a ^ 2 * x i + b ^ 2 * x j) * (|x j| - |x i|) ∧ (a ^ 2 * x i + b ^ 2 * x j) * (|x j| - |x i|) ≤ k * (a ^ 2 + b ^ 2) * (|x j| - |x i|)
  refine le_of_mul_le_mul_right ?_ h0
  --> ⊢ (|x i| - k) * |x j| * (a ^ 2 + b ^ 2) ≤ w ^ 2 * (a ^ 2 + b ^ 2)
  rcases abs_choice (x i) with ei | ei <;> rcases abs_choice (x j) with ej | ej <;> simp only [ei, ej] at h3 h4 h7 h8 ⊢ <;> linarith

theorem Eigen.tail (e : Eigen M x u) (hj : |x j| = nrm M) (h : ∀ i ≠ j, |x i| ≤ t) (hL : Even L) (h2 : 2 ≤ L) :
    trace (M ^ L) ≤ nrm M ^ L + (trace (M ^ 2) - nrm M ^ 2) * t ^ (L - 2) := by
  have := (sum_le_sum fun _ _ => le_abs_self _).trans
    (sum_pow_add_le (s := univ.erase j) even_two (L - 2) fun i hi => h i (ne_of_mem_erase hi))
  --> this : ∑ i ∈ univ.erase j, x i ^ (2 + (L - 2)) ≤ (∑ i ∈ univ.erase j, x i ^ 2) * t ^ (L - 2)
  simp only [Nat.add_sub_cancel' h2, sum_erase_eq_sub (mem_univ j), ← e.trace_eq] at this
  --> this : (M ^ L).trace - x j ^ L ≤ ((M ^ 2).trace - x j ^ 2) * t ^ (L - 2)
  rwa [← hj, hL.pow_abs, sq_abs, ← sub_le_iff_le_add']

theorem Blk.trace_le (hM : M.IsSymm) (hp : Vac p) (hk : Blk M univ univ k) (h : Blk M univ (fib p 0)ᶜ t) (hL : Even L)
    (h2 : 2 ≤ L) : trace (M ^ L) ≤ k ^ L + frob2 M * t ^ (L - 2) := by
  obtain ⟨x, u, e⟩ := exists_eigen hM
  --> x : ι → ℝ;  u : Matrix ι ι ℝ;  e : Eigen M x u
  rcases isEmpty_or_nonempty ι with _ | _
  --> h✝ : IsEmpty ι
  · simp [frob2, hk.1]
  --> h✝ : Nonempty ι
  obtain ⟨j, hj⟩ := e.exists_top
  --> j : ι;  hj : |x j| = nrm M
  have := nrm_nonneg M
  --> this : 0 ≤ nrm M
  have := h.1
  --> this : 0 ≤ t
  grw [e.tail hj (e.second hM hp h hj) hL h2, sub_le_self _ (sq_nonneg _), frob2_eq_trace, hM.eq, sq,
    nrm_le_of_forall (M := M) hk.1 fun y => by simpa only [sq] using! hk.le y]

/-- The half of Temple's inequality to which negative eigenvalues do no harm. -/
def PosGap (M : Matrix ι ι ℝ) (v : ι → ℝ) (θ : ℝ) : Prop :=
  nrm M * mom M v 1 - mom M v 2 ≤ θ * (mom M v 1 / mom M v 0) * (nrm M * mom M v 0 - mom M v 1)

/-- The gaps from the norms of the class blocks. -/
theorem Par.gaps {N : ℕ → ℕ → ℝ} (h : Par p M v) (hp : Vac p) (b : ∀ l r, Blk M (cs p l) (cs p r) (N l r))
    (hf : frob2 M / mu ^ 2 ≤ φ) (hmu : 0 < mu) (hv : mu ≤ mom M v 1 / mom M v 0)
    (hθ : N 2 2 / mu + (N 0 2 / mu) ^ 2 ≤ θ) (h1 : θ < 1) (hρ : N 1 1 / mu ≤ ρ) (r1 : ρ ≤ 1) :
    (∀ t ≥ N 2 2 / mu, PosGap M v t) ∧ RelGap M v θ ∧ ∀ L, 4 ≤ L → Even L → PExc p M L ((φ - 1) * θ ^ (L - 2)) ((φ - 1) * ρ ^ (L - 2)) := by
  have h0 : 0 ≤ θ := by have := (b 2 2).1; grw [← hθ]; /-> this : 0 ≤ N 2 2  ⊢ 0 ≤ N 2 2 / mu + (N 0 2 / mu) ^ 2 -/ positivity
  have r0 := (div_nonneg (b 1 1).1 hmu.le).trans hρ
  --> r0 : 0 ≤ ρ
  have b (k l r : ℕ) {s t : Finset ι} (e : ∀ i ∈ s, ∀ j ∈ t, (0 + p i + p j) % 2 = 0 →
      (p i % 2 = k ↔ cl (p i) = l ∧ cl (p j) = r) := by simp [cl]; omega) : Blk (parProj k p * M :) s t (N l r) :=
    (b l r).mask.comap id id fun i hi j hj => by
      --> k l r : ℕ;  s t : Finset ι
      --> e : ∀ i ∈ s, ∀ j ∈ t, (0 + p i + p j) % 2 = 0 → (p i % 2 = k ↔ cl (p i) = l ∧ cl (p j) = r);  i : ι
      --> hi : i ∈ s;  j : ι;  hj : j ∈ t
      --> ⊢ (parProj k p * M) i j = if id i ∈ cs p l then if id j ∈ cs p r then M (id i) (id j) else 0 else 0
      by_cases z : M i j = 0 <;> simp [parProj, z, e i hi j hj ∘ h.mat i j, ite_and]
  have hl := (h.mom_eq ▸ hv).trans (quot_le_nrm ..)
  --> hl : mu ≤ nrm (parProj 0 p * M)
  have ho : nrm (parProj 1 p * M) ≤ ρ * nrm (parProj 0 p * M) := by
    grw [← hl, ← (div_le_iff₀ hmu).1 hρ]
    --> ⊢ nrm (parProj 1 p * M) ≤ N 1 1
    have b : Blk _ univ univ _ := b 1 1 1
    --> b : Blk (parProj 1 p * M) univ univ (N 1 1)
    exact nrm_le_of_forall b.1 fun y => by simpa only [sq] using! b.le y
  have n0 := nrm_nonneg (parProj 0 p * M)
  --> n0 : 0 ≤ nrm (parProj 0 p * M)
  have n1 := nrm_nonneg (parProj 1 p * M)
  --> n1 : 0 ≤ nrm (parProj 1 p * M)
  have en : nrm (parProj 0 p * M) = nrm M := by
    refine (h.mat.sector 0).nrm_le.antisymm (le_nrm_of_trace (K := 1 + Fintype.card ι) (h.isSymm 0) fun k => ⟨2 * (k + 1), by omega, ?_⟩)
    --> k : ℕ  ⊢ nrm M ^ (2 * (k + 1)) ≤ (1 + ↑(Fintype.card ι)) * ((parProj 0 p * M) ^ (2 * (k + 1))).trace
    have he := even_two_mul (k + 1)
    --> he : Even (2 * (k + 1))
    have h0 : 0 < 2 * (k + 1) := by omega
    grw [nrm_pow_le_trace h.symm he h0, trace_eq_parTr p, h.mat.parTr_eq h0, h.mat.parTr_eq h0, trace_pow_le_card (h.isSymm 1),
      ho, r1, one_mul, nrm_pow_le_trace (h.isSymm 0) he h0, one_add_mul]
  obtain ⟨x, u, e⟩ := exists_eigen (h.isSymm 0)
  --> x : ι → ℝ;  u : Matrix ι ι ℝ;  e : Eigen (parProj 0 p * M) x u
  have := lt_mom_of_le_div h1 hmu hv
  --> this : θ * mu * mom M v 0 < mom M v 1
  rw [← h.mom_eq, e.mom_eq, e.mom_eq] at this
  --> this : θ * mu * ∑ i, (u i ⬝ᵥ v) ^ 2 * x i ^ 0 < ∑ i, (u i ⬝ᵥ v) ^ 2 * x i ^ 1
  obtain ⟨i, hi⟩ := exists_gt_of_mean (fun _ => sq_nonneg _) this
  --> i : ι;  hi : θ * mu < x i
  have : Nonempty ι := ⟨i⟩
  obtain ⟨j, hj⟩ := e.exists_top
  --> j : ι;  hj : |x j| = nrm (parProj 0 p * M)
  have H (i) (hi : i ≠ j) : |x i| ≤ θ * mu := by
    have := e.second' (h.isSymm 0) hp (b 0 2 2) (b 0 0 2) hj hi
    --> this : (|x i| - N 2 2) * nrm (parProj 0 p * M) ≤ N 0 2 ^ 2
    grw [← le_div_iff₀ (hmu.trans_le hl), ← hl, le_div_iff₀ hmu] at this
    --> this : (|x i| - N 2 2) * mu ≤ N 0 2 ^ 2
    grw [← hθ]; field_simp; /-> ⊢ |x i| * mu ≤ N 2 2 * mu + N 0 2 ^ 2 -/ linarith
  obtain rfl : i = j := by_contra fun h => hi.not_ge (le_of_abs_le (H i h))
  have top : x i = nrm M := by rw [← en, ← hj, abs_of_nonneg (by nlinarith)]
  have m := h.mom_eq ▸ e.mom_eq v
  --> m : ∀ (k : ℕ), mom M v k = ∑ i, (u i ⬝ᵥ v) ^ 2 * x i ^ k
  refine ⟨fun t ht => ?_, ⟨h0, h1, .of_sum (fun _ => sq_nonneg _) (fun k => (eq_or_ne k i).imp (by rintro rfl; exact top) fun h => by grw [H k h, hv]) m⟩,
    fun L h4 hL => ?_⟩
  --> t : ℝ;  ht : t ≥ N 2 2 / mu  ⊢ PosGap M v t
  · have b : Blk _ (fib p 0)ᶜ (fib p 0)ᶜ _ := b 0 2 2
    --> b : Blk (parProj 0 p * M) (fib p 0)ᶜ (fib p 0)ᶜ (N 2 2)
    have := (div_nonneg b.1 hmu.le).trans ht
    --> this : 0 ≤ t
    grw [ge_iff_le, div_le_iff₀ hmu, hv] at ht
    --> ht : N 2 2 ≤ t * (mom M v 1 / mom M v 0)
    unfold PosGap
    --> ⊢ nrm M * mom M v 1 - mom M v 2 ≤ t * (mom M v 1 / mom M v 0) * (nrm M * mom M v 0 - mom M v 1)
    generalize t * _ = t at ht
    --> this : 0 ≤ t✝;  ht : N 2 2 ≤ t  ⊢ nrm M * mom M v 1 - mom M v 2 ≤ t * (nrm M * mom M v 0 - mom M v 1)
    simp only [m, mul_sum, ← sum_sub_distrib, ← top]
    --> ⊢ ∑ x_1, (x i * ((u x_1 ⬝ᵥ v) ^ 2 * x x_1 ^ 1) - (u x_1 ⬝ᵥ v) ^ 2 * x x_1 ^ 2) ≤ ∑ i_1, t * (x i * ((u i_1 ⬝ᵥ v) ^ 2 * x i_1 ^ 0) - (u i_1 ⬝ᵥ v) ^ 2 * x i_1 ^ 1)
    refine sum_le_sum fun k _ => ?_
    --> k : ι;  x✝ : k ∈ univ
    --> ⊢ x i * ((u k ⬝ᵥ v) ^ 2 * x k ^ 1) - (u k ⬝ᵥ v) ^ 2 * x k ^ 2 ≤ t * (x i * ((u k ⬝ᵥ v) ^ 2 * x k ^ 0) - (u k ⬝ᵥ v) ^ 2 * x k ^ 1)
    obtain rfl | hk := eq_or_ne k i; /-> hi : θ * mu < x k;  hj : |x k| = nrm (parProj 0 p * M);  H : ∀ (i : ι), i ≠ k → |x i| ≤ θ * mu;  top : x k = nrm M  ⊢ x k * ((u k ⬝ᵥ v) ^ 2 * x k ^ 1) - (u k ⬝ᵥ v) ^ 2 * x k ^ 2 ≤ t * (x k * ((u k ⬝ᵥ v) ^ 2 * x k ^ 0) - (u k ⬝ᵥ v) ^ 2 * x k ^ 1) -/ linarith only
    --> hk : k ≠ i
    obtain ⟨a, c, y, h0, e0, e1, -⟩ := e.two (h.isSymm 0) hp hk
    --> a c : ℝ;  y : ι → ℝ;  h0 : 0 < a ^ 2 + c ^ 2;  e0 : ∑ l ∈ (fib p 0)ᶜ, y l ^ 2 = a ^ 2 + c ^ 2
    --> e1 : ∑ k ∈ (fib p 0)ᶜ, y k * ∑ l ∈ (fib p 0)ᶜ, (parProj 0 p * M) k l * y l = a ^ 2 * x k + c ^ 2 * x i
    have l := top ▸ en ▸ le_of_abs_le (e.abs_le k)
    --> l : x k ≤ x i
    have z := b.dot y y
    --> z : ∑ i ∈ (fib p 0)ᶜ, y i * ∑ j ∈ (fib p 0)ᶜ, (parProj 0 p * M) i j * y j ≤ √(∑ i ∈ (fib p 0)ᶜ, y i ^ 2) * (N 2 2 * √(∑ j ∈ (fib p 0)ᶜ, y j ^ 2))
    grw [e0, e1, mul_left_comm, Real.mul_self_sqrt h0.le, ← l, ← add_mul, mul_comm, mul_le_mul_iff_left₀ h0, ht] at z
    --> z : x k ≤ t
    linarith only [mul_le_mul_of_nonneg_right z (mul_nonneg (sub_nonneg.2 l) (sq_nonneg (u k ⬝ᵥ v)))]
  --> L : ℕ;  h4 : 4 ≤ L;  hL : Even L
  have t0 := e.tail hj H hL (by omega)
  --> t0 : ((parProj 0 p * M) ^ L).trace ≤ nrm (parProj 0 p * M) ^ L + (((parProj 0 p * M) ^ 2).trace - nrm (parProj 0 p * M) ^ 2) * (θ * mu) ^ (L - 2)
  have l0 := nrm_pow_le_trace (h.isSymm 0) even_two two_pos
  --> l0 : nrm (parProj 0 p * M) ^ 2 ≤ ((parProj 0 p * M) ^ 2).trace
  have l1 := trace_pow_nonneg (h.isSymm 1) even_two
  --> l1 : 0 ≤ ((parProj 1 p * M) ^ 2).trace
  have f0 := (div_nonneg (frob2_nonneg M) (sq_nonneg mu)).trans hf
  --> f0 : 0 ≤ φ
  grw [div_le_iff₀ (by positivity), hl, frob2_eq_trace, h.symm.eq, ← sq, trace_eq_parTr p, h.mat.parTr_eq two_pos,
    h.mat.parTr_eq two_pos] at hf
  --> hf : ((parProj 0 p * M) ^ 2).trace + ((parProj 1 p * M) ^ 2).trace ≤ φ * nrm (parProj 0 p * M) ^ 2
  obtain ⟨n, rfl⟩ := Nat.exists_eq_add_of_le (by omega : 2 ≤ L)
  --> n : ℕ;  h4 : 4 ≤ 2 + n;  hL : Even (2 + n)
  --> t0 : ((parProj 0 p * M) ^ (2 + n)).trace ≤ nrm (parProj 0 p * M) ^ (2 + n) + … * (θ * mu) ^ (2 + n - 2)
  --> ⊢ PExc p M (2 + n) ((φ - 1) * θ ^ (2 + n - 2)) ((φ - 1) * ρ ^ (2 + n - 2))
  rw [Nat.add_sub_cancel_left] at t0 ⊢
  --> t0 : ((parProj 0 p * M) ^ (2 + n)).trace ≤ nrm (parProj 0 p * M) ^ (2 + n) + … * (θ * mu) ^ n
  --> ⊢ PExc p M (2 + n) ((φ - 1) * θ ^ n) ((φ - 1) * ρ ^ n)
  have key {a s : ℝ} (hs : 0 ≤ s) (ha : a ≤ (φ - 1) * nrm (parProj 0 p * M) ^ 2) :
      a * (s * nrm (parProj 0 p * M)) ^ n ≤ (φ - 1) * s ^ n * nrm (parProj 0 p * M) ^ (2 + n) := by
    grw [ha]; /-> ⊢ (φ - 1) * nrm (parProj 0 p * M) ^ 2 * (s * nrm (parProj 0 p * M)) ^ n ≤ … -/ exact le_of_eq (by ring)
  have := sub_nonneg.2 l0
  --> this : 0 ≤ ((parProj 0 p * M) ^ 2).trace - nrm (parProj 0 p * M) ^ 2
  constructor <;> rw [h.mat.parTr_eq (by omega), ← en]
  --> ⊢ nrm (parProj 0 p * M) ^ (2 + n) ≤ ((parProj 0 p * M) ^ (2 + n)).trace
  · exact nrm_pow_le_trace (h.isSymm 0) hL (by omega)
  --> ⊢ ((parProj 0 p * M) ^ (2 + n)).trace ≤ (1 + (φ - 1) * θ ^ n) * nrm (parProj 0 p * M) ^ (2 + n)
  · grw [t0, hl, key h0 (by linarith), one_add_mul]
  --> ⊢ ((parProj 1 p * M) ^ (2 + n)).trace ≤ (φ - 1) * ρ ^ n * nrm (parProj 0 p * M) ^ (2 + n)
  · grw [trace_pow_add_le (h.isSymm 1) even_two, ho, key r0 (by linarith)]

end BlkGap

end Ice
end

section -- Ice.Boot
/-! What comp/Boot.py proves (owner: helper2). -/

namespace Ice
open Matrix

section BootProof
variable {σ χ : Type*} [Fintype σ] [DecidableEq σ] [Fintype χ] [DecidableEq χ]
variable {a : Ten σ σ σ} {B : σ → Matrix χ χ ℝ} {c : χ → ℝ} {ps : σ → ℕ} {pc : χ → ℕ}

theorem PExc.excess {M : Matrix χ χ ℝ} {L : ℕ} {xe xo : ℝ} (h : PExc pc M L xe xo) : Excess M L (xe + xo) := by
  rw [Excess, trace_eq_parTr pc]; /-> ⊢ parTr 0 pc M L + parTr 1 pc M L ≤ (1 + (xe + xo)) * nrm M ^ L -/ linarith [h.even, h.odd]

/-- Level 1 without parity. -/
theorem RelGaps.level1 {θ : ℝ} {x : ℕ → ℝ} (g : RelGaps a B c θ) (h : Cert a B c)
    (e : ∀ L, 4 ≤ L → Even L → Excess (E0 B) L (x L) ∧ Excess (E1 a B) L (x L) ∧ Excess (E2 a B) L (x L)) :
    Level1 a B c 0 0 θ x 0 :=
  ⟨h, ⟨fun _ _ _ _ _ => rfl, fun _ _ _ _ => rfl⟩, g,
    fun L h4 hL => (e L h4 hL).1.pexc h.isSymm0 hL (by omega) fun _ => rfl,
    fun L h4 hL => (e L h4 hL).2.1.pexc h.isSymm1 hL (by omega) fun _ => rfl,
    fun L h4 hL => (e L h4 hL).2.2.pexc h.isSymm2 hL (by omega) fun _ => rfl⟩

theorem Graded.gauged_le_two_mul (g : Graded a B ps pc) (ha : D4 a) {m n : ℕ} (hm : Even m) (hm0 : 0 < m)
    (hn : Even n) (hn0 : 0 < n) : gauged a ps m n ≤ 2 * Z2 a m n := by
  have h (t) (m) {n} (hn : Even n) (h0 : 0 < n) : 0 ≤ parZ a ps 1 t m n :=
    (g.ring ha t m).mat.parTr_nonneg (g.ring ha t m).symm hn h0 1
  have e := gauged_comm ha ps n m
  --> e : gauged a ps n m = gauged a ps m n ∧ parZ a ps 1 1 n m + parZ a ps 1 (-1) n m = gauged a ps m n - 2 * parZ a ps 0 (-1) m n
  rw [← Z2T_one, ← twist_one ps, Z2T_twist (by simp)]
  --> ⊢ gauged a ps m n ≤ 2 * (parZ a ps 0 1 m n + 1 * parZ a ps 1 1 m n)
  unfold gauged at *
  --> e : parZ a ps 0 1 n m + parZ a ps 0 (-1) n m = parZ a ps 0 1 m n + parZ a ps 0 (-1) m n ∧ … = parZ a ps 0 1 m n + parZ a ps 0 (-1) m n - 2 * parZ a ps 0 (-1) m n
  --> ⊢ parZ a ps 0 1 m n + parZ a ps 0 (-1) m n ≤ 2 * (parZ a ps 0 1 m n + 1 * parZ a ps 1 1 m n)
  linarith [h 1 m hn hn0, h 1 n hm hm0, h (-1) n hm hm0, e.2]

theorem Boot.root_nonneg (P : Boot) (x : ℝ) (i : ℕ) : 0 ≤ P.root x i := P.root_eq x i ▸ Real.exp_nonneg _

theorem Boot.le_root (P : Boot) (x y : ℝ) {i : ℕ} (h : 0 < P.size i) :
    x ≤ y + (P.root (x - y) i / Real.exp (P.A (P.size (i + 1)))) ^ P.size i := by
  rw [P.root_eq, ← Real.exp_sub, add_sub_cancel_right, ← Real.exp_nat_mul, mul_div_cancel₀ _ (by positivity)]
  --> ⊢ x ≤ y + Real.exp (Real.log (x - y))
  linarith [Real.le_exp_log (x - y)]

theorem Boot.gaps (P : Boot) (H : Level1 a B c ps pc P.th1 P.xe P.xo) (h0 : gam0 B c ≤ P.g0) (h2 : gam2 a B c ≤ P.g2)
    (hs : min (2 * Z2 a (P.size 0) (P.size 1)) (gauged a ps (P.size 0) (P.size 1)) ≤
      P.seed * Real.exp (P.size 0 * P.size 1 * (kappa a B c).log))
    (n : ℕ) (hn : 0 < n ∧ n ≤ P.n) (odd : P.root (P.W n - 2 * Real.exp (-(P.size (n + 1) * P.A (P.size n)))) n ≤ 1) :
    RelGap (ringOp a (P.size (n + 1))) (mps B _) (max P.th1 (P.rho (P.W n) n)) ∧ Excess (ringOp a (P.size (n + 1))) (P.size (n + 2))
      (P.rho (P.W n) n ^ P.size (n + 2) + P.root (P.W n - 2 * Real.exp (-(P.size (n + 1) * P.A (P.size n)))) n ^ P.size (n + 2)) := by
  obtain ⟨s0, n0, ev⟩ := P.even
  --> s0 : P.size 0 > 0;  n0 : P.n > 0;  ev : ∀ i < P.n + 3, P.size i % 2 = 0
  simp only [← Nat.even_iff] at ev
  --> ev : ∀ i < P.n + 3, Even (P.size i)
  have t1 := sub_pos.2 H.gap0.lt_one
  --> t1 : 0 < 1 - P.th1
  have he : (gam0 B c + gam2 a B c) / (1 - P.th1) ≤ P.e := by grw [P.e_eq, h0, h2]
  have pos : ∀ i ≤ P.n, 0 < P.size i
    | 0, _ => s0
    | i + 1, _ => by have := (P.steps i (by omega)).1; /-> i : ℕ;  x✝ : i + 1 ≤ P.n;  this : 4 ≤ P.size (i + 1)  ⊢ 0 < P.size (i + 1) -/ omega
  --> pos : ∀ i ≤ P.n, 0 < P.size i
  have r0 (w) (i) : 0 ≤ P.rho w i := P.rho_eq w i ▸ P.root_nonneg ..
  have st (i) (hi : i ≤ P.n) h :=
    have s := P.steps i (by omega)
    H.step (W := P.W i) he (ev i (by omega)) (pos i hi) s.1 (ev _ (by omega)) s.2.2.1 (P.A_eq _) (P.A2_eq _) (r0 ..) s.2.2.2
      (P.F_eq _) h (P.rho_eq .. ▸ P.le_root _ _ (pos i hi))
  have hW (i) (hi : i ≤ P.n) :
      gauged a ps (P.size i) (P.size (i + 1)) ≤ P.W i * Real.exp (P.size i * P.size (i + 1) * (kappa a B c).log) := by
    induction i with
    | zero =>
      --> hi : 0 ≤ P.n
      --> ⊢ gauged a ps (P.size 0) (P.size (0 + 1)) ≤ P.W 0 * Real.exp (↑(P.size 0) * ↑(P.size (0 + 1)) * Real.log (kappa a B c))
      rw [P.W_eq, if_pos rfl]
      --> ⊢ … ≤ P.seed * …
      exact (le_min (H.gauged_le_two_mul H.d4 (ev _ (by omega)) s0 (ev _ (by omega)) (pos 1 n0)) le_rfl).trans hs
    | succ i ih =>
      --> ih : i ≤ P.n → gauged a ps (P.size i) (P.size (i + 1)) ≤ P.W i * Real.exp (↑(P.size i) * ↑(P.size (i + 1)) * Real.log (kappa a B c))
      --> hi : i + 1 ≤ P.n
      --> ⊢ gauged a ps (P.size (i + 1)) (P.size (i + 1 + 1)) ≤ P.W (i + 1) * Real.exp (↑(P.size (i + 1)) * ↑(P.size (i + 1 + 1)) * Real.log (kappa a B c))
      rw [P.W_eq, if_neg (by omega), P.step_eq]
      --> ⊢ … ≤ (Real.exp (↑(P.size (i + 1 + 1)) * P.F (P.rho (P.W (i + 1 - 1)) (i + 1 - 1)) * P.A (P.size (i + 1))) + Real.exp (↑(P.size (i + 1 + 1)) * P.F (P.rho (P.W (i + 1 - 1)) (i + 1 - 1)) * (P.A2 (P.size (i + 1)) - P.A (P.size (i + 1)))) + (P.rho (P.W (i + 1 - 1)) (i + 1 - 1) / Real.exp (P.A (P.size (i + 1)))) ^ P.size (i + 1 + 1)) * …
      exact (st i (by omega) (ih (by omega))).2 _ (P.steps i (by omega)).2.1
  obtain ⟨s4, sn, sx, s1⟩ := P.steps n (by omega)
  --> s4 : 4 ≤ P.size (n + 1);  sn : P.size n ≤ P.size (n + 2);  sx : P.xo (P.size (n + 1)) < 1
  --> s1 : P.rho (P.W n) n < 1
  obtain ⟨p4, -, px, -⟩ := Nat.sub_add_cancel hn.1 ▸ P.steps (n - 1) (by omega)
  --> p4 : 4 ≤ P.size n;  px : P.xo (P.size n) < 1
  exact H.finish he p4 (ev _ (by omega)) px s4 (ev _ (by omega)) sx (P.A_eq _) (P.A_eq _) (r0 ..) s1 (P.root_nonneg ..)
    odd (hW _ hn.2) (P.le_root _ _ (by omega)) (st _ hn.2 (hW _ hn.2)).1 sn (ev _ (by omega))

theorem Boot.up2 (P : Boot) (H : Level1 a B c ps pc P.th1 P.xe P.xo) (hlo : P.g0lo ≤ gam0 B c)
    (h0 : gam0 B c ≤ P.g0) (h2 : gam2 a B c ≤ P.g2)
    (hs : min (2 * Z2 a (P.size 0) (P.size 1)) (gauged a ps (P.size 0) (P.size 1)) ≤
      P.seed * Real.exp (P.size 0 * P.size 1 * (kappa a B c).log)) :
    Up2 a (P.size (P.n + 1)) (P.size (P.n + 2)) ((kappa a B c).log + P.err) := by
  have ev (i) (h) := Nat.even_iff.2 (P.even.2.2 i h)
  --> ev : ∀ i < P.n + 3, Even (P.size i)
  have t1 := sub_pos.2 H.gap0.lt_one
  --> t1 : 0 < 1 - P.th1
  obtain ⟨s4, sn, -⟩ := P.steps P.n (by omega)
  --> s4 : 4 ≤ P.size (P.n + 1);  sn : P.size P.n ≤ P.size (P.n + 2)
  obtain ⟨p4, -⟩ := Nat.sub_add_cancel P.even.2.1 ▸ P.steps (P.n - 1) (by omega)
  --> p4 : 4 ≤ P.size P.n
  have e1 := ev (P.n + 1) (by omega)
  --> e1 : Even (P.size (P.n + 1))
  obtain ⟨g, x⟩ := P.gaps H h0 h2 hs _ ⟨P.even.2.1, le_rfl⟩ (P.ro_eq ▸ P.odd)
  --> g : RelGap (ringOp a (P.size (P.n + 1))) (mps B (P.size (P.n + 1))) (max P.th1 (P.rho (P.W P.n) P.n))
  --> x : Excess (ringOp a (P.size (P.n + 1))) (P.size (P.n + 2)) (P.rho (P.W P.n) P.n ^ P.size (P.n + 2) + P.root (P.W P.n - 2 * Real.exp (-(↑(P.size (P.n + 1)) * P.A (P.size P.n)))) P.n ^ P.size (P.n + 2))
  simp only [← P.re_eq, ← P.ro_eq, ← P.th2_eq] at g x
  --> g : RelGap (ringOp a (P.size (P.n + 1))) (mps B (P.size (P.n + 1))) P.th2
  --> x : Excess (ringOp a (P.size (P.n + 1))) (P.size (P.n + 2)) (P.re ^ P.size (P.n + 2) + P.ro ^ P.size (P.n + 2))
  refine H.up2_of_excess H.toRelGaps (H.exc0 _ s4 e1).excess (H.exc2 _ s4 e1).excess e1 (by omega) (ev _ (by omega))
    (by omega) g x (P.th2_eq ▸ le_max_left ..) ?_
  --> ⊢ Real.log (kappa a B c) + (gam2 a B c + (P.th1 + P.th2 - 1) * gam0 B c) / ((1 - P.th1) * (1 - P.th2)) + (1 + P.th2) / (1 - P.th2) * (P.xe (P.size (P.n + 1)) + P.xo (P.size (P.n + 1))) / ↑(P.size (P.n + 1)) + (P.re ^ P.size (P.n + 2) + P.ro ^ P.size (P.n + 2)) / (↑(P.size (P.n + 1)) * ↑(P.size (P.n + 2))) ≤ Real.log (kappa a B c) + P.err
  have t2 := sub_pos.2 g.lt_one
  --> t2 : 0 < 1 - P.th2
  have (u : ℝ) : u * gam0 B c ≤ max (u * P.g0lo) (u * P.g0) :=
    le_max_iff.2 <| (le_total u 0).imp (mul_le_mul_of_nonpos_left hlo) (mul_le_mul_of_nonneg_left h0)
  grw [this, P.err_eq, P.finite_eq]
  simp only [add_assoc]; gcongr

end BootProof

end Ice
end

section -- Ice.Both3
/-! Both bounds on `value` from enclosures of three 2D networks on one torus (owner: helper5). -/

namespace Ice
open Matrix Finset Gauge

theorem Both3.d4 (P : Both3) (p : Fin 2) : D4 (natA P.D P.A p) := …  -- left out, as it's much like another proof

theorem Both3.twisted_spec (P : Both3) (k : ℕ) : P.twisted k =
    |peps (natA P.D P.A) 2 4 ⬝ᵥ (onsite (rep3 permG) *ᵥ T3 2 4 ^ k *ᵥ peps (natA P.D P.A) 2 4)| := by
  have h0 (p : Fin 256) : P.psi.val p 0 = peps (natA P.D P.A) 2 4 (Net24.enc p) :=
    (P.psi.val_spec P.psi_D_eq p 0).trans (by rw [P.psi_W_eq]; rfl)
  have hg (p q : Fin 256) : ∏ i ∈ range 8, P.rot (p / 2 ^ i % 2) (q / 2 ^ i % 2) = onsite (rep3 permG) (Net24.enc p) (Net24.enc q) := by
    have (i j : Fin 2) : rep3 permG i j = P.rot i j := by rw [P.rot_eq, rep3_permG]; /-> ⊢ !![-1 / 2, -√3 / 2; √3 / 2, -1 / 2] i j = if ↑i = ↑j then -1 / 2 else (↑↑i - ↑↑j) * √3 / 2 -/ fin_cases i <;> fin_cases j <;> simp
    rw [prod_range, onsite, siteKron, of_apply]
    --> ⊢ ∏ i, P.rot (↑p / 2 ^ ↑i % 2) (↑q / 2 ^ ↑i % 2) = ∏ x, rep3 permG (Net24.enc p x) (Net24.enc q x)
    exact .symm (Fintype.prod_equiv ((Equiv.prodComm (Fin 2) (Fin 4)).trans finProdFinEquiv) _ _ fun _ => this ..)
  generalize peps (natA P.D P.A) 2 4 = v at h0 ⊢
  --> v : (Tor 2 4 → Fin 2) → ℝ;  h0 : ∀ (p : Fin 256), P.psi.val (↑p) 0 = v (Net24.enc p)
  --> ⊢ P.twisted k = |v ⬝ᵥ onsite (rep3 permG) *ᵥ T3 2 4 ^ k *ᵥ v|
  have hv (p : Fin 256) : P.vec k p = (T3 2 4 ^ k *ᵥ v) (Net24.enc p) := by
    induction k generalizing p with
    --> ⊢ P.vec 0 ↑p = (T3 2 4 ^ 0 *ᵥ v) (Net24.enc p)
    | zero => rw [P.vec_eq, if_pos rfl, h0, pow_zero, one_mulVec]
    | succ k ih =>
      --> ih : ∀ (p : Fin 256), P.vec k ↑p = (T3 2 4 ^ k *ᵥ v) (Net24.enc p)
      --> ⊢ P.vec (k + 1) ↑p = (T3 2 4 ^ (k + 1) *ᵥ v) (Net24.enc p)
      rw [P.vec_eq, if_neg (by omega), pow_succ', ← mulVec_mulVec, sum_range, mulVec, dotProduct]
      --> ⊢ ∑ i, P.T.net.val ↑p ↑i * P.vec (k + 1 - 1) ↑i = ∑ i, T3 2 4 (Net24.enc p) i * (T3 2 4 ^ k *ᵥ v) i
      exact Fintype.sum_equiv Net24.enc _ _ fun q => by rw [P.T.val_spec, ← ih]; rfl
  simp only [P.twisted_eq, sum_range, h0, hg, hv]
  --> ⊢ |∑ x, v (Net24.enc x) * ∑ x_1, onsite (rep3 permG) (Net24.enc x) (Net24.enc x_1) * (T3 2 4 ^ k *ᵥ v) (Net24.enc x_1)| = …
  simp only [mulVec, dotProduct, ← Net24.enc.sum_comp]

theorem Both3.sound (P : Both3) (I : P.E.C.Inputs)
    (hi : ∀ k < 3, Z2 (sand (natA P.D P.A) k) P.E.L P.E.L ≤ Real.exp (P.E.L * P.E.L * P.hi k))
    (lo : ∀ k, k = 1 ∨ k = 2 → Real.exp (P.E.L * P.E.L * P.lo k) ≤ Z2 (sand (natA P.D P.A) k) P.E.L P.E.L) :
    Lower P.lower ∧ Upper P.upper := by
  obtain ⟨hmu, n0, n1, p0, p1, p2, p3⟩ := P.ok
  --> hmu : P.E.mu * P.most 0 < P.least 1;  n0 : P.E.neg < 0;  n1 : -P.E.neg ≤ P.E.mu;  p0 : 0 < P.E.pos
  --> p1 : P.E.pos ≤ P.E.mu;  p2 : 0 < P.top;  p3 : 0 < P.bot
  obtain ⟨-, -, g, -⟩ := P.E.sizes
  --> g : 3 + P.E.n ≤ P.E.g
  have eL := P.E.L_eq
  --> eL : P.E.L = 4 * P.E.g
  have hL := P.E.evL
  --> hL : Ev P.E.L
  have hQ := sector_PiS3 hL.2 hL.2
  --> hQ : Sector (PiS3 P.E.L P.E.L) (T3 P.E.L P.E.L)
  let v := peps (natA P.D P.A) P.E.L P.E.L
  let M (k : ℕ) := v ⬝ᵥ (PiS3 P.E.L P.E.L * T3 P.E.L P.E.L ^ k) *ᵥ v
  have hM (k : ℕ) : |3 * M k - Z2 (sand (natA P.D P.A) k) P.E.L P.E.L| ≤ 2 * P.twisted k ^ (P.E.L * P.E.L / 8) := by
    rw [PiS3_mom hL.2 hL.2 (permP_peps (A := natA P.D P.A) (P.par ·) (fun p l u r d => (P.symm p p.2 l l.2 u u.2 r r.2 d d.2).2.2) _ _),
      mom_T3_peps _ hL.2 hL.2, add_sub_cancel_left, abs_mul, abs_two, P.twisted_spec]
    --> ⊢ 2 * |peps (natA P.D P.A) P.E.L P.E.L ⬝ᵥ onsite (rep3 permG) *ᵥ T3 P.E.L P.E.L ^ k *ᵥ peps (natA P.D P.A) P.E.L P.E.L| ≤ 2 * |peps (natA P.D P.A) 2 4 ⬝ᵥ onsite (rep3 permG) *ᵥ T3 2 4 ^ k *ᵥ peps (natA P.D P.A) 2 4| ^ (P.E.L * P.E.L / 8)
    grw [twisted_mom_le P.d4 _ k (by omega) (by omega) (by rw [eL]; ring_nf; /-> ⊢ P.E.g ^ 2 * 16 % 8 = 0 -/ omega)]
  simp only [abs_le] at hM
  --> hM : ∀ (k : ℕ), -(2 * P.twisted k ^ (P.E.L * P.E.L / 8)) ≤ … ∧ 3 * M k - Z2 (sand (natA P.D P.A) k) P.E.L P.E.L ≤ …
  have u (k) (h : k < 3) : 3 * M k ≤ P.most k := by linarith [P.most_eq k, (hM k).2, hi k h]
  have l (k) (h : k = 1 ∨ k = 2) : P.least k ≤ 3 * M k := by linarith [P.least_eq k, (hM k).1, lo k h]
  have u0 := u 0 (by simp); have u1 := u 1 (by simp); have l1 := l 1 (by simp)
  --> u0 : 3 * M 0 ≤ P.most 0;  u1 : 3 * M 1 ≤ P.most 1;  l1 : P.least 1 ≤ 3 * M 1
  have ray := mom_one_le (PiS3 _ _ * T3 _ _) (PiS3 _ _ *ᵥ v)
  --> ray : mom (PiS3 P.E.L P.E.L * T3 P.E.L P.E.L) (PiS3 P.E.L P.E.L *ᵥ v) 1 ≤ nrm (PiS3 P.E.L P.E.L * T3 P.E.L P.E.L) * mom (PiS3 P.E.L P.E.L * T3 P.E.L P.E.L) (PiS3 P.E.L P.E.L *ᵥ v) 0
  have pos := mom_zero_nonneg (PiS3 _ _ * T3 _ _) (PiS3 _ _ *ᵥ v)
  --> pos : 0 ≤ mom (PiS3 P.E.L P.E.L * T3 P.E.L P.E.L) (PiS3 P.E.L P.E.L *ᵥ v) 0
  rw [show mom _ (PiS3 _ _ *ᵥ v) = M from hQ.mom_eq v] at ray pos
  --> ray : M 1 ≤ nrm (PiS3 P.E.L P.E.L * T3 P.E.L P.E.L) * M 0;  pos : 0 ≤ M 0
  rw [nrm_PiS3_T3 hL.2 hL.2 hL.even] at ray
  --> ray : M 1 ≤ nrm (T3 P.E.L P.E.L) * M 0
  have m : P.E.mu < nrm (T3 P.E.L P.E.L) := lt_of_mul_lt_mul_right (by nlinarith only [hmu, ray, u0, l1, p0, p1]) pos
  obtain ⟨F, B⟩ := G3Band.sound I m.le
  --> F : Real.log (nrm (T3 P.E.L P.E.L)) / ↑P.E.L ^ 2 - P.E.tiny ≤ freeE
  --> B : ∀ (v : (Tor P.E.L P.E.L → Fin 2) → ℝ), Band (fun k => v ⬝ᵥ (PiS3 P.E.L P.E.L * T3 P.E.L P.E.L ^ k) *ᵥ v) (nrm (T3 P.E.L P.E.L)) P.E.neg P.E.pos
  obtain ⟨b1, b2⟩ : Band M _ _ _ := B v
  --> b1 : P.E.neg * (nrm (T3 P.E.L P.E.L) * M 0 - M 1) ≤ nrm (T3 P.E.L P.E.L) * M 1 - M 2
  --> b2 : nrm (T3 P.E.L P.E.L) * M 1 - M 2 ≤ P.E.pos * (nrm (T3 P.E.L P.E.L) * M 0 - M 1)
  have d1 : 0 < P.least 1 - P.E.pos * P.most 0 := by nlinarith only [hmu, u0, pos, p1]
  have d2 : 0 < P.most 1 - P.E.neg * P.most 0 := by nlinarith only [d1, u0, pos, p0, n0, l1, u1]
  have l0 := p0.trans (p1.trans_lt m)
  --> l0 : 0 < nrm (T3 P.E.L P.E.L)
  constructor
  --> ⊢ Lower P.lower
  · grw [Lower, P.lower_eq, ← le_sub_iff_add_le', ← freeE, ← F]
    --> ⊢ Real.log P.bot / ↑P.E.L ^ 2 - P.E.tiny ≤ Real.log (nrm (T3 P.E.L P.E.L)) / ↑P.E.L ^ 2 - P.E.tiny
    gcongr
    --> ⊢ P.bot ≤ nrm (T3 P.E.L P.E.L)
    rw [P.bot_eq, div_le_iff₀ d2]
    --> ⊢ P.least 2 - P.E.neg * P.most 1 ≤ nrm (T3 P.E.L P.E.L) * (P.most 1 - P.E.neg * P.most 0)
    linarith [l 2 (by simp), mul_le_mul_of_nonneg_left u0 (mul_pos l0 (neg_pos.2 n0)).le,
      mul_le_mul_of_nonneg_left u1 (sub_nonneg.2 (n1.trans m.le))]
  --> ⊢ Upper P.upper
  rw [Upper, P.upper_eq, ← sub_le_iff_le_add']
  --> ⊢ value - Real.log (11 / 4) ≤ Real.log P.top / ↑P.E.L ^ 2
  refine freeE_le hL.even hL.even hL.2 hL.2 ?_
  --> ⊢ nrm (T3 P.E.L P.E.L) ≤ Real.exp (↑P.E.L * ↑P.E.L * (Real.log P.top / ↑P.E.L ^ 2))
  rw [sq, mul_div_cancel₀ _ (by simp [hL.2.ne']), Real.exp_log p2, P.top_eq, le_div_iff₀ d1]
  --> ⊢ nrm (T3 P.E.L P.E.L) * (P.least 1 - P.E.pos * P.most 0) ≤ P.most 2 - P.E.pos * P.least 1
  linear_combination 3 * b2 + u 2 (by simp) + (nrm (T3 P.E.L P.E.L) + P.E.pos) * l1 + nrm (T3 P.E.L P.E.L) * P.E.pos * u0

end Ice
end

section -- Ice.Traces
/-! The traces that Arthur certifies in stage 2 (owner: helper2).  See notes/stage2.md. -/

noncomputable section
namespace Ice
open Matrix

variable {σ χ ι κ : Type*} [Fintype σ] [DecidableEq σ] [Fintype χ] [DecidableEq χ] [Fintype ι] [Fintype κ]

def wdot (p : ι → ℝ) (q : κ → ℝ) (X Y : Matrix ι κ ℝ) : ℝ := ∑ i, ∑ j, p i * q j * (X i j * Y i j)

abbrev wsq (p : ι → ℝ) (q : κ → ℝ) (X : Matrix ι κ ℝ) : ℝ := wdot p q X X

def gramTrace (N : σ → Matrix χ χ ℝ) (w p q e : χ → ℝ) (β : σ → ℝ) : ℝ :=
  wsq w w ((Vmat N p)ᵀ * diagonal (fun i : χ × σ => β i.2) * Vmat N q - diagonal e)

/-- Arthur assumes no relation between these. -/
structure Traces (σ χ : Type*) where
  a : Ten σ σ σ
  N : σ → Matrix χ χ ℝ
  (z c zB zL zA S C g gA gC w0 w1 w2 w3 v0 v3 cD : χ → ℝ)
  cls : χ × σ → ℕ
  k : ℕ → ℕ → ℝ
  K : ℕ → ℕ → ℕ → ℝ

namespace Traces
variable (T : Traces σ χ)

def G := (Vmat T.N T.z)ᵀ * Vmat T.N T.c
def F := Hmat T.a T.N T.zB * Vmat T.N T.z
def FL := Hmat T.a T.N T.zB * Vmat T.N T.zL
def R := T.F - (2⁻¹ : ℝ) • (Vmat T.N T.c * (diagonal T.S * T.G + diagonal T.C))
def D := Hmat T.a T.N T.zA - Vmat T.N T.cD * diagonal T.S * (Vmat T.N T.cD)ᵀ
def X := Vmat T.N T.z * diagonal T.z + Vmat T.N T.zL * diagonal T.zL
def M := diagonal T.S * ((2 : ℝ) • ((Vmat T.N T.z)ᵀ * T.F - diagonal T.C * T.G) - T.G * diagonal T.C) + diagonal T.C * diagonal T.C
def row (j : ℕ) (i : χ × σ) := T.k j (T.cls i) * T.g i.1

def spill (j : ℕ) := wsq (T.row j) (T.w0 ^ 2) T.FL + wsq (T.row j) (T.w1 ^ 2 + T.w2 ^ 2 + T.w3 ^ 2) T.R

def main := 2 * wsq (T.row 1) (fun i => if T.cls i = 0 then T.gA i.1 ^ 2 else 0) (T.D * diagonal (T.row 0) * T.D) +
  4 * wdot (T.row 3) (T.w1 * T.w3) T.R (T.D * diagonal (T.row 2) * T.R) + wdot 1 (T.w1 * T.w3) ((Vmat T.N T.z)ᵀ * T.R) T.M +
  2 * wsq (T.row 4) (T.w2 * T.w3) T.R + T.spill 5

def peel := wdot 1 (T.v0 * T.w0) T.X T.FL + wdot 1 (T.v3 * T.w3) T.X T.F

def tail (j : ℕ) := ∑ x, ∑ y, if T.cls x < 3 then T.K j (T.cls x) (T.cls y) * (T.gC x.1 * T.D x y * T.gC y.1) ^ 2 else 0

end Traces
end Ice
end
end

section -- Ice.Cheb
/-! Reading traces off the Chebyshev coefficients of a polynomial function (owner: helper6). -/

namespace Ice
open Finset Polynomial Matrix

theorem sum_pull {ι κ M : Type*} [AddCommMonoid M] {s : Finset ι} {t : Finset κ} {f : ι → M} {g : ι → κ → M}
    (h : ∀ i, f i = ∑ j ∈ t, g i j) : ∑ i ∈ s, f i = ∑ j ∈ t, ∑ i ∈ s, g i j := (sum_congr rfl fun i _ => h i).trans sum_comm

/-- `sums x 2, y 0` proves an equation of iterated sums by moving sum number 2 of the left side outermost and
introducing its variable `x`, and then likewise for `y`. -/
syntax "sums " (rcasesPat num),+ : tactic
macro_rules
  | `(tactic| sums $[$xs $ks],*) => do
    let steps ← (xs.zip ks).mapM fun (x, k) => do
      `(tactic| (
        apply Eq.trans
        iterate $k (apply sum_pull; intro _)
        exact Eq.refl _
        apply Finset.sum_congr (Eq.refl _)
        rintro $x:rcasesPat _))
    `(tactic| ((try simp only [Finset.mul_sum, Finset.sum_mul, Finset.sum_div]); ($[$steps];*)))

theorem sum_symm_congr {ι : Type*} [Fintype ι] {f g : ι → ι → ℝ} (h : ∀ i j, f i j + f j i = g i j + g j i) : ∑ i, ∑ j, f i j = ∑ i, ∑ j, g i j := by
  have := Fintype.sum_congr _ _ fun i => Fintype.sum_congr _ _ (h i)
  --> this : ∑ a, ∑ a_1, (f a a_1 + f a_1 a) = ∑ a, ∑ a_1, (g a a_1 + g a_1 a)
  simp only [sum_add_distrib] at this
  --> this : ∑ x, ∑ x_1, f x x_1 + ∑ x, ∑ x_1, f x_1 x = ∑ x, ∑ x_1, g x x_1 + ∑ x, ∑ x_1, g x_1 x
  linarith [sum_comm (s := univ) (t := univ) (f := f), sum_comm (s := univ) (t := univ) (f := g)]

section Cheb
variable {R ι κ : Type*} [CommRing R] {f g : ℝ → ℝ} {a b : ℝ} {k e e' N : ℕ}

noncomputable def chebC (e : ℕ) (t : R) : R := (Chebyshev.C R e).eval t

@[simp] theorem chebC_zero (t : R) : chebC 0 t = 2 := by simp [chebC]

theorem chebC_mul (e f : ℕ) (t : R) : chebC e t * chebC f t = chebC (e + f) t + chebC (e - f : ℤ).natAbs t := by
  simp only [chebC, ← eval_mul, Chebyshev.C_mul_C, Chebyshev.C_natAbs, eval_add, Nat.cast_add]

theorem chebC_comp (e f : ℕ) (t : R) : chebC e (chebC f t) = chebC (e * f) t := by simp [chebC, Chebyshev.C_mul]

theorem natDegree_chebC : ∀ e : ℕ, (Chebyshev.C ℤ e).natDegree ≤ e
  | 0 | 1 => by simp
  | e + 2 => by
    --> ⊢ (Chebyshev.C ℤ ↑(e + 2)).natDegree ≤ e + 2
    have h := natDegree_chebC (e + 1)
    --> h : (Chebyshev.C ℤ ↑(e + 1)).natDegree ≤ e + 1
    push_cast at h ⊢
    --> h : (Chebyshev.C ℤ (↑e + 1)).natDegree ≤ e + 1  ⊢ (Chebyshev.C ℤ (↑e + 2)).natDegree ≤ e + 2
    grw [Chebyshev.C_add_two, natDegree_sub_le, natDegree_mul_le, natDegree_X, h, natDegree_chebC e]
    --> ⊢ max (1 + (e + 1)) e ≤ e + 2
    omega

theorem leadingCoeff_le_sup {G : ℤ[X]} (h0 : 0 < a) (h : ∀ θ, |aeval (2 * Real.cos θ) G| ≤ a) : G.leadingCoeff ≤ a := by
  have := Chebyshev.coeff_le_of_forall_abs_le_one (n := G.natDegree) (P := a⁻¹ • (G.map (algebraMap ℤ ℝ)).comp (C 2 * X))
    (degree_le_of_natDegree_le (by grw [natDegree_smul_le, natDegree_comp_le, natDegree_map_le]; simp)) fun x hx => by
      --> x : ℝ;  hx : x ∈ Set.Icc (-1) 1
      --> ⊢ |eval x (a⁻¹ • (Polynomial.map (algebraMap ℤ ℝ) G).comp (C 2 * X))| ≤ 1
      have := h x.arccos
      --> this : |(aeval (2 * Real.cos (Real.arccos x))) G| ≤ a
      rw [Real.cos_arccos hx.1 hx.2, ← eval_map_algebraMap] at this
      --> this : |eval (2 * x) (Polynomial.map (algebraMap ℤ ℝ) G)| ≤ a
      simpa [abs_of_pos h0, inv_mul_le_iff₀ h0] using this
  --> this : (a⁻¹ • (Polynomial.map (algebraMap ℤ ℝ) G).comp (C 2 * X)).coeff G.natDegree ≤ 2 ^ (G.natDegree - 1)
  grw [Nat.sub_le] at this
  --> this : (a⁻¹ • (Polynomial.map (algebraMap ℤ ℝ) G).comp (C 2 * X)).coeff G.natDegree ≤ 2 ^ G.natDegree
  · simpa [← mul_assoc, inv_mul_le_iff₀ h0] using this
  --> ⊢ 1 ≤ 2
  · simp

/-- `f` is a combination of the `chebC e`, in which `chebC k` has the coefficient `a`. -/
inductive HasCoef (k : ℕ) : (ℝ → ℝ) → ℝ → Prop
  | cheb (e : ℕ) : HasCoef k (chebC e) (if e = k then 1 else 0)
  | add {f g a b : _} : HasCoef k f a → HasCoef k g b → HasCoef k (fun t => f t + g t) (a + b)
  | smul {f a : _} (c) : HasCoef k f a → HasCoef k (fun t => c * f t) (c * a)

namespace HasCoef

theorem congr (h : HasCoef k f a) (hf : ∀ t, f t = g t) (ha : a = b) : HasCoef k g b := funext hf ▸ ha ▸ h

theorem const (c : ℝ) : HasCoef k (fun _ => c) (if 0 = k then c / 2 else 0) := ((cheb 0).smul (c / 2)).congr (by simp) (by simp)

theorem sum {f : ι → ℝ → ℝ} {a : ι → ℝ} (s : Finset ι) (h : ∀ i, HasCoef k (f i) (a i)) :
    HasCoef k (fun t => ∑ i ∈ s, f i t) (∑ i ∈ s, a i) := by
  induction s using Finset.cons_induction with
  --> ⊢ HasCoef k (fun t => ∑ i ∈ ∅, f i t) (∑ i ∈ ∅, a i)
  | empty => simpa using const 0
  --> i : ι;  h✝ : i ∉ s;  ih : HasCoef k (fun t => ∑ i ∈ s, f i t) (∑ i ∈ s, a i)
  --> ⊢ HasCoef k (fun t => ∑ i ∈ cons i s h✝, f i t) (∑ i ∈ cons i s h✝, a i)
  | cons i s _ ih => simpa only [sum_cons] using (h i).add ih

theorem unique (h : HasCoef k f a) (h' : HasCoef k g b) (e : ∀ t, f t = g t) : a = b := by
  let A : Module.End ℝ (ℤ → ℝ) := .funLeft ℝ ℝ (· + 1) + .funLeft ℝ ℝ (· - 1)
  have hA (φ) (e : ℤ) (j) : aeval A (Chebyshev.C ℝ e) φ j = φ (j + e) + φ (j - e) := by
    have this (φ j) : A φ j = φ (j + 1) + φ (j - 1) := rfl
    induction e using Chebyshev.induct' generalizing j with
    --> e : ∀ (t : ℝ), f t = g t  ⊢ ((aeval A) (Chebyshev.C ℝ 0)) φ j = φ (j + 0) + φ (j - 0)
    | zero => simp [map_ofNat, two_mul]
    --> e : ∀ (t : ℝ), f t = g t  ⊢ ((aeval A) (Chebyshev.C ℝ 1)) φ j = φ (j + 1) + φ (j - 1)
    | one => simp [this]
    --> e : ∀ (t : ℝ), f t = g t;  n : ℕ
    --> h1 : ∀ (j : ℤ), ((aeval A) (Chebyshev.C ℝ (↑n + 1))) φ j = φ (j + (↑n + 1)) + φ (j - (↑n + 1))
    --> h2 : ∀ (j : ℤ), ((aeval A) (Chebyshev.C ℝ ↑n)) φ j = φ (j + ↑n) + φ (j - ↑n)
    --> ⊢ ((aeval A) (Chebyshev.C ℝ (↑n + 2))) φ j = φ (j + (↑n + 2)) + φ (j - (↑n + 2))
    | add_two n h1 h2 => simp [this, h1, h2]; /-> ⊢ φ (j + 1 + (↑n + 1)) + φ (j - ↑n) + (φ (j + ↑n) + φ (j - 1 - (↑n + 1))) - (φ (j + ↑n) + φ (j - ↑n)) = φ (j + (↑n + 2)) + φ (j - (↑n + 2)) -/ ring_nf
    --> e : ∀ (t : ℝ), f t = g t;  n : ℤ
    --> h : ∀ (j : ℤ), ((aeval A) (Chebyshev.C ℝ n)) φ j = φ (j + n) + φ (j - n)
    --> ⊢ ((aeval A) (Chebyshev.C ℝ (-n))) φ j = φ (j + -n) + φ (j - -n)
    | neg n h => simp [h]; /-> ⊢ φ (j + n) + φ (j - n) = φ (j + -n) + φ (j + n) -/ ring_nf
  have H {f a} (h : HasCoef k f a) : ∃ G : ℝ[X], (∀ t, G.eval t = f t) ∧ aeval A G (fun j => if j.natAbs = k then 1 else 0) 0 = 2 * a := by
    induction h with
    --> h : HasCoef k f✝ a✝;  e : ℕ
    --> ⊢ ∃ G, (∀ (t : ℝ), eval t G = chebC e t) ∧ … = 2 * if e = k then 1 else 0
    | cheb e => exact ⟨_, fun _ => rfl, by rw [hA]; /-> ⊢ ((if (0 + ↑e).natAbs = k then 1 else 0) + if (0 - ↑e).natAbs = k then 1 else 0) = 2 * if e = k then 1 else 0 -/ grind⟩
    --> h✝ : HasCoef k f✝¹ a✝³;  e : ∀ (t : ℝ), f✝¹ t = g t;  a✝¹ : HasCoef k f✝ a✝²;  a✝ : HasCoef k g✝ b✝
    --> h : ∃ G, (∀ (t : ℝ), eval t G = f✝ t) ∧ ((aeval A) G) (fun j => if j.natAbs = k then 1 else 0) 0 = 2 * a✝²
    --> h' : ∃ G, (∀ (t : ℝ), eval t G = g✝ t) ∧ ((aeval A) G) (fun j => if j.natAbs = k then 1 else 0) 0 = 2 * b✝
    --> ⊢ ∃ G, (∀ (t : ℝ), eval t G = (fun t => f✝ t + g✝ t) t) ∧ … = 2 * (a✝² + b✝)
    | add _ _ h h' => exact h.elim fun G h => h'.elim fun G' h' => ⟨G + G', by simp [h, h', mul_add]⟩
    --> h✝ : HasCoef k f✝¹ a✝²;  e : ∀ (t : ℝ), f✝¹ t = g t;  c : ℝ;  a✝ : HasCoef k f✝ a✝¹
    --> h : ∃ G, (∀ (t : ℝ), eval t G = f✝ t) ∧ ((aeval A) G) (fun j => if j.natAbs = k then 1 else 0) 0 = 2 * a✝¹
    --> ⊢ ∃ G, (∀ (t : ℝ), eval t G = (fun t => c * f✝ t) t) ∧ … = 2 * (c * a✝¹)
    | smul c _ h => exact h.elim fun G h => ⟨c • G, by simp [h, mul_left_comm]⟩
  obtain ⟨⟨G, h⟩, G', h'⟩ := And.intro (H h) (H h')
  --> G : ℝ[X]
  --> h : (∀ (t : ℝ), eval t G = f t) ∧ ((aeval A) G) (fun j => if j.natAbs = k then 1 else 0) 0 = 2 * a
  --> G' : ℝ[X]
  --> h' : (∀ (t : ℝ), eval t G' = g t) ∧ ((aeval A) G') (fun j => if j.natAbs = k then 1 else 0) 0 = 2 * b
  obtain rfl : G = G' := Polynomial.funext (by simp [h, h', e])
  linarith [h.2, h'.2]

theorem pair (e e' : ℕ) : HasCoef k (fun t => chebC e t * chebC e' t)
    ((if e + e' = k then 1 else 0) + if (e - e' : ℤ).natAbs = k then 1 else 0) :=
  ((cheb _).add (cheb _)).congr (fun _ => (chebC_mul ..).symm) rfl

theorem orth (he : 0 < e) (e' : ℕ) : HasCoef 0 (fun t => chebC e t * chebC e' t) (if e = e' then 1 else 0) :=
  (pair e e').congr (by simp) (by grind)

theorem triple (h : 0 < N ∧ 0 < e ∧ e < N ∧ e' < N) :
    HasCoef 0 (fun t => chebC N t * (chebC e t * chebC e' t)) (if N = e + e' then 1 else 0) :=
  ((orth h.1 (e + e')).add (orth h.1 (e - e' : ℤ).natAbs)).congr (fun _ => by rw [chebC_mul e, mul_add]) (by grind)

/-- `chebC N t` acts as a second variable. -/
theorem nest (h : HasCoef k g a) (he : 0 < e) (hN : e + e' < N) :
    HasCoef (k * N) (fun t => chebC e t * chebC e' t * g (chebC N t)) (if e = e' then 2 * a else 0) := by
  induction h with
  | cheb j =>
    --> j : ℕ
    --> ⊢ HasCoef (k * N) (fun t => chebC e t * chebC e' t * chebC j (chebC N t)) (if e = e' then 2 * if j = k then 1 else 0 else 0)
    refine ((pair (e + e') (j * N)).add (pair (e - e' : ℤ).natAbs (j * N))).congr
      (fun t => by rw [chebC_mul e, chebC_comp, add_mul]) ?_
    --> ⊢ ((if e + e' + j * N = k * N then 1 else 0) + if (↑(e + e') - ↑(j * N)).natAbs = k * N then 1 else 0) + ((if (↑e - ↑e').natAbs + j * N = k * N then 1 else 0) + if (↑(↑e - ↑e').natAbs - ↑(j * N)).natAbs = k * N then 1 else 0) = if e = e' then 2 * if j = k then 1 else 0 else 0
    have H {i j : ℕ} (h : i < j) : i * N + N ≤ j * N := by nlinarith
    have : j * N = 0 ∨ N ≤ j * N := by cases j <;> simp [add_mul]
    obtain h | rfl | h := lt_trichotomy j k <;> try have := H h
    --> h : j < k;  this : j * N + N ≤ k * N
    all_goals by_cases e = e' <;> simp (disch := omega) only [if_pos, if_neg] <;> norm_num
  --> a✝¹ : HasCoef k f✝ a✝²;  a✝ : HasCoef k g✝ b✝
  --> h : HasCoef (k * N) (fun t => chebC e t * chebC e' t * f✝ (chebC N t)) (if e = e' then 2 * a✝² else 0)
  --> h' : HasCoef (k * N) (fun t => chebC e t * chebC e' t * g✝ (chebC N t)) (if e = e' then 2 * b✝ else 0)
  --> ⊢ HasCoef (k * N) (fun t => chebC e t * chebC e' t * (fun t => f✝ t + g✝ t) (chebC N t)) (if e = e' then 2 * (a✝² + b✝) else 0)
  | add _ _ h h' => exact (h.add h').congr (fun _ => by ring) (by split <;> ring)
  --> c : ℝ;  a✝ : HasCoef k f✝ a✝¹
  --> h : HasCoef (k * N) (fun t => chebC e t * chebC e' t * f✝ (chebC N t)) (if e = e' then 2 * a✝¹ else 0)
  --> ⊢ HasCoef (k * N) (fun t => chebC e t * chebC e' t * (fun t => c * f✝ t) (chebC N t)) (if e = e' then 2 * (c * a✝¹) else 0)
  | smul c _ h => exact (h.smul c).congr (fun _ => by ring) (by split <;> ring)

theorem smul_of_ne (h : b ≠ 0 → HasCoef k f a) : HasCoef k (fun t => b * f t) (b * a) := by
  obtain rfl | ne := eq_or_ne b 0
  --> h : 0 ≠ 0 → HasCoef k f a  ⊢ HasCoef k (fun t => 0 * f t) (0 * a)
  exacts [by simpa using const 0, (h ne).smul b]

theorem grid (s : Finset ι) (c : ι → ℝ) (m n : ι → ℕ) (lt : ∀ i ∈ s, 2 * (m i + 1) < N)
    (inj : ∀ i ∈ s, ∀ j ∈ s, m i = m j ∧ n i = n j → i = j) :
    HasCoef 0 (fun t => (∑ i ∈ s, c i * (chebC (m i + 1) t * chebC ((n i + 1) * N) t)) ^ 2) (∑ i ∈ s, c i ^ 2 * 2) := by
  classical
  simp only [← sum_coe_sort s, sq]
  --> ⊢ HasCoef 0 (fun t => (∑ i, c ↑i * (chebC (m ↑i + 1) t * chebC ((n ↑i + 1) * N) t)) * ∑ i, c ↑i * (chebC (m ↑i + 1) t * chebC ((n ↑i + 1) * N) t)) (∑ i, c ↑i * c ↑i * 2)
  nth_rw 1 [← zero_mul N]
  --> ⊢ HasCoef (0 * N) … (∑ i, c ↑i * c ↑i * 2)
  refine (sum univ fun i : s => sum univ fun j : s => ((orth (n i).succ_pos (n j + 1)).nest (m i).succ_pos
    (by grind [lt i i.2, lt j j.2] : _ + (m j + 1) < N)).smul (c i * c j)).congr (fun t => ?_) (sum_congr rfl fun i _ => ?_)
  --> t : ℝ
  --> ⊢ ∑ i, ∑ i_1, c ↑i * c ↑i_1 * (chebC (m ↑i).succ t * chebC (m ↑i_1 + 1) t * (chebC (n ↑i).succ (chebC N t) * chebC (n ↑i_1 + 1) (chebC N t))) = …
  · sums i 0, j 0
    --> i : ↥s;  a✝¹ : i ∈ univ;  j : ↥s;  a✝ : j ∈ univ
    --> ⊢ c ↑i * c ↑j * (chebC (m ↑i).succ t * chebC (m ↑j + 1) t * (chebC (n ↑i).succ (chebC N t) * chebC (n ↑j + 1) (chebC N t))) = c ↑j * (chebC (m ↑j + 1) t * chebC ((n ↑j + 1) * N) t) * (c ↑i * …)
    simp only [chebC_comp, Nat.succ_eq_add_one]; /-> ⊢ c ↑i * c ↑j * (chebC (m ↑i + 1) t * chebC (m ↑j + 1) t * (chebC ((n ↑i + 1) * N) t * chebC ((n ↑j + 1) * N) t)) = … -/ ring
  --> i : ↥s;  x✝ : i ∈ univ
  --> ⊢ (∑ i_1, c ↑i * c ↑i_1 * if (m ↑i).succ = m ↑i_1 + 1 then 2 * if (n ↑i).succ = n ↑i_1 + 1 then 1 else 0 else 0) = c ↑i * c ↑i * 2
  · rw [Fintype.sum_eq_single i (by grind)]; /-> ⊢ (c ↑i * c ↑i * if (m ↑i).succ = m ↑i + 1 then 2 * if (n ↑i).succ = n ↑i + 1 then 1 else 0 else 0) = c ↑i * c ↑i * 2 -/ simp

end HasCoef

variable [Fintype ι] [DecidableEq ι] [Fintype κ]

/-- Over the four passes, coefficient `k` of `x ⊗ y` is the diagonal matrix `w`. -/
def Cuts (k : ℕ) (x y : ℕ → ℝ → ι → ℝ) (w : ι → ℝ) : Prop :=
  ∀ i j, HasCoef k (fun t => ∑ q ∈ range 4, x q t i * y q t j) (if i = j then w i else 0)

theorem Cuts.dot {x y : ℕ → ℝ → ι → ℝ} {w} (h : Cuts k x y w) (M M' : Matrix κ ι ℝ) :
    HasCoef k (fun t => ∑ q ∈ range 4, M *ᵥ x q t ⬝ᵥ M' *ᵥ y q t) (∑ r, ∑ i, M r i * M' r i * w i) := by
  refine (HasCoef.sum univ fun r => .sum univ fun i => .sum univ fun j => (h i j).smul (M r i * M' r j)).congr (fun t => ?_) (by simp)
  --> t : ℝ  ⊢ ∑ i, ∑ i_1, ∑ i_2, M i i_1 * M' i i_2 * ∑ q ∈ range 4, x q t i_1 * y q t i_2 = …
  simp only [dotProduct, mulVec, sum_mul_sum]
  --> ⊢ … = ∑ q ∈ range 4, ∑ x_1, ∑ i, ∑ j, M x_1 i * x q t i * (M' x_1 j * y q t j)
  sums _ 3, _ 0, _ 0, _ 0
  --> a✝³ : x✝³ ∈ range 4;  x✝² : κ;  a✝² : x✝² ∈ univ;  x✝¹ : ι;  a✝¹ : x✝¹ ∈ univ;  x✝ : ι
  --> a✝ : x✝ ∈ univ
  --> ⊢ M x✝² x✝¹ * M' x✝² x✝ * (x x✝³ t x✝¹ * y x✝³ t x✝) = M x✝² x✝¹ * x x✝³ t x✝¹ * (M' x✝² x✝ * y x✝³ t x✝)
  ring

end Cheb
end Ice
end

section -- Ice.Quart
/-! The matrix identities and inequalities of notes/stage2.md (owner: helper2). -/

noncomputable section
namespace Ice
open Matrix Finset

variable {ι κ μ : Type*} [Fintype ι] [Fintype κ] [Fintype μ] [DecidableEq ι] [DecidableEq κ] [DecidableEq μ]

section
variable {p p' : ι → ℝ} {q q' : κ → ℝ} {s t : ℝ} (X Y : Matrix ι κ ℝ)

theorem wdot_eq_trace : wdot p q X Y = trace (Xᵀ * (diagonal p * Y * diagonal q)) := by
  simp only [wdot, trace, Matrix.diag, mul_apply (M := Xᵀ), mul_diagonal, diagonal_mul, transpose_apply]
  --> ⊢ ∑ i, ∑ j, p i * q j * (X i j * Y i j) = ∑ i, ∑ j, X j i * (p j * Y j i * q i)
  sums j 1, i 0
  --> j : κ;  a✝¹ : j ∈ univ;  i : ι;  a✝ : i ∈ univ
  --> ⊢ p i * q j * (X i j * Y i j) = X i j * (p i * Y i j * q j)
  ring

theorem wsq_one : wsq 1 1 X = frob2 X := by simp [wdot, frob2, sq]

theorem fro_mul_diagonal : fro (X * diagonal q) = √(wsq 1 (q · ^ 2) X) := by
  simp only [fro_eq_sqrt, frob2, wsq, wdot, mul_diagonal, Pi.one_apply, mul_one, ← sq, mul_pow, mul_comm]

theorem wdot_comm : wdot p q X Y = wdot p q Y X := by simp only [wdot, mul_comm (X _ _)]

theorem wsq_mono (h : ∀ i j, s * (p i * q j) ≤ t * (p' i * q' j)) : s * wsq p q X ≤ t * wsq p' q' X := by
  simp only [wsq, wdot, mul_sum, ← mul_assoc _ _ (X _ _ * _)]
  --> ⊢ ∑ x, ∑ x_1, s * (p x * q x_1) * (X x x_1 * X x x_1) ≤ ∑ x, ∑ x_1, t * (p' x * q' x_1) * (X x x_1 * X x x_1)
  exact sum_le_sum fun i _ => sum_le_sum fun j _ => mul_le_mul_of_nonneg_right (h i j) (mul_self_nonneg _)

theorem wsq_near {e : ℝ} (hs : s = 1 ∨ s = -1) (he : e ≤ 1) (hp : 0 ≤ p) (hq : 0 ≤ q) (hp' : ∀ i, |p' i - 1| ≤ e) (hq' : ∀ j, |q' j - 1| ≤ e) :
    s * (1 - s * e) ^ 2 * wsq p q X ≤ s * wsq (p * p') (q * q') X := wsq_mono _ fun i j => by
  --> ⊢ s * (1 - s * e) ^ 2 * (p i * q j) ≤ s * ((p * p') i * (q * q') j)
  obtain ⟨_, _⟩ := abs_le.1 (hp' i)
  --> left✝ : -e ≤ p' i - 1;  right✝ : p' i - 1 ≤ e
  obtain ⟨_, _⟩ := abs_le.1 (hq' j)
  --> left✝ : -e ≤ q' j - 1;  right✝ : q' j - 1 ≤ e
  have : s * (1 - s * e) ^ 2 ≤ s * (p' i * q' j) := by
    obtain rfl | rfl := hs <;> simp only [sq, neg_mul, one_mul, neg_le_neg_iff] <;> apply mul_le_mul <;> linarith
  dsimp
  --> ⊢ s * (1 - s * e) ^ 2 * (p i * q j) ≤ s * (p i * p' i * (q j * q' j))
  linear_combination mul_le_mul_of_nonneg_left this (mul_nonneg (hp i) (hq j))

theorem wsq_nonneg (hp : ∀ i, 0 ≤ p i) (hq : ∀ j, 0 ≤ q j) : 0 ≤ wsq p q X :=
  sum_nonneg fun i _ => sum_nonneg fun j _ => mul_nonneg (mul_nonneg (hp i) (hq j)) (mul_self_nonneg _)

theorem wsq_comb (hp : 0 ≤ p) (hq : 0 ≤ q) (s t : ℝ) : 0 ≤ s ^ 2 * wsq p q X + 2 * s * t * wdot p q X Y + t ^ 2 * wsq p q Y := by
  refine (wsq_nonneg (s • X + t • Y) hp hq).trans_eq ?_
  --> ⊢ wsq p q (s • X + t • Y) = s ^ 2 * wsq p q X + 2 * s * t * wdot p q X Y + t ^ 2 * wsq p q Y
  simp only [wsq, wdot, mul_sum, ← sum_add_distrib, Matrix.add_apply, Matrix.smul_apply, smul_eq_mul]
  --> ⊢ ∑ i, ∑ j, p i * q j * ((s * X i j + t * Y i j) * (s * X i j + t * Y i j)) = ∑ x, ∑ x_1, (s ^ 2 * (p x * q x_1 * (X x x_1 * X x x_1)) + 2 * s * t * (p x * q x_1 * (X x x_1 * Y x x_1)) + t ^ 2 * (p x * q x_1 * (Y x x_1 * Y x x_1)))
  sums i 0, j 0
  --> i : ι;  a✝¹ : i ∈ univ;  j : κ;  a✝ : j ∈ univ
  --> ⊢ … = s ^ 2 * (p i * q j * (X i j * X i j)) + 2 * s * t * (p i * q j * (X i j * Y i j)) + t ^ 2 * (p i * q j * (Y i j * Y i j))
  ring

theorem wdot_le_fro : |wdot 1 1 X Y| ≤ fro X * fro Y := by
  simpa [wdot, dotProduct, Fintype.sum_prod_type, flat] using! abs_dot_le_vnorm (flat X) (flat Y)

theorem wdot_turn (r s : μ → ℝ) (X : Matrix ι μ ℝ) (Y : Matrix μ κ ℝ) :
    wdot p q (X * diagonal r * Y) (X * diagonal s * Y) = wdot r s (Xᵀ * diagonal p * X) (Y * diagonal q * Yᵀ) := by
  simp only [wdot, mul_apply (M := _ * _), mul_diagonal, transpose_apply]
  --> ⊢ ∑ x, ∑ x_1, p x * q x_1 * ((∑ x_2, X x x_2 * r x_2 * Y x_2 x_1) * ∑ x_2, X x x_2 * s x_2 * Y x_2 x_1) = ∑ x, ∑ x_1, r x * s x_1 * ((∑ x_2, X x_2 x * p x_2 * X x_2 x_1) * ∑ j, Y x j * q j * Y x_1 j)
  sums k 3, l 2, j 1, i 0
  --> k : μ;  a✝³ : k ∈ univ;  l : μ;  a✝² : l ∈ univ;  j : κ;  a✝¹ : j ∈ univ;  i : ι;  a✝ : i ∈ univ
  --> ⊢ p i * q j * (X i k * r k * Y k j * (X i l * s l * Y l j)) = r k * s l * (X i k * p i * X i l * (Y k j * q j * Y l j))
  ring

theorem wsq_mul_le (hp : 0 ≤ p) (hq : 0 ≤ q) (r : μ → ℝ) (X : Matrix ι μ ℝ) (Y : Matrix κ μ ℝ) :
    wsq p q (X * diagonal r * Yᵀ) ≤ wsq p |r| X * wsq q |r| Y := by
  simp only [wsq, wdot, mul_apply (M := _ * _), mul_diagonal, transpose_apply, ← sq, Pi.abs_apply]
  --> ⊢ ∑ x, ∑ x_1, p x * q x_1 * (∑ j, X x j * r j * Y x_1 j) ^ 2 ≤ (∑ x, ∑ j, p x * |r j| * X x j ^ 2) * ∑ x, ∑ j, q x * |r j| * Y x j ^ 2
  rw [sum_mul_sum]
  --> ⊢ … ≤ ∑ i, ∑ j, (∑ j, p i * |r j| * X i j ^ 2) * ∑ j_1, q j * |r j_1| * Y j j_1 ^ 2
  refine sum_le_sum fun i _ => sum_le_sum fun j _ => ?_
  --> i : ι;  x✝¹ : i ∈ univ;  j : κ;  x✝ : j ∈ univ
  --> ⊢ p i * q j * (∑ j_1, X i j_1 * r j_1 * Y j j_1) ^ 2 ≤ …
  simp only [mul_assoc (p i) |_|, mul_assoc (q j), ← mul_sum]
  --> ⊢ … ≤ (p i * ∑ i_1, |r i_1| * X i i_1 ^ 2) * (q j * ∑ i, |r i| * Y j i ^ 2)
  rw [mul_mul_mul_comm]
  --> ⊢ … ≤ p i * q j * ((∑ i_1, |r i_1| * X i i_1 ^ 2) * ∑ i, |r i| * Y j i ^ 2)
  exact mul_le_mul_of_nonneg_left (sum_sq_le_sum_mul_sum_of_sq_le_mul _ (fun _ _ => by positivity) (fun _ _ => by positivity)
    fun k _ => by linear_combination -(X i k * Y j k) ^ 2 * sq_abs (r k)) (mul_nonneg (hp i) (hq j))

theorem fro_mul_blocks {f : κ → ℕ} {g : μ → ℕ} {Y : Matrix κ μ ℝ} (h : ∀ j v, g v ≠ f j → Y j v = 0)
    (ht : ∀ j, wsq 1 (if g · = f j then 1 else 0) Y ≤ t) : fro (X * Y) ≤ √(frob2 X) * √t := by
  rw [fro_eq_sqrt, ← Real.sqrt_mul (frob2_nonneg X)]
  --> ⊢ √(frob2 (X * Y)) ≤ √(frob2 X * t)
  simp only [frob2, sum_mul]
  --> ⊢ √(∑ i, ∑ j, (X * Y) i j ^ 2) ≤ √(∑ x, ∑ i, X x i ^ 2 * t)
  gcongr 2 with i
  --> i : ι;  a✝ : i ∈ univ  ⊢ ∑ j, (X * Y) i j ^ 2 ≤ ∑ i_1, X i i_1 ^ 2 * t
  refine (sum_le_sum fun v _ => sum_sq_le_sum_mul_sum_of_sq_le_mul _ (f := fun j => (if g v = f j then 1 else 0) * X i j ^ 2) (fun _ _ => by positivity)
    (fun j _ => sq_nonneg (Y j v)) fun j _ => by split <;> simp [mul_pow, *]).trans <| le_of_eq_of_le ?_ (sum_le_sum fun j _ => mul_le_mul_of_nonneg_left (ht j) (sq_nonneg _))
  --> ⊢ ∑ i_1, (∑ i_2, (if g i_1 = f i_2 then 1 else 0) * X i i_2 ^ 2) * ∑ i, Y i i_1 ^ 2 = ∑ i_1, X i i_1 ^ 2 * wsq 1 (fun x => if g x = f i_1 then 1 else 0) Y
  simp only [sum_mul_sum, wsq, wdot, mul_sum _ _ (_ ^ 2), sum_comm (γ := μ), Pi.one_apply]
  --> ⊢ ∑ x, ∑ y, ∑ x_1, (if g x_1 = f x then 1 else 0) * X i x ^ 2 * Y y x_1 ^ 2 = ∑ x, ∑ x_1, ∑ i_1, X i x ^ 2 * ((1 * if g i_1 = f x then 1 else 0) * (Y x_1 i_1 * Y x_1 i_1))
  congr! 3; /-> x✝² : κ;  a✝² : x✝² ∈ univ;  x✝¹ : κ;  a✝¹ : x✝¹ ∈ univ;  x✝ : μ;  a✝ : x✝ ∈ univ  ⊢ (if g x✝ = f x✝² then 1 else 0) * X i x✝² ^ 2 * Y x✝¹ x✝ ^ 2 = X i x✝² ^ 2 * ((1 * if g x✝ = f x✝² then 1 else 0) * (Y x✝¹ x✝ * Y x✝¹ x✝)) -/ ring

theorem fro_diag_le (r : κ → ℝ) : fro (X * diagonal r * Xᵀ) ≤ wsq 1 |r| X :=
  fro_le_of_sq (wsq_nonneg _ (by simp) (by simp)) (by rw [← wsq_one, sq]; /-> ⊢ wsq 1 1 (X * diagonal r * Xᵀ) ≤ wsq 1 |r| X * wsq 1 |r| X -/ exact wsq_mul_le zero_le_one zero_le_one ..)

end

/-- A multilinear form with the symmetry of a square. -/
structure Quartic (f : (ι → ℝ) → (ι → ℝ) → (ι → ℝ) → (ι → ℝ) → ℝ) : Prop where
  turn (p q r s) : f p q r s = f q p s r
  flip (p q r s) : f p q r s = f p s r q
  add (p p' q r s) : f (p + p') q r s = f p q r s + f p' q r s

theorem Quartic.adds {f} (h : Quartic f) (p p' q r s : ι → ℝ) : f q (p + p') r s = f q p r s + f q p' r s ∧
    f q r (p + p') s = f q r p s + f q r p' s ∧ f q r s (p + p') = f q r s p + f q r s p' := by
  refine ⟨?_, ?_, ?_⟩
  --> ⊢ f q (p + p') r s = f q p r s + f q p' r s
  · rw [h.turn q, h.turn q, h.turn q, h.add]
  --> ⊢ f q r (p + p') s = f q r p s + f q r p' s
  · have e (p) : f q r p s = f p r q s := by rw [h.turn, h.flip, h.turn]
    rw [e p, e p', e, h.add]
  --> ⊢ f q r s (p + p') = f q r s p + f q r s p'
  · have e (p) : f q r s p = f p q r s := by rw [h.flip, h.turn]
    rw [e p, e p', e, h.add]

def quart (D : Matrix ι ι ℝ) (p q r s : ι → ℝ) := wdot p r (D * diagonal q * D) (D * diagonal s * D)

section
variable {D H E : Matrix ι ι ℝ} {p l : ι → ℝ} {w : ℝ}

theorem quartic_quart (h : D.IsSymm) : Quartic (quart D) where
  turn _ _ _ _ := by rw [quart, wdot_turn, h.eq, quart]
  flip _ _ _ _ := wdot_comm ..
  add _ _ _ _ _ := by simp only [quart, wdot, Pi.add_apply, add_mul, sum_add_distrib]

theorem quart_mix (p q r : ι → ℝ) (w : ℝ) :
    quart D p (q + w • r) p (q + w • r) = quart D p q p q + 2 * w * quart D p q p r + w ^ 2 * quart D p r p r := by
  have : diagonal (q + w • r) = diagonal q + w • diagonal r := by rw [← diagonal_smul, diagonal_add]; /-> ⊢ diagonal (q + w • r) = diagonal fun i => q i + (w • r) i -/ rfl
  simp only [quart, this, Matrix.mul_add, Matrix.add_mul, Matrix.mul_smul, Matrix.smul_mul, wdot, mul_sum, ← sum_add_distrib,
    Matrix.add_apply, Matrix.smul_apply, smul_eq_mul]
  --> ⊢ ∑ x, ∑ x_1, p x * p x_1 * (((D * diagonal q * D) x x_1 + w * (D * diagonal r * D) x x_1) * ((D * diagonal q * D) x x_1 + w * (D * diagonal r * D) x x_1)) = ∑ x, ∑ x_1, (p x * p x_1 * ((D * diagonal q * D) x x_1 * (D * diagonal q * D) x x_1) + 2 * w * (p x * p x_1 * ((D * diagonal q * D) x x_1 * (D * diagonal r * D) x x_1)) + w ^ 2 * (p x * p x_1 * ((D * diagonal r * D) x x_1 * (D * diagonal r * D) x x_1)))
  sums i 0, j 0
  --> i : ι;  a✝¹ : i ∈ univ;  j : ι;  a✝ : j ∈ univ
  --> ⊢ p i * p j * (((D * diagonal q * D) i j + w * (D * diagonal r * D) i j) * ((D * diagonal q * D) i j + w * (D * diagonal r * D) i j)) = p i * p j * ((D * diagonal q * D) i j * (D * diagonal q * D) i j) + 2 * w * (p i * p j * ((D * diagonal q * D) i j * (D * diagonal r * D) i j)) + w ^ 2 * (p i * p j * ((D * diagonal r * D) i j * (D * diagonal r * D) i j))
  ring

theorem quart_near (h : D.IsSymm) {q θ φ : ι → ℝ} {s e : ℝ} (hs : s = 1 ∨ s = -1) (he : e ≤ 1) (hp : 0 ≤ p) (hq : 0 ≤ q)
    (hθ : ∀ i, |θ i - 1| ≤ e) (hφ : ∀ i, |φ i - 1| ≤ e) : s * (1 - s * e) ^ 4 * quart D p q p q ≤ s * quart D (p * θ) (q * θ) (p * φ) (q * θ) := by
  have h1 : _ * quart D q p q p ≤ s * quart .. := wsq_near _ hs he hq hq hθ hθ
  --> h1 : s * (1 - s * e) ^ 2 * quart D q p q p ≤ s * quart D (q * θ) p (q * θ) p
  have h2 : _ * quart D p (q * θ) p (q * θ) ≤ s * quart .. := wsq_near _ hs he hp hp hθ hφ
  --> h2 : s * (1 - s * e) ^ 2 * quart D p (q * θ) p (q * θ) ≤ s * quart D (p * θ) (q * θ) (p * φ) (q * θ)
  simp only [(quartic_quart h).turn _ p] at h1
  --> h1 : s * (1 - s * e) ^ 2 * quart D p q p q ≤ s * quart D p (q * θ) p (q * θ)
  linear_combination h2 + (1 - s * e) ^ 2 * h1

theorem quart_peel (h : D.IsSymm) (hp : 0 ≤ p) (hl : 0 ≤ l) (e : p + l = 1) : let Q := quart D p (p + w • l) p (p + w • l)
    (w ^ 2 ≤ 2 → Q ≤ frob2 (D * D)) ∧ (2 < w → frob2 (D * D) ≤ Q + (1 + (2 + 1 / (w - 2)) ^ 2 / (w ^ 2 - 2)) * wsq l l D ^ 2) := by
  have f := quartic_quart h
  --> f : Quartic (quart D)
  have t : frob2 (D * D) = quart D (p + l) (p + l) (p + l) (p + l) := by simp [e, quart, ← wsq_one]
  have c {r} (hr : 0 ≤ r) : ∀ s t : ℝ, 0 ≤ s ^ 2 * quart D r p l p + 2 * s * t * quart D r p l l + t ^ 2 * quart D r l l l := wsq_comb _ _ hr hl
  have z : quart D l l l l ≤ wsq l l D ^ 2 := by simpa only [h.eq, abs_of_nonneg hl, sq] using! wsq_mul_le hl hl l D D
  have c1 := c hp
  --> c1 : ∀ (s t : ℝ), 0 ≤ s ^ 2 * quart D p p l p + 2 * s * t * quart D p p l l + t ^ 2 * quart D p l l l
  have c2 := c hl
  --> c2 : ∀ (s t : ℝ), 0 ≤ s ^ 2 * quart D l p l p + 2 * s * t * quart D l p l l + t ^ 2 * quart D l l l l
  simp only [quart_mix]
  --> ⊢ (w ^ 2 ≤ 2 → quart D p p p p + 2 * w * quart D p p p l + w ^ 2 * quart D p l p l ≤ frob2 (D * D)) ∧ (2 < w → frob2 (D * D) ≤ quart D p p p p + 2 * w * quart D p p p l + w ^ 2 * quart D p l p l + …)
  simp only [f.add, f.adds, f.flip _ l _ p, f.turn p p p l, f.turn l p p _, f.turn l p l _, f.turn l l p l] at t c2 ⊢
  --> t : frob2 (D * D) = quart D p p p p + quart D p p l p + (quart D p p l p + quart D p p l l) + (quart D p p l p + quart D p l p l + (quart D p p l l + quart D p l l l)) + (quart D p p l p + quart D p p l l + (quart D p l p l + quart D p l l l) + (quart D p p l l + quart D p l l l + (quart D p l l l + quart D l l l l)))
  --> c2 : ∀ (s t : ℝ), 0 ≤ s ^ 2 * quart D p l p l + 2 * s * t * quart D p l l l + t ^ 2 * quart D l l l l
  --> ⊢ (w ^ 2 ≤ 2 → quart D p p p p + 2 * w * quart D p p l p + w ^ 2 * quart D p l p l ≤ frob2 (D * D)) ∧ (2 < w → frob2 (D * D) ≤ quart D p p p p + 2 * w * quart D p p l p + w ^ 2 * quart D p l p l + …)
  refine ⟨fun hw => ?_, fun hw => ?_⟩
  --> hw : w ^ 2 ≤ 2  ⊢ quart D p p p p + 2 * w * quart D p p l p + w ^ 2 * quart D p l p l ≤ frob2 (D * D)
  · have : 0 ≤ 3 - 2 * w := by nlinarith only [hw]
    have := sub_nonneg.2 hw
    --> this : 0 ≤ 2 - w ^ 2
    linear_combination (3 - 2 * w) * c1 1 0 + c1 1 2 + (2 - w ^ 2) * c2 1 0 + c2 0 1 - t
  --> hw : 2 < w
  --> ⊢ frob2 (D * D) ≤ quart D p p p p + 2 * w * quart D p p l p + w ^ 2 * quart D p l p l + (1 + (2 + 1 / (w - 2)) ^ 2 / (w ^ 2 - 2)) * wsq l l D ^ 2
  · have : 0 < w ^ 2 - 2 := by nlinarith only [hw]
    have := sub_pos.2 hw
    --> this : 0 < w - 2
    grw [← z, t, ← sub_nonneg]
    --> ⊢ 0 ≤ … + … * quart D l l l l - (quart D p p p p + quart D p p l p + (quart D p p l p + quart D p p l l) + (quart D p p l p + quart D p l p l + (quart D p p l l + quart D p l l l)) + (quart D p p l p + quart D p p l l + (quart D p l p l + quart D p l l l) + (quart D p p l l + quart D p l l l + (quart D p l l l + quart D l l l l))))
    have := c1 (2 - w) 1
    --> this : 0 ≤ (2 - w) ^ 2 * quart D p p l p + 2 * (2 - w) * 1 * quart D p p l l + 1 ^ 2 * quart D p l l l
    have := c2 (2 - w ^ 2) (2 + 1 / (w - 2))
    --> this : 0 ≤ (2 - w ^ 2) ^ 2 * quart D p l p l + 2 * (2 - w ^ 2) * (2 + 1 / (w - 2)) * quart D p l l l + (2 + 1 / (w - 2)) ^ 2 * quart D l l l l
    refine le_of_le_of_eq (add_nonneg (mul_nonneg (c1 (2 - w) 1) (b := 2 / (w - 2)) (by positivity))
      (div_nonneg this (b := w ^ 2 - 2) (by positivity))) (by field)

theorem sum_add_swap (g : ι → ι → ℝ) : ∑ x : ι × ι, (g x.1 x.2 + g x.2 x.1) = 2 * ∑ i, ∑ j, g i j := by
  rw [sum_add_distrib, Fintype.sum_prod_type, Fintype.sum_prod_type_right, two_mul]

theorem form_le (h : D.IsSymm) {f K : ι → ι → ℝ} {p q : ι → ℝ} {t : ℝ} (hK : ∀ i j, 0 ≤ K i j) (hp : ∀ i, 0 ≤ p i ∧ 0 ≤ q i)
    (ht : ∑ i, ∑ j, K i j * D i j ^ 2 ≤ t) (hf : ∀ i j, (f i j + f j i) ^ 2 ≤ (K i j + K j i) * (p i * q j + p j * q i)) (r : ι → ℝ) :
    2 * |∑ i, ∑ j, f i j * (r i * D i j * r j)| ≤ ∑ i, √t * (p i + q i) * r i ^ 2 := by
  have k (i j) : 0 ≤ K i j * D i j ^ 2 := mul_nonneg (hK i j) (sq_nonneg _)
  have n (i j) : 0 ≤ p i * r i ^ 2 * (q j * r j ^ 2) := by have := (hp i).1; have := (hp j).2; /-> this✝ : 0 ≤ p i;  this : 0 ≤ q j -/ positivity
  have t0 : 0 ≤ t := (sum_nonneg fun i _ => sum_nonneg fun j _ => k i j).trans ht
  have cs : (2 * ∑ i, ∑ j, f i j * (r i * D i j * r j)) ^ 2 ≤
      (2 * ∑ i, ∑ j, K i j * D i j ^ 2) * (2 * ∑ i, ∑ j, p i * r i ^ 2 * (q j * r j ^ 2)) := by
    simp only [← sum_add_swap]
    --> ⊢ (∑ x, (f x.1 x.2 * (r x.1 * D x.1 x.2 * r x.2) + f x.2 x.1 * (r x.2 * D x.2 x.1 * r x.1))) ^ 2 ≤ (∑ x, (K x.1 x.2 * D x.1 x.2 ^ 2 + K x.2 x.1 * D x.2 x.1 ^ 2)) * ∑ x, (p x.1 * r x.1 ^ 2 * (q x.2 * r x.2 ^ 2) + p x.2 * r x.2 ^ 2 * (q x.1 * r x.1 ^ 2))
    refine sum_sq_le_sum_mul_sum_of_sq_le_mul _ (fun _ _ => add_nonneg (k ..) (k ..)) (fun _ _ => add_nonneg (n ..) (n ..)) fun x _ => ?_
    --> x : ι × ι;  x✝ : x ∈ univ
    --> ⊢ (f x.1 x.2 * (r x.1 * D x.1 x.2 * r x.2) + f x.2 x.1 * (r x.2 * D x.2 x.1 * r x.1)) ^ 2 ≤ (K x.1 x.2 * D x.1 x.2 ^ 2 + K x.2 x.1 * D x.2 x.1 ^ 2) * (p x.1 * r x.1 ^ 2 * (q x.2 * r x.2 ^ 2) + p x.2 * r x.2 ^ 2 * (q x.1 * r x.1 ^ 2))
    rw [h.apply x.1]
    --> ⊢ (… + f x.2 x.1 * (r x.2 * D x.1 x.2 * r x.1)) ^ 2 ≤ (K x.1 x.2 * D x.1 x.2 ^ 2 + K x.2 x.1 * D x.1 x.2 ^ 2) * …
    linear_combination (r x.1 * D x.1 x.2 * r x.2) ^ 2 * hf x.1 x.2
  have := sum_nonneg fun i (_ : i ∈ univ) => sum_nonneg fun j (_ : j ∈ univ) => n i j
  --> this : 0 ≤ ∑ i, ∑ i_1, p i * r i ^ 2 * (q i_1 * r i_1 ^ 2)
  grw [ht, ← sum_mul_sum, ← Real.sq_sqrt t0] at cs
  --> cs : … ≤ 2 * √t ^ 2 * (2 * ((∑ i, p i * r i ^ 2) * ∑ j, q j * r j ^ 2))
  refine le_of_sq_le_sq ?_ (sum_nonneg fun i _ => by obtain ⟨_, _⟩ := hp i; /-> i : ι;  x✝ : i ∈ univ;  left✝ : 0 ≤ p i;  right✝ : 0 ≤ q i  ⊢ 0 ≤ √t * (p i + q i) * r i ^ 2 -/ positivity)
  --> ⊢ (2 * |∑ i, ∑ j, f i j * (r i * D i j * r j)|) ^ 2 ≤ (∑ i, √t * (p i + q i) * r i ^ 2) ^ 2
  simp only [mul_assoc √t, ← mul_sum, add_mul, sum_add_distrib, mul_pow, sq_abs]
  --> ⊢ 2 ^ 2 * (∑ i, ∑ j, f i j * (r i * D i j * r j)) ^ 2 ≤ √t ^ 2 * (∑ x, p x * r x ^ 2 + ∑ x, q x * r x ^ 2) ^ 2
  linear_combination cs + sq_nonneg (√t * (∑ i, p i * r i ^ 2 - ∑ i, q i * r i ^ 2))

def resid (H : Matrix ι ι ℝ) (V : Matrix ι κ ℝ) (m : κ → ℝ) := H * H - V * diagonal m * Vᵀ

theorem resid_split (h : H.IsSymm) (V : Matrix ι κ ℝ) (S C : κ → ℝ) {R}
    (hR : R = H * V - (2⁻¹ : ℝ) • (V * (diagonal S * (Vᵀ * V) + diagonal C))) (hD : D = H - V * diagonal S * Vᵀ) :
    resid H V (S * C) = D * D + R * (diagonal S * Vᵀ) + (R * (diagonal S * Vᵀ))ᵀ ∧
    frob2 (resid H V (S * C)) = frob2 (D * D) + 4 * wdot 1 S R (D * R) + 2 * wsq 1 (S * C) R + wdot 1 S (Vᵀ * R)
      (diagonal S * ((2 : ℝ) • (Vᵀ * (H * V) - diagonal C * (Vᵀ * V)) - Vᵀ * V * diagonal C) + diagonal C * diagonal C) := by
  simp only [resid, wsq, wdot_eq_trace, diagonal_one', Matrix.one_mul, show diagonal (S * C) = _ from (diagonal_mul_diagonal S C).symm]
  --> ⊢ H * H - V * (diagonal S * diagonal C) * Vᵀ = … ∧ frob2 (H * H - V * (diagonal S * diagonal C) * Vᵀ) = frob2 (D * D) + 4 * (Rᵀ * (D * R * diagonal S)).trace + 2 * (Rᵀ * (R * (diagonal S * diagonal C))).trace + ((Vᵀ * R)ᵀ * (… * diagonal S)).trace
  have c := (commute_diagonal C S).eq
  --> c : diagonal C * diagonal S = diagonal S * diagonal C
  have hS := diagonal_transpose S
  --> hS : (diagonal S)ᵀ = diagonal S
  have hC := diagonal_transpose C
  --> hC : (diagonal C)ᵀ = diagonal C
  generalize diagonal S = S, diagonal C = C at *
  --> S C : Matrix κ κ ℝ;  hR : R = H * V - 2⁻¹ • (V * (S * (Vᵀ * V) + C));  hD : D = H - V * S * Vᵀ
  --> c : C * S = S * C;  hS : Sᵀ = S;  hC : Cᵀ = C
  --> ⊢ H * H - V * (S * C) * Vᵀ = D * D + R * (S * Vᵀ) + (R * (S * Vᵀ))ᵀ ∧ frob2 (H * H - V * (S * C) * Vᵀ) = frob2 (D * D) + 4 * (Rᵀ * (D * R * S)).trace + 2 * (Rᵀ * (R * (S * C))).trace + ((Vᵀ * R)ᵀ * ((S * (2 • (Vᵀ * (H * V) - C * (Vᵀ * V)) - Vᵀ * V * C) + C * C) * S)).trace
  have c' (X : Matrix ι κ ℝ) : X * C * S = X * S * C := by simp only [Matrix.mul_assoc, c]
  have hA : (D * D)ᵀ = D * D := by simp [hD, h.eq, hS, Matrix.mul_assoc]
  have e : H * H - V * (S * C) * Vᵀ = D * D + R * (S * Vᵀ) + (R * (S * Vᵀ))ᵀ ∧
      (2 : ℝ) • (((2 : ℝ) • (D * D) + R * (S * Vᵀ) + (R * (S * Vᵀ))ᵀ) * (V * S)) = (4 : ℝ) • (D * R * S) + (2 : ℝ) • (R * (S * C)) +
        V * (S * ((2 : ℝ) • (Vᵀ * (H * V) - C * (Vᵀ * V)) - Vᵀ * V * C) + C * C) * S := by
    simp only [hR, hD, transpose_mul, transpose_sub, transpose_add, transpose_smul, transpose_transpose, hS, hC, h.eq, Matrix.mul_add,
      Matrix.add_mul, Matrix.mul_sub, Matrix.sub_mul, Matrix.mul_smul, Matrix.smul_mul, ← Matrix.mul_assoc, c']
    constructor <;> module
  have t (X : Matrix ι ι ℝ) : trace (Rᵀ * (X * (V * S))) = trace (X * (R * (S * Vᵀ))ᵀ) := by
    rw [trace_mul_comm]; /-> ⊢ (X * (V * S) * Rᵀ).trace = (X * (R * (S * Vᵀ))ᵀ).trace -/ simp [Matrix.mul_assoc, hS]
  have e2 := congrArg (fun X => trace (Rᵀ * X)) e.2
  --> e2 : (Rᵀ * 2 • ((2 • (D * D) + R * (S * Vᵀ) + (R * (S * Vᵀ))ᵀ) * (V * S))).trace = (Rᵀ * (4 • (D * R * S) + 2 • (R * (S * C)) + V * (S * (2 • (Vᵀ * (H * V) - C * (Vᵀ * V)) - Vᵀ * V * C) + C * C) * S)).trace
  simp only [Matrix.mul_add Rᵀ, Matrix.mul_smul Rᵀ, trace_add, trace_smul, t] at e2
  --> e2 : 2 • (… * (R * (S * Vᵀ))ᵀ).trace = 4 • (Rᵀ * (D * R * S)).trace + 2 • (Rᵀ * (R * (S * C))).trace + (Rᵀ * (… * S)).trace
  rw [e.1, eq_self, true_and]
  --> ⊢ frob2 (D * D + R * (S * Vᵀ) + (R * (S * Vᵀ))ᵀ) = …
  generalize R * (S * Vᵀ) = N, D * D = A at *
  --> N A : Matrix ι ι ℝ;  hA : Aᵀ = A
  --> e : H * H - V * (S * C) * Vᵀ = A + N + Nᵀ ∧ 2 • ((2 • A + N + Nᵀ) * (V * S)) = …
  --> t : ∀ (X : Matrix ι ι ℝ), (Rᵀ * (X * (V * S))).trace = (X * Nᵀ).trace
  --> e2 : 2 • ((2 • A + N + Nᵀ) * Nᵀ).trace = …
  --> ⊢ frob2 (A + N + Nᵀ) = frob2 A + 4 * (Rᵀ * (D * R * S)).trace + 2 * (Rᵀ * (R * (S * C))).trace + …
  have t (X Y : Matrix ι ι ℝ) := trace_transpose_mul X Y
  --> t : ∀ (X Y : Matrix ι ι ℝ), (Xᵀ * Yᵀ).trace = (X * Y).trace
  simp only [frob2_eq_trace, transpose_add, hA, transpose_transpose, add_mul (_ + N), add_mul A, mul_add _ _ N, mul_add _ A, trace_add]
  --> ⊢ (A * A).trace + (A * Nᵀ).trace + (A * N).trace + ((N * A).trace + (N * Nᵀ).trace + (N * N).trace) + ((Nᵀ * A).trace + (Nᵀ * Nᵀ).trace + (Nᵀ * N).trace) = (A * A).trace + 4 * (Rᵀ * (D * R * S)).trace + 2 * (Rᵀ * (R * (S * C))).trace + …
  simp only [transpose_mul, transpose_transpose, Matrix.mul_assoc, add_mul _ Nᵀ, add_mul _ N, trace_add, Matrix.smul_mul _ A, trace_smul] at e2 ⊢
  --> e2 : 2 • (2 • (A * Nᵀ).trace + (N * Nᵀ).trace + (Nᵀ * Nᵀ).trace) = 4 • (Rᵀ * (D * (R * S))).trace + 2 • (Rᵀ * (R * (S * C))).trace + (Rᵀ * (V * ((S * (2 • (Vᵀ * (H * V) - C * (Vᵀ * V)) - Vᵀ * (V * C)) + C * C) * S))).trace
  --> ⊢ … = (A * A).trace + 4 * (Rᵀ * (D * (R * S))).trace + 2 * (Rᵀ * (R * (S * C))).trace + (Rᵀ * (V * ((S * (2 • (Vᵀ * (H * V) - C * (Vᵀ * V)) - Vᵀ * (V * C)) + C * C) * S))).trace
  linear_combination (norm := (simp only [hA, smul_eq_mul]; ring))
    e2 + trace_mul_comm N A + trace_mul_comm Nᵀ A + trace_mul_comm Nᵀ N - 2 * t A N - t N N

theorem resid_move (hH : H.IsSymm) (hE : E.IsSymm) (V : Matrix ι κ ℝ) {m : κ → ℝ} {M h a y s : ℝ} (hm : ∀ x, m x ≤ M)
    (hh : frob2 E ≤ h) (ha : 0 < a) (hy : 0 < y) (hs : s ^ 2 = 1) : (s - (a + h / (2 * a * y))) * frob2 (resid (H + E) V m) ≤
    (s + (a + h / (2 * a * y))) * frob2 (resid H V m) + (2 * M * frob2 (E * V) + h * y) / a := by
  have h0 := (frob2_nonneg E).trans hh
  --> h0 : 0 ≤ h
  have key {H} (hH : H.IsSymm) : fro (E * H) ^ 2 ≤ M * frob2 (E * V) + h * fro (resid H V m) := by
    have h1 : 1 * wsq 1 m (E * V) ≤ M * wsq 1 1 (E * V) := wsq_mono _ (by simp [hm])
    have h2 := le_of_abs_le (wdot_le_fro (E * E) (resid H V m))
    --> h2 : wdot 1 1 (E * E) (resid H V m) ≤ fro (E * E) * fro (resid H V m)
    have := fro_nonneg (resid H V m)
    --> this : 0 ≤ fro (resid H V m)
    grw [fro_mul_le, ← sq (fro E), fro_sq, hh] at h2
    --> h2 : wdot 1 1 (E * E) (resid H V m) ≤ h * fro (resid H V m)
    grw [← wsq_one, ← h1, ← h2, fro_sq, ← wsq_one]
    --> ⊢ wsq 1 1 (E * H) ≤ 1 * wsq 1 m (E * V) + wdot 1 1 (E * E) (resid H V m)
    simp [wdot_eq_trace, resid, Matrix.mul_sub, Matrix.mul_assoc, hE.eq, hH.eq, trace_mul_comm Vᵀ, trace_mul_comm H]
  have d : |fro (resid (H + E) V m) - fro (resid H V m)| ≤ fro (E * (H + E)) + fro (E * H) := by
    grw [abs_fro_sub_le, ← fro_transpose (E * H), ← fro_add_le, transpose_mul, hH.eq, hE.eq]
    --> ⊢ fro (resid (H + E) V m - resid H V m) ≤ fro (E * (H + E) + H * E)
    exact (congrArg _ (by simp only [resid, add_mul, mul_add]; abel)).le
  have k1 := key (hH.add hE)
  --> k1 : fro (E * (H + E)) ^ 2 ≤ M * frob2 (E * V) + h * fro (resid (H + E) V m)
  have k2 := key hH
  --> k2 : fro (E * H) ^ 2 ≤ M * frob2 (E * V) + h * fro (resid H V m)
  simp only [← fro_sq (resid _ V m)]
  --> ⊢ (s - (a + h / (2 * a * y))) * fro (resid (H + E) V m) ^ 2 ≤ (s + (a + h / (2 * a * y))) * fro (resid H V m) ^ 2 + (2 * M * frob2 (E * V) + h * y) / a
  generalize fro (resid (H + E) V m) = u, fro (resid H V m) = v, fro (E * (H + E)) = n, fro (E * H) = n' at *
  --> u v n n' : ℝ;  d : |u - v| ≤ n + n';  k1 : n ^ 2 ≤ M * frob2 (E * V) + h * u
  --> k2 : n' ^ 2 ≤ M * frob2 (E * V) + h * v
  --> ⊢ (s - (a + h / (2 * a * y))) * u ^ 2 ≤ (s + (a + h / (2 * a * y))) * v ^ 2 + (2 * M * frob2 (E * V) + h * y) / a
  have d := sq_le_sq' (neg_le_of_abs_le d) (le_of_abs_le d)
  --> d : (u - v) ^ 2 ≤ (n + n') ^ 2
  field_simp
  --> ⊢ (s * a * 2 * y - (a ^ 2 * 2 * y + h)) * u ^ 2 ≤ (s * a * 2 * y + (a ^ 2 * 2 * y + h)) * v ^ 2 + 2 * y * (2 * M * frob2 (E * V) + h * y)
  linear_combination y * (sq_nonneg (a * (u + v) - s * (u - v)) + sq_nonneg (a * (u - v)) + d + sq_nonneg (n - n') + 2 * k1 + 2 * k2) +
    h * (sq_nonneg (u - y) + sq_nonneg (v - y)) + y * (u - v) ^ 2 * hs

end

section
variable {σ χ : Type*} [Fintype σ] [DecidableEq σ] [Fintype χ] [DecidableEq χ] {a : Ten σ σ σ} {B : σ → Matrix χ χ ℝ} {β : σ → ℝ}

theorem Hmat_add (p q : χ → ℝ) : Hmat a B (p + q) = Hmat a B p + Hmat a B q := by
  ext; /-> i✝ j✝ : χ × σ  ⊢ Hmat a B (p + q) i✝ j✝ = (Hmat a B p + Hmat a B q) i✝ j✝ -/ simp [Hmat, mul_add, add_mul, sum_add_distrib]

theorem Hmat_swap (ha : D4 a) (hB : ∀ s, (B s).IsSymm) (p q : χ → ℝ) (x d y) :
    (Hmat a B p * Vmat B q) (x, d) y = (Hmat a B q * Vmat B p) (y, d) x := by
  simp only [mul_apply, Hmat, Vmat, of_apply, Fintype.sum_prod_type]
  --> ⊢ ∑ x_1, ∑ x_2, (∑ x_3, ∑ x_4, a x_3 x_4 x_2 d * ∑ x_5, B x_3 x x_5 * p x_5 * B x_4 x_5 x_1) * (q x_1 * B x_2 x_1 y) = ∑ x_1, ∑ x_2, (∑ x, ∑ x_3, a x x_3 x_2 d * ∑ x_4, B x y x_4 * q x_4 * B x_3 x_4 x_1) * (p x_1 * B x_2 x_1 x)
  sums g 4, l 2, r 1, u 1, b 0
  --> g : χ;  a✝⁴ : g ∈ univ;  l : σ;  a✝³ : l ∈ univ;  r : σ;  a✝² : r ∈ univ;  u : σ;  a✝¹ : u ∈ univ
  --> b : χ;  a✝ : b ∈ univ
  --> ⊢ a l u r d * (B l x g * p g * B u g b) * (q b * B r b y) = a r u l d * (B r y b * q b * B u b g) * (p g * B l g x)
  rw [ha.lr, (hB l).apply, (hB u).apply, (hB r).apply]; /-> ⊢ a r u l d * (B l g x * p g * B u b g) * (q b * B r y b) = … -/ ring

def corners (a : Ten σ σ σ) (B : σ → Matrix χ χ ℝ) (p q r s : χ → ℝ) := wdot 1 p (Vmat B q) (Hmat a B r * Vmat B s)

theorem quartic_corners (ha : D4 a) (hB : ∀ s, (B s).IsSymm) : Quartic (corners a B) where
  turn _ _ r s := by
    --> ⊢ corners a B x✝¹ x✝ r s = corners a B x✝ x✝¹ s r
    simp only [corners, wdot, Fintype.sum_prod_type, Hmat_swap ha hB r s]
    --> ⊢ ∑ x, ∑ x_1, ∑ x_2, 1 (x, x_1) * x✝¹ x_2 * (Vmat B x✝ (x, x_1) x_2 * (Hmat a B s * Vmat B r) (x_2, x_1) x) = ∑ x, ∑ y, ∑ j, 1 (x, y) * x✝ j * (Vmat B x✝¹ (x, y) j * (Hmat a B s * Vmat B r) (x, y) j)
    sums y 2, d 1, x 0
    --> y : χ;  a✝² : y ∈ univ;  d : σ;  a✝¹ : d ∈ univ;  x : χ;  a✝ : x ∈ univ
    --> ⊢ 1 (x, d) * x✝¹ y * (Vmat B x✝ (x, d) y * (Hmat a B s * Vmat B r) (y, d) x) = 1 (y, d) * x✝ x * (Vmat B x✝¹ (y, d) x * (Hmat a B s * Vmat B r) (y, d) x)
    simp only [Vmat, of_apply, (hB d).apply x, Pi.one_apply]; /-> ⊢ 1 * x✝¹ y * (x✝ x * B d x y * (Hmat a B s * of fun x y => r x.1 * B x.2 x.1 y) (y, d) x) = 1 * x✝ x * (x✝¹ y * B d x y * (Hmat a B s * of fun x y => r x.1 * B x.2 x.1 y) (y, d) x) -/ ring
  flip _ _ _ _ := by
    --> ⊢ corners a B x✝³ x✝² x✝¹ x✝ = corners a B x✝³ x✝ x✝¹ x✝²
    rw [corners, wdot_comm]; /-> ⊢ wdot 1 x✝³ (Hmat a B x✝¹ * Vmat B x✝) (Vmat B x✝²) = corners a B x✝³ x✝ x✝¹ x✝² -/ simp [corners, wdot_eq_trace, (Hmat_isSymm ha hB).eq, Matrix.mul_assoc]
  add _ _ _ _ _ := by simp only [corners, wdot, Pi.add_apply, add_mul, mul_add, sum_add_distrib]

theorem corners_peel (ha : D4 a) (hB : ∀ s, (B s).IsSymm) {c b l : χ → ℝ} (e : b + l = c) : corners a B c c c c =
    corners a B c c b l + corners a B l l b l + (corners a B c c b c + corners a B l l b c) + corners a B l l l l := by
  have f := quartic_corners ha hB
  --> f : Quartic (corners a B)
  have h (p s) := e ▸ (f.adds b l p p s).2.1
  --> h : ∀ (p s : χ → ℝ), corners a B p p c s = corners a B p p b s + corners a B p p l s
  linear_combination h c c + h c l + h l c + h l l + f.turn c c l c + f.flip c c l l + f.turn c l l c + f.flip l c c l + f.turn l l l c

/-- A bound on `a` as a map between pairs of adjacent legs. -/
structure Damps (a : Ten σ σ σ) (β : σ → ℝ) : Prop where
  nonneg (s) : 0 ≤ β s
  le (x : σ → σ → ℝ) : ∑ d, ∑ r, (∑ l, ∑ u, a l u r d * x l u) ^ 2 ≤ ∑ l, ∑ u, β l * β u * x l u ^ 2

theorem gramTrace_eq (w p q : χ → ℝ) : gramTrace B w p q 0 β =
    wsq (fun i => p i.1 * q i.1 * β i.2) (fun i => p i.1 * q i.1 * β i.2) (Vmat B 1 * diagonal w * (Vmat B 1)ᵀ) := by
  rw [wsq, wdot_turn, transpose_transpose]
  --> ⊢ gramTrace B w p q 0 β = wdot w w (((Vmat B 1)ᵀ * diagonal fun i => p i.1 * q i.1 * β i.2) * Vmat B 1) (((Vmat B 1)ᵀ * diagonal fun i => p i.1 * q i.1 * β i.2) * Vmat B 1)
  refine congrArg (wsq w w) ?_
  --> ⊢ ((Vmat B p)ᵀ * diagonal fun i => β i.2) * Vmat B q - diagonal 0 = … * Vmat B 1
  ext
  --> i✝ j✝ : χ  ⊢ (… - diagonal 0) i✝ j✝ = (… * Vmat B 1) i✝ j✝
  simp [mul_apply (M := _ * _), Vmat]
  --> ⊢ ∑ j, p j.1 * B j.2 j.1 i✝ * β j.2 * (q j.1 * B j.2 j.1 j✝) = ∑ j, B j.2 j.1 i✝ * (p j.1 * q j.1 * β j.2) * B j.2 j.1 j✝
  sums i 0
  --> i : χ × σ;  a✝ : i ∈ univ
  --> ⊢ p i.1 * B i.2 i.1 i✝ * β i.2 * (q i.1 * B i.2 i.1 j✝) = B i.2 i.1 i✝ * (p i.1 * q i.1 * β i.2) * B i.2 i.1 j✝
  ring

theorem Damps.gram_le (h : Damps a β) (hB : ∀ s, (B s).IsSymm) (w : χ → ℝ) {o p q : χ → ℝ} (ho : ∀ u, o u ∈ Set.Icc 0 (p u * q u)) :
    wsq (o ·.1) (o ·.1) (Hmat a B w) ≤ gramTrace B w p q 0 β := by
  simp only [gramTrace_eq, wsq, wdot, Fintype.sum_prod_type, ← sq]
  --> ⊢ ∑ x, ∑ x_1, ∑ x_2, ∑ x_3, o x * o x_2 * Hmat a B w (x, x_1) (x_2, x_3) ^ 2 ≤ ∑ x, ∑ x_1, ∑ x_2, ∑ x_3, p x * q x * β x_1 * (p x_2 * q x_2 * β x_3) * (Vmat B 1 * diagonal w * (Vmat B 1)ᵀ) (x, x_1) (x_2, x_3) ^ 2
  refine sum_le_sum fun x _ => ?_
  --> x : χ;  x✝ : x ∈ univ
  --> ⊢ ∑ x_1, ∑ x_2, ∑ x_3, o x * o x_2 * Hmat a B w (x, x_1) (x_2, x_3) ^ 2 ≤ ∑ x_1, ∑ x_2, ∑ x_3, p x * q x * β x_1 * (p x_2 * q x_2 * β x_3) * (Vmat B 1 * diagonal w * (Vmat B 1)ᵀ) (x, x_1) (x_2, x_3) ^ 2
  rw [sum_comm (α := χ), sum_comm (α := χ)]
  --> ⊢ ∑ y, ∑ x_1, ∑ x_2, o x * o y * Hmat a B w (x, x_1) (y, x_2) ^ 2 ≤ ∑ y, ∑ x_1, ∑ x_2, p x * q x * β x_1 * (p y * q y * β x_2) * … (x, x_1) (y, x_2) ^ 2
  refine sum_le_sum fun y _ => ?_
  --> y : χ;  x✝ : y ∈ univ
  --> ⊢ ∑ x_1, ∑ x_2, o x * o y * Hmat a B w (x, x_1) (y, x_2) ^ 2 ≤ ∑ x_1, ∑ x_2, p x * q x * β x_1 * (p y * q y * β x_2) * (Vmat B 1 * diagonal w * (Vmat B 1)ᵀ) (x, x_1) (y, x_2) ^ 2
  have o2 := mul_le_mul (ho x).2 (ho y).2 (ho y).1 ((ho x).1.trans (ho x).2)
  --> o2 : o x * o y ≤ p x * q x * (p y * q y)
  simp only [← mul_sum, Hmat, of_apply]
  --> ⊢ o x * o y * ∑ i, ∑ i_1, (∑ x_1, ∑ x_2, a x_1 x_2 i_1 i * ∑ x_3, B x_1 x x_3 * w x_3 * B x_2 x_3 y) ^ 2 ≤ …
  refine (mul_le_mul o2 (h.le _) (by positivity) ((mul_nonneg (ho x).1 (ho y).1).trans o2)).trans_eq ?_
  --> ⊢ p x * q x * (p y * q y) * ∑ l, ∑ u, β l * β u * (∑ x_1, B l x x_1 * w x_1 * B u x_1 y) ^ 2 = …
  sums l 0, u 0
  --> l : σ;  a✝¹ : l ∈ univ;  u : σ;  a✝ : u ∈ univ
  --> ⊢ p x * q x * (p y * q y) * (β l * β u * …) = p x * q x * β l * (p y * q y * β u) * … (x, l) (y, u) ^ 2
  simp only [mul_apply (M := _ * _), mul_diagonal, Vmat, transpose_apply, of_apply, Pi.one_apply, one_mul, (hB u).apply y]
  --> ⊢ p x * q x * (p y * q y) * (β l * β u * (∑ x_1, B l x x_1 * w x_1 * B u y x_1) ^ 2) = p x * q x * β l * (p y * q y * β u) * (∑ j, B l x j * w j * B u y j) ^ 2
  ring

def regauge (γ : χ → ℝ) (N : σ → Matrix χ χ ℝ) (s : σ) : Matrix χ χ ℝ := of fun u v => γ u * γ v * N s u v

theorem regauge_symm (hB : ∀ s, (B s).IsSymm) (γ s) : (regauge γ B s).IsSymm := .ext fun u v => by
  --> ⊢ regauge γ B s v u = regauge γ B s u v
  simp only [regauge, of_apply, (hB s).apply u, mul_comm]

theorem mul_scaled {X' X : Matrix ι κ ℝ} {Y' Y : Matrix κ μ ℝ} {i j} (r) (h : ∀ k, X' i k * Y' k j = r * (X i k * Y k j)) :
    (X' * Y') i j = r * (X * Y) i j := by simp only [mul_apply, h, mul_sum]

variable {γ : χ → ℝ}

theorem gramTrace_regauge (h : ∀ u, γ u ≠ 0) (w p q e : χ → ℝ) :
    gramTrace B w p q e β = gramTrace (regauge γ B) (w / γ ^ 2) (p / γ ^ 2) q (γ ^ 2 * e) β := by
  simp only [gramTrace, wsq, wdot, Matrix.sub_apply]
  sums x 0, y 0
  --> x : χ;  a✝¹ : x ∈ univ;  y : χ;  a✝ : y ∈ univ  ⊢ (long)
  rw [mul_scaled (Y' := Vmat (regauge γ B) q) (X := (Vmat B p)ᵀ * diagonal fun i : χ × σ => β i.2) (Y := Vmat B q) (γ x * γ y)
    (fun _ => by simp [Vmat, regauge]; field [h]), show diagonal (γ ^ 2 * e) x y = γ x * γ y * diagonal e x y by simp +contextual [diagonal, sq]]
  --> ⊢ w x * w y * (((((Vmat B p)ᵀ * diagonal fun i => β i.2) * Vmat B q) x y - diagonal e x y) * ((((Vmat B p)ᵀ * diagonal fun i => β i.2) * Vmat B q) x y - diagonal e x y)) = (w / γ ^ 2) x * (w / γ ^ 2) y * ((γ x * γ y * (((Vmat B p)ᵀ * diagonal fun i => β i.2) * Vmat B q) x y - γ x * γ y * diagonal e x y) * (γ x * γ y * (((Vmat B p)ᵀ * diagonal fun i => β i.2) * Vmat B q) x y - γ x * γ y * diagonal e x y))
  dsimp; /-> ⊢ … = w x / γ x ^ 2 * (w y / γ y ^ 2) * … -/ field [h]

def Traces.gauge (T : Traces σ χ) (γ : χ → ℝ) : Traces σ χ :=
  ⟨T.a, regauge γ T.N, T.z / γ ^ 2, T.c, T.zB / γ ^ 2, T.zL / γ ^ 2, T.zA / γ ^ 2, T.S / γ ^ 2, T.C, T.g / γ ^ 2, T.gA / γ, T.gC / γ,
    T.w0 / γ, T.w1 / γ, T.w2 / γ, T.w3 / γ, T.v0 * γ, T.v3 * γ, T.cD, T.cls, T.k, T.K⟩

namespace Traces
variable (T : Traces σ χ) (h : ∀ u, γ u ≠ 0)
include h
local notation "U" => gauge T γ

theorem gauge_H (w i j) : Hmat T.a (regauge γ T.N) (w / γ ^ 2) i j = γ i.1 * γ j.1 * Hmat T.a T.N w i j := by
  dsimp [Hmat, regauge]; sums l 0, u 0, g 0; /-> l : σ;  a✝² : l ∈ univ;  u : σ;  a✝¹ : u ∈ univ;  g : χ;  a✝ : g ∈ univ  ⊢ T.a l u j.2 i.2 * (γ i.1 * γ g * T.N l i.1 g * (w g / γ g ^ 2) * (γ g * γ j.1 * T.N u g j.1)) = γ i.1 * γ j.1 * (T.a l u j.2 i.2 * (T.N l i.1 g * w g * T.N u g j.1)) -/ field [h]

theorem gauge_G (x y) : (U).G x y = γ x * γ y * T.G x y := mul_scaled _ fun _ => by dsimp [gauge, Vmat, regauge]; /-> ⊢ T.z x✝.1 / γ x✝.1 ^ 2 * (γ x✝.1 * γ x * T.N x✝.2 x✝.1 x) * (T.c x✝.1 * (γ x✝.1 * γ y * T.N x✝.2 x✝.1 y)) = γ x * γ y * (T.z x✝.1 * T.N x✝.2 x✝.1 x * (T.c x✝.1 * T.N x✝.2 x✝.1 y)) -/ field [h]

theorem gauge_F (i y) : (U).F i y = γ i.1 * γ y * T.F i y ∧ (U).FL i y = γ i.1 * γ y * T.FL i y := by
  constructor <;> exact mul_scaled _ fun _ => by dsimp [gauge]; rw [T.gauge_H h]; dsimp [Vmat, regauge]; field [h]

theorem gauge_X (i y) : (U).X i y = T.X i y / γ i.1 / γ y := by
  simp only [X, Matrix.add_apply, mul_diagonal]; dsimp [gauge, Vmat, regauge]; /-> ⊢ T.z i.1 / γ i.1 ^ 2 * (γ i.1 * γ y * T.N i.2 i.1 y) * (T.z y / γ y ^ 2) + T.zL i.1 / γ i.1 ^ 2 * (γ i.1 * γ y * T.N i.2 i.1 y) * (T.zL y / γ y ^ 2) = (T.z i.1 * T.N i.2 i.1 y * T.z y + T.zL i.1 * T.N i.2 i.1 y * T.zL y) / γ i.1 / γ y -/ field [h]

theorem gauge_R (i y) : (U).R i y = γ i.1 * γ y * T.R i y := by
  simp only [R, Matrix.sub_apply, T.gauge_F h, mul_sub, Matrix.smul_apply, mul_smul_comm]
  --> ⊢ γ i.1 * γ y * T.F i y - 2⁻¹ • (Vmat U.N U.c * (diagonal U.S * U.G + diagonal U.C)) i y = γ i.1 * γ y * T.F i y - 2⁻¹ • (γ i.1 * γ y * (Vmat T.N T.c * (diagonal T.S * T.G + diagonal T.C)) i y)
  refine congrArg _ (congrArg _ (mul_scaled _ fun k => ?_))
  --> k : χ
  --> ⊢ Vmat U.N U.c i k * (diagonal U.S * U.G + diagonal U.C) k y = γ i.1 * γ y * (Vmat T.N T.c i k * (diagonal T.S * T.G + diagonal T.C) k y)
  simp only [Matrix.add_apply, diagonal_mul, T.gauge_G h]
  --> ⊢ Vmat U.N U.c i k * (U.S k * (γ k * γ y * T.G k y) + diagonal U.C k y) = γ i.1 * γ y * (Vmat T.N T.c i k * (T.S k * T.G k y + diagonal T.C k y))
  by_cases e : k = y <;> simp [gauge, Vmat, regauge, e] <;> field [h]

theorem gauge_D (i j) : (U).D i j = γ i.1 * γ j.1 * T.D i j := by
  simp only [D, Matrix.sub_apply, mul_sub]
  --> ⊢ Hmat U.a U.N U.zA i j - (Vmat U.N U.cD * diagonal U.S * (Vmat U.N U.cD)ᵀ) i j = γ i.1 * γ j.1 * Hmat T.a T.N T.zA i j - γ i.1 * γ j.1 * (Vmat T.N T.cD * diagonal T.S * (Vmat T.N T.cD)ᵀ) i j
  exact congrArg₂ _ (T.gauge_H h ..) (mul_scaled _ fun _ => by simp [gauge, Vmat, regauge]; /-> x✝ : χ  ⊢ T.cD i.1 * (γ i.1 * γ x✝ * T.N i.2 i.1 x✝) * (T.S x✝ / γ x✝ ^ 2) * (T.cD j.1 * (γ j.1 * γ x✝ * T.N j.2 j.1 x✝)) = γ i.1 * γ j.1 * (T.cD i.1 * T.N i.2 i.1 x✝ * T.S x✝ * (T.cD j.1 * T.N j.2 j.1 x✝)) -/ field [h])

theorem gauge_V {X' X : Matrix (χ × σ) χ ℝ} (e : ∀ i y, X' i y = γ i.1 * γ y * X i y) (x y) :
    ((Vmat (U).N (U).z)ᵀ * X') x y = γ x * γ y * ((Vmat T.N T.z)ᵀ * X) x y :=
  mul_scaled _ fun _ => by rw [e]; dsimp [gauge, Vmat, regauge]; /-> ⊢ T.z x✝.1 / γ x✝.1 ^ 2 * (γ x✝.1 * γ x * T.N x✝.2 x✝.1 x) * (γ x✝.1 * γ y * X x✝ y) = γ x * γ y * (T.z x✝.1 * T.N x✝.2 x✝.1 x * X x✝ y) -/ field [h]

theorem gauge_M (x y) : (U).M x y = γ y / γ x * T.M x y := by
  simp only [M, Matrix.add_apply, Matrix.sub_apply, Matrix.smul_apply, diagonal_mul, mul_diagonal, T.gauge_G h, T.gauge_V h (T.gauge_F h · · |>.1)]
  --> ⊢ U.S x * (2 • (γ x * γ y * ((Vmat T.N T.z)ᵀ * T.F) x y - U.C x * (γ x * γ y * T.G x y)) - γ x * γ y * T.G x y * U.C y) + diagonal U.C x y * U.C y = γ y / γ x * (T.S x * (2 • (((Vmat T.N T.z)ᵀ * T.F) x y - T.C x * T.G x y) - T.G x y * T.C y) + diagonal T.C x y * T.C y)
  by_cases e : x = y <;> simp [gauge, e] <;> field [h]

theorem gauge_mul {X' X : Matrix (χ × σ) ι ℝ} {f : ι → ℝ} (e : ∀ i y, X' i y = γ i.1 * f y * X i y) (n i y) :
    ((U).D * diagonal ((U).row n) * X') i y = γ i.1 * f y * (T.D * diagonal (T.row n) * X) i y :=
  mul_scaled _ fun _ => by rw [mul_diagonal, mul_diagonal, T.gauge_D h, e]; dsimp [gauge, row]; /-> ⊢ γ i.1 * γ x✝.1 * T.D i x✝ * (T.k n (T.cls x✝) * (T.g x✝.1 / γ x✝.1 ^ 2)) * (γ x✝.1 * f y * X x✝ y) = γ i.1 * f y * (T.D i x✝ * (T.k n (T.cls x✝) * T.g x✝.1) * X x✝ y) -/ field [h]

theorem gauge_spill (j) : (U).spill j = T.spill j := by
  simp only [spill, wsq, wdot, T.gauge_R h, T.gauge_F h]
  --> ⊢ ∑ x, ∑ x_1, U.row j x * (U.w0 ^ 2) x_1 * (γ x.1 * γ x_1 * T.FL x x_1 * (γ x.1 * γ x_1 * T.FL x x_1)) + ∑ x, ∑ x_1, U.row j x * (U.w1 ^ 2 + U.w2 ^ 2 + U.w3 ^ 2) x_1 * (γ x.1 * γ x_1 * T.R x x_1 * (γ x.1 * γ x_1 * T.R x x_1)) = ∑ i, ∑ j_1, T.row j i * (T.w0 ^ 2) j_1 * (T.FL i j_1 * T.FL i j_1) + ∑ i, ∑ j_1, T.row j i * (T.w1 ^ 2 + T.w2 ^ 2 + T.w3 ^ 2) j_1 * (T.R i j_1 * T.R i j_1)
  apply congrArg₂ <;> (sums i 0, j 0) <;> dsimp [gauge, row] <;> field [h]

theorem gauge_peel : (U).peel = T.peel := by
  simp only [peel, wdot, T.gauge_X h, T.gauge_F h]
  --> ⊢ ∑ x, ∑ x_1, 1 x * (U.v0 * U.w0) x_1 * (T.X x x_1 / γ x.1 / γ x_1 * (γ x.1 * γ x_1 * T.FL x x_1)) + ∑ x, ∑ x_1, 1 x * (U.v3 * U.w3) x_1 * (T.X x x_1 / γ x.1 / γ x_1 * (γ x.1 * γ x_1 * T.F x x_1)) = ∑ i, ∑ j, 1 i * (T.v0 * T.w0) j * (T.X i j * T.FL i j) + ∑ i, ∑ j, 1 i * (T.v3 * T.w3) j * (T.X i j * T.F i j)
  apply congrArg₂ <;> (sums i 0, j 0) <;> dsimp [gauge] <;> field [h]

theorem gauge_tail (j) : (U).tail j = T.tail j :=
  sum_congr rfl fun _ _ => sum_congr rfl fun _ _ => if_congr .rfl (by rw [T.gauge_D h]; dsimp [gauge]; field [h]) rfl

theorem gauge_main : (U).main = T.main := by
  have R := T.gauge_R h
  --> R : ∀ (i : χ × σ) (y : χ), U.R i y = γ i.1 * γ y * T.R i y
  simp only [main, T.gauge_spill h, wsq, wdot, T.gauge_mul h (T.gauge_D h), T.gauge_mul h R, T.gauge_M h, T.gauge_V h R, R]
  refine congr(2 * $(?_) + 4 * $(?_) + $(?_) + 2 * $(?_) + _) <;> (sums i 0, j 0) <;> dsimp [gauge, row]
  --> i : χ × σ;  a✝¹ : i ∈ univ;  j : χ × σ;  a✝ : j ∈ univ
  --> ⊢ (T.k 1 (T.cls i) * (T.g i.1 / γ i.1 ^ 2) * if T.cls j = 0 then (T.gA j.1 / γ j.1) ^ 2 else 0) * (γ i.1 * γ j.1 * (T.D * diagonal (T.row 0) * T.D) i j * (γ i.1 * γ j.1 * (T.D * diagonal (T.row 0) * T.D) i j)) = (T.k 1 (T.cls i) * T.g i.1 * if T.cls j = 0 then T.gA j.1 ^ 2 else 0) * ((T.D * diagonal (T.row 0) * T.D) i j * (T.D * diagonal (T.row 0) * T.D) i j)
  · by_cases e : T.cls j = 0 <;> simp only [e, if_true, if_false] <;> field [h]
  --> i : χ × σ;  a✝¹ : i ∈ univ;  j : χ;  a✝ : j ∈ univ
  --> ⊢ T.k 3 (T.cls i) * (T.g i.1 / γ i.1 ^ 2) * (T.w1 j / γ j * (T.w3 j / γ j)) * (γ i.1 * γ j * T.R i j * (γ i.1 * γ j * (T.D * diagonal (T.row 2) * T.R) i j)) = T.k 3 (T.cls i) * T.g i.1 * (T.w1 j * T.w3 j) * (T.R i j * (T.D * diagonal (T.row 2) * T.R) i j)
  all_goals field [h]

end Traces

end
end Ice
end
end

section -- Ice.MaState
/-! The real tensors `N.ten` and `X.B` that comp/MaNet.py and comp/MaState.py describe (owner: helper6). -/

noncomputable section
namespace Ice
open Finset Matrix

variable {R M ι : Type*} [CommRing R] [AddCommMonoid M]

/-- Here and below, `i` is `1 / 2`. -/
def codeVal (i : R) (code : ℕ) : R := i ^ (code % 64 + 16) * ((1 - (code / 64 % 2 * 2 : ℕ)) * (code / 128 % 2 ^ 57 : ℕ) : ℤ)

def sector (u : ℕ) : Fin 4 := ⟨u % 4, by omega⟩

@[simp] theorem sector_val : ∀ a : Fin 4, sector a = a := by decide

namespace MaSpace
variable (S : MaSpace)

@[ext] structure Ix where
  val : ℕ
  lt : val / 4 < S.n (val % 4)
  deriving DecidableEq

instance : CoeOut S.Ix ℕ := ⟨Ix.val⟩

instance : Inhabited S.Ix := ⟨0, by simp [n_eq, S.sizes]⟩

theorem n_le (a) : S.n a ≤ S.most := by grind [n_eq, most_eq]

theorem xor_val (u v) : S.xor u v = (sector u ^^^ sector v : Fin 4) := by
  have : ∀ a b : Fin 4, (a ^^^ b).1 = (a + b) % 2 + (a / 2 + b / 2) % 2 * 2 := by decide
  rw [this, xor_eq]; simp only [sector]; /-> ⊢ (u % 2 + v % 2) % 2 + (u / 2 + v / 2) % 2 * 2 = (u % 4 + v % 4) % 2 + (u % 4 / 2 + v % 4 / 2) % 2 * 2 -/ omega

variable {S}

theorem Ix.lt_most (u : S.Ix) : u / 4 < S.most := u.2.trans_le (S.n_le _)

theorem Ix.lt_top (u : S.Ix) : u < S.top := by grind [u.lt_most, top_eq]

@[simp] theorem Ix.has (u : S.Ix) : S.has u ≠ 0 := by grind [u.2, has_eq]

theorem Ix.inj : (Ix.val (S := S)).Injective := fun _ _ => Ix.ext

theorem Ix.all (u : S.Ix) {p : ℕ → Prop} (h : ∀ u < S.top, S.has u = 0 ∨ p u) : p u := (h u u.lt_top).resolve_left u.has

variable (S)

def emb : S.Ix ↪ Fin S.top := ⟨fun u => ⟨u, u.lt_top⟩, fun _ _ h => Ix.ext (Fin.mk.inj h)⟩

@[irreducible] def elems : Finset S.Ix := (Fintype.ofInjective _ S.emb.2).elems

instance : Fintype S.Ix := ⟨S.elems, by unfold elems; /-> ⊢ ∀ (x : S.Ix), x ∈ Fintype.elems -/ exact (Fintype.ofInjective _ S.emb.2).complete⟩

theorem card_le : #(univ : Finset S.Ix) ≤ 2 ^ 16 := (Fintype.card_le_of_embedding S.emb).trans (by simpa using S.sizes.2)

theorem sum_has (f : ℕ → M) : ∑ u ∈ range S.top, (if S.has u = 0 then 0 else f u) = ∑ u : S.Ix, f u := by
  refine (sum_of_injOn Ix.val Ix.inj.injOn (by simp [Ix.lt_top]) (fun u _ h => if_pos ?_) (by simp)).symm
  --> u : ℕ;  x✝ : u ∈ range S.top;  h : u ∉ Ix.val '' ↑univ  ⊢ S.has u = 0
  contrapose! h
  --> h : S.has u ≠ 0  ⊢ u ∈ Ix.val '' ↑univ
  exact ⟨⟨u, by grind [has_eq]⟩, by simp⟩

theorem sum_prefix (a : Fin 4) (f : ℕ → M) {n} (hn : n ≤ S.n a) :
    ∑ i ∈ range n, f (4 * i + a) = ∑ u : S.Ix, if sector u = a ∧ u / 4 < n then f u else 0 := by
  rw [← sum_filter]
  --> ⊢ ∑ i ∈ range n, f (4 * i + ↑a) = ∑ a with sector a.val = a ∧ a.val / 4 < n, f a.val
  refine sum_bij' (fun i h => ⟨4 * i + a, by grind⟩) (fun u _ => u / 4) ?_ ?_ ?_ ?_ (by simp) <;>
    simp [sector, Fin.ext_iff, Ix.ext_iff] <;> omega

theorem sum_sector (a : Fin 4) (f : ℕ → M) : ∑ i ∈ range (S.n a), f (4 * i + a) = ∑ u : S.Ix, if sector u = a then f u else 0 := by
  rw [S.sum_prefix a f le_rfl]
  --> ⊢ (∑ u, if sector u.val = a ∧ u.val / 4 < S.n ↑a then f u.val else 0) = …
  exact sum_congr rfl fun u _ => if_congr (and_iff_left_of_imp fun h => h ▸ u.2) rfl rfl

theorem card_eq : Fintype.card S.Ix = S.n0 + S.n1 + S.n2 + S.n3 := by
  have := Fintype.sum_congr _ _ fun a => S.sum_sector a fun _ => 1
  --> this : ∑ a, ∑ i ∈ range (S.n ↑a), 1 = ∑ a, ∑ u, if sector u.val = a then 1 else 0
  rw [sum_comm] at this
  --> this : ∑ a, ∑ i ∈ range (S.n ↑a), 1 = ∑ y, ∑ x, if sector y.val = x then 1 else 0
  simp only [sum_ite_eq] at this
  --> this : ∑ a, ∑ i ∈ range (S.n ↑a), 1 = ∑ x, if sector x.val ∈ univ then 1 else 0
  simpa [Fin.sum_univ_four, n_eq] using this.symm

end MaSpace

namespace MaNet
variable (N : MaNet)

theorem val_code : N.val = codeVal 2⁻¹ := by
  ext; /-> x✝ : ℕ  ⊢ N.val x✝ = codeVal 2⁻¹ x✝ -/ simp [val_eq, codeVal, ↓Int.cast_mul, ↓Int.cast_sub, ↓Int.cast_natCast, div_eq_inv_mul]

def sgn (s : ℕ) : ℤ := if N.first s = N.second s then 0 else if s % 4 < 2 then 1 else -1

def nu (s : ℕ) : ℝ := √(N.mu s)

theorem mu_cases (s) : N.mu s = 1 ∨ N.mu s = 2 := by grind [mu_eq]

@[simp] theorem nu_ne (s) : N.nu s ≠ 0 := by simp [nu]; /-> ⊢ ¬N.mu s = 0 -/ grind [mu_eq]

theorem mu_nu (s) : (N.mu s : ℝ) = N.nu s ^ 2 := by simp [nu]

theorem inv_mu {i : R} (hi : 2 * i = 1) (s) : N.mu s * i ^ (N.mu s - 1) = 1 := by cases N.mu_cases s <;> simp [*]

theorem inv_nu (s) : (2⁻¹ : ℝ) ^ (N.mu s - 1) = (N.nu s ^ 2)⁻¹ := by rw [← mu_nu]; /-> ⊢ 2⁻¹ ^ (N.mu s - 1) = (↑(N.mu s))⁻¹ -/ cases N.mu_cases s <;> simp [*]

/-- The product of `f` with the basis vector `s`. -/
def pair (s : ℕ) (f : ℕ → R) : R := f (N.first s) + N.sgn s * f (N.second s)

def basis (s x : ℕ) : R := N.pair s fun y => if y = x then 1 else 0

theorem sum_basis (s : N.S.Ix) (f : ℕ → R) : ∑ x ∈ range N.size, N.basis s x * f x = N.pair s f := by
  simp [basis, pair, add_mul, sum_add_distrib, N.within s s.lt_top]

theorem sum_pair (t : Finset ι) (s) (c : ι → R) (f : ι → ℕ → R) :
    ∑ i ∈ t, c i * N.pair s (f i) = N.pair s fun x => ∑ i ∈ t, c i * f i x := by
  simp [pair, mul_add, sum_add_distrib, Finset.mul_sum, mul_left_comm]

theorem pair_basis (s t : N.S.Ix) : N.pair s (N.basis t) = if s = t then (N.mu s : R) else 0 := by
  have : (N.pair s (N.basis t) : ℤ) = (if s = t then N.mu s else 0 : ℤ) := Int.cast_injective (α := ℝ) <| by
    --> ⊢ ↑(N.pair s.val (N.basis t.val)) = ↑(if s = t then ↑(N.mu s.val) else 0)
    simpa [pair, basis, sgn, E_eq, sign_eq, MaSpace.Ix.ext_iff] using t.all (s.all N.orth)
  simpa [pair, basis] using congrArg (Int.cast (R := R)) this

theorem complete {i : R} (hi : 2 * i = 1) (x y : Fin N.size) :
    ∑ s : N.S.Ix, N.basis s x * i ^ (N.mu s - 1) * N.basis s y = if x = y then 1 else 0 := by
  refine congrFun₂ ((mul_eq_one_comm_of_equiv (A := of fun (s : N.S.Ix) (y : Fin N.size) => (N.basis s y : R))
    (B := of fun x s => N.basis s x * i ^ (N.mu s - 1)) (Fintype.equivFinOfCardEq (N.S.card_eq.trans N.sizes.2))).1 ?_) x y
  --> ⊢ ((of fun s y => N.basis s.val ↑y) * of fun x s => N.basis s.val ↑x * i ^ (N.mu s.val - 1)) = 1
  ext s t
  --> s t : N.S.Ix
  --> ⊢ ((of fun s y => N.basis s.val ↑y) * of fun x s => N.basis s.val ↑x * i ^ (N.mu s.val - 1)) s t = 1 s t
  refine (sum_range fun x => N.basis s x * (N.basis t x * i ^ _)).symm.trans ?_
  --> ⊢ ∑ i_1 ∈ range N.size, N.basis s.val i_1 * (N.basis t.val i_1 * i ^ (N.mu t.val - 1)) = 1 s t
  simp +contextual [← mul_assoc, ← Finset.sum_mul, sum_basis, pair_basis, N.inv_mu hi, one_apply]

theorem parseval {i : R} (hi : 2 * i = 1) (f g : ℕ → R) :
    ∑ s : N.S.Ix, N.pair s f * i ^ (N.mu s - 1) * N.pair s g = ∑ x ∈ range N.size, f x * g x := by
  simp only [← sum_basis, sum_range]
  --> ⊢ ∑ x, (∑ i, N.basis x.val ↑i * f ↑i) * i ^ (N.mu x.val - 1) * ∑ i, N.basis x.val ↑i * g ↑i = ∑ i, f ↑i * g ↑i
  trans ∑ x : Fin N.size, ∑ y : Fin N.size, f x * g y * if x = y then 1 else 0
  --> ⊢ … = ∑ x, ∑ y, f ↑x * g ↑y * if x = y then 1 else 0
  · simp only [← N.complete hi]
    --> ⊢ … = ∑ x, ∑ x_1, f ↑x * g ↑x_1 * ∑ s, N.basis s.val ↑x * i ^ (N.mu s.val - 1) * N.basis s.val ↑x_1
    sums x 2, y 1, s 0
    --> x : Fin N.size;  a✝² : x ∈ univ;  y : Fin N.size;  a✝¹ : y ∈ univ;  s : N.S.Ix;  a✝ : s ∈ univ
    --> ⊢ N.basis s.val ↑x * f ↑x * i ^ (N.mu s.val - 1) * (N.basis s.val ↑y * g ↑y) = f ↑x * g ↑y * (… * N.basis s.val ↑y)
    ring
  --> ⊢ (∑ x, ∑ y, f ↑x * g ↑y * if x = y then 1 else 0) = ∑ i, f ↑i * g ↑i
  · simp

def bra (i : R) (p l u r d : ℕ) : R :=
  ∑ m ∈ range 2, N.mid N.k p m (l / N.D) (u / N.D) (r / N.D) (d / N.D) * codeVal i (N.A m (l % N.D) (u % N.D) (r % N.D) (d % N.D))

def plain (i : R) (l u r d : ℕ) : R :=
  ∑ p ∈ range 2, codeVal i (N.A p (l / N.D2) (u / N.D2) (r / N.D2) (d / N.D2)) * N.bra i p (l % N.D2) (u % N.D2) (r % N.D2) (d % N.D2)

def bar (i : R) (l u r d : ℕ) : R := N.pair u fun u => N.pair r fun r => N.pair l fun l => N.pair d fun d => N.plain i l u r d

/-- `A (11 t)^k A` in the orthonormal sector basis: see MaSand.lean. -/
def ten (l u r d : N.S.Ix) : ℝ := N.bar 2⁻¹ l u r d / (N.nu l * N.nu u * N.nu r * N.nu d)

theorem D_pos : 0 < N.D := Nat.pos_of_mul_pos_right (b := N.D2) (by simp [← N.size_eq, ← N.sizes.2, N.S.sizes])

theorem D2_pos : 0 < N.D2 := by simp [D2_eq, D_pos]

theorem sum_size (f : ℕ → M) : ∑ x ∈ range N.size, f x = ∑ i ∈ range N.D, ∑ j ∈ range N.D2, f (i * N.D2 + j) := by
  rw [size_eq]
  --> ⊢ ∑ x ∈ range (N.D * N.D2), f x = ∑ i ∈ range N.D, ∑ j ∈ range N.D2, f (i * N.D2 + j)
  induction N.D <;> simp [add_one_mul, sum_range_add, *]

theorem digits (i) {j} (h : j ∈ range N.D2) : (i * N.D2 + j) / N.D2 = i ∧ (i * N.D2 + j) % N.D2 = j :=
  (Nat.div_mod_unique N.D2_pos).2 (by grind)

end MaNet

namespace MaState
variable (X : MaState)

def upper (i : R) (s u v : ℕ) : R := if sector s = sector u ^^^ sector v ∧ s / 4 < X.len u v then
  i ^ (X.unit u v % 64) * ((X.raw u v (s / 4) % 2 ^ 63 : ℕ) - (X.zero u v % 2 ^ 63 : ℕ) : ℤ) else 0

def entry (i : R) (s u v : ℕ) : R := X.upper i s (min u v) (max u v)

def B (s : X.N.S.Ix) : Matrix X.C.Ix X.C.Ix ℝ := of fun u v => X.N.nu s * X.entry 2⁻¹ s u v

theorem entry_comm (i : R) (s u v) : X.entry i s u v = X.entry i s v u := by rw [entry, min_comm, max_comm, entry]

theorem B_symm (s) : (X.B s).IsSymm := .ext fun _ _ => congrArg (X.N.nu s * ·) (X.entry_comm ..)

theorem xor_min_max (u v) : sector (min u v) ^^^ sector (max u v) = sector u ^^^ sector v := by
  have : ∀ a b : Fin 4, a ^^^ b = b ^^^ a := by decide
  obtain h | h := le_total u v <;> simp [h, this]

theorem entry_zero (i : R) {s u v} (h : sector s ≠ sector u ^^^ sector v) : X.entry i s u v = 0 := by
  simp [entry, upper, xor_min_max, h]

theorem B_zero {s : X.N.S.Ix} {u v : X.C.Ix} (h : sector s ≠ sector u ^^^ sector v) : X.B s u v = 0 := by
  simp [B, X.entry_zero _ h]

theorem sum_upper (i : R) (u v) (f : ℕ → R → M) (h : ∀ s, f s 0 = 0) : ∑ s : X.N.S.Ix, f s (X.upper i s u v) =
    ∑ j ∈ range (X.len u v), f (4 * j + X.C.xor u v) (i ^ (X.unit u v % 64) * ((X.raw u v j % 2 ^ 63 : ℕ) - (X.zero u v % 2 ^ 63 : ℕ))) := by
  have e (j : ℕ) (a : Fin 4) : (4 * j + a) / 4 = j := by omega
  have := X.N.S.sum_prefix (sector u ^^^ sector v) (n := X.len u v) (fun s => f s
    (i ^ (X.unit u v % 64) * ((X.raw u v (s / 4) % 2 ^ 63 : ℕ) - (X.zero u v % 2 ^ 63 : ℕ)))) (by rw [len_eq, MaSpace.xor_val]; /-> ⊢ (if v < u ∨ X.C.has u = 0 ∨ X.C.has v = 0 then 0 else min (X.length u v) (X.N.S.n ↑(sector u ^^^ sector v))) ≤ X.N.S.n ↑(sector u ^^^ sector v) -/ split <;> simp)
  --> this : ∑ i_1 ∈ range (X.len u v), f (4 * i_1 + ↑(sector u ^^^ sector v)) (i ^ (X.unit u v % 64) * (↑(X.raw u v ((4 * i_1 + ↑(sector u ^^^ sector v)) / 4) % 2 ^ 63) - ↑(X.zero u v % 2 ^ 63))) = ∑ u_1, if sector u_1.val = sector u ^^^ sector v ∧ u_1.val / 4 < X.len u v then f u_1.val (i ^ (X.unit u v % 64) * (↑(X.raw u v (u_1.val / 4) % 2 ^ 63) - ↑(X.zero u v % 2 ^ 63))) else 0
  simpa only [upper, apply_ite (f _), h, e, MaSpace.xor_val, Int.cast_sub, Int.cast_natCast] using this.symm

end MaState

namespace MaSquares
variable {X : MaState} (Q : MaSquares)

theorem entry_spec (h : Q.X = X) {s : X.N.S.Ix} {u v : X.C.Ix} (hs : sector s = sector u ^^^ sector v) :
    X.B s u v = √(X.N.mu s) * Q.entry u v (s / 4) := by
  simp [MaState.B, MaState.entry, MaState.upper, MaState.xor_min_max, MaNet.nu, entry_eq, h, hs, ↓Int.cast_sub, ↓Int.cast_natCast, ↓mul_comm _ (Q.scale _), scale_eq]

theorem sq_spec (h : Q.X = X) (u v : X.C.Ix) : Q.sq u v = ∑ s, X.B s u v ^ 2 := by
  simp only [sq_eq, column_eq, MaState.B, MaState.entry, of_apply]
  --> ⊢ Q.upper (min u.val v.val) (max u.val v.val) (Q.clipped (min u.val v.val) (max u.val v.val)) = ∑ s, (X.N.nu s.val * X.upper 2⁻¹ s.val (min u.val v.val) (max u.val v.val)) ^ 2
  generalize min u.1 v = a, max u.1 v = b
  --> a b : ℕ  ⊢ Q.upper a b (Q.clipped a b) = ∑ s, (X.N.nu s.val * X.upper 2⁻¹ s.val a b) ^ 2
  have e (x y) : (Q.dist x y : ℝ) ^ 2 = ((x % 2 ^ 63 : ℕ) - (y % 2 ^ 63 : ℕ) : ℝ) ^ 2 := by simp [dist_eq, max_sub_min_eq_abs']
  have l (i) : Q.limb a b i = ∑ j ∈ range (X.len a b), X.N.mu (4 * j + X.C.xor a b) * Q.piece (Q.dist (X.raw a b j) (X.zero a b)) i := by
    simp only [limb_eq, limb_b_eq, limb_o_eq, h]
  have (lt : Q.limb a b 3 < 2 ^ 52) :
      Q.limb a b 3 = ∑ j ∈ range (X.len a b), X.N.mu (4 * j + X.C.xor a b) * Q.dist (X.raw a b j) (X.zero a b) ^ 2 := by
    simp only [l, piece_eq, if_true] at lt ⊢
    --> lt : ∑ x ∈ range (X.len a b), X.N.mu (4 * x + X.C.xor a b) * (min (Q.dist (X.raw a b x) (X.zero a b)) (2 ^ 26) * min (Q.dist (X.raw a b x) (X.zero a b)) (2 ^ 26)) < 2 ^ 52
    --> ⊢ ∑ x ∈ range (X.len a b), X.N.mu (4 * x + X.C.xor a b) * (min (Q.dist (X.raw a b x) (X.zero a b)) (2 ^ 26) * min (Q.dist (X.raw a b x) (X.zero a b)) (2 ^ 26)) = …
    refine sum_congr rfl fun j hj => ?_
    --> j : ℕ;  hj : j ∈ range (X.len a b)
    --> ⊢ X.N.mu (4 * j + X.C.xor a b) * (min (Q.dist (X.raw a b j) (X.zero a b)) (2 ^ 26) * min (Q.dist (X.raw a b j) (X.zero a b)) (2 ^ 26)) = …
    grw [← single_le_sum (by simp) hj, ← Nat.le_mul_of_pos_left _ (by grind [MaNet.mu_eq])] at lt
    --> lt : min (Q.dist (X.raw a b j) (X.zero a b)) (2 ^ 26) * min (Q.dist (X.raw a b j) (X.zero a b)) (2 ^ 26) < 2 ^ 52
    have := Nat.mul_self_lt_mul_self_iff (n := 2 ^ 26) |>.1 lt
    --> this : min (Q.dist (X.raw a b j) (X.zero a b)) (2 ^ 26) < 2 ^ 26
    rw [min_eq_left (by omega), _root_.sq]
  trans Q.scale (X.unit a b % 64 * 2) * (∑ j ∈ range (X.len a b), X.N.mu (4 * j + X.C.xor a b) * Q.dist (X.raw a b j) (X.zero a b) ^ 2 : ℕ)
  --> ⊢ Q.upper a b (Q.clipped a b) = Q.scale (X.unit a b % 64 * 2) * ↑(∑ j ∈ range (X.len a b), X.N.mu (4 * j + X.C.xor a b) * Q.dist (X.raw a b j) (X.zero a b) ^ 2)
  · rw [upper_eq, clipped_eq, h]
    --> ⊢ (Q.scale ((if X.len a b = 0 then 0 else min (Q.limb a b 3) (2 ^ 52) * 64 + X.unit a b % 64) % 64 * 2) * if (if X.len a b = 0 then 0 else min (Q.limb a b 3) (2 ^ 52) * 64 + X.unit a b % 64) < 2 ^ 58 then ↑((if X.len a b = 0 then 0 else min (Q.limb a b 3) (2 ^ 52) * 64 + X.unit a b % 64) / 64) else ↑(Q.limb a b 0) + (↑(Q.limb a b 1) + ↑(Q.limb a b 2) * ↑(2 ^ 25)) * ↑(2 ^ 27)) = …
    by_cases z : X.len a b = 0; /-> z : X.len a b = 0 -/ simp [z]
    --> z : ¬X.len a b = 0
    rw [if_neg z, Nat.mul_add_mod_self_right, Nat.mod_mod]
    --> ⊢ (Q.scale (X.unit a b % 64 * 2) * if … < 2 ^ 58 then ↑((min (Q.limb a b 3) (2 ^ 52) * 64 + X.unit a b % 64) / 64) else …) = …
    split_ifs
    --> h✝ : min (Q.limb a b 3) (2 ^ 52) * 64 + X.unit a b % 64 < 2 ^ 58
    --> ⊢ Q.scale (X.unit a b % 64 * 2) * … = …
    · congr 2; /-> ⊢ … / 64 = ∑ j ∈ range (X.len a b), … -/ omega
    --> h✝ : ¬min (Q.limb a b 3) (2 ^ 52) * 64 + X.unit a b % 64 < 2 ^ 58
    --> ⊢ Q.scale (X.unit a b % 64 * 2) * (↑(Q.limb a b 0) + …) = …
    congr 1; norm_cast
    --> ⊢ Q.limb a b 0 + (Q.limb a b 1 + Q.limb a b 2 * 2 ^ 25) * 2 ^ 27 = ∑ j ∈ range (X.len a b), …
    simp only [l, sum_mul, ← sum_add_distrib]
    --> ⊢ ∑ x ∈ range (X.len a b), (X.N.mu (4 * x + X.C.xor a b) * Q.piece (Q.dist (X.raw a b x) (X.zero a b)) 0 + (X.N.mu (4 * x + X.C.xor a b) * Q.piece (Q.dist (X.raw a b x) (X.zero a b)) 1 + X.N.mu (4 * x + X.C.xor a b) * Q.piece (Q.dist (X.raw a b x) (X.zero a b)) 2 * 2 ^ 25) * 2 ^ 27) = …
    congr! 1
    --> a✝ : x✝ ∈ range (X.len a b)
    --> ⊢ X.N.mu (4 * x✝ + X.C.xor a b) * Q.piece (Q.dist (X.raw a b x✝) (X.zero a b)) 0 + (X.N.mu (4 * x✝ + X.C.xor a b) * Q.piece (Q.dist (X.raw a b x✝) (X.zero a b)) 1 + X.N.mu (4 * x✝ + X.C.xor a b) * Q.piece (Q.dist (X.raw a b x✝) (X.zero a b)) 2 * 2 ^ 25) * 2 ^ 27 = X.N.mu (4 * x✝ + X.C.xor a b) * Q.dist (X.raw a b x✝) (X.zero a b) ^ 2
    generalize Q.dist _ _ = x
    --> x : ℕ
    --> ⊢ X.N.mu (4 * x✝ + X.C.xor a b) * Q.piece x 0 + (X.N.mu (4 * x✝ + X.C.xor a b) * Q.piece x 1 + X.N.mu (4 * x✝ + X.C.xor a b) * Q.piece x 2 * 2 ^ 25) * 2 ^ 27 = X.N.mu (4 * x✝ + X.C.xor a b) * x ^ 2
    conv_rhs => rw [← x.div_add_mod (2 ^ 26)]
    --> ⊢ … = X.N.mu (4 * x✝ + X.C.xor a b) * (2 ^ 26 * (x / 2 ^ 26) + x % 2 ^ 26) ^ 2
    simp [piece_eq]; /-> ⊢ X.N.mu (4 * x✝ + X.C.xor a b) * (x % 67108864 * (x % 67108864)) + (X.N.mu (4 * x✝ + X.C.xor a b) * (x % 67108864 * (x / 67108864)) + X.N.mu (4 * x✝ + X.C.xor a b) * (x / 67108864 * (x / 67108864)) * 33554432) * 134217728 = X.N.mu (4 * x✝ + X.C.xor a b) * (67108864 * (x / 67108864) + x % 67108864) ^ 2 -/ ring
  --> ⊢ Q.scale (X.unit a b % 64 * 2) * ↑(∑ j ∈ range (X.len a b), X.N.mu (4 * j + X.C.xor a b) * Q.dist (X.raw a b j) (X.zero a b) ^ 2) = …
  rw [X.sum_upper _ a b (fun s x => (X.N.nu s * x) ^ 2) (by simp), scale_eq]
  --> ⊢ 1 / 2 ^ (X.unit a b % 64 * 2) * … = ∑ j ∈ range (X.len a b), (X.N.nu (4 * j + X.C.xor a b) * (2⁻¹ ^ (X.unit a b % 64) * (↑(X.raw a b j % 2 ^ 63) - ↑(X.zero a b % 2 ^ 63)))) ^ 2
  push_cast [e, one_div, MaNet.mu_nu, mul_pow, inv_pow]
  --> ⊢ (2 ^ (X.unit a b % 64 * 2))⁻¹ * ∑ x ∈ range (X.len a b), X.N.nu (4 * x + X.C.xor a b) ^ 2 * (↑(X.raw a b x % 9223372036854775808) - ↑(X.zero a b % 9223372036854775808)) ^ 2 = ∑ x ∈ range (X.len a b), X.N.nu (4 * x + X.C.xor a b) ^ 2 * (((2 ^ (X.unit a b % 64)) ^ 2)⁻¹ * (↑(X.raw a b x % 9223372036854775808) - ↑(X.zero a b % 9223372036854775808)) ^ 2)
  sums j 0
  --> j : ℕ;  a✝ : j ∈ range (X.len a b)
  --> ⊢ (2 ^ (X.unit a b % 64 * 2))⁻¹ * (X.N.nu (4 * j + X.C.xor a b) ^ 2 * (↑(X.raw a b j % 9223372036854775808) - ↑(X.zero a b % 9223372036854775808)) ^ 2) = X.N.nu (4 * j + X.C.xor a b) ^ 2 * (((2 ^ (X.unit a b % 64)) ^ 2)⁻¹ * (↑(X.raw a b j % 9223372036854775808) - ↑(X.zero a b % 9223372036854775808)) ^ 2)
  ring

theorem dead {u v} (h : Q.live u v = 0) : Q.sq u v = 0 := by
  rw [live_eq] at h
  --> h : Q.column v u / 64 = 0
  rw [sq_eq, upper_eq, if_pos (by omega), h, Nat.cast_zero, mul_zero]

end MaSquares
end Ice
end
end

section -- Ice.Encl
/-! Enclosures of `log kappa`, `gam0` and `gam2` from the traces of stage 2 (owner: helper2). -/

noncomputable section
namespace Ice.Encl
open Matrix Finset

variable (P : Encl)

abbrev Ix := P.X.C.Ix

def traces : Traces P.X.N.S.Ix P.Ix :=
  ⟨P.X.N.ten, P.X.B, (P.w 0 ·), (P.w 1 ·), (P.w 2 ·), (P.w 3 ·), (P.w 4 ·), (P.w 5 ·), (P.w 6 ·), (P.w 7 ·), (P.w 8 ·), (P.w 9 ·), (P.w 10 ·),
    (P.w 11 ·), (P.w 12 ·), (P.w 13 ·), (P.w 14 ·), (P.w 15 ·), (P.w 16 ·), fun i => P.cls i.1 i.2, P.k, P.K⟩

def root (u : P.Ix) := √(P.g u)

/-- The certificate is `(U.N, U.c)`. -/
def U := P.traces.gauge P.root

structure Ok (β : P.X.N.S.Ix → ℝ) : Prop where
  d4 : D4 P.U.a
  damps : Damps P.U.a β
  sq (u v : P.Ix) : P.sq u v = ∑ s, P.X.B s u v ^ 2
  dead (u v) : P.live u v = 0 → P.sq u v = 0
  main : P.main = P.traces.main
  spill : P.spill = P.traces.spill 6
  peel : P.peel = P.traces.peel
  tail : ∀ j < 2, P.tail j = P.traces.tail j
  gram : ∀ j < 5, P.gram j = gramTrace P.X.B (P.gw j 0 ·) (P.gw j 1 ·) (P.gw j 2 ·) (P.gw j 3 ·) (if j % 4 = 0 then 1 else β)

abbrev V := Vmat P.U.N P.U.c
abbrev H := Hmat P.U.a P.U.N
abbrev Y (w) := resid (P.H w) P.V (P.U.S * P.U.C)
abbrev VSV (c) := Vmat P.U.N c * diagonal P.U.S * (Vmat P.U.N c)ᵀ
abbrev shift := P.H (P.U.zB - P.U.zA) + (P.VSV P.U.cD - P.VSV P.U.c)
abbrev Delta := P.U.D + P.shift
abbrev E0 := P.Vᵀ * P.V - diagonal fun u : P.Ix => P.diag u

theorem g_pos (u : P.Ix) : 0 < P.g u := (u.all P.exact).1

theorem root_ne (u) : P.root u ≠ 0 := (Real.sqrt_pos.2 (P.g_pos u)).ne'

@[local simp] theorem root_sq (u) : P.root u ^ 2 = P.g u := Real.sq_sqrt (P.g_pos u).le

theorem w_zero (u : P.Ix) : P.w 0 u = P.g u * P.w 1 u := by
  have := P.g_pos u
  --> this : 0 < P.g u.val
  rw [g_eq, if_neg u.has] at this ⊢
  --> this : 0 < P.w 0 u.val / P.w 1 u.val  ⊢ P.w 0 u.val = P.w 0 u.val / P.w 1 u.val * P.w 1 u.val
  exact (div_mul_cancel₀ _ fun h => by simp [h] at this).symm

theorem U_z : P.U.z = P.U.c := by ext u; /-> u : P.Ix  ⊢ P.U.z u = P.U.c u -/ simp [U, Traces.gauge, traces, w_zero, (P.g_pos u).ne']

theorem U_S (u : P.Ix) : P.S u = P.U.S u := by simp [U, Traces.gauge, traces, S_eq]

theorem split : P.U.zB + P.U.zL = P.U.c := P.U_z ▸ funext fun u => (add_div ..).symm.trans (congrArg (· / _) (u.all P.exact).2.1)

theorem ww_root (i j) (u : P.Ix) : P.ww i j u = P.w i u / P.root u * (P.w j u / P.root u) := by rw [div_mul_div_comm, ← _root_.sq, root_sq, ww_eq]

theorem wdot_S {ι : Type} [Fintype ι] (X Y : Matrix ι P.Ix ℝ) : P.s * wdot 1 P.U.S X Y = wdot 1 (P.U.w1 * P.U.w3) X Y := by
  have e (u) : P.U.w1 u * P.U.w3 u = P.s * P.U.S u := (P.ww_root ..).symm.trans (by rw [ww_eq, (u.all P.exact).2.2.1, ← U_S, S_eq, mul_div])
  simp [wdot, e, mul_sum, mul_assoc]

structure State (u : P.Ix) : Prop where
  g : |P.U.g u - 1| ≤ P.eps
  gA : |P.U.gA u ^ 2 - 1| ≤ P.eps
  gC : 1 ≤ P.U.gC u ^ 2
  mu : P.U.S u * P.U.C u ≤ P.M
  w0 : P.hint 10 ≤ P.U.w0 u ^ 2
  w2 : P.hint 11 ≤ P.U.w1 u ^ 2 + P.U.w2 u ^ 2 + P.U.w3 u ^ 2
  cls : ∀ c < 5, P.s * (P.U.S u * P.U.C u) + (if u.1 = 0 then P.hint 22 else 0) + |P.k 4 c * (P.U.w2 u * P.U.w3 u)| * P.eps ≤ P.k 4 c * (P.U.w2 u * P.U.w3 u) ∧
    P.paid (1 + P.hint 7) - P.paid 0 ≤ P.k 5 c * (1 - P.eps) * P.U.w0 u ^ 2

theorem state (u) : P.State u := by
  have := u.all P.states
  simp only [ww_root, ← _root_.sq, U_S, ← root_sq] at this
  obtain ⟨a, b, c, d, e, f, g⟩ := this
  --> a : |P.w 7 u.val / P.root u ^ 2 - 1| ≤ P.eps;  b : |(P.w 8 u.val / P.root u) ^ 2 - 1| ≤ P.eps
  --> c : 1 ≤ (P.w 9 u.val / P.root u) ^ 2;  d : P.U.S u * P.w 6 u.val ≤ P.M
  --> e : P.hint 10 ≤ (P.w 10 u.val / P.root u) ^ 2
  --> f : P.hint 11 ≤ (P.w 11 u.val / P.root u) ^ 2 + (P.w 12 u.val / P.root u) ^ 2 + (P.w 13 u.val / P.root u) ^ 2
  --> g : ∀ c < 5, (P.s * (P.U.S u * P.w 6 u.val) + if u.val = 0 then P.hint 22 else 0) + |P.k 4 c * (P.w 12 u.val / P.root u * (P.w 13 u.val / P.root u))| * P.eps ≤ P.k 4 c * (P.w 12 u.val / P.root u * (P.w 13 u.val / P.root u)) ∧ P.paid (1 + P.hint 7) - P.paid 0 ≤ P.k 5 c * (1 - P.eps) * (P.w 10 u.val / P.root u) ^ 2
  exact ⟨a, b, c, d, e, f, g⟩

theorem cls_lt (i) : P.U.cls i < 5 := (i.1.all P.rows i.2 i.2.lt_top).trans_le (by split <;> decide)

theorem out_le (i) : P.out (P.U.cls i) ∈ Set.Icc 0 (P.out (P.cls i.1 0)) := by
  have : P.U.cls i < _ := i.1.all P.rows i.2 i.2.lt_top
  --> this : P.U.cls i < if P.cls i.1.val 0 < 3 then 3 else 5
  simp only [out_eq, Set.mem_Icc]; /-> ⊢ (0 ≤ if P.U.cls i < 3 then 0 else 1) ∧ (if P.U.cls i < 3 then 0 else 1) ≤ if P.cls i.1.val 0 < 3 then 0 else 1 -/ grind

theorem pos (j) (h : j < 24 := by omega) : 0 < P.hint j := P.hints j h

theorem sign : P.s = 1 ∨ P.s = -1 := by rw [s_eq]; /-> ⊢ (if P.up = 0 then -1 else 1) = 1 ∨ (if P.up = 0 then -1 else 1) = -1 -/ split <;> simp

theorem symm (s) : (P.U.N s).IsSymm := regauge_symm P.X.B_symm ..

theorem gain_pos {i s} (hi : i < 2) (hs : s = 1 ∨ s = -1) (h : 0 ≤ P.moved i) : 0 < 1 + s * P.beta i ∧ 0 < 1 - s * P.beta i ∧ 0 < P.gain i s := by
  have : 0 < P.beta i := by have := P.pos i; have := P.pos (i + 2); rw [beta_eq]; /-> this✝ : 0 < P.hint i;  this : 0 < P.hint (i + 2)  ⊢ 0 < P.hint i + P.moved i / (2 * P.hint i * P.hint (i + 2)) -/ positivity
  have : P.beta i < 1 := by interval_cases i <;> simp [P.small]
  have : 0 < 1 + s * P.beta i ∧ 0 < 1 - s * P.beta i := by obtain rfl | rfl := hs <;> constructor <;> linarith
  exact ⟨this.1, this.2, P.gain_eq .. ▸ div_pos this.1 this.2⟩

theorem move {i s} {H E : Matrix (P.Ix × P.X.N.S.Ix) _ ℝ} (hi : i < 2) (hs : s = 1 ∨ s = -1) (hH : H.IsSymm) (hE : E.IsSymm)
    (h : frob2 E ≤ P.moved i) {V : Matrix (P.Ix × P.X.N.S.Ix) P.Ix ℝ} {x y} (hy : s * frob2 (resid H V (P.U.S * P.U.C)) + P.cost i s x ≤ y)
    (hx : frob2 (E * V) ≤ x) : s * frob2 (resid (H + E) V (P.U.S * P.U.C)) ≤ P.gain i s * y := by
  obtain ⟨_, b, _⟩ := P.gain_pos hi hs ((frob2_nonneg _).trans h)
  --> left✝ : 0 < 1 + s * P.beta i;  b : 0 < 1 - s * P.beta i;  right✝ : 0 < P.gain i s
  have s2 := sq_eq_one_iff.2 hs
  --> s2 : s ^ 2 = 1
  have a := P.pos i
  --> a : 0 < P.hint i
  have : 0 ≤ P.M := by have := P.pos 4; rw [M_eq, eps_eq]; /-> this : 0 < P.hint 4  ⊢ 0 ≤ |P.mu| * (1 + P.hint 4) -/ positivity
  have := resid_move hH hE V (m := P.U.S * P.U.C) (P.state · |>.mu) h a (P.pos (i + 2)) s2
  --> this : (s - (P.hint i + P.moved i / (2 * P.hint i * P.hint (i + 2)))) * frob2 (resid (H + E) V (P.U.S * P.U.C)) ≤ (s + (P.hint i + P.moved i / (2 * P.hint i * P.hint (i + 2)))) * frob2 (resid H V (P.U.S * P.U.C)) + (2 * P.M * frob2 (E * V) + P.moved i * P.hint (i + 2)) / P.hint i
  grw [← beta_eq, hx] at this
  --> this : (s - P.beta i) * … ≤ (s + P.beta i) * frob2 (resid H V (P.U.S * P.U.C)) + (2 * P.M * x + P.moved i * P.hint (i + 2)) / P.hint i
  grw [← hy, gain_eq, div_mul_eq_mul_div, le_div_iff₀ b, cost_eq, mul_add, mul_div_cancel₀ _ (by positivity)]
  --> ⊢ … * (1 - s * P.beta i) ≤ (1 + s * P.beta i) * (s * frob2 (resid H V (P.U.S * P.U.C))) + (2 * P.M * x + P.moved i * P.hint (i + 2)) / P.hint i
  linear_combination this - P.beta i * (frob2 (resid (H + E) V (P.U.S * P.U.C)) + frob2 (resid H V (P.U.S * P.U.C))) * s2

namespace Ok
variable {P β} (h : P.Ok β)
include h

theorem H_symm (w) : (P.H w).IsSymm := Hmat_isSymm h.d4 P.symm

theorem D_symm : P.U.D.IsSymm := (h.H_symm _).sub (by simp [Matrix.IsSymm, Matrix.mul_assoc])

theorem shift_symm : P.shift.IsSymm := (h.H_symm _).add (by simp [Matrix.IsSymm, VSV, Matrix.mul_assoc])

theorem col (j) (f : P.Ix → ℝ) : ∑ u, f u * P.col j u = wsq 1 f (Vmat P.U.N ((fun u : P.Ix => P.share j u) / P.root ^ 2)) := by
  have this (u v x) : (if P.live u v = 0 then 0 else x * P.sq u v) = x * P.sq u v := by simp +contextual [h.dead]
  simp only [col_eq, ↓this, mass_eq, ite_mul, zero_mul, MaSpace.sum_has, h.sq, ← root_sq, wsq, wdot, Fintype.sum_prod_type]
  --> ⊢ ∑ x, f x * (P.root x ^ 2 * ∑ x_1, P.share j x_1.val ^ 2 / P.root x_1 ^ 2 * ∑ s, P.X.B s x_1 x ^ 2) = ∑ x, ∑ y, ∑ j_1, 1 (x, y) * f j_1 * (Vmat P.U.N … (x, y) j_1 * Vmat P.U.N ((fun u => P.share j u.val) / P.root ^ 2) (x, y) j_1)
  sums u 1, s 1, v 0
  --> u : P.X.C.Ix;  a✝² : u ∈ univ;  s : P.X.N.S.Ix;  a✝¹ : s ∈ univ;  v : P.Ix;  a✝ : v ∈ univ
  --> ⊢ f v * (P.root v ^ 2 * (P.share j u.val ^ 2 / P.root u ^ 2 * P.X.B s u v ^ 2)) = 1 (u, s) * f v * (Vmat P.U.N … (u, s) v * Vmat P.U.N … (u, s) v)
  dsimp [U, Traces.gauge, traces, regauge, Vmat]; /-> ⊢ … = 1 * f v * (P.share j u.val / P.root u ^ 2 * (P.root u * P.root v * P.X.B s u v) * (P.share j u.val / P.root u ^ 2 * (P.root u * P.root v * P.X.B s u v))) -/ field [P.root_ne]

theorem col0 (f : P.Ix → ℝ) : ∑ u, f u * P.col 0 u = wsq 1 f P.V := by simp only [h.col, share_eq, V, ← U_z]; /-> ⊢ wsq 1 f (Vmat P.U.N ((fun u => if 0 < 2 then P.w (3 * 0) u.val else P.g u.val * (P.w 1 u.val - P.w 16 u.val)) / P.root ^ 2)) = wsq 1 f (Vmat P.U.N P.U.z) -/ rfl

theorem fro_col (f : P.Ix → ℝ) : √(∑ u, f u ^ 2 * P.col 0 u) = fro (P.V * diagonal f) := by rw [h.col0, fro_mul_diagonal]

theorem gram' (j) (hj : j < 4 := by decide) : P.gram (j + 1) = gramTrace P.U.N ([P.U.zL, P.U.zB - P.U.zA, P.U.zA, P.U.S].getD j 0)
    ((fun u : P.Ix => P.gw (j + 1) 1 u) / P.root ^ 2) (P.gw (j + 1) 2 ·) 0 (if (j + 1) % 4 = 0 then 1 else β) := by
  rw [h.gram _ (by omega), gramTrace_regauge P.root_ne]
  --> ⊢ gramTrace (regauge P.root P.X.B) ((fun x => P.gw (j + 1) 0 x.val) / P.root ^ 2) ((fun x => P.gw (j + 1) 1 x.val) / P.root ^ 2) (fun x => P.gw (j + 1) 2 x.val) (P.root ^ 2 * fun x => P.gw (j + 1) 3 x.val) (if (j + 1) % 4 = 0 then 1 else β) = …
  have e (u : P.Ix) := (u.all P.grams).2 j hj
  --> e : ∀ (u : P.Ix), (P.gw (j + 1) 0 u.val = if j = 0 then P.w 3 u.val else if j = 1 then P.w 2 u.val - P.w 4 u.val else P.w (j + 2) u.val) ∧ P.gw (j + 1) 3 u.val = 0 ∧ ((if j < 2 then 1 else P.out (P.cls u.val 0)) * if j < 3 then P.g u.val else P.g u.val * P.w 16 u.val ^ 2) ≤ P.gw (j + 1) 1 u.val * P.gw (j + 1) 2 u.val
  simp only [(e _).1, (e _).2.1]
  --> ⊢ gramTrace (regauge P.root P.X.B) ((fun x => if j = 0 then P.w 3 x.val else if j = 1 then P.w 2 x.val - P.w 4 x.val else P.w (j + 2) x.val) / P.root ^ 2) … (fun x => P.gw (j + 1) 2 x.val) (P.root ^ 2 * fun x => 0) (if (j + 1) % 4 = 0 then 1 else β) = …
  refine congrArg₂ (gramTrace _ · _ _ · _) ?_ (mul_zero _)
  --> ⊢ … / P.root ^ 2 = … j 0
  interval_cases j
  --> hj : 0 < 4
  --> e : ∀ (u : P.Ix), (P.gw (0 + 1) 0 u.val = if 0 = 0 then P.w 3 u.val else if 0 = 1 then P.w 2 u.val - P.w 4 u.val else P.w (0 + 2) u.val) ∧ P.gw (0 + 1) 3 u.val = 0 ∧ ((if 0 < 2 then 1 else P.out (P.cls u.val 0)) * if 0 < 3 then P.g u.val else P.g u.val * P.w 16 u.val ^ 2) ≤ P.gw (0 + 1) 1 u.val * P.gw (0 + 1) 2 u.val
  --> ⊢ (fun x => if 0 = 0 then P.w 3 x.val else if 0 = 1 then P.w 2 x.val - P.w 4 x.val else P.w (0 + 2) x.val) / P.root ^ 2 = … 0 0
  exacts [rfl, funext fun _ => sub_div .., rfl, rfl]

theorem inner (j) (hj : j < 3 := by decide) : let o (i : P.Ix × _) := if j < 2 then 1 else P.out (P.cls i.1 0)
    wsq o o (P.H ([P.U.zL, P.U.zB - P.U.zA, P.U.zA, P.U.S].getD j 0)) ≤ P.gram (j + 1) := by
  rw [h.gram' j (by omega), if_neg (by omega)]
  --> ⊢ let o := …; … ≤ gramTrace P.U.N ([P.U.zL, P.U.zB - P.U.zA, P.U.zA, P.U.S].getD j 0) ((fun u => P.gw (j + 1) 1 u.val) / P.root ^ 2) (fun x => P.gw (j + 1) 2 x.val) 0 β
  refine h.damps.gram_le P.symm _ (o := fun u => if j < 2 then 1 else P.out (P.cls u 0)) fun u => ⟨by rw [out_eq]; positivity, ?_⟩
  --> u : P.Ix  ⊢ (if j < 2 then 1 else P.out (P.cls u.val 0)) ≤ … u * P.gw (j + 1) 2 u.val
  simpa only [Pi.div_apply, Pi.pow_apply, root_sq, div_mul_eq_mul_div, le_div_iff₀ (P.g_pos u), if_pos hj] using ((u.all P.grams).2 j (by omega)).2.2

theorem hB : frob2 (P.H P.U.zL) ≤ P.gram 1 := (wsq_one _).ge.trans (h.inner 0)

theorem E0 : frob2 P.E0 ∈ Set.Icc (P.gram 0 / (1 + P.eps) ^ 2) (P.gram 0 / (1 - P.eps) ^ 2) := by
  have e : P.gram 0 = gramTrace P.U.N P.U.g P.U.z P.U.c (P.diag ·) 1 := by
    simp only [h.gram 0 (by omega), gramTrace_regauge (B := P.X.B) P.root_ne, fun u : P.Ix => (u.all P.grams).1, diag_eq, ← root_sq]; /-> ⊢ gramTrace (regauge P.root P.X.B) ((fun x => P.w 7 x.val) / P.root ^ 2) ((fun x => P.w 0 x.val) / P.root ^ 2) (fun x => P.w 1 x.val) (P.root ^ 2 * fun x => P.gw 0 3 x.val) (if True then 1 else β) = gramTrace P.U.N P.U.g P.U.z P.U.c (fun x => P.root x ^ 2 * P.gw 0 3 x.val) 1 -/ rfl
  have n {s} (hs) := wsq_near (s := s) P.E0 hs P.small.1.le zero_le_one zero_le_one (P.state · |>.g) (P.state · |>.g)
  --> n : ∀ {s : ℝ}, s = 1 ∨ s = -1 → s * (1 - s * P.eps) ^ 2 * wsq 1 1 P.E0 ≤ s * wsq (1 * P.U.g) (1 * P.U.g) P.E0
  have := P.eps_eq ▸ P.pos 4
  --> this : 0 < P.eps
  have := sub_pos.2 P.small.1
  --> this : 0 < 1 - P.eps
  rw [e, U_z, Set.mem_Icc, div_le_iff₀' (by positivity), le_div_iff₀' (by positivity)]
  --> ⊢ gramTrace P.U.N P.U.g P.U.c P.U.c (fun x => P.diag x.val) 1 ≤ (1 + P.eps) ^ 2 * frob2 P.E0 ∧ (1 - P.eps) ^ 2 * frob2 P.E0 ≤ gramTrace P.U.N P.U.g P.U.c P.U.c (fun x => P.diag x.val) 1
  simpa [gramTrace, wsq_one] using And.intro (n (.inr rfl)) (n (.inl rfl))

theorem e0 : fro P.E0 ≤ P.e0 := by grw [e0_eq, fro_eq_sqrt, h.E0.2]

theorem mul_Vt (X : Matrix (P.Ix × P.X.N.S.Ix) P.Ix ℝ) : frob2 (X * P.Vᵀ) ≤ wsq 1 (P.diag ·.1 + P.e0) X := by
  have e : frob2 (X * P.Vᵀ) = wsq 1 (P.diag ·.1) X + wdot 1 1 X (X * P.E0) := by
    simp [← wsq_one, wdot_eq_trace, Matrix.mul_sub, Matrix.mul_assoc, trace_mul_comm P.V]
  have := fro_nonneg X
  --> this : 0 ≤ fro X
  grw [e, le_abs_self (wdot 1 1 ..), wdot_le_fro, fro_mul_le, h.e0, ← mul_assoc, ← _root_.sq, fro_sq, ← wsq_one, mul_comm]
  --> ⊢ wsq 1 (fun x => P.diag x.val) X + P.e0 * wsq 1 1 X ≤ wsq 1 (fun x => P.diag x.val + P.e0) X
  simp [wdot, add_mul, sum_add_distrib, mul_sum]

theorem hA : fro P.shift ≤ P.hA := by
  let E := Vmat P.U.N (P.U.c - P.U.cD)
  have e : P.VSV P.U.cD - P.VSV P.U.c = E * diagonal P.U.S * Eᵀ - (E * diagonal P.U.S * P.Vᵀ + (E * diagonal P.U.S * P.Vᵀ)ᵀ) := by
    simp [VSV, show Vmat P.U.N P.U.cD = P.V - E by ext; simp [E, Vmat, sub_mul], Matrix.mul_sub, Matrix.sub_mul, Matrix.mul_assoc]
    --> ⊢ P.V * (diagonal P.U.S * P.Vᵀ) - E * (diagonal P.U.S * P.Vᵀ) - (P.V * (diagonal P.U.S * Eᵀ) - E * (diagonal P.U.S * Eᵀ)) - Vmat P.U.N P.U.c * (diagonal P.U.S * (Vmat P.U.N P.U.c)ᵀ) = E * (diagonal P.U.S * Eᵀ) - (E * (diagonal P.U.S * P.Vᵀ) + P.V * (diagonal P.U.S * Eᵀ))
    abel
  have s (f : P.Ix → ℝ) : ∑ u, f u * P.col 2 u = wsq 1 f E := (h.col ..).trans (congrArg (wsq 1 _ <| Vmat _ ·) (by ext; simp [share_eq, (P.g_pos _).ne']; /-> f : P.Ix → ℝ;  x✝ : P.Ix  ⊢ P.w 1 x✝.val - P.w 16 x✝.val = P.U.c x✝ - P.U.cD x✝ -/ rfl))
  have c : frob2 (E * diagonal P.U.S * P.Vᵀ) ≤ P.cross := (h.mul_Vt _).trans_eq <| by
    --> ⊢ wsq 1 (fun x => P.diag x.val + P.e0) (E * diagonal P.U.S) = P.cross
    simp only [cross_eq, MaSpace.sum_has, U_S, s, wdot, mul_diagonal]
    --> ⊢ ∑ x, ∑ x_1, 1 x * (P.diag x_1.val + P.e0) * (E x x_1 * P.U.S x_1 * (E x x_1 * P.U.S x_1)) = ∑ i, ∑ j, 1 i * (P.U.S j ^ 2 * (P.diag j.val + P.e0)) * (E i j * E i j)
    sums i 0, u 0
    --> i : P.Ix × P.X.N.S.Ix;  a✝¹ : i ∈ univ;  u : P.Ix;  a✝ : u ∈ univ
    --> ⊢ 1 i * (P.diag u.val + P.e0) * (E i u * P.U.S u * (E i u * P.U.S u)) = 1 i * (P.U.S u ^ 2 * (P.diag u.val + P.e0)) * (E i u * E i u)
    ring
  simp only [hA_eq, MaSpace.sum_has, U_S, s]
  --> ⊢ fro P.shift ≤ √(P.gram 2) + (2 * √P.cross + wsq 1 (fun u => |P.U.S u|) E)
  grw [fro_add_le, e, fro_sub_le, fro_add_le, fro_transpose, fro_diag_le, fro_eq_sqrt, fro_eq_sqrt, c, ← wsq_one,
    two_mul, add_comm (wsq ..), show wsq 1 1 (P.H (P.U.zB - P.U.zA)) ≤ _ from h.inner 1]
  --> ⊢ √(P.gram (1 + 1)) + (√P.cross + √P.cross + wsq 1 |P.U.S| E) ≤ √(P.gram 2) + (√P.cross + √P.cross + wsq 1 (fun u => |P.U.S u|) E)
  rfl

theorem moved : frob2 P.shift ≤ P.moved 0 ∧ frob2 (P.H P.U.zL) ≤ P.moved 1 := by simp [moved_eq, h.hB, frob2_le_of_fro h.hA]

theorem far : ∑ i, ∑ j, P.out (P.U.cls i) * P.out (P.U.cls j) * P.U.D i j ^ 2 ≤ P.far ^ 2 := by
  let f (X : Matrix _ _ ℝ) := of fun i j => P.out (P.U.cls i) * P.out (P.U.cls j) * X i j
  have e (X) : frob2 (f X) = ∑ i, ∑ j, P.out (P.U.cls i) * P.out (P.U.cls j) * X i j ^ 2 := by simp [f, frob2, out_eq]
  have le {o X x} (hx : wsq o o X ≤ x) (ho : ∀ i : P.Ix × _, P.out (P.cls i.1 0) ≤ o i) : fro (f X) ≤ √x := by
    have ho (i) := (P.out_le i).2.trans (ho i)
    --> ho : ∀ (i : P.Ix × P.X.N.S.Ix), P.out (P.U.cls i) ≤ o i
    grw [fro_eq_sqrt, ← hx, e]
    --> ⊢ √(∑ i, ∑ j, P.out (P.U.cls i) * P.out (P.U.cls j) * X i j ^ 2) ≤ √(wsq o o X)
    simp only [wsq, wdot, ← _root_.sq]
    --> ⊢ √(∑ i, ∑ j, P.out (P.U.cls i) * P.out (P.U.cls j) * X i j ^ 2) ≤ √(∑ x, ∑ x_1, o x * o x_1 * X x x_1 ^ 2)
    gcongr with i _ j
    --> i : P.Ix × P.X.N.S.Ix;  a✝¹ : i ∈ univ;  j : P.Ix × P.X.N.S.Ix;  a✝ : j ∈ univ
    --> ⊢ 0 ≤ P.out (P.U.cls j)
    exacts [(P.out_le j).1, (P.out_le i).1.trans (ho i), ho i, ho j]
  refine e _ ▸ frob2_le_of_fro ?_
  --> ⊢ fro (f P.U.D) ≤ P.far
  grw [far_eq, ← le (h.inner 2) fun _ => le_rfl, ← le (X := P.VSV P.U.cD) (x := P.gram 4) _ fun _ => le_rfl, ← fro_sub_le]
  --> ⊢ fro (f P.U.D) ≤ fro (f (P.H ([P.U.zL, P.U.zB - P.U.zA, P.U.zA, P.U.S].getD 2 0)) - f (P.VSV P.U.cD))
  · exact (congrArg _ (by ext; exact mul_sub ..)).le
  --> ⊢ wsq (fun x => P.out (P.cls x.1.val 0)) (fun x => P.out (P.cls x.1.val 0)) (P.VSV P.U.cD) ≤ P.gram 4
  have o (u : P.Ix) : P.out (P.cls u 0) * P.U.cD u ^ 2 ∈ Set.Icc 0 (P.gw 4 1 u / P.g u * P.gw 4 2 u) := by
    refine ⟨by rw [out_eq]; positivity, ?_⟩
    --> ⊢ P.out (P.cls u.val 0) * P.U.cD u ^ 2 ≤ P.gw 4 1 u.val / P.g u.val * P.gw 4 2 u.val
    grw [div_mul_eq_mul_div, le_div_iff₀ (P.g_pos u), ← ((u.all P.grams).2 3 (by omega)).2.2]
    --> ⊢ … * P.g u.val ≤ (if 3 < 2 then 1 else P.out (P.cls u.val 0)) * if 3 < 3 then P.g u.val else P.g u.val * P.w 16 u.val ^ 2
    exact le_of_eq (by dsimp [U, Traces.gauge, traces]; /-> ⊢ P.out (P.cls u.val 0) * P.w 16 u.val ^ 2 * P.g u.val = P.out (P.cls u.val 0) * (P.g u.val * P.w 16 u.val ^ 2) -/ ring)
  rw [show P.gram 4 = gramTrace _ P.U.S _ _ _ 1 from h.gram' 3, gramTrace_eq]
  --> ⊢ … ≤ wsq (fun i => ((fun u => P.gw (3 + 1) 1 u.val) / P.root ^ 2) i.1 * P.gw (3 + 1) 2 i.1.val * 1 i.2) (fun i => ((fun u => P.gw (3 + 1) 1 u.val) / P.root ^ 2) i.1 * P.gw (3 + 1) 2 i.1.val * 1 i.2) (Vmat P.U.N 1 * diagonal P.U.S * (Vmat P.U.N 1)ᵀ)
  refine sum_le_sum fun i _ => sum_le_sum fun j _ => ?_
  --> i : P.Ix × P.X.N.S.Ix;  x✝¹ : i ∈ univ;  j : P.Ix × P.X.N.S.Ix;  x✝ : j ∈ univ
  --> ⊢ (fun x => P.out (P.cls x.1.val 0)) i * (fun x => P.out (P.cls x.1.val 0)) j * (P.VSV P.U.cD i j * P.VSV P.U.cD i j) ≤ … i * … j * (… i j * (Vmat P.U.N 1 * diagonal P.U.S * (Vmat P.U.N 1)ᵀ) i j)
  rw [VSV, mul_scaled (X := Vmat P.U.N 1 * diagonal P.U.S) (Y := (Vmat P.U.N 1)ᵀ) (P.U.cD i.1 * P.U.cD j.1) fun _ => by simp [Vmat]; /-> x✝ : P.Ix  ⊢ P.U.cD i.1 * P.U.N i.2 i.1 x✝ * P.U.S x✝ * (P.U.cD j.1 * P.U.N j.2 j.1 x✝) = P.U.cD i.1 * P.U.cD j.1 * (P.U.N i.2 i.1 x✝ * P.U.S x✝ * P.U.N j.2 j.1 x✝) -/ ring]
  --> ⊢ … * (P.U.cD i.1 * P.U.cD j.1 * … * (P.U.cD i.1 * P.U.cD j.1 * …)) ≤ (fun i => ((fun u => P.gw (3 + 1) 1 u.val) / P.root ^ 2) i.1 * P.gw (3 + 1) 2 i.1.val * 1 i.2) i * (fun i => ((fun u => P.gw (3 + 1) 1 u.val) / P.root ^ 2) i.1 * P.gw (3 + 1) 2 i.1.val * 1 i.2) j * ((Vmat P.U.N 1 * diagonal P.U.S * (Vmat P.U.N 1)ᵀ) i j * (Vmat P.U.N 1 * diagonal P.U.S * (Vmat P.U.N 1)ᵀ) i j)
  dsimp; rw [root_sq, root_sq]
  --> ⊢ P.out (P.cls i.1.val 0) * P.out (P.cls j.1.val 0) * … ≤ P.gw 4 1 i.1.val / P.g i.1.val * P.gw 4 2 i.1.val * 1 * (P.gw 4 1 j.1.val / P.g j.1.val * P.gw 4 2 j.1.val * 1) * …
  linear_combination (Vmat P.U.N 1 * diagonal P.U.S * (Vmat P.U.N 1)ᵀ) i j ^ 2 * mul_le_mul (o i.1).2 (o j.1).2 (o _).1 ((o _).1.trans (o _).2)

theorem entries {j x y} {f : ℕ → ℕ → ℝ} (hj : j < 2) (hx : 0 ≤ x) (hy : 0 ≤ y)
    (hf : ∀ c < 5, ∀ e < 5, f c e + f e c ≤ x * P.KK j c e + y * (2 * P.out c * P.out e)) :
    ∑ i, ∑ k, f (P.U.cls i) (P.U.cls k) * P.U.D i k ^ 2 ≤ x * P.tail j + y * P.far ^ 2 := by
  have t : ∑ i, ∑ k, (1 - P.out (P.U.cls i)) * P.K j (P.U.cls i) (P.U.cls k) * P.U.D i k ^ 2 ≤ P.U.tail j := by
    refine sum_le_sum fun i _ => sum_le_sum fun k _ => ?_
    --> i : P.Ix × P.X.N.S.Ix;  x✝¹ : i ∈ univ;  k : P.Ix × P.X.N.S.Ix;  x✝ : k ∈ univ
    --> ⊢ … ≤ if P.U.cls i < 3 then P.U.K j (P.U.cls i) (P.U.cls k) * (P.U.gC i.1 * P.U.D i k * P.U.gC k.1) ^ 2 else 0
    have := P.pairs _ (P.cls_lt i) _ (P.cls_lt k)
    have : 0 ≤ P.U.K j (P.U.cls i) (P.U.cls k) := by interval_cases j; /-> hj : 0 < 2;  hf : ∀ c < 5, ∀ e < 5, f c e + f e c ≤ x * P.KK 0 c e + y * (2 * P.out c * P.out e)  ⊢ 0 ≤ P.U.K 0 (P.U.cls i) (P.U.cls k) -/ exacts [this.1, this.2.1]
    rw [out_eq]; split; swap; /-> h✝ : ¬P.U.cls i < 3  ⊢ (1 - 1) * P.K j (P.U.cls i) (P.U.cls k) * P.U.D i k ^ 2 ≤ 0 -/ simp
    --> h✝ : P.U.cls i < 3  ⊢ (1 - 0) * P.K j (P.U.cls i) (P.U.cls k) * P.U.D i k ^ 2 ≤ …
    grw [mul_pow, mul_pow, ← (P.state _).gC, ← (P.state _).gC]; /-> ⊢ … ≤ P.U.K j (P.U.cls i) (P.U.cls k) * (1 * P.U.D i k ^ 2 * 1) -/ simp [show P.U.K = P.K from rfl]
  grw [h.tail j hj, ← P.traces.gauge_tail P.root_ne, ← U, ← t, ← h.far]
  --> ⊢ … ≤ x * ∑ i, ∑ k, (1 - P.out (P.U.cls i)) * P.K j (P.U.cls i) (P.U.cls k) * P.U.D i k ^ 2 + y * ∑ i, ∑ j, P.out (P.U.cls i) * P.out (P.U.cls j) * P.U.D i j ^ 2
  simp only [mul_sum, ← sum_add_distrib]
  --> ⊢ … ≤ ∑ x_1, ∑ x_2, (x * ((1 - P.out (P.U.cls x_1)) * P.K j (P.U.cls x_1) (P.U.cls x_2) * P.U.D x_1 x_2 ^ 2) + y * (P.out (P.U.cls x_1) * P.out (P.U.cls x_2) * P.U.D x_1 x_2 ^ 2))
  rw [← mul_le_mul_iff_right₀ two_pos, ← sum_add_swap, ← sum_add_swap]
  refine sum_le_sum fun i _ => ?_
  --> i : (P.Ix × P.X.N.S.Ix) × P.Ix × P.X.N.S.Ix;  x✝ : i ∈ univ  ⊢ (long)
  rw [h.D_symm.apply i.1]
  linear_combination (norm := (rw [KK_eq]; exact le_of_eq (by ring))) P.U.D i.1 i.2 ^ 2 * hf _ (P.cls_lt i.1) _ (P.cls_lt i.2)

theorem fourth : P.s * frob2 (P.Delta * P.Delta) ≤ 2 * quart P.U.D (P.U.row 1) (P.U.row 0) (fun i => if P.U.cls i = 0 then P.U.gA i.1 ^ 2 else 0) (P.U.row 0) +
    P.gain 0 P.s * (P.outside + P.cost 0 P.s 0) := by
  let p (i) := P.cut (P.U.cls i)
  let q (i) := P.k 0 (P.U.cls i)
  let r (i) := P.rest (P.U.cls i)
  have c (i) := P.classes _ (P.cls_lt i)
  --> c : ∀ (i : P.Ix × P.X.N.S.Ix), 0 ≤ P.k 0 (P.U.cls i) ∧ 0 ≤ P.rest (P.U.cls i) ∧ P.k 1 (P.U.cls i) = P.k 1 0 * P.cut (P.U.cls i) ∧ (P.up ≠ 0 ∨ P.k 6 (P.U.cls i) = 1) ∧ 0 ≤ P.k 5 (P.U.cls i) ∧ 2 * P.hA + 2 * P.far * P.out (P.U.cls i) + √(P.tail 0) * (P.hint (12 + P.U.cls i) + P.hint (17 + P.U.cls i)) ≤ P.k 5 (P.U.cls i) * (1 - P.eps)
  have hp : 0 ≤ p ∧ 0 ≤ 1 - p := by constructor <;> intro <;> dsimp [p] <;> rw [cut_eq] <;> split <;> simp
  have hq : 0 ≤ q := fun i => (c i).1
  have hr : 0 ≤ r := fun i => (c i).2.1
  obtain ⟨o, k, g⟩ := P.fourth
  --> o : P.up = 0 ∧ P.om ^ 2 ≤ 2 ∨ P.up ≠ 0 ∧ 2 < P.om;  k : 0 ≤ P.s * P.k 1 0
  --> g : (P.gain 0 P.s * if P.up = 0 then -1 else 1 + P.hint 8) ≤ 2 * P.k 1 0 * (1 - P.s * P.eps) ^ 4
  have D : P.s * frob2 (P.U.D * P.U.D) ≤ (if P.up = 0 then -1 else 1 + P.hint 8) * quart P.U.D p q p q + P.outside := by
    have Q := quart_peel (w := P.om) h.D_symm hp.1 hp.2 (add_sub_cancel ..)
    --> Q : have Q := quart P.U.D p (p + P.om • (1 - p)) p (p + P.om • (1 - p)); (P.om ^ 2 ≤ 2 → Q ≤ frob2 (P.U.D * P.U.D)) ∧ (2 < P.om → frob2 (P.U.D * P.U.D) ≤ Q + (1 + (2 + 1 / (P.om - 2)) ^ 2 / (P.om ^ 2 - 2)) * wsq (1 - p) (1 - p) P.U.D ^ 2)
    rw [show p + P.om • (1 - p) = q + (1 : ℝ) • r by ext; simp [p, q, r, rest_eq]] at Q
    --> Q : have Q := quart P.U.D p (q + 1 • r) p (q + 1 • r); …
    obtain ⟨u, o⟩ | ⟨u, o⟩ := o <;> simp only [s_eq, outside_eq, u, if_true, if_false]
    --> u : P.up = 0;  o : P.om ^ 2 ≤ 2  ⊢ -1 * frob2 (P.U.D * P.U.D) ≤ -1 * quart P.U.D p q p q + 0
    · have : 1 * quart P.U.D q p q p ≤ 1 * quart P.U.D (q + r) p (q + r) p := wsq_mono _ fun i j => by
        --> i j : P.Ix × P.X.N.S.Ix  ⊢ 1 * (q i * q j) ≤ 1 * ((q + r) i * (q + r) j)
        dsimp; /-> ⊢ 1 * (q i * q j) ≤ 1 * ((q i + r i) * (q j + r j)) -/ linear_combination mul_nonneg (hq i) (hr j) + mul_nonneg (hr i) (add_nonneg (hq j) (hr j))
      simp only [one_smul, (quartic_quart h.D_symm).turn p] at Q ⊢
      --> Q : (P.om ^ 2 ≤ 2 → quart P.U.D (q + r) p (q + r) p ≤ frob2 (P.U.D * P.U.D)) ∧ (2 < P.om → frob2 (P.U.D * P.U.D) ≤ quart P.U.D (q + r) p (q + r) p + …)
      --> ⊢ -1 * frob2 (P.U.D * P.U.D) ≤ -1 * quart P.U.D q p q p + 0
      linear_combination Q.1 o + this
    --> u : P.up ≠ 0;  o : 2 < P.om
    --> ⊢ 1 * frob2 (P.U.D * P.U.D) ≤ (1 + P.hint 8) * quart P.U.D p q p q + ((1 + 1 / P.hint 8) * (P.om / 2 * P.tail 0) ^ 2 + (1 + (2 + 1 / (P.om - 2)) ^ 2 / (P.om ^ 2 - 2)) * (P.tail 1 + P.far ^ 2) ^ 2)
    have z : wsq (1 - p) (1 - p) P.U.D ≤ P.tail 1 + P.far ^ 2 := by
      simpa [wdot, _root_.sq] using h.entries (f := fun c e => (1 - P.cut c) * (1 - P.cut e)) one_lt_two zero_le_one zero_le_one
        fun c hc e he => by linear_combination (P.pairs c hc e he).2.2.2.1.resolve_left u
    have t : wsq p r P.U.D ≤ P.om / 2 * P.tail 0 := by
      simpa [wdot, _root_.sq] using h.entries (f := fun c e => P.cut c * P.rest e) (x := P.om / 2) two_pos (by positivity) le_rfl
        fun c hc e he => by linear_combination (P.pairs c hc e he).2.2.1
    have m : quart P.U.D p r p r ≤ wsq p r P.U.D ^ 2 := by
      simpa only [h.D_symm.eq, abs_of_nonneg hr, _root_.sq] using! wsq_mul_le hp.1 hp.1 r P.U.D P.U.D
    have := P.pos 8
    --> this : 0 < P.hint 8
    have := wsq_nonneg P.U.D hp.2 hp.2
    --> this : 0 ≤ wsq (1 - p) (1 - p) P.U.D
    have := wsq_nonneg P.U.D hp.1 hr
    --> this : 0 ≤ wsq p r P.U.D
    have : 0 < P.om ^ 2 - 2 := by nlinarith only [o]
    grw [Q.2 o, z, ← t, ← m, one_mul, ← add_assoc _ ((1 + _) * _), add_le_add_iff_right, quart_mix]
    --> ⊢ quart P.U.D p q p q + 2 * 1 * quart P.U.D p q p r + 1 ^ 2 * quart P.U.D p r p r ≤ … + (1 + 1 / P.hint 8) * quart P.U.D p r p r
    field_simp
    --> ⊢ (quart P.U.D p q p q + 2 * quart P.U.D p q p r + quart P.U.D p r p r) * P.hint 8 ≤ quart P.U.D p q p q * P.hint 8 * (1 + P.hint 8) + quart P.U.D p r p r * (P.hint 8 + 1)
    have c : 0 ≤ _ * quart P.U.D p q p q + _ * quart P.U.D p q p r + _ * quart P.U.D p r p r := wsq_comb _ _ hp.1 hp.1 (P.hint 8) (-1)
    --> c : 0 ≤ P.hint 8 ^ 2 * quart P.U.D p q p q + 2 * P.hint 8 * -1 * quart P.U.D p q p r + (-1) ^ 2 * quart P.U.D p r p r
    linear_combination c
  have m := P.move (i := 0) two_pos P.sign h.D_symm h.shift_symm h.moved.1 (V := 0) (x := 0) le_rfl (by simp [frob2])
  --> m : P.s * frob2 (resid (P.U.D + P.shift) 0 (P.U.S * P.U.C)) ≤ P.gain 0 P.s * (P.s * frob2 (resid P.U.D 0 (P.U.S * P.U.C)) + P.cost 0 P.s 0)
  simp only [resid, Matrix.zero_mul, sub_zero] at m
  --> m : P.s * frob2 ((P.U.D + P.shift) * (P.U.D + P.shift)) ≤ P.gain 0 P.s * (P.s * frob2 (P.U.D * P.U.D) + P.cost 0 P.s 0)
  have n := quart_near h.D_symm P.sign P.small.1.le hp.1 hq (P.state ·.1 |>.g) (P.state ·.1 |>.gA)
  --> n : P.s * (1 - P.s * P.eps) ^ 4 * quart P.U.D p q p q ≤ P.s * quart P.U.D (p * fun x => P.U.g x.1) (q * fun x => P.U.g x.1) (p * fun x => P.U.gA x.1 ^ 2) (q * fun x => P.U.g x.1)
  have e : quart P.U.D (P.U.row 1) (P.U.row 0) (fun i => if P.U.cls i = 0 then P.U.gA i.1 ^ 2 else 0) (P.U.row 0) =
      P.k 1 0 * quart P.U.D (p * (P.U.g ·.1)) (q * (P.U.g ·.1)) (p * (P.U.gA ·.1 ^ 2)) (q * (P.U.g ·.1)) := by
    rw [show P.U.row 0 = q * (P.U.g ·.1) from rfl, quart, quart, wdot, wdot]
    --> ⊢ ∑ i, ∑ j, (P.U.row 1 i * if P.U.cls j = 0 then P.U.gA j.1 ^ 2 else 0) * ((P.U.D * diagonal (q * fun x => P.U.g x.1) * P.U.D) i j * (P.U.D * diagonal (q * fun x => P.U.g x.1) * P.U.D) i j) = P.k 1 0 * ∑ i, ∑ j, (p * fun x => P.U.g x.1) i * (p * fun x => P.U.gA x.1 ^ 2) j * ((P.U.D * diagonal (q * fun x => P.U.g x.1) * P.U.D) i j * (P.U.D * diagonal (q * fun x => P.U.g x.1) * P.U.D) i j)
    sums i 0, j 0
    --> i : P.Ix × P.X.N.S.Ix;  a✝¹ : i ∈ univ;  j : P.Ix × P.X.N.S.Ix;  a✝ : j ∈ univ
    --> ⊢ … = P.k 1 0 * (… * …)
    simp [Traces.row, show P.U.k = P.k from rfl, (c i).2.2.1, p, cut_eq, mul_assoc]
  have := (P.gain_pos two_pos P.sign ((frob2_nonneg _).trans h.moved.1)).2.2
  --> this : 0 < P.gain 0 P.s
  have : 0 ≤ quart P.U.D p q p q := wsq_nonneg _ hp.1 hp.1
  have n := mul_le_mul_of_nonneg_left n k
  --> n : P.s * P.k 1 0 * (P.s * (1 - P.s * P.eps) ^ 4 * quart P.U.D p q p q) ≤ P.s * P.k 1 0 * (P.s * …)
  simp only [mul_comm P.s (P.k ..), mul_assoc, ← mul_assoc P.s P.s, mul_self_eq_one_iff.2 P.sign] at n
  --> n : P.k 1 0 * (1 * ((1 - P.s * P.eps) ^ 4 * quart P.U.D p q p q)) ≤ P.k 1 0 * (1 * …)
  linear_combination m + P.gain 0 P.s * D + quart P.U.D p q p q * g + 2 * n - 2 * e

theorem form (r : _ → ℝ) : 2 * |∑ i, r i * (∑ j, P.Delta i j * r j - P.U.row 3 i * ∑ j, P.U.D i j * P.U.row 2 j * r j)| ≤
    ∑ i, P.k 5 (P.U.cls i) * (1 - P.eps) * r i ^ 2 := by
  have o (c) : 0 ≤ P.out c ∧ 0 ≤ 1 - P.out c := by rw [out_eq]; /-> ⊢ (0 ≤ if c < 3 then 0 else 1) ∧ 0 ≤ 1 - if c < 3 then 0 else 1 -/ split <;> simp
  have pr (i j) := P.pairs _ (P.cls_lt i) _ (P.cls_lt j)
  have h1 := form_le h.shift_symm (f := 1) (K := 1) (p := 1) (q := 1) (by simp) (by simp) (by simpa using! frob2_le_of_fro h.hA) (by norm_num) r
  --> h1 : 2 * |∑ i, ∑ j, 1 i j * (r i * P.shift i j * r j)| ≤ ∑ i, √(P.hA ^ 2) * (1 i + 1 i) * r i ^ 2
  have h2 := form_le h.D_symm (f := fun i j => P.out (P.U.cls i) * P.out (P.U.cls j)) (fun _ _ => mul_nonneg (o _).1 (o _).1)
    (fun i => ⟨(o (P.U.cls i)).1, (o (P.U.cls i)).1⟩) h.far (fun _ _ => le_of_eq (by ring)) r
  --> h2 : 2 * |∑ i, ∑ j, P.out (P.U.cls i) * P.out (P.U.cls j) * (r i * P.U.D i j * r j)| ≤ ∑ i, √(P.far ^ 2) * (P.out (P.U.cls i) + P.out (P.U.cls i)) * r i ^ 2
  have h3 := form_le h.D_symm (f := fun i j => 1 - P.out (P.U.cls i) * P.out (P.U.cls j) - P.U.row 3 i * P.U.row 2 j)
    (fun i j => mul_nonneg (o (P.U.cls i)).2 (pr i j).1) (fun i => have := P.cls_lt i; ⟨(P.pos (12 + P.U.cls i)).le, (P.pos (17 + P.U.cls i)).le⟩)
    (h.entries (f := fun c e => (1 - P.out c) * P.K 0 c e) two_pos zero_le_one le_rfl (by simp [KK_eq])) (fun i j => ?_) r
  --> h3 : 2 * |∑ i, ∑ j, (1 - P.out (P.U.cls i) * P.out (P.U.cls j) - P.U.row 3 i * P.U.row 2 j) * (r i * P.U.D i j * r j)| ≤ ∑ i, √(1 * P.tail 0 + 0 * P.far ^ 2) * (P.hint (12 + P.U.cls i) + P.hint (17 + P.U.cls i)) * r i ^ 2
  · refine le_trans ?_ ((add_le_add_three h1 h2 h3).trans ?_)
    --> ⊢ … ≤ 2 * |∑ i, ∑ j, 1 i j * (r i * P.shift i j * r j)| + 2 * |∑ i, ∑ j, P.out (P.U.cls i) * P.out (P.U.cls j) * (r i * P.U.D i j * r j)| + 2 * |∑ i, ∑ j, (1 - P.out (P.U.cls i) * P.out (P.U.cls j) - P.U.row 3 i * P.U.row 2 j) * (r i * P.U.D i j * r j)|
    · grw [← mul_add, ← mul_add, ← abs_add_three]
      --> ⊢ … ≤ 2 * |… + … + …|
      simp only [← sum_add_distrib, mul_sum, ← sum_sub_distrib]
      --> ⊢ 2 * |∑ x, ∑ i, r x * (P.Delta x i * r i - P.U.row 3 x * (P.U.D x i * P.U.row 2 i * r i))| ≤ 2 * |∑ x, ∑ x_1, (1 x x_1 * (r x * P.shift x x_1 * r x_1) + P.out (P.U.cls x) * P.out (P.U.cls x_1) * (r x * P.U.D x x_1 * r x_1) + (1 - P.out (P.U.cls x) * P.out (P.U.cls x_1) - P.U.row 3 x * P.U.row 2 x_1) * (r x * P.U.D x x_1 * r x_1))|
      exact (congrArg (2 * |·|) (by (sums i 0, j 0); dsimp; ring)).le
    --> ⊢ ∑ i, √(P.hA ^ 2) * (1 i + 1 i) * r i ^ 2 + ∑ i, √(P.far ^ 2) * (P.out (P.U.cls i) + P.out (P.U.cls i)) * r i ^ 2 + ∑ i, √(1 * P.tail 0 + 0 * P.far ^ 2) * (P.hint (12 + P.U.cls i) + P.hint (17 + P.U.cls i)) * r i ^ 2 ≤ …
    simp only [← sum_add_distrib, one_mul, zero_mul, add_zero, Pi.one_apply, Real.sqrt_sq ((fro_nonneg _).trans h.hA),
      Real.sqrt_sq (show 0 ≤ P.far by rw [far_eq]; /-> ⊢ 0 ≤ √(P.gram 3) + √(P.gram 4) -/ positivity)]
    --> ⊢ ∑ x, (P.hA * (1 + 1) * r x ^ 2 + P.far * (P.out (P.U.cls x) + P.out (P.U.cls x)) * r x ^ 2 + √(P.tail 0) * (P.hint (12 + P.U.cls x) + P.hint (17 + P.U.cls x)) * r x ^ 2) ≤ …
    exact sum_le_sum fun i _ => by linear_combination r i ^ 2 * (P.classes _ (P.cls_lt i)).2.2.2.2.2
  --> i j : P.Ix × P.X.N.S.Ix
  --> ⊢ (1 - P.out (P.U.cls i) * P.out (P.U.cls j) - P.U.row 3 i * P.U.row 2 j + (1 - P.out (P.U.cls j) * P.out (P.U.cls i) - P.U.row 3 j * P.U.row 2 i)) ^ 2 ≤ ((1 - P.out (P.U.cls i)) * P.K 0 (P.U.cls i) (P.U.cls j) + (1 - P.out (P.U.cls j)) * P.K 0 (P.U.cls j) (P.U.cls i)) * (P.hint (12 + P.U.cls i) * P.hint (17 + P.U.cls j) + P.hint (12 + P.U.cls j) * P.hint (17 + P.U.cls i))
  have g : |P.U.g i.1 * P.U.g j.1 - 1| ≤ P.eps * (2 + P.eps) := by
    have := P.eps_eq ▸ P.pos 4
    --> this : 0 < P.eps
    grw [show P.U.g i.1 * P.U.g j.1 - 1 = (P.U.g i.1 - 1) * (P.U.g j.1 - 1) + (P.U.g i.1 - 1) + (P.U.g j.1 - 1) by ring,
      abs_add_three, abs_mul, (P.state i.1).g, (P.state j.1).g]
    --> ⊢ P.eps * P.eps + P.eps + P.eps ≤ P.eps * (2 + P.eps)
    exact le_of_eq (by ring)
  grw [← KK_eq, ← (pr i j).2.2.2.2.2, ← g, ← abs_mul, ← abs_sub, sq_abs, kk_eq]
  --> ⊢ … ≤ (2 - 2 * P.out (P.U.cls i) * P.out (P.U.cls j) - (P.k 3 (P.U.cls i) * P.k 2 (P.U.cls j) + P.k 3 (P.U.cls j) * P.k 2 (P.U.cls i)) - (P.k 3 (P.U.cls i) * P.k 2 (P.U.cls j) + P.k 3 (P.U.cls j) * P.k 2 (P.U.cls i)) * (P.U.g i.1 * P.U.g j.1 - 1)) ^ 2
  exact le_of_eq (by simp only [Traces.row, show P.U.k = P.k from rfl]; /-> ⊢ (… - P.k 3 (P.U.cls i) * P.U.g i.1 * (P.k 2 (P.U.cls j) * P.U.g j.1) + (… - P.k 3 (P.U.cls j) * P.U.g j.1 * (P.k 2 (P.U.cls i) * P.U.g i.1))) ^ 2 = … -/ ring)

theorem Delta_eq : P.Delta = P.H P.U.zB - P.V * diagonal P.U.S * P.Vᵀ := by
  rw [Delta, Traces.D, shift, VSV, VSV, ← add_assoc, sub_add_eq_add_sub _ _ (P.H _), ← Hmat_add, add_sub_cancel, sub_add_sub_cancel]

theorem R_eq : P.U.R = P.H P.U.zB * P.V - (2⁻¹ : ℝ) • (P.V * (diagonal P.U.S * (P.Vᵀ * P.V) + diagonal P.U.C)) := by
  rw [Traces.R, Traces.F, Traces.G, U_z]

theorem H_split : P.H P.U.zB + P.H P.U.zL = P.H P.U.c := by rw [← P.split]; /-> ⊢ P.H P.U.zB + P.H P.U.zL = P.H (P.U.zB + P.U.zL) -/ exact (Hmat_add ..).symm

theorem FLL : fro (P.H P.U.zL * Vmat P.U.N P.U.zL) ≤ P.FLL := by
  grw [FLL_eq, VL_eq, ← h.hB]
  --> ⊢ … ≤ √(frob2 (P.H P.U.zL)) * √(max (max (P.quarter 0) (P.quarter 1)) (max (P.quarter 2) (P.quarter 3)))
  refine fro_mul_blocks _ (f := fun i => (sector i.1 ^^^ sector i.2).1) (g := (·.1 % 4)) (fun i v e => ?_) fun i => ?_
  --> i : P.Ix × P.X.N.S.Ix;  v : P.Ix;  e : v.val % 4 ≠ ↑(sector i.1.val ^^^ sector i.2.val)
  --> ⊢ Vmat P.U.N P.U.zL i v = 0
  · simp [Vmat, U, Traces.gauge, traces, regauge, P.X.B_zero ((by decide : ∀ a b c : Fin 4, c.1 ≠ (a ^^^ b).1 → b ≠ a ^^^ c) _ _ (sector v) e)]
  --> i : P.Ix × P.X.N.S.Ix
  --> ⊢ wsq 1 (fun x => if x.val % 4 = ↑(sector i.1.val ^^^ sector i.2.val) then 1 else 0) (Vmat P.U.N P.U.zL) ≤ max (max (P.quarter 0) (P.quarter 1)) (max (P.quarter 2) (P.quarter 3))
  rw [← show _ = wsq 1 _ (Vmat P.U.N P.U.zL) by simpa only [share_eq] using! h.col 1 _]
  --> ⊢ ∑ u, (if u.val % 4 = … then 1 else 0) * P.col 1 u.val ≤ …
  generalize sector _ ^^^ _ = q
  --> q : Fin 4  ⊢ ∑ u, (if u.val % 4 = ↑q then 1 else 0) * P.col 1 u.val ≤ …
  fin_cases q <;> simp [quarter_eq, MaSpace.sum_has]

theorem FL : fro (P.H P.U.zL * P.V) ≤ fro P.U.FL + P.FLL := by
  grw [← h.FLL, ← fro_add_le, Traces.FL, ← Matrix.add_mul, h.H_split]
  --> ⊢ fro (P.H P.U.zL * P.V) ≤ fro (P.H P.U.c * Vmat P.U.N P.U.zL)
  simp only [fro_eq_sqrt, frob2, Fintype.sum_prod_type, Hmat_swap h.d4 P.symm P.U.zL]
  --> ⊢ √(∑ x, ∑ x_1, ∑ x_2, (Hmat P.U.a P.U.N P.U.c * Vmat P.U.N P.U.zL) (x_2, x_1) x ^ 2) ≤ √(∑ x, ∑ y, ∑ j, (P.H P.U.c * Vmat P.U.N P.U.zL) (x, y) j ^ 2)
  exact Real.sqrt_le_sqrt (le_of_eq (by (sums y 2, d 1, x 0); /-> y : P.Ix;  a✝² : y ∈ univ;  d : P.X.N.S.Ix;  a✝¹ : d ∈ univ;  x : P.Ix;  a✝ : x ∈ univ  ⊢ (Hmat P.U.a P.U.N P.U.c * Vmat P.U.N P.U.zL) (y, d) x ^ 2 = (P.H P.U.c * Vmat P.U.N P.U.zL) (y, d) x ^ 2 -/ rfl))

theorem sharp {o : P.Ix} (ho : o.1 = 0) : P.s * frob2 (P.Y P.U.c) + P.tilt * vnorm ((P.U.R + P.H P.U.zL * P.V)ᵀ o) ^ 2 ≤ P.sharp := by
  have := P.pos 7
  --> this : 0 < P.hint 7
  have := P.pos 22
  --> this : 0 < P.hint 22
  have := P.pos 23
  --> this : 0 < P.hint 23
  have := (P.gain_pos one_lt_two P.sign ((frob2_nonneg _).trans h.moved.2)).2.2
  --> this : 0 < P.gain 1 P.s
  have L : frob2 (P.H P.U.zL * P.V) ≤ (1 + P.hint 7) * frob2 P.U.FL + (1 + 1 / P.hint 7) * P.FLL ^ 2 := by
    grw [frob2_le_of_fro h.FL, ← fro_sq]
    --> ⊢ (fro P.U.FL + P.FLL) ^ 2 ≤ (1 + P.hint 7) * fro P.U.FL ^ 2 + (1 + 1 / P.hint 7) * P.FLL ^ 2
    field_simp
    --> ⊢ (fro P.U.FL + P.FLL) ^ 2 * P.hint 7 ≤ fro P.U.FL ^ 2 * P.hint 7 * (1 + P.hint 7) + P.FLL ^ 2 * (P.hint 7 + 1)
    linear_combination sq_nonneg (P.hint 7 * fro P.U.FL - P.FLL)
  have t (X) : P.tilt * vnorm ((P.U.R + X)ᵀ o) ^ 2 ≤ P.gain 1 P.s * (2 * P.hint 22 * ∑ i, P.U.R i o * P.U.R i o + P.hint 23 * frob2 X) := by
    simp only [vnorm_sq_eq_sum, frob2, mul_sum (ι := _ × _), ← sum_add_distrib]
    --> ⊢ ∑ i, P.tilt * (P.U.R + X)ᵀ o i ^ 2 ≤ ∑ i, P.gain 1 P.s * (2 * P.hint 22 * (P.U.R i o * P.U.R i o) + P.hint 23 * ∑ j, X i j ^ 2)
    refine sum_le_sum fun i _ => ?_
    --> i : P.Ix × P.X.N.S.Ix;  x✝ : i ∈ univ  ⊢ P.tilt * (P.U.R + X)ᵀ o i ^ 2 ≤ …
    grw [← single_le_sum (fun _ _ => sq_nonneg _) (mem_univ o), tilt_eq]
    --> ⊢ P.gain 1 P.s / (1 / (2 * P.hint 22) + 1 / P.hint 23) * (P.U.R + X)ᵀ o i ^ 2 ≤ P.gain 1 P.s * (… + P.hint 23 * X i o ^ 2)
    dsimp; field_simp
    --> ⊢ 2 * P.hint 22 * P.hint 23 * (P.U.R i o + X i o) ^ 2 ≤ (P.hint 23 + 2 * P.hint 22) * (2 * P.hint 22 * P.U.R i o ^ 2 + P.hint 23 * X i o ^ 2)
    linear_combination sq_nonneg (2 * P.hint 22 * P.U.R i o - P.hint 23 * X i o)
  grw [t, L, Y, ← h.H_split, sharp_eq, ← le_sub_iff_add_le, ← mul_sub]
  --> ⊢ P.s * frob2 (resid (P.H P.U.zB + P.H P.U.zL) P.V (P.U.S * P.U.C)) ≤ P.gain 1 P.s * (P.main + P.gain 0 P.s * (P.outside + P.cost 0 P.s 0) + P.paid ((1 + 1 / P.hint 7) * P.FLL ^ 2) - (2 * P.hint 22 * ∑ i, P.U.R i o * P.U.R i o + P.hint 23 * ((1 + P.hint 7) * frob2 P.U.FL + (1 + 1 / P.hint 7) * P.FLL ^ 2)))
  refine P.move one_lt_two P.sign (h.H_symm _) (h.H_symm _) h.moved.2 ?_ L
  --> ⊢ P.s * frob2 (resid (P.H P.U.zB) P.V (P.U.S * P.U.C)) + P.cost 1 P.s … ≤ P.main + P.gain 0 P.s * (P.outside + P.cost 0 P.s 0) + P.paid ((1 + 1 / P.hint 7) * P.FLL ^ 2) - (2 * P.hint 22 * ∑ i, P.U.R i o * P.U.R i o + P.hint 23 * ((1 + P.hint 7) * frob2 P.U.FL + (1 + 1 / P.hint 7) * P.FLL ^ 2))
  have k (i) : P.k 5 (P.U.cls i) * (1 - P.eps) ≤ P.U.row 5 i :=
    mul_le_mul_of_nonneg_left (sub_le_of_abs_sub_le_left (P.state _).g) (P.classes _ (P.cls_lt i)).2.2.2.2.1
  have h1 : (P.paid (1 + P.hint 7) - P.paid 0) * wsq 1 1 P.U.FL ≤ 1 * wsq (P.U.row 5) (P.U.w0 ^ 2) P.U.FL := wsq_mono _ fun i u => by
    --> i : P.Ix × P.X.N.S.Ix;  u : P.Ix
    --> ⊢ (P.paid (1 + P.hint 7) - P.paid 0) * (1 i * 1 u) ≤ 1 * (P.U.row 5 i * (P.U.w0 ^ 2) u)
    dsimp; /-> ⊢ (P.paid (1 + P.hint 7) - P.paid 0) * (1 * 1) ≤ 1 * (P.U.row 5 i * P.U.w0 u ^ 2) -/ linear_combination ((P.state u).cls _ (P.cls_lt i)).2 + P.U.w0 u ^ 2 * k i
  have h2 : 1 * wsq 1 (fun u => P.s * (P.U.S * P.U.C) u + if u.1 = 0 then P.hint 22 else 0) P.U.R ≤
      1 * wsq (P.U.row 4) (P.U.w2 * P.U.w3) P.U.R := wsq_mono _ fun i u => by
    --> i : P.Ix × P.X.N.S.Ix;  u : P.Ix
    --> ⊢ 1 * (1 i * (P.s * (P.U.S * P.U.C) u + if u.val = 0 then P.hint 22 else 0)) ≤ 1 * (P.U.row 4 i * (P.U.w2 * P.U.w3) u)
    have := ((P.state u).cls _ (P.cls_lt i)).1
    --> this : (P.s * (P.U.S u * P.U.C u) + if u.val = 0 then P.hint 22 else 0) + |P.k 4 (P.U.cls i) * (P.U.w2 u * P.U.w3 u)| * P.eps ≤ P.k 4 (P.U.cls i) * (P.U.w2 u * P.U.w3 u)
    grw [← (P.state i.1).g, ← abs_mul, ← neg_le_abs] at this
    --> this : … + -(… * (P.U.g i.1 - 1)) ≤ …
    dsimp [Traces.row]; rw [show P.U.k = P.k from rfl]; /-> ⊢ 1 * (1 * (P.s * (P.U.S u * P.U.C u) + if u.val = 0 then P.hint 22 else 0)) ≤ 1 * (P.k 4 (P.U.cls i) * P.U.g i.1 * (P.U.w2 u * P.U.w3 u)) -/ linear_combination this
  rw [show wsq 1 _ P.U.R = P.s * wsq 1 (P.U.S * P.U.C) P.U.R + P.hint 22 * ∑ i, P.U.R i o * P.U.R i o by
    simp [wdot, add_mul, sum_add_distrib, mul_sum, mul_assoc, ← ho, ← MaSpace.Ix.ext_iff]] at h2
  --> h2 : 1 * (P.s * wsq 1 (P.U.S * P.U.C) P.U.R + P.hint 22 * ∑ i, P.U.R i o * P.U.R i o) ≤ …
  have h3 : 4 * (P.s * wdot 1 P.U.S P.U.R (P.Delta * P.U.R) - wdot (P.U.row 3) (P.U.w1 * P.U.w3) P.U.R (P.U.D * diagonal (P.U.row 2) * P.U.R)) ≤
      wsq (P.U.row 5) (P.U.w1 ^ 2 + P.U.w2 ^ 2 + P.U.w3 ^ 2) P.U.R := by
    rw [P.wdot_S]
    --> ⊢ 4 * (wdot 1 (P.U.w1 * P.U.w3) P.U.R (P.Delta * P.U.R) - …) ≤ …
    simp only [wsq, wdot, sum_comm (α := P.Ix), ← sum_sub_distrib, mul_apply (N := P.U.R), mul_diagonal]
    --> ⊢ 4 * ∑ x, ∑ x_1, (1 x_1 * (P.U.w1 * P.U.w3) x * (P.U.R x_1 x * ∑ j, P.Delta x_1 j * P.U.R j x) - P.U.row 3 x_1 * (P.U.w1 * P.U.w3) x * (P.U.R x_1 x * ∑ x_2, P.U.D x_1 x_2 * P.U.row 2 x_2 * P.U.R x_2 x)) ≤ ∑ y, ∑ x, P.U.row 5 x * … y * (P.U.R x y * P.U.R x y)
    rw [mul_sum]
    --> ⊢ ∑ i, 4 * ∑ x, (1 x * (P.U.w1 * P.U.w3) i * (P.U.R x i * ∑ j, P.Delta x j * P.U.R j i) - P.U.row 3 x * (P.U.w1 * P.U.w3) i * (P.U.R x i * ∑ x_1, P.U.D x x_1 * P.U.row 2 x_1 * P.U.R x_1 i)) ≤ …
    refine sum_le_sum fun u _ => ?_
    --> u : P.Ix;  x✝ : u ∈ univ
    --> ⊢ 4 * ∑ x, (1 x * (P.U.w1 * P.U.w3) u * (P.U.R x u * ∑ j, P.Delta x j * P.U.R j u) - P.U.row 3 x * (P.U.w1 * P.U.w3) u * (P.U.R x u * ∑ x_1, P.U.D x x_1 * P.U.row 2 x_1 * P.U.R x_1 u)) ≤ ∑ x, P.U.row 5 x * … u * (P.U.R x u * P.U.R x u)
    have f := (h.form (P.U.R · u)).trans (sum_le_sum fun i _ => mul_le_mul_of_nonneg_right (k i) (sq_nonneg _))
    --> f : 2 * |∑ i, P.U.R i u * (∑ j, P.Delta i j * P.U.R j u - P.U.row 3 i * ∑ j, P.U.D i j * P.U.row 2 j * P.U.R j u)| ≤ ∑ i, P.U.row 5 i * P.U.R i u ^ 2
    have w : |2 * (P.U.w1 u * P.U.w3 u)| ≤ P.U.w1 u ^ 2 + P.U.w2 u ^ 2 + P.U.w3 u ^ 2 :=
      abs_le.2 ⟨by linear_combination sq_nonneg (P.U.w2 u) + sq_nonneg (P.U.w1 u + P.U.w3 u),
        by linear_combination sq_nonneg (P.U.w2 u) + sq_nonneg (P.U.w1 u - P.U.w3 u)⟩
    have := mul_le_mul w f (by positivity) (by positivity)
    --> this : |2 * (P.U.w1 u * P.U.w3 u)| * (2 * |∑ i, P.U.R i u * (∑ j, P.Delta i j * P.U.R j u - P.U.row 3 i * ∑ j, P.U.D i j * P.U.row 2 j * P.U.R j u)|) ≤ (P.U.w1 u ^ 2 + P.U.w2 u ^ 2 + P.U.w3 u ^ 2) * ∑ i, P.U.row 5 i * P.U.R i u ^ 2
    grw [mul_left_comm, ← abs_mul, ← le_abs_self] at this
    --> this : 2 * (2 * (P.U.w1 u * P.U.w3 u) * …) ≤ …
    refine le_of_eq_of_le ?_ (this.trans_eq ?_) <;> sums i 0 <;> dsimp <;> simp only [mul_assoc (P.U.row ..), ← mul_sum] <;> ring
  have c (x y z) : P.cost 1 P.s (x * y + z) = (P.paid x - P.paid 0) * y + P.paid z - P.hint 23 * (x * y + z) := by simp only [paid_eq, cost_eq]; /-> ⊢ (2 * P.M * (x * y + z) + P.moved 1 * P.hint (1 + 2)) / P.hint 1 / (1 + P.s * P.beta 1) = ((2 * P.M * x + P.moved 1 * P.hint (1 + 2)) / P.hint 1 / (1 + P.s * P.beta 1) + P.hint 23 * x - ((2 * P.M * 0 + P.moved 1 * P.hint (1 + 2)) / P.hint 1 / (1 + P.s * P.beta 1) + P.hint 23 * 0)) * y + ((2 * P.M * z + P.moved 1 * P.hint (1 + 2)) / P.hint 1 / (1 + P.s * P.beta 1) + P.hint 23 * z) - P.hint 23 * (x * y + z) -/ ring
  rw [(resid_split (h.H_symm _) _ _ _ h.R_eq h.Delta_eq).2, mul_add P.s, P.wdot_S, c, h.main, ← P.traces.gauge_main P.root_ne, ← U,
    Traces.main, Traces.spill, Traces.M, Traces.F, Traces.G, U_z, ← wsq_one P.U.FL]
  linear_combination (norm := (unfold quart; ring_nf; simp)) h.fourth + h1 + 2 * h2 + h3

theorem z10 : P.z00 = Ice.z00 P.U.c ∧ P.z10 = Ice.z10 P.U.N P.U.c := by
  rw [z00_eq, z10_eq, MaSpace.sum_has, MaSpace.sum_has, h.col0, z10_eq_frob2, ← fro_sq, fro_mul_diagonal]
  --> ⊢ ∑ u, P.w 1 u.val ^ 4 = z00 P.U.c ∧ wsq 1 (fun u => P.w 1 u.val ^ 2) P.V = √(wsq 1 (fun x => P.U.c x ^ 2) (Vmat P.U.N P.U.c)) ^ 2
  exact ⟨rfl, (Real.sq_sqrt (wsq_nonneg _ (fun _ => zero_le_one) fun _ => sq_nonneg _)).symm⟩

theorem z20 : Ice.z20 P.U.N P.U.c ∈ Set.Icc P.z20lo P.z20hi := by
  have e : Ice.z20 P.U.N P.U.c - frob2 P.E0 = P.z20 := by
    simp only [z20_eq, MaSpace.sum_has, Ice.z20, frob2, ← sum_sub_distrib]
    --> ⊢ ∑ x, ∑ x_1, (((Vmat P.U.N P.U.c)ᵀ * Vmat P.U.N P.U.c) x x_1 ^ 2 - P.E0 x x_1 ^ 2) = ∑ u, (2 * P.col 0 u.val - P.diag u.val) * P.diag u.val
    refine sum_congr rfl fun u _ => ?_
    --> u : P.Ix;  x✝ : u ∈ univ  ⊢ ∑ x, (… u x ^ 2 - P.E0 u x ^ 2) = …
    rw [Fintype.sum_eq_single u fun v e => by simp [e.symm],
      show P.col 0 u = (P.Vᵀ * P.V) u u by simpa [wdot, mul_apply] using h.col0 fun v => if v = u then 1 else 0]
    --> ⊢ … u u ^ 2 - P.E0 u u ^ 2 = (2 * (P.Vᵀ * P.V) u u - P.diag u.val) * P.diag u.val
    simp; /-> ⊢ … - ((P.Vᵀ * P.V) u u - P.diag u.val) ^ 2 = … -/ ring
  rw [z20lo_eq, z20hi_eq]
  --> ⊢ Ice.z20 P.U.N P.U.c ∈ Set.Icc (P.z20 + P.gram 0 / (1 + P.eps) ^ 2) (P.z20 + P.gram 0 / (1 - P.eps) ^ 2)
  exact ⟨by linear_combination h.E0.1 - e, by linear_combination h.E0.2 + e⟩

theorem z11 : Ice.z11 P.U.a P.U.N P.U.c ∈ Set.Icc P.z11lo P.z11hi := by
  have e : Ice.z11 P.U.a P.U.N P.U.c = corners P.U.a P.U.N P.U.c P.U.c P.U.c P.U.c := by
    simp [z11_eq_trace P.symm, corners, wdot_eq_trace, trace_mul_comm P.Vᵀ, Matrix.mul_assoc]
  have v (u) : P.U.v0 u * P.U.w0 u = P.hint 6 ∧ P.U.v3 u * P.U.w3 u = P.hint 6 := by
    refine (u.all P.exact).2.2.2.imp (.trans ?_) (.trans ?_) <;> dsimp [U, Traces.gauge, traces] <;> field [P.root_ne]
  have e : Ice.z11 P.U.a P.U.N P.U.c = P.peel / P.hint 6 + wdot 1 1 (Vmat P.U.N P.U.zL * diagonal P.U.zL) (P.H P.U.zL * Vmat P.U.N P.U.zL) := by
    rw [e, corners_peel h.d4 P.symm P.split, h.peel, ← P.traces.gauge_peel P.root_ne, ← U, Traces.peel, Traces.X, Traces.F, Traces.FL, U_z]
    simp only [corners, wdot, ← sum_add_distrib, sum_div, Pi.mul_apply, v, Matrix.add_apply, mul_diagonal, Pi.one_apply, H]
    sums i 0, j 0
    --> i : P.Ix × P.X.N.S.Ix;  a✝¹ : i ∈ univ;  j : P.Ix;  a✝ : j ∈ univ  ⊢ (long)
    field [(P.pos 6).ne']
  have x : P.XL = fro (Vmat P.U.N P.U.zL * diagonal P.U.zL) := by
    simp only [XL_eq, share_eq, MaSpace.sum_has, h.col, fro_mul_diagonal, ← root_sq]; /-> ⊢ √(wsq 1 (fun u => (P.w 3 u.val / P.root u ^ 2) ^ 2) (Vmat P.U.N ((fun u => if 1 < 2 then P.w (3 * 1) u.val else P.root u ^ 2 * (P.w 1 u.val - P.w 16 u.val)) / P.root ^ 2))) = √(wsq 1 (fun x => P.U.zL x ^ 2) (Vmat P.U.N P.U.zL)) -/ rfl
  have b := abs_le.1 ((wdot_le_fro ..).trans (mul_le_mul x.ge h.FLL (fro_nonneg _) (x ▸ fro_nonneg _)))
  --> b : -(P.XL * P.FLL) ≤ wdot 1 1 (Vmat P.U.N P.U.zL * diagonal P.U.zL) (P.H P.U.zL * Vmat P.U.N P.U.zL) ∧ wdot 1 1 (Vmat P.U.N P.U.zL * diagonal P.U.zL) (P.H P.U.zL * Vmat P.U.N P.U.zL) ≤ P.XL * P.FLL
  rw [z11lo_eq, z11hi_eq, e]
  --> ⊢ P.peel / P.hint 6 + wdot 1 1 (Vmat P.U.N P.U.zL * diagonal P.U.zL) (P.H P.U.zL * Vmat P.U.N P.U.zL) ∈ Set.Icc (P.peel / P.hint 6 - P.XL * P.FLL) (P.peel / P.hint 6 + P.XL * P.FLL)
  exact ⟨by linear_combination b.1, by linear_combination b.2⟩

theorem cert : Cert P.U.a P.U.N P.U.c := ⟨h.d4, P.symm, P.small.2.1.trans_le h.z11.1⟩

theorem rough (u : P.up = 0) : fro (P.H P.U.zL * P.V) ≤ P.FL ∧ fro P.U.R ≤ P.R := by
  have e := sub_pos.2 P.small.1
  --> e : 0 < 1 - P.eps
  have b {x q} (X : Matrix _ P.Ix ℝ) (hx : 0 < x) (hq : ∀ u, x ≤ q u) : (1 - P.eps) * x * wsq 1 1 X ∈ Set.Icc 0 (1 * wsq (P.U.row 6) q X) := by
    refine ⟨mul_nonneg (by positivity) (wsq_one X ▸ frob2_nonneg X), wsq_mono _ fun i j => ?_⟩
    --> i : P.Ix × P.X.N.S.Ix;  j : P.Ix  ⊢ (1 - P.eps) * x * (1 i * 1 j) ≤ 1 * (P.U.row 6 i * q j)
    have g := sub_le_of_abs_sub_le_left (P.state i.1).g
    --> g : 1 - P.eps ≤ P.U.g i.1
    have k : P.U.k 6 _ = 1 := (P.classes _ (P.cls_lt i)).2.2.2.1.neg_resolve_left u
    --> k : P.U.k 6 (P.U.cls i) = 1
    simpa [Traces.row, k] using mul_le_mul g (hq j) hx.le (e.le.trans g)
  have f := b (q := P.U.w0 ^ 2) P.U.FL (P.pos 10) (P.state · |>.w0)
  --> f : (1 - P.eps) * P.hint 10 * wsq 1 1 P.U.FL ∈ Set.Icc 0 (1 * wsq (P.U.row 6) (P.U.w0 ^ 2) P.U.FL)
  have r := b (q := P.U.w1 ^ 2 + P.U.w2 ^ 2 + P.U.w3 ^ 2) P.U.R (P.pos 11) (P.state · |>.w2)
  --> r : (1 - P.eps) * P.hint 11 * wsq 1 1 P.U.R ∈ Set.Icc 0 (1 * wsq (P.U.row 6) (P.U.w1 ^ 2 + P.U.w2 ^ 2 + P.U.w3 ^ 2) P.U.R)
  grw [h.FL, FL_eq, P.R_eq, add_le_add_iff_right, h.spill, ← P.traces.gauge_spill P.root_ne, ← U, Traces.spill, fro_eq_sqrt, fro_eq_sqrt]
  --> ⊢ √(frob2 P.U.FL) ≤ √((wsq (P.U.row 6) (P.U.w0 ^ 2) P.U.FL + wsq (P.U.row 6) (P.U.w1 ^ 2 + P.U.w2 ^ 2 + P.U.w3 ^ 2) P.U.R) / ((1 - P.eps) * P.hint 10)) ∧ √(frob2 P.U.R) ≤ √((wsq (P.U.row 6) (P.U.w0 ^ 2) P.U.FL + wsq (P.U.row 6) (P.U.w1 ^ 2 + P.U.w2 ^ 2 + P.U.w3 ^ 2) P.U.R) / ((1 - P.eps) * P.hint 11))
  constructor <;> apply Real.sqrt_le_sqrt <;> rw [le_div_iff₀ (mul_pos e (P.hints _ (by decide))), ← wsq_one]
  --> ⊢ wsq 1 1 P.U.FL * ((1 - P.eps) * P.hint 10) ≤ wsq (P.U.row 6) (P.U.w0 ^ 2) P.U.FL + …
  exacts [by linear_combination f.2 + r.1 + r.2, by linear_combination f.2 + f.1 + r.2]

theorem W : P.W = fro (P.V * diagonal P.U.S) := by simp only [W_eq, MaSpace.sum_has, U_S, h.fro_col]

theorem crude (u : P.up = 0) : frob2 (P.Y P.U.c) ≤ P.crude := by
  have D : frob2 P.U.D ≤ P.hint 9 * P.tail 0 + P.far ^ 2 := by
    simpa [frob2] using h.entries (f := fun _ _ => 1) two_pos (P.pos 9).le zero_le_one fun c hc e he => by linear_combination (P.pairs c hc e he).2.2.2.2.1
  rw [Y, ← h.H_split, crude_eq, ← one_mul (frob2 _)]
  --> ⊢ 1 * frob2 (resid (P.H P.U.zB + P.H P.U.zL) P.V (P.U.S * P.U.C)) ≤ P.gain 1 1 * (((√(P.hint 9 * P.tail 0 + P.far ^ 2) + P.hA) ^ 2 + 2 * (P.R * P.W)) ^ 2 + P.cost 1 1 (P.FL ^ 2))
  refine P.move one_lt_two (.inl rfl) (h.H_symm _) (h.H_symm _) h.moved.2 ?_ (frob2_le_of_fro (h.rough u).1)
  --> ⊢ 1 * frob2 (resid (P.H P.U.zB) P.V (P.U.S * P.U.C)) + P.cost 1 1 (P.FL ^ 2) ≤ … + P.cost 1 1 (P.FL ^ 2)
  rw [one_mul, add_le_add_iff_right, (resid_split (h.H_symm _) _ _ _ h.R_eq h.Delta_eq).1]
  --> ⊢ frob2 (P.Delta * P.Delta + P.U.R * (diagonal P.U.S * P.Vᵀ) + (P.U.R * (diagonal P.U.S * P.Vᵀ))ᵀ) ≤ …
  have d : fro P.Delta ≤ √(P.hint 9 * P.tail 0 + P.far ^ 2) + P.hA := by grw [Delta, fro_add_le, h.hA, fro_eq_sqrt, D]
  have r : fro (P.U.R * (diagonal P.U.S * P.Vᵀ)) ≤ P.R * P.W := by
    grw [fro_mul_le, h.W, ← fro_transpose (P.V * _), transpose_mul, diagonal_transpose]
    --> ⊢ fro P.U.R * fro (diagonal P.U.S * P.Vᵀ) ≤ P.R * fro (diagonal P.U.S * P.Vᵀ)
    exact mul_le_mul_of_nonneg_right (h.rough u).2 (fro_nonneg _)
  apply frob2_le_of_fro
  --> ⊢ fro … ≤ … + 2 * (P.R * P.W)
  grw [fro_add_le, fro_add_le, fro_transpose, r, fro_mul_le, ← _root_.sq, fro_sq, frob2_le_of_fro d, add_assoc, two_mul]

theorem E1 (u : P.up = 0) : fro (P.H P.U.c * P.V - (P.z11lo / P.z10) • (P.V * diagonal P.U.c)) ≤ P.E1 := by
  have := h.W ▸ fro_nonneg _
  --> this : 0 ≤ P.W
  grw [E1_eq, ← (h.rough u).1, ← (h.rough u).2, ← h.e0, h.W, MaSpace.sum_has, h.fro_col, ← fro_mul_le, ← fro_add_le, ← fro_add_le,
    div_eq_inv_mul _ (2 : ℝ), ← abs_of_pos (a := (2⁻¹ : ℝ)) (by positivity), ← fro_smul, ← fro_add_le, h.R_eq, ← h.H_split]
  --> ⊢ fro ((P.H P.U.zB + P.H P.U.zL) * P.V - …) ≤ fro (P.H P.U.zB * P.V - 2⁻¹ • (P.V * (diagonal P.U.S * (P.Vᵀ * P.V) + diagonal P.U.C)) + P.H P.U.zL * P.V + 2⁻¹ • (P.V * diagonal P.U.S * P.E0 + P.V * diagonal fun u => P.S u.val * P.diag u.val + P.w 6 u.val - 2 * (P.z11lo / P.z10) * P.w 1 u.val))
  refine (congrArg _ ?_).le
  --> ⊢ (P.H P.U.zB + P.H P.U.zL) * P.V - … = … + …
  simp only [Matrix.mul_add, Matrix.add_mul, Matrix.mul_sub, U_S, ← Matrix.mul_assoc]
  --> ⊢ P.H P.U.zB * P.V + P.H P.U.zL * P.V - … = P.H P.U.zB * P.V - 2⁻¹ • (P.V * diagonal P.U.S * P.Vᵀ * P.V + P.V * diagonal P.U.C) + P.H P.U.zL * P.V + 2⁻¹ • ((P.V * diagonal P.U.S * P.Vᵀ * P.V - P.V * diagonal P.U.S * diagonal fun u => P.diag u.val) + P.V * diagonal fun u => P.U.S u * P.diag u.val + P.w 6 u.val - 2 * (P.z11lo / P.z10) * P.w 1 u.val)
  ext
  --> i✝ : P.Ix × P.X.N.S.Ix;  j✝ : P.Ix  ⊢ (P.H P.U.zB * P.V + P.H P.U.zL * P.V - …) i✝ j✝ = (… + …) i✝ j✝
  simp only [Matrix.add_apply, Matrix.sub_apply, Matrix.smul_apply, mul_diagonal, smul_eq_mul, show ∀ u : P.Ix, P.w 6 u = P.U.C u ∧ P.w 1 u = P.U.c u from fun _ => ⟨rfl, rfl⟩]
  --> ⊢ (P.H P.U.zB * P.V) i✝ j✝ + (P.H P.U.zL * P.V) i✝ j✝ - P.z11lo / P.z10 * (P.V i✝ j✝ * P.U.c j✝) = (P.H P.U.zB * P.V) i✝ j✝ - 2⁻¹ * ((P.V * diagonal P.U.S * P.Vᵀ * P.V) i✝ j✝ + P.V i✝ j✝ * P.U.C j✝) + (P.H P.U.zL * P.V) i✝ j✝ + 2⁻¹ * ((P.V * diagonal P.U.S * P.Vᵀ * P.V) i✝ j✝ - P.V i✝ j✝ * P.U.S j✝ * P.diag j✝.val + P.V i✝ j✝ * (P.U.S j✝ * P.diag j✝.val + P.U.C j✝ - 2 * (P.z11lo / P.z10) * P.U.c j✝))
  ring

theorem z21 : 0 < P.z21lo ∧ P.z21lo ≤ Ice.z21 P.U.a P.U.N P.U.c ∧ (P.up = 0 → Ice.z21 P.U.a P.U.N P.U.c ≤ P.z21hi) := by
  obtain ⟨-, z, -, -, -, -, -, e, -⟩ := h.cert.all_pos
  --> z : 0 < Ice.z10 P.U.N P.U.c
  --> e : Ice.z11 P.U.a P.U.N P.U.c ^ 2 ≤ Ice.z21 P.U.a P.U.N P.U.c * Ice.z10 P.U.N P.U.c
  have := P.small.2.1
  --> this : 0 < P.z11lo
  rw [z21lo_eq, z21hi_eq, h.z10.2]
  --> ⊢ 0 < P.z11lo ^ 2 / Ice.z10 P.U.N P.U.c ∧ P.z11lo ^ 2 / Ice.z10 P.U.N P.U.c ≤ Ice.z21 P.U.a P.U.N P.U.c ∧ (P.up = 0 → Ice.z21 P.U.a P.U.N P.U.c ≤ P.E1 ^ 2 + P.z11lo * (2 * P.z11hi - P.z11lo) / Ice.z10 P.U.N P.U.c)
  refine ⟨by positivity, by grw [div_le_iff₀ z, h.z11.1, e], fun u => ?_⟩
  --> u : P.up = 0
  --> ⊢ Ice.z21 P.U.a P.U.N P.U.c ≤ P.E1 ^ 2 + P.z11lo * (2 * P.z11hi - P.z11lo) / Ice.z10 P.U.N P.U.c
  have e := h.cert.mom_E1.2.1
  --> e : mom (Ice.E1 P.U.a P.U.N) (trial1 P.U.N P.U.c) 1 = Ice.z11 P.U.a P.U.N P.U.c
  rw [mom_one, E1_mulVec h.d4 P.symm, trial1] at e
  --> e : flat (Vmat P.U.N P.U.c * diagonal P.U.c) ⬝ᵥ flat (Hmat P.U.a P.U.N P.U.c * Vmat P.U.N P.U.c) = Ice.z11 P.U.a P.U.N P.U.c
  grw [← frob2_le_of_fro (h.E1 u), frob2_sub_smul, e, ← z10_eq_frob2, h.z10.2, ← h.z11.2, ← Ice.z21]
  --> ⊢ Ice.z21 P.U.a P.U.N P.U.c ≤ Ice.z21 P.U.a P.U.N P.U.c - 2 * (P.z11lo / Ice.z10 P.U.N P.U.c) * Ice.z11 P.U.a P.U.N P.U.c + (P.z11lo / Ice.z10 P.U.N P.U.c) ^ 2 * Ice.z10 P.U.N P.U.c + P.z11lo * (2 * Ice.z11 P.U.a P.U.N P.U.c - P.z11lo) / Ice.z10 P.U.N P.U.c
  exact le_of_eq (by field)

theorem off : |fro (Ymat P.U.a P.U.N P.U.c P.mu) - fro (P.Y P.U.c)| ≤ P.off := by
  simp only [off_eq, MaSpace.sum_has, h.col0, U_S]
  --> ⊢ |fro (Ymat P.U.a P.U.N P.U.c P.mu) - fro (P.Y P.U.c)| ≤ wsq 1 (fun u => |P.U.S u * P.w 6 u.val - P.mu|) P.V
  refine le_trans ?_ (fro_diag_le P.V fun u => (P.U.S * P.U.C) u - P.mu)
  --> ⊢ … ≤ fro ((P.V * diagonal fun u => (P.U.S * P.U.C) u - P.mu) * P.Vᵀ)
  grw [abs_fro_sub_le, Ymat, Y, resid, ← diagonal_sub, ← smul_one_eq_diagonal]
  --> ⊢ fro (Hmat P.U.a P.U.N P.U.c * Hmat P.U.a P.U.N P.U.c - P.mu • (Vmat P.U.N P.U.c * (Vmat P.U.N P.U.c)ᵀ) - (P.H P.U.c * P.H P.U.c - P.V * diagonal (P.U.S * P.U.C) * P.Vᵀ)) ≤ fro (P.V * (diagonal (P.U.S * P.U.C) - P.mu • 1) * P.Vᵀ)
  simp [Matrix.mul_sub, Matrix.sub_mul]

theorem logs : P.mu0 = Ice.z10 P.U.N P.U.c / Ice.z00 P.U.c ∧ P.lo ≤ (kappa P.U.a P.U.N P.U.c).log ∧ (kappa P.U.a P.U.N P.U.c).log ≤ P.hi ∧
    P.g0lo ≤ gam0 P.U.N P.U.c ∧ gam0 P.U.N P.U.c ≤ P.g0 := by
  obtain ⟨_, _, _, _, -⟩ := h.cert.all_pos
  --> left✝³ : 0 < z00 P.U.c;  left✝² : 0 < Ice.z10 P.U.N P.U.c;  left✝¹ : 0 < Ice.z11 P.U.a P.U.N P.U.c
  --> left✝ : 0 < Ice.z20 P.U.N P.U.c
  obtain ⟨-, _, _, -⟩ := P.small
  --> left✝¹ : 0 < P.z11lo;  left✝ : 0 < P.z20lo
  simp only [mu0_eq, lo_eq, hi_eq, g0lo_eq, g0_eq, h.z10, kappa, gam0, true_and]
  and_intros <;> gcongr
  --> ⊢ P.z11lo ≤ Ice.z11 P.U.a P.U.N P.U.c
  exacts [h.z11.1, h.z11.2, h.z20.1, h.z20.2]

theorem ends (x) : (P.up = 0 → -frob2 (P.Y P.U.c) ≤ x → P.bound x ≤ gam2 P.U.a P.U.N P.U.c) ∧
    (frob2 (P.Y P.U.c) ≤ x → gam2 P.U.a P.U.N P.U.c ≤ P.above x) := by
  obtain ⟨-, -, -, _, _, _, -, -, cs⟩ := h.cert.all_pos
  --> left✝² : 0 < Ice.z20 P.U.N P.U.c;  left✝¹ : 0 < Ice.z21 P.U.a P.U.N P.U.c
  --> left✝ : 0 < z22 P.U.a P.U.N P.U.c
  --> cs : Ice.z21 P.U.a P.U.N P.U.c ^ 2 ≤ z22 P.U.a P.U.N P.U.c * Ice.z20 P.U.N P.U.c
  obtain ⟨_, lo, hi⟩ := h.z21
  --> left✝ : 0 < P.z21lo;  lo : P.z21lo ≤ Ice.z21 P.U.a P.U.N P.U.c
  --> hi : P.up = 0 → Ice.z21 P.U.a P.U.N P.U.c ≤ P.z21hi
  have y := frob2_Ymat (c := P.U.c) h.d4 P.symm P.mu
  --> y : frob2 (Ymat P.U.a P.U.N P.U.c P.mu) = z22 P.U.a P.U.N P.U.c - 2 * P.mu * Ice.z21 P.U.a P.U.N P.U.c + P.mu ^ 2 * Ice.z20 P.U.N P.U.c
  have o := abs_le.1 h.off
  --> o : -P.off ≤ fro (Ymat P.U.a P.U.N P.U.c P.mu) - fro (P.Y P.U.c) ∧ fro (Ymat P.U.a P.U.N P.U.c P.mu) - fro (P.Y P.U.c) ≤ P.off
  rw [fro_eq_sqrt (P.Y _)] at o
  --> o : -P.off ≤ fro (Ymat P.U.a P.U.N P.U.c P.mu) - √(frob2 (P.Y P.U.c)) ∧ fro (Ymat P.U.a P.U.N P.U.c P.mu) - √(frob2 (P.Y P.U.c)) ≤ P.off
  refine ⟨fun u s => ?_, fun s => ?_⟩
  --> u : P.up = 0;  s : -frob2 (P.Y P.U.c) ≤ x  ⊢ P.bound x ≤ gam2 P.U.a P.U.N P.U.c
  · rw [bound_eq, if_pos u]
    --> ⊢ Real.log (1 + max 0 (max 0 (√(max 0 (-x)) - P.off) ^ 2 * P.z20lo - (|P.z21lo - P.mu * P.z20lo| + (P.z21hi - P.z21lo) + |P.mu| * (P.z20hi - P.z20lo)) ^ 2) / P.z21hi ^ 2) ≤ gam2 P.U.a P.U.N P.U.c
    have y' : max 0 (√(max 0 (-x)) - P.off) ≤ fro (Ymat P.U.a P.U.N P.U.c P.mu) := max_le (fro_nonneg _) (by
      --> ⊢ √(max 0 (-x)) - P.off ≤ fro (Ymat P.U.a P.U.N P.U.c P.mu)
      grw [max_le (frob2_nonneg (P.Y P.U.c)) (by linear_combination s)]; /-> ⊢ √(frob2 (P.Y P.U.c)) - P.off ≤ fro (Ymat P.U.a P.U.N P.U.c P.mu) -/ linear_combination o.1)
    have m : |Ice.z21 P.U.a P.U.N P.U.c - P.mu * Ice.z20 P.U.N P.U.c| ≤ |P.z21lo - P.mu * P.z20lo| + (P.z21hi - P.z21lo) + |P.mu| * (P.z20hi - P.z20lo) := by
      grw [← hi u, ← h.z20.2, ← abs_of_nonneg (sub_nonneg.2 lo), ← abs_of_nonneg (sub_nonneg.2 h.z20.1), ← abs_mul, ← abs_add_le, ← abs_sub]
      --> ⊢ … ≤ |P.z21lo - P.mu * P.z20lo + (Ice.z21 P.U.a P.U.N P.U.c - P.z21lo) - P.mu * (Ice.z20 P.U.N P.U.c - P.z20lo)|
      exact (congrArg _ (by ring)).le
    have := P.small.2.2.1
    --> this : 0 < P.z20lo
    grw [← m, y', h.z20.1, ← hi u, fro_sq, y, sq_abs, max_eq_right (by linear_combination cs)]
    --> ⊢ Real.log (1 + ((z22 P.U.a P.U.N P.U.c - 2 * P.mu * Ice.z21 P.U.a P.U.N P.U.c + P.mu ^ 2 * Ice.z20 P.U.N P.U.c) * Ice.z20 P.U.N P.U.c - (Ice.z21 P.U.a P.U.N P.U.c - P.mu * Ice.z20 P.U.N P.U.c) ^ 2) / Ice.z21 P.U.a P.U.N P.U.c ^ 2) ≤ gam2 P.U.a P.U.N P.U.c
    exact (congrArg _ (by field)).le
  --> s : frob2 (P.Y P.U.c) ≤ x  ⊢ gam2 P.U.a P.U.N P.U.c ≤ P.above x
  have y' : fro (Ymat P.U.a P.U.N P.U.c P.mu) ≤ √x + P.off := by grw [← s]; /-> ⊢ fro (Ymat P.U.a P.U.N P.U.c P.mu) ≤ √(frob2 (P.Y P.U.c)) + P.off -/ linear_combination o.2
  grw [above_eq, gam2, Real.log_le_sub_one_of_pos (by positivity), ← h.z20.2, lo, ← frob2_le_of_fro y', y]
  --> ⊢ z22 P.U.a P.U.N P.U.c * Ice.z20 P.U.N P.U.c / Ice.z21 P.U.a P.U.N P.U.c ^ 2 - 1 ≤ (z22 P.U.a P.U.N P.U.c - 2 * P.mu * Ice.z21 P.U.a P.U.N P.U.c + P.mu ^ 2 * Ice.z20 P.U.N P.U.c) * Ice.z20 P.U.N P.U.c / Ice.z21 P.U.a P.U.N P.U.c ^ 2
  field_simp
  --> ⊢ … - Ice.z21 P.U.a P.U.N P.U.c ^ 2 ≤ Ice.z20 P.U.N P.U.c * (z22 P.U.a P.U.N P.U.c - Ice.z21 P.U.a P.U.N P.U.c * 2 * P.mu + Ice.z20 P.U.N P.U.c * P.mu ^ 2)
  linear_combination sq_nonneg (Ice.z21 P.U.a P.U.N P.U.c - P.mu * Ice.z20 P.U.N P.U.c)

theorem bound {x} (s : P.s * frob2 (P.Y P.U.c) ≤ x) : P.s * gam2 P.U.a P.U.N P.U.c ≤ P.s * P.bound x := by
  rw [s_eq] at s ⊢
  --> s : (if P.up = 0 then -1 else 1) * frob2 (P.Y P.U.c) ≤ x
  --> ⊢ (if P.up = 0 then -1 else 1) * gam2 P.U.a P.U.N P.U.c ≤ (if P.up = 0 then -1 else 1) * P.bound x
  split_ifs at s ⊢ with u
  --> u : P.up = 0;  s : -1 * frob2 (P.Y P.U.c) ≤ x  ⊢ -1 * gam2 P.U.a P.U.N P.U.c ≤ -1 * P.bound x
  · linear_combination (h.ends x).1 u (by linear_combination s)
  --> u : ¬P.up = 0;  s : 1 * frob2 (P.Y P.U.c) ≤ x  ⊢ 1 * gam2 P.U.a P.U.N P.U.c ≤ 1 * P.bound x
  · grw [bound_eq, if_neg u, (h.ends x).2 (by linear_combination s)]

theorem g2 (t : 0 ≤ P.tilt) : gam2 P.U.a P.U.N P.U.c ∈ Set.Icc P.g2lo P.g2 := by
  have s := le_of_add_le_of_nonneg_left (h.sharp (o := default) rfl) (by positivity)
  --> s : P.s * frob2 (P.Y P.U.c) ≤ P.sharp
  rw [g2lo_eq, g2_eq]
  --> ⊢ gam2 P.U.a P.U.N P.U.c ∈ Set.Icc (if P.up = 0 then P.bound P.sharp else 0) (P.above (if P.up = 0 then P.crude else P.sharp))
  split_ifs with u <;> simp [s_eq, u] at s
  --> u : P.up = 0;  s : -frob2 (P.Y P.U.c) ≤ P.sharp
  --> ⊢ gam2 P.U.a P.U.N P.U.c ∈ Set.Icc (P.bound P.sharp) (P.above P.crude)
  exacts [⟨(h.ends _).1 u s, (h.ends _).2 (h.crude u)⟩, ⟨h.cert.gam2_nonneg, (h.ends _).2 s⟩]

end Ok
end Ice.Encl
end
end

section -- Ice.Kikuchi
/-! The free energy is `log (z22 z11 / z21^2)`, up to about twice the gap ratio of `E3` times `gam2` (owner: helper1).
The third moments of `E0, E1, E2` are the first three moments of `E3`, and `nrm E3 / nrm E2` is good to second order in the gaps. -/
namespace Ice
open Matrix Finset
open scoped Kronecker

section Kikuchi
variable {σ χ ι κ : Type*} [Fintype σ] [DecidableEq σ] [Fintype χ] [DecidableEq χ] [Fintype ι] [Fintype κ]
variable (a : Ten σ σ σ) (B : σ → Matrix χ χ ℝ) (c : χ → ℝ)

noncomputable def kappa1 : ℝ := (kappa a B c).log + gam2 a B c - gam0 B c

def E3 := E1 a (grow a B)

def trial3 := flat ((hcat (B · * (Vmat B c)ᵀ))ᵀ * (Vmat B c)ᵀ)

variable {a B c} {M : Matrix χ χ ℝ} {v : χ → ℝ} {θ θ₀ θ₂ p q e w x δ f : ℝ} {L : ℕ}

theorem hcat_comm (ha : D4 a) (F : σ → Matrix ι ι ℝ) (G : σ → Matrix κ κ ℝ) (X : Matrix ι κ ℝ) :
    hcat (grow a F · * (hcat (G · * Xᵀ))ᵀ) = (hcat (grow a G · * (hcat (F · * X))ᵀ))ᵀ := by
  ext x y
  --> x : ι × σ;  y : κ × σ  ⊢ hcat (fun x => …) x y = … x y
  simp only [hcat, grow, hmat, of_apply, transpose_apply, Matrix.sum_apply, mul_apply, kroneckerMap_apply, sum_mul_sum, ← Fintype.sum_prod_type']
  --> ⊢ ∑ x_1, F x_1.2.1 x.1 x_1.1.1 * a x.2 x_1.2.1 x_1.1.2 y.2 * (G x_1.1.2 y.1 x_1.2.2 * X x_1.1.1 x_1.2.2) = ∑ x_1, G x_1.2.1 y.1 x_1.1.1 * a y.2 x_1.2.1 x_1.1.2 x.2 * (F x_1.1.2 x.1 x_1.2.2 * X x_1.2.2 x_1.1.1)
  refine Fintype.sum_equiv ⟨fun ((i, r), u, j) => ((j, u), r, i), fun ((i, r), u, j) => ((j, u), r, i), fun _ => rfl, fun _ => rfl⟩ _ _ fun _ => ?_
  --> x✝ : (ι × σ) × σ × κ  ⊢ (long)
  rw [ha.cyc, ha.lr]; dsimp; /-> ⊢ F x✝.2.1 x.1 x✝.1.1 * a y.2 x✝.1.2 x✝.2.1 x.2 * (G x✝.1.2 y.1 x✝.2.2 * X x✝.1.1 x✝.2.2) = G x✝.1.2 y.1 x✝.2.2 * a y.2 x✝.1.2 x✝.2.1 x.2 * (F x✝.2.1 x.1 x✝.1.1 * X x✝.1.1 x✝.2.2) -/ ring

theorem flat_turn {μ ν : Type*} [Fintype μ] [Fintype ν] (X : Matrix ι μ ℝ) (Y : Matrix μ κ ℝ) (Z : Matrix ι ν ℝ) (W : Matrix ν κ ℝ) :
    flat (X * Y) ⬝ᵥ flat (Z * W) = flat (W * Yᵀ) ⬝ᵥ flat (Zᵀ * X) := by
  rw [flat_dot, dotProduct_comm, flat_dot]
  --> ⊢ (X * Y * (Z * W)ᵀ).trace = (Zᵀ * X * (W * Yᵀ)ᵀ).trace
  simp [Matrix.mul_assoc, trace_mul_comm Zᵀ]

theorem Cert.isSymm3 (h : Cert a B c) : (E3 a B).IsSymm :=
  have := grow_isSymm h.d4 h.symm
  emat_isSymm (grow_isSymm h.d4 this) this

theorem Graded.par3 {ps pc} (g : Graded a B ps pc) (h : Cert a B c) :
    Par (parProd (parProd (parProd pc ps) ps) (parProd pc ps)) (E3 a B) (trial3 B c) := by
  have v := (g.vmat c).transpose
  --> v : HasPar pc (parProd pc ps) 0 (Vmat B c)ᵀ
  refine ⟨h.isSymm3, hasPar_emat (Graded.grow ⟨g.ten, g.grow⟩) g.grow, (HasPar.mul (k := 0) (fun i j z => ?_) v).flat⟩
  --> i : (χ × σ) × σ;  j : χ;  z : (hcat fun x => B x * (Vmat B c)ᵀ)ᵀ i j ≠ 0
  --> ⊢ (0 + parProd (parProd pc ps) ps i + pc j) % 2 = 0
  have := (g.mps _).mul v _ _ z
  --> this : (ps i.2 + 0 + pc j + parProd pc ps i.1) % 2 = 0
  unfold parProd at *; /-> v : HasPar pc (fun x => pc x.1 + ps x.2) 0 (Vmat B c)ᵀ;  this : (ps i.2 + 0 + pc j + (pc i.1.1 + ps i.1.2)) % 2 = 0  ⊢ (0 + (pc i.1.1 + ps i.1.2 + ps i.2) + pc j) % 2 = 0 -/ omega

theorem Cert.mom_E3 (h : Cert a B c) : mom (E3 a B) (trial3 B c) 0 = mom (E0 B) (trial0 c) 3 ∧
    mom (E3 a B) (trial3 B c) 1 = mom (E1 a B) (trial1 B c) 3 ∧ mom (E3 a B) (trial3 B c) 2 = mom (E2 a B) (trial2 B c) 3 := by
  rw [mom_zero, mom_one, mom_two h.isSymm3, mom_add h.isSymm0 _ 1 2, mom_add h.isSymm1 _ 1 2, mom_add h.isSymm2 _ 1 2,
    show trial0 c = flat (diagonal c * (diagonal c)ᵀ) by simp [trial0], show trial1 B c = flat (Vmat B c * (diagonal c)ᵀ) by simp [trial1]]
  --> ⊢ trial3 B c ⬝ᵥ trial3 B c = E0 B ^ 1 *ᵥ flat (diagonal c * (diagonal c)ᵀ) ⬝ᵥ E0 B ^ 2 *ᵥ flat (diagonal c * (diagonal c)ᵀ) ∧ trial3 B c ⬝ᵥ E3 a B *ᵥ trial3 B c = E1 a B ^ 1 *ᵥ flat (Vmat B c * (diagonal c)ᵀ) ⬝ᵥ E1 a B ^ 2 *ᵥ flat (Vmat B c * (diagonal c)ᵀ) ∧ E3 a B *ᵥ trial3 B c ⬝ᵥ E3 a B *ᵥ trial3 B c = E2 a B ^ 1 *ᵥ trial2 B c ⬝ᵥ E2 a B ^ 2 *ᵥ trial2 B c
  simp only [pow_one, sq, ← mulVec_mulVec, E3, E2, E1, E0, trial2, trial3, emat_mulVec_flat, hcat_comm h.d4,
    hcat_mul_diagonal h.symm, hcat_grow h.d4]
  refine ⟨?_, ?_, ?_⟩ <;> rw [flat_turn] <;> simp [(Hmat_isSymm h.d4 h.symm).eq]

theorem mom_ringOp_three (ha : D4 a) (B : σ → Matrix χ χ ℝ) (L : ℕ) : mom (ringOp a L) (mps B L) 3 = trace (E3 a B ^ L) := by
  have hR := ha.mirror.isSymm L
  --> hR : (ringOp a L).IsSymm
  rw [mom_add hR _ 2 1, sq, pow_one, ← mulVec_mulVec]
  --> ⊢ ringOp a L *ᵥ ringOp a L *ᵥ mps B L ⬝ᵥ ringOp a L *ᵥ mps B L = (E3 a B ^ L).trace
  simp only [← vecMul_transpose, hR.eq, mps_vecMul, mps_dotProduct]; /-> ⊢ (emat (grow a (grow a B)) (grow a B) ^ L).trace = (E3 a B ^ L).trace -/ rfl

theorem RelGap.third (g : RelGap M v θ) (h1 : 0 < mom M v 1) : 0 < mom M v 3 ∧
    (nrm M).log + (mom M v 2).log - (mom M v 3).log ∈ Set.Icc 0 (θ ^ 2 * ((nrm M).log + (mom M v 0).log - (mom M v 1).log)) := by
  obtain ⟨h0, h2, hl, -⟩ := g.log_bounds h1
  --> h0 : 0 < mom M v 0;  h2 : 0 < mom M v 2;  hl : 0 < nrm M
  have r := (div_le_iff₀ h0).2 (mom_one_le M v)
  --> r : mom M v 1 / mom M v 0 ≤ nrm M
  obtain ⟨t0, t1, h⟩ := g
  --> t0 : 0 ≤ θ;  t1 : θ < 1;  h : Temple (mom M v) (nrm M) (θ * (mom M v 1 / mom M v 0))
  obtain ⟨μ, hμ, e⟩ : ∃ μ > 0, mom M v 1 = μ * mom M v 0 := ⟨_, div_pos h1 h0, by field_simp⟩
  rw [e, mul_div_cancel_right₀ _ h0.ne'] at r h
  --> h : Temple (mom M v) (nrm M) (θ * μ);  r : μ ≤ nrm M
  generalize mom M v = m, nrm M = l at *
  --> m : ℕ → ℝ;  l : ℝ;  h1 : 0 < m 1;  h0 : 0 < m 0;  h2 : 0 < m 2;  hl : 0 < l;  h : Temple m l (θ * μ)
  --> r : μ ≤ l;  e : m 1 = μ * m 0
  --> ⊢ 0 < m 3 ∧ Real.log l + Real.log (m 2) - Real.log (m 3) ∈ Set.Icc 0 (θ ^ 2 * (Real.log l + Real.log (m 0) - Real.log (m 1)))
  have le (x) (hx : |x| ≤ θ * μ) : 0 ≤ l - x := by nlinarith [le_abs_self x]
  have cubic (a b : ℝ) (hx : ∀ x, |x| ≤ θ * μ → 0 ≤ a + b * x ^ 2) := h.poly 4 ([a * l, -a, b * l, -b].getD · 0) <| by
    --> a b : ℝ;  hx : ∀ (x : ℝ), |x| ≤ θ * μ → 0 ≤ a + b * x ^ 2
    --> ⊢ ∀ (x : ℝ), x = l ∨ |x| ≤ θ * μ → 0 ≤ ∑ k ∈ range 4, [a * l, -a, b * l, -b].getD k 0 * x ^ k
    rintro x (rfl | h) <;> simp [sum_range_succ]
    --> x : ℝ;  hl : 0 < x;  h : Temple m x (θ * μ);  r : μ ≤ x
    --> le : ∀ (x_1 : ℝ), |x_1| ≤ θ * μ → 0 ≤ x - x_1  ⊢ b * x ^ 3 ≤ b * x * x ^ 2
    exacts [by linarith, by linarith [mul_nonneg (hx x h) (le x h)]]
  --> cubic : ∀ (a b : ℝ), (∀ (x : ℝ), |x| ≤ θ * μ → 0 ≤ a + b * x ^ 2) → 0 ≤ ∑ k ∈ range 4, [a * l, -a, b * l, -b].getD k 0 * m k
  have c1 := cubic 0 1 fun _ _ => by positivity
  --> c1 : 0 ≤ ∑ k ∈ range 4, [0 * l, -0, 1 * l, -1].getD k 0 * m k
  have c2 := cubic ((θ * μ) ^ 2) (-1) fun x h => by grw [← h]; /-> x : ℝ;  h : |x| ≤ θ * μ  ⊢ 0 ≤ |x| ^ 2 + -1 * x ^ 2 -/ simp
  --> c2 : 0 ≤ ∑ k ∈ range 4, [(θ * μ) ^ 2 * l, -(θ * μ) ^ 2, -1 * l, - -1].getD k 0 * m k
  have c3 := h.quad (μ ^ 2) (-2 * μ) 1 fun x _ => by linarith [sq_nonneg (x - μ)]
  --> c3 : 0 ≤ μ ^ 2 * m 0 + -2 * μ * m 1 + 1 * m 2
  simp [sum_range_succ, e] at c1 c2 c3
  --> c1 : m 3 ≤ l * m 2;  c2 : 0 ≤ (θ * μ) ^ 2 * l * m 0 + -((θ * μ) ^ 2 * (μ * m 0)) + -(l * m 2) + m 3
  --> c3 : 0 ≤ μ ^ 2 * m 0 + -(2 * μ * (μ * m 0)) + m 2
  obtain ⟨h3, c⟩ := mul_log_le_log (t := θ ^ 2) (x := μ / l) (y := m 3 / (l * m 2)) (sq_nonneg _) (by nlinarith) (by positivity) <| by
    --> ⊢ 1 + θ ^ 2 * (μ / l - 1) ≤ m 3 / (l * m 2)
    field_simp; /-> ⊢ (l + θ ^ 2 * (μ - l)) * m 2 ≤ m 3 -/ linarith [mul_nonneg (mul_nonneg (sq_nonneg θ) (sub_nonneg.2 r)) c3]
  --> h3 : 0 < m 3 / (l * m 2);  c : θ ^ 2 * Real.log (μ / l) ≤ Real.log (m 3 / (l * m 2))
  rw [div_pos_iff_of_pos_right (by positivity)] at h3
  --> h3 : 0 < m 3
  have := Real.log_le_log h3 c1
  --> this : Real.log (m 3) ≤ Real.log (l * m 2)
  simp (disch := positivity) only [e, Real.log_mul, Real.log_div] at c this ⊢
  --> c : θ ^ 2 * (Real.log μ - Real.log l) ≤ Real.log (m 3) - (Real.log l + Real.log (m 2))
  --> this : Real.log (m 3) ≤ Real.log l + Real.log (m 2)
  --> ⊢ 0 < m 3 ∧ … ∈ Set.Icc 0 (θ ^ 2 * (Real.log l + Real.log (m 0) - (Real.log μ + Real.log (m 0))))
  exact ⟨h3, by linarith, by linarith⟩

/-- What a gap says about the logarithms of the norm and of four moments. -/
structure LogTail (θ p q l a b c d : ℝ) : Prop where
  var : 0 ≤ c - 2 * b + a
  lo : -(p * (c - 2 * b + a)) ≤ l + b - c
  hi : l + b - c ≤ q * (c - 2 * b + a)
  lo' : 0 ≤ l + c - d
  hi' : l + c - d ≤ q * θ * (c - 2 * b + a)
  skew : -(θ * (c - 2 * b + a)) ≤ d - 2 * c + b

theorem RelGap.logTail (g : RelGap M v θ) (h1 : 0 < mom M v 1) :
    LogTail θ (θ / (1 + θ)) (θ / (1 - θ)) (nrm M).log (mom M v 0).log (mom M v 1).log (mom M v 2).log (mom M v 3).log := by
  obtain ⟨h0, -, hl, a, b⟩ := g.log_bounds h1
  --> h0 : 0 < mom M v 0;  hl : 0 < nrm M
  --> a : (1 - θ) * Real.log (nrm M) ≤ Real.log (mom M v 2) - (1 + θ) * Real.log (mom M v 1) + θ * Real.log (mom M v 0)
  --> b : Real.log (mom M v 2) - (1 - θ) * Real.log (mom M v 1) - θ * Real.log (mom M v 0) ≤ (1 + θ) * Real.log (nrm M)
  obtain ⟨-, c, d⟩ := g.third h1
  --> c : 0 ≤ Real.log (nrm M) + Real.log (mom M v 2) - Real.log (mom M v 3)
  --> d : Real.log (nrm M) + Real.log (mom M v 2) - Real.log (mom M v 3) ≤ θ ^ 2 * (Real.log (nrm M) + Real.log (mom M v 0) - Real.log (mom M v 1))
  have r := Real.log_mul hl.ne' h0.ne' ▸ Real.log_le_log h1 (mom_one_le M v)
  --> r : Real.log (mom M v 1) ≤ Real.log (nrm M) + Real.log (mom M v 0)
  have t0 := g.nonneg
  --> t0 : 0 ≤ θ
  have t1 := sub_pos.2 g.lt_one
  --> t1 : 0 < 1 - θ
  refine ⟨by nlinarith, by field_simp; linarith, by field_simp; linarith, c, d.trans ?_, by linarith [mul_le_mul_of_nonneg_left b t1.le]⟩
  --> ⊢ θ ^ 2 * (Real.log (nrm M) + Real.log (mom M v 0) - Real.log (mom M v 1)) ≤ θ / (1 - θ) * θ * (Real.log (mom M v 2) - 2 * Real.log (mom M v 1) + Real.log (mom M v 0))
  field_simp; /-> ⊢ … * (1 - θ) ≤ θ ^ 2 * (Real.log (mom M v 2) - Real.log (mom M v 1) * 2 + Real.log (mom M v 0)) -/ linarith [mul_le_mul_of_nonneg_left a (sq_nonneg θ)]

theorem PosGap.log_le (h : PosGap M v θ) (g : RelGap M v θ₀) (h1 : 0 < mom M v 1) (t0 : 0 ≤ θ) (t1 : 0 < 1 - θ) :
    (nrm M).log + (mom M v 1).log - (mom M v 2).log ≤ θ / (1 - θ) * ((mom M v 2).log - 2 * (mom M v 1).log + (mom M v 0).log) := by
  obtain ⟨_, _, _, -⟩ := g.log_bounds h1
  --> left✝² : 0 < mom M v 0;  left✝¹ : 0 < mom M v 2;  left✝ : 0 < nrm M
  have l := mul_log_le_log (x := nrm M * mom M v 0 / mom M v 1) (y := mom M v 2 * mom M v 0 / mom M v 1 ^ 2) t1.le (by linarith) (by positivity)
    (by unfold PosGap at h; field_simp at h ⊢; /-> h : (nrm M * mom M v 1 - mom M v 2) * mom M v 0 ≤ mom M v 1 * θ * (nrm M * mom M v 0 - mom M v 1)  ⊢ mom M v 1 * (mom M v 1 + (nrm M * mom M v 0 - mom M v 1) * (1 - θ)) ≤ mom M v 2 * mom M v 0 -/ linarith)
  --> l : 0 < mom M v 2 * mom M v 0 / mom M v 1 ^ 2 ∧ (1 - θ) * Real.log (nrm M * mom M v 0 / mom M v 1) ≤ Real.log (mom M v 2 * mom M v 0 / mom M v 1 ^ 2)
  simp (disch := positivity) [Real.log_mul, Real.log_div] at l
  --> l : (1 - θ) * (Real.log (nrm M) + Real.log (mom M v 0) - Real.log (mom M v 1)) ≤ Real.log (mom M v 2) + Real.log (mom M v 0) - 2 * Real.log (mom M v 1)
  field_simp; /-> ⊢ (… - Real.log (mom M v 2)) * (1 - θ) ≤ θ * (Real.log (mom M v 2) - Real.log (mom M v 1) * 2 + Real.log (mom M v 0)) -/ linarith

theorem Cert.logs (h : Cert a B c) : (z10 B c / z00 c).log = (z10 B c).log - (z00 c).log ∧
    (kappa a B c).log = (z11 a B c).log - 2 * (z10 B c).log + (z00 c).log ∧
    gam0 B c = (z20 B c).log - 2 * (z10 B c).log + (z00 c).log ∧ gam2 a B c = (z22 a B c).log - 2 * (z21 a B c).log + (z20 B c).log := by
  obtain ⟨_, _, _, _, _, _, -⟩ := h.all_pos
  --> left✝⁵ : 0 < z00 c;  left✝⁴ : 0 < z10 B c;  left✝³ : 0 < z11 a B c;  left✝² : 0 < z20 B c
  --> left✝¹ : 0 < z21 a B c;  left✝ : 0 < z22 a B c
  simp (disch := positivity) [kappa, gam0, gam2, Real.log_mul, Real.log_div, add_sub_right_comm]

theorem Cert.mom_pos (h : Cert a B c) : 0 < mom (E0 B) (trial0 c) 1 ∧ 0 < mom (E1 a B) (trial1 B c) 1 ∧ 0 < mom (E2 a B) (trial2 B c) 1 := by
  simp only [mom_E0 h.symm, h.mom_E1, h.mom_E2, h.all_pos, and_self]

theorem Cert.quot3 (h : Cert a B c) (g0 : RelGap (E0 B) (trial0 c) θ₀) (g1 : RelGap (E1 a B) (trial1 B c) θ) (hθ : θ₀ ≤ 1 / 2 ∧ θ ≤ 1 / 2) :
    z10 B c / z00 c * (kappa a B c / (gam0 B c).exp) ^ 3 ≤ mom (E3 a B) (trial3 B c) 1 / mom (E3 a B) (trial3 B c) 0 := by
  obtain ⟨p0, p1, -⟩ := h.mom_pos
  --> p0 : 0 < mom (E0 B) (trial0 c) 1;  p1 : 0 < mom (E1 a B) (trial1 B c) 1
  obtain ⟨_, _, -⟩ := h.all_pos
  --> left✝¹ : 0 < z00 c;  left✝ : 0 < z10 B c
  have t0 := (g0.mono p0 hθ.1 (by norm_num)).logTail p0
  --> t0 : LogTail (1 / 2) (1 / 2 / (1 + 1 / 2)) (1 / 2 / (1 - 1 / 2)) (Real.log (nrm (E0 B))) (Real.log (mom (E0 B) (trial0 c) 0)) (Real.log (mom (E0 B) (trial0 c) 1)) (Real.log (mom (E0 B) (trial0 c) 2)) (Real.log (mom (E0 B) (trial0 c) 3))
  have t1 := (g1.mono p1 hθ.2 (by norm_num)).logTail p1
  --> t1 : LogTail (1 / 2) (1 / 2 / (1 + 1 / 2)) (1 / 2 / (1 - 1 / 2)) (Real.log (nrm (E1 a B))) (Real.log (mom (E1 a B) (trial1 B c) 0)) (Real.log (mom (E1 a B) (trial1 B c) 1)) (Real.log (mom (E1 a B) (trial1 B c) 2)) (Real.log (mom (E1 a B) (trial1 B c) 3))
  have := (g0.third p0).1
  --> this : 0 < mom (E0 B) (trial0 c) 3
  have := (g1.third p1).1
  --> this : 0 < mom (E1 a B) (trial1 B c) 3
  have := h.kappa_pos
  --> this : 0 < kappa a B c
  simp only [mom_E0 h.symm, h.mom_E1, h.mom_E3] at t0 t1 ⊢
  --> t0 : LogTail (1 / 2) (1 / 2 / (1 + 1 / 2)) (1 / 2 / (1 - 1 / 2)) (Real.log (nrm (E0 B))) (Real.log (z00 c)) (Real.log (z10 B c)) (Real.log (z20 B c)) …
  --> t1 : LogTail (1 / 2) (1 / 2 / (1 + 1 / 2)) (1 / 2 / (1 - 1 / 2)) (Real.log (nrm (E1 a B))) (Real.log (z10 B c)) (Real.log (z11 a B c)) (Real.log (z21 a B c)) …
  --> ⊢ … ≤ mom (E1 a B) (trial1 B c) 3 / mom (E0 B) (trial0 c) 3
  rw [← Real.log_le_log_iff (by positivity) (by positivity)]
  --> ⊢ Real.log (z10 B c / z00 c * …) ≤ Real.log (mom (E1 a B) (trial1 B c) 3 / mom (E0 B) (trial0 c) 3)
  simp (disch := positivity) [Real.log_mul, Real.log_div, h.logs]
  --> ⊢ Real.log (z10 B c) - Real.log (z00 c) + 3 * (Real.log (z11 a B c) - Real.log (z20 B c)) ≤ Real.log (mom (E1 a B) (trial1 B c) 3) - Real.log (mom (E0 B) (trial0 c) 3)
  linarith [t0.hi, t0.lo', t1.skew, t1.var]

theorem Cert.kikuchi (h : Cert a B c) (g0 : RelGap (E0 B) (trial0 c) θ₀) (g1 : RelGap (E1 a B) (trial1 B c) θ)
    (g2 : RelGap (E2 a B) (trial2 B c) θ) (g3 : RelGap (E3 a B) (trial3 B c) θ) (hp : p = θ / (1 + θ)) (hq : q = θ / (1 - θ))
    (he : e = θ₀ / (1 - θ₀) * δ) (hδ : gam0 B c ≤ δ) (hx : gam2 a B c ≤ x) : 0 < nrm (E2 a B) ∧ 0 < nrm (E3 a B) ∧
    kappa1 a B c - ((q * θ + p * (2 + q)) * x + p * e) ≤ (nrm (E3 a B)).log - (nrm (E2 a B)).log ∧
    ∀ τ r w, RelGap (E1 a B) (trial1 B c) τ → PosGap (E3 a B) (trial3 B c) τ → r = τ / (1 - τ) → r ^ 2 ≤ w →
      (nrm (E3 a B)).log - (nrm (E2 a B)).log - w * ((nrm (E1 a B)).log - (nrm (E0 B)).log) ≤
      (1 - w) * kappa1 a B c + ((r * (2 + q) + w) * x + (r + w) * e) := by
  obtain ⟨p0, p1, p2⟩ := h.mom_pos
  --> p0 : 0 < mom (E0 B) (trial0 c) 1;  p1 : 0 < mom (E1 a B) (trial1 B c) 1
  --> p2 : 0 < mom (E2 a B) (trial2 B c) 1
  replace he := he ▸ mul_le_mul_of_nonneg_left hδ (div_nonneg g0.nonneg (sub_pos.2 g0.lt_one).le)
  --> he : θ₀ / (1 - θ₀) * gam0 B c ≤ e
  have p3 := h.mom_E3.2.1 ▸ (g1.third p1).1
  --> p3 : 0 < mom (E3 a B) (trial3 B c) 1
  refine ⟨(g2.log_bounds p2).2.2.1, (g3.log_bounds p3).2.2.1, ?_⟩
  --> ⊢ kappa1 a B c - ((q * θ + p * (2 + q)) * x + p * e) ≤ Real.log (nrm (E3 a B)) - Real.log (nrm (E2 a B)) ∧ ∀ (τ r w : ℝ), RelGap (E1 a B) (trial1 B c) τ → PosGap (E3 a B) (trial3 B c) τ → r = τ / (1 - τ) → r ^ 2 ≤ w → Real.log (nrm (E3 a B)) - Real.log (nrm (E2 a B)) - w * (Real.log (nrm (E1 a B)) - Real.log (nrm (E0 B))) ≤ (1 - w) * kappa1 a B c + ((r * (2 + q) + w) * x + (r + w) * e)
  have t0 := g0.logTail p0
  --> t0 : LogTail θ₀ (θ₀ / (1 + θ₀)) (θ₀ / (1 - θ₀)) (Real.log (nrm (E0 B))) (Real.log (mom (E0 B) (trial0 c) 0)) (Real.log (mom (E0 B) (trial0 c) 1)) (Real.log (mom (E0 B) (trial0 c) 2)) (Real.log (mom (E0 B) (trial0 c) 3))
  have t1 := g1.logTail p1
  --> t1 : LogTail θ (θ / (1 + θ)) (θ / (1 - θ)) (Real.log (nrm (E1 a B))) (Real.log (mom (E1 a B) (trial1 B c) 0)) (Real.log (mom (E1 a B) (trial1 B c) 1)) (Real.log (mom (E1 a B) (trial1 B c) 2)) (Real.log (mom (E1 a B) (trial1 B c) 3))
  have t2 := g2.logTail p2
  --> t2 : LogTail θ (θ / (1 + θ)) (θ / (1 - θ)) (Real.log (nrm (E2 a B))) (Real.log (mom (E2 a B) (trial2 B c) 0)) (Real.log (mom (E2 a B) (trial2 B c) 1)) (Real.log (mom (E2 a B) (trial2 B c) 2)) (Real.log (mom (E2 a B) (trial2 B c) 3))
  have t3 := g3.logTail p3
  --> t3 : LogTail θ (θ / (1 + θ)) (θ / (1 - θ)) (Real.log (nrm (E3 a B))) (Real.log (mom (E3 a B) (trial3 B c) 0)) (Real.log (mom (E3 a B) (trial3 B c) 1)) (Real.log (mom (E3 a B) (trial3 B c) 2)) (Real.log (mom (E3 a B) (trial3 B c) 3))
  simp only [mom_E0 h.symm, h.mom_E1, h.mom_E2, h.mom_E3, kappa1, h.logs, ← hp, ← hq] at t0 t1 t2 t3 he hx ⊢
  --> t0 : LogTail θ₀ (θ₀ / (1 + θ₀)) (θ₀ / (1 - θ₀)) (Real.log (nrm (E0 B))) (Real.log (z00 c)) (Real.log (z10 B c)) (Real.log (z20 B c)) …
  --> t1 : LogTail θ p q (Real.log (nrm (E1 a B))) (Real.log (z10 B c)) (Real.log (z11 a B c)) (Real.log (z21 a B c)) …
  --> t2 : LogTail θ p q (Real.log (nrm (E2 a B))) (Real.log (z20 B c)) (Real.log (z21 a B c)) (Real.log (z22 a B c)) …
  --> t3 : LogTail θ p q (Real.log (nrm (E3 a B))) (Real.log (mom (E0 B) (trial0 c) 3)) (Real.log (mom (E1 a B) (trial1 B c) 3)) (Real.log (mom (E2 a B) (trial2 B c) 3)) …
  --> he : θ₀ / (1 - θ₀) * (Real.log (z20 B c) - 2 * Real.log (z10 B c) + Real.log (z00 c)) ≤ e
  --> hx : Real.log (z22 a B c) - 2 * Real.log (z21 a B c) + Real.log (z20 B c) ≤ x  ⊢ (long)
  have := g1.nonneg
  --> this : 0 ≤ θ  ⊢ (long)
  have := sub_pos.2 g1.lt_one
  --> this : 0 < 1 - θ  ⊢ (long)
  obtain ⟨p0, q0, p2, r1⟩ : 0 ≤ p ∧ 0 ≤ q ∧ 0 ≤ 1 - 2 * p ∧ (1 - 2 * p) * q = p := by
    rw [hp, hq]; /-> ⊢ 0 ≤ θ / (1 + θ) ∧ 0 ≤ θ / (1 - θ) ∧ 0 ≤ 1 - 2 * (θ / (1 + θ)) ∧ (1 - 2 * (θ / (1 + θ))) * (θ / (1 - θ)) = θ / (1 + θ) -/ refine ⟨by positivity, by positivity, ?_, ?_⟩ <;> field_simp <;> linarith
  have e0 := sub_le_sub (t0.hi.trans he) t0.lo'
  --> e0 : Real.log (nrm (E0 B)) + Real.log (z10 B c) - Real.log (z20 B c) - (Real.log (nrm (E0 B)) + Real.log (z20 B c) - Real.log (mom (E0 B) (trial0 c) 3)) ≤ e - 0
  --> ⊢ (long)
  have e1 := sub_le_sub t1.hi t1.lo'
  --> e1 : Real.log (nrm (E1 a B)) + Real.log (z11 a B c) - Real.log (z21 a B c) - (Real.log (nrm (E1 a B)) + Real.log (z21 a B c) - Real.log (mom (E1 a B) (trial1 B c) 3)) ≤ q * (Real.log (z21 a B c) - 2 * Real.log (z11 a B c) + Real.log (z10 B c)) - 0
  --> ⊢ (long)
  have e2 := sub_le_sub t2.hi t2.lo'
  --> e2 : Real.log (nrm (E2 a B)) + Real.log (z21 a B c) - Real.log (z22 a B c) - (Real.log (nrm (E2 a B)) + Real.log (z22 a B c) - Real.log (mom (E2 a B) (trial2 B c) 3)) ≤ q * (Real.log (z22 a B c) - 2 * Real.log (z21 a B c) + Real.log (z20 B c)) - 0
  --> ⊢ (long)
  refine ⟨?_, fun τ r w g g' hr hw => ?_⟩
  --> ⊢ Real.log (z11 a B c) - 2 * Real.log (z10 B c) + Real.log (z00 c) + (Real.log (z22 a B c) - 2 * Real.log (z21 a B c) + Real.log (z20 B c)) - (Real.log (z20 B c) - 2 * Real.log (z10 B c) + Real.log (z00 c)) - ((q * θ + p * (2 + q)) * x + p * e) ≤ …
  · grw [← hx]
    --> ⊢ … - ((q * θ + p * (2 + q)) * (Real.log (z22 a B c) - 2 * Real.log (z21 a B c) + Real.log (z20 B c)) + p * e) ≤ …
    linear_combination t3.lo + t2.hi' + p * e0 + p * e2 + mul_le_mul_of_nonneg_left e1 p2 + mul_le_mul_of_nonneg_left r1.le t1.var
  --> τ r w : ℝ;  g : RelGap (E1 a B) (trial1 B c) τ;  g' : PosGap (E3 a B) (trial3 B c) τ
  --> hr : r = τ / (1 - τ);  hw : r ^ 2 ≤ w
  --> ⊢ … ≤ (1 - w) * (Real.log (z11 a B c) - 2 * Real.log (z10 B c) + Real.log (z00 c) + (Real.log (z22 a B c) - 2 * Real.log (z21 a B c) + Real.log (z20 B c)) - (Real.log (z20 B c) - 2 * Real.log (z10 B c) + Real.log (z00 c))) + …
  have := (sq_nonneg r).trans hw
  --> this : 0 ≤ w
  have a := g.nonneg
  --> h : Cert a✝ B c;  g1 : RelGap (E1 a✝ B) (trial1 B c) θ;  g2 : RelGap (E2 a✝ B) (trial2 B c) θ
  --> g3 : RelGap (E3 a✝ B) (trial3 B c) θ;  p1 : 0 < mom (E1 a✝ B) (trial1 B c) 1
  --> p2✝ : 0 < mom (E2 a✝ B) (trial2 B c) 1;  p3 : 0 < mom (E3 a✝ B) (trial3 B c) 1
  --> t1 : LogTail θ p q (Real.log (nrm (E1 a✝ B))) (Real.log (z10 B c)) (Real.log (z11 a✝ B c)) (Real.log (z21 a✝ B c)) (Real.log (mom (E1 a✝ B) (trial1 B c) 3))
  --> t2 : LogTail θ p q (Real.log (nrm (E2 a✝ B))) (Real.log (z20 B c)) (Real.log (z21 a✝ B c)) (Real.log (z22 a✝ B c)) (Real.log (mom (E2 a✝ B) (trial2 B c) 3))
  --> t3 : LogTail θ p q (Real.log (nrm (E3 a✝ B))) … (Real.log (mom (E1 a✝ B) (trial1 B c) 3)) (Real.log (mom (E2 a✝ B) (trial2 B c) 3)) (Real.log (mom (E3 a✝ B) (trial3 B c) 3))
  --> hx : Real.log (z22 a✝ B c) - 2 * Real.log (z21 a✝ B c) + Real.log (z20 B c) ≤ x
  --> e1 : Real.log (nrm (E1 a✝ B)) + Real.log (z11 a✝ B c) - Real.log (z21 a✝ B c) - (Real.log (nrm (E1 a✝ B)) + Real.log (z21 a✝ B c) - Real.log (mom (E1 a✝ B) (trial1 B c) 3)) ≤ q * (Real.log (z21 a✝ B c) - 2 * Real.log (z11 a✝ B c) + Real.log (z10 B c)) - 0
  --> e2 : Real.log (nrm (E2 a✝ B)) + Real.log (z21 a✝ B c) - Real.log (z22 a✝ B c) - (Real.log (nrm (E2 a✝ B)) + Real.log (z22 a✝ B c) - Real.log (mom (E2 a✝ B) (trial2 B c) 3)) ≤ q * (Real.log (z22 a✝ B c) - 2 * Real.log (z21 a✝ B c) + Real.log (z20 B c)) - 0
  --> g : RelGap (E1 a✝ B) (trial1 B c) τ;  g' : PosGap (E3 a✝ B) (trial3 B c) τ;  a : 0 ≤ τ
  --> ⊢ Real.log (nrm (E3 a✝ B)) - Real.log (nrm (E2 a✝ B)) - w * (Real.log (nrm (E1 a✝ B)) - Real.log (nrm (E0 B))) ≤ (1 - w) * (Real.log (z11 a✝ B c) - 2 * Real.log (z10 B c) + Real.log (z00 c) + (Real.log (z22 a✝ B c) - 2 * Real.log (z21 a✝ B c) + Real.log (z20 B c)) - …) + …
  have b := sub_pos.2 g.lt_one
  --> b : 0 < 1 - τ
  have t1 := g.logTail p1
  --> t1 : LogTail τ (τ / (1 + τ)) (τ / (1 - τ)) (Real.log (nrm (E1 a✝ B))) (Real.log (mom (E1 a✝ B) (trial1 B c) 0)) (Real.log (mom (E1 a✝ B) (trial1 B c) 1)) (Real.log (mom (E1 a✝ B) (trial1 B c) 2)) …
  have t3 := g'.log_le g3 p3 a b
  --> t3 : Real.log (nrm (E3 a✝ B)) + Real.log (mom (E3 a✝ B) (trial3 B c) 1) - Real.log (mom (E3 a✝ B) (trial3 B c) 2) ≤ τ / (1 - τ) * (Real.log (mom (E3 a✝ B) (trial3 B c) 2) - 2 * Real.log (mom (E3 a✝ B) (trial3 B c) 1) + Real.log (mom (E3 a✝ B) (trial3 B c) 0))
  simp only [h.mom_E1, h.mom_E3, ← hr] at t1 t3
  --> t1 : LogTail τ (τ / (1 + τ)) r (Real.log (nrm (E1 a✝ B))) (Real.log (z10 B c)) (Real.log (z11 a✝ B c)) (Real.log (z21 a✝ B c)) …
  --> t3 : Real.log (nrm (E3 a✝ B)) + Real.log (mom (E1 a✝ B) (trial1 B c) 3) - Real.log (mom (E2 a✝ B) (trial2 B c) 3) ≤ r * (Real.log (mom (E2 a✝ B) (trial2 B c) 3) - 2 * Real.log (mom (E1 a✝ B) (trial1 B c) 3) + Real.log (mom (E0 B) (trial0 c) 3))
  obtain ⟨r0, r1, r2⟩ : 0 ≤ r ∧ 0 ≤ 1 - τ / (1 + τ) ∧ τ * (1 + 2 * r) ≤ r + r ^ 2 * (1 - τ / (1 + τ)) := by
    rw [hr]; /-> ⊢ 0 ≤ τ / (1 - τ) ∧ 0 ≤ 1 - τ / (1 + τ) ∧ τ * (1 + 2 * (τ / (1 - τ))) ≤ τ / (1 - τ) + (τ / (1 - τ)) ^ 2 * (1 - τ / (1 + τ)) -/ refine ⟨by positivity, ?_, ?_⟩ <;> field_simp <;> linarith [pow_nonneg a 4]
  grw [← hx]
  --> ⊢ … ≤ … + ((r * (2 + q) + w) * (Real.log (z22 a✝ B c) - 2 * Real.log (z21 a✝ B c) + Real.log (z20 B c)) + (r + w) * e)
  linear_combination t3 + t2.lo' + r * e0 + r * e2 + (1 + 2 * r) * t1.skew + w * (t1.lo + t0.hi + he) +
    mul_le_mul_of_nonneg_left r2 t1.var + mul_le_mul_of_nonneg_left hw (mul_nonneg t1.var r1)

theorem low2_of_nrm (ha : D4 a) (s0 : (E0 B).IsSymm) (s1 : (E1 a B).IsSymm) (h0 : 0 < nrm (E0 B)) (h1 : 0 < nrm (E1 a B))
    (hf : f ≤ (nrm (E1 a B)).log - (nrm (E0 B)).log) : Low2 a f := by
  intro m n hm hn hm0 hn0
  --> m n : ℕ;  hm : Even m;  hn : Even n;  hm0 : 0 < m;  hn0 : 0 < n  ⊢ Real.exp (↑m * ↑n * f) ≤ Z2 a m n
  obtain ⟨x, hx, e⟩ : ∃ x, 0 ≤ x ∧ x ^ (m * n) = Z2 a m n :=
    have := Z2_nonneg ha.mirror.ud m hn
    ⟨_, Real.rpow_nonneg this _, Real.rpow_inv_natCast_pow this (by positivity)⟩
  rw [← e, ← Nat.cast_mul, Real.exp_nat_mul]
  --> ⊢ Real.exp f ^ (m * n) ≤ x ^ (m * n)
  gcongr
  --> ⊢ Real.exp f ≤ x
  grw [hf, Real.exp_sub, Real.exp_log h0, Real.exp_log h1, div_le_iff₀ h0]
  --> ⊢ nrm (E1 a B) ≤ x * nrm (E0 B)
  refine le_of_frequently_pow_le (K := Fintype.card (χ × χ)) (by positivity) fun k => ⟨m + 2 * k, by omega, ?_⟩
  --> k : ℕ  ⊢ nrm (E1 a B) ^ (m + 2 * k) ≤ ↑(Fintype.card (χ × χ)) * (x * nrm (E0 B)) ^ (m + 2 * k)
  have hR := nrm_le_of_trace (ha.mirror.isSymm (m + 2 * k)) hn hn0 (pow_nonneg hx _)
    ((Z2_le_of_le ha.mirror hx hm hn hm0 hn0 (by omega) le_rfl e.ge).trans_eq (pow_mul ..))
  --> hR : nrm (ringOp a (m + 2 * k)) ≤ x ^ (m + 2 * k)
  have := (mom_one_le _ (mps B _)).trans (mul_le_mul_of_nonneg_right hR (mom_zero_nonneg ..))
  --> this : mom (ringOp a (m + 2 * k)) (mps B (m + 2 * k)) 1 ≤ x ^ (m + 2 * k) * mom (ringOp a (m + 2 * k)) (mps B (m + 2 * k)) 0
  simp only [mom_ringOp ha] at this
  --> this : (E1 a B ^ (m + 2 * k)).trace ≤ x ^ (m + 2 * k) * (E0 B ^ (m + 2 * k)).trace
  grw [nrm_pow_le_trace s1 (hm.add (by simp)) (by omega), this, trace_pow_le_card s0]
  --> ⊢ x ^ (m + 2 * k) * (↑(Fintype.card (χ × χ)) * nrm (E0 B) ^ (m + 2 * k)) ≤ …
  exact le_of_eq (by ring)

theorem Cert.up2_of_nrm (h : Cert a B c) (p : 0 < nrm (E0 B) ∧ 0 < nrm (E1 a B) ∧ 0 < nrm (E2 a B) ∧ 0 < nrm (E3 a B))
    (x0 : Excess (E0 B) L x) (x3 : Excess (E3 a B) L x) (hL : Even L) (h0 : 0 < L)
    (g : RelGap (ringOp a L) (mps B L) θ₂) (e2 : Excess (ringOp a L) L δ) (hθ : θ₂ ≤ θ ∧ θ < 1) (hw : w = θ ^ 2)
    (ht : (nrm (E3 a B)).log - (nrm (E2 a B)).log - w * ((nrm (E1 a B)).log - (nrm (E0 B)).log) ≤ (1 - w) * f + e) :
    Up2 a L L (f + e / (1 - w) + ((1 + w) / (1 - w) * x / L + δ / (L * L))) := by
  obtain ⟨p0, p1, p2, p3⟩ := p
  --> p0 : 0 < nrm (E0 B);  p1 : 0 < nrm (E1 a B);  p2 : 0 < nrm (E2 a B);  p3 : 0 < nrm (E3 a B)
  have l1 := nrm_pow_le_trace h.isSymm1 hL h0
  --> l1 : nrm (E1 a B) ^ L ≤ (E1 a B ^ L).trace
  have m := (mom_ringOp h.d4 B L).2.1 ▸ (pow_pos p1 _).trans_le l1
  --> m : 0 < mom (ringOp a L) (mps B L) 1
  have hR := ((g.mono m hθ.1 hθ.2).third m).2.2
  --> hR : Real.log (nrm (ringOp a L)) + Real.log (mom (ringOp a L) (mps B L) 2) - Real.log (mom (ringOp a L) (mps B L) 3) ≤ θ ^ 2 * (Real.log (nrm (ringOp a L)) + Real.log (mom (ringOp a L) (mps B L) 0) - Real.log (mom (ringOp a L) (mps B L) 1))
  have w0 := hw ▸ sq_nonneg θ
  --> w0 : 0 ≤ w
  have w1 : 0 < 1 - w := by nlinarith [g.nonneg]
  simp only [mom_ringOp h.d4, mom_ringOp_three h.d4, ← hw] at hR
  --> hR : Real.log (nrm (ringOp a L)) + Real.log (E2 a B ^ L).trace - Real.log (E3 a B ^ L).trace ≤ w * (Real.log (nrm (ringOp a L)) + Real.log (E0 B ^ L).trace - Real.log (E1 a B ^ L).trace)
  grw [(x0.log_trace h.isSymm0 hL h0 p0).2.2, (x3.log_trace h.isSymm3 hL h0 p3).2.2, ← l1, ← nrm_pow_le_trace h.isSymm2 hL h0,
    Real.log_pow, Real.log_pow] at hR
  --> hR : Real.log (nrm (ringOp a L)) + ↑L * Real.log (nrm (E2 a B)) - (↑L * Real.log (nrm (E3 a B)) + x) ≤ w * (Real.log (nrm (ringOp a L)) + (↑L * Real.log (nrm (E0 B)) + x) - ↑L * Real.log (nrm (E1 a B)))
  refine up2_of_le h.d4 hL h0 hL h0 ((e2.mem_Icc (h.d4.mirror.isSymm _) hL h0 ⟨(g.log_bounds m).2.2.1, le_rfl, le_rfl⟩).2.trans ?_)
  --> ⊢ Real.exp (↑L * Real.log (nrm (ringOp a L)) + δ) ≤ Real.exp (↑L * ↑L * …)
  rw [Real.exp_le_exp]
  --> ⊢ ↑L * Real.log (nrm (ringOp a L)) + δ ≤ ↑L * ↑L * …
  field_simp
  --> ⊢ (↑L * Real.log (nrm (ringOp a L)) + δ) * (1 - w) ≤ ↑L ^ 2 * (f * (1 - w) + e) + (↑L * (1 + w) * x + δ * (1 - w))
  linear_combination (L : ℝ) * hR + (L : ℝ) ^ 2 * ht

end Kikuchi

end Ice
end

section -- Ice.Gaps
/-! The gaps of levels 1 and 2 from the norms of class blocks, down to `Low2` and `Up2` (owner: helper2). -/
namespace Ice
open Matrix Finset

section GapsProof
open Blk
variable {α α' β γ σ χ : Type*} [Fintype α] [Fintype α'] [Fintype β] [Fintype γ] [Fintype σ] [DecidableEq σ] [Fintype χ]
variable {p : α → ℕ} {p' : α' → ℕ} {q : β → ℕ} {w : γ → ℕ} {ps : σ → ℕ} {pc : χ → ℕ} {N N' : Ten ℕ ℕ ℕ}
variable {a : Ten σ σ σ} {B : σ → Matrix χ χ ℝ} {c : χ → ℝ} {H : Fin 2 → Ten α α α}

namespace Blk

def Maj1 (T : Ten α β γ) (p : α → ℕ) (q : β → ℕ) (w : γ → ℕ) (N : Ten ℕ ℕ ℕ) : Prop :=
  ∀ l u r d, Blk (fun i j => T i.1.1 i.1.2 j i.2) ((cs p l ×ˢ cs q u) ×ˢ cs w d) (cs p r) (N l u r d)

def Maj2 (T : Ten α β γ) (p : α → ℕ) (q : β → ℕ) (w : γ → ℕ) (N : Ten ℕ ℕ ℕ) : Prop :=
  ∀ l u r d, Blk (fun i j => T i.1 j.2 j.1 i.2) (cs p l ×ˢ cs w d) (cs p r ×ˢ cs q u) (N l u r d)

structure Maj (T : Ten α β γ) (p : α → ℕ) (q : β → ℕ) (w : γ → ℕ) (N : Ten ℕ ℕ ℕ) (f : ℝ) : Prop where
  lr : ∀ l u r d, T l u r d = T r u l d
  vac : Vac p
  m1 : Maj1 T p q w N
  fro : frobT T ≤ f

def mpsTen (B : σ → Matrix χ χ ℝ) : Ten χ Unit σ := fun l _ r d => B d l r

def pair (X : Ten α β γ) (Y : Ten α' β γ) : Matrix (α × α') (α × α') ℝ :=
  fun i j => ∑ u, ∑ d, X i.1 u j.1 d * Y i.2 u j.2 d

theorem sum_le_of_inj {F : α → ℝ} {G : ℕ → ℝ} {s : Finset α} {t : Finset ℕ} (hp : p.Injective) (hs : ∀ i ∈ s, p i ∈ t)
    (e : ∀ i, F i ≤ G (p i)) (h0 : ∀ i, 0 ≤ G i) : ∑ i ∈ s, F i ≤ ∑ i ∈ t, G i :=
  (sum_le_sum fun i _ => e i).trans <| (sum_image hp.injOn).ge.trans <|
    sum_le_sum_of_subset_of_nonneg (image_subset_iff.2 hs) fun i _ _ => h0 i

theorem stack_mpsTen : stack (mpsTen B) a = mpsTen (grow a B) := by
  ext; /-> x✝³ : χ × σ;  x✝² : Unit;  x✝¹ : χ × σ;  x✝ : σ  ⊢ stack (mpsTen B) a x✝³ x✝² x✝¹ x✝ = mpsTen (grow a B) x✝³ x✝² x✝¹ x✝ -/ simp [stack, mpsTen, grow, Matrix.sum_apply, hmat]

theorem pair_mpsTen (F : σ → Matrix α α ℝ) : pair (mpsTen F) (mpsTen B) = emat F B := by
  ext; /-> i✝ j✝ : α × χ  ⊢ pair (mpsTen F) (mpsTen B) i✝ j✝ = emat F B i✝ j✝ -/ simp [pair, mpsTen, emat, Matrix.sum_apply]

end Blk

/-- `P` bounds the blocks of `a`. -/
structure GHalf.Fits (P : GHalf) (a : Ten σ σ σ) (ps : σ → ℕ) : Prop where
  d4 : D4 a
  vac : Vac ps
  par : ∀ u d l r, a l u r d ≠ 0 → (ps u + ps d + ps l + ps r) % 2 = 0
  m1 : Maj1 a ps ps ps P.a1
  m2 : Maj2 a ps ps ps P.a2

/-- `P` has been given `H`, with the states numbered by `f`. -/
structure GHalf.Reads (P : GHalf) (H : Fin 2 → Ten α α α) (f p : α → ℕ) : Prop where
  d4 : ∀ k, D4 (H k)
  vac : Vac p
  par : ∀ k l u r d, H k l u r d ≠ 0 → (p l + p r + (p u + p d)) % 2 = k
  inj : f.Injective
  code : ∀ i, f i < P.n ∧ P.par (f i) = p i
  eq : ∀ k l u r d, H k l u r d = P.H k (f l) (f u) (f r) (f d)

/-- `P` bounds the blocks of `B`. -/
structure GMps.Fits (P : GMps) (B : σ → Matrix χ χ ℝ) (ps : σ → ℕ) (pc : χ → ℕ) : Prop where
  par : ∀ s, HasPar pc pc (ps s) (B s)
  maj : Maj (mpsTen B) pc 0 ps P.N P.fro

theorem GNine.cover (K : GNine) {c : ℕ} : Cover (cs (parProd p q) c) (K.cnt c) fun i => cs p (K.x c i) ×ˢ cs q (K.y c i) := by
  intro i
  --> i : α × β
  --> ⊢ i ∈ cs (parProd p q) c → ∃ a ∈ range (K.cnt c), i ∈ (fun i => cs p (K.x c i) ×ˢ cs q (K.y c i)) a
  have e : cl (p i.1 + q i.2) = cl (cl (p i.1) + cl (q i.2)) := by grind [cl]
  simp only [mem_fib, parProd, mem_product, K.cnt_eq, K.x_eq, K.y_eq, e]
  --> ⊢ cl (cl (p i.1) + cl (q i.2)) = c → ∃ a ∈ range (if c = 0 then 1 else 4), (cl (p i.1) = if a = 1 then c else a - 1) ∧ cl (q i.2) = if a = 1 then 0 else if a = 2 then 3 - c else c
  rintro rfl
  --> ⊢ ∃ a ∈ range (if cl (cl (p i.1) + cl (q i.2)) = 0 then 1 else 4), (cl (p i.1) = if a = 1 then cl (cl (p i.1) + cl (q i.2)) else a - 1) ∧ cl (q i.2) = if a = 1 then 0 else if a = 2 then 3 - cl (cl (p i.1) + cl (q i.2)) else cl (cl (p i.1) + cl (q i.2))
  have h1 := cl_lt (p i.1)
  --> h1 : cl (p i.1) ∈ range 3
  have h2 := cl_lt (q i.2)
  --> h2 : cl (q i.2) ∈ range 3
  generalize cl (p i.1) = x, cl (q i.2) = y at h1 h2
  --> x y : ℕ;  h1 : x ∈ range 3;  h2 : y ∈ range 3
  --> ⊢ ∃ a ∈ range (if cl (x + y) = 0 then 1 else 4), (x = if a = 1 then cl (x + y) else a - 1) ∧ y = if a = 1 then 0 else if a = 2 then 3 - cl (x + y) else cl (x + y)
  fin_cases h1 <;> fin_cases h2 <;> decide

theorem GHalf.Reads.fits {P : GHalf} {f : α → ℕ} (h : P.Reads H f p) : P.Fits (pepsDot H H) (parProd p p) := by
  have C {c} : Cover (cs p c) (P.cnt c) fun i => fib f (P.idx c i) := fun i hi =>
    ⟨P.pos c (f i), by simpa [P.cls_eq, h.code, ← mem_fib.1 hi, cl] using P.onto _ (h.code i).1⟩
  have i := h.inj
  --> i : Function.Injective f
  have m1 (k : Fin 2) : Maj1 (H k) p p p (P.h1 k) := fun l u r d =>
    (GOpn.blk _ (P.h1_eq ..) (P.h1_e_m_eq ..) (P.h1_e_n_eq ..) (P.h1_e_M_eq ..)).entries ((C.prod C).prod C) C
      (by simp +contextual [h.eq]) (by grind) (by grind)
  have m2 (k : Fin 2) : Maj2 (H k) p p p (P.h2 k) := fun l u r d =>
    (GOpn.blk _ (P.h2_eq ..) (P.h2_e_m_eq ..) (P.h2_e_n_eq ..) (P.h2_e_M_eq ..)).entries (C.prod C) (C.prod C)
      (by simp +contextual [h.eq]) (by grind) (by grind)
  have K {c} := P.K.cover (c := c) (p := p) (q := p)
  --> K : ∀ {c : ℕ}, Cover (cs (parProd p p) c) (P.K.cnt c) fun i => cs p (P.K.x c i) ×ˢ cs p (P.K.y c i)
  refine ⟨⟨fun l u r d => ?_, fun l u r d => ?_⟩, h.vac.prod h.vac, fun u d l r z => ?_, fun l u r d => ?_, fun l u r d => ?_⟩
  --> l u r d : α × α  ⊢ pepsDot H H l u r d = pepsDot H H r u l d
  · exact sum_congr rfl fun k _ => congrArg₂ _ ((h.d4 k).lr ..) ((h.d4 k).lr ..)
  --> l u r d : α × α  ⊢ pepsDot H H l u r d = pepsDot H H u l d r
  · exact sum_congr rfl fun k _ => congrArg₂ _ ((h.d4 k).diag ..) ((h.d4 k).diag ..)
  --> u d l r : α × α;  z : pepsDot H H l u r d ≠ 0
  --> ⊢ (parProd p p u + parProd p p d + parProd p p l + parProd p p r) % 2 = 0
  · obtain ⟨k, -, z⟩ := exists_ne_zero_of_sum_ne_zero z
    --> k : Fin 2;  z : H k l.1 u.1 r.1 d.1 * H k l.2 u.2 r.2 d.2 ≠ 0
    have := (mul_ne_zero_iff.1 z).imp (h.par _ _ _ _ _) (h.par _ _ _ _ _)
    --> this : (p l.1 + p r.1 + (p u.1 + p d.1)) % 2 = ↑k ∧ (p l.2 + p r.2 + (p u.2 + p d.2)) % 2 = ↑k
    simp only [parProd]; /-> ⊢ (p u.1 + p u.2 + (p d.1 + p d.2) + (p l.1 + p l.2) + (p r.1 + p r.2)) % 2 = 0 -/ omega
  --> l u r d : ℕ
  --> ⊢ Blk (fun i j => pepsDot H H i.1.1 i.1.2 j i.2) ((cs (parProd p p) l ×ˢ cs (parProd p p) u) ×ˢ cs (parProd p p) d) (cs (parProd p p) r) (P.a1 l u r d)
  · refine (GOpn.blk _ (P.a1_eq ..) (P.a1_e_m_eq ..) (P.a1_e_n_eq ..) (P.a1_e_M_eq ..)).cover ((K.prod K).prod K) K fun i j => ?_
    --> i j : ℕ
    --> ⊢ Blk … (((cs p (P.K.x l (i / P.K.cnt d / P.K.cnt u)) ×ˢ cs p (P.K.y l (i / P.K.cnt d / P.K.cnt u))) ×ˢ cs p (P.K.x u (i / P.K.cnt d % P.K.cnt u)) ×ˢ cs p (P.K.y u (i / P.K.cnt d % P.K.cnt u))) ×ˢ cs p (P.K.x d (i % P.K.cnt d)) ×ˢ cs p (P.K.y d (i % P.K.cnt d))) (cs p (P.K.x r j) ×ˢ cs p (P.K.y r j)) (P.a1_T l u r d (i / P.K.cnt d / P.K.cnt u) (i / P.K.cnt d % P.K.cnt u) j (i % P.K.cnt d))
    rw [P.a1_T_eq, sum_range]
    --> ⊢ Blk … … … (∑ i_1, P.h1 (↑i_1) (P.K.x l (i / P.K.cnt d / P.K.cnt u)) (P.K.x u (i / P.K.cnt d % P.K.cnt u)) (P.K.x r j) (P.K.x d (i % P.K.cnt d)) * P.h1 (↑i_1) (P.K.y l (i / P.K.cnt d / P.K.cnt u)) (P.K.y u (i / P.K.cnt d % P.K.cnt u)) (P.K.y r j) (P.K.y d (i % P.K.cnt d)))
    exact .sum fun k => ((m1 k ..).kron (m1 k ..)).comap (fun ((l, u), d) => (((l.1, u.1), d.1), (l.2, u.2), d.2)) id (by simp)
  --> l u r d : ℕ
  --> ⊢ Blk (fun i j => pepsDot H H i.1 j.2 j.1 i.2) (cs (parProd p p) l ×ˢ cs (parProd p p) d) (cs (parProd p p) r ×ˢ cs (parProd p p) u) (P.a2 l u r d)
  · refine (GOpn.blk _ (P.a2_eq ..) (P.a2_e_m_eq ..) (P.a2_e_n_eq ..) (P.a2_e_M_eq ..)).cover (K.prod K) (K.prod K) fun i j => ?_
    --> i j : ℕ
    --> ⊢ Blk … ((cs p (P.K.x l (i / P.K.cnt d)) ×ˢ cs p (P.K.y l (i / P.K.cnt d))) ×ˢ cs p (P.K.x d (i % P.K.cnt d)) ×ˢ cs p (P.K.y d (i % P.K.cnt d))) ((cs p (P.K.x r (j / P.K.cnt u)) ×ˢ cs p (P.K.y r (j / P.K.cnt u))) ×ˢ cs p (P.K.x u (j % P.K.cnt u)) ×ˢ cs p (P.K.y u (j % P.K.cnt u))) (P.a2_T l u r d (i / P.K.cnt d) (j % P.K.cnt u) (j / P.K.cnt u) (i % P.K.cnt d))
    rw [P.a2_T_eq, sum_range]
    --> ⊢ Blk … … … (∑ i_1, P.h2 (↑i_1) (P.K.x l (i / P.K.cnt d)) (P.K.x u (j % P.K.cnt u)) (P.K.x r (j / P.K.cnt u)) (P.K.x d (i % P.K.cnt d)) * P.h2 (↑i_1) (P.K.y l (i / P.K.cnt d)) (P.K.y u (j % P.K.cnt u)) (P.K.y r (j / P.K.cnt u)) (P.K.y d (i % P.K.cnt d)))
    exact .sum fun k => ((m2 k ..).kron (m2 k ..)).comap (Equiv.prodProdProdComm α α α α) (Equiv.prodProdProdComm α α α α) (by simp)

theorem GHalf.Fits.comap {P : GHalf} {b : Ten α α α} (h : P.Fits a ps) {f : α → σ} (hf : f.Injective)
    (e : ∀ l u r d, b l u r d = a (f l) (f u) (f r) (f d)) : P.Fits b (ps ∘ f) :=
  have h2 := hf.prodMap hf
  ⟨⟨fun l u r d => by rw [e, e, h.d4.lr], fun l u r d => by rw [e, e, h.d4.diag]⟩, fun _ _ hi hj => hf (h.vac _ _ hi hj),
    fun u d l r => e l u r d ▸ h.par _ _ _ _,
    fun l u r d => (h.m1 ..).comap _ _ (by simp [e]) (h2.prodMap hf).injOn hf.injOn,
    fun l u r d => (h.m2 ..).comap _ _ (by simp [e]) h2.injOn h2.injOn⟩

theorem GHalf.Fits.rebase {P : GHalf} {U : σ → α → ℝ} (h : P.Fits a ps) (hU : ∀ i j, U i ⬝ᵥ U j = if i = j then 1 else 0)
    (hp : Vac p) (e : ∀ i j, U i j ≠ 0 → cl (ps i) = cl (p j)) : P.Fits (rebase U a) p := by
  have b : Blk (fun j i => U i j) univ univ √1 := .gram ⟨zero_le_one, by unfold dotProduct at hU; /-> hU : ∀ (i j : σ), ∑ i_1, U i i_1 * U j i_1 = if i = j then 1 else 0  ⊢ ∀ (y : σ → ℝ), ∑ i, (∑ j, (∑ l, U i l * U j l) * y j) ^ 2 ≤ 1 ^ 2 * ∑ j, y j ^ 2 -/ simp [hU]⟩
  have I {c} : Iso U (cs ps c) (cs p c) := ⟨Real.sqrt_one ▸ b.flip.comap id id (by simp), by grind⟩
  have s {F G : σ → σ → σ → σ → ℝ} (g : σ × σ × σ × σ → σ × σ × σ × σ)
      (e : ∀ x, F x.1 x.2.1 x.2.2.1 x.2.2.2 = G (g x).1 (g x).2.1 (g x).2.2.1 (g x).2.2.2)
      (hg : g.Injective := by intro _ _; simp +contextual [Prod.ext_iff]) :
      ∑ l, ∑ u, ∑ r, ∑ d, F l u r d = ∑ l, ∑ u, ∑ r, ∑ d, G l u r d := by
    simp only [← Fintype.sum_prod_type']
    --> ⊢ ∑ x, F x.1 x.2.1 x.2.2.1 x.2.2.2 = ∑ x, G x.1 x.2.1 x.2.2.1 x.2.2.2
    exact Fintype.sum_bijective g hg.bijective_of_finite _ _ e
  refine ⟨⟨fun l u r d => s (fun (l, u, r, d) => (r, u, l, d)) fun x => by rw [h.d4.lr]; /-> l u r d : α;  x : σ × σ × σ × σ  ⊢ (long) -/ ring,
    fun l u r d => s (fun (l, u, r, d) => (u, l, d, r)) fun x => by rw [h.d4.diag]; ring⟩, hp, fun u d l r z => ?_,
    fun l u r d => (((h.m1 ..).turn ((I.prod I).prod I)).turn I).comap id id fun i _ j _ => ?_,
    fun l u r d => (((h.m2 ..).turn (I.prod I)).turn (I.prod I)).comap id id fun i _ j _ => ?_⟩
  --> u d l r : α;  z : Ice.rebase U a l u r d ≠ 0  ⊢ (p u + p d + p l + p r) % 2 = 0
  · contrapose z
    --> z : ¬(p u + p d + p l + p r) % 2 = 0  ⊢ Ice.rebase U a l u r d = 0
    refine sum_eq_zero fun L _ => sum_eq_zero fun V _ => sum_eq_zero fun R _ => sum_eq_zero fun D _ => ?_
    --> L : σ;  x✝³ : L ∈ univ;  V : σ;  x✝² : V ∈ univ;  R : σ;  x✝¹ : R ∈ univ;  D : σ;  x✝ : D ∈ univ
    --> ⊢ a L V R D * (U L l * U V u * U R r * U D d) = 0
    have e (i) (j) (h : U i j ≠ 0) : ps i % 2 = p j % 2 := by have := e i j h; unfold cl at this; /-> this : min (ps i) (2 - ps i % 2) = min (p j) (2 - p j % 2) -/ omega
    contrapose! z
    --> z : a L V R D * (U L l * U V u * U R r * U D d) ≠ 0  ⊢ (p u + p d + p l + p r) % 2 = 0
    simp only [mul_ne_zero_iff] at z
    --> z : a L V R D ≠ 0 ∧ ((U L l ≠ 0 ∧ U V u ≠ 0) ∧ U R r ≠ 0) ∧ U D d ≠ 0
    have := z.imp (h.par _ _ _ _) (And.imp (And.imp (And.imp (e _ _) (e _ _)) (e _ _)) (e _ _))
    --> this : (ps V + ps D + ps L + ps R) % 2 = 0 ∧ ((ps L % 2 = p l % 2 ∧ ps V % 2 = p u % 2) ∧ ps R % 2 = p r % 2) ∧ ps D % 2 = p d % 2
    omega
  --> l u r d : ℕ;  i : (α × α) × α;  x✝¹ : i ∈ (cs p l ×ˢ cs p u) ×ˢ cs p d;  j : α;  x✝ : j ∈ cs p r
  --> ⊢ Ice.rebase U a i.1.1 i.1.2 j i.2 = ∑ i_1, (∑ i_2, a i_2.1.1 i_2.1.2 i_1 i_2.2 * (U i_2.1.1 (id i).1.1 * U i_2.1.2 (id i).1.2 * U i_2.2 (id i).2)) * U i_1 (id j)
  all_goals simp only [Fintype.sum_prod_type, sum_mul, id]
  --> ⊢ Ice.rebase U a i.1.1 i.1.2 j i.2 = ∑ x, ∑ x_1, ∑ x_2, ∑ i_1, a x_1 x_2 x i_1 * (U x_1 i.1.1 * U x_2 i.1.2 * U i_1 i.2) * U x j
  · exact s (fun (l, u, r, d) => (r, l, u, d)) fun x => by ring
  --> i : α × α;  x✝¹ : i ∈ cs p l ×ˢ cs p d;  j : α × α;  x✝ : j ∈ cs p r ×ˢ cs p u
  --> ⊢ Ice.rebase U a i.1 j.2 j.1 i.2 = ∑ x, ∑ x_1, ∑ x_2, ∑ x_3, a x_2 x_1 x x_3 * (U x_2 i.1 * U x_3 i.2) * (U x j.1 * U x_1 j.2)
  · exact s (fun (l, u, r, d) => (r, u, l, d)) fun x => by ring

/-- `ps`, `pc` number the states, and `gs`, `gc` their groups. -/
theorem GMps.fits (P : GMps) {gs : σ → ℕ} {gc : χ → ℕ} (hB : ∀ s, (B s).IsSymm) (par : ∀ s, HasPar pc pc (ps s) (B s))
    (is : ps.Injective) (ic : pc.Injective) (ls : ∀ s, ps s < P.ns) (lc : ∀ x, pc x < P.nc)
    (es : ∀ s, cl (gs s) = cl (ps s) ∧ gs s < P.nb) (ec : ∀ x, cl (gc x) = cl (pc x) ∧ gc x < P.ng)
    (row : ∀ s x y, pc x = 0 → B s x y = P.row (ps s) (pc y))
    (sq : ∀ b < P.nb, ∀ g < P.ng, ∀ h < P.ng, ∑ x ∈ fib gc g, ∑ y ∈ fib gc h, ∑ s ∈ fib gs b, B s x y ^ 2 ≤ P.sq b g h) :
    P.Fits B ps pc := by
  have C {g f n c : ℕ} (h : cl g = cl f ∧ g < n) (e : cl f = c) : ∃ i < P.cnt c n, g = c + 2 * i :=
    ⟨(g - c) / 2, by grind [cl, P.cnt_eq c n]⟩
  have sq (b) (g) (h) : ∑ x ∈ fib gc g, ∑ y ∈ fib gc h, ∑ s ∈ fib gs b, B s x y ^ 2 ≤ P.root b g h ^ 2 := by
    rw [P.root_eq, Real.sq_sqrt']
    --> ⊢ ∑ x ∈ fib gc g, ∑ y ∈ fib gc h, ∑ s ∈ fib gs b, B s x y ^ 2 ≤ max (P.sq b g h) 0
    by_cases z : b < P.nb ∧ g < P.ng ∧ h < P.ng
    --> z : b < P.nb ∧ g < P.ng ∧ h < P.ng
    · simp [sq, z]
    --> z : ¬(b < P.nb ∧ g < P.ng ∧ h < P.ng)
    · exact le_max_of_le_right <| sum_nonpos fun x _ => sum_nonpos fun y _ => sum_nonpos fun s _ => by grind
  refine ⟨par, fun l u r d => (hB d).apply .., fun i j hi hj => ic (by omega), fun l u r d => ?_, ?_⟩
  --> l u r d : ℕ
  --> ⊢ Blk (fun i j => mpsTen B i.1.1 i.1.2 j i.2) ((cs pc l ×ˢ cs 0 u) ×ˢ cs ps d) (cs pc r) (P.N l u r d)
  · rw [P.N_eq]
    --> ⊢ Blk … ((cs pc l ×ˢ cs 0 u) ×ˢ cs ps d) (cs pc r) (if u ≠ 0 ∨ (l + r + d) % 2 = 1 then 0 else if l = 0 ∧ d = r then P.fine r else P.crude l r d)
    split_ifs with z e
    --> z : u ≠ 0 ∨ (l + r + d) % 2 = 1
    --> ⊢ Blk (fun i j => mpsTen B i.1.1 i.1.2 j i.2) ((cs pc l ×ˢ cs 0 u) ×ˢ cs ps d) (cs pc r) 0
    · refine .frob le_rfl ((sum_eq_zero fun i hi => sum_eq_zero fun j hj => sq_eq_zero_iff.2 ?_).trans_le (by simp))
      --> i : (χ × Unit) × σ;  hi : i ∈ (cs pc l ×ˢ cs 0 u) ×ˢ cs ps d;  j : χ;  hj : j ∈ cs pc r
      --> ⊢ mpsTen B i.1.1 i.1.2 j i.2 = 0
      refine not_imp_comm.1 (par _ _ _) ?_
      --> ⊢ ¬(ps i.2 + pc i.1.1 + pc j) % 2 = 0
      simp [cl] at hi hj; /-> hi : (min (pc i.1.1) (2 - pc i.1.1 % 2) = l ∧ 0 = u) ∧ min (ps i.2) (2 - ps i.2 % 2) = d;  hj : min (pc j) (2 - pc j % 2) = r -/ omega
    --> z : ¬(u ≠ 0 ∨ (l + r + d) % 2 = 1);  e : l = 0 ∧ d = r
    --> ⊢ Blk (fun i j => mpsTen B i.1.1 i.1.2 j i.2) ((cs pc l ×ˢ cs 0 u) ×ˢ cs ps d) (cs pc r) (P.fine r)
    · refine ((GOpn.blk _ (P.fine_eq r) (P.fine_e_m_eq r) (P.fine_e_n_eq r) (P.fine_e_M_eq r)).entries
        (M := fun y s => P.row (ps s) (pc y)) (s := cs pc r) (t := cs ps r) (p := fun i => fib pc (r + 2 * i))
        (q := fun i => fib ps (r + 2 * i)) (fun i => by simpa using C ⟨rfl, lc i⟩) (fun i => by simpa using C ⟨rfl, ls i⟩)
        (by grind) (by grind) (by grind)).flip.comap Prod.snd id (hs := by grind) (fun i hi j _ => row _ _ _ ?_) fun i hi j hj e => ?_
      --> i : (χ × Unit) × σ;  hi : i ∈ (cs pc l ×ˢ cs 0 u) ×ˢ cs ps d;  j : χ;  x✝ : j ∈ cs pc r
      --> ⊢ pc i.1.1 = 0
      · simp [cl] at hi; /-> hi : (min (pc i.1.1) (2 - pc i.1.1 % 2) = l ∧ 0 = u) ∧ min (ps i.2) (2 - ps i.2 % 2) = d -/ omega
      --> i : (χ × Unit) × σ;  hi : i ∈ ↑((cs pc l ×ˢ cs 0 u) ×ˢ cs ps d);  j : (χ × Unit) × σ
      --> hj : j ∈ ↑((cs pc l ×ˢ cs 0 u) ×ˢ cs ps d);  e : i.2 = j.2  ⊢ i = j
      · simp [cl] at hi hj; /-> hi : (min (pc i.1.1) (2 - pc i.1.1 % 2) = l ∧ 0 = u) ∧ min (ps i.2) (2 - ps i.2 % 2) = d;  hj : (min (pc j.1.1) (2 - pc j.1.1 % 2) = l ∧ 0 = u) ∧ min (ps j.2) (2 - ps j.2 % 2) = d -/ exact Prod.ext (Prod.ext (ic (by omega)) rfl) e
    --> z : ¬(u ≠ 0 ∨ (l + r + d) % 2 = 1);  e : ¬(l = 0 ∧ d = r)
    --> ⊢ Blk (fun i j => mpsTen B i.1.1 i.1.2 j i.2) ((cs pc l ×ˢ cs 0 u) ×ˢ cs ps d) (cs pc r) (P.crude l r d)
    · refine ((GOpn.blk _ (P.crude_eq ..) (P.crude_e_m_eq ..) (P.crude_e_n_eq ..) (P.crude_e_M_eq ..)).cover
        (M := fun i y => B i.2 i.1 y) (s := cs pc l ×ˢ cs ps d) (t := cs pc r) (q := fun i => fib gc (r + 2 * i))
        (.prod (p := fun i => fib gc (l + 2 * i)) (q := fun i => fib gs (d + 2 * i)) (fun i => by simpa using C (ec i))
          fun i => by simpa using C (es i)) (fun i => by simpa using C (ec i))
        fun i j => .frob (by simp [P.root_eq]) ?_).comap (fun i => (i.1.1, i.2)) id fun _ _ _ _ => rfl
      --> i j : ℕ
      --> ⊢ ∑ i ∈ fib gc (l + 2 * (i / P.cnt d P.nb)) ×ˢ fib gs (d + 2 * (i % P.cnt d P.nb)), ∑ j ∈ fib gc (r + 2 * j), B i.2 i.1 j ^ 2 ≤ P.root (d + 2 * (i % P.cnt d P.nb)) (l + 2 * (i / P.cnt d P.nb)) (r + 2 * j) ^ 2
      grw [← sq, sum_product]
      --> ⊢ ∑ x ∈ fib gc (l + 2 * (i / P.cnt d P.nb)), ∑ y ∈ fib gs (d + 2 * (i % P.cnt d P.nb)), ∑ j ∈ fib gc (r + 2 * j), B (x, y).2 (x, y).1 j ^ 2 ≤ ∑ x ∈ fib gc (l + 2 * (i / P.cnt d P.nb)), ∑ y ∈ fib gc (r + 2 * j), ∑ s ∈ fib gs (d + 2 * (i % P.cnt d P.nb)), B s x y ^ 2
      exact sum_le_sum fun _ _ => sum_comm.le
  --> ⊢ frobT (mpsTen B) ≤ P.fro
  · grw [P.fro_eq, ← sum_le_sum fun g _ => sum_le_sum fun h _ => sum_le_sum fun b _ => sq b g h]
    --> ⊢ frobT (mpsTen B) ≤ ∑ i ∈ range P.ng, ∑ i_1 ∈ range P.ng, ∑ i_2 ∈ range P.nb, ∑ x ∈ fib gc i, ∑ y ∈ fib gc i_1, ∑ s ∈ fib gs i_2, B s x y ^ 2
    simp only [fib, sum_filter, sum_comm (s := range _) (t := univ), sum_ite_irrel]
    --> ⊢ frobT (mpsTen B) ≤ ∑ y, ∑ x ∈ range P.ng, if gc y = x then ∑ y_1, ∑ x ∈ range P.ng, if gc y_1 = x then ∑ y_2, ∑ x ∈ range P.nb, if gs y_2 = x then B y_2 y y_1 ^ 2 else 0 else ∑ x ∈ range P.nb, 0 else ∑ x ∈ range P.ng, ∑ x ∈ range P.nb, 0
    simp [es, ec, frobT, mpsTen]

theorem GBins.fits (P : GBins) (hB : ∀ s, (B s).IsSymm) (par : ∀ s x y, B s x y ≠ 0 → ps s % 4 = P.xor (pc x) (pc y))
    (is : ps.Injective) (ic : pc.Injective) (ls : ∀ s, ps s < P.ns) (lc : ∀ x, pc x < 4 * P.most) {o : σ} (ho : ps o = 0)
    (e : ∀ s x y, B s x y = P.entry (ps s) (pc x) (pc y)) (sq : ∀ x y, ∑ s, B s x y ^ 2 ≤ P.sq (pc x) (pc y)) :
    P.B.Fits B ps pc := by
  have W (x) := P.within (pc x / 4) (Nat.div_lt_of_lt_mul (lc x))
  --> W : ∀ (x : χ), P.bin (pc x / 4) < P.bins ∧ min (P.bin (pc x / 4)) 1 = min (pc x / 4) 1 ∧ P.edge (P.bin (pc x / 4)) ≤ pc x / 4 ∧ pc x / 4 < P.edge (P.bin (pc x / 4) + 1)
  simp only [P.xor_eq] at par
  --> par : ∀ (s : σ) (x y : χ), B s x y ≠ 0 → ps s % 4 = (pc x % 2 + pc y % 2) % 2 + (pc x / 2 + pc y / 2) % 2 * 2
  refine P.B.fits (gs := fun s => if ps s = 0 then 0 else 4 + ps s % 4)
    (gc := fun x => 4 * P.bin (pc x / 4) + pc x % 4) hB (fun s x y z => by have := par s x y z; /-> s : σ;  x y : χ;  z : B s x y ≠ 0;  this : ps s % 4 = (pc x % 2 + pc y % 2) % 2 + (pc x / 2 + pc y / 2) % 2 * 2  ⊢ (ps s + pc x + pc y) % 2 = 0 -/ omega)
    is ic (P.B_ns_eq ▸ ls) (P.B_nc_eq ▸ lc) (fun s => by grind [cl, P.B_nb_eq])
    (fun x => by have := W x; simp only [cl, P.B_ng_eq]; omega) (by simp +contextual [e, P.B_row_eq]) fun b _ g _ h _ => ?_
  --> b : ℕ;  x✝² : b < P.B.nb;  g : ℕ;  x✝¹ : g < P.B.ng;  h : ℕ;  x✝ : h < P.B.ng
  --> ⊢ ∑ x ∈ fib (fun x => 4 * P.bin (pc x / 4) + pc x % 4) g, ∑ y ∈ fib (fun x => 4 * P.bin (pc x / 4) + pc x % 4) h, ∑ s ∈ fib (fun s => if ps s = 0 then 0 else 4 + ps s % 4) b, B s x y ^ 2 ≤ P.B.sq b g h
  rw [P.B_sq_eq, P.total_eq, P.xor_eq]
  --> ⊢ … ≤ if b % 4 = (g % 2 + h % 2) % 2 + (g / 2 + h / 2) % 2 * 2 ∧ (b = 0 ∨ 4 ≤ b) then ∑ i ∈ range (P.edge (g / 4 + 1) - P.edge (g / 4)), ∑ j ∈ range (P.edge (h / 4 + 1) - P.edge (h / 4)), P.term b (4 * (P.edge (g / 4) + i) + g % 4) (4 * (P.edge (h / 4) + j) + h % 4) else 0
  split_ifs with z
  swap
  --> z : ¬(b % 4 = (g % 2 + h % 2) % 2 + (g / 2 + h / 2) % 2 * 2 ∧ (b = 0 ∨ 4 ≤ b))
  --> ⊢ ∑ x ∈ fib (fun x => 4 * P.bin (pc x / 4) + pc x % 4) g, ∑ y ∈ fib (fun x => 4 * P.bin (pc x / 4) + pc x % 4) h, ∑ s ∈ fib (fun s => if ps s = 0 then 0 else 4 + ps s % 4) b, B s x y ^ 2 ≤ 0
  · refine sum_nonpos fun x hx => sum_nonpos fun y hy => sum_nonpos fun s hs => (sq_nonpos_iff _).2 (not_imp_comm.1 (par s x y) ?_)
    --> x : χ;  hx : x ∈ fib (fun x => 4 * P.bin (pc x / 4) + pc x % 4) g;  y : χ
    --> hy : y ∈ fib (fun x => 4 * P.bin (pc x / 4) + pc x % 4) h;  s : σ
    --> hs : s ∈ fib (fun s => if ps s = 0 then 0 else 4 + ps s % 4) b
    --> ⊢ ¬ps s % 4 = (pc x % 2 + pc y % 2) % 2 + (pc x / 2 + pc y / 2) % 2 * 2
    simp only [mem_fib] at hx hy hs; /-> hx : 4 * P.bin (pc x / 4) + pc x % 4 = g;  hy : 4 * P.bin (pc y / 4) + pc y % 4 = h;  hs : (if ps s = 0 then 0 else 4 + ps s % 4) = b -/ split_ifs at hs <;> omega
  --> z : b % 4 = (g % 2 + h % 2) % 2 + (g / 2 + h / 2) % 2 * 2 ∧ (b = 0 ∨ 4 ≤ b)
  --> ⊢ ∑ x ∈ fib (fun x => 4 * P.bin (pc x / 4) + pc x % 4) g, ∑ y ∈ fib (fun x => 4 * P.bin (pc x / 4) + pc x % 4) h, ∑ s ∈ fib (fun s => if ps s = 0 then 0 else 4 + ps s % 4) b, B s x y ^ 2 ≤ ∑ i ∈ range (P.edge (g / 4 + 1) - P.edge (g / 4)), ∑ j ∈ range (P.edge (h / 4 + 1) - P.edge (h / 4)), P.term b (4 * (P.edge (g / 4) + i) + g % 4) (4 * (P.edge (h / 4) + j) + h % 4)
  have s {g} {F : χ → ℝ} (G : ℕ → ℝ) (h0 : ∀ i, 0 ≤ G i) (e : ∀ i, F i ≤ G (pc i)) :
      ∑ x ∈ fib (fun x => 4 * P.bin (pc x / 4) + pc x % 4) g, F x ≤
        ∑ i ∈ range (P.edge (g / 4 + 1) - P.edge (g / 4)), G (4 * (P.edge (g / 4) + i) + g % 4) := by
    refine (sum_le_of_inj ic (fun x hx => mem_image.2 ⟨pc x / 4 - P.edge (g / 4), ?_⟩) e h0).trans
      (sum_image_le_of_nonneg fun i _ => h0 i)
    --> x : χ;  hx : x ∈ fib (fun x => 4 * P.bin (pc x / 4) + pc x % 4) g
    --> ⊢ pc x / 4 - P.edge (g / 4) ∈ … ∧ 4 * (P.edge (g / 4) + (pc x / 4 - P.edge (g / 4))) + g % 4 = pc x
    have := W x
    --> this : P.bin (pc x / 4) < P.bins ∧ min (P.bin (pc x / 4)) 1 = min (pc x / 4) 1 ∧ P.edge (P.bin (pc x / 4)) ≤ pc x / 4 ∧ pc x / 4 < P.edge (P.bin (pc x / 4) + 1)
    simp only [mem_fib, mem_range] at hx ⊢
    --> hx : 4 * P.bin (pc x / 4) + pc x % 4 = g
    --> ⊢ pc x / 4 - P.edge (g / 4) < P.edge (g / 4 + 1) - P.edge (g / 4) ∧ …
    rw [show g / 4 = P.bin (pc x / 4) by omega]; /-> ⊢ pc x / 4 - P.edge (P.bin (pc x / 4)) < P.edge (P.bin (pc x / 4) + 1) - P.edge (P.bin (pc x / 4)) ∧ 4 * (P.edge (P.bin (pc x / 4)) + (pc x / 4 - P.edge (P.bin (pc x / 4)))) + g % 4 = pc x -/ omega
  have t0 (u) (v) : 0 ≤ P.term b u v := by rw [P.term_eq]; /-> ⊢ 0 ≤ if b = 0 then P.entry 0 u v ^ 2 else |if b = 4 then P.sq u v - P.entry 0 u v ^ 2 else P.sq u v| -/ positivity
  refine le_trans (sum_le_sum fun x _ => s _ (t0 (pc x)) fun y => ?_)
    (s (fun u => ∑ j ∈ range (P.edge (h / 4 + 1) - P.edge (h / 4)), P.term b u (4 * (P.edge (h / 4) + j) + h % 4)) (fun _ => sum_nonneg fun _ _ => t0 ..) fun _ => le_rfl)
  --> x : χ;  x✝ : x ∈ fib (fun x => 4 * P.bin (pc x / 4) + pc x % 4) g;  y : χ
  --> ⊢ ∑ s ∈ fib (fun s => if ps s = 0 then 0 else 4 + ps s % 4) b, B s x y ^ 2 ≤ P.term b (pc x) (pc y)
  rw [P.term_eq, show P.entry 0 _ _ = _ from ho ▸ (e o x y).symm]
  --> ⊢ … ≤ if b = 0 then B o x y ^ 2 else |if b = 4 then P.sq (pc x) (pc y) - B o x y ^ 2 else P.sq (pc x) (pc y)|
  split
  --> h✝ : b = 0  ⊢ ∑ s ∈ fib (fun s => if ps s = 0 then 0 else 4 + ps s % 4) b, B s x y ^ 2 ≤ B o x y ^ 2
  · exact (sum_eq_single_of_mem o (by grind) (by grind)).le
  --> h✝ : ¬b = 0
  --> ⊢ ∑ s ∈ fib (fun s => if ps s = 0 then 0 else 4 + ps s % 4) b, B s x y ^ 2 ≤ |if b = 4 then P.sq (pc x) (pc y) - B o x y ^ 2 else P.sq (pc x) (pc y)|
  grw [← le_abs_self]
  --> ⊢ ∑ s ∈ fib (fun s => if ps s = 0 then 0 else 4 + ps s % 4) b, B s x y ^ 2 ≤ if b = 4 then P.sq (pc x) (pc y) - B o x y ^ 2 else P.sq (pc x) (pc y)
  split <;> grw [← sq]
  --> h✝ : b = 4
  --> ⊢ ∑ s ∈ fib (fun s => if ps s = 0 then 0 else 4 + ps s % 4) b, B s x y ^ 2 ≤ ∑ s, B s x y ^ 2 - B o x y ^ 2
  · rw [← sum_erase_eq_sub (mem_univ o)]; /-> ⊢ ∑ s ∈ fib (fun s => if ps s = 0 then 0 else 4 + ps s % 4) b, B s x y ^ 2 ≤ ∑ x_1 ∈ univ.erase o, B x_1 x y ^ 2 -/ exact sum_le_sum_of_subset_of_nonneg (by grind) fun _ _ _ => sq_nonneg _
  --> h✝ : ¬b = 4
  --> ⊢ ∑ s ∈ fib (fun s => if ps s = 0 then 0 else 4 + ps s % 4) b, B s x y ^ 2 ≤ ∑ s, B s x y ^ 2
  · exact sum_le_univ_sum_of_nonneg fun _ => sq_nonneg _

theorem GStack.maj (P : GStack) {S : GHalf} {X : Ten α β σ} {f : ℝ} (eS : P.S = S) (e1 : P.X1 = N) (e2 : P.X2 = N')
    (h : S.Fits a ps) (x : Maj X p q ps N f) (x2 : Maj2 X p q ps N') :
    Maj (stack X a) (parProd p ps) q ps P.N (S.full.N ^ 2 * f) := by
  subst_vars
  --> x : Maj X p q ps P.X1 f;  x2 : Maj2 X p q ps P.X2;  h : P.S.Fits a ps
  --> ⊢ Maj (stack X a) (parProd p ps) q ps P.N (P.S.full.N ^ 2 * f)
  refine ⟨fun l u r d => sum_congr rfl fun k _ => by rw [x.lr, h.d4.lr], x.vac.prod h.vac, fun l u r d => ?_, ?_⟩
  --> l u r d : ℕ
  --> ⊢ Blk (fun i j => stack X a i.1.1 i.1.2 j i.2) ((cs (parProd p ps) l ×ˢ cs q u) ×ˢ cs ps d) (cs (parProd p ps) r) (P.N l u r d)
  · refine (GOpn.blk _ (P.N_eq ..) (P.N_e_m_eq ..) (P.N_e_n_eq ..) (P.N_e_M_eq ..)).cover
      (p := fun i => ((cs p (P.K.x l i) ×ˢ cs ps (P.K.y l i)) ×ˢ cs q u) ×ˢ cs ps d) (fun i hi => ?_) P.K.cover
      fun i j => .seam ps fun k => .inf ?_ ?_
    --> i : ((α × σ) × β) × σ;  hi : i ∈ (cs (parProd p ps) l ×ˢ cs q u) ×ˢ cs ps d
    --> ⊢ ∃ a ∈ range (P.K.cnt l), i ∈ (fun i => ((cs p (P.K.x l i) ×ˢ cs ps (P.K.y l i)) ×ˢ cs q u) ×ˢ cs ps d) a
    · simp only [mem_product] at hi
      --> hi : (i.1.1 ∈ cs (parProd p ps) l ∧ i.1.2 ∈ cs q u) ∧ i.2 ∈ cs ps d
      simpa only [mem_product, hi, and_true] using P.K.cover _ hi.1.1
    --> i j k : ℕ
    --> ⊢ Blk (fun i j => ∑ k ∈ cs ps k, X i.1.1.1 i.1.2 j.1 k * a i.1.1.2 k j.2 i.2) (((cs p (P.K.x l i) ×ˢ cs ps (P.K.y l i)) ×ˢ cs q u) ×ˢ cs ps d) (cs p (P.K.x r j) ×ˢ cs ps (P.K.y r j)) (P.X1 (P.K.x l i) u (P.K.x r j) k * P.S.a2 (P.K.y l i) k (P.K.y r j) d)
    · exact ((x.m1 ..).contract (h.m2 ..).flip).comap (fun ((l, u), d) => ((l.1, u), l.2, d)) id (by simp)
    --> i j k : ℕ
    --> ⊢ Blk (fun i j => ∑ k ∈ cs ps k, X i.1.1.1 i.1.2 j.1 k * a i.1.1.2 k j.2 i.2) (((cs p (P.K.x l i) ×ˢ cs ps (P.K.y l i)) ×ˢ cs q u) ×ˢ cs ps d) (cs p (P.K.x r j) ×ˢ cs ps (P.K.y r j)) (P.S.a1 (P.K.y l i) d (P.K.y r j) k * P.X2 (P.K.x r j) u (P.K.x l i) k)
    · exact ((h.m1 ..).contract (x2 ..)).comap (fun ((l, u), d) => ((l.2, d), l.1, u)) Prod.swap
        fun _ _ _ _ => sum_congr rfl fun _ _ => by rw [mul_comm, x.lr, h.d4.mirror.ud]; /-> x✝⁵ : ((α × σ) × β) × σ;  x✝⁴ : x✝⁵ ∈ ((cs p (P.K.x l i) ×ˢ cs ps (P.K.y l i)) ×ˢ cs q u) ×ˢ cs ps d;  x✝³ : α × σ;  x✝² : x✝³ ∈ cs p (P.K.x r j) ×ˢ cs ps (P.K.y r j);  x✝¹ : σ;  x✝ : x✝¹ ∈ cs ps k  ⊢ (long) -/ rfl
  --> ⊢ frobT (stack X a) ≤ P.S.full.N ^ 2 * f
  have C := cover_univ ps
  --> C : Cover univ 3 (cs ps)
  have b := (P.S.full.blk rfl P.S.full_m_eq P.S.full_n_eq P.S.full_M_eq).cover ((C.prod C).prod C) C fun i j => h.m1 ..
  --> b : Blk (fun i j => a i.1.1 i.1.2 j i.2) ((univ ×ˢ univ) ×ˢ univ) univ P.S.full.N
  grw [← x.fro]
  --> ⊢ frobT (stack X a) ≤ P.S.full.N ^ 2 * frobT X
  simp only [frobT, Fintype.sum_prod_type, sum_comm (γ := σ) (α := β), sum_comm (γ := σ) (α := α), mul_sum (ι := α), mul_sum (ι := β)]
  --> ⊢ ∑ x, ∑ x_1, ∑ y, ∑ x_2, ∑ y_1, ∑ d, stack X a (x, x_2) x_1 (y, y_1) d ^ 2 ≤ ∑ x, ∑ x_1, ∑ i, P.S.full.N ^ 2 * ∑ d, X x x_1 i d ^ 2
  gcongr with l _ u _ r
  --> l : α;  a✝² : l ∈ univ;  u : β;  a✝¹ : u ∈ univ;  r : α;  a✝ : r ∈ univ
  --> ⊢ ∑ x, ∑ y, ∑ d, stack X a (l, x) u (r, y) d ^ 2 ≤ P.S.full.N ^ 2 * ∑ d, X l u r d ^ 2
  grw [← b.le]
  --> ⊢ … ≤ ∑ i ∈ (univ ×ˢ univ) ×ˢ univ, (∑ j, a i.1.1 i.1.2 j i.2 * X l u r j) ^ 2
  simp only [sum_product, stack, mul_comm (X ..)]
  --> ⊢ ∑ x, ∑ x_1, ∑ x_2, (∑ x_3, a x x_3 x_1 x_2 * X l u r x_3) ^ 2 ≤ ∑ x, ∑ x_1, ∑ x_2, (∑ x_3, a x x_1 x_3 x_2 * X l u r x_3) ^ 2
  rw [sum_congr rfl fun _ _ => sum_comm, sum_comm]
  --> ⊢ ∑ y, ∑ x, ∑ x_1, (∑ x_2, a x x_2 x_1 y * X l u r x_2) ^ 2 ≤ …
  apply le_of_eq; congr! 5; /-> x✝³ : σ;  a✝³ : x✝³ ∈ univ;  x✝² : σ;  a✝² : x✝² ∈ univ;  x✝¹ : σ;  a✝¹ : x✝¹ ∈ univ;  x✝ : σ;  a✝ : x✝ ∈ univ  ⊢ a x✝² x✝ x✝¹ x✝³ * X l u r x✝ = a x✝³ x✝² x✝ x✝¹ * X l u r x✝ -/ rw [← h.d4.cyc]

theorem frob2_pair {X : Ten α β γ} {Y : Ten α' β γ} {f g : ℝ} (x : frobT X ≤ f) (y : frobT Y ≤ g) : frob2 (pair X Y) ≤ f * g := by
  refine le_trans ?_ (mul_le_mul x y ?_ (le_trans ?_ x))
  --> ⊢ frob2 (pair X Y) ≤ frobT X * frobT Y
  · simp only [frob2, pair, ← Fintype.sum_prod_type' (α₁ := β)]
    --> ⊢ ∑ x, ∑ x_1, (∑ x_2, X x.1 x_2.1 x_1.1 x_2.2 * Y x.2 x_2.1 x_1.2 x_2.2) ^ 2 ≤ frobT X * frobT Y
    grw [sum_le_sum fun i _ => sum_le_sum fun j _ => sum_mul_sq_le_sq_mul_sq ..]
    --> ⊢ ∑ i, ∑ i_1, (∑ i_2, X i.1 i_2.1 i_1.1 i_2.2 ^ 2) * ∑ i_2, Y i.2 i_2.1 i_1.2 i_2.2 ^ 2 ≤ frobT X * frobT Y
    simp only [Fintype.sum_prod_type, ← mul_sum, ← sum_mul]
    --> ⊢ (∑ i, ∑ x, ∑ x_1, ∑ x_2, X i x_1 x x_2 ^ 2) * ∑ i, ∑ x, ∑ x_1, ∑ x_2, Y i x_1 x x_2 ^ 2 ≤ frobT X * frobT Y
    apply le_of_eq; unfold frobT; /-> ⊢ … = (∑ l, ∑ u, ∑ r, ∑ d, X l u r d ^ 2) * ∑ l, ∑ u, ∑ r, ∑ d, Y l u r d ^ 2 -/ congr! 2 <;> exact sum_comm
  --> ⊢ 0 ≤ frobT Y
  all_goals unfold frobT; positivity

theorem GPair.maj (P : GPair) {X : Ten α β γ} {Y : Ten α' β γ} {f g : ℝ} (e1 : P.X = N) (e2 : P.Y = N')
    (x : Maj X p q w N f) (y : Maj Y p' q w N' g) :
    (∀ l r, Blk (pair X Y) (cs (parProd p p') l) (cs (parProd p p') r) (P.N l r)) ∧ frob2 (pair X Y) ≤ f * g := by
  subst_vars
  --> x : Maj X p q w P.X f;  y : Maj Y p' q w P.Y g
  have b {l L r R u d : ℕ} := contract (s := cs p l) (t := cs p r) (s' := cs p' R) (t' := cs p' L) (r := cs w d ×ˢ cs q u)
    ((x.m1 l u r d).comap (fun (l, d, u) => ((l, u), d)) id fun _ _ _ _ => rfl)
    ((y.m1 R u L d).comap (fun (l, d, u) => ((l, u), d)) id fun _ _ _ _ => rfl)
  refine ⟨fun l r => (GOpn.blk _ (P.N_eq ..) (P.N_e_m_eq ..) (P.N_e_n_eq ..) (P.N_e_M_eq ..)).cover P.K.cover P.K.cover
    fun i j => .seam q fun u => ?_, frob2_pair x.fro y.fro⟩
  --> l r i j u : ℕ
  --> ⊢ Blk (fun i j => ∑ k ∈ cs q u, ∑ d, X i.1 k j.1 d * Y i.2 k j.2 d) (cs p (P.K.x l i) ×ˢ cs p' (P.K.y l i)) (cs p (P.K.x r j) ×ˢ cs p' (P.K.y r j)) (∑ d ∈ range 3, min (P.X (P.K.x l i) u (P.K.x r j) d * P.Y (P.K.y r j) u (P.K.y l i) d) (P.X (P.K.x r j) u (P.K.x l i) d * P.Y (P.K.y l i) u (P.K.y r j) d))
  simp only [sum_comm (t := univ)]
  --> ⊢ Blk (fun i j => ∑ y, ∑ x ∈ cs q u, X i.1 x j.1 y * Y i.2 x j.2 y) … … …
  exact .seam w fun d => .inf (b.comap id id fun i _ j _ => by simp [sum_product, y.lr i.2])
    (b.flip.comap id id fun i _ j _ => by simp [sum_product, x.lr i.1])

variable [DecidableEq α] [DecidableEq χ]

theorem Z2_four (h : D4 a) (n : ℕ) : Z2 a 4 n = trace (pair (stack a a) (stack a a) ^ n) := by
  let e : (σ × σ) × σ × σ ≃ (Fin 4 → σ) :=
    ⟨fun i => ![i.1.1, i.1.2, i.2.2, i.2.1], fun s => ((s 0, s 1), s 3, s 2), fun _ => rfl, FinVec.etaExpand_eq⟩
  rw [Z2, ← trace_submatrix_equiv e, ← oprod_const, ← oprod_submatrix, oprod_const]
  --> ⊢ ((ringOp a 4).submatrix ⇑e ⇑e ^ n).trace = (pair (stack a a) (stack a a) ^ n).trace
  congr; ext i j
  --> i j : (σ × σ) × σ × σ  ⊢ (ringOp a 4).submatrix (⇑e) (⇑e) i j = pair (stack a a) (stack a a) i j
  simp only [submatrix_apply, ringT, of_apply, oprod_succ, oprod_zero, one_mul, mul_one]
  --> ⊢ (hmat a (e i 0) (e j 0) * (hmat a (e i (Fin.succ 0)) (e j (Fin.succ 0)) * (hmat a (e i (Fin.succ 0).succ) (e j (Fin.succ 0).succ) * hmat a (e i (Fin.succ 0).succ.succ) (e j (Fin.succ 0).succ.succ)))).trace = pair (stack a a) (stack a a) i j
  rw [← mul_assoc]
  --> ⊢ (hmat a (e i 0) (e j 0) * … * …).trace = pair (stack a a) (stack a a) i j
  refine sum_congr rfl fun u _ => sum_congr rfl fun d _ => congrArg₂ _ ?_ ?_ <;> refine sum_congr rfl fun k _ => ?_
  --> u : σ;  x✝² : u ∈ univ;  d : σ;  x✝¹ : d ∈ univ;  k : σ;  x✝ : k ∈ univ
  --> ⊢ (fun j_1 => hmat a (e i 0) (e j 0) u j_1) k * (fun j_1 => hmat a (e i (Fin.succ 0)) (e j (Fin.succ 0)) j_1 d) k = a i.1.1 u j.1.1 k * a i.1.2 k j.1.2 d
  · exact congrArg₂ _ (h.diag ..) (h.diag ..)
  --> u : σ;  x✝² : u ∈ univ;  d : σ;  x✝¹ : d ∈ univ;  k : σ;  x✝ : k ∈ univ
  --> ⊢ (fun j_1 => hmat a (e i (Fin.succ 0).succ) (e j (Fin.succ 0).succ) d j_1) k * (fun j_1 => hmat a (e i (Fin.succ 0).succ.succ) (e j (Fin.succ 0).succ.succ) j_1 u) k = a i.2.1 u j.2.1 k * a i.2.2 k j.2.2 d
  · rw [mul_comm]; /-> ⊢ … * (fun j_1 => hmat a (e i (Fin.succ 0).succ) (e j (Fin.succ 0).succ) d j_1) k = … -/ exact congrArg₂ _ (h.cyc ..) (h.cyc ..)

/-- THE SEED. -/
theorem GRing.seed (P : GRing) {f : α → ℕ} (h : P.S.Reads H f p) {n : ℕ} (hn : Even n) (h2 : 2 ≤ n) :
    Z2 (pepsDot H H) 4 n ≤ P.Z n := by
  have a := h.fits
  --> a : P.S.Fits (pepsDot H H) (parProd p p)
  have s {F : α → ℝ} {G : ℕ → ℝ} (e : ∀ i, F i ≤ G (f i)) (h0 : ∀ i, 0 ≤ G i := by intro; positivity) :
      ∑ i, F i ≤ ∑ i ∈ range P.S.n, G i :=
    sum_le_of_inj h.inj (by simp [h.code]) e h0
  have f1 : ∑ l, ∑ u, ∑ r, ∑ d, ∑ k, H k l u r d ^ 2 ≤ P.fro := by
    rw [P.fro_eq]; /-> ⊢ … ≤ ∑ l ∈ range P.S.n, ∑ u ∈ range P.S.n, ∑ r ∈ range P.S.n, ∑ d ∈ range P.S.n, ∑ p ∈ range 2, P.S.H p l u r d ^ 2 -/ exact s fun l => s fun u => s fun r => s fun d => by simp [sum_range, h.eq]
  have f2 : frobT (pepsDot H H) ≤ P.fro ^ 2 := by
    grw [← f1]
    --> ⊢ frobT (pepsDot H H) ≤ (∑ l, ∑ u, ∑ r, ∑ d, ∑ k, H k l u r d ^ 2) ^ 2
    refine (sum_le_sum fun _ _ => sum_le_sum fun _ _ => sum_le_sum fun _ _ => sum_le_sum fun _ _ => sum_mul_sq_le_sq_mul_sq ..).trans ?_
    --> ⊢ ∑ i, ∑ i_1, ∑ i_2, ∑ i_3, (∑ i_4, H i_4 i.1 i_1.1 i_2.1 i_3.1 ^ 2) * ∑ i_4, H i_4 i.2 i_1.2 i_2.2 i_3.2 ^ 2 ≤ …
    simp only [Fintype.sum_prod_type, ← mul_sum, ← sum_mul, ← sq, le_rfl]
  have x := P.two.maj P.two_S_eq P.two_X1_eq P.two_X2_eq a ⟨a.d4.lr, a.vac, a.m1, f2⟩ a.m2
  --> x : Maj (stack (pepsDot H H) (pepsDot H H)) (parProd (parProd p p) (parProd p p)) (parProd p p) (parProd p p) P.two.N (P.S.full.N ^ 2 * P.fro ^ 2)
  obtain ⟨b, f3⟩ := P.R.maj P.R_X_eq P.R_Y_eq x x
  --> b : ∀ (l r : ℕ), Blk (pair (stack (pepsDot H H) (pepsDot H H)) (stack (pepsDot H H) (pepsDot H H))) (cs (parProd (parProd (parProd p p) (parProd p p)) (parProd (parProd p p) (parProd p p))) l) (cs (parProd (parProd (parProd p p) (parProd p p)) (parProd (parProd p p) (parProd p p))) r) (P.R.N l r)
  --> f3 : frob2 (pair (stack (pepsDot H H) (pepsDot H H)) (stack (pepsDot H H) (pepsDot H H))) ≤ P.S.full.N ^ 2 * P.fro ^ 2 * (P.S.full.N ^ 2 * P.fro ^ 2)
  have t := P.rest.blk rfl P.rest_m_eq P.rest_n_eq P.rest_M_eq
  --> t : Blk (fun i j => P.R.N i (j + 1)) (range 3) (range 2) P.rest.N
  have := t.1
  --> this : 0 ≤ P.rest.N
  grw [Z2_four a.d4, Blk.trace_le (.ext fun i j => ?_) (x.vac.prod x.vac)
    ((P.top.blk rfl P.top_m_eq P.top_n_eq P.top_M_eq).cover (cover_univ _) (cover_univ _) b)
    (t.cover (cover_univ _) (fun i hi => ?_) fun i j => b i (j + 1)) hn h2, f3, P.Z_eq]
  --> ⊢ P.top.N ^ n + P.S.full.N ^ 2 * P.fro ^ 2 * (P.S.full.N ^ 2 * P.fro ^ 2) * P.rest.N ^ (n - 2) ≤ P.top.N ^ n + (P.S.full.N * P.fro) ^ 4 * P.rest.N ^ (n - 2)
  · exact le_of_eq (by ring)
  --> i j : ((α × α) × α × α) × (α × α) × α × α
  --> ⊢ pair (stack (pepsDot H H) (pepsDot H H)) (stack (pepsDot H H) (pepsDot H H)) j i = pair (stack (pepsDot H H) (pepsDot H H)) (stack (pepsDot H H) (pepsDot H H)) i j
  · simp only [pair, x.lr i.1, x.lr i.2]
  --> i : ((α × α) × α × α) × (α × α) × α × α
  --> hi : i ∈ (fib (parProd (parProd (parProd p p) (parProd p p)) (parProd (parProd p p) (parProd p p))) 0)ᶜ
  --> ⊢ ∃ a ∈ range 2, i ∈ cs (parProd (parProd (parProd p p) (parProd p p)) (parProd (parProd p p) (parProd p p))) (a + 1)
  · simp [cl, range_add_one] at hi ⊢; /-> hi : ¬parProd (parProd (parProd p p) (parProd p p)) (parProd (parProd p p) (parProd p p)) i = 0  ⊢ min (parProd … … i) (2 - parProd (parProd (parProd p p) (parProd p p)) (parProd (parProd p p) (parProd p p)) i % 2) = 2 ∨ min (parProd (parProd (parProd p p) (parProd p p)) (parProd (parProd p p) (parProd p p)) i) (2 - parProd (parProd (parProd p p) (parProd p p)) (parProd (parProd p p) (parProd p p)) i % 2) = 1 -/ omega

theorem GPair.gaps (P : GPair) {F : σ → Matrix α α ℝ} {v : α × χ → ℝ} {f g θ ρ φ : ℝ} (e1 : P.X = N) (e2 : P.Y = N')
    (x : Maj (mpsTen F) p 0 ps N f) (y : Maj (mpsTen B) pc 0 ps N' g) (h : Par (parProd p pc) (emat F B) v)
    (h1 : θ < 1 ∧ ρ ≤ 1) (hθ : P.even ≤ θ ∧ P.odd ≤ ρ ∧ f * g / P.mu ^ 2 ≤ φ)
    (hv : 0 < P.mu ∧ P.mu ≤ mom (emat F B) v 1 / mom (emat F B) v 0) : RelGap (emat F B) v θ ∧
    ∀ L, 4 ≤ L → Even L → PExc (parProd p pc) (emat F B) L ((φ - 1) * θ ^ (L - 2)) ((φ - 1) * ρ ^ (L - 2)) :=
  have b := pair_mpsTen F (B := B) ▸ P.maj e1 e2 x y
  (h.gaps (x.vac.prod y.vac) b.1 (by grw [b.2, hθ.2.2]) hv.1 hv.2 (P.even_eq ▸ hθ.1) h1.1 (P.odd_eq ▸ hθ.2.1) h1.2).2

/-- THE LOWER BOUND. -/
theorem GLow.low2 (P : GLow) (h : Cert a B c) (b : P.B.Fits B ps pc) (mu : P.mu ≤ z10 B c / z00 c)
    (lo : P.lo ≤ (kappa a B c).log) (g0 : gam0 B c ≤ P.g0) : Low2 a P.lower := by
  have := sub_pos.2 P.gap.2.1
  --> this : 0 < 1 - P.E.even
  exact h.low2 (P.E.gaps P.E_X_eq P.E_Y_eq b.maj b.maj
    ⟨h.isSymm0, hasPar_emat b.par b.par, ((hasPar_diagonal pc c).mul (hasPar_diagonal pc c)).flat⟩ P.gap.2
    ⟨le_rfl, le_rfl, le_rfl⟩ (P.E_mu_eq ▸ ⟨P.gap.1, mu.trans h.quot.1⟩)).1 (by grw [P.lower_eq, lo, g0])

/-- THE UPPER BOUND. -/
theorem GUp.up2 (P : GUp) (h : Cert a B c) (s : P.S.Fits a ps) (b : P.B.Fits B ps pc) (mu : P.mu ≤ z10 B c / z00 c)
    (lo : P.lo ≤ (kappa a B c).log) (hi : (kappa a B c).log ≤ P.hi) (g0lo : P.g0lo ≤ gam0 B c) (g0 : gam0 B c ≤ P.g0)
    (g2 : gam2 a B c ≤ P.g2) (Z : Z2 a (P.size 0) (P.size 1) ≤ P.Z) :
    Up2 a (P.size (P.n + 1)) (P.size (P.n + 2)) P.upper := by
  have g : Graded a B ps pc := ⟨s.par, b.par⟩
  have f := stack_mpsTen (B := B) ▸ P.F.maj P.F_S_eq P.F_X1_eq P.F_X2_eq s b.maj fun l u r d =>
    (b.maj.m1 l u r d).mask.comap (fun i => ((i.1, ()), i.2)) Prod.fst (by simp +contextual)
  --> f : Maj (mpsTen (grow a B)) (parProd pc ps) 0 ps P.F.N (P.S.full.N ^ 2 * P.B.fro)
  obtain ⟨m0, t⟩ := P.gap
  --> m0 : 0 < P.mu;  t : P.even < 1 ∧ P.odd ≤ 1
  have e0 := P.E0.gaps (φ := P.fro) P.E0_X_eq P.E0_Y_eq b.maj b.maj (g.par0 h) t (by simp [P.even_eq, P.odd_eq, P.fro_eq])
    (P.E0_mu_eq ▸ ⟨m0, mu.trans h.quot.1⟩)
  --> e0 : RelGap (emat B B) (trial0 c) P.even ∧ ∀ (L : ℕ), 4 ≤ L → Even L → PExc (parProd pc pc) (emat B B) L ((P.fro - 1) * P.even ^ (L - 2)) ((P.fro - 1) * P.odd ^ (L - 2))
  have e1 := P.E1.gaps (φ := P.fro) P.E1_X_eq P.E1_Y_eq f b.maj (g.par1 h) t (by simp [P.even_eq, P.odd_eq, P.fro_eq, P.f_eq])
    (P.E1_mu_eq ▸ ⟨by positivity, by have := h.kappa_pos; grw [lo, Real.exp_log this, mu]; /-> this : 0 < kappa a B c  ⊢ z10 B c / z00 c * kappa a B c ≤ mom (emat (grow a B) B) (trial1 B c) 1 / mom (emat (grow a B) B) (trial1 B c) 0 -/ exact h.quot.2.1⟩)
  --> e1 : RelGap (emat (grow a B) B) (trial1 B c) P.even ∧ ∀ (L : ℕ), 4 ≤ L → Even L → PExc (parProd (parProd pc ps) pc) (emat (grow a B) B) L ((P.fro - 1) * P.even ^ (L - 2)) ((P.fro - 1) * P.odd ^ (L - 2))
  have e2 := P.E2.gaps (φ := P.fro) P.E2_X_eq P.E2_Y_eq f f (g.par2 h) t (by simp [P.even_eq, P.odd_eq, P.fro_eq, P.f_eq])
    (P.E2_mu_eq ▸ ⟨by positivity, by have := h.kappa_pos; grw [lo, Real.exp_log this, ← g0, mu]; /-> this : 0 < kappa a B c  ⊢ z10 B c / z00 c * kappa a B c ^ 2 / Real.exp (gam0 B c) ≤ mom (emat (grow a B) (grow a B)) (trial2 B c) 1 / mom (emat (grow a B) (grow a B)) (trial2 B c) 0 -/ exact h.quot.2.2⟩)
  --> e2 : RelGap (emat (grow a B) (grow a B)) (trial2 B c) P.even ∧ ∀ (L : ℕ), 4 ≤ L → Even L → PExc (parProd (parProd pc ps) (parProd pc ps)) (emat (grow a B) (grow a B)) L ((P.fro - 1) * P.even ^ (L - 2)) ((P.fro - 1) * P.odd ^ (L - 2))
  have u := P.boot.up2 (a := a) (B := B) (c := c) (ps := ps) (pc := pc)
  --> u : Level1 a B c ps pc P.boot.th1 P.boot.xe P.boot.xo → P.boot.g0lo ≤ gam0 B c → gam0 B c ≤ P.boot.g0 → gam2 a B c ≤ P.boot.g2 → min (2 * Z2 a (P.boot.size 0) (P.boot.size 1)) (gauged a ps (P.boot.size 0) (P.boot.size 1)) ≤ P.boot.seed * Real.exp (↑(P.boot.size 0) * ↑(P.boot.size 1) * Real.log (kappa a B c)) → Up2 a (P.boot.size (P.boot.n + 1)) (P.boot.size (P.boot.n + 2)) (Real.log (kappa a B c) + P.boot.err)
  rw [P.boot_th1_eq, P.boot_xe_eq, P.boot_xo_eq, P.boot_g0lo_eq, P.boot_g0_eq, P.boot_g2_eq, P.boot_seed_eq, P.boot_n_eq,
    P.boot_size_eq] at u
  --> u : (Level1 a B c ps pc P.even (fun L => (P.fro - 1) * P.even ^ (L - 2)) fun L => (P.fro - 1) * P.odd ^ (L - 2)) → P.g0lo ≤ gam0 B c → gam0 B c ≤ P.g0 → gam2 a B c ≤ P.g2 → min (2 * Z2 a (P.size 0) (P.size 1)) (gauged a ps (P.size 0) (P.size 1)) ≤ 2 * P.Z / Real.exp (↑(P.size 0) * ↑(P.size 1) * P.lo) * Real.exp (↑(P.size 0) * ↑(P.size 1) * Real.log (kappa a B c)) → Up2 a (P.size (P.n + 1)) (P.size (P.n + 2)) …
  have := Z2_nonneg h.d4.mirror.ud (P.size 0) (P.boot_size_eq ▸ Nat.even_iff.2 (P.boot.even.2.2 1 (by omega)) : Even (P.size 1))
  --> this : 0 ≤ Z2 a (P.size 0) (P.size 1)
  refine (u ⟨h, g, ⟨e0.1, e1.1, e2.1⟩, e0.2, e1.2, e2.2⟩ g0lo g0 g2 ?_).mono le_rfl le_rfl (by grw [P.upper_eq, hi])
  --> ⊢ min (2 * Z2 a (P.size 0) (P.size 1)) (gauged a ps (P.size 0) (P.size 1)) ≤ 2 * P.Z / Real.exp (↑(P.size 0) * ↑(P.size 1) * P.lo) * Real.exp (↑(P.size 0) * ↑(P.size 1) * Real.log (kappa a B c))
  grw [min_le_left, ← Z, lo]; /-> ⊢ 2 * Z2 a (P.size 0) (P.size 1) ≤ 2 * Z2 a (P.size 0) (P.size 1) / … * Real.exp (↑(P.size 0) * ↑(P.size 1) * Real.log (kappa a B c)) -/ simp

end GapsProof

end Ice
end

section -- Ice.Fine
/-! Integer bounds on block norms, with five classes of bond states (owner: helper6). -/
namespace Ice
open Matrix Finset

section FineProof
open Blk
open scoped Bindings
variable {ι κ α β σ : Type*} {f p : ι → ℕ} {g p' : κ → ℕ} {q : β → ℕ} {ps : σ → ℕ} {m n k c c' l u r d : ℕ}

theorem KNat.le_root (P : KNat) (z : ℕ) : √z ≤ P.root z := by
  rw [Real.sqrt_le_left (by simp), P.root_eq, P.step_eq]
  --> ⊢ ↑z ≤ ↑((z / (P.four z (P.four z (P.four z (2 ^ 19))) + 1) + P.four z (P.four z (P.four z (2 ^ 19))) + 1) / 2 + 1) ^ 2
  generalize P.four z _ = y
  --> y : ℕ  ⊢ ↑z ≤ ↑((z / (y + 1) + y + 1) / 2 + 1) ^ 2
  have h : z / (y + 1) + 1 + (y + 1) ≤ 2 * ((z / (y + 1) + y + 1) / 2 + 1) := by omega
  norm_cast
  --> ⊢ z ≤ ((z / (y + 1) + y + 1) / 2 + 1) ^ 2
  linarith [(four_mul_le_sq_add ..).trans (Nat.pow_le_pow_left h 2), Nat.lt_mul_div_succ z y.succ_pos]

theorem KNat.count_spec (P : KNat) (h : m < n) (e : Blk.cl m = c) : ∃ i ∈ range (P.count c n), c + 2 * i = m :=
  ⟨(m - c) / 2, by grind [Blk.cl, P.count_eq c n]⟩

namespace Blk
variable {M A : ι → κ → ℝ} {s : Finset ι} {t : Finset κ} {N x : ℝ}

noncomputable def fx (c n : ℕ) : ℝ := c / 2 ^ 24 * n

theorem fx_nonneg : 0 ≤ fx c n := by unfold fx; /-> ⊢ 0 ≤ ↑c / 2 ^ 24 * ↑n -/ positivity

theorem fx_mul : fx c m * fx c' n = c * c' / 2 ^ 48 * (m * n : ℕ) := by unfold fx; push_cast; /-> ⊢ ↑c / 2 ^ 24 * ↑m * (↑c' / 2 ^ 24 * ↑n) = ↑c * ↑c' / 2 ^ 48 * (↑m * ↑n) -/ ring

theorem le_fx : c * c' / 2 ^ 48 * n ≤ fx (c * c') (n / 2 ^ 24 + 1) := by
  nth_grw 1 [show n ≤ 2 ^ 24 * (n / 2 ^ 24 + 1) by omega]
  --> ⊢ ↑c * ↑c' / 2 ^ 48 * ↑(2 ^ 24 * (n / 2 ^ 24 + 1)) ≤ fx (c * c') (n / 2 ^ 24 + 1)
  unfold fx; push_cast; /-> ⊢ ↑c * ↑c' / 2 ^ 48 * (16777216 * (↑(n / 16777216) + 1)) ≤ ↑c * ↑c' / 2 ^ 24 * (↑(n / 16777216) + 1) -/ linarith

theorem mono (h : Blk M s t N) (e : N ≤ x) : Blk M s t x := ⟨h.1.trans e, fun y => by have := h.1; /-> this : 0 ≤ N  ⊢ ∑ i ∈ s, (∑ j ∈ t, M i j * y j) ^ 2 ≤ x ^ 2 * ∑ j ∈ t, y j ^ 2 -/ grw [h.le, e]⟩

theorem zero (h : ∀ i ∈ s, ∀ j ∈ t, M i j = 0) : Blk M s t (fx c n) := .frob fx_nonneg (by simp +contextual [h, sq_nonneg])

theorem scale (hx : 0 ≤ x) (h : Blk M s t N) : Blk (fun i j => x * M i j) s t (x * N) :=
  ⟨mul_nonneg hx h.1, fun y => by simp only [mul_assoc, ← mul_sum, mul_pow]; /-> ⊢ x ^ 2 * ∑ i ∈ s, (∑ i_1 ∈ t, M i i_1 * y i_1) ^ 2 ≤ x ^ 2 * (N ^ 2 * ∑ j ∈ t, y j ^ 2) -/ grw [h.le]⟩

theorem below (h : Blk A s t N) (e : ∀ i j, |M i j| ≤ A i j) : Blk M s t N := by
  refine ⟨h.1, fun y => le_trans (sum_le_sum fun i _ => ?_) ((h.le (|y ·|)).trans_eq (by simp))⟩
  --> y : κ → ℝ;  i : ι;  x✝ : i ∈ s  ⊢ (∑ j ∈ t, M i j * y j) ^ 2 ≤ (∑ j ∈ t, A i j * |y j|) ^ 2
  grw [← sq_abs, abs_sum_le_sum_abs]
  --> ⊢ (∑ i_1 ∈ t, |M i i_1 * y i_1|) ^ 2 ≤ (∑ j ∈ t, A i j * |y j|) ^ 2
  gcongr; /-> x✝ : i✝ ∈ s;  i : κ;  a✝ : i ∈ t  ⊢ |M i✝ i * y i| ≤ A i✝ i * |y i| -/ grw [abs_mul, e]

theorem schur {M : ι → κ → ℕ} {x : κ → ℕ} (h : ∀ j ∈ t, 0 < x j) (y : κ → ℝ) :
    ∑ i ∈ s, (∑ j ∈ t, M i j * y j) ^ 2 ≤ ∑ j ∈ t, (∑ i ∈ s, (∑ e ∈ t, M i e * x e) * M i j : ℕ) / x j * y j ^ 2 := by
  push_cast [sum_div, sum_mul s]
  --> ⊢ … ≤ ∑ x_1 ∈ t, ∑ i ∈ s, (∑ x_2 ∈ t, ↑(M i x_2) * ↑(x x_2)) * ↑(M i x_1) / ↑(x x_1) * y x_1 ^ 2
  rw [sum_comm]
  --> ⊢ … ≤ ∑ y_1 ∈ s, ∑ x_1 ∈ t, (∑ x_2 ∈ t, ↑(M y_1 x_2) * ↑(x x_2)) * ↑(M y_1 x_1) / ↑(x x_1) * y x_1 ^ 2
  refine sum_le_sum fun i _ => (sum_sq_le_sum_mul_sum_of_sq_le_mul t (f := fun j => (M i j * x j : ℝ)) (g := fun j => M i j / x j * y j ^ 2)
    (fun _ _ => by positivity) (fun _ _ => by positivity) fun j hj => le_of_eq (by have := h j hj; field_simp)).trans_eq ?_
  --> i : ι;  x✝ : i ∈ s
  --> ⊢ (∑ i_1 ∈ t, ↑(M i i_1) * ↑(x i_1)) * ∑ i_1 ∈ t, ↑(M i i_1) / ↑(x i_1) * y i_1 ^ 2 = ∑ x_1 ∈ t, (∑ x_2 ∈ t, ↑(M i x_2) * ↑(x x_2)) * ↑(M i x_1) / ↑(x x_1) * y x_1 ^ 2
  simp only [mul_sum, mul_div_assoc, mul_assoc]

end Blk

theorem KPerron.blk (P : KPerron) (c : ℕ) {A : ℕ → ℕ → ℕ} (h : P.m = m ∧ P.n = n ∧ P.M = A) :
    Blk (fun i j => fx c (A i j)) (range m) (range n) (fx c P.N) := by
  obtain ⟨rfl, rfl, rfl⟩ := h
  --> ⊢ Blk (fun i j => fx c (P.M i j)) (range P.m) (range P.n) (fx c P.N)
  have t : Monotone P.top := monotone_nat_of_le_succ fun j => by simp [P.top_eq (j + 1)]
  have x0 (e i) : 0 < P.x e i := by induction e <;> rw [P.x_eq] <;> split_ifs <;> simp_all
  have up (z) {d} (h : 0 < d) : z ≤ (z / d + 1) * d := by linarith [Nat.lt_mul_div_succ z h]
  refine .scale (by positivity) (.mono ⟨by positivity, fun y => ?_⟩ (P.N_eq ▸ P.U.le_root _))
  --> y : ℕ → ℝ
  --> ⊢ ∑ i ∈ range P.m, (∑ j ∈ range P.n, ↑(P.M i j) * y j) ^ 2 ≤ √↑(P.top P.n) ^ 2 * ∑ j ∈ range P.n, y j ^ 2
  grw [schur (x := fun j => P.x 20 (j + 1)) (fun _ _ => x0 ..), Real.sq_sqrt (by simp), mul_sum]
  --> ⊢ ∑ j ∈ range P.n, ↑(∑ i ∈ range P.m, (∑ e ∈ range P.n, P.M i e * P.x 20 (e + 1)) * P.M i j) / ↑(P.x 20 (j + 1)) * y j ^ 2 ≤ ∑ i ∈ range P.n, ↑(P.top P.n) * y i ^ 2
  gcongr with j hj
  --> j : ℕ;  hj : j ∈ range P.n
  --> ⊢ ↑(∑ i ∈ range P.m, (∑ e ∈ range P.n, P.M i e * P.x 20 (e + 1)) * P.M i j) / ↑(P.x 20 (j + 1)) ≤ ↑(P.top P.n)
  refine div_le_of_le_mul₀ (by simp) (by simp) ?_
  --> ⊢ ↑(∑ i ∈ range P.m, (∑ e ∈ range P.n, P.M i e * P.x 20 (e + 1)) * P.M i j) ≤ ↑(P.top P.n) * ↑(P.x 20 (j + 1))
  norm_cast
  --> ⊢ ∑ i ∈ range P.m, (∑ e ∈ range P.n, P.M i e * P.x 20 (e + 1)) * P.M i j ≤ P.top P.n * P.x 20 (j + 1)
  have a (i) (h : i ∈ range P.m) : ∑ j ∈ range P.n, P.M i j * P.x 20 (j + 1) ≤ P.x 22 (i + 1) * P.x 21 0 := by
    simp [P.x_eq 22 (_ + 1), P.x_eq 21 (_ + 1), mem_range.1 h, P.T_eq, up, x0]
  have b : ∑ i ∈ range P.m, P.M i j * P.x 22 (i + 1) ≤ P.x 24 (j + 1) * P.x 23 0 := by
    simp [P.x_eq 24 (_ + 1), P.x_eq 23 (_ + 1), mem_range.1 hj, P.T_eq, up, x0]
  grw [← t (mem_range.1 hj), P.top_eq, if_neg j.succ_ne_zero, ← le_max_right, mul_right_comm, ← up _ (x0 ..), ← b, sum_mul]
  --> ⊢ … ≤ ∑ i ∈ range P.m, P.M i j * P.x 22 (i + 1) * P.x 21 0
  exact sum_le_sum fun i hi => by grw [a i hi]; /-> i : ℕ;  hi : i ∈ range P.m  ⊢ P.x 22 (i + 1) * P.x 21 0 * P.M i j ≤ P.M i j * P.x 22 (i + 1) * P.x 21 0 -/ linarith

variable [Fintype ι] [Fintype κ] [Fintype α] [Fintype β] [Fintype σ]

namespace Blk

def cap (a : ℕ) : ℕ := min a (4 - a % 2)

def mix (n : ℕ) (f : ι → ℕ) (g : κ → ℕ) (i : ι × κ) : ℕ := g i.2 + f i.1 * n

theorem mix_div (h : ∀ i, g i < n) (i : ι × κ) : mix n f g i / n = f i.1 ∧ mix n f g i % n = g i.2 := by
  simp [mix, Nat.add_mul_div_right _ _ (h i.2).pos, Nat.mod_eq_of_lt, h]

theorem mix_lt (hf : ∀ i, f i < m) (h : ∀ i, g i < n) (i : ι × κ) : mix n f g i < m * n := by
  unfold mix; /-> ⊢ g i.2 + f i.1 * n < m * n -/ nlinarith [hf i.1, h i.2]

theorem cl_inj {a b : ℕ} : cl a = cl b ↔ a ≡ b [MOD 2] ∧ (a = 0 ↔ b = 0) := by grind [cl, Nat.ModEq]

theorem cl_mix {a b c d : ℕ} (h : n % 2 = 1) (ha : cl a = cl c) (hb : cl b = cl d) : cl (b + a * n) = cl (c + d) := by
  have : n ≠ 0 := by omega
  rw [cl_inj] at *
  --> ha : a ≡ c [MOD 2] ∧ (a = 0 ↔ c = 0);  hb : b ≡ d [MOD 2] ∧ (b = 0 ↔ d = 0)
  --> ⊢ b + a * n ≡ c + d [MOD 2] ∧ (b + a * n = 0 ↔ c + d = 0)
  exact ⟨by simpa [add_comm] using hb.1.add (ha.1.mul (d := 1) h), by simp [ha.2, hb.2, this, and_comm]⟩

theorem of_rows [DecidableEq ι] {U : ι → α → ℝ} (h : ∀ i j, U i ⬝ᵥ U j = if i = j then 1 else 0) : Blk U univ univ 1 :=
  Real.sqrt_one ▸ flip (gram ⟨zero_le_one, by unfold dotProduct at h; /-> h : ∀ (i j : ι), ∑ i_1, U i i_1 * U j i_1 = if i = j then 1 else 0  ⊢ ∀ (y : ι → ℝ), ∑ i, (∑ j, (∑ l, U i l * U j l) * y j) ^ 2 ≤ 1 ^ 2 * ∑ j, y j ^ 2 -/ simp [h]⟩)

theorem sum4 {F G : σ → σ → σ → σ → ℝ} (g : σ × σ × σ × σ → σ × σ × σ × σ)
    (e : ∀ x, F x.1 x.2.1 x.2.2.1 x.2.2.2 = G (g x).1 (g x).2.1 (g x).2.2.1 (g x).2.2.2)
    (hg : g.Injective := by intro _ _; simp +contextual [Prod.ext_iff]) : ∑ l, ∑ u, ∑ r, ∑ d, F l u r d = ∑ l, ∑ u, ∑ r, ∑ d, G l u r d := …  -- left out, as it's much like another proof

theorem d4_rebase {U : ι → α → ℝ} {a : Ten ι ι ι} (h : D4 a) : D4 (rebase U a) :=
  ⟨fun l u r d => sum4 (fun (l, u, r, d) => (r, u, l, d)) fun x => by rw [h.lr]; ring,
    fun l u r d => sum4 (fun (l, u, r, d) => (u, l, d, r)) fun x => by rw [h.diag]; ring⟩

theorem seams {M : σ → ι → κ → ℝ} {s t} {x y x' y' : ℕ → ℕ} (hp : ∀ k, ps k < n)
    (h : ∀ a < n, Blk (fun i j => ∑ k ∈ fib ps a, M k i j) s t (fx c (x a) * fx c' (y a)))
    (h' : ∀ a < n, Blk (fun i j => ∑ k ∈ fib ps a, M k i j) s t (fx c (x' a) * fx c' (y' a))) :
    Blk (fun i j => ∑ k, M k i j) s t (fx (c * c') ((∑ a ∈ range n, min (x a * y a) (x' a * y' a)) / 2 ^ 24 + 1)) := by
  refine ((sum (r := univ) fun a : Fin n => (h a a.2).inf (h' a a.2)).comap id id fun i _ j _ => ?_).mono (le_of_eq_of_le ?_ le_fx)
  --> i : ι;  x✝¹ : i ∈ s;  j : κ;  x✝ : j ∈ t  ⊢ ∑ k, M k i j = ∑ k, ∑ k ∈ fib ps ↑k, M k (id i) (id j)
  · exact (sum_fiberwise_of_maps_to (fun k _ => mem_range.2 (hp k)) _).symm.trans (sum_range _)
  --> ⊢ ∑ k, min (fx c (x ↑k) * fx c' (y ↑k)) (fx c (x' ↑k) * fx c' (y' ↑k)) = ↑c * ↑c' / 2 ^ 48 * ↑…
  · simp (disch := positivity) only [fx_mul, ← mul_min_of_nonneg, ← mul_sum, sum_range, Nat.cast_sum, Nat.cast_min]

/-- `N 0` bounds a block as a map from `r` to the other legs, and `N 1` as a map from `r` and `u`. -/
structure Sides (T : Ten ι ι ι) (f : ι → ℕ) (l u r d : ℕ) (N : ℕ → ℝ) : Prop where
  one : Blk (fun i j => T i.1.1 i.1.2 j i.2) ((fib f l ×ˢ fib f u) ×ˢ fib f d) (fib f r) (N 0)
  two : Blk (fun i j => T i.1 j.2 j.1 i.2) (fib f l ×ˢ fib f d) (fib f r ×ˢ fib f u) (N 1)

def Fine (T : Ten ι ι ι) (f : ι → ℕ) (c : ℕ) (N : ℕ → ℕ → ℕ → ℕ → ℕ → ℕ) : Prop := ∀ l u r d, Sides T f l u r d fun o => fx c (N o l u r d)

theorem Fine.kron {T T' N N'} (h : Fine T f c N) (h' : Fine T' g c' N') (hg : ∀ i, g i < n) :
    Fine (fun l u r d => T l.1 u.1 r.1 d.1 * T' l.2 u.2 r.2 d.2) (mix n f g) (c * c')
      fun o l u r d => N o (l / n) (u / n) (r / n) (d / n) * N' o (l % n) (u % n) (r % n) (d % n) / 2 ^ 24 + 1 := by
  have e {l i} (e : mix n f g i = l) := e ▸ mix_div (f := f) hg i
  --> e : ∀ {l : ℕ} {i : ι × κ}, mix n f g i = l → l / n = f i.1 ∧ l % n = g i.2
  refine fun l u r d => ⟨.mono ?_ (fx_mul.trans_le le_fx), .mono ?_ (fx_mul.trans_le le_fx)⟩
  --> l u r d : ℕ
  --> ⊢ Blk (fun i j => T i.1.1.1 i.1.2.1 j.1 i.2.1 * T' i.1.1.2 i.1.2.2 j.2 i.2.2) ((fib (mix n f g) l ×ˢ fib (mix n f g) u) ×ˢ fib (mix n f g) d) (fib (mix n f g) r) (fx c (N 0 (l / n) (u / n) (r / n) (d / n)) * fx c' (N' 0 (l % n) (u % n) (r % n) (d % n)))
  · exact ((h ..).1.kron (h' ..).1).comap (fun ((l, u), d) => (((l.1, u.1), d.1), (l.2, u.2), d.2)) id (by simp) (hs := by grind) (ht := by grind)
  --> l u r d : ℕ
  --> ⊢ Blk (fun i j => T i.1.1 j.2.1 j.1.1 i.2.1 * T' i.1.2 j.2.2 j.1.2 i.2.2) (fib (mix n f g) l ×ˢ fib (mix n f g) d) (fib (mix n f g) r ×ˢ fib (mix n f g) u) (fx c (N 1 (l / n) (u / n) (r / n) (d / n)) * fx c' (N' 1 (l % n) (u % n) (r % n) (d % n)))
  · exact ((h ..).2.kron (h' ..).2).comap (fun (l, d) => ((l.1, d.1), l.2, d.2)) (fun (l, d) => ((l.1, d.1), l.2, d.2)) (by simp)
      (hs := by grind) (ht := by grind)

end Blk

theorem KBlock.sides (P : ℕ → KBlock) {T F cnt idx} (h : Fine T f c F) (e : ∀ o, (P o).cnt = cnt ∧ (P o).idx = idx)
    (C : ∀ i, ∃ x < cnt (p i), idx (p i) x = f i) (b : ∀ o, (P o).o = o ∧ (P o).l = l ∧ (P o).u = u ∧ (P o).r = r ∧ (P o).d = d ∧ (P o).F = F o) :
    Sides T p l u r d fun o => fx c (P o).e.N := by
  have C {c} : Cover (fib p c) (cnt c) fun x => fib f (idx c x) := fun i hi => by simpa [mem_fib.1 hi, eq_comm] using C i
  have t (o) := (P o).e.blk c ⟨(P o).e_m_eq, (P o).e_n_eq, (P o).e_M_eq⟩
  --> t : ∀ (o : ℕ), Blk (fun i j => fx c ((P o).F ((P o).idx (P o).l (i / (P o).n / (P o).v)) ((P o).idx (P o).u (i / (P o).n % (P o).v + j % (P o).w)) ((P o).idx (P o).r (j / (P o).w)) ((P o).idx (P o).d (i % (P o).n)))) (range ((P o).cnt (P o).l * (P o).v * (P o).n)) (range ((P o).cnt (P o).r * (P o).w)) (fx c (P o).e.N)
  simp only [n_eq, v_eq, w_eq, e, b] at t
  --> t : ∀ (o : ℕ), Blk (fun i j => fx c (F o (idx l (i / cnt d / cnt u ^ (1 - o))) (idx u (i / cnt d % cnt u ^ (1 - o) + j % cnt u ^ o)) (idx r (j / cnt u ^ o)) (idx d (i % cnt d)))) (range (cnt l * cnt u ^ (1 - o) * cnt d)) (range (cnt r * cnt u ^ o)) (fx c (P o).e.N)
  have t0 := t 0
  --> t0 : Blk (fun i j => fx c (F 0 (idx l (i / cnt d / cnt u ^ (1 - 0))) (idx u (i / cnt d % cnt u ^ (1 - 0) + j % cnt u ^ 0)) (idx r (j / cnt u ^ 0)) (idx d (i % cnt d)))) (range (cnt l * cnt u ^ (1 - 0) * cnt d)) (range (cnt r * cnt u ^ 0)) (fx c (P 0).e.N)
  have t1 := t 1
  --> t1 : Blk (fun i j => fx c (F 1 (idx l (i / cnt d / cnt u ^ (1 - 1))) (idx u (i / cnt d % cnt u ^ (1 - 1) + j % cnt u ^ 1)) (idx r (j / cnt u ^ 1)) (idx d (i % cnt d)))) (range (cnt l * cnt u ^ (1 - 1) * cnt d)) (range (cnt r * cnt u ^ 1)) (fx c (P 1).e.N)
  simp [Nat.mod_one] at t0 t1
  --> t0 : Blk (fun i j => fx c (F 0 (idx l (i / cnt d / cnt u)) (idx u (i / cnt d % cnt u)) (idx r j) (idx d (i % cnt d)))) (range (cnt l * cnt u * cnt d)) (range (cnt r)) (fx c (P 0).e.N)
  --> t1 : Blk (fun i j => fx c (F 1 (idx l (i / cnt d)) (idx u (j % cnt u)) (idx r (j / cnt u)) (idx d (i % cnt d)))) (range (cnt l * cnt d)) (range (cnt r * cnt u)) (fx c (P 1).e.N)
  exact ⟨t0.cover ((C.prod C).prod C) C fun _ _ => (h ..).1, t1.cover (C.prod C) (C.prod C) fun _ _ => (h ..).2⟩

namespace KHalf
variable (P : KHalf) {a : Ten σ σ σ}

structure Fits (k : ℕ) (a : Ten σ σ σ) (ps : σ → ℕ) : Prop where
  d4 : D4 a
  vac : Vac ps
  lt : ∀ s, ps s < 5
  par : ∀ u d l r, a l u r d ≠ 0 → (ps u + ps d + ps l + ps r) % 2 = 0
  fine : Fine a ps (11 ^ k) (P.a · k)

theorem cover {w s : ℕ} (hw : w < 6 ∧ s < 4096) (h : s / 64 < P.size w 1 ∧ s % 64 < P.size w 0 ∧ P.key w s = c) :
    ∃ x < P.cnt w c, P.idx w c x = s := by
  have := P.onto.2 (w + s * 6) (by omega)
  --> this : P.listed ((w + s * 6) % 6) ((w + s * 6) / 6) = 1
  rw [show (w + s * 6) % 6 = w by omega, show (w + s * 6) / 6 = s by omega] at this
  --> this : P.listed w s = 1
  exact ⟨_, by simpa [P.listed_eq, h] using this⟩

theorem halves (c j : ℕ) (hj : j < 2) : let T (l u r d : Fin (P.D * (j + 1))) := fx c (P.H j l u r d)
    (∀ i : Fin (P.D * (j + 1)), i.1 < 64) ∧ Fine T Fin.val c (fun _ => P.H j) ∧ Fine T (cap <| P.lines ·) c (P.h · j) := by
  intro T
  --> T : Fin (P.D * (j + 1)) → Fin (P.D * (j + 1)) → Fin (P.D * (j + 1)) → Fin (P.D * (j + 1)) → ℝ
  --> ⊢ (∀ (i : Fin (P.D * (j + 1))), ↑i < 64) ∧ (Fine T Fin.val c fun x => P.H j) ∧ Fine T (fun x => cap (P.lines ↑x)) c fun x => P.h x j
  have lt (i : Fin (P.D * (j + 1))) : i.1 < 64 := i.2.trans_le (Nat.mul_le_mul P.onto.1 hj)
  have s {ι κ : Type} {M : ι → κ → ℝ} {s t n} (h : ∀ i ∈ s, ∀ j ∈ t, M i j = fx c n) (hs : #s ≤ 1) (ht : #t ≤ 1) : Blk M s t (fx c n) :=
    .frob fx_nonneg (by simp +contextual [h]; grw [hs, ht]; /-> ι κ : Type;  M : ι → κ → ℝ;  s : Finset ι;  t : Finset κ;  n : ℕ;  h : ∀ i ∈ s, ∀ j ∈ t, M i j = fx c n;  hs : #s ≤ 1;  ht : #t ≤ 1  ⊢ ↑1 * (↑1 * fx c n ^ 2) ≤ fx c n ^ 2 -/ simp)
  have o (c) : #(fib (@Fin.val (P.D * (j + 1))) c) ≤ 1 := card_le_one.2 (by grind)
  have h : Fine T Fin.val c fun _ => P.H j := fun l u r d => by
    --> l u r d : ℕ  ⊢ Sides T Fin.val l u r d fun o => fx c ((fun x => P.H j) o l u r d)
    constructor <;> refine s (by simp +contextual [T]) ?_ ?_ <;> simp [o, mul_le_one']
  --> h : Fine T Fin.val c fun x => P.H j
  exact ⟨lt, h, fun l u r d => by
    --> l u r d : ℕ
    --> ⊢ Sides T (fun x => cap (P.lines ↑x)) l u r d fun o => fx c ((fun x => P.h x j) o l u r d)
    simp only [P.h_eq]
    --> ⊢ Sides T (fun x => cap (P.lines ↑x)) l u r d fun o => fx c (P.h_b o j l u r d).e.N
    exact KBlock.sides _ h (fun _ => ⟨P.h_b_cnt_eq .., P.h_b_idx_eq ..⟩) (fun i => P.cover (by have := lt i; /-> i : Fin (P.D * (j + 1));  this : ↑i < 64  ⊢ j + 3 < 6 ∧ ↑i < 4096 -/ omega)
      (by simp [P.size_eq, P.key_eq, P.U.cap_eq, cap, hj.ne, lt, Nat.mod_eq_of_lt])) (by simp)⟩

theorem fine (hk : k < 3) (e : σ → Fin (P.D * ((k + 1) / 2 + 1)) × Fin (P.D * (k / 2 + 1))) (inj : e.Injective)
    (hp : ∀ s, cap (P.lines (e s).1 + P.lines (e s).2) = ps s) (h : ∀ l u r d, |a l u r d| ≤ if (ps u + ps d + ps l + ps r) % 2 = 0 then
      fx (11 ^ k) (P.H ((k + 1) / 2) (e l).1 (e u).1 (e r).1 (e d).1) * fx 1 (P.H (k / 2) (e l).2 (e u).2 (e r).2 (e d).2) else 0)
    (d4 : D4 a) (vac : Vac ps) : P.Fits k a ps := by
  have par (u d l r) : a l u r d ≠ 0 → (ps u + ps d + ps l + ps r) % 2 = 0 := not_imp_comm.1 fun z => by simpa [z] using h l u r d
  refine ⟨d4, vac, fun s => by rw [← hp, cap]; omega, par, fun l u r d => ?_⟩
  --> l u r d : ℕ  ⊢ Sides a ps l u r d fun o => fx (11 ^ k) ((fun x => P.a x k) o l u r d)
  simp only [P.a_eq, P.norm_eq]
  --> ⊢ Sides a ps l u r d fun o => fx (11 ^ k) (if (l + u + r + d) % 2 = 1 then 0 else (P.norm_b o k l u r d).e.N)
  split
  --> h✝ : (l + u + r + d) % 2 = 1  ⊢ Sides a ps l u r d fun o => fx (11 ^ k) 0
  · constructor <;> exact .zero fun i hi j hj => not_imp_comm.1 (par _ _ _ _) (by simp at hi hj; omega)
  --> h✝ : ¬(l + u + r + d) % 2 = 1  ⊢ Sides a ps l u r d fun o => fx (11 ^ k) (P.norm_b o k l u r d).e.N
  obtain ⟨x0, x1, x2⟩ := P.halves (11 ^ k) ((k + 1) / 2) (by omega)
  --> x0 : ∀ (i : Fin (P.D * ((k + 1) / 2 + 1))), ↑i < 64
  --> x1 : Fine (fun l u r d => fx (11 ^ k) (P.H ((k + 1) / 2) ↑l ↑u ↑r ↑d)) Fin.val (11 ^ k) fun x => P.H ((k + 1) / 2)
  --> x2 : Fine (fun l u r d => fx (11 ^ k) (P.H ((k + 1) / 2) ↑l ↑u ↑r ↑d)) (fun x => cap (P.lines ↑x)) (11 ^ k) fun x => P.h x ((k + 1) / 2)
  obtain ⟨y0, y1, y2⟩ := P.halves 1 (k / 2) (by omega)
  --> y0 : ∀ (i : Fin (P.D * (k / 2 + 1))), ↑i < 64
  --> y1 : Fine (fun l u r d => fx 1 (P.H (k / 2) ↑l ↑u ↑r ↑d)) Fin.val 1 fun x => P.H (k / 2)
  --> y2 : Fine (fun l u r d => fx 1 (P.H (k / 2) ↑l ↑u ↑r ↑d)) (fun x => cap (P.lines ↑x)) 1 fun x => P.h x (k / 2)
  have c5 (x) : cap x < 5 := by unfold cap; /-> ⊢ min x (4 - x % 2) < 5 -/ omega
  have y3 (i : Fin (P.D * (k / 2 + 1))) : cap (P.lines i) < 64 := (c5 _).trans (by simp)
  have B (o) := And.intro (P.norm_b_cnt_eq o k l u r d) (P.norm_b_idx_eq o k l u r d)
  --> B : ∀ (o : ℕ), ((P.norm_b o k l u r d).cnt = fun c => P.cnt (P.norm_w k l u r d) c) ∧ (P.norm_b o k l u r d).idx = fun c i => P.idx (P.norm_w k l u r d) c i
  have w : P.norm_w k l u r d = k ∨ P.norm_w k l u r d = 5 := P.norm_w_eq .. ▸ ite_eq_or_eq ..
  have s := w.elim (c := Sides _ (fun i => cap (P.lines (Fin.val (Prod.fst i)) + P.lines (Fin.val i.2))) l u r d _)
    (fun w => KBlock.sides _ (x1.kron y1 y0) B (fun i => P.cover ⟨by omega, mix_lt x0 y0 i⟩
      (by simp [mix_div y0, P.size_eq, P.key_eq, P.U.cap_eq, cap, w, hk])) (by simp [P.half_eq, w, show k ≠ 5 by omega]))
    fun w => KBlock.sides _ (x2.kron y2 y3) B (fun i => P.cover ⟨by omega, (mix_lt (fun _ => c5 _) y3 i).trans (by simp)⟩
      (by simp [mix_div y3, P.size_eq, P.key_eq, P.U.cap_eq, w, c5]; unfold cap; omega)) (by simp [P.half_eq, w])
  --> s : Sides (fun l u r d => fx (11 ^ k) (P.H ((k + 1) / 2) ↑l.1 ↑u.1 ↑r.1 ↑d.1) * fx 1 (P.H (k / 2) ↑l.2 ↑u.2 ↑r.2 ↑d.2)) (fun i => cap (P.lines ↑i.1 + P.lines ↑i.2)) l u r d fun o => fx (11 ^ k * 1) (P.norm_b o k l u r d).e.N
  have h (l u r d) := (h l u r d).trans ((ite_le_sup ..).trans (max_le le_rfl (mul_nonneg fx_nonneg fx_nonneg)))
  --> h : ∀ (l u r d : σ), |a l u r d| ≤ …
  have i2 := inj.prodMap inj
  --> i2 : Function.Injective (Prod.map e e)
  rw [mul_one] at s
  --> s : Sides … … l u r d fun o => fx (11 ^ k) (P.norm_b o k l u r d).e.N
  exact ⟨(s.1.comap _ _ (fun _ _ _ _ => rfl) (i2.prodMap inj).injOn inj.injOn (by simp [hp]) (by simp [hp])).below fun _ _ => h ..,
    (s.2.comap _ _ (fun _ _ _ _ => rfl) i2.injOn i2.injOn (by simp [hp]) (by simp [hp])).below fun _ _ => h ..⟩

theorem Fits.rebase [DecidableEq σ] {P : KHalf} {U : σ → ι → ℝ} (h : P.Fits k a ps) (hU : ∀ i j, U i ⬝ᵥ U j = if i = j then 1 else 0)
    (hp : Vac p) (lt : ∀ i, p i < 5) (e : ∀ i j, U i j ≠ 0 → ps i = p j) : P.Fits k (rebase U a) p := by
  have I {c} : Iso U (fib ps c) (fib p c) := ⟨(of_rows hU).comap id id (by simp), by grind⟩
  refine ⟨d4_rebase h.d4, hp, lt, fun u d l r z => ?_, fun l u r d =>
    ⟨(((h.fine ..).1.turn ((I.prod I).prod I)).turn I).comap id id fun i _ j _ => ?_,
    (((h.fine ..).2.turn (I.prod I)).turn (I.prod I)).comap id id fun i _ j _ => ?_⟩⟩
  --> u d l r : ι;  z : Ice.rebase U a l u r d ≠ 0  ⊢ (p u + p d + p l + p r) % 2 = 0
  · iterate 4 obtain ⟨_, -, z⟩ := exists_ne_zero_of_sum_ne_zero z
    --> w✝³ : σ;  z✝² : ∑ u', ∑ r', ∑ d', a w✝³ u' r' d' * (U w✝³ l * U u' u * U r' r * U d' d) ≠ 0;  w✝² : σ
    --> z✝¹ : ∑ r', ∑ d', a w✝³ w✝² r' d' * (U w✝³ l * U w✝² u * U r' r * U d' d) ≠ 0;  w✝¹ : σ
    --> z✝ : ∑ d', a w✝³ w✝² w✝¹ d' * (U w✝³ l * U w✝² u * U w✝¹ r * U d' d) ≠ 0;  w✝ : σ
    --> z : a w✝³ w✝² w✝¹ w✝ * (U w✝³ l * U w✝² u * U w✝¹ r * U w✝ d) ≠ 0
    simp only [mul_ne_zero_iff] at z
    --> z : a w✝³ w✝² w✝¹ w✝ ≠ 0 ∧ ((U w✝³ l ≠ 0 ∧ U w✝² u ≠ 0) ∧ U w✝¹ r ≠ 0) ∧ U w✝ d ≠ 0
    have := z.imp (h.par _ _ _ _) (And.imp (And.imp (And.imp (e _ _) (e _ _)) (e _ _)) (e _ _))
    --> this : (ps w✝² + ps w✝ + ps w✝³ + ps w✝¹) % 2 = 0 ∧ ((ps w✝³ = p l ∧ ps w✝² = p u) ∧ ps w✝¹ = p r) ∧ ps w✝ = p d
    omega
  --> l u r d : ℕ;  i : (ι × ι) × ι;  x✝¹ : i ∈ (fib p l ×ˢ fib p u) ×ˢ fib p d;  j : ι;  x✝ : j ∈ fib p r
  --> ⊢ Ice.rebase U a i.1.1 i.1.2 j i.2 = ∑ i_1, (∑ i_2, a i_2.1.1 i_2.1.2 i_1 i_2.2 * (U i_2.1.1 (id i).1.1 * U i_2.1.2 (id i).1.2 * U i_2.2 (id i).2)) * U i_1 (id j)
  all_goals simp only [Fintype.sum_prod_type, sum_mul, id]
  --> ⊢ Ice.rebase U a i.1.1 i.1.2 j i.2 = ∑ x, ∑ x_1, ∑ x_2, ∑ i_1, a x_1 x_2 x i_1 * (U x_1 i.1.1 * U x_2 i.1.2 * U i_1 i.2) * U x j
  · exact sum4 (fun (l, u, r, d) => (r, l, u, d)) fun x => by ring
  --> i : ι × ι;  x✝¹ : i ∈ fib p l ×ˢ fib p d;  j : ι × ι;  x✝ : j ∈ fib p r ×ˢ fib p u
  --> ⊢ Ice.rebase U a i.1 j.2 j.1 i.2 = ∑ x, ∑ x_1, ∑ x_2, ∑ x_3, a x_2 x_1 x x_3 * (U x_2 i.1 * U x_3 i.2) * (U x j.1 * U x_1 j.2)
  · exact sum4 (fun (l, u, r, d) => (r, u, l, d)) fun x => by ring

end KHalf

namespace KChain

structure Rail (P : KChain) (t : ℕ) (X : Ten ι β σ) (f p : ι → ℕ) (q : β → ℕ) (ps : σ → ℕ) (c : ℕ) : Prop where
  lr : ∀ l u r d, X l u r d = X r u l d
  cls : ∀ i, f i < P.size t ∧ cl (f i) = cl (p i)
  blk : ∀ l r, ∀ x < P.width t, Blk (fun i j => X i.1.1 i.1.2 j i.2) ((fib f l ×ˢ fib q (x / 5)) ×ˢ fib ps (x % 5)) (fib f r) (fx c (P.rail t l r x))

variable {P : KChain} {s t : ℕ} {X : Ten ι β σ} {Y : Ten κ β σ} {a : Ten σ σ σ}

theorem Rail.of {N : ℕ → ℕ → ℕ → ℕ} (e : ∀ l r x, P.rail t l r x = if P.width t ≤ x ∨ P.size t ≤ max l r then 0 else N l r x)
    (lr : ∀ l u r d, X l u r d = X r u l d) (cls : ∀ i, f i < P.size t ∧ cl (f i) = cl (p i)) (h : ∀ l r, ∀ x < P.width t,
    Blk (fun i j => X i.1.1 i.1.2 j i.2) ((fib f l ×ˢ fib q (x / 5)) ×ˢ fib ps (x % 5)) (fib f r) (fx c (N l r x))) : P.Rail t X f p q ps c := by
  refine ⟨lr, cls, fun l r x hx => ?_⟩
  --> l r x : ℕ;  hx : x < P.width t
  --> ⊢ Blk (fun i j => X i.1.1 i.1.2 j i.2) ((fib f l ×ˢ fib q (x / 5)) ×ˢ fib ps (x % 5)) (fib f r) (fx c (P.rail t l r x))
  rw [e]; split
  --> h✝ : P.width t ≤ x ∨ P.size t ≤ max l r
  --> ⊢ Blk (fun i j => X i.1.1 i.1.2 j i.2) ((fib f l ×ˢ fib q (x / 5)) ×ˢ fib ps (x % 5)) (fib f r) (fx c 0)
  exacts [.zero fun i hi j hj => by have := cls i.1.1; have := cls j; simp at hi hj; omega, h _ _ _ hx]

theorem Rail.stack (h : P.Rail t X f p q ps c) (ha : Fine a ps c' (P.a (t + 1))) (d4 : D4 a) (lt : ∀ s, ps s < 5) (ht : t < 2 ∨ t = 3)
    (two : ∀ l r, ∀ u < P.width t / 5, ∀ d < 5, Blk (fun i j => X i.1 j.2 j.1 i.2) (fib f l ×ˢ fib ps d) (fib f r ×ˢ fib q u)
      (fx c (if t + 1 < 3 then P.rail t l r d else P.a (t + 1) 1 l u r d))) : P.Rail (t + 1) (stack X a) (mix 5 f ps) (parProd p ps) q ps (c * c') := by
  have s {l i} (e : i ∈ fib (mix 5 f ps) l) := mem_fib.1 e ▸ mix_div (f := f) lt i
  --> s : ∀ {l : ℕ} {i : ι × σ}, i ∈ fib (mix 5 f ps) l → l / 5 = f i.1 ∧ l % 5 = ps i.2
  have e : P.size (t + 1) = P.size t * 5 ∧ P.width (t + 1) = P.width t := by
    obtain rfl | rfl | rfl : t = 0 ∨ t = 1 ∨ t = 3 := by omega
    --> ⊢ P.size (0 + 1) = P.size 0 * 5 ∧ P.width (0 + 1) = P.width 0
    all_goals simp [size_eq, width_eq]
  refine .of (P.rail_eq _) (fun l u r d => sum_congr rfl fun k _ => by rw [h.lr, d4.lr])
    (fun i => ⟨e.1 ▸ mix_lt (h.cls · |>.1) lt i, cl_mix rfl (h.cls _).2 rfl⟩) fun l r x hx => ?_
  --> l r x : ℕ;  hx : x < P.width (t + 1)  ⊢ (long)
  rw [if_neg (by omega), if_neg (by omega)]
  --> ⊢ Blk (fun i j => Ice.stack X a i.1.1 i.1.2 j i.2) ((fib (mix 5 f ps) l ×ˢ fib q (x / 5)) ×ˢ fib ps (x % 5)) (fib (mix 5 f ps) r) (fx (c * c') ((∑ k ∈ range 5, min (P.rail (t + 1 - 1) (l / 5) (r / 5) (x / 5 * 5 + k) * P.a (t + 1) 1 (l % 5) k (r % 5) (x % 5)) ((if t + 1 < 3 then P.rail (t + 1 - 1) (r / 5) (l / 5) k else P.a (t + 1) 1 (r / 5) (x / 5) (l / 5) k) * P.a (t + 1) 0 (l % 5) k (r % 5) (x % 5))) / 2 ^ 24 + 1))
  refine .seams lt (fun k hk => ?_) fun k hk => ?_
  --> k : ℕ;  hk : k < 5
  --> ⊢ Blk (fun i j => ∑ k ∈ fib ps k, X i.1.1.1 i.1.2 j.1 k * a i.1.1.2 k j.2 i.2) … (fib (mix 5 f ps) r) (fx c (P.rail (t + 1 - 1) (l / 5) (r / 5) (x / 5 * 5 + k)) * fx c' (P.a (t + 1) 1 (l % 5) k (r % 5) (x % 5)))
  · have b := h.blk (l / 5) (r / 5) (x / 5 * 5 + k) (by grind [P.width_eq t])
    --> b : Blk (fun i j => X i.1.1 i.1.2 j i.2) ((fib f (l / 5) ×ˢ fib q ((x / 5 * 5 + k) / 5)) ×ˢ fib ps ((x / 5 * 5 + k) % 5)) (fib f (r / 5)) (fx c (P.rail t (l / 5) (r / 5) (x / 5 * 5 + k)))
    rw [Nat.mul_add_mod_of_lt hk] at b
    --> b : Blk (fun i j => X i.1.1 i.1.2 j i.2) (… ×ˢ fib ps k) (fib f (r / 5)) …
    exact (b.contract (ha (l % 5) k (r % 5) (x % 5)).2.flip).comap (fun ((l, u), d) => ((l.1, u), l.2, d)) id
      (by simp) (hs := by grind) (ht := by grind)
  --> k : ℕ;  hk : k < 5
  --> ⊢ Blk (fun i j => ∑ k ∈ fib ps k, X i.1.1.1 i.1.2 j.1 k * a i.1.1.2 k j.2 i.2) … (fib (mix 5 f ps) r) (fx c … * fx c' (P.a (t + 1) 0 (l % 5) k (r % 5) (x % 5)))
  · have b := contract (s := fib ps (l % 5) ×ˢ fib ps (x % 5)) (t := fib ps (r % 5)) ((ha (l % 5) k (r % 5) (x % 5)).1.comap
      (fun ((l, d), u) => ((l, u), d)) id fun _ _ _ _ => rfl) (two (r / 5) (l / 5) (x / 5) (by grind [P.width_eq t]) k hk)
    exact (b.mono (mul_comm ..).le).comap (fun ((l, u), d) => ((l.2, d), l.1, u)) Prod.swap
      (hs := by grind) (ht := by grind) fun _ _ _ _ => sum_congr rfl fun _ _ => by rw [mul_comm, h.lr]; /-> x✝⁵ : ((ι × σ) × β) × σ;  x✝⁴ : x✝⁵ ∈ (fib (mix 5 f ps) l ×ˢ fib q (x / 5)) ×ˢ fib ps (x % 5);  x✝³ : ι × σ;  x✝² : x✝³ ∈ fib (mix 5 f ps) r;  x✝¹ : σ;  x✝ : x✝¹ ∈ fib ps k  ⊢ (long) -/ rfl

theorem Rail.entry (x : P.Rail s X f p q ps c) (y : P.Rail t Y g p' q ps c') (lt : ∀ s, ps s < 5) (hq : ∀ u, q u < n)
    (e : P.width t = n * 5 ∧ P.width s = n * 5) (l r i j) :
    Blk (pair X Y) (fib f l ×ˢ fib g i) (fib f r ×ˢ fib g j) (fx (c * c') (P.entry s t l r i j)) := by
  have m (z) : fib (mix 5 q ps) z = fib q (z / 5) ×ˢ fib ps (z % 5) := by ext i; have := lt i.2; simp [mix]; /-> i : β × σ;  this : ps i.2 < 5  ⊢ ps i.2 + q i.1 * 5 = z ↔ q i.1 = z / 5 ∧ ps i.2 = z % 5 -/ omega
  have h {l L r R} (z) (hz : z < n * 5) := contract (s := fib f l) (t := fib f r) (s' := fib g R) (t' := fib g L) (r := fib q (z / 5) ×ˢ fib ps (z % 5))
    ((x.blk l r z (by omega)).comap (fun (l, u, d) => ((l, u), d)) id fun _ _ _ _ => rfl)
    ((y.blk R L z (by omega)).comap (fun (l, u, d) => ((l, u), d)) id fun _ _ _ _ => rfl)
  unfold Blk.pair
  --> ⊢ Blk (fun i j => ∑ u, ∑ d, X i.1 u j.1 d * Y i.2 u j.2 d) (fib f l ×ˢ fib g i) (fib f r ×ˢ fib g j) (fx (c * c') (P.entry s t l r i j))
  simp only [← Fintype.sum_prod_type', entry_eq, e]
  --> ⊢ Blk (fun i j => ∑ x, X i.1 x.1 j.1 x.2 * Y i.2 x.1 j.2 x.2) (fib f l ×ˢ fib g i) (fib f r ×ˢ fib g j) (fx (c * c') ((∑ x ∈ range (n * 5), min (P.rail s l r x * P.rail t j i x) (P.rail s r l x * P.rail t i j x)) / 2 ^ 24 + 1))
  exact .seams (mix_lt hq lt) (fun z hz => (h z hz).comap id id fun i _ j _ => by simp [m, y.lr i.2])
    fun z hz => (h z hz).flip.comap id id fun i _ j _ => by simp [m, x.lr i.1]

theorem Rail.pair (x : P.Rail s X f p q ps c) (y : P.Rail t Y g p' q ps c') (lt : ∀ s, ps s < 5) (hq : ∀ u, q u < n) (j : ℕ)
    (e : P.N_s j = s ∧ P.N_t j = t ∧ P.width t = n * 5 ∧ P.width s = n * 5 ∧ P.size t % 2 = 1 := by simp [KChain.N_s_eq, KChain.N_t_eq, KChain.width_eq, KChain.size_eq])
    (l r : ℕ) :
    Blk (pair X Y) (cs (parProd p p') l) (cs (parProd p p') r) (fx (c * c') (P.N j l r)) := by
  have C {c} : Cover (cs (parProd p p') c) (P.U.count c (P.size s * P.size t))
      fun i => fib f ((c + 2 * i) / P.size t) ×ˢ fib g ((c + 2 * i) % P.size t) := fun i hi => by
    --> x : P.Rail s X f p q ps c✝;  i : ι × κ;  hi : i ∈ cs (parProd p p') c
    --> ⊢ ∃ a ∈ range (P.U.count c (P.size s * P.size t)), i ∈ (fun i => fib f ((c + 2 * i) / P.size t) ×ˢ fib g ((c + 2 * i) % P.size t)) a
    obtain ⟨z, h, e⟩ := P.U.count_spec (mix_lt (x.cls · |>.1) (y.cls · |>.1) i) ((cl_mix e.2.2.2.2 (x.cls _).2 (y.cls _).2).trans (mem_fib.1 hi :))
    --> z : ℕ;  h : z ∈ range (P.U.count c (P.size s * P.size t));  e : c + 2 * z = mix (P.size t) f g i
    exact ⟨z, h, by simp [e, mix_div (y.cls · |>.1)]⟩
  have b := (P.N_e j l r).blk (c * c') ⟨P.N_e_m_eq .., P.N_e_n_eq .., P.N_e_M_eq ..⟩
  --> b : Blk (fun i j_1 => fx (c * c') (P.entry (P.N_s j) (P.N_t j) ((l + 2 * i) / P.N_n j) ((r + 2 * j_1) / P.N_n j) ((l + 2 * i) % P.N_n j) ((r + 2 * j_1) % P.N_n j))) (range (P.U.count l (P.size (P.N_s j) * P.N_n j))) (range (P.U.count r (P.size (P.N_s j) * P.N_n j))) (fx (c * c') (P.N_e j l r).N)
  simp only [← N_eq, N_n_eq, e] at b
  --> b : Blk (fun i j => fx (c * c') (P.entry s t ((l + 2 * i) / P.size t) ((r + 2 * j) / P.size t) ((l + 2 * i) % P.size t) ((r + 2 * j) % P.size t))) (range (P.U.count l (P.size s * P.size t))) (range (P.U.count r (P.size s * P.size t))) (fx (c * c') (P.N j l r))
  exact b.cover C C fun _ _ => x.entry y lt hq (by omega) ..

theorem Rail.mps {B : σ → Matrix ι ι ℝ} (hB : ∀ s, (B s).IsSymm)
    (h : ∀ l r, ∀ d < 5, Blk (fun i j => B i.2 i.1 j) (cs p l ×ˢ fib ps d) (cs p r) (fx 1 (P.B l r d))) : P.Rail 0 (mpsTen B) (cl ∘ p) p 0 ps 1 :=
  .of (P.rail_eq _) (fun _ _ _ _ => (hB _).apply ..) (fun _ => by simp [size_eq, cl]; omega) fun l r x hx =>
    have hx : x < 5 := hx.trans_eq (P.width_eq 0)
    (h l r x hx).comap (fun i => (i.1.1, i.2)) id (fun _ _ _ _ => rfl) (hs := by simp +contextual [Nat.mod_eq_of_lt hx])

theorem Rail.grow {B : σ → Matrix ι ι ℝ} (h : P.Rail t (mpsTen B) f p 0 ps c) (ha : Fine a ps c' (P.a (t + 1))) (d4 : D4 a) (lt : ∀ s, ps s < 5) (ht : t < 2) :
    P.Rail (t + 1) (mpsTen (grow a B)) (mix 5 f ps) (parProd p ps) 0 ps (c * c') := by
  classical
  refine stack_mpsTen (B := B) ▸ h.stack ha d4 lt (.inl ht) fun l r u _ d hd => ?_
  --> l r u : ℕ;  x✝ : u < P.width t / 5;  d : ℕ;  hd : d < 5
  --> ⊢ Blk (fun i j => mpsTen B i.1 j.2 j.1 i.2) (fib f l ×ˢ fib ps d) (fib f r ×ˢ fib 0 u) (fx c (if t + 1 < 3 then P.rail t l r d else P.a (t + 1) 1 l u r d))
  rw [if_pos (by omega)]
  --> ⊢ Blk (fun i j => mpsTen B i.1 j.2 j.1 i.2) (fib f l ×ˢ fib ps d) (fib f r ×ˢ fib 0 u) (fx c (P.rail t l r d))
  exact (h.blk l r d (by grind [P.width_eq t])).comap (fun i => ((i.1, ()), i.2)) Prod.fst (by simp) (hs := by simp; /-> ⊢ ∀ (a : ι) (b : σ), f a = l → ps b = d → (f a = l ∧ 0 = d / 5) ∧ ps b = d % 5 -/ omega)

theorem ring (ha : Fine a ps c (P.a 4)) (h : Fine a ps c (P.a 3)) (d4 : D4 a) (lt : ∀ s, ps s < 5) :
    P.Rail 4 (stack a a) (mix 5 ps ps) (parProd ps ps) ps ps (c * c) :=
  Rail.stack (.of (P.rail_eq 3) d4.lr (by simpa [size_eq]) fun _ _ _ _ => (h ..).1) ha d4 lt (.inr rfl) fun _ _ _ _ _ _ => (ha ..).2

end KChain

end FineProof

end Ice
end

section -- Ice.Weigh
/-! Temple's inequality with a weight on each entry of the residual, in place of the gap (owner: helper6). -/
namespace Ice
open Matrix Finset

section Weigh
open Blk
variable {ι : Type*} [Fintype ι] [DecidableEq ι] {M : Matrix ι ι ℝ} {u v w : ι → ℝ} {p f : ι → ℕ} {s θ k r z ε : ℝ}

def Weighs (M : Matrix ι ι ℝ) (s : ℝ) (w : ι → ℝ) : Prop := (s = 1 ∨ s = -1) ∧ ∃ (o : ι) (d : ι → ℝ),
  (∀ y, |y ⬝ᵥ M *ᵥ y - M o o * y o ^ 2| ≤ ∑ i, d i * y i ^ 2) ∧
  ∀ i, d i * (3 - s) ≤ 99 / 50 ∧ w i ≤ 1 ∧ ((if i = o then 0 else d i) + 1 / 500000) * (1 + s * w i) ≤ w i

theorem KWeigh.weighs (P : KWeigh) {j c o} (hj : j < 2) (hs : P.s j = 1 ∨ P.s j = -1) (ho : ∀ i, p i = 0 ↔ i = o)
    (hf : ∀ i, f i < P.size j ∧ cl (f i) = cl (p i)) (par : HasPar p p 0 M) (b : ∀ x y, Blk M (fib f x) (fib f y) (fx c (P.entry j x y)))
    (k0 : 0 < k) (hk : P.scale j = k * c) : Weighs (k • M) (P.s j) fun i => if p i % 2 = 0 then P.K j * P.w j (f i) else 1 := by
  have e (i) : f i % 2 = p i % 2 ∧ (f i = 0 ↔ i = o) := (cl_inj.1 (hf i).2).imp id (·.trans (ho i))
  have ok (i) := P.ok j hj _ (hf i).1
  --> ok : ∀ (i : ι), 0 < P.r j (f i) ∧ P.d j (f i) * (3 - P.s j) ≤ 99 / 50 ∧ P.W j (f i) ≤ 1 ∧ ((if f i = 0 then 0 else P.d j (f i)) + 1 / 500000) * (1 + P.s j * P.W j (f i)) ≤ P.W j (f i)
  simp only [P.W_eq, e] at ok
  --> ok : ∀ (i : ι), 0 < P.r j (f i) ∧ P.d j (f i) * (3 - P.s j) ≤ 99 / 50 ∧ (if p i % 2 = 0 then P.K j * P.w j (f i) else 1) ≤ 1 ∧ ((if i = o then 0 else P.d j (f i)) + 1 / 500000) * (1 + P.s j * if p i % 2 = 0 then P.K j * P.w j (f i) else 1) ≤ if p i % 2 = 0 then P.K j * P.w j (f i) else 1
  refine ⟨hs, o, _, fun y => ?_, (ok · |>.2)⟩
  --> y : ι → ℝ  ⊢ |y ⬝ᵥ (k • M) *ᵥ y - (k • M) o o * y o ^ 2| ≤ ∑ i, P.d j (f i) * y i ^ 2
  have C : Cover univ (P.size j) (fib f) := fun i _ => ⟨_, mem_range.2 (hf i).1, by simp⟩
  let A := of fun i l => P.r j (f i) * P.r j (f l) / 2 ^ 16 * (M - single o o (M o o)) i l
  have B := ((P.N_e j).blk c ⟨P.N_e_m_eq j, P.N_e_n_eq j, P.N_e_M_eq j⟩).cover (M := A) C C fun x y => by
    --> x y : ℕ
    --> ⊢ Blk A (fib f x) (fib f y) (fx c (if x + y = 0 ∨ (x + y) % 2 = 1 then 0 else P.r j x * P.r j y * P.entry j x y / 2 ^ 16 + 1))
    split
    --> h✝ : x + y = 0 ∨ (x + y) % 2 = 1  ⊢ Blk A (fib f x) (fib f y) (fx c 0)
    · exact .zero fun i hi l hl => mul_eq_zero_of_right _ (by have := par i l; dsimp [single]; clear ok hf ho b; /-> i : ι;  hi : i ∈ fib f x;  l : ι;  hl : l ∈ fib f y;  this : M i l ≠ 0 → (0 + p i + p l) % 2 = 0  ⊢ (M i l - if o = i ∧ o = l then M o o else 0) = 0 -/ grind [e i, e l])
    --> h✝ : ¬(x + y = 0 ∨ (x + y) % 2 = 1)
    --> ⊢ Blk A (fib f x) (fib f y) (fx c (P.r j x * P.r j y * P.entry j x y / 2 ^ 16 + 1))
    refine (((b x y).scale (x := P.r j x * P.r j y / 2 ^ 16) (by positivity)).comap id id fun i hi l hl => ?_).mono ?_
    --> i : ι;  hi : i ∈ fib f x;  l : ι;  hl : l ∈ fib f y
    --> ⊢ A i l = ↑(P.r j x) * ↑(P.r j y) / 2 ^ 16 * M (id i) (id l)
    · simp [A, mem_fib.1 hi, mem_fib.1 hl, single, eq_comm (a := o), ← (e _).2]; /-> ⊢ (x = 0 → y = 0 → M o o = 0) ∨ P.r j x = 0 ∨ P.r j y = 0 -/ omega
    --> ⊢ ↑(P.r j x) * ↑(P.r j y) / 2 ^ 16 * fx c (P.entry j x y) ≤ fx c …
    trans fx c (P.r j x * P.r j y * P.entry j x y) / 2 ^ 16
    --> ⊢ ↑(P.r j x) * ↑(P.r j y) / 2 ^ 16 * fx c (P.entry j x y) ≤ fx c (P.r j x * P.r j y * P.entry j x y) / 2 ^ 16
    · unfold fx; push_cast; /-> ⊢ ↑(P.r j x) * ↑(P.r j y) / 2 ^ 16 * (↑c / 2 ^ 24 * ↑(P.entry j x y)) ≤ ↑c / 2 ^ 24 * (↑(P.r j x) * ↑(P.r j y) * ↑(P.entry j x y)) / 2 ^ 16 -/ linarith
    --> ⊢ fx c (P.r j x * P.r j y * P.entry j x y) / 2 ^ 16 ≤ fx c (P.r j x * P.r j y * P.entry j x y / 2 ^ 16 + 1)
    generalize _ * P.entry j x y = n
    --> n : ℕ  ⊢ fx c n / 2 ^ 16 ≤ fx c (n / 2 ^ 16 + 1)
    nth_grw 1 [fx, fx, show n ≤ 2 ^ 16 * (n / 65536 + 1) by omega]
    --> ⊢ ↑c / 2 ^ 24 * ↑(2 ^ 16 * (n / 65536 + 1)) / 2 ^ 16 ≤ ↑c / 2 ^ 24 * ↑(n / 2 ^ 16 + 1)
    push_cast; /-> ⊢ ↑c / 2 ^ 24 * (65536 * (↑(n / 65536) + 1)) / 2 ^ 16 ≤ ↑c / 2 ^ 24 * (↑(n / 65536) + 1) -/ linarith
  --> B : Blk A univ univ (fx c (P.N_e j).N)
  have := (abs_dot_mulVec_le A fun i => y i * 256 / P.r j (f i)).trans <| mul_le_mul_of_nonneg_right
    (nrm_le_of_forall B.1 fun y => by simpa only [sq] using! B.le y) (dot_self_nonneg _)
  --> this : |(fun i => y i * 256 / ↑(P.r j (f i))) ⬝ᵥ A *ᵥ fun i => y i * 256 / ↑(P.r j (f i))| ≤ fx c (P.N_e j).N * (fun i => y i * 256 / ↑(P.r j (f i))) ⬝ᵥ fun i => y i * 256 / ↑(P.r j (f i))
  have r (i) := ((Nat.cast_pos (α := ℝ)).2 (ok i).1).ne'
  --> r : ∀ (i : ι), ↑(P.r j (f i)) ≠ 0
  refine le_of_eq_of_le ?_ ((mul_le_mul_of_nonneg_left this (abs_nonneg k)).trans_eq ?_)
  --> ⊢ … = |k| * |(fun i => y i * 256 / ↑(P.r j (f i))) ⬝ᵥ A *ᵥ fun i => y i * 256 / ↑(P.r j (f i))|
  · trans |k * (y ⬝ᵥ (M - single o o (M o o)) *ᵥ y)|
    --> ⊢ |y ⬝ᵥ (k • M) *ᵥ y - (k • M) o o * y o ^ 2| = |k * y ⬝ᵥ (M - single o o (M o o)) *ᵥ y|
    · congr 1; simp [sub_mulVec, smul_mulVec, single_mulVec_eq]; /-> ⊢ k * y ⬝ᵥ M *ᵥ y - k * M o o * y o ^ 2 = k * (y ⬝ᵥ M *ᵥ y - M o o * y o * y o) -/ ring
    --> ⊢ |k * y ⬝ᵥ (M - single o o (M o o)) *ᵥ y| = …
    rw [abs_mul]; congr 2
    --> ⊢ y ⬝ᵥ (M - single o o (M o o)) *ᵥ y = …
    simp only [dotProduct, mulVec, A, of_apply]
    --> ⊢ ∑ x, y x * ∑ x_1, (M - single o o (M o o)) x x_1 * y x_1 = ∑ i, y i * 256 / ↑(P.r j (f i)) * ∑ i_1, ↑(P.r j (f i)) * ↑(P.r j (f i_1)) / 2 ^ 16 * (M - single o o (M o o)) i i_1 * (y i_1 * 256 / ↑(P.r j (f i_1)))
    sums i 0, l 0
    --> i : ι;  a✝¹ : i ∈ univ;  l : ι;  a✝ : l ∈ univ
    --> ⊢ y i * ((M - single o o (M o o)) i l * y l) = y i * 256 / ↑(P.r j (f i)) * (↑(P.r j (f i)) * ↑(P.r j (f l)) / 2 ^ 16 * (M - single o o (M o o)) i l * (y l * 256 / ↑(P.r j (f l))))
    field [r]
  --> ⊢ |k| * (fx c (P.N_e j).N * (fun i => y i * 256 / ↑(P.r j (f i))) ⬝ᵥ fun i => y i * 256 / ↑(P.r j (f i))) = ∑ i, P.d j (f i) * y i ^ 2
  simp only [dotProduct, mul_sum, P.d_eq, P.norm_eq, hk, P.N_eq, fx, abs_of_pos k0]
  --> ⊢ ∑ i, k * (↑c / 2 ^ 24 * ↑(P.N_e j).N * (y i * 256 / ↑(P.r j (f i)) * (y i * 256 / ↑(P.r j (f i))))) = ∑ x, k * ↑c * ↑(P.N_e j).N / ↑(2 ^ 24) * ↑(2 ^ 16) / ↑(P.r j (f x)) ^ 2 * y x ^ 2
  congr! 1; /-> a✝ : x✝ ∈ univ  ⊢ k * (↑c / 2 ^ 24 * ↑(P.N_e j).N * (y x✝ * 256 / ↑(P.r j (f x✝)) * (y x✝ * 256 / ↑(P.r j (f x✝))))) = … / ↑(P.r j (f x✝)) ^ 2 * y x✝ ^ 2 -/ ring

theorem RelGap.eigen (g : RelGap M v θ) (hM : M.IsSymm) (h1 : 0 < mom M v 1) : ∃ u, u ⬝ᵥ u = 1 ∧ u ⬝ᵥ M *ᵥ u = nrm M := by
  obtain ⟨x, u, e⟩ := exists_eigen hM
  --> x : ι → ℝ;  u : Matrix ι ι ℝ;  e : Eigen M x u
  have q := div_pos h1 (g.temple.zero_pos h1)
  --> q : 0 < mom M v 1 / mom M v 0
  have lt := lt_mom_of_le_div g.lt_one q le_rfl
  --> lt : θ * (mom M v 1 / mom M v 0) * mom M v 0 < mom M v 1
  have le := (mul_le_of_le_one_left q.le g.lt_one.le).trans (quot_le_nrm ..)
  --> le : θ * (mom M v 1 / mom M v 0) ≤ nrm M
  have t0 := mul_nonneg g.nonneg q.le
  --> t0 : 0 ≤ θ * (mom M v 1 / mom M v 0)
  obtain ⟨_, w, y, hw, hy, m⟩ := g.temple
  --> w✝ : ℕ;  w y : Fin w✝ → ℝ;  hw : ∀ (i : Fin w✝), 0 ≤ w i
  --> hy : ∀ (i : Fin w✝), y i = nrm M ∨ |y i| ≤ θ * (mom M v 1 / mom M v 0)
  --> m : ∀ (k : ℕ), mom M v k = ∑ i, w i * y i ^ k
  generalize θ * _ = t at *
  --> t : ℝ;  lt : t * mom M v 0 < mom M v 1;  le : t ≤ nrm M;  t0 : 0 ≤ t
  --> hy : ∀ (i : Fin w✝), y i = nrm M ∨ |y i| ≤ t
  rw [e.mom_eq, e.mom_eq, mul_sum] at lt
  --> lt : ∑ i, t * ((u i ⬝ᵥ v) ^ 2 * x i ^ 0) < ∑ i, (u i ⬝ᵥ v) ^ 2 * x i ^ 1
  obtain ⟨i, -, lt⟩ := exists_lt_of_sum_lt lt
  --> i : ι;  lt : t * ((u i ⬝ᵥ v) ^ 2 * x i ^ 0) < (u i ⬝ᵥ v) ^ 2 * x i ^ 1
  have : u i ⬝ᵥ v ≠ 0 := fun h => by simp [h] at lt
  have l (i) := le_of_abs_le (e.abs_le i)
  --> l : ∀ (i : ι), x i ≤ nrm M
  refine ⟨u i, by simp [e.dot_eq], .trans (by simp [← mom_one, e.mom_eq, e.dot_eq]) <| (l i).eq_of_not_lt fun h => lt.not_ge ?_⟩
  --> h : x i < nrm M  ⊢ (u i ⬝ᵥ v) ^ 2 * x i ^ 1 ≤ t * ((u i ⬝ᵥ v) ^ 2 * x i ^ 0)
  have := sub_pos.2 h
  --> this : 0 < nrm M - x i
  grw [pow_zero, pow_one, mul_one, mul_comm, le_of_frequently_pow_le (x := x i) (K := (∑ j, w j * (nrm M - y j)) / ((u i ⬝ᵥ v) ^ 2 * (nrm M - x i))) t0]
  --> ⊢ ∀ (n₀ : ℕ), ∃ n, n₀ ≤ n ∧ x i ^ n ≤ (∑ j, w j * (nrm M - y j)) / ((u i ⬝ᵥ v) ^ 2 * (nrm M - x i)) * t ^ n
  refine fun n => ⟨2 * n, by omega, ?_⟩
  --> n : ℕ  ⊢ x i ^ (2 * n) ≤ (∑ j, w j * (nrm M - y j)) / ((u i ⬝ᵥ v) ^ 2 * (nrm M - x i)) * t ^ (2 * n)
  have ev := even_two_mul n
  --> ev : Even (2 * n)
  rw [div_mul_eq_mul_div, le_div_iff₀' (by positivity)]
  --> ⊢ (u i ⬝ᵥ v) ^ 2 * (nrm M - x i) * x i ^ (2 * n) ≤ (∑ j, w j * (nrm M - y j)) * t ^ (2 * n)
  refine (single_le_sum (fun i _ => mul_nonneg (mul_nonneg (sq_nonneg (u i ⬝ᵥ v)) (sub_nonneg.2 (l i))) (ev.pow_nonneg (x i))) (mem_univ i)).trans ?_
  --> ⊢ ∑ x_1, (u x_1 ⬝ᵥ v) ^ 2 * (nrm M - x x_1) * x x_1 ^ (2 * n) ≤ (∑ j, w j * (nrm M - y j)) * t ^ (2 * n)
  trans nrm M * mom M v (2 * n) - mom M v (2 * n + 1) <;> [rw [e.mom_eq, e.mom_eq]; rw [m, m, sum_mul]] <;>
    rw [mul_sum, ← sum_sub_distrib] <;> refine sum_le_sum fun j _ => ?_
  --> j : ι;  x✝ : j ∈ univ
  --> ⊢ (u j ⬝ᵥ v) ^ 2 * (nrm M - x j) * x j ^ (2 * n) ≤ nrm M * ((u j ⬝ᵥ v) ^ 2 * x j ^ (2 * n)) - (u j ⬝ᵥ v) ^ 2 * x j ^ (2 * n + 1)
  · exact le_of_eq (by ring)
  --> j : Fin w✝;  x✝ : j ∈ univ
  --> ⊢ nrm M * (w j * y j ^ (2 * n)) - w j * y j ^ (2 * n + 1) ≤ w j * (nrm M - y j) * t ^ (2 * n)
  obtain h | h := hy j
  --> h : y j = nrm M
  · exact le_of_eq (by rw [h]; /-> ⊢ nrm M * (w j * nrm M ^ (2 * n)) - w j * nrm M ^ (2 * n + 1) = w j * (nrm M - nrm M) * t ^ (2 * n) -/ ring)
  --> h : |y j| ≤ t
  have := mul_le_mul_of_nonneg_left (ev.pow_abs (y j) ▸ pow_le_pow_left₀ (abs_nonneg _) h _) (mul_nonneg (hw j) (sub_nonneg.2 ((le_of_abs_le h).trans le)))
  --> this : w j * (nrm M - y j) * y j ^ (2 * n) ≤ w j * (nrm M - y j) * t ^ (2 * n)
  linear_combination this

theorem Weighs.le (h : Weighs M s w) (hM : M.IsSymm) (hu : u ⬝ᵥ u = 1 ∧ u ⬝ᵥ M *ᵥ u = nrm M) (hl : |nrm M - 1| ≤ 1 / 10 ^ 6) (v) :
    s * ((nrm M - 1) * mom M v 0 + mom M v 1 - mom M v 2) ≤ ∑ i, w i * (M *ᵥ v - v) i ^ 2 + 10 ^ 6 * (nrm M - 1) ^ 2 * mom M v 0 := by
  obtain ⟨hs, o, d, J, h⟩ := h
  --> hs : s = 1 ∨ s = -1;  o : ι;  d : ι → ℝ
  --> J : ∀ (y : ι → ℝ), |y ⬝ᵥ M *ᵥ y - M o o * y o ^ 2| ≤ ∑ i, d i * y i ^ 2
  --> h : ∀ (i : ι), d i * (3 - s) ≤ 99 / 50 ∧ w i ≤ 1 ∧ ((if i = o then 0 else d i) + 1 / 500000) * (1 + s * w i) ≤ w i
  obtain ⟨l0, l1⟩ := abs_le.1 hl
  --> l0 : -(1 / 10 ^ 6) ≤ nrm M - 1;  l1 : nrm M - 1 ≤ 1 / 10 ^ 6
  have s3 : 0 < 3 - s ∧ s ^ 2 = 1 ∧ -s * (nrm M - 1) ≤ 1 / 10 ^ 6 := by obtain rfl | rfl := hs <;> and_intros <;> linarith
  have m := le_of_abs_le (J u)
  --> m : u ⬝ᵥ M *ᵥ u - M o o * u o ^ 2 ≤ ∑ i, d i * u i ^ 2
  simp only [dotProduct.eq_1 u u, ← sq] at hu
  --> hu : ∑ x, u x ^ 2 = 1 ∧ u ⬝ᵥ M *ᵥ u = nrm M
  grw [sum_le_sum fun i _ => mul_le_mul_of_nonneg_right ((le_div_iff₀ s3.1).2 (h i).1) (sq_nonneg _), ← mul_sum, hu.1, hu.2] at m
  --> m : nrm M - M o o * u o ^ 2 ≤ 99 / 50 / (3 - s) * 1
  have D (y : ι → ℝ) : ∑ i, d i * y i ^ 2 - ∑ i, (if i = o then 0 else d i) * y i ^ 2 = d o * y o ^ 2 := by
    rw [← sum_sub_distrib, Fintype.sum_eq_single o] <;> simp +contextual
  obtain ⟨x, hx⟩ : ∃ x, M *ᵥ v = x + v := ⟨_, (sub_add_cancel ..).symm⟩
  obtain ⟨y, a, b, c⟩ : ∃ y, s * (nrm M * mom M (v + y) 0 - mom M (v + y) 1) ≤ 0 ∧ s * (y ⬝ᵥ M *ᵥ y) ≤ ∑ i, (if i = o then 0 else d i) * y i ^ 2 ∧
      ∀ i, s * (2 * y i * x i - y i ^ 2) + ((if i = o then 0 else d i) + 1 / 500000) * y i ^ 2 ≤ (s + w i) * x i ^ 2 := by
    obtain rfl | rfl := hs
    --> h : ∀ (i : ι), d i * (3 - 1) ≤ 99 / 50 ∧ w i ≤ 1 ∧ ((if i = o then 0 else d i) + 1 / 500000) * (1 + 1 * w i) ≤ w i
    --> s3 : 0 < 3 - 1 ∧ 1 ^ 2 = 1 ∧ -1 * (nrm M - 1) ≤ 1 / 10 ^ 6
    --> m : nrm M - M o o * u o ^ 2 ≤ 99 / 50 / (3 - 1) * 1
    --> ⊢ ∃ y, 1 * … ≤ 0 ∧ 1 * y ⬝ᵥ M *ᵥ y ≤ … ∧ ∀ (i : ι), 1 * (2 * y i * x i - y i ^ 2) + … ≤ (1 + w i) * x i ^ 2
    · have n : u o ≠ 0 := fun h => by rw [h] at m; /-> m : nrm M - M o o * 0 ^ 2 ≤ 99 / 50 / (3 - 1) * 1;  h : u o = 0  ⊢ False -/ linarith
      have z : ((v o / u o) • u - v) o = 0 := by simp [n]
      refine ⟨(v o / u o) • u - v, ?_, ?_, fun i => ?_⟩
      --> ⊢ 1 * (nrm M * mom M (v + ((v o / u o) • u - v)) 0 - mom M (v + ((v o / u o) • u - v)) 1) ≤ 0
      · simp [mom_zero, mom_one, mulVec_smul, dotProduct.eq_1 u u, ← sq, hu]; /-> ⊢ nrm M * (v o / u o) ^ 2 ≤ v o / u o * (v o / u o * nrm M) -/ linarith
      --> ⊢ 1 * ((v o / u o) • u - v) ⬝ᵥ M *ᵥ ((v o / u o) • u - v) ≤ ∑ i, (if i = o then 0 else d i) * ((v o / u o) • u - v) i ^ 2
      all_goals generalize (v o / u o) • u - v = y at z
      --> y : ι → ℝ;  z : y o = 0  ⊢ 1 * y ⬝ᵥ M *ᵥ y ≤ ∑ i, (if i = o then 0 else d i) * y i ^ 2
      · linear_combination le_of_abs_le (J y) + D y + (d o + M o o) * y o * z
      --> i : ι;  y : ι → ℝ;  z : y o = 0
      --> ⊢ 1 * (2 * y i * x i - y i ^ 2) + ((if i = o then 0 else d i) + 1 / 500000) * y i ^ 2 ≤ (1 + w i) * x i ^ 2
      have l : 0 < 1 - ((if i = o then 0 else d i) + 1 / 500000) := by split <;> linarith [(h i).1]
      refine le_of_mul_le_mul_left ?_ l
      --> ⊢ (1 - …) * (1 * (2 * y i * x i - y i ^ 2) + ((if i = o then 0 else d i) + 1 / 500000) * y i ^ 2) ≤ (1 - ((if i = o then 0 else d i) + 1 / 500000)) * ((1 + w i) * x i ^ 2)
      linear_combination x i ^ 2 * (h i).2.2 + sq_nonneg (x i - (1 - ((if i = o then 0 else d i) + 1 / 500000)) * y i)
    --> h : ∀ (i : ι), d i * (3 - -1) ≤ 99 / 50 ∧ w i ≤ 1 ∧ … * (1 + -1 * w i) ≤ w i
    --> s3 : 0 < 3 - -1 ∧ (-1) ^ 2 = 1 ∧ - -1 * (nrm M - 1) ≤ 1 / 10 ^ 6
    --> m : nrm M - M o o * u o ^ 2 ≤ 99 / 50 / (3 - -1) * 1
    --> ⊢ ∃ y, -1 * … ≤ 0 ∧ -1 * y ⬝ᵥ M *ᵥ y ≤ … ∧ ∀ (i : ι), -1 * (2 * y i * x i - y i ^ 2) + … ≤ (-1 + w i) * x i ^ 2
    have : u o ^ 2 ≤ 1 := hu.1 ▸ single_le_sum (fun i _ => sq_nonneg (u i)) (mem_univ o)
    have : d o ≤ M o o := by nlinarith only [this, m, (h o).1, l0, sq_nonneg (u o)]
    refine ⟨(1 - w) * x, by simp [mom_one_le], by linear_combination neg_le_of_abs_le (J ((1 - w) * x)) + D ((1 - w) * x) + ((1 - w) * x) o ^ 2 * this, fun i => ?_⟩
    --> i : ι
    --> ⊢ -1 * (2 * ((1 - w) * x) i * x i - ((1 - w) * x) i ^ 2) + … * ((1 - w) * x) i ^ 2 ≤ (-1 + w i) * x i ^ 2
    have := sub_nonneg.2 (h i).2.1
    --> this : 0 ≤ 1 - w i
    dsimp; /-> ⊢ -1 * (2 * ((1 - w i) * x i) * x i - ((1 - w i) * x i) ^ 2) + … * ((1 - w i) * x i) ^ 2 ≤ (-1 + w i) * x i ^ 2 -/ linear_combination (1 - w i) * x i ^ 2 * (h i).2.2
  have : s * (2 * y ⬝ᵥ x - nrm M * y ⬝ᵥ y - 2 * (nrm M - 1) * y ⬝ᵥ v - x ⬝ᵥ x) + ∑ i, (if i = o then 0 else d i) * y i ^ 2 ≤
      ∑ i, w i * x i ^ 2 + 10 ^ 6 * (nrm M - 1) ^ 2 * v ⬝ᵥ v := by
    simp only [dotProduct, mul_sum, ← sum_sub_distrib, ← sum_add_distrib]
    --> ⊢ ∑ x_1, (s * (2 * (y x_1 * x x_1) - nrm M * (y x_1 * y x_1) - 2 * (nrm M - 1) * (y x_1 * v x_1) - x x_1 * x x_1) + (if x_1 = o then 0 else d x_1) * y x_1 ^ 2) ≤ ∑ x_1, (w x_1 * x x_1 ^ 2 + 10 ^ 6 * (nrm M - 1) ^ 2 * (v x_1 * v x_1))
    exact sum_le_sum fun i _ => by
      --> i : ι;  x✝ : i ∈ univ
      --> ⊢ s * (2 * (y i * x i) - nrm M * (y i * y i) - 2 * (nrm M - 1) * (y i * v i) - x i * x i) + (if i = o then 0 else d i) * y i ^ 2 ≤ w i * x i ^ 2 + 10 ^ 6 * (nrm M - 1) ^ 2 * (v i * v i)
      linear_combination c i + y i ^ 2 * s3.2.2 + sq_nonneg (s * y i / 1000 + 1000 * (nrm M - 1) * v i) + y i ^ 2 / 10 ^ 6 * s3.2.1
  simp only [mom_zero, mom_one, mom_two hM, mulVec_add, hx, add_sub_cancel_right, dotProduct_add, add_dotProduct, dotProduct_comm v y, dotProduct_comm v x,
    show v ⬝ᵥ M *ᵥ y = y ⬝ᵥ M *ᵥ v by rw [dotProduct_mulVec, ← mulVec_transpose, hM.eq, dotProduct_comm]] at a ⊢
  --> a : s * (nrm M * (v ⬝ᵥ v + y ⬝ᵥ v + (y ⬝ᵥ v + y ⬝ᵥ y)) - (x ⬝ᵥ v + y ⬝ᵥ x + (v ⬝ᵥ v + y ⬝ᵥ v) + (y ⬝ᵥ x + y ⬝ᵥ v + y ⬝ᵥ M *ᵥ y))) ≤ 0
  --> ⊢ s * ((nrm M - 1) * v ⬝ᵥ v + (x ⬝ᵥ v + v ⬝ᵥ v) - (x ⬝ᵥ x + x ⬝ᵥ v + (x ⬝ᵥ v + v ⬝ᵥ v))) ≤ ∑ x_1, w x_1 * x x_1 ^ 2 + 10 ^ 6 * (nrm M - 1) ^ 2 * v ⬝ᵥ v
  linear_combination a + b + this

theorem RelGap.near (g : RelGap M v (1 / 2)) (h1 : 0 < mom M v 1) (b : ∀ n < 3, |(mom M v n).log + n * k + z| ≤ ε) :
    |(nrm M).log + k| ≤ 6 * ε ∧ |(mom M v 3).log + 3 * k + z| ≤ 7 * ε := by
  obtain ⟨_, _, _, _, _, -⟩ := g.logTail h1
  --> var✝ : 0 ≤ Real.log (mom M v 2) - 2 * Real.log (mom M v 1) + Real.log (mom M v 0)
  --> lo✝ : -(1 / 2 / (1 + 1 / 2) * (Real.log (mom M v 2) - 2 * Real.log (mom M v 1) + Real.log (mom M v 0))) ≤ Real.log (nrm M) + Real.log (mom M v 1) - Real.log (mom M v 2)
  --> hi✝ : Real.log (nrm M) + Real.log (mom M v 1) - Real.log (mom M v 2) ≤ 1 / 2 / (1 - 1 / 2) * (Real.log (mom M v 2) - 2 * Real.log (mom M v 1) + Real.log (mom M v 0))
  --> lo'✝ : 0 ≤ Real.log (nrm M) + Real.log (mom M v 2) - Real.log (mom M v 3)
  --> hi'✝ : Real.log (nrm M) + Real.log (mom M v 2) - Real.log (mom M v 3) ≤ 1 / 2 / (1 - 1 / 2) * (1 / 2) * (Real.log (mom M v 2) - 2 * Real.log (mom M v 1) + Real.log (mom M v 0))
  simp only [Nat.forall_lt_succ_right, abs_le, Nat.cast_ofNat, Nat.cast_one, Nat.cast_zero] at b ⊢
  --> b : (((∀ m < 0, -ε ≤ Real.log (mom M v m) + ↑m * k + z ∧ Real.log (mom M v m) + ↑m * k + z ≤ ε) ∧ -ε ≤ Real.log (mom M v 0) + 0 * k + z ∧ Real.log (mom M v 0) + 0 * k + z ≤ ε) ∧ -ε ≤ Real.log (mom M v 1) + 1 * k + z ∧ Real.log (mom M v 1) + 1 * k + z ≤ ε) ∧ -ε ≤ Real.log (mom M v 2) + 2 * k + z ∧ Real.log (mom M v 2) + 2 * k + z ≤ ε
  --> ⊢ (-(6 * ε) ≤ Real.log (nrm M) + k ∧ Real.log (nrm M) + k ≤ 6 * ε) ∧ -(7 * ε) ≤ Real.log (mom M v 3) + 3 * k + z ∧ Real.log (mom M v 3) + 3 * k + z ≤ 7 * ε
  and_intros <;> linarith

/-- The residual `x` controls the logarithms of the moments, up to `t`. -/
structure Controls (M : Matrix ι ι ℝ) (v : ι → ℝ) (p : ι → ℕ) (k z t : ℝ) (x : ι → ℝ) : Prop where
  nrm_le : nrm (k • M) ≤ 1001 / 1000
  var : x ⬝ᵥ x ≤ z * ((mom M v 2).log - 2 * (mom M v 1).log + (mom M v 0).log + t)
  tail {s : ℝ} {w : ι → ℝ} : Weighs (k • M) s (fun i => if p i % 2 = 0 then w i else 1) →
    z * (s * ((nrm M).log + (mom M v 1).log - (mom M v 2).log) - t) ≤ ∑ i, w i * x i ^ 2

theorem RelGap.controls (g : RelGap M v (1 / 2)) (h1 : 0 < mom M v 1) (par : Par p M v) (h : 0 < k ∧ 0 < r ∧ 0 < z ∧ ε ≤ 1 / 10 ^ 7)
    (b : ∀ n < 3, |(mom M v n).log + n * k.log + (2 * r.log - z.log)| ≤ ε) : Controls M v p k z (10 ^ 8 * ε ^ 2) ((k • M) *ᵥ (r • v) - r • v) := by
  obtain ⟨k0, r0, z0, h⟩ := h
  --> k0 : 0 < k;  r0 : 0 < r;  z0 : 0 < z;  h : ε ≤ 1 / 10 ^ 7
  obtain ⟨_, _, _, -⟩ := g.log_bounds h1
  --> left✝² : 0 < mom M v 0;  left✝¹ : 0 < mom M v 2;  left✝ : 0 < nrm M
  obtain ⟨u, hu⟩ := g.eigen par.symm h1
  --> u : ι → ℝ;  hu : u ⬝ᵥ u = 1 ∧ u ⬝ᵥ M *ᵥ u = nrm M
  have e0 := (abs_nonneg _).trans (b 0 three_pos)
  --> e0 : 0 ≤ ε
  have L {x y : ℝ} (b : |y| ≤ 6 * ε) (x0 : 0 < x) (e : x.log = y) : |x - 1 - y| ≤ (6 * ε) ^ 2 ∧ |x - 1| ≤ 7 * ε := by
    have := Real.abs_exp_sub_one_sub_id_le (b.trans (by linarith only [h]))
    --> this : |Real.exp y - 1 - y| ≤ y ^ 2
    grw [← sq_abs, b, ← e, Real.exp_log x0, e] at this
    --> this : |x - 1 - y| ≤ (6 * ε) ^ 2
    exact ⟨this, by linear_combination abs_sub_abs_le_abs_sub (x - 1) y + this + b + 36 * ε * h + (1 - 36 / 10 ^ 7) * e0⟩
  have N : nrm (k • M) = k * nrm M := by rw [nrm_smul, abs_of_pos k0]
  have l := L (x := nrm (k • M)) (g.near h1 b).1 (by rw [N]; positivity) (by simp (disch := positivity) [N, Real.log_mul, add_comm])
  --> l : |nrm (k • M) - 1 - (Real.log (nrm M) + Real.log k)| ≤ (6 * ε) ^ 2 ∧ |nrm (k • M) - 1| ≤ 7 * ε
  have e (n) : mom (k • M) (r • v) n = k ^ n * r ^ 2 * mom M v n := by simp [mom, smul_pow, mulVec_smul, smul_mulVec]; /-> ⊢ r * (k ^ n * (r * v ⬝ᵥ M ^ n *ᵥ v)) = k ^ n * r ^ 2 * v ⬝ᵥ M ^ n *ᵥ v -/ ring
  have m (n) (hn : n < 3) (_ : 0 < mom M v n) := L (x := mom (k • M) (r • v) n / z) ((b n hn).trans (by linarith only [e0])) (by rw [e]; /-> n : ℕ;  hn : n < 3;  x✝ : 0 < mom M v n  ⊢ 0 < k ^ n * r ^ 2 * mom M v n / z -/ positivity)
    (by simp (disch := positivity) [e, Real.log_mul, Real.log_div]; /-> n : ℕ;  hn : n < 3;  x✝ : 0 < mom M v n  ⊢ ↑n * Real.log k + 2 * Real.log r + Real.log (mom M v n) - Real.log z = Real.log (mom M v n) + ↑n * Real.log k + (2 * Real.log r - Real.log z) -/ ring)
  --> m : ∀ n < 3, 0 < mom M v n → |mom (k • M) (r • v) n / z - 1 - (Real.log (mom M v n) + ↑n * Real.log k + (2 * Real.log r - Real.log z))| ≤ (6 * ε) ^ 2 ∧ |mom (k • M) (r • v) n / z - 1| ≤ 7 * ε
  have m0 := m 0 (by simp) ‹_›
  --> m0 : |mom (k • M) (r • v) 0 / z - 1 - (Real.log (mom M v 0) + ↑0 * Real.log k + (2 * Real.log r - Real.log z))| ≤ (6 * ε) ^ 2 ∧ |mom (k • M) (r • v) 0 / z - 1| ≤ 7 * ε
  have m1 := abs_le.1 (m 1 (by simp) h1).1
  --> m1 : -(6 * ε) ^ 2 ≤ mom (k • M) (r • v) 1 / z - 1 - (Real.log (mom M v 1) + ↑1 * Real.log k + (2 * Real.log r - Real.log z)) ∧ mom (k • M) (r • v) 1 / z - 1 - (Real.log (mom M v 1) + ↑1 * Real.log k + (2 * Real.log r - Real.log z)) ≤ (6 * ε) ^ 2
  have m2 := abs_le.1 (m 2 (by simp) ‹_›).1
  --> m2 : -(6 * ε) ^ 2 ≤ mom (k • M) (r • v) 2 / z - 1 - (Real.log (mom M v 2) + ↑2 * Real.log k + (2 * Real.log r - Real.log z)) ∧ mom (k • M) (r • v) 2 / z - 1 - (Real.log (mom M v 2) + ↑2 * Real.log k + (2 * Real.log r - Real.log z)) ≤ (6 * ε) ^ 2
  have m := abs_le.1 m0.1
  --> m : -(6 * ε) ^ 2 ≤ mom (k • M) (r • v) 0 / z - 1 - (Real.log (mom M v 0) + ↑0 * Real.log k + (2 * Real.log r - Real.log z)) ∧ mom (k • M) (r • v) 0 / z - 1 - (Real.log (mom M v 0) + ↑0 * Real.log k + (2 * Real.log r - Real.log z)) ≤ (6 * ε) ^ 2
  push_cast at m m1 m2
  --> m2 : -(6 * ε) ^ 2 ≤ mom (k • M) (r • v) 2 / z - 1 - (Real.log (mom M v 2) + 2 * Real.log k + (2 * Real.log r - Real.log z)) ∧ mom (k • M) (r • v) 2 / z - 1 - (Real.log (mom M v 2) + 2 * Real.log k + (2 * Real.log r - Real.log z)) ≤ (6 * ε) ^ 2
  --> m : -(6 * ε) ^ 2 ≤ mom (k • M) (r • v) 0 / z - 1 - (Real.log (mom M v 0) + 0 * Real.log k + (2 * Real.log r - Real.log z)) ∧ mom (k • M) (r • v) 0 / z - 1 - (Real.log (mom M v 0) + 0 * Real.log k + (2 * Real.log r - Real.log z)) ≤ (6 * ε) ^ 2
  --> m1 : -(6 * ε) ^ 2 ≤ mom (k • M) (r • v) 1 / z - 1 - (Real.log (mom M v 1) + 1 * Real.log k + (2 * Real.log r - Real.log z)) ∧ mom (k • M) (r • v) 1 / z - 1 - (Real.log (mom M v 1) + 1 * Real.log k + (2 * Real.log r - Real.log z)) ≤ (6 * ε) ^ 2
  refine ⟨by linarith only [le_of_abs_le l.2, h], ?_, fun {s w} W => ?_⟩
  --> ⊢ ((k • M) *ᵥ r • v - r • v) ⬝ᵥ ((k • M) *ᵥ r • v - r • v) ≤ z * (Real.log (mom M v 2) - 2 * Real.log (mom M v 1) + Real.log (mom M v 0) + 10 ^ 8 * ε ^ 2)
  · rw [← div_le_iff₀' z0, sub_dotProduct, dotProduct_sub, dotProduct_sub, ← mom_two (par.symm.smul k), dotProduct_comm (_ *ᵥ _), ← mom_one, ← mom_zero (k • M)]
    --> ⊢ (mom (k • M) (r • v) 2 - mom (k • M) (r • v) 1 - (mom (k • M) (r • v) 1 - mom (k • M) (r • v) 0)) / z ≤ … + 10 ^ 8 * ε ^ 2
    linear_combination m.2 + 2 * m1.1 + m2.2 + (10 ^ 8 - 144) * sq_nonneg ε
  --> s : ℝ;  w : ι → ℝ;  W : Weighs (k • M) s fun i => if p i % 2 = 0 then w i else 1
  --> ⊢ z * (s * (Real.log (nrm M) + Real.log (mom M v 1) - Real.log (mom M v 2)) - 10 ^ 8 * ε ^ 2) ≤ ∑ i, w i * ((k • M) *ᵥ r • v - r • v) i ^ 2
  have H := W.le (u := u) (par.symm.smul k) (by simp [N, smul_mulVec, hu]) (by linarith only [l.2, h]) (r • v)
  --> H : s * ((nrm (k • M) - 1) * mom (k • M) (r • v) 0 + mom (k • M) (r • v) 1 - mom (k • M) (r • v) 2) ≤ ∑ i, (if p i % 2 = 0 then w i else 1) * ((k • M) *ᵥ r • v - r • v) i ^ 2 + 10 ^ 6 * (nrm (k • M) - 1) ^ 2 * mom (k • M) (r • v) 0
  rw [Fintype.sum_congr _ (fun i => w i * ((k • M) *ᵥ (r • v) - r • v) i ^ 2) fun i => ?_] at H
  --> H : … ≤ ∑ a, w a * ((k • M) *ᵥ r • v - r • v) a ^ 2 + …
  · have c := abs_le.1 ((abs_mul ..).trans_le (mul_le_mul l.2 m0.2 (by simp) (by positivity)))
    --> c : -(7 * ε * (7 * ε)) ≤ (nrm (k • M) - 1) * (mom (k • M) (r • v) 0 / z - 1) ∧ (nrm (k • M) - 1) * (mom (k • M) (r • v) 0 / z - 1) ≤ 7 * ε * (7 * ε)
    have d : mom (k • M) (r • v) 0 / z * |nrm (k • M) - 1| ^ 2 ≤ 2 * (7 * ε) ^ 2 := by gcongr; /-> ⊢ mom (k • M) (r • v) 0 / z ≤ 2 -/ exacts [by linarith only [le_of_abs_le m0.2, h], l.2]
    replace H := div_le_div_of_nonneg_right H z0.le
    --> H : … / z ≤ (… + …) / z
    rw [← le_div_iff₀' z0]
    --> ⊢ … - 10 ^ 8 * ε ^ 2 ≤ (∑ i, …) / z
    simp only [sq_abs, div_eq_mul_inv _ z] at H c d m m1 m2 ⊢
    --> H : … * z⁻¹ ≤ … * z⁻¹
    --> c : -(7 * ε * (7 * ε)) ≤ (nrm (k • M) - 1) * (mom (k • M) (r • v) 0 * z⁻¹ - 1) ∧ (nrm (k • M) - 1) * (mom (k • M) (r • v) 0 * z⁻¹ - 1) ≤ 7 * ε * (7 * ε)
    --> d : mom (k • M) (r • v) 0 * z⁻¹ * (nrm (k • M) - 1) ^ 2 ≤ 2 * (7 * ε) ^ 2
    --> m : -(6 * ε) ^ 2 ≤ mom (k • M) (r • v) 0 * z⁻¹ - 1 - … ∧ mom (k • M) (r • v) 0 * z⁻¹ - 1 - … ≤ (6 * ε) ^ 2
    --> m1 : -(6 * ε) ^ 2 ≤ mom (k • M) (r • v) 1 * z⁻¹ - 1 - … ∧ mom (k • M) (r • v) 1 * z⁻¹ - 1 - … ≤ (6 * ε) ^ 2
    --> m2 : -(6 * ε) ^ 2 ≤ mom (k • M) (r • v) 2 * z⁻¹ - 1 - … ∧ mom (k • M) (r • v) 2 * z⁻¹ - 1 - … ≤ (6 * ε) ^ 2
    --> ⊢ s * (Real.log (nrm M) + Real.log (mom M v 1) - Real.log (mom M v 2)) - 10 ^ 8 * ε ^ 2 ≤ (∑ i, w i * ((k • M) *ᵥ r • v - r • v) i ^ 2) * z⁻¹
    obtain rfl | rfl := W.1 <;> linarith only [H, c, d, m, m1, m2, abs_le.1 l.1, sq_nonneg ε]
  --> i : ι
  --> ⊢ (if p i % 2 = 0 then w i else 1) * ((k • M) *ᵥ r • v - r • v) i ^ 2 = w i * ((k • M) *ᵥ r • v - r • v) i ^ 2
  split; /-> h✝ : p i % 2 = 0  ⊢ w i * ((k • M) *ᵥ r • v - r • v) i ^ 2 = w i * ((k • M) *ᵥ r • v - r • v) i ^ 2 -/ rfl
  --> h✝ : ¬p i % 2 = 0  ⊢ 1 * ((k • M) *ᵥ r • v - r • v) i ^ 2 = w i * ((k • M) *ᵥ r • v - r • v) i ^ 2
  have : (M *ᵥ v) i = 0 := sum_eq_zero fun j _ => by_contra fun z => by have := (mul_ne_zero_iff.1 z).imp (par.mat i j) (par.vec j); omega
  simp [smul_mulVec, mulVec_smul, this, not_imp_comm.1 (par.vec i) ‹_›]

end Weigh

end Ice
end

section -- Ice.Vacuum
/-! The residuals of `E2` and `E3` are small next to the vacuum if those of `E0` and `E1` are (owner: helper6).  See notes/gaps.md. -/
noncomputable section
namespace Ice
open Matrix Finset

/-- A certificate, scaled so that `kappa`, `z10 / z00` and `c o` are about 1.  The vacuum is `(o, t)`. -/
structure Vacuum (σ χ : Type) where
  a : Ten σ σ σ
  B : σ → Matrix χ χ ℝ
  c : χ → ℝ
  o : χ
  t : σ
  d4 : D4 a
  symm : ∀ s, (B s).IsSymm
  one : c o = 1

namespace Vacuum
variable {σ χ ι κ : Type} [Fintype σ] [DecidableEq σ] [Fintype χ] [DecidableEq χ] [Fintype ι] [DecidableEq ι] [Fintype κ] [DecidableEq κ]
variable (T : Vacuum σ χ) {w f g : ι → ℝ} {F η η₀ η₁ ρ ρ₀ β h ε x : ℝ}

def wn (w f : ι → ℝ) := √(∑ i, w i * f i ^ 2)

theorem wn_add (h : 0 ≤ w) (f g) : wn w (fun i => f i + g i) ≤ wn w f + wn w g := by
  have e (f) : wn w f = vnorm fun i => √(w i) * f i := by
    rw [← Real.sqrt_sq (vnorm_nonneg _), vnorm_sq_eq_sum]; /-> ⊢ wn w f = √(∑ i, (√(w i) * f i) ^ 2) -/ simp [wn, mul_pow, Real.sq_sqrt (h _)]
  simpa only [e, mul_add] using! vnorm_add_le (fun i => √(w i) * f i) fun i => √(w i) * g i

theorem wn_sub (h : 0 ≤ w) (f g) : wn w (fun i => f i - g i) ≤ wn w f + wn w g := by simpa [wn, sub_eq_add_neg] using wn_add h f (-g)

theorem entry_le {X : Matrix κ ι ℝ} {Y : Matrix ι χ ℝ} {i j} (hx : X i ⬝ᵥ X i ≤ x) (hy : vnorm (Yᵀ j) ≤ ρ) : (X * Y) i j ^ 2 ≤ x * ρ ^ 2 := by
  have := (dot_self_nonneg _).trans hx
  --> this : 0 ≤ x
  have := vnorm_nonneg (Yᵀ j)
  --> this : 0 ≤ vnorm (Yᵀ j)
  grw [← hy, ← hx, vnorm_sq, ← dot_sq_le]; /-> ⊢ (X * Y) i j ^ 2 ≤ (X i ⬝ᵥ Yᵀ j) ^ 2 -/ rfl

theorem through_le {G : σ → Matrix ι ι ℝ} {X : Matrix κ ι ℝ} {Y : Matrix ι χ ℝ} {i j} (h : nrm (emat G G) ≤ F ^ 2) (hx : X i ⬝ᵥ X i ≤ x)
    (hy : vnorm (Yᵀ j) ≤ ρ) : ∑ s, (X * (G s * Y)) i j ^ 2 ≤ x * (F * ρ) ^ 2 := by
  have e (v : ι → ℝ) : vnorm v ^ 2 = vnorm fun k : ι × ι => v k.1 * v k.2 := (sq_eq_sq₀ (sq_nonneg _) (vnorm_nonneg _)).1 <| by
    --> v : ι → ℝ  ⊢ (vnorm v ^ 2) ^ 2 = (vnorm fun k => v k.1 * v k.2) ^ 2
    simp only [vnorm_sq_eq_sum, Fintype.sum_prod_type, mul_pow, ← sum_mul_sum, ← sq]
  have := (dot_self_nonneg _).trans hx
  --> this : 0 ≤ x
  have := vnorm_nonneg (Yᵀ j)
  --> this : 0 ≤ vnorm (Yᵀ j)
  have := dot_self_nonneg (X i)
  --> this : 0 ≤ X i ⬝ᵥ X i
  have := vnorm_nonneg fun k : ι × ι => X i k.1 * X i k.2
  --> this : 0 ≤ vnorm fun k => X i k.1 * X i k.2
  grw [mul_pow, ← hy, ← hx, ← h, ← vnorm_sq, e, e, nrm, ← vnorm_mulVec_le, ← abs_dot_le_vnorm, ← le_abs_self]
  --> ⊢ ∑ s, (X * (G s * Y)) i j ^ 2 ≤ (fun k => X i k.1 * X i k.2) ⬝ᵥ emat G G *ᵥ fun k => Yᵀ j k.1 * Yᵀ j k.2
  simp only [sq, mul_apply, dotProduct, mulVec, emat, Matrix.sum_apply, Fintype.sum_prod_type]
  --> ⊢ ∑ x, (∑ x_1, X i x_1 * ∑ j_1, G x x_1 j_1 * Y j_1 j) * ∑ x_1, X i x_1 * ∑ j_1, G x x_1 j_1 * Y j_1 j ≤ ∑ x, ∑ x_1, X i x * X i x_1 * ∑ x_2, ∑ x_3, (∑ c, kroneckerMap (fun x1 x2 => x1 * x2) (G c) (G c) (x, x_1) (x_2, x_3)) * (Yᵀ j x_2 * Yᵀ j x_3)
  apply ge_of_eq
  --> ⊢ … = ∑ x, (∑ x_1, X i x_1 * ∑ j_1, G x x_1 j_1 * Y j_1 j) * ∑ x_1, X i x_1 * ∑ j_1, G x x_1 j_1 * Y j_1 j
  sums s 4, k 1, l 2, m 0, n 0
  --> s : σ;  a✝⁴ : s ∈ univ;  k : ι;  a✝³ : k ∈ univ;  l : ι;  a✝² : l ∈ univ;  m : ι;  a✝¹ : m ∈ univ
  --> n : ι;  a✝ : n ∈ univ
  --> ⊢ X i m * X i k * (kroneckerMap (fun x1 x2 => x1 * x2) (G s) (G s) (m, k) (n, l) * (Yᵀ j n * Yᵀ j l)) = X i m * (G s m n * Y n j) * (X i k * (G s k l * Y l j))
  dsimp; /-> ⊢ X i m * X i k * (G s m n * G s k l * (Y n j * Y l j)) = … -/ ring

theorem fro_sq_eq (X : Matrix ι κ ℝ) : fro X ^ 2 = trace (Xᵀ * X) := by rw [fro_sq, frob2_eq_trace, trace_mul_comm]

theorem form_le {M : Matrix ι ι ℝ} (h : fro M ≤ η) (X : Matrix ι κ ℝ) : trace (Xᵀ * (M * X)) ≤ η * fro X ^ 2 := by
  have := fro_nonneg X
  --> this : 0 ≤ fro X
  grw [← h, sq, mul_left_comm, ← fro_mul_le, ← wdot_le_fro, ← le_abs_self, wdot_eq_trace]; /-> ⊢ (Xᵀ * (M * X)).trace ≤ (Xᵀ * (diagonal 1 * (M * X) * diagonal 1)).trace -/ simp

def V := Vmat T.B T.c
def H := Hmat T.a T.B T.c
def r0 := T.Vᵀ * T.V - diagonal T.c * diagonal T.c
def r1 := T.H * T.V - T.V * diagonal T.c
def r2 := T.H * T.H - T.V * T.Vᵀ
def r3 (s) := T.H * (grow T.a T.B s * T.H) - T.V * (T.B s * T.Vᵀ)
abbrev e := (T.o, T.t)
def q (i : χ × σ) : ℝ := if i = T.e then 0 else 1

theorem q_nonneg (i) : 0 ≤ T.q i := by unfold q; /-> ⊢ 0 ≤ if i = T.e then 0 else 1 -/ positivity

theorem sum_q (f : χ × σ → ℝ) : ∑ i, T.q i * f i = ∑ i, f i - f T.e := by
  rw [eq_sub_iff_add_eq', ← eq_sub_iff_add_eq, ← sum_sub_distrib, Fintype.sum_eq_single T.e] <;> simp +contextual only [q, if_true, if_false] <;> simp

theorem H_symm : T.Hᵀ = T.H := Hmat_isSymm T.d4 T.symm

theorem swap (s v) : T.r1 (T.o, s) v = T.r1 (v, s) T.o := by
  simp only [r1, Matrix.sub_apply, H, V, Hmat_swap T.d4 T.symm _ _ v, mul_diagonal]
  --> ⊢ (Hmat T.a T.B T.c * Vmat T.B T.c) (T.o, s) v - Vmat T.B T.c (T.o, s) v * T.c v = (Hmat T.a T.B T.c * Vmat T.B T.c) (T.o, s) v - Vmat T.B T.c (v, s) T.o * T.c T.o
  simp [Vmat, (T.symm s).apply v]; /-> ⊢ T.c T.o * T.B s v T.o * T.c v = T.c v * T.B s v T.o * T.c T.o -/ ring

theorem row_sq : ∑ s, ∑ v, T.r1 (T.o, s) v ^ 2 = vnorm (T.r1ᵀ T.o) ^ 2 := by simp [swap, vnorm_sq_eq_sum, Fintype.sum_prod_type_right]

theorem r2_col (i) : (T.r2 * T.V) i T.o = (T.H * T.r1) i T.o - (T.V * T.r0) i T.o + T.r1 i T.o := by
  simp [r0, r1, r2, Matrix.mul_sub, Matrix.sub_mul, ← Matrix.mul_assoc, T.one]; /-> ⊢ (T.H * T.H * T.V) i T.o - (T.V * T.Vᵀ * T.V) i T.o = (T.H * T.H * T.V) i T.o - (T.H * T.V) i T.o - ((T.V * T.Vᵀ * T.V) i T.o - T.V i T.o) + ((T.H * T.V) i T.o - T.V i T.o) -/ ring

theorem r3_col (i s) : (T.r3 s * T.V) i T.o = T.r2 i (T.o, s) + ((T.H * (grow T.a T.B s * T.r1)) i T.o - (T.V * (T.B s * T.r0)) i T.o) := by
  have a : (T.H * (grow T.a T.B s * T.V)) i T.o = (T.H * T.H) i (T.o, s) := congr((T.H * $(hcat_grow (B := T.B) (c := T.c) T.d4)) i (T.o, s))
  have b : (T.V * (T.B s * diagonal T.c)) i T.o = (T.V * T.Vᵀ) i (T.o, s) := congr((T.V * $(hcat_mul_diagonal (c := T.c) T.symm)) i (T.o, s))
  simp [r0, r1, r2, r3, ← a, ← b, Matrix.mul_sub, Matrix.sub_mul, ← Matrix.mul_assoc, T.one]; /-> ⊢ (T.H * grow T.a T.B s * T.H * T.V) i T.o - (T.V * T.B s * T.Vᵀ * T.V) i T.o = (T.H * grow T.a T.B s * T.V) i T.o - (T.V * T.B s) i T.o + ((T.H * grow T.a T.B s * T.H * T.V) i T.o - (T.H * grow T.a T.B s * T.V) i T.o - ((T.V * T.B s * T.Vᵀ * T.V) i T.o - (T.V * T.B s) i T.o)) -/ ring

/-! ### Rows `P` that are nearly of the form `V * Z` -/

theorem pyth {P : Matrix (χ × σ) κ ℝ} {Z : Matrix χ κ ℝ} (hZ : T.Vᵀ * P = diagonal T.c * (diagonal T.c * Z) + η₀ • Z) (h0 : fro T.r0 ≤ η₀) :
    fro (P - T.V * Z) ^ 2 + fro (diagonal T.c * Z) ^ 2 ≤ fro P ^ 2 := by
  have a := form_le h0 Z
  --> a : (Zᵀ * (T.r0 * Z)).trace ≤ η₀ * fro Z ^ 2
  have b := mul_nonneg ((fro_nonneg _).trans h0) (sq_nonneg (fro Z))
  --> b : 0 ≤ η₀ * fro Z ^ 2
  have c := trace_transpose (Pᵀ * (T.V * Z))
  --> c : (Pᵀ * (T.V * Z))ᵀ.trace = (Pᵀ * (T.V * Z)).trace
  simp only [fro_sq_eq, r0, transpose_mul, transpose_sub, transpose_transpose, diagonal_transpose, Matrix.mul_sub, Matrix.sub_mul, Matrix.mul_assoc, hZ,
    Matrix.mul_add, Matrix.mul_smul, trace_sub, trace_add, trace_smul, smul_eq_mul] at a b c ⊢
  --> a : (Zᵀ * (T.Vᵀ * (T.V * Z))).trace - (Zᵀ * (diagonal T.c * (diagonal T.c * Z))).trace ≤ η₀ * (Zᵀ * Z).trace
  --> b : 0 ≤ η₀ * (Zᵀ * Z).trace
  --> c : (Zᵀ * (diagonal T.c * (diagonal T.c * Z))).trace + η₀ * (Zᵀ * Z).trace = (Pᵀ * (T.V * Z)).trace
  --> ⊢ (Pᵀ * P).trace - ((Zᵀ * (diagonal T.c * (diagonal T.c * Z))).trace + η₀ * (Zᵀ * Z).trace) - ((Pᵀ * (T.V * Z)).trace - (Zᵀ * (T.Vᵀ * (T.V * Z))).trace) + (Zᵀ * (diagonal T.c * (diagonal T.c * Z))).trace ≤ (Pᵀ * P).trace
  linear_combination a + b + c

theorem inner {P : Matrix (χ × σ) κ ℝ} {Z U : Matrix χ κ ℝ} (hP : ∀ X : Matrix κ κ ℝ, fro (P * X) ≤ fro X) (hU : diagonal T.c * Z = U)
    (hZ : T.Vᵀ * P = diagonal T.c * U + η₀ • Z) (h0 : fro T.r0 ≤ η₀) (h1 : fro T.r1 ≤ η₁) (h2 : fro T.r2 ≤ η) (W : Matrix χ κ ℝ) :
    fro (Pᵀ * T.r2 * P) ≤ (9 * η₀ ^ 2 + 2 * η₁ ^ 2) * fro Z ^ 2 + 2 * η * (fro P ^ 2 - fro U ^ 2) +
      fro (Wᵀ * T.r0 * W) + η₀ * fro (U - W) * (2 + fro (U - W)) + 2 * fro (T.r1ᵀ * P) := by
  have u (X : Matrix χ κ ℝ) : fro (Uᵀ * X) ≤ fro X := by
    have p := T.pyth (P := P * (Uᵀ * X)) (Z := Z * (Uᵀ * X)) (by simp only [← Matrix.mul_assoc _ _ (Uᵀ * X), hZ, hU, Matrix.add_mul, Matrix.smul_mul]) h0
    --> p : fro (P * (Uᵀ * X) - T.V * (Z * (Uᵀ * X))) ^ 2 + fro (diagonal T.c * (Z * (Uᵀ * X))) ^ 2 ≤ fro (P * (Uᵀ * X)) ^ 2
    have := fro_nonneg X
    --> this : 0 ≤ fro X
    have p : fro (Uᵀ * X) ^ 2 ≤ fro X * fro (Uᵀ * X) := by
      grw [fro_sq_eq, ← hP, ← le_of_sq_le_sq (le_of_add_le_of_nonneg_right p (sq_nonneg _)) (fro_nonneg _), ← wdot_le_fro, ← le_abs_self, wdot_eq_trace]
      --> ⊢ ((Uᵀ * X)ᵀ * (Uᵀ * X)).trace ≤ (Xᵀ * (diagonal 1 * (diagonal T.c * (Z * (Uᵀ * X))) * diagonal 1)).trace
      simp [← hU, Matrix.mul_assoc]
    nlinarith only [p, this]
  have p := T.pyth (hU ▸ hZ) h0
  --> p : fro (P - T.V * Z) ^ 2 + fro (diagonal T.c * Z) ^ 2 ≤ fro P ^ 2
  have f := form_le h2 (P - T.V * Z)
  --> f : ((P - T.V * Z)ᵀ * (T.r2 * (P - T.V * Z))).trace ≤ η * fro (P - T.V * Z) ^ 2
  obtain ⟨A, hA⟩ : ∃ A, A = T.H * (P - T.V * Z) + T.r1 * Z := ⟨_, rfl⟩
  have hZ' (X : Matrix χ κ ℝ) : Pᵀ * (T.V * X) = (T.Vᵀ * P)ᵀ * X := by simp [Matrix.mul_assoc]
  rw [hZ] at hZ'
  --> hZ' : ∀ (X : Matrix χ κ ℝ), Pᵀ * (T.V * X) = (diagonal T.c * U + η₀ • Z)ᵀ * X
  have e : T.Vᵀ * (P - T.V * Z) = η₀ • Z - T.r0 * Z ∧ Pᵀ * T.r2 * P = Aᵀ * A - (η₀ • Z)ᵀ * (η₀ • Z) + Uᵀ * (T.r1ᵀ * P) + (Uᵀ * (T.r1ᵀ * P))ᵀ +
      (U - W)ᵀ * (T.r0 * (U - W)) - Uᵀ * (T.r0 * (U - W)) - (Uᵀ * (T.r0 * (U - W)))ᵀ - Wᵀ * T.r0 * W := by
    rw [show A = T.H * P - T.V * U by simp [hA, r1, Matrix.mul_sub, Matrix.sub_mul, Matrix.mul_assoc, hU]]
    --> ⊢ … ∧ Pᵀ * T.r2 * P = (T.H * P - T.V * U)ᵀ * (T.H * P - T.V * U) - (η₀ • Z)ᵀ * η₀ • Z + Uᵀ * (T.r1ᵀ * P) + (Uᵀ * (T.r1ᵀ * P))ᵀ + (U - W)ᵀ * (T.r0 * (U - W)) - Uᵀ * (T.r0 * (U - W)) - (Uᵀ * (T.r0 * (U - W)))ᵀ - Wᵀ * T.r0 * W
    have : Zᵀ * (diagonal T.c * U) = Uᵀ * U := by simp [← hU, Matrix.mul_assoc]
    simp only [r0, r1, r2, this, transpose_mul, transpose_sub, transpose_add, transpose_smul, transpose_transpose, diagonal_transpose, H_symm, hZ, hZ', hU,
      Matrix.mul_sub, Matrix.sub_mul, Matrix.mul_add, Matrix.add_mul, Matrix.mul_smul, Matrix.smul_mul, Matrix.mul_assoc, smul_add]
    constructor <;> abel
  have := (fro_nonneg _).trans h0
  --> this : 0 ≤ η₀
  have := (fro_nonneg _).trans h2
  --> this : 0 ≤ η
  have := fro_nonneg Z
  --> this : 0 ≤ fro Z
  have := fro_nonneg (U - W)
  --> this : 0 ≤ fro (U - W)
  have z : fro (η₀ • Z) = η₀ * fro Z := by rw [fro_smul, abs_of_nonneg ‹_›]
  have a : fro (T.Vᵀ * (P - T.V * Z)) ^ 2 ≤ (η₀ * fro Z + η₀ * fro Z) ^ 2 := pow_le_pow_left₀ (fro_nonneg _) (by grw [e.1, fro_sub_le, z, fro_mul_le, h0]) 2
  have b : fro A ^ 2 ≤ (fro (T.H * (P - T.V * Z)) + η₁ * fro Z) ^ 2 := pow_le_pow_left₀ (fro_nonneg _) (by grw [hA, fro_add_le, fro_mul_le T.r1, h1]) 2
  have c (N : Matrix (χ × σ) κ ℝ) : fro (T.H * N) ^ 2 = fro (T.Vᵀ * N) ^ 2 + trace (Nᵀ * (T.r2 * N)) := by
    simp [fro_sq_eq, r2, H_symm, Matrix.mul_sub, Matrix.sub_mul, Matrix.mul_assoc]
  grw [add_sq_le, c, a, f] at b
  --> b : fro A ^ 2 ≤ 2 * ((η₀ * fro Z + η₀ * fro Z) ^ 2 + η * fro (P - T.V * Z) ^ 2 + (η₁ * fro Z) ^ 2)
  grw [e.2, fro_sub_le, fro_sub_le, fro_sub_le, fro_add_le, fro_add_le, fro_add_le, fro_sub_le, fro_transpose, fro_transpose, u, u, fro_mul_le, fro_mul_le _ᵀ (_ • _),
    fro_mul_le (U - W)ᵀ, fro_transpose, fro_transpose, fro_transpose, fro_mul_le T.r0, h0, z]
  --> ⊢ fro A * fro A + η₀ * fro Z * (η₀ * fro Z) + fro (T.r1ᵀ * P) + fro (T.r1ᵀ * P) + fro (U - W) * (η₀ * fro (U - W)) + η₀ * fro (U - W) + η₀ * fro (U - W) + fro (Wᵀ * T.r0 * W) ≤ …
  rw [hU] at p
  --> p : fro (P - T.V * Z) ^ 2 + fro U ^ 2 ≤ fro P ^ 2
  linear_combination b + 2 * η * p

/-! ### The rows and columns of the vacuum -/

structure Small (F η ρ ρ₀ β h ε : ℝ) : Prop where
  pos : 0 ≤ F ∧ 0 < β ∧ 0 ≤ h ∧ 0 < ε
  nrm0 : nrm (E0 T.B) ≤ F ^ 2
  nrm2 : nrm (E2 T.a T.B) ≤ F ^ 2
  r2 : fro T.r2 ≤ η
  r1 : vnorm (T.r1ᵀ T.o) ≤ ρ
  r0 : vnorm (T.r0ᵀ T.o) ≤ ρ₀
  beta : T.V T.e T.o = β
  rows : ∑ i, (T.V i ⬝ᵥ T.V i + η) ≤ β ^ 2 + h ^ 2
  col : ∑ i, T.q i * T.V i T.o ^ 2 ≤ ε ^ 2

namespace Small
variable {T} (S : T.Small F η ρ ρ₀ β h ε)
include S

theorem mass : ∃ n : χ × σ → ℝ, (∀ i, T.H i ⬝ᵥ T.H i ≤ n i) ∧ (∀ i, T.V i ⬝ᵥ T.V i ≤ n i) ∧ ∑ i, n i ≤ β ^ 2 + h ^ 2 ∧ ∑ i, T.q i * n i ≤ h ^ 2 := by
  have := (fro_nonneg _).trans S.r2
  --> this : 0 ≤ η
  refine ⟨_, fun i => ?_, by simp [this], S.rows, ?_⟩
  --> i : χ × σ  ⊢ T.H i ⬝ᵥ T.H i ≤ T.V i ⬝ᵥ T.V i + η
  · have := single_le_sum (fun i _ => sq_nonneg (flat T.r2 i)) (mem_univ (i, i))
    --> this : flat T.r2 (i, i) ^ 2 ≤ ∑ x, flat T.r2 x ^ 2
    grw [← S.r2, fro, ← le_of_sq_le_sq (vnorm_sq_eq_sum (flat T.r2) ▸ this) (vnorm_nonneg _), ← sub_le_iff_le_add']
    --> ⊢ T.H i ⬝ᵥ T.H i - T.V i ⬝ᵥ T.V i ≤ flat T.r2 (i, i)
    nth_rw 2 [← H_symm]; /-> ⊢ T.H i ⬝ᵥ T.Hᵀ i - T.V i ⬝ᵥ T.V i ≤ flat T.r2 (i, i) -/ rfl
  --> ⊢ ∑ i, T.q i * (T.V i ⬝ᵥ T.V i + η) ≤ h ^ 2
  grw [sum_q, S.rows, dotProduct, ← single_le_sum (fun _ _ => mul_self_nonneg _) (mem_univ T.o), S.beta]
  --> ⊢ β ^ 2 + h ^ 2 - (β * β + η) ≤ h ^ 2
  linear_combination this

theorem split (y : χ × σ → ℝ) : (y ⬝ᵥ T.Vᵀ T.o - y T.e * β) ^ 2 ≤ (∑ i, T.q i * y i ^ 2) * ε ^ 2 := by
  have n (y : χ × σ → ℝ) (i) (_ : i ∈ univ) := mul_nonneg (T.q_nonneg i) (sq_nonneg (y i))
  --> n : ∀ (y : χ × σ → ℝ), ∀ i ∈ univ, 0 ≤ T.q i * y i ^ 2
  have := sum_nonneg (n y)
  --> this : 0 ≤ ∑ i, T.q i * y i ^ 2
  grw [← S.col, ← sum_sq_le_sum_mul_sum_of_sq_le_mul (r := fun i => T.q i * (y i * T.V i T.o)) _ (n _) (n _) fun _ _ => le_of_eq (by ring), sum_q, S.beta]; /-> ⊢ (y ⬝ᵥ T.Vᵀ T.o - y T.e * β) ^ 2 ≤ (∑ i, y i * T.V i T.o - y T.e * β) ^ 2 -/ rfl

theorem edge : wn T.q (T.r2 · T.e) ≤ (h * ρ + h * ρ₀ + ρ + η * ε) / β := by
  obtain ⟨n, hH, hV, -, hn⟩ := S.mass
  --> n : χ × σ → ℝ;  hH : ∀ (i : χ × σ), T.H i ⬝ᵥ T.H i ≤ n i;  hV : ∀ (i : χ × σ), T.V i ⬝ᵥ T.V i ≤ n i
  --> hn : ∑ i, T.q i * n i ≤ h ^ 2
  obtain ⟨-, b, _, _⟩ := S.pos
  --> b : 0 < β;  left✝ : 0 ≤ h;  right✝ : 0 < ε
  have q (i) (x : ℝ) : T.q i * x ^ 2 ≤ x ^ 2 := by unfold q; /-> ⊢ (if i = T.e then 0 else 1) * x ^ 2 ≤ x ^ 2 -/ split <;> simp [sq_nonneg]
  have m {ι} [Fintype ι] [DecidableEq ι] {X : Matrix (χ × σ) ι ℝ} {Y : Matrix ι χ ℝ} {ρ} (hx : ∀ i, X i ⬝ᵥ X i ≤ n i) (hy : vnorm (Yᵀ T.o) ≤ ρ) :
      wn T.q ((X * Y) · T.o) ≤ h * ρ := Real.sqrt_le_iff.2 ⟨mul_nonneg ‹_› ((vnorm_nonneg _).trans hy), by
    --> S : T.Small F η ρ✝ ρ₀ β h ε;  ι : Type ?u.95;  X : Matrix (χ × σ) ι ℝ;  Y : Matrix ι χ ℝ
    --> hx : ∀ (i : χ × σ), X i ⬝ᵥ X i ≤ n i;  hy : vnorm (Yᵀ T.o) ≤ ρ
    --> ⊢ ∑ i, T.q i * (fun x => (X * Y) x T.o) i ^ 2 ≤ (h * ρ) ^ 2
    grw [mul_pow, ← hn, sum_mul]
    --> ⊢ ∑ i, T.q i * (fun x => (X * Y) x T.o) i ^ 2 ≤ ∑ i, T.q i * n i * ρ ^ 2
    exact sum_le_sum fun i _ => by have := T.q_nonneg i; /-> i : χ × σ;  x✝ : i ∈ univ;  this : 0 ≤ T.q i  ⊢ T.q i * (fun x => (X * Y) x T.o) i ^ 2 ≤ T.q i * n i * ρ ^ 2 -/ grw [entry_le (hx i) hy, mul_assoc]⟩
  have a : wn T.q (T.r1 · T.o) ≤ ρ := S.r1.trans' <| Real.sqrt_le_iff.2 ⟨vnorm_nonneg _, (sum_le_sum fun _ _ => q ..).trans (vnorm_sq_eq_sum _).ge⟩
  have c : wn T.q (fun i => (T.r2 * T.V) i T.o - T.r2 i T.e * β) ≤ η * ε := Real.sqrt_le_iff.2 ⟨by have := (fro_nonneg _).trans S.r2; positivity, by
    --> ⊢ ∑ i, T.q i * (fun i => (T.r2 * T.V) i T.o - T.r2 i T.e * β) i ^ 2 ≤ (η * ε) ^ 2
    grw [mul_pow, ← frob2_le_of_fro S.r2, frob2, sum_mul]
    --> ⊢ ∑ i, T.q i * (fun i => (T.r2 * T.V) i T.o - T.r2 i T.e * β) i ^ 2 ≤ ∑ i, (∑ j, T.r2 i j ^ 2) * ε ^ 2
    exact sum_le_sum fun i _ => (q ..).trans ((S.split (T.r2 i)).trans (by gcongr; /-> i✝ : χ × σ;  x✝ : i✝ ∈ univ;  i : χ × σ;  a✝ : i ∈ univ  ⊢ T.q i * T.r2 i✝ i ^ 2 ≤ T.r2 i✝ i ^ 2 -/ apply q))⟩
  grw [le_div_iff₀ b, ← m hH S.r1, ← m hV S.r0, ← a, ← c, ← wn_sub T.q_nonneg, ← wn_add T.q_nonneg, ← wn_sub T.q_nonneg]
  --> ⊢ (wn T.q fun x => T.r2 x T.e) * β ≤ wn T.q fun i => (T.H * T.r1) i T.o - (T.V * T.r0) i T.o + T.r1 i T.o - ((T.r2 * T.V) i T.o - T.r2 i T.e * β)
  simp only [r2_col, sub_sub_cancel, wn, mul_pow, ← mul_assoc, ← sum_mul, Real.sqrt_mul' _ (sq_nonneg β), Real.sqrt_sq b.le, le_rfl]

theorem third {l : (χ × σ) × σ → ℝ} {p : σ → ℝ} {w : ℕ → ℝ} (l0 : 0 ≤ l) (w0 : ∀ i < 4, 0 ≤ w i)
    (hl : ∀ i s, l (i, s) ≤ w 1 + w 3 * T.q i ∧ l (i, s) ≤ w 0 * (if s = T.t then T.q i else 0) + w 1 * (if i = T.e then T.q (T.o, s) else 0) +
      w 2 * if i.1 = T.o then (p i.2 * p s) ^ 2 else 0) (hx : fro (of fun r s => p r * T.r2 (T.o, r) (T.o, s) * p s) ≤ x) :
    wn l (fun i => (T.r3 i.2 * T.V) i.1 T.o) ≤ √((w 0 + w 1) * ((h * ρ + h * ρ₀ + ρ + η * ε) / β) ^ 2 + w 2 * x ^ 2) +
      √(w 1 * (β ^ 2 + h ^ 2) + w 3 * h ^ 2) * (F * ρ + F * ρ₀) := by
  obtain ⟨n, hH, hV, hm, hn⟩ := S.mass
  --> n : χ × σ → ℝ;  hH : ∀ (i : χ × σ), T.H i ⬝ᵥ T.H i ≤ n i;  hV : ∀ (i : χ × σ), T.V i ⬝ᵥ T.V i ≤ n i
  --> hm : ∑ i, n i ≤ β ^ 2 + h ^ 2;  hn : ∑ i, T.q i * n i ≤ h ^ 2
  obtain ⟨_, _, _, _⟩ : 0 ≤ w 0 ∧ 0 ≤ w 1 ∧ 0 ≤ w 2 ∧ 0 ≤ w 3 := by simp [w0]
  have m {f : χ × σ → σ → ℝ} {ρ} (r : 0 ≤ ρ) (hf : ∀ i, ∑ s, f i s ^ 2 ≤ n i * (F * ρ) ^ 2) : wn l (fun i => f i.1 i.2) ≤ √(w 1 * (β ^ 2 + h ^ 2) + w 3 * h ^ 2) * (F * ρ) := by
    have := S.pos.1
    --> this : 0 ≤ F
    grw [wn, Real.sqrt_le_left (by positivity), mul_pow, Real.sq_sqrt (by positivity), ← hm, ← hn, mul_sum, mul_sum, ← sum_add_distrib, sum_mul, Fintype.sum_prod_type]
    --> ⊢ ∑ x, ∑ y, l (x, y) * f (x, y).1 (x, y).2 ^ 2 ≤ ∑ i, (w 1 * n i + w 3 * (T.q i * n i)) * (F * ρ) ^ 2
    refine sum_le_sum fun i _ => ?_
    --> i : χ × σ;  x✝ : i ∈ univ
    --> ⊢ ∑ y, l (i, y) * f (i, y).1 (i, y).2 ^ 2 ≤ (w 1 * n i + w 3 * (T.q i * n i)) * (F * ρ) ^ 2
    have := T.q_nonneg i
    --> this : 0 ≤ T.q i
    grw [sum_le_sum fun s _ => mul_le_mul_of_nonneg_right (hl i s).1 (sq_nonneg _), ← mul_sum, hf]
    --> ⊢ (w 1 + w 3 * T.q i) * (n i * (F * ρ) ^ 2) ≤ (w 1 * n i + w 3 * (T.q i * n i)) * (F * ρ) ^ 2
    exact le_of_eq (by ring)
  simp only [r3_col]
  --> ⊢ (wn l fun i => T.r2 i.1 (T.o, i.2) + ((T.H * (grow T.a T.B i.2 * T.r1)) i.1 T.o - (T.V * (T.B i.2 * T.r0)) i.1 T.o)) ≤ …
  grw [wn_add l0, wn_sub l0, m ((vnorm_nonneg _).trans S.r1) fun i => through_le S.nrm2 (hH i) S.r1,
    m ((vnorm_nonneg _).trans S.r0) fun i => through_le S.nrm0 (hV i) S.r0, ← mul_add, wn, ← (Real.sqrt_le_iff.1 S.edge).2, ← frob2_le_of_fro hx]
  --> ⊢ √(∑ i, l i * T.r2 i.1 (T.o, i.2) ^ 2) + … ≤ √((w 0 + w 1) * ∑ i, T.q i * (fun x => T.r2 x T.e) i ^ 2 + w 2 * frob2 (of fun r s => p r * T.r2 (T.o, r) (T.o, s) * p s)) + √(w 1 * (β ^ 2 + h ^ 2) + w 3 * h ^ 2) * (F * ρ + F * ρ₀)
  gcongr √?_ + _
  --> ⊢ ∑ i, l i * T.r2 i.1 (T.o, i.2) ^ 2 ≤ … + …
  have e : ∑ s, T.q (T.o, s) * T.r2 T.e (T.o, s) ^ 2 ≤ ∑ i, T.q i * T.r2 i T.e ^ 2 := by
    grw [Fintype.sum_prod_type, ← single_le_sum (fun _ _ => sum_nonneg fun _ _ => mul_nonneg (T.q_nonneg _) (sq_nonneg _)) (mem_univ T.o)]
    --> ⊢ ∑ s, T.q (T.o, s) * T.r2 T.e (T.o, s) ^ 2 ≤ ∑ i, T.q (T.o, i) * T.r2 (T.o, i) T.e ^ 2
    simp only [(show T.r2.IsSymm by simp [Matrix.IsSymm, Vacuum.r2, H_symm]).apply T.e, le_rfl]
  grw [sum_le_sum fun i _ => mul_le_mul_of_nonneg_right (hl i.1 i.2).2 (sq_nonneg _)]
  --> ⊢ ∑ i, (((w 0 * if i.2 = T.t then T.q i.1 else 0) + w 1 * if i.1 = T.e then T.q (T.o, i.2) else 0) + w 2 * if i.1.1 = T.o then (p i.1.2 * p i.2) ^ 2 else 0) * T.r2 i.1 (T.o, i.2) ^ 2 ≤ …
  simp only [add_mul, sum_add_distrib, mul_assoc (w _), ← mul_sum]
  --> ⊢ w 0 * ∑ i, (if i.2 = T.t then T.q i.1 else 0) * T.r2 i.1 (T.o, i.2) ^ 2 + w 1 * ∑ i, (if i.1 = T.e then T.q (T.o, i.2) else 0) * T.r2 i.1 (T.o, i.2) ^ 2 + w 2 * ∑ i, (if i.1.1 = T.o then (p i.1.2 * p i.2) ^ 2 else 0) * T.r2 i.1 (T.o, i.2) ^ 2 ≤ w 0 * ∑ x, T.q x * T.r2 x T.e ^ 2 + w 1 * ∑ x, T.q x * T.r2 x T.e ^ 2 + …
  gcongr w 0 * ?_ + w 1 * ?_ + w 2 * ?_ <;> rw [Fintype.sum_prod_type]
  --> ⊢ ∑ x, ∑ y, (if (x, y).2 = T.t then T.q (x, y).1 else 0) * T.r2 (x, y).1 (T.o, (x, y).2) ^ 2 ≤ ∑ x, T.q x * T.r2 x T.e ^ 2
  · simp
  --> ⊢ ∑ x, ∑ y, (if (x, y).1 = T.e then T.q (T.o, (x, y).2) else 0) * T.r2 (x, y).1 (T.o, (x, y).2) ^ 2 ≤ ∑ x, T.q x * T.r2 x T.e ^ 2
  · simpa using e
  --> ⊢ ∑ x, ∑ y, (if (x, y).1.1 = T.o then (p (x, y).1.2 * p (x, y).2) ^ 2 else 0) * T.r2 (x, y).1 (T.o, (x, y).2) ^ 2 ≤ …
  · simp [Fintype.sum_prod_type, frob2, mul_pow, mul_right_comm (p _ ^ 2) (p _ ^ 2)]

theorem penalty {l : (χ × σ) × σ → ℝ} {φ : χ × σ → ℝ} (l0 : 0 ≤ l) (x0 : 0 < x) (hφ : ∀ i, φ i = if i = T.e then x * β ^ 2 / (x + ε ^ 2) else -x) :
    ∑ i : ((χ × σ) × σ) × χ × σ, (l i.1 * φ i.2 + l (i.2, i.1.2) * φ i.1.1) * T.r3 i.1.2 i.2 i.1.1 ^ 2 ≤ 2 * ∑ i, l i * (T.r3 i.2 * T.V) i.1 T.o ^ 2 := by
  have s (s) : (T.r3 s).IsSymm := by simp [Matrix.IsSymm, r3, H_symm, (T.symm s).eq, (grow_isSymm T.d4 T.symm s).eq, Matrix.mul_assoc]
  have (y : χ × σ → ℝ) : ∑ i, φ i * y i ^ 2 ≤ (y ⬝ᵥ T.Vᵀ T.o) ^ 2 := by
    have := S.pos.2.2.2
    --> this : 0 < ε
    have e : ∑ i, T.q i * (φ i * y i ^ 2) = -x * ∑ i, T.q i * y i ^ 2 := by rw [mul_sum]; congr! 1; rw [hφ, q]; /-> x✝ : χ × σ;  a✝ : x✝ ∈ univ  ⊢ (if x✝ = T.e then 0 else 1) * ((if x✝ = T.e then x * β ^ 2 / (x + ε ^ 2) else -x) * y x✝ ^ 2) = -x * ((if x✝ = T.e then 0 else 1) * y x✝ ^ 2) -/ split <;> ring
    rw [eq_add_of_sub_eq (T.sum_q _).symm, e, hφ, if_pos rfl]
    --> ⊢ -x * ∑ i, T.q i * y i ^ 2 + x * β ^ 2 / (x + ε ^ 2) * y T.e ^ 2 ≤ (y ⬝ᵥ T.Vᵀ T.o) ^ 2
    field_simp
    --> ⊢ x * (-((∑ x, T.q x * y x ^ 2) * (x + ε ^ 2)) + β ^ 2 * y T.e ^ 2) ≤ (x + ε ^ 2) * (y ⬝ᵥ T.Vᵀ T.o) ^ 2
    refine le_of_mul_le_mul_left ?_ (sq_pos_of_pos this)
    --> ⊢ ε ^ 2 * (x * …) ≤ ε ^ 2 * ((x + ε ^ 2) * (y ⬝ᵥ T.Vᵀ T.o) ^ 2)
    linear_combination x * (x + ε ^ 2) * S.split y + sq_nonneg ((x + ε ^ 2) * (y ⬝ᵥ T.Vᵀ T.o) - x * β * y T.e)
  have := sum_le_sum (s := univ) fun i _ => mul_le_mul_of_nonneg_left (this (T.r3 i.2 i.1)) (l0 i)
  --> this : ∑ i, l i * ∑ i_1, φ i_1 * T.r3 i.2 i.1 i_1 ^ 2 ≤ ∑ i, l i * (T.r3 i.2 i.1 ⬝ᵥ T.Vᵀ T.o) ^ 2
  simp only [add_mul, sum_add_distrib, two_mul]
  --> ⊢ ∑ x, l x.1 * φ x.2 * T.r3 x.1.2 x.2 x.1.1 ^ 2 + ∑ x, l (x.2, x.1.2) * φ x.1.1 * T.r3 x.1.2 x.2 x.1.1 ^ 2 ≤ … + ∑ i, l i * (T.r3 i.2 * T.V) i.1 T.o ^ 2
  refine add_le_add (le_of_eq_of_le ?_ this) (le_of_eq_of_le ?_ this) <;> iterate 3 rw [Fintype.sum_prod_type (α₁ := _ × _)]
  --> ⊢ ∑ x, ∑ y, ∑ y_1, l ((x, y), y_1).1 * φ ((x, y), y_1).2 * T.r3 ((x, y), y_1).1.2 ((x, y), y_1).2 ((x, y), y_1).1.1 ^ 2 = ∑ x, ∑ y, l (x, y) * ∑ i, φ i * T.r3 (x, y).2 (x, y).1 i ^ 2
  · sums i 0, t 0, j 0
    --> i : χ × σ;  a✝² : i ∈ univ;  t : σ;  a✝¹ : t ∈ univ;  j : χ × σ;  a✝ : j ∈ univ
    --> ⊢ l (i, t) * φ j * T.r3 t j i ^ 2 = l (i, t) * (φ j * T.r3 t i j ^ 2)
    rw [(s t).apply, mul_assoc]
  --> ⊢ ∑ x, ∑ y, ∑ y_1, l (((x, y), y_1).2, ((x, y), y_1).1.2) * φ ((x, y), y_1).1.1 * T.r3 ((x, y), y_1).1.2 ((x, y), y_1).2 ((x, y), y_1).1.1 ^ 2 = ∑ x, ∑ y, l (x, y) * ∑ i, φ i * T.r3 (x, y).2 (x, y).1 i ^ 2
  · sums j 2, t 1, i 0
    --> j : χ × σ;  a✝² : j ∈ univ;  t : σ;  a✝¹ : t ∈ univ;  i : χ × σ;  a✝ : i ∈ univ
    --> ⊢ l (j, t) * φ i * T.r3 t j i ^ 2 = l (j, t) * (φ i * T.r3 t j i ^ 2)
    exact mul_assoc ..

end Small
end Ice.Vacuum
end
end

section -- Ice.KSand
/-! What comp/KSand.py proves (owner: helper6). -/

namespace Ice.KSand
open Matrix Finset Blk
open scoped Bindings

variable (P : KSand) {D k n : ℕ} {A : Fin 2 → Ten (Fin D) (Fin D) (Fin D)} {σ α : Type*} [Fintype σ] [DecidableEq σ] [Fintype α] [DecidableEq α]
  {a : Ten σ σ σ} {ps : σ → ℕ}

structure Reads (A : Fin 2 → Ten (Fin D) (Fin D) (Fin D)) : Prop where
  d4 : ∀ p, D4 (A p)
  eD : P.D = D
  eq : A = natA D P.A
  psi : P.psi.D = D ∧ P.psi.W = fun p _ => P.A p

def grading (s : Fin D × (Fin k → Fin 2) × Fin D) : ℕ := cap (P.grade s.1 + ∑ i, (s.2.1 i).1 + P.grade s.2.2)

def Strip (k : ℕ) : Prop := ∀ n, 8 ≤ n → nrm (T3 4 n) ^ k ≤ (P.x.exp ^ (4 * n)) ^ k

structure Fits (k : ℕ) (a : Ten σ σ σ) (ps : σ → ℕ) : Prop where
  blocks : P.S.Fits k a ps
  two : Z2 a 2 4 = P.F k
  four : P.Strip k → ∃ (τ : Type) (_ : Fintype τ) (_ : DecidableEq τ) (b : Ten τ τ τ) (p : τ → ℕ), P.S.Fits 0 b p ∧ Z2 b 2 4 = P.F 0 ∧
    ∀ n, 8 ≤ n → Z2 a 4 n ≤ (11 * P.x.exp) ^ (k * (4 * n)) * Z2 b 4 n

variable {P}

theorem Fits.rebase {U : σ → α → ℝ} {p : α → ℕ} (h : P.Fits k a ps) (hU : ∀ i j, U i ⬝ᵥ U j = if i = j then 1 else 0)
    (hp : Vac p) (lt : ∀ i, p i < 5) (e : ∀ i j, U i j ≠ 0 → ps i = p j) : P.Fits k (rebase U a) p :=
  ⟨h.1.rebase hU hp lt e, (Z2_rebase hU _ two_pos four_pos).trans h.2,
    by simpa +contextual only [fun n (h : 8 ≤ n) => Z2_rebase hU a four_pos (by omega : 0 < n)] using h.3⟩

noncomputable def half (P : KSand) (j p l u r d : ℕ) : ℝ := if j = 0 then P.A p l u r d else
  ∑ q : Fin 2, tw (l / P.D + u / P.D + r / P.D + d / P.D + p + q) * P.A q (l % P.D) (u % P.D) (r % P.D) (d % P.D)

theorem half_le (P : KSand) {j : ℕ} (hj : j < 2) : ∀ l u r d : Fin (P.S.D * (j + 1)), ∃ x, |x| ≤ fx 1 (P.S.H j l u r d) ∧
    ∀ p < 2, P.half j p l u r d = if (P.S.lines l + P.S.lines u + P.S.lines r + P.S.lines d) % 2 = p then x else 0 := by
  rw [P.S_D_eq]; intro l u r d
  --> l u r d : Fin (P.D * (j + 1))
  have g (l u r d) (h : l < P.D ∧ u < P.D ∧ r < P.D ∧ d < P.D) : ∃ x : ℝ, |x| ≤ 11 * P.W l u r d / 2 ^ 24 ∧
      ∀ p < 2, P.A p l u r d = if P.odd l u r d = p then x else 0 := by
    have := P.S_D_eq ▸ P.S.onto.1
    --> this : P.D ≤ 32
    have g : P.good l u r d = 1 := by convert P.graded (32768 * l + 1024 * u + 32 * r + d) (by omega) using 2 <;> omega
    simp [P.good_eq, h] at g
    --> g : P.A (1 - P.odd l u r d) l u r d = 0 ∧ |P.A (P.odd l u r d) l u r d| * 16777216 ≤ 11 * ↑(P.W l u r d)
    exact ⟨_, by rw [le_div_iff₀ (by simp)]; norm_num; exact g.2, fun p hp => by have := P.odd_eq l u r d; /-> p : ℕ;  hp : p < 2;  this : P.odd l u r d = (P.par l + P.par u + P.par r + P.par d) % 2  ⊢ P.A p l u r d = if P.odd l u r d = p then P.A (P.odd l u r d) l u r d else 0 -/ grind⟩
  have lt (i : Fin (P.D * (j + 1))) : i / P.D < j + 1 := Nat.div_lt_of_lt_mul i.2
  obtain ⟨x, hx, e⟩ := g (l % P.D) (u % P.D) (r % P.D) (d % P.D) (by simp [Nat.mod_lt, Nat.pos_of_mul_pos_right l.pos])
  --> x : ℝ;  hx : |x| ≤ 11 * ↑(P.W (↑l % P.D) (↑u % P.D) (↑r % P.D) (↑d % P.D)) / 2 ^ 24
  --> e : ∀ p < 2, P.A p (↑l % P.D) (↑u % P.D) (↑r % P.D) (↑d % P.D) = if P.odd (↑l % P.D) (↑u % P.D) (↑r % P.D) (↑d % P.D) = p then x else 0
  have o := P.odd_eq (l % P.D) (u % P.D) (r % P.D) (d % P.D)
  --> o : P.odd (↑l % P.D) (↑u % P.D) (↑r % P.D) (↑d % P.D) = (P.par (↑l % P.D) + P.par (↑u % P.D) + P.par (↑r % P.D) + P.par (↑d % P.D)) % 2
  simp only [S_H_eq, H_eq, H_n_eq, S_lines_eq, half, fx]
  generalize P.odd _ _ _ _ = q, hn : l / P.D + u / P.D + r / P.D + d / P.D = n at *
  --> q n : ℕ;  hn : ↑l / P.D + ↑u / P.D + ↑r / P.D + ↑d / P.D = n
  --> e : ∀ p < 2, P.A p (↑l % P.D) (↑u % P.D) (↑r % P.D) (↑d % P.D) = if q = p then x else 0
  --> o : q = (P.par (↑l % P.D) + P.par (↑u % P.D) + P.par (↑r % P.D) + P.par (↑d % P.D)) % 2  ⊢ (long)
  rw [show (_ + (P.grade (d % P.D) + _)) % 2 = (n + q) % 2 by simp only [P.grade_eq]; omega]
  --> ⊢ ∃ x, |x| ≤ ↑1 / 2 ^ 24 * ↑((if j * (n + q) = 0 then 11 else if j * (n + q) < 3 then 1 else if j * (n + q) < 5 then 3 else 9) * P.W (↑l % P.D) (↑u % P.D) (↑r % P.D) (↑d % P.D)) ∧ ∀ p < 2, (if j = 0 then P.A p ↑l ↑u ↑r ↑d else ∑ q, tw (n + p + ↑q) * P.A (↑q) (↑l % P.D) (↑u % P.D) (↑r % P.D) (↑d % P.D)) = if (n + q) % 2 = p then x else 0
  replace o : q < 2 := by omega
  replace hn : n ≤ 4 * j := by linarith [lt l, lt u, lt r, lt d]
  interval_cases j
  --> hj : 0 < 2;  l u r d : Fin (P.D * (0 + 1));  lt : ∀ (i : Fin (P.D * (0 + 1))), ↑i / P.D < 0 + 1
  --> hn : n ≤ 4 * 0
  --> ⊢ ∃ x, |x| ≤ ↑1 / 2 ^ 24 * ↑((if 0 * (n + q) = 0 then 11 else if 0 * (n + q) < 3 then 1 else if 0 * (n + q) < 5 then 3 else 9) * …) ∧ ∀ p < 2, (if 0 = 0 then P.A p ↑l ↑u ↑r ↑d else …) = if (n + q) % 2 = p then x else 0
  · simp (disch := omega) only [Nat.mod_eq_of_lt] at e
    --> e : ∀ p < 2, P.A p ↑l ↑u ↑r ↑d = if q = p then x else 0
    exact ⟨x, by simp; linarith, by simpa [show n = 0 by omega, Nat.mod_eq_of_lt o] using e⟩
  --> hj : 1 < 2;  l u r d : Fin (P.D * (1 + 1));  lt : ∀ (i : Fin (P.D * (1 + 1))), ↑i / P.D < 1 + 1
  --> hn : n ≤ 4 * 1
  --> ⊢ ∃ x, |x| ≤ ↑1 / 2 ^ 24 * ↑((if 1 * (n + q) = 0 then 11 else if 1 * (n + q) < 3 then 1 else if 1 * (n + q) < 5 then 3 else 9) * …) ∧ ∀ p < 2, (if 1 = 0 then P.A p ↑l ↑u ↑r ↑d else …) = if (n + q) % 2 = p then x else 0
  refine ⟨tw (n + (n + q) % 2 + q) * x, ?_⟩
  --> ⊢ |tw (n + (n + q) % 2 + q) * x| ≤ … ∧ ∀ p < 2, … = if (n + q) % 2 = p then tw (n + (n + q) % 2 + q) * x else 0
  simp only [Fin.sum_univ_two, e _ (Fin.isLt _), Nat.forall_lt_succ_right, abs_mul]
  clear e g lt
  interval_cases n <;> interval_cases q <;> norm_num [tw] <;> linarith

theorem Reads.blocks (h : P.Reads A) (hk : k < 3) : P.S.Fits k (fun l u r d => 11 ^ k * sand A k l u r d) P.grading := by
  obtain rfl := h.eD
  --> A : Fin 2 → Ten (Fin P.D) (Fin P.D) (Fin P.D)
  let b (i) (s : Fin k → Fin 2) : ℕ := if h : i < k then s ⟨i, h⟩ else 0
  have lt (x : Fin P.D) (i s j) (h : i < k → 0 < j := by omega) : x + b i s * P.D < P.S.D * (j + 1) := by
    rw [P.S_D_eq]; /-> ⊢ ↑x + b i s * P.D < P.D * (j + 1) -/ nlinarith [x.2, show b i s ≤ j by grind]
  have e (x : Fin P.D) (b) : (x + b * P.D) / P.D = b ∧ (x + b * P.D) % P.D = x := (Nat.div_mod_unique x.pos).2 ⟨by ring, x.2⟩
  have s (s : Fin k → Fin 2) : ∑ i, (s i).1 = b 0 s + b 1 s := by clear lt; interval_cases k <;> simp [b]
  have d4 := D4_sand h.d4 k
  --> d4 : D4 (sand A k)
  let f (s : Fin P.D × _ × Fin P.D) : Fin _ × Fin _ := (⟨_, lt s.1 0 s.2.1 ((k + 1) / 2)⟩, ⟨_, lt s.2.2 1 s.2.1 (k / 2)⟩)
  refine P.S.fine hk f (fun x y z => ?_) (fun x => ?_) (fun l u r d => ?_)
    ⟨fun _ _ _ _ => by rw [d4.lr], fun _ _ _ _ => by rw [d4.diag]⟩ ?_
  --> x y : Fin P.D × (Fin k → Fin 2) × Fin P.D;  z : f x = f y  ⊢ x = y
  · simp only [Prod.ext_iff, Fin.ext_iff, funext_iff, f] at z ⊢
    --> z : ↑x.1 + b 0 x.2.1 * P.D = ↑y.1 + b 0 y.2.1 * P.D ∧ ↑x.2.2 + b 1 x.2.1 * P.D = ↑y.2.2 + b 1 y.2.1 * P.D
    --> ⊢ ↑x.1 = ↑y.1 ∧ (∀ (x_1 : Fin k), ↑(x.2.1 x_1) = ↑(y.2.1 x_1)) ∧ ↑x.2.2 = ↑y.2.2
    have h0 := z.1 ▸ e ..
    --> h0 : (↑y.1 + b 0 y.2.1 * P.D) / P.D = b 0 x.2.1 ∧ (↑y.1 + b 0 y.2.1 * P.D) % P.D = ↑x.1
    have h1 := z.2 ▸ e ..
    --> h1 : (↑y.2.2 + b 1 y.2.1 * P.D) / P.D = b 1 x.2.1 ∧ (↑y.2.2 + b 1 y.2.1 * P.D) % P.D = ↑x.2.2
    simp only [e] at h0 h1
    --> h0 : b 0 y.2.1 = b 0 x.2.1 ∧ ↑y.1 = ↑x.1;  h1 : b 1 y.2.1 = b 1 x.2.1 ∧ ↑y.2.2 = ↑x.2.2
    refine ⟨h0.2.symm, fun ⟨i, h⟩ => ?_, h1.2.symm⟩
    --> x✝ : Fin k;  i : ℕ;  h : i < k  ⊢ ↑(x.2.1 ⟨i, h⟩) = ↑(y.2.1 ⟨i, h⟩)
    obtain rfl | rfl : i = 0 ∨ i = 1 := by omega
    --> ⊢ ↑(x.2.1 ⟨0, h⟩) = ↑(y.2.1 ⟨0, h⟩)
    all_goals simp only [b, h, dite_true] at h0 h1; omega
  --> x : Fin P.D × (Fin k → Fin 2) × Fin P.D
  --> ⊢ cap (P.S.lines ↑(f x).1 + P.S.lines ↑(f x).2) = P.grading x
  · simp only [S_lines_eq, f, e, grading, s]; /-> ⊢ cap (P.grade ↑x.1 + b 0 x.2.1 + (P.grade ↑x.2.2 + b 1 x.2.1)) = cap (P.grade ↑x.1 + (b 0 x.2.1 + b 1 x.2.1) + P.grade ↑x.2.2) -/ ac_rfl
  --> l u r d : Fin P.D × (Fin k → Fin 2) × Fin P.D
  --> ⊢ |11 ^ k * sand A k l u r d| ≤ if (P.grading u + P.grading d + P.grading l + P.grading r) % 2 = 0 then fx (11 ^ k) (P.S.H ((k + 1) / 2) ↑(f l).1 ↑(f u).1 ↑(f r).1 ↑(f d).1) * fx 1 (P.S.H (k / 2) ↑(f l).2 ↑(f u).2 ↑(f r).2 ↑(f d).2) else 0
  · obtain ⟨x, hx, ex⟩ := P.half_le (j := (k + 1) / 2) (by omega) (f l).1 (f u).1 (f r).1 (f d).1
    --> x : ℝ;  hx : |x| ≤ fx 1 (P.S.H ((k + 1) / 2) ↑(f l).1 ↑(f u).1 ↑(f r).1 ↑(f d).1)
    --> ex : ∀ p < 2, P.half ((k + 1) / 2) p ↑(f l).1 ↑(f u).1 ↑(f r).1 ↑(f d).1 = if (P.S.lines ↑(f l).1 + P.S.lines ↑(f u).1 + P.S.lines ↑(f r).1 + P.S.lines ↑(f d).1) % 2 = p then x else 0
    obtain ⟨y, hy, ey⟩ := P.half_le (j := k / 2) (by omega) (f l).2 (f u).2 (f r).2 (f d).2
    --> y : ℝ;  hy : |y| ≤ fx 1 (P.S.H (k / 2) ↑(f l).2 ↑(f u).2 ↑(f r).2 ↑(f d).2)
    --> ey : ∀ p < 2, P.half (k / 2) p ↑(f l).2 ↑(f u).2 ↑(f r).2 ↑(f d).2 = if (P.S.lines ↑(f l).2 + P.S.lines ↑(f u).2 + P.S.lines ↑(f r).2 + P.S.lines ↑(f d).2) % 2 = p then y else 0
    have c (x) : cap x ≡ x [MOD 2] := by unfold cap Nat.ModEq; /-> ⊢ min x (4 - x % 2) % 2 = x % 2 -/ omega
    have z : sand A k l u r d = _ := Eq.trans ?_ (Fintype.sum_congr _ _ fun p : Fin 2 => congrArg₂ HMul.hMul (ex p p.2) (ey p p.2))
    --> z : sand A k l u r d = ∑ a, (if (P.S.lines ↑(f l).1 + P.S.lines ↑(f u).1 + P.S.lines ↑(f r).1 + P.S.lines ↑(f d).1) % 2 = ↑a then x else 0) * if (P.S.lines ↑(f l).2 + P.S.lines ↑(f u).2 + P.S.lines ↑(f r).2 + P.S.lines ↑(f d).2) % 2 = ↑a then y else 0
    · rw [z, Fin.sum_univ_two, grading, grading, grading, grading, (((c _).add (c _)).add (c _)).add (c _)]
      have key (m n t : ℕ) (h : t = m + n) {z : ℝ} (hz : |11 ^ k * (x * y)| ≤ z) : |11 ^ k * ((if m % 2 = 0 then x else 0) * (if n % 2 = 0 then y else 0) +
          (if m % 2 = 1 then x else 0) * (if n % 2 = 1 then y else 0))| ≤ if t % 2 = 0 then z else 0 := by
        rw [h, Nat.add_mod]
        --> ⊢ … ≤ if (m % 2 + n % 2) % 2 = 0 then z else 0
        rcases m.mod_two_eq_zero_or_one with a | a <;> rcases n.mod_two_eq_zero_or_one with b | b <;> simp [a, b, -abs_mul, hz]
      refine key _ _ _ (by simp only [S_lines_eq, f, e, s]; ring) ?_
      --> ⊢ |11 ^ k * (x * y)| ≤ …
      grw [abs_mul, abs_mul, mul_le_mul hx hy (by simp) fx_nonneg]
      --> ⊢ |11 ^ k| * (fx 1 … * …) ≤ fx (11 ^ k) (P.S.H ((k + 1) / 2) ↑(f l).1 ↑(f u).1 ↑(f r).1 ↑(f d).1) * fx 1 (P.S.H (k / 2) ↑(f l).2 ↑(f u).2 ↑(f r).2 ↑(f d).2)
      simp [fx, div_eq_mul_inv, mul_assoc]
    --> ⊢ sand A k l u r d = ∑ a, P.half ((k + 1) / 2) ↑a ↑(f l).1 ↑(f u).1 ↑(f r).1 ↑(f d).1 * P.half (k / 2) ↑a ↑(f l).2 ↑(f u).2 ↑(f r).2 ↑(f d).2
    simp only [half, f, e, h.eq]
    clear ex ey hx hy f lt s d4
    interval_cases k <;> simp [sand, pepsDot, pepsAct, layers, oprod, mul_apply, t6, b, natA] <;> ring
  --> ⊢ Vac P.grading
  have (s : Fin P.D × (Fin k → Fin 2) × Fin P.D) (h : P.grading s = 0) : s.1.1 = 0 ∧ ∑ i, (s.2.1 i).1 = 0 ∧ s.2.2.1 = 0 := by
    simp only [grading, cap, P.grade_eq] at h; /-> h : min (2 * max (P.pairs ↑s.1) (min (↑s.1) 1 - P.par ↑s.1) + P.par ↑s.1 + ∑ i, ↑(s.2.1 i) + (2 * max (P.pairs ↑s.2.2) (min (↑s.2.2) 1 - P.par ↑s.2.2) + P.par ↑s.2.2)) (4 - (2 * max (P.pairs ↑s.1) (min (↑s.1) 1 - P.par ↑s.1) + P.par ↑s.1 + ∑ i, ↑(s.2.1 i) + (2 * max (P.pairs ↑s.2.2) (min (↑s.2.2) 1 - P.par ↑s.2.2) + P.par ↑s.2.2)) % 2) = 0 -/ omega
  intro x y hx hy
  --> x y : Fin P.D × (Fin k → Fin 2) × Fin P.D;  hx : P.grading x = 0;  hy : P.grading y = 0  ⊢ x = y
  simp only [sum_eq_zero_iff] at this
  --> this : ∀ (s : Fin P.D × (Fin k → Fin 2) × Fin P.D), P.grading s = 0 → ↑s.1 = 0 ∧ (∀ i ∈ univ, ↑(s.2.1 i) = 0) ∧ ↑s.2.2 = 0
  simp only [Prod.ext_iff, funext_iff, Fin.ext_iff, this x hx, this y hy, mem_univ]; /-> ⊢ True ∧ (∀ (x : Fin k), True) ∧ True -/ simp

theorem Reads.two (h : P.Reads A) (hk : k < 3) : Z2 (fun l u r d => 11 ^ k * sand A k l u r d) 2 4 = P.F k := by
  have h0 (p : Fin 256) : P.psi.val p 0 = peps A 2 4 (Net24.enc p) := (P.psi.val_spec h.psi.1 p 0).trans (by rw [h.psi.2, h.eq]; /-> p : Fin 256  ⊢ (net fun x l u r d => (fun p x => P.A p) ↑(Net24.enc p x) ↑(Net24.enc 0 x) ↑l ↑u ↑r ↑d) = peps (natA D P.A) 2 4 (Net24.enc p) -/ rfl)
  rw [Z2_smul, ← mom_T3_peps A two_pos four_pos, P.F_eq, sum_range]
  --> ⊢ (11 ^ k) ^ (2 * 4) * mom (T3 2 4) (peps A 2 4) k = 11 ^ (k * 8) * ∑ i, P.vec ((k + 1) / 2) ↑i * P.vec (k / 2) ↑i
  generalize peps A 2 4 = v at *
  --> v : (Tor 2 4 → Fin 2) → ℝ;  h0 : ∀ (p : Fin 256), P.psi.val (↑p) 0 = v (Net24.enc p)
  --> ⊢ (11 ^ k) ^ (2 * 4) * mom (T3 2 4) v k = 11 ^ (k * 8) * ∑ i, P.vec ((k + 1) / 2) ↑i * P.vec (k / 2) ↑i
  have e (j) (hj : j < 2) (p : Fin 256) : P.vec j p = (T3 2 4 ^ j *ᵥ v) (Net24.enc p) := by
    interval_cases j <;> simp only [P.vec_eq, P.step_eq, sum_range, h0, P.T.val_spec, pow_zero, pow_one, one_mulVec, reduceIte, one_ne_zero]
    --> hj : 1 < 2  ⊢ ∑ x, T3 2 4 (Net24.enc p) (Net24.enc x) * v (Net24.enc x) = (T3 2 4 *ᵥ v) (Net24.enc p)
    exact Net24.enc.sum_comp fun q => T3 2 4 _ q * v q
  simp (disch := omega) only [e]
  --> ⊢ … = 11 ^ (k * 8) * ∑ x, (T3 2 4 ^ ((k + 1) / 2) *ᵥ v) (Net24.enc x) * (T3 2 4 ^ (k / 2) *ᵥ v) (Net24.enc x)
  rw [congrArg (mom _ v) (by omega : k = (k + 1) / 2 + k / 2), mom_add (T3_isSymm ..), dotProduct, ← Net24.enc.sum_comp, ← pow_mul]

theorem Reads.fits (h : P.Reads A) (hk : k < 3) : P.Fits k (fun l u r d => 11 ^ k * sand A k l u r d) P.grading := by
  refine ⟨h.blocks hk, h.two hk, fun x => ⟨_, _, _, _, _, h.blocks three_pos, h.two three_pos, fun n h8 => ?_⟩⟩
  --> x : P.Strip k;  n : ℕ;  h8 : 8 ≤ n
  --> ⊢ Z2 … 4 n ≤ (11 * Real.exp P.x) ^ (k * (4 * n)) * Z2 (fun l u r d => 11 ^ 0 * sand A 0 l u r d) 4 n
  have e := mom_T3_peps A four_pos (by omega : 0 < n)
  --> e : ∀ (k : ℕ), mom (T3 4 n) (peps A 4 n) k = Z2 (sand A k) 4 n
  have := nrm_nonneg (T3 4 n)
  --> this : 0 ≤ nrm (T3 4 n)
  have := mom_zero_nonneg (T3 4 n) (peps A 4 n)
  --> this : 0 ≤ mom (T3 4 n) (peps A 4 n) 0
  grw [Z2_smul, Z2_smul, ← e, ← e, le_of_abs_le (abs_mom_le _ _ k), x n h8]
  --> ⊢ (11 ^ k) ^ (4 * n) * ((Real.exp P.x ^ (4 * n)) ^ k * mom (T3 4 n) (peps A 4 n) 0) ≤ (11 * Real.exp P.x) ^ (k * (4 * n)) * ((11 ^ 0) ^ (4 * n) * mom (T3 4 n) (peps A 4 n) 0)
  exact le_of_eq (by ring)

end Ice.KSand
end

section -- Ice.KMps
/-! What comp/KSquare.py and comp/KMps.py prove (owner: helper6). -/

namespace Ice
open Matrix Finset

section KMpsProof
open Blk
open scoped Bindings
variable {ι κ α β : Type*} {m n l q d : ℕ} {N : ℝ}

theorem KNat.dist_spec (P : KNat) (x y : ℕ) : (P.dist x y : ℝ) = |(x - y : ℝ)| := by
  rw [← max_sub_min_eq_abs', eq_sub_iff_add_eq, P.dist_eq]; norm_cast; /-> ⊢ x - y + (y - x) + min x y = max x y -/ omega

namespace Blk
variable {M A : ι → κ → ℝ} {s : Finset ι} {t : Finset κ}

theorem plus {x : ℝ} (h : Blk M s t N) (a : Blk A s t x) : Blk (M + A) s t (N + x) :=
  .of_dot (add_nonneg h.1 a.1) fun x y => by simpa [add_mul, mul_add, sum_add_distrib] using add_le_add (h.dot x y) (a.dot x y)

theorem split2 (f : ι → ℕ) (g : κ → ℕ) (e : ∀ i j, M i j ≠ 0 → g j % 2 = f i % 2) (h : ∀ q, Blk M {i ∈ s | f i % 2 = q} t N) : Blk M s t N := by
  refine ⟨(h 0).1, fun y => ?_⟩
  --> y : κ → ℝ  ⊢ ∑ i ∈ s, (∑ j ∈ t, M i j * y j) ^ 2 ≤ N ^ 2 * ∑ j ∈ t, y j ^ 2
  have l (n : ℕ) := mem_range.2 (n.mod_lt two_pos)
  --> l : ∀ (n : ℕ), n % 2 ∈ range 2
  rw [← sum_fiberwise_of_maps_to fun i _ => l (f i), ← sum_fiberwise_of_maps_to fun j _ => l (g j), mul_sum]
  --> ⊢ ∑ j ∈ range 2, ∑ i ∈ s with f i % 2 = j, (∑ j ∈ t, M i j * y j) ^ 2 ≤ ∑ i ∈ range 2, N ^ 2 * ∑ i ∈ t with g i % 2 = i, y i ^ 2
  exact sum_le_sum fun q _ => ((h q).comap id id (fun _ _ _ _ => rfl) (ht := filter_subset ..)).le y |>.trans' <| le_of_eq <|
    sum_congr rfl fun i hi => by rw [sum_filter_of_ne]; /-> q : ℕ;  x✝ : q ∈ range 2;  i : ι;  hi : i ∈ {i ∈ s | f i % 2 = q}  ⊢ (∑ j ∈ t, M i j * y j) ^ 2 = (∑ x ∈ t, M (id i) (id x) * y x) ^ 2 -/ exacts [rfl, fun j _ z => (e i j (left_ne_zero_of_mul z)).trans (mem_filter.1 hi).2]

/-- More rows add at most their squared Frobenius norm to the squared norm. -/
theorem more {r : Finset α} {f : α → ι} (hf : Set.InjOn f r) (hs : ∀ i ∈ r, f i ∈ s) (h : Blk (fun i => M (f i)) r t N) :
    ∃ x ≥ 0, ∑ i ∈ s, ∑ j ∈ t, M i j ^ 2 = ∑ j ∈ t, ∑ i ∈ r, M (f i) j ^ 2 + x ∧ Blk M s t √(N ^ 2 + x) := by
  classical
  have e (F : ι → ℝ) : ∑ i ∈ s, F i = ∑ i ∈ r, F (f i) + ∑ i ∈ s \ r.image f, F i := by
    rw [← sum_sdiff (image_subset_iff.2 hs), sum_image hf, add_comm]
  refine ⟨∑ i ∈ s \ r.image f, ∑ j ∈ t, M i j ^ 2, by positivity, by rw [e, sum_comm], by positivity, fun y => ?_⟩
  --> y : κ → ℝ
  --> ⊢ ∑ i ∈ s, (∑ j ∈ t, M i j * y j) ^ 2 ≤ √(N ^ 2 + ∑ i ∈ s \ image f r, ∑ j ∈ t, M i j ^ 2) ^ 2 * ∑ j ∈ t, y j ^ 2
  grw [e, h.le, Real.sq_sqrt (by positivity), add_mul, sum_mul, sum_le_sum fun i _ => sum_mul_sq_le_sq_mul_sq t (M i) y]

theorem sum_blocks {R : Type} [AddCommMonoid R] (f : ℕ → R) : ∑ x ∈ range (n * m), f x = ∑ i ∈ range n, ∑ k ∈ range m, f (i * m + k) := by
  induction n <;> simp [add_one_mul, sum_range_add, *]

def Near (n m : ℕ) (M : ℕ → ℕ → ℝ) (f : ℕ → ℕ → ℕ) : Prop := ∀ i < n, ∀ k < m, |M i k - (f i k - 2 ^ 25)| ≤ 2 ∧ f i k < 2 ^ 32

end Blk

theorem KSquare.spec (P : KSquare) {M f} (h : Near n m M f) (e : P.n = n ∧ P.m = m ∧ P.fix = f) :
    P.F ≤ ∑ i ∈ range n, ∑ k ∈ range m, M i k ^ 2 ∧
    ∃ T, Near n n T P.nxt ∧ ∀ N : ℕ, Blk T (range n) (range n) N → Blk M (range n) (range m) (P.up N) := by
  obtain ⟨rfl, rfl, rfl⟩ := e
  --> h : Near P.n P.m M P.fix
  --> ⊢ ↑P.F ≤ ∑ i ∈ range P.n, ∑ k ∈ range P.m, M i k ^ 2 ∧ ∃ T, Near P.n P.n T P.nxt ∧ ∀ (N : ℕ), Blk T (range P.n) (range P.n) ↑N → Blk M (range P.n) (range P.m) ↑(P.up N)
  have w : range P.m ⊆ range P.w := by simp [P.w_eq]; /-> ⊢ P.m ≤ (P.m / 12 + 1) * 12 -/ omega
  obtain ⟨X, hX⟩ : ∃ X : ℕ → ℕ → ℕ, ∀ i k, X i k = if i < P.n ∧ k < P.m then P.fix i k else 2 ^ 25 := ⟨_, fun _ _ => rfl⟩
  have e (i k) (h : k ∈ range P.w) : P.X (i * P.w + k) = X i k := by
    have h := mem_range.1 h
    --> h : k < P.w
    rw [P.X_eq, Nat.mul_add_mod_of_lt h, Nat.div_eq_of_lt_le (k := i) (by omega) (by linarith), hX]
  have lt (i k) : X i k % 2 ^ 32 = X i k := by have := (h i · k · |>.2); have := hX i k; /-> this✝ : i < P.n → k < P.m → P.fix i k < 2 ^ 32;  this : X i k = if i < P.n ∧ k < P.m then P.fix i k else 2 ^ 25 -/ split_ifs at this <;> omega
  have g (i j) (h : j ≤ i) : P.G i j = ∑ k ∈ range P.w, X i k * X j k := by
    trans ∑ k ∈ range P.w, P.X (i * P.w + k) % 2 ^ 32 * (P.X (j * P.w + k) % 2 ^ 32)
    swap; /-> ⊢ ∑ k ∈ range P.w, P.X (i * P.w + k) % 2 ^ 32 * (P.X (j * P.w + k) % 2 ^ 32) = ∑ k ∈ range P.w, X i k * X j k -/ simp +contextual only [e, lt]
    --> ⊢ P.G i j = ∑ k ∈ range P.w, P.X (i * P.w + k) % 2 ^ 32 * (P.X (j * P.w + k) % 2 ^ 32)
    rw [P.G_eq, if_pos h, P.dot_eq, congrArg range P.w_eq, sum_blocks]
    --> ⊢ ∑ k ∈ range (P.m / 12 + 1), ∑ u_ ∈ range 12, P.X (max (i * P.w + k * 12 + 11) 11 - u_) % 2 ^ 32 * (P.X (max (j * P.w + k * 12 + 11) 11 - u_) % 2 ^ 32) = ∑ i_1 ∈ range (P.m / 12 + 1), ∑ k ∈ range 12, P.X (i * P.w + (i_1 * 12 + k)) % 2 ^ 32 * (P.X (j * P.w + (i_1 * 12 + k)) % 2 ^ 32)
    refine sum_congr rfl fun k _ => .trans ?_ (sum_range_reflect ..)
    --> k : ℕ;  x✝ : k ∈ range (P.m / 12 + 1)
    --> ⊢ … = ∑ j_1 ∈ range 12, P.X (i * P.w + (k * 12 + (12 - 1 - j_1))) % 2 ^ 32 * (P.X (j * P.w + (k * 12 + (12 - 1 - j_1))) % 2 ^ 32)
    congr! 4 with u hu <;> have := mem_range.1 hu <;> omega
  have F : (P.F : ℝ) = ∑ i ∈ range P.n, ∑ k ∈ range P.w, max (|(X i k - 2 ^ 25 : ℝ)| - 2) 0 ^ 2 := by
    have (x : ℕ) : (x - 2 : ℕ) = max (x - 2 : ℝ) 0 := by exact_mod_cast (by omega : (x - 2 : ℕ) = max (x - 2 : ℤ) 0)
    simp +contextual only [P.F_eq, sum_blocks, e, Nat.cast_sum, Nat.cast_pow, this, P.U.dist_spec, Nat.cast_ofNat]
  obtain ⟨Y, hY⟩ : ∃ Y : ℕ → ℕ → ℝ, ∀ i k, X i k = Y i k + 2 ^ 25 := ⟨_, fun _ _ => (sub_add_cancel ..).symm⟩
  simp only [hY, add_sub_cancel_right] at F
  --> F : ↑P.F = ∑ x ∈ range P.n, ∑ x_1 ∈ range P.w, max (|Y x x_1| - 2) 0 ^ 2
  have z (i k) (h : ¬(i < P.n ∧ k < P.m)) : Y i k = 0 := by have := hY i k; norm_num [hX, h] at this; /-> this : Y i k = 0 -/ exact this
  have near (i) (hi : i ∈ range P.n) (k) (hk : k ∈ range P.m) : |M i k - Y i k| ≤ 2 := by
    rw [mem_range] at hi hk
    --> hi : i < P.n;  hk : k < P.m
    simpa [← sub_eq_of_eq_add (hY i k), hX, hi, hk] using (h i hi k hk).1
  have S0 : (0 : ℝ) < P.S := by rw [P.S_eq]; /-> ⊢ 0 < ↑((P.F + 4 * (P.n * P.w)) / 2 ^ 24 + 1) -/ positivity
  refine ⟨?_, fun i j => (∑ k ∈ range P.w, Y i k * Y j k) / P.S, fun i hi j hj => ?_, fun N b => ?_⟩
  --> ⊢ ↑P.F ≤ ∑ i ∈ range P.n, ∑ k ∈ range P.m, M i k ^ 2
  · refine F.trans_le (sum_le_sum fun i hi => ?_)
    --> i : ℕ;  hi : i ∈ range P.n  ⊢ ∑ x ∈ range P.w, max (|Y i x| - 2) 0 ^ 2 ≤ ∑ k ∈ range P.m, M i k ^ 2
    rw [← sum_subset w fun k _ hk => by simp [z i k (by simp_all only [mem_range]; simp)]]
    --> ⊢ ∑ x ∈ range P.m, max (|Y i x| - 2) 0 ^ 2 ≤ ∑ k ∈ range P.m, M i k ^ 2
    refine sum_le_sum fun k hk => sq_abs (M i k) ▸ pow_le_pow_left₀ (by simp) (max_le ?_ (by simp)) 2
    --> k : ℕ;  hk : k ∈ range P.m  ⊢ |Y i k| - 2 ≤ |M i k|
    linarith [abs_sub_comm (M i k) _ ▸ near i hi k hk, abs_sub_abs_le_abs_sub (Y i k) (M i k)]
  --> i : ℕ;  hi : i < P.n;  j : ℕ;  hj : j < P.n
  --> ⊢ |(fun i j => (∑ k ∈ range P.w, Y i k * Y j k) / ↑P.S) i j - (↑(P.nxt i j) - 2 ^ 25)| ≤ 2 ∧ P.nxt i j < 2 ^ 32
  · have r (i) (hi : i < P.n) : ∑ k ∈ range P.w, Y i k ^ 2 ≤ 2 ^ 25 * P.S := by
      have s : (2 * P.F + 8 * (P.n * P.w) : ℝ) ≤ 2 ^ 25 * P.S := by norm_cast; rw [P.S_eq]; /-> ⊢ 2 * P.F + 8 * (P.n * P.w) ≤ 2 ^ 25 * ((P.F + 4 * (P.n * P.w)) / 2 ^ 24 + 1) -/ omega
      have (y : ℝ) : y ^ 2 ≤ 2 * max (|y| - 2) 0 ^ 2 + 8 := by
        nth_grw 1 [← sq_abs, sub_le_iff_le_add.1 (le_max_left (|y| - 2) 0), add_sq_le]; /-> ⊢ 2 * (max (|y| - 2) 0 ^ 2 + 2 ^ 2) ≤ 2 * max (|y| - 2) 0 ^ 2 + 8 -/ linarith
      grw [single_le_sum (f := fun i => ∑ k ∈ range P.w, Y i k ^ 2) (fun _ _ => by positivity) (mem_range.2 hi),
        sum_le_sum fun i _ => sum_le_sum fun k _ => this (Y i k), ← s, F]
      --> ⊢ ∑ i ∈ range P.n, ∑ i_1 ∈ range P.w, (2 * max (|Y i i_1| - 2) 0 ^ 2 + 8) ≤ 2 * ∑ x ∈ range P.n, ∑ x_1 ∈ range P.w, max (|Y x x_1| - 2) 0 ^ 2 + 8 * (↑P.n * ↑P.w)
      simp [sum_add_distrib, ← mul_sum]; /-> ⊢ ↑P.n * (↑P.w * 8) ≤ 8 * (↑P.n * ↑P.w) -/ linarith
    have r := abs_le.1 <| abs_le_of_sq_le_sq (b := (2 ^ 25 * P.S : ℝ)) ((sum_mul_sq_le_sq_mul_sq (range P.w) (Y i) (Y j)).trans
      (by grw [r i hi, r j hj, sq])) (by positivity)
    --> r : -(2 ^ 25 * ↑P.S) ≤ ∑ i_1 ∈ range P.w, Y i i_1 * Y j i_1 ∧ ∑ i_1 ∈ range P.w, Y i i_1 * Y j i_1 ≤ 2 ^ 25 * ↑P.S
    have t : (P.G (max i j) (min i j) + P.G P.n P.n + 2 ^ 25 * P.S : ℕ) =
        (P.G P.n i + P.G P.n j : ℕ) + ∑ k ∈ range P.w, Y i k * Y j k + 2 ^ 25 * P.S := by
      simp (disch := omega) only [g, Nat.cast_add, Nat.cast_sum, Nat.cast_mul, hY, z P.n, ← sum_add_distrib, Nat.cast_pow]
      --> ⊢ ∑ x ∈ range P.w, ((Y (max i j) x + 2 ^ 25) * (Y (min i j) x + 2 ^ 25) + (0 + 2 ^ 25) * (0 + 2 ^ 25)) + ↑2 ^ 25 * ↑P.S = ∑ x ∈ range P.w, ((0 + 2 ^ 25) * (Y i x + 2 ^ 25) + (0 + 2 ^ 25) * (Y j x + 2 ^ 25) + Y i x * Y j x) + 2 ^ 25 * ↑P.S
      rcases le_total i j with h | h <;> simp only [h, max_eq_left, max_eq_right, min_eq_left, min_eq_right] <;> congr! 2 <;> ring
    rw [P.nxt_eq, ← Nat.floor_div_eq_div (K := ℝ), Nat.cast_sub (Nat.cast_le (α := ℝ) |>.1 (by linarith)), t, add_assoc, add_sub_cancel_left,
      add_div, mul_div_cancel_right₀ _ S0.ne']
    --> ⊢ |… - (↑⌊(∑ k ∈ range P.w, Y i k * Y j k) / ↑P.S + 2 ^ 25⌋₊ - 2 ^ 25)| ≤ 2 ∧ ⌊(∑ k ∈ range P.w, Y i k * Y j k) / ↑P.S + 2 ^ 25⌋₊ < 2 ^ 32
    rw [← neg_mul, ← le_div_iff₀ S0, ← div_le_iff₀ S0] at r
    --> r : -2 ^ 25 ≤ (∑ i_1 ∈ range P.w, Y i i_1 * Y j i_1) / ↑P.S ∧ (∑ i_1 ∈ range P.w, Y i i_1 * Y j i_1) / ↑P.S ≤ 2 ^ 25
    beta_reduce
    --> ⊢ |… - …| ≤ 2 ∧ …
    generalize (∑ k ∈ range P.w, _) / (P.S : ℝ) = x at r
    --> x : ℝ;  r : -2 ^ 25 ≤ x ∧ x ≤ 2 ^ 25  ⊢ |x - (↑⌊x + 2 ^ 25⌋₊ - 2 ^ 25)| ≤ 2 ∧ ⌊x + 2 ^ 25⌋₊ < 2 ^ 32
    have x0 : 0 ≤ x + 2 ^ 25 := by linarith
    exact ⟨abs_le.2 ⟨by linarith [Nat.floor_le x0], by linarith [Nat.lt_floor_add_one (x + 2 ^ 25)]⟩, (Nat.floor_lt x0).2 (by push_cast; /-> ⊢ x + 2 ^ 25 < 4294967296 -/ linarith)⟩
  --> N : ℕ;  b : Blk (fun i j => (∑ k ∈ range P.w, Y i k * Y j k) / ↑P.S) (range P.n) (range P.n) ↑N
  have b := (gram (s := range P.w) (t := range P.n) (M := fun k i => Y i k) ((b.scale S0.le).comap id id fun _ _ _ _ => by simp [field])).flip
  --> b : Blk (fun j i => Y j i) (range P.n) (range P.w) √(↑P.S * ↑N)
  have a : Blk (M - Y) (range P.n) (range P.m) √(4 * (P.n * P.m) : ℕ) := .frob (by positivity) <| by
    --> ⊢ ∑ i ∈ range P.n, ∑ j ∈ range P.m, (M - Y) i j ^ 2 ≤ √↑(4 * (P.n * P.m)) ^ 2
    grw [Real.sq_sqrt (by positivity), sum_le_sum fun i hi => sum_le_sum fun k hk => sq_abs ((M - Y) i k) ▸ pow_le_pow_left₀ (by simp) (near i hi k hk) 2]
    --> ⊢ ∑ i ∈ range P.n, ∑ i ∈ range P.m, 2 ^ 2 ≤ ↑(4 * (P.n * P.m))
    simp; /-> ⊢ ↑P.n * (↑P.m * 2 ^ 2) ≤ 4 * (↑P.n * ↑P.m) -/ linarith
  exact ((a.plus (A := Y) (b.comap id id (by simp) (ht := w))).comap id id (by simp)).mono
    (by grw [P.up_eq, Nat.cast_add, ← P.U.le_root, ← P.U.le_root, Nat.cast_mul P.S])

namespace KMps
open MaSpace
variable (P : KMps) {X : MaState} {B : X.N.S.Ix → Matrix X.C.Ix X.C.Ix ℝ}

theorem core_spec {M : ℕ → ℕ → ℝ} (j : ℕ) (h : Near (P.count (2 * j)) (P.count (2 * j + 1)) (fun i k => 2 ^ 24 * M i k) (P.core_a j).fix) :
    (P.core j % 2 ^ 32 : ℕ) ≤ 2 ^ 30 * ∑ i ∈ range (P.count (2 * j)), ∑ k ∈ range (P.count (2 * j + 1)), M i k ^ 2 ∧
    ∃ N : ℝ, 2 ^ 30 * N ^ 2 ≤ (P.core j / 2 ^ 32 : ℕ) ∧ Blk M (range (P.count (2 * j))) (range (P.count (2 * j + 1))) N := by
  rw [← P.core_n_eq] at h ⊢
  --> h : Near (P.core_n j) (P.count (2 * j + 1)) (fun i k => 2 ^ 24 * M i k) (P.core_a j).fix
  --> ⊢ ↑(P.core j % 2 ^ 32) ≤ 2 ^ 30 * ∑ i ∈ range (P.core_n j), … ∧ ∃ N, … ∧ Blk M (range (P.core_n j)) (range (P.count (2 * j + 1))) N
  obtain ⟨F, _, h, a⟩ := (P.core_a j).spec h (by simp)
  --> F : ↑(P.core_a j).F ≤ ∑ i ∈ range (P.core_n j), ∑ k ∈ range (P.count (2 * j + 1)), (2 ^ 24 * M i k) ^ 2
  --> h : Near (P.core_n j) (P.core_n j) w✝ (P.core_a j).nxt
  --> a : ∀ (N : ℕ), Blk w✝ (range (P.core_n j)) (range (P.core_n j)) ↑N → Blk (fun i k => 2 ^ 24 * M i k) (range (P.core_n j)) (range (P.count (2 * j + 1))) ↑((P.core_a j).up N)
  obtain ⟨-, _, h, b⟩ := (P.core_b j).spec h (by simp)
  --> h✝ : Near (P.core_n j) (P.core_n j) w✝¹ (P.core_a j).nxt
  --> a : ∀ (N : ℕ), Blk w✝¹ (range (P.core_n j)) (range (P.core_n j)) ↑N → …
  --> h : Near (P.core_n j) (P.core_n j) w✝ (P.core_b j).nxt
  --> b : ∀ (N : ℕ), Blk w✝ (range (P.core_n j)) (range (P.core_n j)) ↑N → Blk w✝¹ (range (P.core_n j)) (range (P.core_n j)) ↑((P.core_b j).up N)
  obtain ⟨-, _, h, c⟩ := (P.core_c j).spec h (by simp)
  --> h✝¹ : Near (P.core_n j) (P.core_n j) w✝² (P.core_a j).nxt
  --> a : ∀ (N : ℕ), Blk w✝² (range (P.core_n j)) (range (P.core_n j)) ↑N → …
  --> h✝ : Near (P.core_n j) (P.core_n j) w✝¹ (P.core_b j).nxt
  --> b : ∀ (N : ℕ), Blk w✝¹ (range (P.core_n j)) (range (P.core_n j)) ↑N → Blk w✝² (range (P.core_n j)) (range (P.core_n j)) ↑((P.core_b j).up N)
  --> h : Near (P.core_n j) (P.core_n j) w✝ (P.core_c j).nxt
  --> c : ∀ (N : ℕ), Blk w✝ (range (P.core_n j)) (range (P.core_n j)) ↑N → Blk w✝¹ (range (P.core_n j)) (range (P.core_n j)) ↑((P.core_c j).up N)
  obtain ⟨-, T, h, d⟩ := (P.core_d j).spec h (by simp)
  --> T : ℕ → ℕ → ℝ;  h : Near (P.core_n j) (P.core_n j) T (P.core_d j).nxt
  --> d : ∀ (N : ℕ), Blk T (range (P.core_n j)) (range (P.core_n j)) ↑N → Blk w✝ (range (P.core_n j)) (range (P.core_n j)) ↑((P.core_d j).up N)
  rw [P.core_eq]
  generalize e : ∑ x ∈ range (_ * _), (_ : ℕ) = z
  --> z : ℕ
  --> e : ∑ x ∈ range (P.core_n j * P.core_n j), (P.U.dist ((P.core_d j).nxt (x / P.core_n j) (x % P.core_n j)) (2 ^ 25) + 2) ^ 2 = z
  --> ⊢ ↑((((P.core_a j).up ((P.core_b j).up ((P.core_c j).up ((P.core_d j).up (P.U.root z)))) ^ 2 / 2 ^ 18 + 1) * 2 ^ 32 + (P.core_a j).F / 2 ^ 18 % 2 ^ 32) % 2 ^ 32) ≤ … ∧ ∃ N, 2 ^ 30 * N ^ 2 ≤ ↑((((P.core_a j).up ((P.core_b j).up ((P.core_c j).up ((P.core_d j).up (P.U.root z)))) ^ 2 / 2 ^ 18 + 1) * 2 ^ 32 + (P.core_a j).F / 2 ^ 18 % 2 ^ 32) / 2 ^ 32) ∧ …
  have a := a _ <| b _ <| c _ <| d _ <| .mono (.frob (by positivity) <| by
    --> ⊢ ∑ i ∈ range (P.core_n j), ∑ j ∈ range (P.core_n j), T i j ^ 2 ≤ √↑z ^ 2
    rw [Real.sq_sqrt (by simp), ← e, sum_blocks]
    --> ⊢ … ≤ ↑(∑ i ∈ range (P.core_n j), ∑ k ∈ range (P.core_n j), (P.U.dist ((P.core_d j).nxt ((i * P.core_n j + k) / P.core_n j) ((i * P.core_n j + k) % P.core_n j)) (2 ^ 25) + 2) ^ 2)
    push_cast [P.U.dist_spec]
    --> ⊢ … ≤ ∑ x ∈ range (P.core_n j), ∑ x_1 ∈ range (P.core_n j), (|↑((P.core_d j).nxt ((x * P.core_n j + x_1) / P.core_n j) ((x * P.core_n j + x_1) % P.core_n j)) - 33554432| + 2) ^ 2
    refine sum_le_sum fun i hi => sum_le_sum fun k hk => ?_
    --> i : ℕ;  hi : i ∈ range (P.core_n j);  k : ℕ;  hk : k ∈ range (P.core_n j)
    --> ⊢ T i k ^ 2 ≤ (|↑((P.core_d j).nxt ((i * P.core_n j + k) / P.core_n j) ((i * P.core_n j + k) % P.core_n j)) - 33554432| + 2) ^ 2
    rw [mem_range] at hi hk
    --> hi : i < P.core_n j;  hk : k < P.core_n j
    rw [Nat.mul_add_mod_of_lt hk, Nat.div_eq_of_lt_le (k := i) (by omega) (by linarith), ← sq_abs]
    --> ⊢ |T i k| ^ 2 ≤ (|↑((P.core_d j).nxt i k) - 33554432| + 2) ^ 2
    grw [sub_le_iff_le_add'.1 ((abs_sub_abs_le_abs_sub ..).trans (h i hi k hk).1)]; norm_num) (P.U.le_root z)
  --> a : Blk (fun i k => 2 ^ 24 * M i k) (range (P.core_n j)) (range (P.count (2 * j + 1))) ↑((P.core_a j).up ((P.core_b j).up ((P.core_c j).up ((P.core_d j).up (P.U.root z)))))
  generalize (P.core_a j).up _ = N, (P.core_a j).F = f at a F
  --> N f : ℕ;  a : Blk (fun i k => 2 ^ 24 * M i k) (range (P.core_n j)) (range (P.count (2 * j + 1))) ↑N
  --> F : ↑f ≤ ∑ i ∈ range (P.core_n j), ∑ k ∈ range (P.count (2 * j + 1)), (2 ^ 24 * M i k) ^ 2
  --> ⊢ ↑(((N ^ 2 / 2 ^ 18 + 1) * 2 ^ 32 + f / 2 ^ 18 % 2 ^ 32) % 2 ^ 32) ≤ … ∧ ∃ N_1, 2 ^ 30 * N_1 ^ 2 ≤ ↑(((N ^ 2 / 2 ^ 18 + 1) * 2 ^ 32 + f / 2 ^ 18 % 2 ^ 32) / 2 ^ 32) ∧ Blk M (range (P.core_n j)) (range (P.count (2 * j + 1))) N_1
  simp only [mul_pow, ← mul_sum] at F
  --> F : ↑f ≤ (2 ^ 24) ^ 2 * ∑ i ∈ range (P.core_n j), ∑ i_1 ∈ range (P.count (2 * j + 1)), M i i_1 ^ 2
  refine ⟨le_trans (b := (f / 2 ^ 18 : ℝ)) ?_ (by linarith), 1 / 2 ^ 24 * N, ?_, (a.scale (by simp)).comap id id (by simp)⟩
  --> ⊢ ↑(((N ^ 2 / 2 ^ 18 + 1) * 2 ^ 32 + f / 2 ^ 18 % 2 ^ 32) % 2 ^ 32) ≤ ↑f / 2 ^ 18
  all_goals field_simp; norm_cast; omega

def Reads (B : X.N.S.Ix → Matrix X.C.Ix X.C.Ix ℝ) : Prop := P.Q.X = X ∧ ∀ s u v, B s u v = X.B s u v * √(P.g u) * √(P.g v)

def group (u : X.C.Ix) : ℕ := min u ((u + 3) % 4 + 1)

structure Fits {σ χ : Type*} [Fintype σ] [Fintype χ] (B : σ → Matrix χ χ ℝ) (ps : σ → ℕ) (pc : χ → ℕ) : Prop where
  par : ∀ s, HasPar pc pc (ps s) (B s)
  vac : Vac pc
  fro (k) : ∑ v, ∑ u, (if (pc u + pc v) % 2 = k then ∑ s, B s u v ^ 2 else 0) ≤ P.fro k
  blk : ∀ l r, ∀ d < 5, Blk (fun i j => B i.2 i.1 j) (cs pc l ×ˢ fib ps d) (cs pc r) (fx 1 (P.N l r d))

namespace Reads
variable {P} (h : P.Reads B)
include h

theorem root (u : X.C.Ix) : 0 ≤ P.g u ∧ 1 / 2 ≤ √(P.g u) ∧ √(P.g u) ≤ 3 / 2 ∧ P.root u ≤ √(P.g u) * 2 ^ 30 ∧ √(P.g u) * 2 ^ 30 ≤ P.root u + 1 := by
  obtain ⟨a, b, c, d⟩ := u.all (h.1 ▸ P.roots.2)
  --> a : 2 ^ 29 ≤ P.root u.val;  b : P.root u.val < 3 * 2 ^ 29
  --> c : ↑(P.root u.val ^ 2) ≤ P.g u.val * ↑(2 ^ 60)
  --> d : P.g u.val * ↑(2 ^ 60) ≤ ↑((P.root u.val + 1) ^ 2)
  replace b := Nat.succ_le_of_lt b
  --> b : (P.root u.val).succ ≤ 3 * 2 ^ 29
  rify at a b c d
  --> a : 2 ^ 29 ≤ ↑(P.root u.val);  b : ↑(P.root u.val) + 1 ≤ 3 * 2 ^ 29
  --> c : ↑(P.root u.val) ^ 2 ≤ P.g u.val * 2 ^ 60;  d : P.g u.val * 2 ^ 60 ≤ (↑(P.root u.val) + 1) ^ 2
  have g0 : 0 ≤ P.g u := by linarith [sq_nonneg (P.root u : ℝ)]
  have := Real.sq_sqrt g0
  --> this : √(P.g u.val) ^ 2 = P.g u.val
  have : P.root u ≤ √(P.g u) * 2 ^ 30 ∧ √(P.g u) * 2 ^ 30 ≤ P.root u + 1 := by constructor <;> exact le_of_sq_le_sq (by linarith) (by positivity)
  exact ⟨g0, by linarith, by linarith, this⟩

theorem fix (s u v) (b : |B s u v| ≤ 2) : |2 ^ 24 * B s u v - (P.fix s u v - 2 ^ 25)| ≤ 2 := by
  wlog o : u.1 ≤ v.1
  --> this : ∀ {P : KMps} {X : MaState} {B : X.N.S.Ix → Matrix X.C.Ix X.C.Ix ℝ}, P.Reads B → ∀ (s : X.N.S.Ix) (u v : X.C.Ix), |B s u v| ≤ 2 → u.val ≤ v.val → |2 ^ 24 * B s u v - (↑(P.fix s.val u.val v.val) - 2 ^ 25)| ≤ 2
  --> o : ¬u.val ≤ v.val
  · simp only [h.2, ← (X.B_symm s).apply u, mul_right_comm _ √(P.g u), P.fix_eq s u, min_comm u.1, max_comm u.1, xor_eq, add_comm (u.1 % 2), add_comm (u.1 / 2)] at b ⊢
    --> b : |X.B s v u * √(P.g v.val) * √(P.g u.val)| ≤ 2
    --> ⊢ |2 ^ 24 * (X.B s v u * √(P.g v.val) * √(P.g u.val)) - (↑(if s.val % 4 = (v.val % 2 + u.val % 2) % 2 + (v.val / 2 + u.val / 2) % 2 * 2 ∧ s.val / 4 < P.Q.X.len (min v.val u.val) (max v.val u.val) then P.scaled s.val (min v.val u.val) (max v.val u.val) else 2 ^ 25) - 2 ^ 25)| ≤ 2
    simpa only [h.2, P.fix_eq, xor_eq] using this h s v u (h.2 .. ▸ b) (by omega)
  --> B✝ : X✝.N.S.Ix → Matrix X✝.C.Ix X✝.C.Ix ℝ;  o : u.val ≤ v.val
  have e : s.1 % 4 = X.C.xor u v ↔ sector s = sector u ^^^ sector v := by rw [xor_val, Fin.ext_iff]; /-> ⊢ s.val % 4 = ↑(sector u.val ^^^ sector v.val) ↔ ↑(sector s.val) = ↑(sector u.val ^^^ sector v.val) -/ rfl
  simp only [h.2, MaState.B, MaState.entry, MaState.upper, of_apply, P.fix_eq, h.1, e, min_eq_left o, max_eq_right o] at b ⊢
  --> b : |(X.N.nu s.val * if sector s.val = sector u.val ^^^ sector v.val ∧ s.val / 4 < X.len u.val v.val then 2⁻¹ ^ (X.unit u.val v.val % 64) * ↑(↑(X.raw u.val v.val (s.val / 4) % 2 ^ 63) - ↑(X.zero u.val v.val % 2 ^ 63)) else 0) * √(P.g u.val) * √(P.g v.val)| ≤ 2
  --> ⊢ |2 ^ 24 * ((X.N.nu s.val * if sector s.val = sector u.val ^^^ sector v.val ∧ s.val / 4 < X.len u.val v.val then 2⁻¹ ^ (X.unit u.val v.val % 64) * ↑(↑(X.raw u.val v.val (s.val / 4) % 2 ^ 63) - ↑(X.zero u.val v.val % 2 ^ 63)) else 0) * √(P.g u.val) * √(P.g v.val)) - (↑(if sector s.val = sector u.val ^^^ sector v.val ∧ s.val / 4 < X.len u.val v.val then P.scaled s.val u.val v.val else 2 ^ 25) - 2 ^ 25)| ≤ 2
  split_ifs at b ⊢
  swap; /-> h✝ : ¬(sector s.val = sector u.val ^^^ sector v.val ∧ s.val / 4 < X.len u.val v.val);  b : |X.N.nu s.val * 0 * √(P.g u.val) * √(P.g v.val)| ≤ 2  ⊢ |2 ^ 24 * (X.N.nu s.val * 0 * √(P.g u.val) * √(P.g v.val)) - (↑(2 ^ 25) - 2 ^ 25)| ≤ 2 -/ norm_num
  --> h✝ : sector s.val = sector u.val ^^^ sector v.val ∧ s.val / 4 < X.len u.val v.val
  --> b : |X.N.nu s.val * (2⁻¹ ^ (X.unit u.val v.val % 64) * …) * √(P.g u.val) * √(P.g v.val)| ≤ 2
  --> ⊢ |2 ^ 24 * (X.N.nu s.val * (2⁻¹ ^ (X.unit u.val v.val % 64) * …) * √(P.g u.val) * √(P.g v.val)) - (↑(P.scaled s.val u.val v.val) - 2 ^ 25)| ≤ 2
  simp only [scaled_eq, scaled_y_eq, scaled_x_eq, scaled_z_eq, scaled_e_eq, h.1, Int.cast_sub, Int.cast_natCast] at b ⊢
  --> b : |X.N.nu s.val * (2⁻¹ ^ (X.unit u.val v.val % 64) * …) * √(P.g u.val) * √(P.g v.val)| ≤ 2
  --> ⊢ (long)
  generalize X.raw u v _ % _ = x, X.zero u v % _ = z, X.unit u v % _ = e, hn : ite (X.N.mu s = 1) _ 1518500249 = n at b
  --> x z e n : ℕ;  hn : (if X.N.mu s.val = 1 then 2 ^ 30 else 1518500249) = n
  --> b : |X.N.nu s.val * (2⁻¹ ^ e * (↑x - ↑z)) * √(P.g u.val) * √(P.g v.val)| ≤ 2
  --> ⊢ |2 ^ 24 * (X.N.nu s.val * (2⁻¹ ^ e * (↑x - ↑z)) * √(P.g u.val) * √(P.g v.val)) - (↑(if z < x then 2 ^ 25 + P.U.dist x z * 2 ^ (30 - e) / 2 ^ (e - 30) * P.root u.val / 2 ^ 30 * P.root v.val / 2 ^ 30 * n / 2 ^ 30 / 64 else 2 ^ 25 - P.U.dist x z * 2 ^ (30 - e) / 2 ^ (e - 30) * P.root u.val / 2 ^ 30 * P.root v.val / 2 ^ 30 * n / 2 ^ 30 / 64) - 2 ^ 25)| ≤ 2
  have step {x r a : ℝ} {m n : ℕ} (h : m ≤ x ∧ x ≤ m + a) (b : x ≤ 2 ^ 33) (g : r ≤ 3 / 2 ∧ n ≤ r * 2 ^ 30 ∧ r * 2 ^ 30 ≤ n + 1) :
      (m * n / 2 ^ 30 : ℕ) ≤ x * r ∧ x * r ≤ (m * n / 2 ^ 30 : ℕ) + (3 / 2 * a + 9) := by
    have : (m * n / 2 ^ 30 : ℕ) * 2 ^ 30 ≤ (m * n : ℝ) ∧ (m * n : ℝ) ≤ (m * n / 2 ^ 30 : ℕ) * 2 ^ 30 + 2 ^ 30 := by norm_cast; /-> ⊢ m * n / 2 ^ 30 * 2 ^ 30 ≤ m * n ∧ m * n ≤ m * n / 2 ^ 30 * 2 ^ 30 + 2 ^ 30 -/ omega
    have r0 : 0 ≤ r := by linarith [n.cast_nonneg (α := ℝ)]
    constructor
    --> ⊢ ↑(m * n / 2 ^ 30) ≤ x * r
    · linarith [mul_le_mul_of_nonneg_left g.2.1 m.cast_nonneg, mul_le_mul_of_nonneg_left h.1 r0]
    --> ⊢ x * r ≤ ↑(m * n / 2 ^ 30) + (3 / 2 * a + 9)
    · linarith [mul_le_mul_of_nonneg_left g.2.2 m.cast_nonneg, mul_le_mul_of_nonneg_left g.1 (sub_nonneg.2 h.1)]
  have nu : 1 ≤ X.N.nu s ∧ X.N.nu s ≤ 3 / 2 ∧ n ≤ X.N.nu s * 2 ^ 30 ∧ X.N.nu s * 2 ^ 30 ≤ n + 1 := by
    rw [← div_le_iff₀ (by simp), ← le_div_iff₀ (by simp), ← hn, MaNet.nu]
    --> ⊢ 1 ≤ √↑(X.N.mu s.val) ∧ √↑(X.N.mu s.val) ≤ 3 / 2 ∧ ↑(if X.N.mu s.val = 1 then 2 ^ 30 else 1518500249) / 2 ^ 30 ≤ √↑(X.N.mu s.val) ∧ √↑(X.N.mu s.val) ≤ (↑(if X.N.mu s.val = 1 then 2 ^ 30 else 1518500249) + 1) / 2 ^ 30
    obtain e | e := X.N.mu_cases s <;> norm_num [e, Real.sqrt_le_iff, Real.le_sqrt]
  obtain ⟨y, hy⟩ : ∃ y : ℝ, y = (P.U.dist x z * 2 ^ (30 - e) : ℕ) / (2 ^ (e - 30) : ℕ) := ⟨_, rfl⟩
  have y0 : 0 ≤ y := hy ▸ by positivity
  have f := And.intro (Nat.floor_le y0) (Nat.lt_floor_add_one y).le
  --> f : ↑⌊y⌋₊ ≤ y ∧ y ≤ ↑⌊y⌋₊ + 1
  rw [congrArg Nat.floor hy, Nat.floor_div_eq_div] at f
  --> f : ↑(P.U.dist x z * 2 ^ (30 - e) / 2 ^ (e - 30)) ≤ y ∧ y ≤ ↑(P.U.dist x z * 2 ^ (30 - e) / 2 ^ (e - 30)) + 1
  replace hy : y = 2 ^ 30 * (2⁻¹ ^ e * |(x - z : ℝ)|) := by
    rw [hy, ← P.U.dist_spec, inv_pow]; push_cast; field_simp
    --> ⊢ ↑(P.U.dist x z) * 2 ^ (30 - e) * 2 ^ e = ↑(P.U.dist x z) * 2 ^ (e - 30) * 2 ^ 30
    rw [mul_assoc, mul_assoc, ← pow_add, ← pow_add]; congr 2; /-> ⊢ 30 - e + e = e - 30 + 30 -/ omega
  obtain ⟨-, u0, u1⟩ := h.root u
  --> u0 : 1 / 2 ≤ √(P.g u.val)
  --> u1 : √(P.g u.val) ≤ 3 / 2 ∧ ↑(P.root u.val) ≤ √(P.g u.val) * 2 ^ 30 ∧ √(P.g u.val) * 2 ^ 30 ≤ ↑(P.root u.val) + 1
  obtain ⟨-, v0, v1⟩ := h.root v
  --> v0 : 1 / 2 ≤ √(P.g v.val)
  --> v1 : √(P.g v.val) ≤ 3 / 2 ∧ ↑(P.root v.val) ≤ √(P.g v.val) * 2 ^ 30 ∧ √(P.g v.val) * 2 ^ 30 ≤ ↑(P.root v.val) + 1
  replace b : y * √(P.g u) * √(P.g v) * X.N.nu s ≤ 2 ^ 31 := by
    simp only [abs_mul, abs_of_nonneg (Real.sqrt_nonneg _), MaNet.nu, abs_pow, abs_inv, abs_two, hy] at b ⊢; /-> b : √↑(X.N.mu s.val) * (2⁻¹ ^ e * |↑x - ↑z|) * √(P.g u.val) * √(P.g v.val) ≤ 2  ⊢ 2 ^ 30 * (2⁻¹ ^ e * |↑x - ↑z|) * √(P.g u.val) * √(P.g v.val) * √↑(X.N.mu s.val) ≤ 2 ^ 31 -/ linarith
  have b1 := (le_mul_of_one_le_right (by positivity) nu.1).trans b
  --> b1 : y * √(P.g u.val) * √(P.g v.val) ≤ 2 ^ 31
  have b2 : y * √(P.g u) * (1 / 2) ≤ 2 ^ 31 := by grw [v0, b1]
  have f := step (step (step f (by grw [← u0] at b2; linarith) u1) (by linarith) v1) (by linarith) nu.2
  --> f : ↑(P.U.dist x z * 2 ^ (30 - e) / 2 ^ (e - 30) * P.root u.val / 2 ^ 30 * P.root v.val / 2 ^ 30 * n / 2 ^ 30) ≤ y * √(P.g u.val) * √(P.g v.val) * X.N.nu s.val ∧ y * √(P.g u.val) * √(P.g v.val) * X.N.nu s.val ≤ ↑(P.U.dist x z * 2 ^ (30 - e) / 2 ^ (e - 30) * P.root u.val / 2 ^ 30 * P.root v.val / 2 ^ 30 * n / 2 ^ 30) + (3 / 2 * (3 / 2 * (3 / 2 * 1 + 9) + 9) + 9)
  generalize _ * n / 2 ^ 30 = m at f
  --> m : ℕ;  f : ↑m ≤ … ∧ … ≤ ↑m + …
  --> ⊢ |… - (↑(if z < x then 2 ^ 25 + m / 64 else 2 ^ 25 - m / 64) - 2 ^ 25)| ≤ 2
  have : (m / 64 : ℕ) * 64 ≤ (m : ℝ) ∧ (m : ℝ) ≤ (m / 64 : ℕ) * 64 + 64 := by norm_cast; /-> ⊢ m / 64 * 64 ≤ m ∧ m ≤ m / 64 * 64 + 64 -/ omega
  rw [abs_le]
  --> ⊢ -2 ≤ … ∧ 2 ^ 24 * (X.N.nu s.val * (2⁻¹ ^ e * (↑x - ↑z)) * √(P.g u.val) * √(P.g v.val)) - (↑(if z < x then 2 ^ 25 + m / 64 else 2 ^ 25 - m / 64) - 2 ^ 25) ≤ 2
  split_ifs with c <;> rify at c
  --> c : ↑z < ↑x  ⊢ -2 ≤ … - (↑(2 ^ 25 + m / 64) - 2 ^ 25) ∧ … - (↑(2 ^ 25 + m / 64) - 2 ^ 25) ≤ 2
  · rw [hy, abs_of_nonneg (by linarith)] at f
    --> f : ↑m ≤ 2 ^ 30 * (2⁻¹ ^ e * (↑x - ↑z)) * √(P.g u.val) * √(P.g v.val) * X.N.nu s.val ∧ 2 ^ 30 * (2⁻¹ ^ e * (↑x - ↑z)) * √(P.g u.val) * √(P.g v.val) * X.N.nu s.val ≤ …
    push_cast; /-> ⊢ -2 ≤ … - (33554432 + ↑(m / 64) - 2 ^ 25) ∧ … - (33554432 + ↑(m / 64) - 2 ^ 25) ≤ 2 -/ constructor <;> linarith only [f, this]
  --> c : ¬↑z < ↑x  ⊢ -2 ≤ … - (↑(2 ^ 25 - m / 64) - 2 ^ 25) ∧ … - (↑(2 ^ 25 - m / 64) - 2 ^ 25) ≤ 2
  · rw [Nat.cast_sub (Nat.cast_le (α := ℝ) |>.1 (by push_cast; /-> ⊢ ↑(m / 64) ≤ 33554432 -/ linarith only [f, this, b]))]
    --> ⊢ -2 ≤ … - (↑(2 ^ 25) - ↑(m / 64) - 2 ^ 25) ∧ … - (↑(2 ^ 25) - ↑(m / 64) - 2 ^ 25) ≤ 2
    rw [hy, abs_of_nonpos (by linarith)] at f
    --> f : ↑m ≤ 2 ^ 30 * (2⁻¹ ^ e * -(↑x - ↑z)) * √(P.g u.val) * √(P.g v.val) * X.N.nu s.val ∧ 2 ^ 30 * (2⁻¹ ^ e * -(↑x - ↑z)) * √(P.g u.val) * √(P.g v.val) * X.N.nu s.val ≤ …
    push_cast; /-> ⊢ -2 ≤ … - (33554432 - ↑(m / 64) - 2 ^ 25) ∧ … - (33554432 - ↑(m / 64) - 2 ^ 25) ≤ 2 -/ constructor <;> linarith only [f, this]

theorem total (e : ℕ) (lt : e < 2 ∧ l < 3 ∧ q < 5) :
    (∑ v ∈ fib group q, ∑ u ∈ cs Ix.val l, if e = 0 then B default u v ^ 2 else ∑ s, B s u v ^ 2) * 2 ^ 30 ≤ (min (P.total e l q) (2 ^ 32) : ℕ) := by
  have t := P.totals (e + 2 * q + 10 * l) (by omega)
  --> t : P.mass ((e + 2 * q + 10 * l) % 2) ((e + 2 * q + 10 * l) / 10) ((e + 2 * q + 10 * l) / 2 % 5) * ↑(2 ^ 30) ≤ ↑(min (P.total ((e + 2 * q + 10 * l) % 2) ((e + 2 * q + 10 * l) / 10) ((e + 2 * q + 10 * l) / 2 % 5)) (2 ^ 32))
  rw [show (_ + 10 * l) % 2 = e by omega, show (_ + 10 * l) / 10 = l by omega, show (_ + 10 * l) / 2 % 5 = q by omega, P.mass_eq, h.1] at t
  --> t : (∑ i ∈ range (if q = 0 then 1 else X.C.most - q / 4), |P.g (q + 4 * i)| * ∑ j ∈ range (P.U.count l X.C.top), P.term e (l + 2 * j) (q + 4 * i)) * ↑(2 ^ 30) ≤ ↑(min (P.total e l q) (2 ^ 32))
  refine le_trans (mul_le_mul_of_nonneg_right ?_ (by simp)) (Nat.cast_pow (α := ℝ) 2 30 ▸ t)
  --> ⊢ … ≤ ∑ i ∈ range (if q = 0 then 1 else X.C.most - q / 4), |P.g (q + 4 * i)| * ∑ j ∈ range (P.U.count l X.C.top), P.term e (l + 2 * j) (q + 4 * i)
  have s {F : X.C.Ix → ℝ} {s t} {f : ℕ → ℕ} (G : ℕ → ℝ) (c : ∀ i ∈ s, ∃ j ∈ t, f j = i.1) (h0 : ∀ i, 0 ≤ G i) (e : ∀ i, F i ≤ G i) :
      Finset.sum s F ≤ ∑ j ∈ t, G (f j) := (sum_le_of_inj Ix.inj (fun x hx => mem_image.2 (c x hx)) e h0).trans (sum_image_le_of_nonneg fun i _ => h0 i)
  have t (u v : X.C.Ix) : P.term e u v = P.g u * if e = 0 then X.B default u v ^ 2 else ∑ s, X.B s u v ^ 2 := by
    have x : sector (default : X.N.S.Ix) = sector u ^^^ sector v ↔ u.1 % 4 = v.1 % 4 :=
      (by decide : ∀ a b : Fin 4, 0 = a ^^^ b ↔ a.1 = b.1) (sector u) (sector v)
    rw [P.term_eq, P.Q.sq_spec h.1]; split <;> rename_i z
    --> z : e = 0 ∧ u.val % 4 ≠ v.val % 4 ∨ P.Q.live u.val v.val = 0
    --> ⊢ 0 = P.g u.val * if e = 0 then X.B default u v ^ 2 else ∑ s, X.B s u v ^ 2
    · rcases z with z | z
      --> z : e = 0 ∧ u.val % 4 ≠ v.val % 4
      · simp [z, X.B_zero (x.not.2 z.2)]
      --> z : P.Q.live u.val v.val = 0
      have := P.Q.dead z
      --> this : P.Q.sq u.val v.val = 0
      simp [P.Q.sq_spec h.1, sum_eq_zero_iff_of_nonneg, sq_nonneg] at this
      --> this : ∀ (i : X.N.S.Ix), X.B i u v = 0
      simp [this]
    --> z : ¬(e = 0 ∧ u.val % 4 ≠ v.val % 4 ∨ P.Q.live u.val v.val = 0)
    --> ⊢ (P.g u.val * if e = 0 then P.Q.entry u.val v.val 0 ^ 2 else ∑ s, X.B s u v ^ 2) = …
    split_ifs; swap; /-> h✝ : ¬e = 0  ⊢ P.g u.val * ∑ s, X.B s u v ^ 2 = P.g u.val * ∑ s, X.B s u v ^ 2 -/ rfl
    --> h✝ : e = 0  ⊢ P.g u.val * P.Q.entry u.val v.val 0 ^ 2 = P.g u.val * X.B default u v ^ 2
    simp [P.Q.entry_spec h.1 (x.2 (by omega)), show (default : X.N.S.Ix).1 = 0 from rfl, h.1 ▸ P.roots.1]
  have t0 (u v) : 0 ≤ P.term e u v := by
    by_cases z : X.len (min u v) (max u v) = 0; /-> z : X.len (min u v) (max u v) = 0 -/ simp [P.term_eq, P.Q.live_eq, P.Q.column_eq, P.Q.clipped_eq, h.1, z]
    --> z : ¬X.len (min u v) (max u v) = 0
    have l (w) (e : w = u ∨ w = v) : w / 4 < X.C.n (w % 4) := by grind [X.len_eq (min u v) (max u v), X.C.has_eq w]
    exact (mul_nonneg (h.root _).1 (by positivity)).trans_eq (t ⟨u, l _ (by simp)⟩ ⟨v, l _ (by simp)⟩).symm
  refine s (fun v => |P.g v| * ∑ j ∈ _, P.term e (l + 2 * j) v) (fun v hv => ⟨(v - q) / 4, ?_⟩)
    (fun _ => mul_nonneg (by simp) (sum_nonneg fun _ _ => t0 ..)) fun v => ?_
  --> v : X.C.Ix;  hv : v ∈ fib group q
  --> ⊢ (v.val - q) / 4 ∈ range (if q = 0 then 1 else X.C.most - q / 4) ∧ q + 4 * ((v.val - q) / 4) = v.val
  · have := v.lt_most; simp [group] at hv ⊢; /-> this : v.val / 4 < X.C.most;  hv : min v.val ((v.val + 3) % 4 + 1) = q  ⊢ ((v.val - q) / 4 < if q = 0 then 1 else X.C.most - q / 4) ∧ q + 4 * ((v.val - q) / 4) = v.val -/ split <;> omega
  --> v : X.C.Ix
  --> ⊢ (∑ u ∈ cs Ix.val l, …) ≤ |P.g v.val| * ∑ j ∈ range (P.U.count l X.C.top), P.term e (l + 2 * j) v.val
  rw [mul_sum]
  --> ⊢ … ≤ ∑ i ∈ range (P.U.count l X.C.top), |P.g v.val| * P.term e (l + 2 * i) v.val
  refine s (|P.g v| * P.term e · v) (fun u hu => P.U.count_spec u.lt_top (mem_fib.1 hu :)) (fun _ => mul_nonneg (by simp) (t0 ..)) fun u => ?_
  --> u : X.C.Ix
  --> ⊢ (if e = 0 then B default u v ^ 2 else ∑ s, B s u v ^ 2) ≤ |P.g v.val| * P.term e u.val v.val
  simp only [t, h.2, mul_pow, Real.sq_sqrt (h.root _).1, abs_of_nonneg (h.root _).1, ← sum_mul]
  --> ⊢ (if e = 0 then X.B default u v ^ 2 * P.g u.val * P.g v.val else (∑ i, X.B i u v ^ 2) * P.g u.val * P.g v.val) ≤ P.g v.val * (P.g u.val * if e = 0 then X.B default u v ^ 2 else ∑ s, X.B s u v ^ 2)
  split <;> linarith

theorem small (s u v) : |B s u v| ≤ 2 := by
  have t := h.total (l := cl u) (q := group v) 1 (by unfold cl group; /-> ⊢ 1 < 2 ∧ min u.val (2 - u.val % 2) < 3 ∧ min v.val ((v.val + 3) % 4 + 1) < 5 -/ omega)
  --> t : (∑ v ∈ fib group (group v), ∑ u ∈ cs Ix.val (cl u.val), if 1 = 0 then B default u v ^ 2 else ∑ s, B s u v ^ 2) * 2 ^ 30 ≤ ↑(min (P.total 1 (cl u.val) (group v)) (2 ^ 32))
  grw [min_le_right, ← single_le_sum (a := v) (fun _ _ => by positivity) (by simp), ← single_le_sum (a := u) (fun _ _ => by positivity) (by simp),
    if_neg one_ne_zero, ← single_le_sum (a := s) (fun _ _ => by positivity) (by simp)] at t
  --> t : B s u v ^ 2 * 2 ^ 30 ≤ ↑(2 ^ 32)
  exact abs_le_of_sq_le_sq (by push_cast at t; linarith) (by simp)

theorem core (l : ℕ) (lt : l < 3 ∧ q < 5 ∧ d < 5) : ∃ x ≥ 0,
    (∑ v ∈ fib group q, ∑ u ∈ cs Ix.val l, ∑ s ∈ fib (P.cls ·.1) d, B s u v ^ 2) * 2 ^ 30 = (P.core (25 * l + 5 * q + d) % 2 ^ 32 : ℕ) + x ∧
    Blk (fun i j => B i.2 i.1 j) (cs Ix.val l ×ˢ fib (P.cls ·.1) d) (fib group q) √(((P.core (25 * l + 5 * q + d) / 2 ^ 32 : ℕ) + x) / 2 ^ 30) := by
  generalize hj : 25 * l + 5 * q + d = j
  --> j : ℕ;  hj : 25 * l + 5 * q + d = j
  --> ⊢ ∃ x ≥ 0, … = ↑(P.core j % 2 ^ 32) + x ∧ Blk (fun i j => B i.2 i.1 j) … (fib group q) √((↑(P.core j / 2 ^ 32) + x) / 2 ^ 30)
  have L (job) (hj : job < 150) : ∃ f : ℕ → X.C.Ix × X.N.S.Ix, Set.InjOn f (range (P.count job)) ∧ ∀ i ∈ range (P.count job),
      (P.item job i % 2 ^ 16 = (f i).1 ∧ P.item job i / 2 ^ 16 = (f i).2) ∧
      (job % 2 = 0 ∧ (f i).2.1 = 0 ∧ group (f i).1 = job / 10 % 5 ∨ job % 2 = 1 ∧ cl (f i).1 = job / 50 ∧ P.cls (f i).2 = job / 2 % 5) := by
    have a (i) (hi : i ∈ range _) := (P.lists job hj i (mem_range.1 hi)).2
    --> a : ∀ i ∈ range (P.count job), P.fits job (P.item job i / 2 ^ 16) (P.item job i % 2 ^ 16) ≠ 0
    simp only [P.fits_eq, h.1, ite_ne_right_iff, mul_ne_zero_iff, P.U.cl_eq] at a
    --> a : ∀ i ∈ range (P.count job), (job % 2 = 0 ∧ P.item job i / 2 ^ 16 = 0 ∧ min (P.item job i % 2 ^ 16) ((P.item job i % 2 ^ 16 + 3) % 4 + 1) = job / 10 % 5 ∨ job % 2 = 1 ∧ min (P.item job i % 2 ^ 16) (2 - P.item job i % 2 ^ 16 % 2) = job / 50 ∧ P.cls (P.item job i / 2 ^ 16) = job / 2 % 5) ∧ X.C.has (P.item job i % 2 ^ 16) ≠ 0 ∧ X.N.S.has (P.item job i / 2 ^ 16) ≠ 0
    have (S : MaSpace) (u) (h : S.has u ≠ 0) : ∃ i : S.Ix, i.1 = u := ⟨⟨u, by rw [has_eq] at h; omega⟩, rfl⟩
    choose! f e using this
    --> f : (S : MaSpace) → ℕ → S.Ix;  e : ∀ (S : MaSpace) (u : ℕ), S.has u ≠ 0 → (f S u).val = u
    refine ⟨fun i => (f _ (P.item job i % 2 ^ 16), f _ (P.item job i / 2 ^ 16)), fun i hi k hk z => ?_, fun i hi => ?_⟩
    --> i : ℕ;  hi : i ∈ ↑(range (P.count job));  k : ℕ;  hk : k ∈ ↑(range (P.count job))
    --> z : (fun i => (f X.C (P.item job i % 2 ^ 16), f X.N.S (P.item job i / 2 ^ 16))) i = (fun i => (f X.C (P.item job i % 2 ^ 16), f X.N.S (P.item job i / 2 ^ 16))) k
    --> ⊢ i = k
    · simp only [Prod.ext_iff, Ix.ext_iff, e, (a i hi).2, (a k hk).2, ne_eq, not_false_iff] at z
      --> z : P.item job i % 2 ^ 16 = P.item job k % 2 ^ 16 ∧ P.item job i / 2 ^ 16 = P.item job k / 2 ^ 16
      exact (strictMonoOn_Iic_of_lt_succ (ψ := P.item job) fun i hi => (P.lists job hj i hi).1).injOn (mem_range_le hi) (mem_range_le hk) (by omega)
    --> i : ℕ;  hi : i ∈ range (P.count job)  ⊢ (long)
    simpa only [group, cl, e _ _ (a i hi).2.1, e _ _ (a i hi).2.2, true_and] using (a i hi).1
  obtain ⟨f, fi, hf⟩ := L (2 * j) (by omega)
  --> f : ℕ → X.C.Ix × X.N.S.Ix;  fi : Set.InjOn f ↑(range (P.count (2 * j)))
  --> hf : ∀ i ∈ range (P.count (2 * j)), (P.item (2 * j) i % 2 ^ 16 = (f i).1.val ∧ P.item (2 * j) i / 2 ^ 16 = (f i).2.val) ∧ (2 * j % 2 = 0 ∧ (f i).2.val = 0 ∧ group (f i).1 = 2 * j / 10 % 5 ∨ 2 * j % 2 = 1 ∧ cl (f i).1.val = 2 * j / 50 ∧ P.cls (f i).2.val = 2 * j / 2 % 5)
  obtain ⟨g, gi, hg⟩ := L (2 * j + 1) (by omega)
  --> g : ℕ → X.C.Ix × X.N.S.Ix;  gi : Set.InjOn g ↑(range (P.count (2 * j + 1)))
  --> hg : ∀ i ∈ range (P.count (2 * j + 1)), (P.item (2 * j + 1) i % 2 ^ 16 = (g i).1.val ∧ P.item (2 * j + 1) i / 2 ^ 16 = (g i).2.val) ∧ ((2 * j + 1) % 2 = 0 ∧ (g i).2.val = 0 ∧ group (g i).1 = (2 * j + 1) / 10 % 5 ∨ (2 * j + 1) % 2 = 1 ∧ cl (g i).1.val = (2 * j + 1) / 50 ∧ P.cls (g i).2.val = (2 * j + 1) / 2 % 5)
  obtain ⟨F, N, hN, b⟩ := P.core_spec (M := fun i k => B (g k).2 (g k).1 (f i).1) j fun i hi k hk => by
    --> i : ℕ;  hi : i < P.count (2 * j);  k : ℕ;  hk : k < P.count (2 * j + 1)
    --> ⊢ |(fun i k => 2 ^ 24 * B (g k).2 (g k).1 (f i).1) i k - (↑((P.core_a j).fix i k) - 2 ^ 25)| ≤ 2 ∧ (P.core_a j).fix i k < 2 ^ 32
    have e := hf i (by simpa)
    --> e : (P.item (2 * j) i % 2 ^ 16 = (f i).1.val ∧ P.item (2 * j) i / 2 ^ 16 = (f i).2.val) ∧ (2 * j % 2 = 0 ∧ (f i).2.val = 0 ∧ group (f i).1 = 2 * j / 10 % 5 ∨ 2 * j % 2 = 1 ∧ cl (f i).1.val = 2 * j / 50 ∧ P.cls (f i).2.val = 2 * j / 2 % 5)
    simp only [core_a_fix_eq, (hg k (by simpa)).1, show P.item (2 * j) i = (f i).1 by omega]
    --> ⊢ |2 ^ 24 * B (g k).2 (g k).1 (f i).1 - (↑(P.fix (g k).2.val (g k).1.val (f i).1.val) - 2 ^ 25)| ≤ 2 ∧ P.fix (g k).2.val (g k).1.val (f i).1.val < 2 ^ 32
    have s := h.small (g k).2 (g k).1 (f i).1
    --> s : |B (g k).2 (g k).1 (f i).1| ≤ 2
    have t := h.fix _ _ _ s
    --> t : |2 ^ 24 * B (g k).2 (g k).1 (f i).1 - (↑(P.fix (g k).2.val (g k).1.val (f i).1.val) - 2 ^ 25)| ≤ 2
    exact ⟨t, by rify; /-> ⊢ ↑(P.fix (g k).2.val (g k).1.val (f i).1.val) < 2 ^ 32 -/ linarith only [abs_le.1 s, abs_le.1 t]⟩
  --> F : ↑(P.core j % 2 ^ 32) ≤ 2 ^ 30 * ∑ i ∈ range (P.count (2 * j)), ∑ k ∈ range (P.count (2 * j + 1)), B (g k).2 (g k).1 (f i).1 ^ 2
  --> N : ℝ;  hN : 2 ^ 30 * N ^ 2 ≤ ↑(P.core j / 2 ^ 32)
  --> b : Blk (fun i k => B (g k).2 (g k).1 (f i).1) (range (P.count (2 * j))) (range (P.count (2 * j + 1))) N
  obtain ⟨x, x0, ex, b⟩ := more (M := fun i k => B i.2 i.1 (f k).1) (s := cs Ix.val l ×ˢ fib (P.cls ·.1) d) gi
    (fun i hi => by have := (hg i hi).2; simp; omega) b.flip
  --> x : ℝ;  x0 : x ≥ 0
  --> ex : ∑ i ∈ cs Ix.val l ×ˢ fib (fun x => P.cls x.val) d, ∑ j ∈ range (P.count (2 * j)), B i.2 i.1 (f j).1 ^ 2 = ∑ j_1 ∈ range (P.count (2 * j)), ∑ i ∈ range (P.count (2 * j + 1)), B (g i).2 (g i).1 (f j_1).1 ^ 2 + x
  --> b : Blk (fun i k => B i.2 i.1 (f k).1) (cs Ix.val l ×ˢ fib (fun x => P.cls x.val) d) (range (P.count (2 * j))) √(N ^ 2 + x)
  obtain ⟨y, y0, ey, b⟩ := more (M := fun v (i : _ × _) => B i.2 i.1 v) (s := fib group q) (f := fun i => (f i).1)
    (fun i hi k hk e => fi hi hk (Prod.ext e (by have := (hf i hi).2; have := (hf k hk).2; ext; omega))) (fun i hi => by have := (hf i hi).2; simp; omega) b.flip
  --> y : ℝ;  y0 : y ≥ 0
  --> ey : ∑ i ∈ fib group q, ∑ j ∈ cs Ix.val l ×ˢ fib (fun x => P.cls x.val) d, B j.2 j.1 i ^ 2 = ∑ j_1 ∈ cs Ix.val l ×ˢ fib (fun x => P.cls x.val) d, ∑ i ∈ range (P.count (2 * j)), B j_1.2 j_1.1 (f i).1 ^ 2 + y
  --> b : Blk (fun v i => B i.2 i.1 v) (fib group q) … √(√(N ^ 2 + x) ^ 2 + y)
  simp only [ex] at ey
  --> ey : … = ∑ j_1 ∈ range (P.count (2 * j)), ∑ i ∈ range (P.count (2 * j + 1)), B (g i).2 (g i).1 (f j_1).1 ^ 2 + x + y
  simp only [sum_product] at ey
  --> ey : ∑ x ∈ fib group q, ∑ x_1 ∈ cs Ix.val l, ∑ x_2 ∈ fib (fun x => P.cls x.val) d, B x_2 x_1 x ^ 2 = …
  obtain ⟨z, z0, ez⟩ := exists_nonneg_add_of_le F
  --> z : ℝ;  z0 : 0 ≤ z
  --> ez : ↑(P.core j % 2 ^ 32) + z = 2 ^ 30 * ∑ i ∈ range (P.count (2 * j)), ∑ k ∈ range (P.count (2 * j + 1)), B (g k).2 (g k).1 (f i).1 ^ 2
  exact ⟨(x + y) * 2 ^ 30 + z, by positivity, by linarith,
    b.flip.mono (Real.sqrt_le_sqrt (by rw [Real.sq_sqrt (by positivity)]; /-> ⊢ N ^ 2 + x + y ≤ (↑(P.core j / 2 ^ 32) + ((x + y) * 2 ^ 30 + z)) / 2 ^ 30 -/ linarith))⟩

variable (hc : ∀ s : X.N.S.Ix, P.cls s < 5 ∧ cl (P.cls s) = cl s)
include hc

theorem square (lt : l < 3 ∧ q < 5 ∧ d < 5) :
    Blk (fun i j => B i.2 i.1 j) (cs Ix.val l ×ˢ fib (P.cls ·.1) d) (fib group q) √(P.square l q d / 2 ^ 30) := by
  choose! x x0 e b using fun d (hd : d < 5) => h.core l ⟨lt.1, lt.2.1, hd⟩
  --> x : ℕ → ℝ;  x0 : ∀ d < 5, x d ≥ 0
  --> e : ∀ d < 5, (∑ v ∈ fib group q, ∑ u ∈ cs Ix.val l, ∑ s ∈ fib (fun x => P.cls x.val) d, B s u v ^ 2) * 2 ^ 30 = ↑(P.core (25 * l + 5 * q + d) % 2 ^ 32) + x d
  --> b : ∀ d < 5, Blk (fun i j => B i.2 i.1 j) (cs Ix.val l ×ˢ fib (fun x => P.cls x.val) d) (fib group q) √((↑(P.core (25 * l + 5 * q + d) / 2 ^ 32) + x d) / 2 ^ 30)
  refine (b d lt.2.2).mono (Real.sqrt_le_sqrt ?_)
  --> ⊢ (↑(P.core (25 * l + 5 * q + d) / 2 ^ 32) + x d) / 2 ^ 30 ≤ ↑(P.square l q d) / 2 ^ 30
  have t := h.total (l := l) (q := q) (min d 1) (by omega)
  --> t : (∑ v ∈ fib group q, ∑ u ∈ cs Ix.val l, if min d 1 = 0 then B default u v ^ 2 else ∑ s, B s u v ^ 2) * 2 ^ 30 ≤ ↑(min (P.total (min d 1) l q) (2 ^ 32))
  have s (a b : ℕ) : a - b ≤ ((a - b : ℕ) : ℝ) := by rw [sub_le_iff_le_add]; norm_cast; /-> ⊢ a ≤ a - b + b -/ omega
  have r (c) (h : c ∈ range (if d = 0 then 1 else 5)) : c < 5 := (mem_range.1 h).trans_le (by split <;> simp)
  grw [P.square_eq, Nat.cast_add, ← s, ← min_le_left (P.total ..) (2 ^ 32), ← t, single_le_sum (a := d) (fun c h => x0 c (r c h)) (by split <;> simp [*])]
  --> ⊢ (… + ∑ x_1 ∈ range (if d = 0 then 1 else 5), x x_1) / 2 ^ 30 ≤ (↑(P.core (25 * l + 5 * q + d) / 2 ^ 32) + ((∑ v ∈ fib group q, ∑ u ∈ cs Ix.val l, if min d 1 = 0 then B default u v ^ 2 else ∑ s, B s u v ^ 2) * 2 ^ 30 - ↑(∑ c ∈ range (if d = 0 then 1 else 5), P.core (25 * l + 5 * q + c) % 2 ^ 32))) / 2 ^ 30
  gcongr
  --> ⊢ ∑ x_1 ∈ range (if d = 0 then 1 else 5), x x_1 ≤ (∑ v ∈ fib group q, ∑ u ∈ cs Ix.val l, if min d 1 = 0 then B default u v ^ 2 else ∑ s, B s u v ^ 2) * 2 ^ 30 - ↑(∑ c ∈ range (if d = 0 then 1 else 5), P.core (25 * l + 5 * q + c) % 2 ^ 32)
  rw [le_sub_iff_add_le', Nat.cast_sum, ← sum_add_distrib, ← sum_congr rfl fun c h => e c (r c h), ← sum_mul]
  --> ⊢ (∑ i ∈ range (if d = 0 then 1 else 5), ∑ v ∈ fib group q, ∑ u ∈ cs Ix.val l, ∑ s ∈ fib (fun x => P.cls x.val) i, B s u v ^ 2) * 2 ^ 30 ≤ …
  simp only [sum_comm (s := range _)]
  --> ⊢ (∑ x ∈ fib group q, ∑ y ∈ cs Ix.val l, ∑ x_1 ∈ range (if d = 0 then 1 else 5), ∑ s ∈ fib (fun x => P.cls x.val) x_1, B s y x ^ 2) * 2 ^ 30 ≤ …
  gcongr
  --> x0 : ∀ d < 5, x✝ d ≥ 0;  e : ∀ d < 5, … = … + x✝ d
  --> b : ∀ d < 5, Blk (fun i j => B i.2 i.1 j) … (fib group q) √((… + x✝ d) / 2 ^ 30);  x : X.C.Ix
  --> a✝¹ : x ∈ fib group q;  y : X.C.Ix;  a✝ : y ∈ cs Ix.val l
  --> ⊢ … ≤ if min d 1 = 0 then B default y x ^ 2 else ∑ s, B s y x ^ 2
  simp only [fib, sum_fiberwise_eq_sum_filter]
  --> ⊢ ∑ s with P.cls s.val ∈ range (if d = 0 then 1 else 5), B s y x ^ 2 ≤ …
  by_cases z : d = 0 <;> simp [z, hc]
  --> z : d = 0  ⊢ ∑ x_1 with P.cls x_1.val = 0, B x_1 y x ^ 2 ≤ B default y x ^ 2
  have e (s : X.N.S.Ix) : P.cls s = 0 ↔ s = default := (cl_inj.1 (hc s).2).2.trans (Ix.ext_iff (y := default)).symm
  simp [e, sum_filter]

theorem fits : P.Fits B (P.cls ·.1) Ix.val := by
  have x (s u v) (z : B s u v ≠ 0) : s.1 % 4 = X.C.xor u v ∧ P.cls s % 2 = s % 2 :=
    ⟨by rw [xor_val, ← not_imp_comm.1 X.B_zero (left_ne_zero_of_mul (left_ne_zero_of_mul (h.2 .. ▸ z)))]; rfl, (cl_inj.1 (hc s).2).1⟩
  simp only [xor_eq] at x
  --> x : ∀ (s : X.N.S.Ix) (u v : X.C.Ix), B s u v ≠ 0 → s.val % 4 = (u.val % 2 + v.val % 2) % 2 + (u.val / 2 + v.val / 2) % 2 * 2 ∧ P.cls s.val % 2 = s.val % 2
  have par (s) : HasPar Ix.val Ix.val (P.cls s.1) (B s) := fun u v z => by have := x _ _ _ z; /-> s : X.N.S.Ix;  u v : X.C.Ix;  z : B s u v ≠ 0;  this : s.val % 4 = (u.val % 2 + v.val % 2) % 2 + (u.val / 2 + v.val / 2) % 2 * 2 ∧ P.cls s.val % 2 = s.val % 2  ⊢ (P.cls s.val + u.val + v.val) % 2 = 0 -/ omega
  refine ⟨par, fun _ _ _ _ => by ext; omega, fun k => ?_, fun l r d hd => ?_⟩
  --> k : ℕ  ⊢ (∑ v, ∑ u, if (u.val + v.val) % 2 = k then ∑ s, B s u v ^ 2 else 0) ≤ P.fro k
  · rw [P.fro_eq, le_div_iff₀ (by simp), sum_blocks (n := 3) (m := 5)]
    --> ⊢ … * ↑(2 ^ 30) ≤ ↑(∑ i ∈ range 3, ∑ k_1 ∈ range 5, if (i * 5 + k_1) % 2 = k then P.total 1 ((i * 5 + k_1) / 5) ((i * 5 + k_1) % 5) else 0)
    trans ∑ l ∈ range 3, ∑ q ∈ range 5, (∑ v ∈ fib group q, ∑ u ∈ cs Ix.val l, if (Ix.val u + Ix.val v) % 2 = k then ∑ s, B s u v ^ 2 else 0) * 2 ^ 30
    --> ⊢ … ≤ ∑ l ∈ range 3, ∑ q ∈ range 5, (∑ v ∈ fib group q, ∑ u ∈ cs Ix.val l, if (u.val + v.val) % 2 = k then ∑ s, B s u v ^ 2 else 0) * 2 ^ 30
    · simp only [← sum_mul, cs, fib, sum_fiberwise_of_maps_to (s := univ) (g := @group X) (t := range 5) (by simp [group]; /-> ⊢ ∀ (i : X.C.Ix), i.val < 5 ∨ (i.val + 3) % 4 + 1 < 5 -/ omega)]
      --> ⊢ … ≤ (∑ i ∈ range 3, ∑ v, ∑ u with cl u.val = i, …) * 2 ^ 30
      simp only [sum_comm (s := univ) (t := filter ..), sum_fiberwise_of_maps_to fun (u : X.C.Ix) _ => cl_lt u]
      --> ⊢ … ≤ (∑ y, ∑ x, if (y.val + x.val) % 2 = k then ∑ s, B s y x ^ 2 else 0) * 2 ^ 30
      rw [sum_comm]; /-> ⊢ … * ↑(2 ^ 30) ≤ (∑ y, ∑ x, if (y.val + x.val) % 2 = k then ∑ s, B s y x ^ 2 else 0) * 2 ^ 30 -/ norm_num
    --> ⊢ ∑ l ∈ range 3, ∑ q ∈ range 5, (∑ v ∈ fib group q, ∑ u ∈ cs Ix.val l, …) * 2 ^ 30 ≤ …
    push_cast
    --> ⊢ … ≤ ∑ x ∈ range 3, ∑ x_1 ∈ range 5, if (x * 5 + x_1) % 2 = k then ↑(P.total 1 ((x * 5 + x_1) / 5) ((x * 5 + x_1) % 5)) else 0
    gcongr with l hl q hq
    --> l : ℕ;  hl : l ∈ range 3;  q : ℕ;  hq : q ∈ range 5
    --> ⊢ … ≤ if (l * 5 + q) % 2 = k then ↑(P.total 1 ((l * 5 + q) / 5) ((l * 5 + q) % 5)) else 0
    rw [mem_range] at hl hq
    --> hl : l < 3;  hq : q < 5
    rw [sum_congr rfl fun v hv => sum_congr rfl fun u hu => if_congr (Q := (q + l * 5) % 2 = k) (by simp [group, cl] at hu hv; omega) rfl rfl]
    --> ⊢ (∑ v ∈ fib group q, ∑ u ∈ cs Ix.val l, if (q + l * 5) % 2 = k then ∑ s, B s u v ^ 2 else 0) * 2 ^ 30 ≤ …
    split_ifs <;> try first | omega | simp; done
    --> h✝¹ : (q + l * 5) % 2 = k;  h✝ : (l * 5 + q) % 2 = k
    --> ⊢ (∑ x ∈ fib group q, ∑ x_1 ∈ cs Ix.val l, ∑ s, B s x_1 x ^ 2) * 2 ^ 30 ≤ …
    exact (h.total 1 ⟨by simp, hl, hq⟩).trans (by grw [min_le_left]; apply le_of_eq; /-> ⊢ ↑(P.total 1 l q) = ↑(P.total 1 ((l * 5 + q) / 5) ((l * 5 + q) % 5)) -/ congr 2 <;> omega)
  --> l r d : ℕ;  hd : d < 5
  --> ⊢ Blk (fun i j => B i.2 i.1 j) (cs Ix.val l ×ˢ fib (fun x => P.cls x.val) d) (cs Ix.val r) (fx 1 (P.N l r d))
  by_cases z : l < 3 ∧ r < 3 ∧ (l + r + d) % 2 ≠ 1
  swap; /-> z : ¬(l < 3 ∧ r < 3 ∧ (l + r + d) % 2 ≠ 1) -/ exact .zero fun i hi j hj => not_imp_comm.1 (par _ _ _) (by simp [cl] at hi hj; /-> i : X.C.Ix × X.N.S.Ix;  j : X.C.Ix;  hi : min i.1.val (2 - i.1.val % 2) = l ∧ P.cls i.2.val = d;  hj : min j.val (2 - j.val % 2) = r  ⊢ ¬(P.cls i.2.val + i.1.val + j.val) % 2 = 0 -/ omega)
  --> z : l < 3 ∧ r < 3 ∧ (l + r + d) % 2 ≠ 1
  have b (q) (hq : q = r ∨ q = r + 2 * min r 1) := (h.square hc (l := l) (q := q) (d := d) (by omega)).mono (x := fx 1 (P.N l r d)) <| by
    --> q : ℕ;  hq : q = r ∨ q = r + 2 * min r 1  ⊢ √(↑(P.square l q d) / 2 ^ 30) ≤ fx 1 (P.N l r d)
    grw [P.N_eq, if_neg z.2.2, fx, ← P.U.le_root, Real.sqrt_le_left (by positivity), mul_pow, Real.sq_sqrt (by positivity),
      ← show P.square l q d ≤ max (P.square l r d) (P.square l (r + 2 * min r 1) d) by rcases hq with rfl | rfl <;> simp]
    --> ⊢ ↑(P.square l q d) / 2 ^ 30 ≤ (↑1 / 2 ^ 24) ^ 2 * ↑(2 ^ 18 * P.square l q d)
    push_cast; /-> ⊢ ↑(P.square l q d) / 2 ^ 30 ≤ (1 / 2 ^ 24) ^ 2 * (262144 * ↑(P.square l q d)) -/ linarith
  --> b : ∀ (q : ℕ), q = r ∨ q = r + 2 * min r 1 → Blk (fun i j => B i.2 i.1 j) (cs Ix.val l ×ˢ fib (fun x => P.cls x.val) d) (fib group q) (fx 1 (P.N l r d))
  refine .flip <| .split2 (·.1 / 2) (fun i => i.1.1 / 2 + i.2.1 / 2) (fun _ _ z => by have := x _ _ _ z; omega) fun q =>
    (b (if q = r / 2 then r else r + 2 * min r 1) (ite_eq_or_eq ..)).flip.comap id id (by simp) (hs := ?_)
  --> q : ℕ
  --> ⊢ ∀ i ∈ {i ∈ cs Ix.val r | i.val / 2 % 2 = q}, id i ∈ fib group (if q = r / 2 then r else r + 2 * min r 1)
  simp [group, cl]; intros; /-> i✝ : X.C.Ix;  a✝¹ : min i✝.val (2 - i✝.val % 2) = r;  a✝ : i✝.val / 2 % 2 = q  ⊢ min i✝.val ((i✝.val + 3) % 4 + 1) = if q = r / 2 then r else r + 2 * min r 1 -/ split <;> omega

end Reads
end KMps

end KMpsProof

end Ice
end

section -- Ice.KBoth
/-! What comp/KBoth.py proves (owners: helper1, helper6). -/

namespace Ice.KBoth
open Matrix Finset Blk
open scoped Bindings

variable {σ χ : Type*} [Fintype σ] [DecidableEq σ] [Fintype χ] [DecidableEq χ]
variable (P : KBoth) (a : Ten σ σ σ) (B : σ → Matrix χ χ ℝ) (c : χ → ℝ) (ps : σ → ℕ) (pc : χ → ℕ)

structure Ok : Prop where
  cert : Cert a B c
  ten : P.A.Fits P.k a ps
  mps : P.B.Fits B ps pc
  mu : P.mu ≤ z10 B c / z00 c
  lo : P.lo ≤ (kappa a B c).log
  g0 : gam0 B c ≤ P.g0

def Ladder (j : ℕ) (M : Matrix χ χ ℝ) (v : χ → ℝ) : Prop :=
  RelGap M v (P.gap j) ∧ (∀ t ≥ P.block j 2 2, PosGap M v t) ∧ ∀ L, 4 ≤ L → Even L → PExc pc M L (P.xe L) (P.xo L)

variable {P a B c ps pc}

theorem ka_pos (P : KBoth) : 0 < P.ka := P.ka_eq ▸ Real.exp_pos _

theorem ladder {M : Matrix χ χ ℝ} {v : χ → ℝ} {n} (j : Fin 4) (h : Par pc M v) (hp : Vac pc) (b : ∀ l r, Blk M (cs pc l) (cs pc r) (fx n (P.C.N j l r)))
    (hf : trace (M ^ 2) / (P.mu * P.ka ^ j.1) ^ 2 ≤ P.fro) (hv : P.mu * P.ka ^ j.1 ≤ mom M v 1 / mom M v 0)
    (e : n = (11 ^ P.k) ^ j.1 := by simp [pow_succ]) : P.Ladder pc j M v := by
  have e (l r) : P.block j l r = fx n (P.C.N j l r) / (P.mu * P.ka ^ j.1) := by norm_num [P.block_eq, fx, e]
  obtain ⟨-, m0, t, o⟩ := P.gaps
  --> m0 : 0 < P.mu;  t : P.th0 < 1 / 2;  o : P.odd ≤ 1
  have l : P.gap j ≤ P.th0 ∧ P.block j 1 1 ≤ P.odd := by fin_cases j <;> simp [P.th0_eq, P.th_eq, P.odd_eq]
  have g (θ) (h0 : P.gap j ≤ θ) (h1 : θ ≤ P.th0) := h.gaps (θ := θ) (φ := P.fro) hp b (by rwa [frob2_eq_trace, h.symm.eq, ← sq])
    (mul_pos m0 (pow_pos P.ka_pos _)) hv (by rwa [P.gap_eq, e, e] at h0) (by linarith) (e 1 1 ▸ l.2) o
  --> g : ∀ (θ : ℝ), P.gap ↑j ≤ θ → θ ≤ P.th0 → (∀ t ≥ fx n (P.C.N (↑j) 2 2) / (P.mu * P.ka ^ ↑j), PosGap M v t) ∧ RelGap M v θ ∧ ∀ (L : ℕ), 4 ≤ L → Even L → PExc pc M L ((P.fro - 1) * θ ^ (L - 2)) ((P.fro - 1) * P.odd ^ (L - 2))
  obtain ⟨a, -, b⟩ := g _ l.1 le_rfl
  --> a : ∀ t ≥ fx n (P.C.N (↑j) 2 2) / (P.mu * P.ka ^ ↑j), PosGap M v t
  --> b : ∀ (L : ℕ), 4 ≤ L → Even L → PExc pc M L ((P.fro - 1) * P.th0 ^ (L - 2)) ((P.fro - 1) * P.odd ^ (L - 2))
  exact ⟨(g _ le_rfl l.1).2.1, e 2 2 ▸ a, by simpa only [P.xe_eq, P.xo_eq] using b⟩

theorem _root_.Ice.Cert.log1 (h : Cert a B c) : gam1 a B c = (z21 a B c).log - 2 * (z11 a B c).log + (z10 B c).log := by
  obtain ⟨_, _, _, _, _, -⟩ := h.all_pos
  --> left✝⁴ : 0 < z00 c;  left✝³ : 0 < z10 B c;  left✝² : 0 < z11 a B c;  left✝¹ : 0 < z20 B c
  --> left✝ : 0 < z21 a B c
  simp (disch := positivity) [gam1, Real.log_mul, Real.log_div, add_sub_right_comm]

namespace Ok
variable (h : P.Ok a B c ps pc)
include h

theorem ka_le : P.ka ≤ kappa a B c / (gam0 B c).exp ∧ P.ka ≤ kappa a B c := by
  rw [P.ka_eq, ← Real.exp_log h.cert.kappa_pos, ← Real.exp_sub, Real.exp_le_exp, Real.exp_le_exp]
  --> ⊢ P.lo - P.g0 ≤ Real.log (kappa a B c) - gam0 B c ∧ P.lo - P.g0 ≤ Real.log (kappa a B c)
  constructor <;> linarith [h.lo, h.g0, h.cert.gam0_nonneg]

theorem fro (j : Fin 4) : mom (ringOp a 2) (Ice.mps B 2) j / (P.mu * P.ka ^ j.1) ^ 2 ≤ P.fro := by
  have := P.ka_pos
  --> this : 0 < P.ka
  have := P.gaps.2.1
  --> this : 0 < P.mu
  have r := nrm_pow_le_trace (p := 4) (h.cert.d4.mirror.isSymm 2) (by decide) four_pos |>.trans_eq h.ten.two
  --> r : nrm (ringOp a 2) ^ 4 ≤ P.A.F P.k
  have r : nrm (ringOp a 2) / P.ka ^ 2 ≤ √√(P.A.F P.k) / P.ka ^ 2 := by gcongr; /-> ⊢ nrm (ringOp a 2) ≤ √√(P.A.F P.k) -/ exact Real.le_sqrt_of_sq_le (Real.le_sqrt_of_sq_le (by linarith))
  have f : frob2 (E0 B) ≤ P.B.fro 0 ^ 2 + P.B.fro 1 ^ 2 := by
    grw [← h.mps.fro 0, ← h.mps.fro 1, frob2, sum_comm, sq, sq]
    --> ⊢ ∑ y, ∑ x, E0 B x y ^ 2 ≤ ((∑ v, ∑ u, if (pc u + pc v) % 2 = 0 then ∑ s, B s u v ^ 2 else 0) * ∑ v, ∑ u, if (pc u + pc v) % 2 = 0 then ∑ s, B s u v ^ 2 else 0) + (∑ v, ∑ u, if (pc u + pc v) % 2 = 1 then ∑ s, B s u v ^ 2 else 0) * ∑ v, ∑ u, if (pc u + pc v) % 2 = 1 then ∑ s, B s u v ^ 2 else 0
    simp only [sum_mul_sum, ← sum_add_distrib, Fintype.sum_prod_type, E0, emat, Matrix.sum_apply, kroneckerMap_apply]
    --> ⊢ ∑ x, ∑ x_1, ∑ x_2, ∑ x_3, (∑ x_4, B x_4 x_2 x * B x_4 x_3 x_1) ^ 2 ≤ ∑ x, ∑ x_1, ∑ x_2, ∑ x_3, (((if (pc x_2 + pc x) % 2 = 0 then ∑ s, B s x_2 x ^ 2 else 0) * if (pc x_3 + pc x_1) % 2 = 0 then ∑ s, B s x_3 x_1 ^ 2 else 0) + (if (pc x_2 + pc x) % 2 = 1 then ∑ s, B s x_2 x ^ 2 else 0) * if (pc x_3 + pc x_1) % 2 = 1 then ∑ s, B s x_3 x_1 ^ 2 else 0)
    gcongr with v _ v' _ u _ u'
    --> v : χ;  a✝³ : v ∈ univ;  v' : χ;  a✝² : v' ∈ univ;  u : χ;  a✝¹ : u ∈ univ;  u' : χ;  a✝ : u' ∈ univ
    --> ⊢ (∑ x, B x u v * B x u' v') ^ 2 ≤ ((if (pc u + pc v) % 2 = 0 then ∑ s, B s u v ^ 2 else 0) * if (pc u' + pc v') % 2 = 0 then ∑ s, B s u' v' ^ 2 else 0) + (if (pc u + pc v) % 2 = 1 then ∑ s, B s u v ^ 2 else 0) * if (pc u' + pc v') % 2 = 1 then ∑ s, B s u' v' ^ 2 else 0
    by_cases e : (pc u' + pc v') % 2 = (pc u + pc v) % 2
    --> e : (pc u' + pc v') % 2 = (pc u + pc v) % 2
    · obtain z | z := (pc u + pc v).mod_two_eq_zero_or_one <;> simp [e, z, sum_mul_sq_le_sq_mul_sq]
    --> e : ¬(pc u' + pc v') % 2 = (pc u + pc v) % 2
    rw [sum_eq_zero fun s _ => by_contra fun z => by have := (mul_ne_zero_iff.1 z).imp (h.mps.par s _ _) (h.mps.par s _ _); omega, sq, mul_zero]
    --> ⊢ 0 ≤ ((if (pc u + pc v) % 2 = 0 then ∑ s, B s u v ^ 2 else 0) * if (pc u' + pc v') % 2 = 0 then ∑ s, B s u' v' ^ 2 else 0) + (if (pc u + pc v) % 2 = 1 then ∑ s, B s u v ^ 2 else 0) * if (pc u' + pc v') % 2 = 1 then ∑ s, B s u' v' ^ 2 else 0
    positivity
  rw [frob2_eq_trace, h.cert.isSymm0.eq, ← sq] at f
  --> f : (E0 B ^ 2).trace ≤ P.B.fro 0 ^ 2 + P.B.fro 1 ^ 2
  have := nrm_nonneg (ringOp a 2)
  --> this : 0 ≤ nrm (ringOp a 2)
  have l : (nrm (ringOp a 2) / P.ka ^ 2) ^ j.1 ≤ max 1 (nrm (ringOp a 2) / P.ka ^ 2) ^ 3 := by
    grw [← pow_le_pow_right₀ (le_max_left ..) j.is_le, ← le_max_right]
  grw [le_of_abs_le (abs_mom_le ..), (mom_ringOp h.cert.d4 B 2).1, f, P.fro_eq, ← r, ← l]
  --> ⊢ nrm (ringOp a 2) ^ ↑j * (P.B.fro 0 ^ 2 + P.B.fro 1 ^ 2) / (P.mu * P.ka ^ ↑j) ^ 2 ≤ (nrm (ringOp a 2) / P.ka ^ 2) ^ ↑j * (P.B.fro 0 ^ 2 + P.B.fro 1 ^ 2) / P.mu ^ 2
  exact le_of_eq (by ring)

theorem fine {t} (ht : t < 3 := by simp) : Fine a ps (11 ^ P.k) (P.C.a t) := by simpa [ht] using h.ten.1.fine

theorem ring (hx : P.A.Strip P.k) {n} (hn : Even n) (h8 : 8 ≤ n) :
    Z2 a 4 n ≤ (11 * P.A.x.exp) ^ (P.k * (4 * n)) * (P.ring 0 ^ n + P.A.F 0 * P.ring 1 ^ (n - 2)) := by
  obtain ⟨_, _, _, a, ps, ⟨d, v, lt, -, f⟩, e, z⟩ := h.ten.four hx
  --> h : P.Ok a✝ B c ps✝ pc;  w✝² : Type;  w✝¹ : Fintype w✝²;  w✝ : DecidableEq w✝²;  a : Ten w✝² w✝² w✝²
  --> ps : w✝² → ℕ;  d : D4 a;  v : Vac ps;  lt : ∀ (s : w✝²), ps s < 5
  --> f : Fine a ps (11 ^ 0) fun x => P.A.S.a x 0;  e : Z2 a 2 4 = P.A.F 0
  --> z : ∀ (n : ℕ), 8 ≤ n → Z2 a✝ 4 n ≤ (11 * Real.exp P.A.x) ^ (P.k * (4 * n)) * Z2 a 4 n
  --> ⊢ Z2 a✝ 4 n ≤ (11 * Real.exp P.A.x) ^ (P.k * (4 * n)) * (P.ring 0 ^ n + P.A.F 0 * P.ring 1 ^ (n - 2))
  have y := KChain.ring (P := P.C) (c := 1) (by simpa using f) (by simpa using f) d lt
  --> y : P.C.Rail 4 (stack a a) (mix 5 ps ps) (parProd ps ps) ps ps (1 * 1)
  have b (l r) := y.pair y lt lt 4 (l := l) (r := r)
  --> b : ∀ (l r : ℕ), Blk (pair (stack a a) (stack a a)) (cs (parProd (parProd ps ps) (parProd ps ps)) l) (cs (parProd (parProd ps ps) (parProd ps ps)) r) (fx (1 * 1 * (1 * 1)) (P.C.N 4 l r))
  have t (k) := ((P.ring_e k).blk 1 ⟨P.ring_e_m_eq k, P.ring_e_n_eq k, P.ring_e_M_eq k⟩).mono (x := P.ring k) (by norm_num [P.ring_eq, fx])
  --> t : ∀ (k : ℕ), Blk (fun i j => fx 1 (P.C.N 4 i (j + k))) (range 3) (range (3 - k)) (P.ring k)
  have s : (pair (stack a a) (stack a a)).IsSymm := .ext fun i j => by simp only [pair, y.lr i.1, y.lr i.2]
  grw [z n h8, ← e, d.Z2_comm 2, Z2_four d, Z2_four d]
  --> ⊢ … * (pair (stack a a) (stack a a) ^ n).trace ≤ (11 * Real.exp P.A.x) ^ (P.k * (4 * n)) * (P.ring 0 ^ n + (pair (stack a a) (stack a a) ^ 2).trace * P.ring 1 ^ (n - 2))
  grw [Blk.trace_le s ((v.prod v).prod (v.prod v)) ((t 0).cover (cover_univ _) (cover_univ _) b)
    ((t 1).cover (cover_univ _) (fun i hi => ?_) fun i j => b i (j + 1)) hn (by omega), frob2_eq_trace, s.eq, sq]
  --> i : (w✝² × w✝²) × w✝² × w✝²;  hi : i ∈ (fib (parProd (parProd ps ps) (parProd ps ps)) 0)ᶜ
  --> ⊢ ∃ a ∈ range (3 - 1), i ∈ cs (parProd (parProd ps ps) (parProd ps ps)) (a + 1)
  simp [Blk.cl, range_add_one] at hi ⊢; /-> hi : ¬parProd (parProd ps ps) (parProd ps ps) i = 0  ⊢ min (parProd (parProd ps ps) (parProd ps ps) i) (2 - parProd (parProd ps ps) (parProd ps ps) i % 2) = 2 ∨ min (parProd (parProd ps ps) (parProd ps ps) i) (2 - parProd (parProd ps ps) (parProd ps ps) i % 2) = 1 -/ omega

theorem level1 : Level1 a B c ps pc P.th0 P.xe P.xo ∧ RelGap (E1 a B) (trial1 B c) P.th ∧ RelGap (E2 a B) (trial2 B c) P.th ∧
    RelGap (E3 a B) (trial3 B c) P.th ∧ RelGap (E1 a B) (trial1 B c) P.plus ∧ PosGap (E3 a B) (trial3 B c) P.plus ∧
    ∀ L, 4 ≤ L → Even L → Excess (E3 a B) L (P.xe L + P.xo L) := by
  have C := h.cert
  --> C : Cert a B c
  have g : Graded a B ps pc := ⟨h.ten.1.par, h.mps.par⟩
  have lt := h.ten.1.lt
  --> lt : ∀ (s : σ), ps s < 5
  have f0 := KChain.Rail.mps (P := P.C) C.symm (P.C_B_eq ▸ h.mps.blk)
  --> f0 : P.C.Rail 0 (mpsTen B) (cl ∘ pc) pc 0 ps 1
  have f1 := f0.grow h.fine C.d4 lt two_pos
  --> f1 : P.C.Rail (0 + 1) (mpsTen (grow a B)) (mix 5 (cl ∘ pc) ps) (parProd pc ps) 0 ps (1 * 11 ^ P.k)
  have f2 := f1.grow h.fine C.d4 lt one_lt_two
  --> f2 : P.C.Rail (0 + 1 + 1) (mpsTen (grow a (grow a B))) (mix 5 (mix 5 (cl ∘ pc) ps) ps) (parProd (parProd pc ps) ps) 0 ps (1 * 11 ^ P.k * 11 ^ P.k)
  have v0 := h.mps.vac
  --> v0 : Vac pc
  have v1 := v0.prod h.ten.1.vac
  --> v1 : Vac (parProd pc ps)
  obtain ⟨-, m0, t, -⟩ := P.gaps
  --> m0 : 0 < P.mu;  t : P.th0 < 1 / 2
  obtain ⟨q0, q1, q2⟩ := C.quot
  --> q0 : z10 B c / z00 c ≤ mom (E0 B) (trial0 c) 1 / mom (E0 B) (trial0 c) 0
  --> q1 : z10 B c / z00 c * kappa a B c ≤ mom (E1 a B) (trial1 B c) 1 / mom (E1 a B) (trial1 B c) 0
  --> q2 : z10 B c / z00 c * kappa a B c ^ 2 / Real.exp (gam0 B c) ≤ mom (E2 a B) (trial2 B c) 1 / mom (E2 a B) (trial2 B c) 0
  obtain ⟨p0, p1, p2⟩ := C.mom_pos
  --> p0 : 0 < mom (E0 B) (trial0 c) 1;  p1 : 0 < mom (E1 a B) (trial1 B c) 1
  --> p2 : 0 < mom (E2 a B) (trial2 B c) 1
  obtain ⟨r0, r1, r2⟩ := mom_ringOp C.d4 B 2
  --> r0 : mom (ringOp a 2) (Ice.mps B 2) 0 = (E0 B ^ 2).trace
  --> r1 : mom (ringOp a 2) (Ice.mps B 2) 1 = (E1 a B ^ 2).trace
  --> r2 : mom (ringOp a 2) (Ice.mps B 2) 2 = (E2 a B ^ 2).trace
  have := P.ka_pos
  --> this : 0 < P.ka
  have := C.kappa_pos
  --> this : 0 < kappa a B c
  have u (_ : Unit) := Nat.one_pos
  --> u : ∀ (x : Unit), 0 < 1
  have b0 := f0.pair f0 lt u 0
  --> b0 : ∀ (l r : ℕ), Blk (pair (mpsTen B) (mpsTen B)) (cs (parProd pc pc) l) (cs (parProd pc pc) r) (fx (1 * 1) (P.C.N 0 l r))
  have b1 := f1.pair f0 lt u 1
  --> b1 : ∀ (l r : ℕ), Blk (pair (mpsTen (grow a B)) (mpsTen B)) (cs (parProd (parProd pc ps) pc) l) (cs (parProd (parProd pc ps) pc) r) (fx (1 * 11 ^ P.k * 1) (P.C.N 1 l r))
  have b2 := f1.pair f1 lt u 2
  --> b2 : ∀ (l r : ℕ), Blk (pair (mpsTen (grow a B)) (mpsTen (grow a B))) (cs (parProd (parProd pc ps) (parProd pc ps)) l) (cs (parProd (parProd pc ps) (parProd pc ps)) r) (fx (1 * 11 ^ P.k * (1 * 11 ^ P.k)) (P.C.N 2 l r))
  have b3 := f2.pair f1 lt u 3
  --> b3 : ∀ (l r : ℕ), Blk (pair (mpsTen (grow a (grow a B))) (mpsTen (grow a B))) (cs (parProd (parProd (parProd pc ps) ps) (parProd pc ps)) l) (cs (parProd (parProd (parProd pc ps) ps) (parProd pc ps)) r) (fx (1 * 11 ^ P.k * 11 ^ P.k * (1 * 11 ^ P.k)) (P.C.N 3 l r))
  simp only [pair_mpsTen] at b0 b1 b2 b3
  --> b0 : ∀ (l r : ℕ), Blk (emat B B) (cs (parProd pc pc) l) (cs (parProd pc pc) r) (fx (1 * 1) (P.C.N 0 l r))
  --> b1 : ∀ (l r : ℕ), Blk (emat (grow a B) B) (cs (parProd (parProd pc ps) pc) l) (cs (parProd (parProd pc ps) pc) r) …
  --> b2 : ∀ (l r : ℕ), Blk (emat (grow a B) (grow a B)) … … …
  --> b3 : ∀ (l r : ℕ), Blk (emat (grow a (grow a B)) (grow a B)) … … …
  have l0 := ladder 0 (g.par0 C) (v0.prod v0) b0 (r0 ▸ h.fro 0) (by simpa using h.mu.trans q0)
  --> l0 : P.Ladder (parProd pc pc) (↑0) (E0 B) (trial0 c)
  have l1 := ladder 1 (g.par1 C) (v1.prod v0) b1 (r1 ▸ h.fro 1) (by grw [← q1, ← h.mu, h.ka_le.2]; /-> ⊢ P.mu * kappa a B c ^ ↑1 ≤ P.mu * kappa a B c -/ simp)
  --> l1 : P.Ladder (parProd (parProd pc ps) pc) (↑1) (E1 a B) (trial1 B c)
  have l2 := ladder 2 (g.par2 C) (v1.prod v1) b2 (r2 ▸ h.fro 2) <| by
    --> ⊢ P.mu * P.ka ^ ↑2 ≤ mom (E2 a B) (trial2 B c) 1 / mom (E2 a B) (trial2 B c) 0
    grw [← q2, ← h.mu, h.ka_le.1, div_pow, ← le_self_pow₀ (Real.one_le_exp C.gam0_nonneg) (by decide), mul_div]; /-> ⊢ P.mu * kappa a B c ^ ↑2 / Real.exp (gam0 B c) ≤ P.mu * kappa a B c ^ 2 / Real.exp (gam0 B c) -/ rfl
  --> l2 : P.Ladder (parProd (parProd pc ps) (parProd pc ps)) (↑2) (E2 a B) (trial2 B c)
  obtain ⟨t0, s, t1, t2, t3⟩ : P.gap 0 ≤ P.th0 ∧ P.th ≤ P.th0 ∧ P.gap 1 ≤ P.th ∧ P.gap 2 ≤ P.th ∧ P.gap 3 ≤ P.th := by
    simp [P.th0_eq, P.th_eq]
  have g0 := l0.1.mono p0 t0 (by linarith)
  --> g0 : RelGap (E0 B) (trial0 c) P.th0
  have g1 := l1.1.mono p1 t1 (by linarith)
  --> g1 : RelGap (E1 a B) (trial1 B c) P.th
  have g2 := l2.1.mono p2 t2 g1.lt_one
  --> g2 : RelGap (E2 a B) (trial2 B c) P.th
  have l3 := ladder 3 (g.par3 C) ((v1.prod h.ten.1.vac).prod v1) b3 (mom_ringOp_three C.d4 B 2 ▸ h.fro 3) <| by
    --> ⊢ P.mu * P.ka ^ ↑3 ≤ mom (E3 a B) (trial3 B c) 1 / mom (E3 a B) (trial3 B c) 0
    grw [← C.quot3 g0 g1 ⟨t.le, s.trans t.le⟩, ← h.mu, h.ka_le.1]; /-> ⊢ P.mu * (kappa a B c / Real.exp (gam0 B c)) ^ ↑3 ≤ P.mu * (kappa a B c / Real.exp (gam0 B c)) ^ 3 -/ rfl
  --> l3 : P.Ladder (parProd (parProd (parProd pc ps) ps) (parProd pc ps)) (↑3) (E3 a B) (trial3 B c)
  refine ⟨⟨C, g, ⟨g0, g1.mono p1 s g0.lt_one, g2.mono p2 s g0.lt_one⟩, l0.2.2, l1.2.2, l2.2.2⟩, g1, g2,
    l3.1.mono (C.mom_E3.2.1 ▸ (g1.third p1).1) t3 g1.lt_one, l1.1.mono p1 ?_ (.trans_le' g1.lt_one ?_), l3.2.1 _ ?_,
    fun L h4 hL => (l3.2.2 L h4 hL).excess⟩
  --> ⊢ P.gap ↑1 ≤ P.plus
  all_goals simp [P.plus_eq, t1, le_of_add_le_of_nonneg_left (P.gap_eq 3 ▸ t3) (sq_nonneg _)]

theorem gam3 : (mom (E3 a B) (trial3 B c) 2).log - 2 * (mom (E3 a B) (trial3 B c) 1).log + (mom (E3 a B) (trial3 B c) 0).log ≤
    (2 + P.q) * gam2 a B c - (1 - 2 * P.th) * gam1 a B c + P.e0 := by
  obtain ⟨H, g1, g2, -⟩ := h.level1
  --> H : Level1 a B c ps pc P.th0 P.xe P.xo;  g1 : RelGap (E1 a B) (trial1 B c) P.th
  --> g2 : RelGap (E2 a B) (trial2 B c) P.th
  obtain ⟨p0, p1, p2⟩ := H.mom_pos
  --> p0 : 0 < mom (E0 B) (trial0 c) 1;  p1 : 0 < mom (E1 a B) (trial1 B c) 1
  --> p2 : 0 < mom (E2 a B) (trial2 B c) 1
  have t := And.intro (H.gap0.logTail p0) <| And.intro (g1.logTail p1) (g2.logTail p2)
  have := div_nonneg H.gap0.nonneg (sub_pos.2 H.gap0.lt_one).le
  --> this : 0 ≤ P.th0 / (1 - P.th0)
  grw [P.e0_eq, ← h.g0, P.q_eq]
  --> ⊢ … ≤ (2 + P.th / (1 - P.th)) * gam2 a B c - (1 - 2 * P.th) * gam1 a B c + P.th0 / (1 - P.th0) * gam0 B c
  simp only [mom_E0 H.symm, H.mom_E1, H.mom_E2, H.mom_E3, H.logs, H.log1] at t ⊢
  --> ⊢ Real.log (mom (E2 a B) (trial2 B c) 3) - 2 * Real.log (mom (E1 a B) (trial1 B c) 3) + Real.log (mom (E0 B) (trial0 c) 3) ≤ (2 + P.th / (1 - P.th)) * (Real.log (z22 a B c) - 2 * Real.log (z21 a B c) + Real.log (z20 B c)) - (1 - 2 * P.th) * (Real.log (z21 a B c) - 2 * Real.log (z11 a B c) + Real.log (z10 B c)) + P.th0 / (1 - P.th0) * (Real.log (z20 B c) - 2 * Real.log (z10 B c) + Real.log (z00 c))
  linear_combination t.1.hi + t.1.lo' + 2 * t.2.1.skew + t.2.2.hi + t.2.2.lo'

theorem low2 {x} (g2lo : x ≤ gam2 a B c) : Low2 a (P.lower + (1 - P.rho) * (x - P.g2lo)) := by
  obtain ⟨H, g1, g2, g3, -⟩ := h.level1
  --> H : Level1 a B c ps pc P.th0 P.xe P.xo;  g1 : RelGap (E1 a B) (trial1 B c) P.th
  --> g2 : RelGap (E2 a B) (trial2 B c) P.th;  g3 : RelGap (E3 a B) (trial3 B c) P.th
  obtain ⟨p2, p3, l, -⟩ := H.kikuchi H.gap0 g1 g2 g3 P.p_eq P.q_eq P.e0_eq h.g0 le_rfl
  --> p2 : 0 < nrm (E2 a B);  p3 : 0 < nrm (E3 a B)
  --> l : kappa1 a B c - ((P.q * P.th + P.p * (2 + P.q)) * gam2 a B c + P.p * P.e0) ≤ Real.log (nrm (E3 a B)) - Real.log (nrm (E2 a B))
  refine low2_of_nrm H.d4 H.isSymm2 H.isSymm3 p2 p3 (le_trans ?_ l)
  --> ⊢ P.lower + (1 - P.rho) * (x - P.g2lo) ≤ kappa1 a B c - ((P.q * P.th + P.p * (2 + P.q)) * gam2 a B c + P.p * P.e0)
  rw [P.lower_eq, ← P.rho_eq, kappa1]
  --> ⊢ P.lo + P.g2lo - P.g0 - (P.rho * P.g2lo + P.p * P.e0) + (1 - P.rho) * (x - P.g2lo) ≤ Real.log (kappa a B c) + gam2 a B c - gam0 B c - (P.rho * gam2 a B c + P.p * P.e0)
  linarith [h.lo, h.g0, mul_le_mul_of_nonneg_left g2lo (sub_nonneg.2 P.small)]

theorem up2_of (hx : P.A.Strip P.k) (h2 : gam2 a B c ≤ P.g2) {f e}
    (l : (nrm (E3 a B)).log - (nrm (E2 a B)).log - P.w * ((nrm (E1 a B)).log - (nrm (E0 B)).log) ≤ (1 - P.w) * f + e) :
    Up2 a P.L P.L (f + e / (1 - P.w) + P.finite) := by
  obtain ⟨H, g1, g2, g3, g4, -, x3⟩ := h.level1
  --> H : Level1 a B c ps pc P.th0 P.xe P.xo;  g1 : RelGap (E1 a B) (trial1 B c) P.th
  --> g2 : RelGap (E2 a B) (trial2 B c) P.th;  g3 : RelGap (E3 a B) (trial3 B c) P.th
  --> g4 : RelGap (E1 a B) (trial1 B c) P.plus
  --> x3 : ∀ (L : ℕ), 4 ≤ L → Even L → Excess (E3 a B) L (P.xe L + P.xo L)
  obtain ⟨p2, p3, -⟩ := H.kikuchi H.gap0 g1 g2 g3 P.p_eq P.q_eq P.e0_eq h.g0 h2
  --> p2 : 0 < nrm (E2 a B);  p3 : 0 < nrm (E3 a B)
  obtain ⟨p0, p1, -⟩ := H.rayleigh H.gap0
  --> p0 : 0 < nrm (E0 B);  p1 : 0 < nrm (E1 a B)
  obtain ⟨s0, s1, s5, s7, s8, s⟩ := P.sizes
  --> s0 : P.size 0 = 4;  s1 : 8 ≤ P.size 1;  s5 : P.size 5 = P.L;  s7 : P.size 7 = P.L
  --> s8 : P.size 8 = P.L
  --> s : P.boot.root (P.boot.W 4 - 2 * Real.exp (-(↑P.L * P.boot.A (P.size 4)))) 4 ≤ 1
  have ev (i) (h : i < 9) : Even (P.size i) := by simpa [Nat.even_iff] using P.boot.even.2.2 i (by simpa)
  have eL := s5 ▸ ev 5 (by simp)
  --> eL : Even P.L
  have h4 : 4 ≤ P.L := by simpa [s5] using (P.boot.steps 4 (by simp)).1
  have z : 2 * Z2 a 4 (P.size 1) ≤ P.seed * Real.exp (4 * P.size 1 * (kappa a B c).log) := by
    have := P.ka_pos
    --> this : 0 < P.ka
    have := Z2_nonneg H.d4.mirror.ud 4 (ev 1 (by simp))
    --> this : 0 ≤ Z2 a 4 (P.size 1)
    norm_cast
    --> ⊢ 2 * Z2 a 4 (P.size 1) ≤ P.seed * Real.exp (↑(4 * P.size 1) * Real.log (kappa a B c))
    grw [Real.exp_nat_mul, Real.exp_log H.kappa_pos, P.seed_eq, div_mul_eq_mul_div, le_div_iff₀ (by positivity), h.ka_le.2,
      h.ring hx (ev 1 (by simp)) s1]
    --> ⊢ 0 ≤ kappa a B c ^ (4 * P.size 1)
    exact pow_nonneg H.kappa_pos.le _
  have b := P.boot.gaps (by simpa using H) (by simpa using h.g0) (by simpa using h2) (by simp [s0, z])
  have g := (b 4 (by simp) (by simpa [s5])).1
  --> g : RelGap (ringOp a (P.boot.size (4 + 1))) (Ice.mps B (P.boot.size (4 + 1))) (max P.boot.th1 (P.boot.rho (P.boot.W 4) 4))
  have x := (b P.boot.n (by simp) (P.boot.ro_eq ▸ P.boot.odd)).2
  --> x : Excess (ringOp a (P.boot.size (P.boot.n + 1))) (P.boot.size (P.boot.n + 2)) (P.boot.rho (P.boot.W P.boot.n) P.boot.n ^ P.boot.size (P.boot.n + 2) + P.boot.root (P.boot.W P.boot.n - 2 * Real.exp (-(↑(P.boot.size (P.boot.n + 1)) * P.boot.A (P.boot.size P.boot.n)))) P.boot.n ^ P.boot.size (P.boot.n + 2))
  rw [show P.boot.size _ = P.L by simpa, P.boot_th1_eq] at g
  --> g : RelGap (ringOp a P.L) (Ice.mps B P.L) (max P.th0 (P.boot.rho (P.boot.W 4) 4))
  rw [← P.boot.re_eq, ← P.boot.ro_eq, show P.boot.size _ = P.L by simpa, show P.boot.size _ = P.L by simpa] at x
  --> x : Excess (ringOp a P.L) P.L (P.boot.re ^ P.L + P.boot.ro ^ P.L)
  have := sub_pos.2 g4.lt_one
  --> this : 0 < 1 - P.plus
  have q1 : P.qp < 1 := by rw [P.qp_eq, div_lt_one this]; /-> ⊢ P.plus < 1 - P.plus -/ linarith [P.gaps.2.2.1, P.th0_eq, le_max_right (P.gap 0) P.th, P.plus_eq.trans_le (min_le_left ..)]
  rw [P.finite_eq]
  --> ⊢ Up2 a P.L P.L (f + e / (1 - P.w) + ((1 + P.w) / (1 - P.w) * (P.xe P.L + P.xo P.L) / ↑P.L + (P.boot.re ^ P.L + P.boot.ro ^ P.L) / (↑P.L * ↑P.L)))
  exact H.up2_of_nrm ⟨p0, p1, p2, p3⟩ (H.exc0 _ h4 eL).excess (x3 _ h4 eL) eL (by omega) g x ⟨le_max_left .., max_lt g.lt_one q1⟩ P.w_eq l

theorem up2 (hx : P.A.Strip P.k) (hi : (kappa a B c).log ≤ P.hi) (g0lo : P.g0lo ≤ gam0 B c) (h2 : gam2 a B c ≤ P.g2) : Up2 a P.L P.L P.upper := by
  obtain ⟨H, g1, g2, g3, g4, g5, -⟩ := h.level1
  --> H : Level1 a B c ps pc P.th0 P.xe P.xo;  g1 : RelGap (E1 a B) (trial1 B c) P.th
  --> g2 : RelGap (E2 a B) (trial2 B c) P.th;  g3 : RelGap (E3 a B) (trial3 B c) P.th
  --> g4 : RelGap (E1 a B) (trial1 B c) P.plus;  g5 : PosGap (E3 a B) (trial3 B c) P.plus
  have := P.qp_eq ▸ div_nonneg g4.nonneg (sub_pos.2 g4.lt_one).le
  --> this : 0 ≤ P.qp
  exact (h.up2_of hx h2 ((H.kikuchi H.gap0 g1 g2 g3 P.p_eq P.q_eq P.e0_eq h.g0 h2).2.2.2 _ _ _ g4 g5 P.qp_eq
    (by grw [P.w_eq, ← le_max_right]))).mono le_rfl le_rfl (by grw [P.upper_eq, show kappa1 a B c ≤ P.hi + P.g2 - P.g0lo by grw [kappa1, hi, g0lo, h2]])

end Ice.KBoth.Ok
end

section -- Ice.KFine
/-! What comp/KFine.py proves (owner: helper6). -/

namespace Ice.KFine
open Matrix Finset Blk
open scoped Bindings

variable {σ χ : Type} [Fintype σ] [DecidableEq σ] [Fintype χ] [DecidableEq χ]
variable (P : KFine) (a : Ten σ σ σ) (B : σ → Matrix χ χ ℝ) (T : Vacuum σ χ) (ps : σ → ℕ) (pc : χ → ℕ)

structure Ok : Prop where
  both : P.R.Ok a B T.c ps pc
  logs : P.R.mu = z10 B T.c / z00 T.c ∧ P.z = z00 T.c ∧ (kappa a B T.c).log ≤ P.R.hi ∧ gam2 a B T.c ≤ P.g
  sign : P.s = 1 ∨ P.s = -1
  scale : T.a = P.tau • a ∧ T.B = P.nu • B
  vac : (∀ s, ps s = 0 ↔ s = T.t) ∧ ∀ u, pc u = 0 ↔ u = T.o

noncomputable def error (f : ℝ) :=
  P.s * ((nrm (E3 a B)).log - (nrm (E2 a B)).log - f) - (1 + P.s) / 2 * P.R.w * ((nrm (E1 a B)).log - (nrm (E0 B)).log - f)

theorem w_nonneg (i) (h : i < 8 := by omega) : 0 ≤ P.w i := P.ok.2.2.2.2.2 i h

theorem grow_smul (x y : ℝ) : grow (x • a) (y • B) = (x * y) • grow a B := by
  ext; simp [grow, Matrix.sum_apply, hmat]; sums u 0; /-> x✝ : σ;  i✝ j✝ : χ × σ;  u : σ;  a✝ : u ∈ univ  ⊢ y * B u i✝.1 j✝.1 * (x * a i✝.2 u j✝.2 x✝) = x * y * (B u i✝.1 j✝.1 * a i✝.2 u j✝.2 x✝) -/ ring

theorem emat_smul {ι : Type} (F : σ → Matrix ι ι ℝ) (x y : ℝ) : emat (x • F) (y • B) = (y * x) • emat F B := by
  simp [emat, smul_kronecker, kronecker_smul, smul_sum, smul_smul]

theorem residual3 : E3 T.a T.B *ᵥ trial3 T.B T.c - trial3 T.B T.c = fun i => T.r3 i.1.2 i.2 i.1.1 := by
  simp only [E3, E1, trial3, emat_mulVec_flat, hcat_comm T.d4, hcat_grow T.d4, (Hmat_isSymm T.d4 T.symm).eq]
  --> ⊢ flat ((hcat fun x => grow T.a T.B x * Hmat T.a T.B T.c)ᵀ * Hmat T.a T.B T.c) - flat ((hcat fun x => T.B x * (Vmat T.B T.c)ᵀ)ᵀ * (Vmat T.B T.c)ᵀ) = fun i => T.r3 i.1.2 i.2 i.1.1
  ext i
  --> i : ((χ × σ) × σ) × χ × σ  ⊢ (… - …) i = T.r3 i.1.2 i.2 i.1.1
  simp only [Vacuum.r3, Matrix.sub_apply]
  --> ⊢ … = (T.H * (grow T.a T.B i.1.2 * T.H)) i.2 i.1.1 - (T.V * (T.B i.1.2 * T.Vᵀ)) i.2 i.1.1
  nth_rw 1 [← T.H_symm]
  --> ⊢ … = (T.Hᵀ * (grow T.a T.B i.1.2 * T.H)) i.2 i.1.1 - …
  exact congrArg₂ (· - · : ℝ → ℝ → ℝ) (dotProduct_comm ..) (dotProduct_comm ..)

namespace Ok
variable {P a B T ps pc} (h : P.Ok a B T ps pc)
include h

theorem pos : 0 < P.nu ∧ 0 < P.tau ∧ 0 < P.z := by simp [nu_eq, tau_eq, P.R.gaps.2.1, Real.exp_pos, h.logs.2.1, h.both.cert.z00_pos]

theorem controls : gam1 a B T.c ≤ P.g1 ∧ Controls (E0 B) (trial0 T.c) (parProd pc pc) (P.nu ^ 2 * P.tau ^ 0) P.z P.tiny (flat T.r0) ∧
    Controls (E1 a B) (trial1 B T.c) (parProd (parProd pc ps) pc) (P.nu ^ 2 * P.tau ^ 1) P.z P.tiny (flat T.r1) ∧
    Controls (E2 a B) (trial2 B T.c) (parProd (parProd pc ps) (parProd pc ps)) (P.nu ^ 2 * P.tau ^ 2) P.z P.tiny (flat T.r2) ∧
    Controls (E3 a B) (trial3 B T.c) (parProd (parProd (parProd pc ps) ps) (parProd pc ps)) (P.nu ^ 2 * P.tau ^ 3) P.z P.tiny
      fun i => T.r3 i.1.2 i.2 i.1.1 := by
  obtain ⟨H, g1, g2, g3, -⟩ := h.both.level1
  --> H : Level1 a B T.c ps pc P.R.th0 P.R.xe P.R.xo;  g1 : RelGap (E1 a B) (trial1 B T.c) P.R.th
  --> g2 : RelGap (E2 a B) (trial2 B T.c) P.R.th;  g3 : RelGap (E3 a B) (trial3 B T.c) P.R.th
  have C := h.both.cert
  --> C : Cert a B T.c
  obtain ⟨p0, p1, p2⟩ := C.mom_pos
  --> p0 : 0 < mom (E0 B) (trial0 T.c) 1;  p1 : 0 < mom (E1 a B) (trial1 B T.c) 1
  --> p2 : 0 < mom (E2 a B) (trial2 B T.c) 1
  obtain ⟨_, _, _⟩ := h.pos
  --> left✝¹ : 0 < P.nu;  left✝ : 0 < P.tau;  right✝ : 0 < P.z
  obtain ⟨mu, z, hi, g⟩ := h.logs
  --> mu : P.R.mu = z10 B T.c / z00 T.c;  z : P.z = z00 T.c;  hi : Real.log (kappa a B T.c) ≤ P.R.hi
  --> g : gam2 a B T.c ≤ P.g
  have t := P.R.gaps.2.2.1
  --> t : P.R.th0 < 1 / 2
  have t' := (le_max_right ..).trans_lt (P.R.th0_eq ▸ t)
  --> t' : P.R.th < 1 / 2
  have p3 := C.mom_E3.2.1 ▸ (g1.third p1).1
  --> p3 : 0 < mom (E3 a B) (trial3 B T.c) 1
  have G : gam1 a B T.c ≤ P.g1 := by
    have := P.R.q_eq ▸ div_nonneg g1.nonneg (sub_pos.2 g1.lt_one).le
    --> this : 0 ≤ P.R.q
    grw [g1_eq, le_div_iff₀ (by linarith only [t']), ← g]
    --> ⊢ gam1 a B T.c * (1 - 2 * P.R.th) ≤ (2 + P.R.q) * gam2 a B T.c + P.R.e0
    linear_combination (g3.logTail p3).var + h.both.gam3
  have L := And.intro G <| And.intro g <| And.intro hi <| And.intro h.both.lo <| And.intro h.both.g0 <| And.intro C.gam0_nonneg <|
    And.intro C.gam1_nonneg C.gam2_nonneg
  --> L : gam1 a B T.c ≤ P.g1 ∧ gam2 a B T.c ≤ P.g ∧ Real.log (kappa a B T.c) ≤ P.R.hi ∧ P.R.lo ≤ Real.log (kappa a B T.c) ∧ gam0 B T.c ≤ P.R.g0 ∧ 0 ≤ gam0 B T.c ∧ 0 ≤ gam1 a B T.c ∧ 0 ≤ gam2 a B T.c
  simp only [C.logs, C.log1] at L
  let f (j n : ℕ) (x : ℝ) := |x.log + n * (P.nu ^ 2 * P.tau ^ j).log + (2 * (P.nu ^ j).log - P.z.log)|
  have e (j n x) : f j n x = |x.log - ((j + n) * ((z10 B T.c).log - (z00 T.c).log) + j * n * P.R.lo + (z00 T.c).log)| := by
    simp (disch := positivity) only [f, Real.log_mul]
    --> ⊢ |Real.log x + ↑n * (Real.log (P.nu ^ 2) + Real.log (P.tau ^ j)) + (2 * Real.log (P.nu ^ j) - Real.log P.z)| = …
    simp [nu_eq, tau_eq, Real.log_sqrt P.R.gaps.2.1.le, ← C.logs.1, ← mu, z]
    --> ⊢ |Real.log x + ↑n * (-(2 * (Real.log P.R.mu / 2)) + -(↑j * P.R.lo)) + (-(2 * (↑j * (Real.log P.R.mu / 2))) - Real.log (z00 T.c))| = |Real.log x - ((↑j + ↑n) * Real.log P.R.mu + ↑j * ↑n * P.R.lo + Real.log (z00 T.c))|
    congr 1; /-> ⊢ Real.log x + ↑n * (-(2 * (Real.log P.R.mu / 2)) + -(↑j * P.R.lo)) + (-(2 * (↑j * (Real.log P.R.mu / 2))) - Real.log (z00 T.c)) = Real.log x - ((↑j + ↑n) * Real.log P.R.mu + ↑j * ↑n * P.R.lo + Real.log (z00 T.c)) -/ ring
  have b : ∀ n < 3, f 0 n (mom (E0 B) (trial0 T.c) n) ≤ P.near ∧ f 1 n (mom (E1 a B) (trial1 B T.c) n) ≤ P.near ∧
      f 2 n (mom (E2 a B) (trial2 B T.c) n) ≤ P.near := by
    simp only [Nat.forall_lt_succ_right, e, mom_E0 C.symm, C.mom_E1, C.mom_E2, abs_le, near_eq]
    push_cast
    obtain ⟨a, b, c, d, e, f, g, i⟩ := L
    --> h : P.Ok a✝ B T ps pc;  H : Level1 a✝ B T.c ps pc P.R.th0 P.R.xe P.R.xo
    --> g1 : RelGap (E1 a✝ B) (trial1 B T.c) P.R.th;  g2 : RelGap (E2 a✝ B) (trial2 B T.c) P.R.th
    --> g3 : RelGap (E3 a✝ B) (trial3 B T.c) P.R.th;  C : Cert a✝ B T.c
    --> p1 : 0 < mom (E1 a✝ B) (trial1 B T.c) 1;  p2 : 0 < mom (E2 a✝ B) (trial2 B T.c) 1
    --> hi : Real.log (kappa a✝ B T.c) ≤ P.R.hi;  g✝ : gam2 a✝ B T.c ≤ P.g
    --> p3 : 0 < mom (E3 a✝ B) (trial3 B T.c) 1;  G : gam1 a✝ B T.c ≤ P.g1
    --> e✝ : ∀ (j n : ℕ) (x : ℝ), f✝ j n x = |Real.log x - ((↑j + ↑n) * (Real.log (z10 B T.c) - Real.log (z00 T.c)) + ↑j * ↑n * P.R.lo + Real.log (z00 T.c))|
    --> a : Real.log (z21 a✝ B T.c) - 2 * Real.log (z11 a✝ B T.c) + Real.log (z10 B T.c) ≤ P.g1
    --> b : Real.log (z22 a✝ B T.c) - 2 * Real.log (z21 a✝ B T.c) + Real.log (z20 B T.c) ≤ P.g
    --> c : Real.log (z11 a✝ B T.c) - 2 * Real.log (z10 B T.c) + Real.log (z00 T.c) ≤ P.R.hi
    --> d : P.R.lo ≤ Real.log (z11 a✝ B T.c) - 2 * Real.log (z10 B T.c) + Real.log (z00 T.c)
    --> e : Real.log (z20 B T.c) - 2 * Real.log (z10 B T.c) + Real.log (z00 T.c) ≤ P.R.g0
    --> f : 0 ≤ Real.log (z20 B T.c) - 2 * Real.log (z10 B T.c) + Real.log (z00 T.c)
    --> g : 0 ≤ Real.log (z21 a✝ B T.c) - 2 * Real.log (z11 a✝ B T.c) + Real.log (z10 B T.c)
    --> i : 0 ≤ Real.log (z22 a✝ B T.c) - 2 * Real.log (z21 a✝ B T.c) + Real.log (z20 B T.c)  ⊢ (long)
    and_intros; nofun
    --> ⊢ -(P.g + P.R.g0 + 2 * P.g1 + 4 * (P.R.hi - P.R.lo)) ≤ Real.log (z00 T.c) - ((0 + 0) * (Real.log (z10 B T.c) - Real.log (z00 T.c)) + 0 * 0 * P.R.lo + Real.log (z00 T.c))
    all_goals linarith only [a, b, c, d, e, f, g, i]
  replace t' := t'.le
  --> t' : P.R.th ≤ 1 / 2
  have g0 := H.gap0.mono p0 t.le one_half_lt_one
  --> g0 : RelGap (E0 B) (trial0 T.c) (1 / 2)
  replace g1 := g1.mono p1 t' g0.lt_one
  --> g1 : RelGap (E1 a B) (trial1 B T.c) (1 / 2)
  replace g2 := g2.mono p2 t' g0.lt_one
  --> g2 : RelGap (E2 a B) (trial2 B T.c) (1 / 2)
  have c (j) {ι : Type} [Fintype ι] [DecidableEq ι] {M : Matrix ι ι ℝ} {v p x} (g : RelGap M v (1 / 2)) (h1 : 0 < mom M v 1) (par : Par p M v)
      (b : ∀ n < 3, f j n (mom M v n) ≤ 7 * P.near) {M' v'} (e : M' *ᵥ v' - v' = x) (e' : M' = (P.nu ^ 2 * P.tau ^ j) • M ∧ v' = P.nu ^ j • v) :
      Controls M v p (P.nu ^ 2 * P.tau ^ j) P.z P.tiny x := by
    rw [← e, e'.1, e'.2, tiny_eq, Nat.cast_pow, Nat.cast_ofNat]
    --> ⊢ Controls M v p (P.nu ^ 2 * P.tau ^ j) P.z (10 ^ 8 * (7 * P.near) ^ 2) (((P.nu ^ 2 * P.tau ^ j) • M) *ᵥ P.nu ^ j • v - P.nu ^ j • v)
    exact g.controls h1 par ⟨by positivity, by positivity, ‹_›, P.ok.1.trans (by norm_num)⟩ b
  have l : P.near ≤ 7 * P.near := le_mul_of_one_le_left ((abs_nonneg _).trans (b 0 three_pos).1) (by simp)
  have s (j x) : f 3 j x = f j 3 x := by rw [e, e]; congr 1; /-> ⊢ Real.log x - ((↑3 + ↑j) * (Real.log (z10 B T.c) - Real.log (z00 T.c)) + ↑3 * ↑j * P.R.lo + Real.log (z00 T.c)) = Real.log x - ((↑j + ↑3) * (Real.log (z10 B T.c) - Real.log (z00 T.c)) + ↑j * ↑3 * P.R.lo + Real.log (z00 T.c)) -/ ring
  have r : Graded a B ps pc := ⟨h.both.ten.1.par, h.both.mps.par⟩
  have V : Vmat (P.nu • B) T.c = P.nu • Vmat B T.c := by ext; /-> i✝ : χ × σ;  j✝ : χ  ⊢ Vmat (P.nu • B) T.c i✝ j✝ = (P.nu • Vmat B T.c) i✝ j✝ -/ exact mul_left_comm ..
  refine ⟨G, c 0 g0 p0 (r.par0 C) (b · · |>.1.trans l) (congrArg (· - _) (E0_mulVec T.symm)) ?_,
    c 1 g1 p1 (r.par1 C) (b · · |>.2.1.trans l) (congrArg (· - _) (E1_mulVec T.d4 T.symm)) ?_,
    c 2 g2 p2 (r.par2 C) (b · · |>.2.2.trans l) (congrArg (· - _) (E2_mulVec T.d4 T.symm)) ?_,
    c 3 (g3.mono p3 t' g0.lt_one) p3 (r.par3 C) (fun n hn => ?_) (residual3 T) ?_⟩
  pick_goal 4
  --> n : ℕ;  hn : n < 3  ⊢ f 3 n (mom (E3 a B) (trial3 B T.c) n) ≤ 7 * P.near
  · interval_cases n <;> simp only [s, C.mom_E3]
    --> hn : 0 < 3  ⊢ f 0 3 (mom (E0 B) (trial0 T.c) 3) ≤ 7 * P.near
    exacts [(g0.near p0 (b · · |>.1)).2, (g1.near p1 (b · · |>.2.1)).2, (g2.near p2 (b · · |>.2.2)).2]
  --> ⊢ E0 T.B = (P.nu ^ 2 * P.tau ^ 0) • E0 B ∧ (fun x => (diagonal T.c * diagonal T.c) x.1 x.2) = P.nu ^ 0 • trial0 T.c
  all_goals
    simp only [E3, E2, E1, E0, Vacuum.V, trial0, trial1, trial2, trial3, h.scale, grow_smul, emat_smul, V]
    refine ⟨congrArg (· • _) (by ring), funext fun i => ?_⟩
    simp [flat, hcat, ↓mul_apply, -diagonal_mul_diagonal, ← mul_sum, pow_succ, mul_assoc, mul_left_comm _ P.nu]

theorem eta : fro T.r0 ≤ P.eta P.R.g0 ∧ fro T.r1 ≤ P.eta P.g1 ∧ fro T.r2 ≤ P.eta P.g := by
  obtain ⟨g, ⟨-, c0, -⟩, ⟨-, c1, -⟩, ⟨-, c2, -⟩, -⟩ := h.controls
  --> g : gam1 a B T.c ≤ P.g1
  --> c0 : flat T.r0 ⬝ᵥ flat T.r0 ≤ P.z * (Real.log (mom (E0 B) (trial0 T.c) 2) - 2 * Real.log (mom (E0 B) (trial0 T.c) 1) + Real.log (mom (E0 B) (trial0 T.c) 0) + P.tiny)
  --> c1 : flat T.r1 ⬝ᵥ flat T.r1 ≤ P.z * (Real.log (mom (E1 a B) (trial1 B T.c) 2) - 2 * Real.log (mom (E1 a B) (trial1 B T.c) 1) + Real.log (mom (E1 a B) (trial1 B T.c) 0) + P.tiny)
  --> c2 : flat T.r2 ⬝ᵥ flat T.r2 ≤ P.z * (Real.log (mom (E2 a B) (trial2 B T.c) 2) - 2 * Real.log (mom (E2 a B) (trial2 B T.c) 1) + Real.log (mom (E2 a B) (trial2 B T.c) 0) + P.tiny)
  have := h.pos.2.2
  --> this : 0 < P.z
  have C := h.both.cert
  --> C : Cert a B T.c
  simp only [fro_eq_sqrt, frob2_eq_dot, eta_eq]
  --> ⊢ √(flat T.r0 ⬝ᵥ flat T.r0) ≤ √(P.z * (P.R.g0 + P.tiny)) ∧ √(flat T.r1 ⬝ᵥ flat T.r1) ≤ √(P.z * (P.g1 + P.tiny)) ∧ √(flat T.r2 ⬝ᵥ flat T.r2) ≤ √(P.z * (P.g + P.tiny))
  grw [c0, c1, c2, ← g, ← h.both.g0, ← h.logs.2.2.2]
  simp [C.logs, C.log1, mom_E0 C.symm, C.mom_E1, C.mom_E2]

theorem nrms : nrm (E0 T.B) ≤ (1001 / 1000) ^ 2 ∧ nrm (E2 T.a T.B) ≤ (1001 / 1000) ^ 2 := by
  obtain ⟨-, c0, -, c2, -⟩ := h.controls
  --> c0 : Controls (E0 B) (trial0 T.c) (parProd pc pc) (P.nu ^ 2 * P.tau ^ 0) P.z P.tiny (flat T.r0)
  --> c2 : Controls (E2 a B) (trial2 B T.c) (parProd (parProd pc ps) (parProd pc ps)) (P.nu ^ 2 * P.tau ^ 2) P.z P.tiny (flat T.r2)
  simp only [E0, E2, h.scale, grow_smul, emat_smul]
  --> ⊢ nrm ((P.nu * P.nu) • emat B B) ≤ (1001 / 1000) ^ 2 ∧ nrm ((P.tau * P.nu * (P.tau * P.nu)) • emat (grow a B) (grow a B)) ≤ (1001 / 1000) ^ 2
  exact ⟨le_of_eq_of_le (congrArg (nrm <| · • _) (by ring)) (c0.1.trans (by norm_num)), le_of_eq_of_le (congrArg (nrm <| · • _) (by ring)) (c2.1.trans (by norm_num))⟩

theorem zero (i) : mix 5 (cl ∘ pc) ps i = 0 ↔ i = T.e := by
  simp only [mix, Prod.ext_iff, ← h.vac.1, ← h.vac.2, cl, Function.comp]; /-> ⊢ ps i.2 + min (pc i.1) (2 - pc i.1 % 2) * 5 = 0 ↔ pc i.1 = 0 ∧ ps i.2 = 0 -/ omega

theorem weighs (j) (hj : j < 2) {ι κ : Type} [Fintype ι] [DecidableEq ι] [Fintype κ] [DecidableEq κ] {F : σ → Matrix (ι × σ) _ ℝ} {G : σ → Matrix κ κ ℝ}
    {f g p q c c' v} (x : P.R.C.Rail (j + 1) (mpsTen F) (mix 5 f ps) p 0 ps c) (y : P.R.C.Rail j (mpsTen G) g q 0 ps c') (par : Par (parProd p q) (emat F G) v) (o)
    (e : c * c' = (11 ^ P.R.k) ^ (2 * j + 1) ∧ ∀ i, parProd p q i = 0 ↔ i = o) : Weighs ((P.nu ^ 2 * P.tau ^ (2 * j + 1)) • emat F G) (P.W.s j)
      fun i => if parProd p q i % 2 = 0 then P.W.K j * P.weight j (f i.1.1) (ps i.1.2) (g i.2) else 1 := by
  obtain ⟨_, _, _⟩ := h.pos
  --> left✝¹ : 0 < P.nu;  left✝ : 0 < P.tau;  right✝ : 0 < P.z
  have lt := h.both.ten.1.lt
  --> lt : ∀ (s : σ), ps s < 5
  have m := mix_div (f := mix 5 f ps) (y.cls · |>.1)
  --> m : ∀ (i : (ι × σ) × κ), mix (P.R.C.size j) (mix 5 f ps) g i / P.R.C.size j = mix 5 f ps i.1 ∧ mix (P.R.C.size j) (mix 5 f ps) g i % P.R.C.size j = g i.2
  have := P.W.weighs (k := P.nu ^ 2 * P.tau ^ (2 * j + 1)) hj (by obtain e | e := h.sign <;> by_cases z : j = 0 <;> simp [e, z]) e.2
    (fun i => ⟨(mix_lt (x.cls · |>.1) (y.cls · |>.1) i).trans_eq (by simp [P.W.size_eq, hj]),
      cl_mix (by interval_cases j <;> simp [KChain.size_eq]) (x.cls _).2 (y.cls _).2⟩) par.mat (fun _ _ => ?_) (by positivity) (c := c * c')
    (by simp [e.1, mul_pow, mul_assoc])
  --> this : Weighs ((P.nu ^ 2 * P.tau ^ (2 * j + 1)) • emat F G) (P.W.s j) fun i => if parProd p q i % 2 = 0 then P.W.K j * P.W.w j (mix (P.R.C.size j) (mix 5 f ps) g i) else 1
  · simpa only [W_w_eq, m, mix_div lt] using this
  --> ⊢ Blk (emat F G) (fib (mix (P.R.C.size j) (mix 5 f ps) g) x✝¹) (fib (mix (P.R.C.size j) (mix 5 f ps) g) x✝) (fx (c * c') (P.W.entry j x✝¹ x✝))
  rw [P.W.entry_eq, W_C_eq, ← pair_mpsTen]
  --> ⊢ Blk (pair (mpsTen F) (mpsTen G)) … … (fx (c * c') (P.R.C.entry (j + 1) j (x✝¹ / P.R.C.size j) (x✝ / P.R.C.size j) (x✝¹ % P.R.C.size j) (x✝ % P.R.C.size j)))
  exact (x.entry y lt (fun _ => Nat.one_pos) (by interval_cases j <;> simp [KChain.width_eq]) ..).comap id id (by simp)
    (hs := fun i e => by simp [← mem_fib.1 e, m]) (ht := fun i e => by simp [← mem_fib.1 e, m])

theorem error {ρ ρ₀ k u} (S : T.Small (1001 / 1000) (P.eta P.g) ρ ρ₀ P.beta k P.eps)
    (hu : fro (of fun r s => (if ps r = 1 then 1 else 0) * T.r2 (T.o, r) (T.o, s) * if ps s = 1 then 1 else 0) ≤ u + 2 * ρ) :
    P.error a B ((kappa a B T.c).log - gam0 B T.c) ≤ P.slope * gam2 a B T.c + P.cost ρ ρ₀ k u := by
  obtain ⟨G, -, c1, -, c3⟩ := h.controls
  --> G : gam1 a B T.c ≤ P.g1
  --> c1 : Controls (E1 a B) (trial1 B T.c) (parProd (parProd pc ps) pc) (P.nu ^ 2 * P.tau ^ 1) P.z P.tiny (flat T.r1)
  --> c3 : Controls (E3 a B) (trial3 B T.c) (parProd (parProd (parProd pc ps) ps) (parProd pc ps)) (P.nu ^ 2 * P.tau ^ 3) P.z P.tiny fun i => T.r3 i.1.2 i.2 i.1.1
  obtain ⟨H, g1, g2, -⟩ := h.both.level1
  --> H : Level1 a B T.c ps pc P.R.th0 P.R.xe P.R.xo;  g1 : RelGap (E1 a B) (trial1 B T.c) P.R.th
  --> g2 : RelGap (E2 a B) (trial2 B T.c) P.R.th
  have C := h.both.cert
  --> C : Cert a B T.c
  have r : Graded a B ps pc := ⟨h.both.ten.1.par, h.both.mps.par⟩
  have lt := h.both.ten.1.lt
  --> lt : ∀ (s : σ), ps s < 5
  have f0 := KChain.Rail.mps (P := P.R.C) C.symm (P.R.C_B_eq ▸ h.both.mps.blk)
  --> f0 : P.R.C.Rail 0 (mpsTen B) (cl ∘ pc) pc 0 ps 1
  have f1 := f0.grow h.both.fine C.d4 lt two_pos
  --> f1 : P.R.C.Rail (0 + 1) (mpsTen (grow a B)) (mix 5 (cl ∘ pc) ps) (parProd pc ps) 0 ps (1 * 11 ^ P.R.k)
  have w1 := c1.tail (h.weighs 0 two_pos f1 f0 (r.par1 C) (T.e, T.o) (by simp [parProd, h.vac]))
  --> w1 : P.z * (P.W.s 0 * (Real.log (nrm (E1 a B)) + Real.log (mom (E1 a B) (trial1 B T.c) 1) - Real.log (mom (E1 a B) (trial1 B T.c) 2)) - P.tiny) ≤ ∑ i, P.W.K 0 * P.weight 0 ((cl ∘ pc) i.1.1) (ps i.1.2) ((cl ∘ pc) i.2) * flat T.r1 i ^ 2
  have w3 := c3.tail (h.weighs 1 one_lt_two (f1.grow h.both.fine C.d4 lt one_lt_two) f1 (r.par3 C) ((T.e, T.t), T.e) (by simp [parProd, h.vac, pow_succ]))
  --> w3 : P.z * (P.W.s 1 * (Real.log (nrm (E3 a B)) + Real.log (mom (E3 a B) (trial3 B T.c) 1) - Real.log (mom (E3 a B) (trial3 B T.c) 2)) - P.tiny) ≤ ∑ i, P.W.K 1 * P.weight 1 (mix 5 (cl ∘ pc) ps i.1.1) (ps i.1.2) (mix 5 (cl ∘ pc) ps i.2) * T.r3 i.1.2 i.2 i.1.1 ^ 2
  let l (i : _ × σ) := P.lam (mix 5 (cl ∘ pc) ps i.1) (ps i.2)
  have l0 : 0 ≤ l := fun i => by simp only [l, lam_eq]; /-> i : (χ × σ) × σ  ⊢ 0 i ≤ if (mix 5 (cl ∘ pc) ps i.1 + ps i.2) % 2 = 1 ∨ mix 5 (cl ∘ pc) ps i.1 + ps i.2 = 0 then 0 else if ps i.2 = 0 then P.w 0 else if mix 5 (cl ∘ pc) ps i.1 = 0 then P.w 1 else if mix 5 (cl ∘ pc) ps i.1 + ps i.2 = 2 then P.w 2 else 0 -/ split_ifs <;> simp [w_nonneg]
  have x3 := (S.penalty (φ := (P.phi <| mix 5 (cl ∘ pc) ps ·)) l0 P.ok.2.2.1 (by simp only [phi_eq, h.zero, implies_true])).trans <|
    mul_le_mul_of_nonneg_left (Real.sqrt_le_iff.1 (S.third l0 (fun i _ => P.w_nonneg i) (fun i s => ?_) hu)).2 zero_le_two
  swap
  --> i : χ × σ;  s : σ
  --> ⊢ l (i, s) ≤ P.w 1 + P.w 3 * T.q i ∧ l (i, s) ≤ ((P.w 0 * if s = T.t then T.q i else 0) + P.w 1 * if i = T.e then T.q (T.o, s) else 0) + P.w 2 * if i.1 = T.o then ((if ps i.2 = 1 then 1 else 0) * if ps s = 1 then 1 else 0) ^ 2 else 0
  · have e : mix 5 (cl ∘ pc) ps i = 1 ↔ i.1 = T.o ∧ ps i.2 = 1 := by simp only [mix, ← h.vac.2, cl, Function.comp]; /-> ⊢ ps i.2 + min (pc i.1) (2 - pc i.1 % 2) * 5 = 1 ↔ pc i.1 = 0 ∧ ps i.2 = 1 -/ omega
    have t := h.vac.1 s
    --> t : ps s = 0 ↔ s = T.t
    have z := h.zero i
    --> z : mix 5 (cl ∘ pc) ps i = 0 ↔ i = T.e
    simp only [l, lam_eq, Vacuum.q, ← z, Prod.mk_right_inj, ← t, Nat.add_eq_zero_iff]
    by_cases a : mix 5 (cl ∘ pc) ps i = 0 <;> by_cases b : ps s = 0 <;> simp [a, b, w_nonneg] <;> split_ifs <;>
      simp [w_nonneg, P.ok, le_add_of_nonneg_of_le] <;> have := e.1 (by omega) <;> first | omega | tauto
  --> x3 : ∑ i, (l i.1 * P.phi (mix 5 (cl ∘ pc) ps i.2) + l (i.2, i.1.2) * P.phi (mix 5 (cl ∘ pc) ps i.1.1)) * T.r3 i.1.2 i.2 i.1.1 ^ 2 ≤ 2 * (√((P.w 0 + P.w 1) * ((k * ρ + k * ρ₀ + ρ + P.eta P.g * P.eps) / P.beta) ^ 2 + P.w 2 * (u + 2 * ρ) ^ 2) + √(P.w 1 * (P.beta ^ 2 + k ^ 2) + P.w 3 * k ^ 2) * (1001 / 1000 * ρ + 1001 / 1000 * ρ₀)) ^ 2
  have x1 : ∑ i : (χ × σ) × χ, ((if cl (pc i.1.1) = 0 then P.w 4 else 0) + if cl (pc i.2) = 0 then P.w 4 else 0) * flat T.r1 i ^ 2 ≤ 2 * (P.w 4 * ρ ^ 2) := by
    have := P.w_nonneg 4
    --> this : 0 ≤ P.w 4
    have := vnorm_nonneg (T.r1ᵀ T.o)
    --> this : 0 ≤ vnorm (T.r1ᵀ T.o)
    grw [← S.r1, two_mul, vnorm_sq_eq_sum]
    --> ⊢ … ≤ P.w 4 * ∑ i, T.r1ᵀ T.o i ^ 2 + P.w 4 * ∑ i, T.r1ᵀ T.o i ^ 2
    simp [show ∀ x, cl x = 0 ↔ x = 0 by unfold cl; omega, h.vac, add_mul, sum_add_distrib, Fintype.sum_prod_type_right, mul_sum, flat, T.swap]
    --> ⊢ ∑ x, ∑ x_1, P.w 4 * T.r1 (x, x_1) T.o ^ 2 ≤ ∑ x, ∑ i, P.w 4 * T.r1 (i, x) T.o ^ 2
    exact sum_comm.le
  obtain ⟨_, _⟩ := P.W.nonneg
  --> left✝ : 0 ≤ P.W.K 0;  right✝ : 0 ≤ P.W.K 1
  have := P.w_nonneg 6
  --> this : 0 ≤ P.w 6
  have := P.w_nonneg 7
  --> this : 0 ≤ P.w 7
  have z := h.pos.2.2
  --> z : 0 < P.z
  simp only [weight_eq, W_s_eq, if_true, one_ne_zero, if_false, mul_assoc (P.W.K _), add_mul (P.w _), ← mul_sum, sum_add_distrib, ← vnorm_sq_eq_sum, vnorm_sq] at w1 w3
  --> w1 : P.z * (-P.s * … - P.tiny) ≤ P.W.K 0 * (P.w 6 * flat T.r1 ⬝ᵥ flat T.r1 + ∑ x, ((if (cl ∘ pc) x.1.1 = 0 then P.w 4 else 0) + if (cl ∘ pc) x.2 = 0 then P.w 4 else 0) * flat T.r1 x ^ 2)
  --> w3 : P.z * (P.s * … - P.tiny) ≤ P.W.K 1 * ((P.w 7 * (fun i => T.r3 i.1.2 i.2 i.1.1) ⬝ᵥ fun i => T.r3 i.1.2 i.2 i.1.1) + ∑ x, (P.lam (mix 5 (cl ∘ pc) ps x.1.1) (ps x.1.2) * P.phi (mix 5 (cl ∘ pc) ps x.2) + P.lam (mix 5 (cl ∘ pc) ps x.2) (ps x.1.2) * P.phi (mix 5 (cl ∘ pc) ps x.1.1)) * T.r3 x.1.2 x.2 x.1.1 ^ 2)
  have w := (le_div_iff₀' z).2 <| (mul_add ..).trans_le <| add_le_add (w1.trans (mul_le_mul_of_nonneg_left (add_le_add (mul_le_mul_of_nonneg_left c1.var ‹_›) x1) ‹_›))
    (w3.trans (mul_le_mul_of_nonneg_left (add_le_add (mul_le_mul_of_nonneg_left c3.var ‹_›) x3) ‹_›))
  rw [show ∀ a b c d e f g i : ℝ, (a * (b * (P.z * c) + 2 * d) + e * (f * (P.z * g) + 2 * i)) / P.z = a * b * c + e * f * g + 2 * (a * d + e * i) / P.z by intros; field] at w
  obtain ⟨p0, p1, p2⟩ := C.mom_pos
  --> p0 : 0 < mom (E0 B) (trial0 T.c) 1;  p1 : 0 < mom (E1 a B) (trial1 B T.c) 1
  --> p2 : 0 < mom (E2 a B) (trial2 B T.c) 1
  have t0 := (H.gap0.logTail p0).hi
  --> t0 : Real.log (nrm (E0 B)) + Real.log (mom (E0 B) (trial0 T.c) 1) - Real.log (mom (E0 B) (trial0 T.c) 2) ≤ P.R.th0 / (1 - P.R.th0) * (Real.log (mom (E0 B) (trial0 T.c) 2) - 2 * Real.log (mom (E0 B) (trial0 T.c) 1) + Real.log (mom (E0 B) (trial0 T.c) 0))
  have t1 := g1.logTail p1
  --> t1 : LogTail P.R.th (P.R.th / (1 + P.R.th)) (P.R.th / (1 - P.R.th)) (Real.log (nrm (E1 a B))) (Real.log (mom (E1 a B) (trial1 B T.c) 0)) (Real.log (mom (E1 a B) (trial1 B T.c) 1)) (Real.log (mom (E1 a B) (trial1 B T.c) 2)) (Real.log (mom (E1 a B) (trial1 B T.c) 3))
  have t2 := g2.logTail p2
  --> t2 : LogTail P.R.th (P.R.th / (1 + P.R.th)) (P.R.th / (1 - P.R.th)) (Real.log (nrm (E2 a B))) (Real.log (mom (E2 a B) (trial2 B T.c) 0)) (Real.log (mom (E2 a B) (trial2 B T.c) 1)) (Real.log (mom (E2 a B) (trial2 B T.c) 2)) (Real.log (mom (E2 a B) (trial2 B T.c) 3))
  have e := P.R.e0_eq ▸ mul_le_mul_of_nonneg_left h.both.g0 (div_nonneg H.gap0.nonneg (sub_pos.2 H.gap0.lt_one).le)
  --> e : P.R.th0 / (1 - P.R.th0) * gam0 B T.c ≤ P.R.e0
  have := C.gam1_nonneg
  --> this : 0 ≤ gam1 a B T.c
  have : 0 ≤ P.R.w := P.R.w_eq ▸ sq_nonneg _
  grw [h.both.gam3, ← mul_assoc _ (P.w 4)] at w
  grw [cost_eq, ← G, ← le_max_right, slope_eq, th1_eq, th3_eq, KFine.error]
  generalize _ / P.z = x at w ⊢
  --> x : ℝ  ⊢ (long)
  simp only [mom_E0 C.symm, C.mom_E1, C.mom_E2, C.mom_E3, C.logs, C.log1, ← P.R.p_eq, ← P.R.q_eq] at t0 t1 t2 w e ⊢
  --> t0 : Real.log (nrm (E0 B)) + Real.log (z10 B T.c) - Real.log (z20 B T.c) ≤ P.R.th0 / (1 - P.R.th0) * (Real.log (z20 B T.c) - 2 * Real.log (z10 B T.c) + Real.log (z00 T.c))
  --> t1 : LogTail P.R.th P.R.p P.R.q (Real.log (nrm (E1 a B))) (Real.log (z10 B T.c)) (Real.log (z11 a B T.c)) (Real.log (z21 a B T.c)) …
  --> t2 : LogTail P.R.th P.R.p P.R.q (Real.log (nrm (E2 a B))) (Real.log (z20 B T.c)) (Real.log (z21 a B T.c)) (Real.log (z22 a B T.c)) …
  --> e : P.R.th0 / (1 - P.R.th0) * (Real.log (z20 B T.c) - 2 * Real.log (z10 B T.c) + Real.log (z00 T.c)) ≤ P.R.e0
  --> ⊢ (long)
  obtain s | s := h.sign <;> rw [s] at w ⊢
  --> s : P.s = 1  ⊢ (long)
  · linear_combination w + t1.hi' + t2.lo' + P.R.w * (t1.lo + t0 + e)
  --> s : P.s = -1  ⊢ (long)
  · linear_combination w + t1.lo' + t2.hi'

end Ice.KFine.Ok
end

section -- Ice.MaSand
/-! The engine's tensor is `11^k * sand A k` in another orthonormal basis (owner: helper6). -/

noncomputable section
namespace Ice.MaNet
open Finset Matrix

variable (N : MaNet)

def realA (p l u r d : ℕ) : ℝ := N.val (N.A p l u r d)

abbrev peps := natA N.D N.realA

theorem D4_peps (p) : D4 (N.peps p) :=
  have h (l u r d : Fin N.D) := N.symm p p.2 l l.2 u u.2 r r.2 d d.2
  ⟨fun _ _ _ _ => congrArg N.val (h ..).1, fun _ _ _ _ => congrArg N.val (h ..).2⟩

def bits (k x : ℕ) (z : Fin k) : Fin 2 := ⟨x / 2 ^ z.rev.1 % 2, by omega⟩

/-- A product state as ket, middle layers and bra. -/
def decode : Fin N.size ≃ Fin N.D × (Fin N.k → Fin 2) × Fin N.D :=
  (finCongr (N.D2_eq ▸ N.size_eq)).trans <| finProdFinEquiv.symm.trans <| .prodCongr (.refl _) <|
    finProdFinEquiv.symm.trans <| .prodCongr (finFunctionFinEquiv.symm.trans (.arrowCongr Fin.revPerm (.refl _))) (.refl _)

def U (j : Fin N.D × (Fin N.k → Fin 2) × Fin N.D) (s : N.S.Ix) : ℝ := N.basis s (N.decode.symm j) / N.nu s

theorem U_rows (i j) : N.U i ⬝ᵥ N.U j = if i = j then 1 else 0 := by
  simp only [← N.decode.symm.injective.eq_iff, ← N.complete (i := (2⁻¹ : ℝ)) (by simp), inv_nu, dotProduct, U]
  --> ⊢ ∑ i_1, N.basis i_1.val ↑(N.decode.symm i) / N.nu i_1.val * (N.basis i_1.val ↑(N.decode.symm j) / N.nu i_1.val) = ∑ x, N.basis x.val ↑(N.decode.symm i) * (N.nu x.val ^ 2)⁻¹ * N.basis x.val ↑(N.decode.symm j)
  sums s 0
  --> s : N.S.Ix;  a✝ : s ∈ univ
  --> ⊢ N.basis s.val ↑(N.decode.symm i) / N.nu s.val * (N.basis s.val ↑(N.decode.symm j) / N.nu s.val) = N.basis s.val ↑(N.decode.symm i) * (N.nu s.val ^ 2)⁻¹ * N.basis s.val ↑(N.decode.symm j)
  ring

theorem mid_layers (k l u r d) (p q : Fin 2) :
    N.mid k p q l u r d = 11 ^ k * layers t6 k (bits k l) (bits k u) (bits k r) (bits k d) p q := by
  induction k generalizing p with
  --> ⊢ ↑(N.mid 0 (↑p) (↑q) l u r d) = 11 ^ 0 * layers t6 0 (bits 0 l) (bits 0 u) (bits 0 r) (bits 0 d) p q
  | zero => rw [mid_eq]; /-> ⊢ ↑(if 0 = 0 then if ↑p = ↑q then 1 else 0 else ∑ m ∈ range 2, N.weight (l / 2 ^ (0 - 1) % 2 + u / 2 ^ (0 - 1) % 2 + r / 2 ^ (0 - 1) % 2 + d / 2 ^ (0 - 1) % 2 + ↑p + m) * N.mid (0 - 1) m (↑q) l u r d) = … -/ simp [layers, one_apply, Fin.ext_iff]
  | succ k ih =>
    --> ih : ∀ (p : Fin 2), ↑(N.mid k (↑p) (↑q) l u r d) = 11 ^ k * layers t6 k (bits k l) (bits k u) (bits k r) (bits k d) p q
    --> ⊢ ↑(N.mid (k + 1) (↑p) (↑q) l u r d) = 11 ^ (k + 1) * layers t6 (k + 1) (bits (k + 1) l) (bits (k + 1) u) (bits (k + 1) r) (bits (k + 1) d) p q
    have w (n) : N.weight n = 11 * tw n := by rw [weight_eq, tw]; /-> ⊢ ↑(if n = 0 then 11 else if n = 2 then 1 else if n = 4 then 3 else if n = 6 then 9 else 0) = 11 * if n = 0 then 1 else if n = 2 then 1 / 11 else if n = 4 then 3 / 11 else if n = 6 then 9 / 11 else 0 -/ split_ifs <;> norm_num
    rw [mid_eq, layers, oprod_succ, mul_apply, if_neg (by simp), sum_range]
    --> ⊢ ↑(∑ i, N.weight (l / 2 ^ (k + 1 - 1) % 2 + u / 2 ^ (k + 1 - 1) % 2 + r / 2 ^ (k + 1 - 1) % 2 + d / 2 ^ (k + 1 - 1) % 2 + ↑p + ↑i) * N.mid (k + 1 - 1) (↑i) (↑q) l u r d) = 11 ^ (k + 1) * ∑ j, t6 (bits (k + 1) l 0) (bits (k + 1) u 0) (bits (k + 1) r 0) (bits (k + 1) d 0) p j * oprod (fun i => t6 (bits (k + 1) l i.succ) (bits (k + 1) u i.succ) (bits (k + 1) r i.succ) (bits (k + 1) d i.succ)) j q
    push_cast [ih, w]
    --> ⊢ ∑ x, 11 * tw (l / 2 ^ k % 2 + u / 2 ^ k % 2 + r / 2 ^ k % 2 + d / 2 ^ k % 2 + ↑p + ↑x) * (11 ^ k * layers t6 k (bits k l) (bits k u) (bits k r) (bits k d) x q) = …
    sums m 0
    --> m : Fin 2;  a✝ : m ∈ univ
    --> ⊢ 11 * tw (… + ↑m) * (11 ^ k * layers t6 k (bits k l) (bits k u) (bits k r) (bits k d) m q) = 11 ^ (k + 1) * (t6 (bits (k + 1) l 0) (bits (k + 1) u 0) (bits (k + 1) r 0) (bits (k + 1) d 0) p m * oprod … m q)
    simp [layers, bits, Fin.rev_succ, -Fin.val_rev, t6]
    --> ⊢ … * (11 ^ k * oprod (fun z => of fun p q => tw (l / 2 ^ ↑z.rev % 2 + u / 2 ^ ↑z.rev % 2 + r / 2 ^ ↑z.rev % 2 + d / 2 ^ ↑z.rev % 2 + ↑p + ↑q)) m q) = 11 ^ (k + 1) * (tw (l / 2 ^ k % 2 + u / 2 ^ k % 2 + r / 2 ^ k % 2 + d / 2 ^ k % 2 + ↑p + ↑m) * oprod (fun z => of fun p q => tw (l / 2 ^ ↑z.rev % 2 + u / 2 ^ ↑z.rev % 2 + r / 2 ^ ↑z.rev % 2 + d / 2 ^ ↑z.rev % 2 + ↑p + ↑q)) m q)
    ring

theorem plain_sand (l u r d : Fin N.size) :
    N.plain 2⁻¹ l u r d = 11 ^ N.k * sand N.peps N.k (N.decode l) (N.decode u) (N.decode r) (N.decode d) := by
  simp only [plain, bra, sum_range, mid_layers, ← N.val_code, D2_eq, mul_assoc, mul_left_comm _ (11 ^ N.k : ℝ), ← Finset.mul_sum]
  rfl

theorem ten_eq : N.ten = fun l u r d => 11 ^ N.k * rebase N.U (sand N.peps N.k) l u r d := by
  ext l u r d
  --> l u r d : N.S.Ix  ⊢ N.ten l u r d = 11 ^ N.k * rebase N.U (sand N.peps N.k) l u r d
  simp only [ten, bar, ← sum_basis, sum_range, plain_sand, rebase, ← N.decode.sum_comp, U, Equiv.symm_apply_apply]
  sums _ 2, _ 0, _ 0, _ 0
  --> x✝³ : Fin N.size;  a✝³ : x✝³ ∈ univ;  x✝² : Fin N.size;  a✝² : x✝² ∈ univ;  x✝¹ : Fin N.size
  --> a✝¹ : x✝¹ ∈ univ;  x✝ : Fin N.size;  a✝ : x✝ ∈ univ  ⊢ (long)
  ring

theorem D4_ten : D4 N.ten := by
  have h := D4_sand N.D4_peps N.k
  --> h : D4 (sand N.peps N.k)
  constructor <;> intro _ _ _ _ <;> simp only [ten_eq, rebase]
  --> l✝ u✝ r✝ d✝ : N.S.Ix
  --> ⊢ 11 ^ N.k * ∑ l', ∑ u', ∑ r', ∑ d', sand N.peps N.k l' u' r' d' * (N.U l' l✝ * N.U u' u✝ * N.U r' r✝ * N.U d' d✝) = 11 ^ N.k * ∑ l', ∑ u', ∑ r', ∑ d', sand N.peps N.k l' u' r' d' * (N.U l' r✝ * N.U u' u✝ * N.U r' l✝ * N.U d' d✝)
  · sums _ 2, _ 1, _ 0, _ 0
    --> x✝³ : Fin N.D × (Fin N.k → Fin 2) × Fin N.D;  a✝³ : x✝³ ∈ univ
    --> x✝² : Fin N.D × (Fin N.k → Fin 2) × Fin N.D;  a✝² : x✝² ∈ univ
    --> x✝¹ : Fin N.D × (Fin N.k → Fin 2) × Fin N.D;  a✝¹ : x✝¹ ∈ univ
    --> x✝ : Fin N.D × (Fin N.k → Fin 2) × Fin N.D;  a✝ : x✝ ∈ univ
    --> ⊢ 11 ^ N.k * (sand N.peps N.k x✝¹ x✝² x✝³ x✝ * (N.U x✝¹ l✝ * N.U x✝² u✝ * N.U x✝³ r✝ * N.U x✝ d✝)) = 11 ^ N.k * (sand N.peps N.k x✝³ x✝² x✝¹ x✝ * (N.U x✝³ r✝ * N.U x✝² u✝ * N.U x✝¹ l✝ * N.U x✝ d✝))
    rw [h.lr]; /-> ⊢ 11 ^ N.k * (sand N.peps N.k x✝³ x✝² x✝¹ x✝ * …) = … -/ ring
  --> l✝ u✝ r✝ d✝ : N.S.Ix
  --> ⊢ 11 ^ N.k * ∑ l', ∑ u', ∑ r', ∑ d', sand N.peps N.k l' u' r' d' * (N.U l' l✝ * N.U u' u✝ * N.U r' r✝ * N.U d' d✝) = 11 ^ N.k * ∑ l', ∑ u', ∑ r', ∑ d', sand N.peps N.k l' u' r' d' * (N.U l' u✝ * N.U u' l✝ * N.U r' d✝ * N.U d' r✝)
  · sums _ 1, _ 0, _ 1, _ 0
    --> x✝³ : Fin N.D × (Fin N.k → Fin 2) × Fin N.D;  a✝³ : x✝³ ∈ univ
    --> x✝² : Fin N.D × (Fin N.k → Fin 2) × Fin N.D;  a✝² : x✝² ∈ univ
    --> x✝¹ : Fin N.D × (Fin N.k → Fin 2) × Fin N.D;  a✝¹ : x✝¹ ∈ univ
    --> x✝ : Fin N.D × (Fin N.k → Fin 2) × Fin N.D;  a✝ : x✝ ∈ univ
    --> ⊢ 11 ^ N.k * (sand N.peps N.k x✝² x✝³ x✝ x✝¹ * (N.U x✝² l✝ * N.U x✝³ u✝ * N.U x✝ r✝ * N.U x✝¹ d✝)) = 11 ^ N.k * (sand N.peps N.k x✝³ x✝² x✝¹ x✝ * (N.U x✝³ u✝ * N.U x✝² l✝ * N.U x✝¹ d✝ * N.U x✝ r✝))
    rw [h.diag]; ring

theorem Z2_ten {m n : ℕ} (hm : 0 < m) (hn : 0 < n) : Z2 N.ten m n = (11 ^ N.k) ^ (m * n) * Z2 (sand N.peps N.k) m n := by
  rw [ten_eq, Z2_smul, Z2_rebase N.U_rows _ hm hn]

theorem exp_shift (m n k : ℕ) (f : ℝ) : Real.exp (m * n * (f + k * Real.log 11)) = (11 ^ k) ^ (m * n) * Real.exp (m * n * f) := by
  rw [mul_add, Real.exp_add, mul_comm, ← Nat.cast_mul, Real.exp_nat_mul, Real.exp_nat_mul, Real.exp_log (by simp)]

theorem low2 {f} (h : Low2 N.ten (f + N.k * Real.log 11)) : Low2 (sand N.peps N.k) f := fun m n em en hm hn => by
  --> ⊢ Real.exp (↑m * ↑n * f) ≤ Z2 (sand N.peps N.k) m n
  simpa [N.Z2_ten hm hn, exp_shift, mul_le_mul_iff_right₀ (by positivity : (0 : ℝ) < (11 ^ N.k) ^ (m * n))] using h m n em en hm hn

theorem up2 {f L1 L2} (h : Up2 N.ten L1 L2 (f + N.k * Real.log 11)) (h1 : 0 < L1) (h2 : 0 < L2) :
    Up2 (sand N.peps N.k) L1 L2 f := fun m n hm hn => by
  --> ⊢ Z2 (sand N.peps N.k) m n ≤ Real.exp (↑m * ↑n * f)
  simpa [N.Z2_ten (h1.trans_le hm) (h2.trans_le hn), exp_shift, mul_le_mul_iff_right₀ (by positivity : (0 : ℝ) < (11 ^ N.k) ^ (m * n))] using h m n hm hn

end Ice.MaNet
end
end

section -- Ice.Edge
/-! What comp/Edge.py proves (owner: helper6). -/

noncomputable section
namespace Ice.Edge
open Matrix Finset MaSpace
open scoped Bindings

variable (P : Edge)
set_option quotPrecheck false
local notation "σ" => P.Z.X.N.S.Ix
local notation "χ" => P.Z.Ix
local notation "𝕌" => P.Z.U

def T : Vacuum σ χ := ⟨P.F.tau • (𝕌).a, P.F.nu • (𝕌).N, (𝕌).c, default, default,
  ⟨fun _ _ _ _ => congrArg (P.F.tau * ·) (P.Z.X.N.D4_ten.lr ..), fun _ _ _ _ => congrArg (P.F.tau * ·) (P.Z.X.N.D4_ten.diag ..)⟩,
  fun s => (P.Z.symm s).smul P.F.nu, P.ok.1⟩

@[mk_iff]
structure Ok (β : σ → ℝ) : Prop where
  encl : P.Z.Ok β
  both : P.R.Ok (𝕌).a (𝕌).N (𝕌).c (P.cls ·.1) Ix.val
  eqs : P.Q.X = P.Z.X ∧ P.R.mu = P.Z.mu0 ∧ P.R.hi = P.Z.hi ∧ P.R.g0lo = P.Z.g0lo ∧ P.R.g2lo = P.Z.g2lo ∧ P.R.g2 = P.Z.g2
  cls (s : σ) : P.cls s = 0 ↔ s.1 = 0
  first (u : χ) : P.first u = P.Z.traces.G default u
  form (i j) : i < 8 → j < 8 → P.form i j = (P.y i ·.1) ⬝ᵥ P.Z.traces.G *ᵥ (P.y j ·.1)

theorem nu_sq : P.F.nu ^ 2 = P.R.mu⁻¹ := by simp [P.F.nu_eq, P.R.gaps.2.1.le]

theorem one_sub (u : χ) : ((1 - u.1 : ℕ) : ℝ) = if u = P.T.o then 1 else 0 := by
  norm_cast; simp only [Ix.ext_iff, show P.T.o.1 = 0 from rfl]; /-> ⊢ 1 - u.val = if u.val = 0 then 1 else 0 -/ grind

theorem V_eq : P.T.V = P.F.nu • P.Z.V := by ext; /-> i✝ : P.Z.Ix × P.Z.X.N.S.Ix;  j✝ : P.Z.Ix  ⊢ P.T.V i✝ j✝ = (P.F.nu • P.Z.V) i✝ j✝ -/ exact mul_left_comm ..

theorem gram (u v : χ) : (P.Z.Vᵀ * P.Z.V) u v = P.root u * P.root v * P.Z.traces.G u v := by
  rw [root_eq, root_eq, ← Encl.root, ← Encl.root, ← P.Z.traces.gauge_G P.Z.root_ne, ← Encl.U, Traces.G, P.Z.U_z]

theorem r0_eq (u v : χ) : P.T.r0 u v = (P.Z.Vᵀ * P.Z.V) u v / P.R.mu - if u = v then P.Z.w 1 v ^ 2 else 0 := by
  simp [Vacuum.r0, V_eq, smul_smul, ← sq P.F.nu, nu_sq, inv_mul_eq_div, diagonal_apply]
  --> ⊢ (if u = v then P.T.c u * P.T.c u else 0) = if u = v then P.Z.w 1 v.val ^ 2 else 0
  exact if_ctx_congr .rfl (fun e : u = v => e ▸ (sq _).symm) fun _ => rfl

namespace Ok
variable {P β} (h : P.Ok β)
include h

theorem B_spec (s : σ) (u : χ) : P.B s u = P.T.V (P.T.o, s) u := by
  have e : s.1 % 4 = u.1 % 4 ↔ sector s = sector P.T.o ^^^ sector u := (by decide : ∀ a b : Fin 4, a.1 = b.1 ↔ a = 0 ^^^ b) (sector s) (sector u)
  change _ = P.T.c P.T.o * (P.F.nu * (√(P.Z.g 0) * √(P.Z.g u) * P.Z.X.B s P.T.o u))
  --> ⊢ P.B s.val u.val = P.T.c P.T.o * (P.F.nu * (√(P.Z.g 0) * √(P.Z.g u.val) * P.Z.X.B s P.T.o u))
  simp only [B_eq, root_eq, P.T.one, P.F.nu_eq, F_R_eq, e]
  --> ⊢ (√(P.Z.g 0) * √(P.Z.g u.val) / √P.R.mu * if sector s.val = sector P.T.o.val ^^^ sector u.val then √↑(P.Z.X.N.mu s.val) * P.Q.entry 0 u.val (s.val / 4) else 0) = 1 * (1 / √P.R.mu * …)
  split <;> [rw [P.Q.entry_spec h.eqs.1 ‹_›, show P.T.o.1 = 0 from rfl]; rw [P.Z.X.B_zero ‹_›]] <;> ring

theorem G_spec (u : χ) : P.G u = (P.Z.Vᵀ * P.Z.V) u P.T.o := by rw [G_eq, h.first]; /-> ⊢ P.root 0 * P.root u.val * P.Z.traces.G default u = (P.Z.Vᵀ * P.Z.V) u P.T.o -/ exact (P.gram default u).symm.trans (dotProduct_comm ..)

variable (g : gam2 P.Z.U.a P.Z.U.N P.Z.U.c ≤ P.F.g)
include g

theorem fine : P.F.Ok (𝕌).a (𝕌).N P.T (P.cls ·.1) Ix.val :=
  ⟨P.F_R_eq ▸ h.both, by simp only [T, F_R_eq, F_z_eq, h.eqs, h.encl.logs, h.encl.z10, g, and_self], P.F_s_eq ▸ P.Z.sign, ⟨rfl, rfl⟩,
    fun s => (h.cls s).trans (Ix.ext_iff (y := default)).symm, fun _ => (Ix.ext_iff (y := default)).symm⟩

theorem eta0 : fro P.T.r0 ≤ P.eta0 := by simpa [eta0_eq] using (h.fine g).eta.1

theorem rho : vnorm (P.T.r1ᵀ P.T.o) ≤ P.F.tau * P.F.nu ^ 3 * vnorm (((𝕌).R + P.Z.H (𝕌).zL * P.Z.V)ᵀ P.T.o) + P.off := by
  obtain ⟨_, _, -⟩ := (h.fine g).pos
  --> left✝¹ : 0 < P.F.nu;  left✝ : 0 < P.F.tau
  have l (y : χ → ℝ) : vnorm (P.T.V *ᵥ y) ≤ √(∑ u : χ, (P.Z.w 1 u ^ 2 + P.eta0) * y u ^ 2) := by
    have := dot_self_nonneg y
    --> this : 0 ≤ y ⬝ᵥ y
    refine Real.le_sqrt_of_sq_le ?_
    --> ⊢ vnorm (P.T.V *ᵥ y) ^ 2 ≤ ∑ u, (P.Z.w 1 u.val ^ 2 + P.eta0) * y u ^ 2
    simp only [add_mul, sum_add_distrib, ← mul_sum, ← vnorm_sq_eq_sum, vnorm_sq]
    --> ⊢ P.T.V *ᵥ y ⬝ᵥ P.T.V *ᵥ y ≤ ∑ x, P.Z.w 1 x.val ^ 2 * y x ^ 2 + P.eta0 * y ⬝ᵥ y
    grw [← h.eta0 g, ← opn_le_fro, ← nrm, ← abs_dot_mulVec_le, ← le_abs_self, Vacuum.r0, sub_mulVec, dotProduct_sub, ← mulVec_mulVec,
      dotProduct_mulVec y, vecMul_transpose, add_sub, le_sub_iff_add_le', add_le_add_iff_right]
    --> ⊢ y ⬝ᵥ (diagonal P.T.c * diagonal P.T.c) *ᵥ y ≤ ∑ x, P.Z.w 1 x.val ^ 2 * y x ^ 2
    exact sum_le_sum fun u _ => le_of_eq (by simp [mulVec_diagonal, show P.T.c u = P.Z.w 1 u from rfl]; /-> u : P.Z.Ix;  x✝ : u ∈ univ  ⊢ y u * (P.Z.w 1 u.val * P.Z.w 1 u.val * y u) = P.Z.w 1 u.val ^ 2 * y u ^ 2 -/ ring)
  have H : P.T.H = (P.F.tau * P.F.nu ^ 2) • P.Z.H (𝕌).c := by ext; dsimp [Vacuum.H, Encl.H, Hmat, T]; sums l 0, u 0, x 0; /-> i✝ j✝ : P.Z.Ix × P.Z.X.N.S.Ix;  l : P.Z.X.N.S.Ix;  a✝² : l ∈ univ;  u : P.Z.X.N.S.Ix;  a✝¹ : u ∈ univ;  x : P.Z.Ix;  a✝ : x ∈ univ  ⊢ P.F.tau * P.Z.U.a l u j✝.2 i✝.2 * (P.F.nu * P.Z.U.N l i✝.1 x * P.Z.U.c x * (P.F.nu * P.Z.U.N u x j✝.1)) = P.F.tau * P.F.nu ^ 2 * (P.Z.U.a l u j✝.2 i✝.2 * (P.Z.U.N l i✝.1 x * P.Z.U.c x * P.Z.U.N u x j✝.1)) -/ ring
  have s : (fun u : χ => P.shift u) = ((P.F.tau * P.F.nu ^ 2 / 2) • (diagonal (𝕌).S * (P.Z.Vᵀ * P.Z.V) + diagonal (𝕌).C) - diagonal P.T.c)ᵀ P.T.o := by
    ext u
    --> u : P.Z.Ix  ⊢ P.shift u.val = … P.T.o u
    by_cases e : u = P.T.o <;> simp [shift_eq, h.G_spec, one_sub, e, P.Z.U_S, nu_sq, P.T.one, show ∀ u, (𝕌).C u = P.Z.w 6 u from fun _ => rfl] <;> ring
  generalize e : _ - diagonal P.T.c = Y at s
  --> Y : Matrix P.Z.Ix P.Z.Ix ℝ
  --> e : (P.F.tau * P.F.nu ^ 2 / 2) • (diagonal P.Z.U.S * (P.Z.Vᵀ * P.Z.V) + diagonal P.Z.U.C) - diagonal P.T.c = Y
  --> s : (fun u => P.shift u.val) = Yᵀ P.T.o
  generalize e' : (𝕌).R + _ = X
  --> X : Matrix (P.Z.Ix × P.Z.X.N.S.Ix) P.Z.Ix ℝ;  e' : P.Z.U.R + P.Z.H P.Z.U.zL * P.Z.V = X
  --> ⊢ vnorm (P.T.r1ᵀ P.T.o) ≤ P.F.tau * P.F.nu ^ 3 * vnorm (Xᵀ P.T.o) + P.off
  grw [off_eq, sum_has, ← l (P.shift ·), s, ← abs_of_pos (a := P.F.tau * P.F.nu ^ 3) (by positivity), ← vnorm_smul, ← vnorm_add_le,
    show P.T.r1 = (P.F.tau * P.F.nu ^ 3) • X + P.T.V * Y from ?_]
  --> ⊢ vnorm (((P.F.tau * P.F.nu ^ 3) • X + P.T.V * Y)ᵀ P.T.o) ≤ vnorm ((P.F.tau * P.F.nu ^ 3) • Xᵀ P.T.o + P.T.V *ᵥ Yᵀ P.T.o)
  · exact (congrArg vnorm rfl).le
  --> ⊢ P.T.r1 = (P.F.tau * P.F.nu ^ 3) • X + P.T.V * Y
  simp only [← e, ← e', Vacuum.r1, H, V_eq, h.encl.R_eq, ← h.encl.H_split, Matrix.smul_mul, Matrix.mul_smul, Matrix.add_mul, Matrix.mul_sub]
  --> ⊢ P.F.nu • (P.F.tau * P.F.nu ^ 2) • (P.Z.H P.Z.U.zB * P.Z.V + P.Z.H P.Z.U.zL * P.Z.V) - P.F.nu • (P.Z.V * diagonal P.T.c) = (P.F.tau * P.F.nu ^ 3) • (P.Z.H P.Z.U.zB * P.Z.V - 2⁻¹ • (P.Z.V * (diagonal P.Z.U.S * (P.Z.Vᵀ * P.Z.V) + diagonal P.Z.U.C)) + P.Z.H P.Z.U.zL * P.Z.V) + ((P.F.tau * P.F.nu ^ 2 / 2) • P.F.nu • (P.Z.V * (diagonal P.Z.U.S * (P.Z.Vᵀ * P.Z.V) + diagonal P.Z.U.C)) - P.F.nu • (P.Z.V * diagonal P.T.c))
  module

theorem small {ρ} (r : vnorm (P.T.r1ᵀ P.T.o) ≤ ρ) : P.T.Small (1001 / 1000) (P.F.eta P.F.g) ρ P.rho0 P.F.beta P.h P.F.eps := by
  have f := h.fine g
  --> f : P.F.Ok P.Z.U.a P.Z.U.N P.T (fun x => P.cls x.val) Ix.val
  have b : P.T.V P.T.e P.T.o = P.F.beta := (P.F_beta_eq.trans (h.B_spec default default)).symm
  have c (u : χ) : P.Z.col 0 u / P.R.mu = ∑ i, P.T.V i u ^ 2 := by
    have := h.encl.col0 fun v => if v = u then 1 else 0
    --> this : ∑ u_1, (if u_1 = u then 1 else 0) * P.Z.col 0 u_1.val = wsq 1 (fun v => if v = u then 1 else 0) P.Z.V
    simp [wdot, ← sq] at this
    --> this : P.Z.col 0 u.val = ∑ x, P.Z.V x u ^ 2
    simp [V_eq, mul_pow, nu_sq, ← mul_sum, this, div_eq_inv_mul]
  refine ⟨⟨by positivity, P.ok.2.1, by simp [h_eq], P.ok.2.2.1⟩, f.nrms.1, f.nrms.2, f.eta.2.2, r, ?_, b, ?_, ?_⟩
  --> ⊢ vnorm (P.T.r0ᵀ P.T.o) ≤ P.rho0
  · rw [rho0_eq, sum_has]
    --> ⊢ vnorm (P.T.r0ᵀ P.T.o) ≤ √(∑ u, (P.G u.val / P.R.mu - ↑(1 - u.val)) ^ 2)
    exact Real.le_sqrt_of_sq_le (by simp [vnorm_sq_eq_sum, r0_eq, h.G_spec, one_sub, show P.Z.w 1 P.T.o = 1 from P.ok.1])
  --> ⊢ ∑ i, (P.T.V i ⬝ᵥ P.T.V i + P.F.eta P.F.g) ≤ P.F.beta ^ 2 + P.h ^ 2
  · grw [h_eq, Real.sq_sqrt', ← le_max_left, add_sub_cancel]
    --> ⊢ … ≤ ∑ u ∈ range P.Z.X.C.top, if P.Z.X.C.has u = 0 then 0 else P.Z.col 0 u / P.R.mu + ↑(∑ s ∈ range P.Z.X.N.S.top, if P.Z.X.N.S.has s = 0 then 0 else 1) * P.F.eta P.F.g
    simp only [sum_has, c, sum_add_distrib, dotProduct, ← sq]
    --> ⊢ ∑ x, ∑ x_1, P.T.V x x_1 ^ 2 + ∑ x, P.F.eta P.F.g ≤ ∑ x, ∑ i, P.T.V i x ^ 2 + ∑ x, ↑(∑ u, 1) * P.F.eta P.F.g
    rw [sum_comm]; /-> ⊢ ∑ y, ∑ x, P.T.V x y ^ 2 + ∑ x, P.F.eta P.F.g ≤ ∑ x, ∑ i, P.T.V i x ^ 2 + ∑ x, ↑(∑ u, 1) * P.F.eta P.F.g -/ simp [mul_assoc]
  --> ⊢ ∑ i, P.T.q i * P.T.V i P.T.o ^ 2 ≤ P.F.eps ^ 2
  grw [F_eps_eq, Real.sq_sqrt', ← le_max_left, P.T.sum_q, ← c, b, F_beta_eq]; /-> ⊢ P.Z.col 0 P.T.o.val / P.R.mu - P.B 0 0 ^ 2 ≤ P.Z.col 0 0 / P.R.mu - P.B 0 0 ^ 2 -/ rfl

theorem inner {ρ} (r : vnorm (P.T.r1ᵀ P.T.o) ≤ ρ) {p : σ → ℝ} (hp : ∀ s, p s = if P.cls s = 1 then 1 else 0) :
    fro (of fun r s => p r * P.T.r2 (P.T.o, r) (P.T.o, s) * p s) ≤ P.inner + 2 * ρ := by
  let A : Matrix (χ × σ) σ ℝ := of fun i s => if i = (P.T.o, s) then p s else 0
  let M (f : ℕ → ℕ → ℝ) : Matrix χ σ ℝ := of fun u s => p s * f s u
  have c (u) : P.T.c u = P.Z.w 1 u := rfl
  have l (s) (x : ℝ) : (p s * x) ^ 2 ≤ x ^ 2 := by rw [hp]; /-> ⊢ ((if P.cls s.val = 1 then 1 else 0) * x) ^ 2 ≤ x ^ 2 -/ split <;> simp [sq_nonneg]
  have n (i) : P.norm i = fro (M (P.entry i)) ^ 2 := by
    rw [norm_eq, sum_has, fro_sq, frob2, sum_comm]; /-> ⊢ (∑ u, if P.cls u.val = 1 then ∑ u_1 ∈ range P.Z.X.C.top, if P.Z.X.C.has u_1 = 0 then 0 else P.entry i u.val u_1 ^ 2 else 0) = ∑ y, ∑ x, M (P.entry i) x y ^ 2 -/ simp [M, hp, sum_has]
  have := P.ok.2.2.2.1
  --> this : 0 < P.eta0
  refine le_of_eq_of_le (congrArg _ ?_) ((P.T.inner (P := A) (Z := M (P.entry 0)) (U := M (P.entry 1)) (fun X => ?_) ?_ ?_
    (h.eta0 g) (h.fine g).eta.2.1 (h.fine g).eta.2.2 (M P.W)).trans ?_)
  --> ⊢ (of fun r s => p r * P.T.r2 (P.T.o, r) (P.T.o, s) * p s) = Aᵀ * P.T.r2 * A
  · ext; /-> i✝ j✝ : P.Z.X.N.S.Ix  ⊢ of (fun r s => p r * P.T.r2 (P.T.o, r) (P.T.o, s) * p s) i✝ j✝ = (Aᵀ * P.T.r2 * A) i✝ j✝ -/ simp [mul_apply, A]
  --> X : Matrix P.Z.X.N.S.Ix P.Z.X.N.S.Ix ℝ  ⊢ fro (A * X) ≤ fro X
  · rw [fro_eq_sqrt, fro_eq_sqrt]
    --> ⊢ √(frob2 (A * X)) ≤ √(frob2 X)
    refine Real.sqrt_le_sqrt (le_of_eq_of_le ?_ (sum_le_sum fun s _ => sum_le_sum fun _ _ => l s _))
    --> ⊢ frob2 (A * X) = ∑ i, ∑ i_1, (p i * X i i_1) ^ 2
    simp [frob2, mul_apply, A, Fintype.sum_prod_type, ite_and]
  --> ⊢ diagonal P.T.c * M (P.entry 0) = M (P.entry 1)
  · ext; simp [M, entry_eq, c]; /-> i✝ : P.Z.Ix;  j✝ : P.Z.X.N.S.Ix  ⊢ P.Z.w 1 i✝.val * (p j✝ * (P.B j✝.val i✝.val / (P.Z.w 1 i✝.val ^ 2 + P.eta0))) = p j✝ * (P.Z.w 1 i✝.val * P.B j✝.val i✝.val / (P.Z.w 1 i✝.val ^ 2 + P.eta0)) -/ ring
  --> ⊢ P.T.Vᵀ * A = diagonal P.T.c * M (P.entry 1) + P.eta0 • M (P.entry 0)
  · ext u s; simp [mul_apply (N := A), A, M, entry_eq, c, h.B_spec]; /-> u : P.Z.Ix;  s : P.Z.X.N.S.Ix  ⊢ P.T.V (P.T.o, s) u * p s = P.Z.w 1 u.val * (p s * (P.Z.w 1 u.val * P.T.V (P.T.o, s) u / (P.Z.w 1 u.val ^ 2 + P.eta0))) + P.eta0 * (p s * (P.T.V (P.T.o, s) u / (P.Z.w 1 u.val ^ 2 + P.eta0))) -/ field
  --> ⊢ (9 * P.eta0 ^ 2 + 2 * P.F.eta P.F.g1 ^ 2) * fro (M (P.entry 0)) ^ 2 + 2 * P.F.eta P.F.g * (fro A ^ 2 - fro (M (P.entry 1)) ^ 2) + fro ((M P.W)ᵀ * P.T.r0 * M P.W) + P.eta0 * fro (M (P.entry 1) - M P.W) * (2 + fro (M (P.entry 1) - M P.W)) + 2 * fro (P.T.r1ᵀ * A) ≤ P.inner + 2 * ρ
  rw [inner_eq, n, n, n, n, Real.sqrt_sq (fro_nonneg _), show M (P.entry 1) - M P.W = M (P.entry 2) by ext; /-> i✝ : P.Z.Ix;  j✝ : P.Z.X.N.S.Ix  ⊢ (M (P.entry 1) - M P.W) i✝ j✝ = M (P.entry 2) i✝ j✝ -/ simp [M, entry_eq, mul_sub],
    show fro A = fro (M (P.entry 3)) by simp [fro_eq_sqrt, frob2, A, M, entry_eq, one_sub, Fintype.sum_prod_type, ite_and]]
  gcongr _ + ?_ + _ + 2 * ?_
  --> ⊢ fro ((M P.W)ᵀ * P.T.r0 * M P.W) ≤ √(∑ s ∈ range P.Z.X.N.S.top, if P.Z.X.N.S.has s = 0 then 0 else ∑ t ∈ range P.Z.X.N.S.top, if P.Z.X.N.S.has t = 0 then 0 else P.pair s t ^ 2)
  · simp only [sum_has]
    --> ⊢ fro ((M P.W)ᵀ * P.T.r0 * M P.W) ≤ √(∑ u, ∑ u_1, P.pair u.val u_1.val ^ 2)
    refine (fro_eq_sqrt _).trans_le (congrArg _ ?_).le
    --> ⊢ frob2 ((M P.W)ᵀ * P.T.r0 * M P.W) = ∑ u, ∑ u_1, P.pair u.val u_1.val ^ 2
    sums s 0, t 0
    --> s : P.Z.X.N.S.Ix;  a✝¹ : s ∈ univ;  t : P.Z.X.N.S.Ix;  a✝ : t ∈ univ
    --> ⊢ ((M P.W)ᵀ * P.T.r0 * M P.W) s t ^ 2 = P.pair s.val t.val ^ 2
    have (u : χ) : P.root u ≠ 0 := P.root_eq _ ▸ P.Z.root_ne u
    rw [pair_eq, sum_has, h.form _ _ (by omega) (by omega), Matrix.mul_assoc]
    --> ⊢ ((M P.W)ᵀ * (P.T.r0 * M P.W)) s t ^ 2 = (if P.cls s.val = 1 ∧ P.cls t.val = 1 then ((fun x => P.y (P.slot s.val % 8) x.val) ⬝ᵥ P.Z.traces.G *ᵥ fun x => P.y (P.slot t.val % 8) x.val) / P.R.mu - ∑ u, P.W s.val u.val * P.Z.w 1 u.val ^ 2 * P.W t.val u.val else 0) ^ 2
    by_cases a : P.cls s = 1 <;> by_cases b : P.cls t = 1 <;> simp [mul_apply, M, hp, a, b]
    --> a : P.cls s.val = 1;  b : P.cls t.val = 1
    --> ⊢ (∑ x, P.W s.val x.val * ∑ x_1, P.T.r0 x x_1 * P.W t.val x_1.val) ^ 2 = (… - …) ^ 2
    simp only [r0_eq, gram, sub_mul, sum_sub_distrib, mul_sub, dotProduct, mulVec]
    --> ⊢ (∑ x, P.W s.val x.val * ∑ x_1, P.root x.val * P.root x_1.val * P.Z.traces.G x x_1 / P.R.mu * P.W t.val x_1.val - ∑ x, P.W s.val x.val * ∑ x_1, (if x = x_1 then P.Z.w 1 x_1.val ^ 2 else 0) * P.W t.val x_1.val) ^ 2 = ((∑ x, P.y (P.slot s.val % 8) x.val * ∑ x_1, P.Z.traces.G x x_1 * P.y (P.slot t.val % 8) x_1.val) / P.R.mu - …) ^ 2
    congr 2
    --> ⊢ ∑ x, P.W s.val x.val * ∑ x_1, P.root x.val * P.root x_1.val * P.Z.traces.G x x_1 / P.R.mu * P.W t.val x_1.val = (∑ x, P.y (P.slot s.val % 8) x.val * ∑ x_1, P.Z.traces.G x x_1 * P.y (P.slot t.val % 8) x_1.val) / P.R.mu
    · sums u 0, v 0; rw [W_eq, W_eq]; /-> u : P.Z.Ix;  a✝¹ : u ∈ univ;  v : P.Z.Ix;  a✝ : v ∈ univ  ⊢ P.y (P.slot s.val % 8) u.val / P.root u.val * (P.root u.val * P.root v.val * P.Z.traces.G u v / P.R.mu * (P.y (P.slot t.val % 8) v.val / P.root v.val)) = P.y (P.slot s.val % 8) u.val * (P.Z.traces.G u v * P.y (P.slot t.val % 8) v.val) / P.R.mu -/ field [this]
    --> ⊢ ∑ x, P.W s.val x.val * ∑ x_1, (if x = x_1 then P.Z.w 1 x_1.val ^ 2 else 0) * P.W t.val x_1.val = ∑ u, P.W s.val u.val * P.Z.w 1 u.val ^ 2 * P.W t.val u.val
    · simp [mul_assoc]
  --> ⊢ fro (P.T.r1ᵀ * A) ≤ ρ
  refine (fro_le_of_sq (vnorm_nonneg _) ?_).trans r
  --> ⊢ frob2 (P.T.r1ᵀ * A) ≤ vnorm (P.T.r1ᵀ P.T.o) ^ 2
  rw [← P.T.row_sq, sum_comm]
  --> ⊢ frob2 (P.T.r1ᵀ * A) ≤ ∑ y, ∑ x, P.T.r1 (P.T.o, x) y ^ 2
  exact sum_le_sum fun u _ => sum_le_sum fun s _ => le_of_eq_of_le (by simp [mul_apply, A, mul_comm]) (l s _)

theorem worst : P.F.error (𝕌).a (𝕌).N ((kappa (𝕌).a (𝕌).N (𝕌).c).log - gam0 (𝕌).N (𝕌).c) ≤ P.worst 990 := by
  obtain ⟨_, _, -⟩ := (h.fine g).pos
  --> left✝¹ : 0 < P.F.nu;  left✝ : 0 < P.F.tau
  obtain ⟨-, -, -, -, _, ok⟩ := P.ok
  --> left✝ : 0 ≤ P.Z.tilt;  ok : P.Z.up = 0 ∧ P.F.g < P.Z.bound (P.left 990) ∨ P.Z.up ≠ 0 ∧ P.left 990 < 0
  have r := h.rho g
  --> r : vnorm (P.T.r1ᵀ P.T.o) ≤ P.F.tau * P.F.nu ^ 3 * vnorm ((P.Z.U.R + P.Z.H P.Z.U.zL * P.Z.V)ᵀ P.T.o) + P.off
  have s := h.encl.sharp (o := P.T.o) rfl
  --> s : P.Z.s * frob2 (P.Z.Y P.Z.U.c) + P.Z.tilt * vnorm ((P.Z.U.R + P.Z.H P.Z.U.zL * P.Z.V)ᵀ P.T.o) ^ 2 ≤ P.Z.sharp
  generalize e : vnorm (((𝕌).R + P.Z.H (𝕌).zL * P.Z.V)ᵀ P.T.o) = x at r s
  --> x : ℝ;  e : vnorm ((P.Z.U.R + P.Z.H P.Z.U.zL * P.Z.V)ᵀ P.T.o) = x
  --> r : vnorm (P.T.r1ᵀ P.T.o) ≤ P.F.tau * P.F.nu ^ 3 * x + P.off
  --> s : P.Z.s * frob2 (P.Z.Y P.Z.U.c) + P.Z.tilt * x ^ 2 ≤ P.Z.sharp
  have l (i : ℕ) (hi : i * P.step ≤ x) : P.Z.s * frob2 (P.Z.Y (𝕌).c) ≤ P.left i := by
    have : 0 ≤ P.step := by rw [step_eq]; /-> ⊢ 0 ≤ √(|P.Z.sharp| / P.Z.tilt) * 2 / 1979 -/ positivity
    grw [left_eq, hi]; /-> ⊢ P.Z.s * frob2 (P.Z.Y P.Z.U.c) ≤ P.Z.sharp - P.Z.tilt * x ^ 2 -/ linear_combination s
  by_contra! c
  --> c : P.worst 990 < P.F.error P.Z.U.a P.Z.U.N (Real.log (kappa P.Z.U.a P.Z.U.N P.Z.U.c) - gam0 P.Z.U.N P.Z.U.c)
  --> ⊢ False
  have b (i) (c' : P.worst i ≤ P.worst 990) : i * P.step ≤ x := by
    induction i with
    --> c' : P.worst 0 ≤ P.worst 990  ⊢ ↑0 * P.step ≤ x
    | zero => simp [← e, vnorm_nonneg]
    | succ i ih =>
      --> ih : P.worst i ≤ P.worst 990 → ↑i * P.step ≤ x;  c' : P.worst (i + 1) ≤ P.worst 990
      --> ⊢ ↑(i + 1) * P.step ≤ x
      rw [worst_eq, if_neg i.succ_ne_zero, max_le_iff, i.add_sub_cancel] at c'
      --> c' : P.worst i ≤ P.worst 990 ∧ P.F.slope * P.Z.bound (P.left i) + P.F.cost (P.F.tau * P.F.nu ^ 3 * (↑(i + 1) * P.step) + P.off) P.rho0 P.h P.inner ≤ P.worst 990
      refine le_of_not_ge fun hx => c.not_ge ?_
      --> hx : x ≤ ↑(i + 1) * P.step
      --> ⊢ P.F.error P.Z.U.a P.Z.U.N (Real.log (kappa P.Z.U.a P.Z.U.N P.Z.U.c) - gam0 P.Z.U.N P.Z.U.c) ≤ P.worst 990
      grw [hx] at r
      --> r : vnorm (P.T.r1ᵀ P.T.o) ≤ P.F.tau * P.F.nu ^ 3 * (↑(i + 1) * P.step) + P.off
      grw [← c'.2]
      --> ⊢ … ≤ P.F.slope * P.Z.bound (P.left i) + P.F.cost (P.F.tau * P.F.nu ^ 3 * (↑(i + 1) * P.step) + P.off) P.rho0 P.h P.inner
      refine ((h.fine g).error (h.small g r) (h.inner g r fun _ => rfl)).trans (add_le_add ?_ le_rfl)
      --> ⊢ P.F.slope * gam2 P.Z.U.a P.Z.U.N P.T.c ≤ P.F.slope * P.Z.bound (P.left i)
      have := mul_le_mul_of_nonneg_left (h.encl.bound (l i (ih c'.1))) P.F.ok.2.1
      --> this : P.F.s * P.F.slope * (P.Z.s * gam2 P.Z.U.a P.Z.U.N P.Z.U.c) ≤ P.F.s * P.F.slope * (P.Z.s * P.Z.bound (P.left i))
      obtain s | s := P.Z.sign <;> simpa [s] using! this
  have := l _ (b _ le_rfl)
  --> this : P.Z.s * frob2 (P.Z.Y P.Z.U.c) ≤ P.left 990
  obtain ⟨u, o⟩ | ⟨u, o⟩ := ok <;> simp [P.Z.s_eq, u] at this
  --> u : P.Z.up = 0;  o : P.F.g < P.Z.bound (P.left 990);  this : -frob2 (P.Z.Y P.Z.U.c) ≤ P.left 990
  exacts [o.not_ge (((h.encl.ends _).1 u this).trans g), o.not_ge ((frob2_nonneg _).trans this)]

omit g

theorem low2 : Low2 (𝕌).a P.lower := by
  rw [lower_eq]
  --> ⊢ Low2 P.Z.U.a (if P.Z.up = 0 then min (P.R.lo - P.R.g0 - P.worst 990) (P.R.lower + (1 - P.R.rho) * (P.F.g - P.R.g2lo)) else P.R.lower)
  split; swap; /-> h✝ : ¬P.Z.up = 0  ⊢ Low2 P.Z.U.a P.R.lower -/ simpa using h.both.low2 (h.eqs.2.2.2.2.1.trans_le (h.encl.g2 P.ok.2.2.2.2.1).1)
  --> h✝ : P.Z.up = 0
  --> ⊢ Low2 P.Z.U.a (min (P.R.lo - P.R.g0 - P.worst 990) (P.R.lower + (1 - P.R.rho) * (P.F.g - P.R.g2lo)))
  obtain g | g := le_total P.F.g (gam2 (𝕌).a (𝕌).N (𝕌).c)
  --> g : P.F.g ≤ gam2 P.Z.U.a P.Z.U.N P.Z.U.c
  · exact (h.both.low2 g).mono (min_le_right ..)
  --> g : gam2 P.Z.U.a P.Z.U.N P.Z.U.c ≤ P.F.g
  obtain ⟨H, g1, g2, g3, -⟩ := h.both.level1
  --> H : Level1 P.Z.U.a P.Z.U.N P.Z.U.c (fun x => P.cls x.val) Ix.val P.R.th0 P.R.xe P.R.xo
  --> g1 : RelGap (E1 P.Z.U.a P.Z.U.N) (trial1 P.Z.U.N P.Z.U.c) P.R.th
  --> g2 : RelGap (E2 P.Z.U.a P.Z.U.N) (trial2 P.Z.U.N P.Z.U.c) P.R.th
  --> g3 : RelGap (E3 P.Z.U.a P.Z.U.N) (trial3 P.Z.U.N P.Z.U.c) P.R.th
  obtain ⟨p2, p3, -⟩ := H.kikuchi H.gap0 g1 g2 g3 rfl rfl rfl le_rfl le_rfl
  --> p2 : 0 < nrm (E2 P.Z.U.a P.Z.U.N);  p3 : 0 < nrm (E3 P.Z.U.a P.Z.U.N)
  refine low2_of_nrm H.d4 H.isSymm2 H.isSymm3 p2 p3 (min_le_of_left_le (show _ ≤ (nrm (E3 _ _)).log - (nrm (E2 _ _)).log from ?_))
  --> ⊢ P.R.lo - P.R.g0 - P.worst 990 ≤ Real.log (nrm (E3 P.Z.U.a P.Z.U.N)) - Real.log (nrm (E2 P.Z.U.a P.Z.U.N))
  have w := h.worst g
  --> w : P.F.error P.Z.U.a P.Z.U.N (Real.log (kappa P.Z.U.a P.Z.U.N P.Z.U.c) - gam0 P.Z.U.N P.Z.U.c) ≤ P.worst 990
  rw [KFine.error, F_s_eq, P.Z.s_eq, if_pos ‹_›] at w
  --> w : -1 * (Real.log (nrm (E3 P.Z.U.a P.Z.U.N)) - Real.log (nrm (E2 P.Z.U.a P.Z.U.N)) - …) - (1 + -1) / 2 * P.F.R.w * (Real.log (nrm (E1 P.Z.U.a P.Z.U.N)) - Real.log (nrm (E0 P.Z.U.N)) - (Real.log (kappa P.Z.U.a P.Z.U.N P.Z.U.c) - gam0 P.Z.U.N P.Z.U.c)) ≤ P.worst 990
  linear_combination w + h.both.lo + h.both.g0

theorem up2 (hx : P.R.A.Strip P.R.k) : Up2 (𝕌).a P.R.L P.R.L P.upper := by
  obtain ⟨hi, lo, g⟩ : (kappa (𝕌).a (𝕌).N (𝕌).c).log ≤ P.R.hi ∧ P.R.g0lo ≤ gam0 (𝕌).N (𝕌).c ∧ gam2 (𝕌).a (𝕌).N (𝕌).c ≤ P.R.g2 := by
    simp [h.eqs, h.encl.logs, (h.encl.g2 P.ok.2.2.2.2.1).2]
  rw [upper_eq]
  --> ⊢ Up2 P.Z.U.a P.R.L P.R.L (if P.Z.up = 0 then P.R.upper else P.R.hi - P.R.g0lo + P.worst 990 / (1 - P.R.w) + P.R.finite)
  split; /-> h✝ : P.Z.up = 0  ⊢ Up2 P.Z.U.a P.R.L P.R.L P.R.upper -/ exact h.both.up2 hx hi lo g
  --> h✝ : ¬P.Z.up = 0
  --> ⊢ Up2 P.Z.U.a P.R.L P.R.L (P.R.hi - P.R.g0lo + P.worst 990 / (1 - P.R.w) + P.R.finite)
  have w := h.worst (by rwa [F_g_eq, if_neg ‹_›])
  --> w : P.F.error P.Z.U.a P.Z.U.N (Real.log (kappa P.Z.U.a P.Z.U.N P.Z.U.c) - gam0 P.Z.U.N P.Z.U.c) ≤ P.worst 990
  rw [KFine.error, F_s_eq, P.Z.s_eq, if_neg ‹_›, F_R_eq] at w
  --> w : 1 * (Real.log (nrm (E3 P.Z.U.a P.Z.U.N)) - Real.log (nrm (E2 P.Z.U.a P.Z.U.N)) - …) - (1 + 1) / 2 * P.R.w * (Real.log (nrm (E1 P.Z.U.a P.Z.U.N)) - Real.log (nrm (E0 P.Z.U.N)) - (Real.log (kappa P.Z.U.a P.Z.U.N P.Z.U.c) - gam0 P.Z.U.N P.Z.U.c)) ≤ P.worst 990
  exact (h.both.up2_of hx g (by linear_combination w)).mono le_rfl le_rfl (add_le_add_three (sub_le_sub hi lo) le_rfl le_rfl)

end Ok
end Ice.Edge
end
end

section -- Ice.Bounds
/-! From the traces of stage 2 to bounds on a torus of `sand` (owner: helper2). -/

namespace Ice
open Matrix Finset Blk
open scoped Bindings

theorem Damp.damps (P : Damp) {σ : Type} [Fintype σ] [DecidableEq σ] {a : Ten σ σ σ} {ps} (h : P.S.Fits P.k a ps) :
    Damps a fun s => P.beta (ps s) := by
  have pos (c) (h : c < 5) : 0 < P.beta c := Nat.mod_eq_of_lt h ▸ (P.ok c (by omega)).2.1
  let w (l u) := √(P.beta l * P.beta u)
  have e {l u} (h : l < 5 ∧ u < 5) : 0 < w l u ∧ P.beta l * P.beta u = w l u ^ 2 :=
    have h := mul_pos (pos l h.1) (pos u h.2)
    ⟨by positivity, (Real.sq_sqrt h.le).symm⟩
  have C : Cover univ 5 (fib ps) := fun i _ => ⟨_, mem_range.2 (h.lt i), mem_fib.2 rfl⟩
  have b : Blk (fun i j => (w (j / 5) (j % 5))⁻¹ * fx (11 ^ P.k) (P.M i j)) (range 25) (range 25) 1 := by
    have ok (j) (h) := P.ok j (mem_range.1 h)
    --> ok : ∀ j ∈ range 25, 0 < P.x j ∧ 0 < P.beta (j % 5) ∧ 121 ^ P.k * ↑(∑ i ∈ range 25, (∑ e ∈ range 25, P.M i e * P.x e) * P.M i j) ≤ P.beta (j / 5) * P.beta (j % 5) * ↑(2 ^ 48 * P.x j)
    refine ⟨zero_le_one, fun y => le_of_eq_of_le ?_ ((schur (s := range 25) (M := P.M) (ok · · |>.1)
      fun j => 11 ^ P.k / 2 ^ 24 * y j / w (j / 5) (j % 5)).trans ?_)⟩
    --> y : ℕ → ℝ
    --> ⊢ ∑ i ∈ range 25, (∑ j ∈ range 25, … * y j) ^ 2 = ∑ i ∈ range 25, (∑ j ∈ range 25, ↑(P.M i j) * (11 ^ P.k / 2 ^ 24 * y j / w (j / 5) (j % 5))) ^ 2
    · congr! 3; simp [fx]; /-> x✝¹ : ℕ;  a✝¹ : x✝¹ ∈ range 25;  x✝ : ℕ;  a✝ : x✝ ∈ range 25  ⊢ (w (x✝ / 5) (x✝ % 5))⁻¹ * (11 ^ P.k / 2 ^ 24 * ↑(P.M x✝¹ x✝)) * y x✝ = ↑(P.M x✝¹ x✝) * (11 ^ P.k / 2 ^ 24 * y x✝ / w (x✝ / 5) (x✝ % 5)) -/ ring
    --> y : ℕ → ℝ
    --> ⊢ ∑ j ∈ range 25, ↑(∑ i ∈ range 25, (∑ e ∈ range 25, P.M i e * P.x e) * P.M i j) / ↑(P.x j) * (11 ^ P.k / 2 ^ 24 * y j / w (j / 5) (j % 5)) ^ 2 ≤ 1 ^ 2 * ∑ j ∈ range 25, y j ^ 2
    rw [mul_sum]
    --> ⊢ … ≤ ∑ i ∈ range 25, 1 ^ 2 * y i ^ 2
    refine sum_le_sum fun j hj => ?_
    --> j : ℕ;  hj : j ∈ range 25  ⊢ … ≤ 1 ^ 2 * y j ^ 2
    obtain ⟨_, -, l⟩ := ok j hj
    --> left✝ : 0 < P.x j
    --> l : 121 ^ P.k * ↑(∑ i ∈ range 25, (∑ e ∈ range 25, P.M i e * P.x e) * P.M i j) ≤ P.beta (j / 5) * P.beta (j % 5) * ↑(2 ^ 48 * P.x j)
    obtain ⟨_, e⟩ := @e (j / 5) (j % 5) (by simp at hj; /-> hj : j < 25  ⊢ j / 5 < 5 ∧ j % 5 < 5 -/ omega)
    --> left✝ : 0 < w (j / 5) (j % 5);  e : P.beta (j / 5) * P.beta (j % 5) = w (j / 5) (j % 5) ^ 2
    rw [e, show (121 : ℝ) = 11 ^ 2 by norm_num, pow_right_comm, Nat.cast_mul, Nat.cast_pow, Nat.cast_two] at l
    --> l : (11 ^ P.k) ^ 2 * … ≤ w (j / 5) (j % 5) ^ 2 * (2 ^ 48 * ↑(P.x j))
    field_simp; /-> ⊢ … * (11 ^ P.k) ^ 2 * y j ^ 2 ≤ ↑(P.x j) * 2 ^ 48 * y j ^ 2 * w (j / 5) (j % 5) ^ 2 -/ linarith [mul_le_mul_of_nonneg_right l (sq_nonneg (y j))]
  simp only [P.M_eq] at b
  --> b : Blk (fun i j => (w (j / 5) (j % 5))⁻¹ * fx (11 ^ P.k) (P.S.a 1 P.k (i / 5) (j % 5) (j / 5) (i % 5))) (range 25) (range 25) 1
  have b := b.cover (M := fun i j => (w (ps j.1) (ps j.2))⁻¹ * a j.1 j.2 i.1 i.2) (C.prod C) (C.prod C) fun _ _ =>
    ((h.fine ..).2.scale (by positivity)).comap id id fun i _ j hj => by simp at hj; /-> x✝² x✝¹ : ℕ;  i : σ × σ;  x✝ : i ∈ fib ps (x✝² / 5) ×ˢ fib ps (x✝² % 5);  j : σ × σ;  hj : ps j.1 = x✝¹ / 5 ∧ ps j.2 = x✝¹ % 5  ⊢ (w (ps j.1) (ps j.2))⁻¹ * a j.1 j.2 i.1 i.2 = (w (x✝¹ / 5) (x✝¹ % 5))⁻¹ * a (id i).1 (id j).2 (id j).1 (id i).2 -/ simp [hj, h.d4.lr j.1]
  --> b : Blk (fun i j => (w (ps j.1) (ps j.2))⁻¹ * a j.1 j.2 i.1 i.2) (univ ×ˢ univ) (univ ×ˢ univ) 1
  refine ⟨fun _ => (pos _ (h.lt _)).le, fun x => ?_⟩
  --> x : σ → σ → ℝ
  --> ⊢ ∑ d, ∑ r, (∑ l, ∑ u, a l u r d * x l u) ^ 2 ≤ ∑ l, ∑ u, P.beta (ps l) * P.beta (ps u) * x l u ^ 2
  rw [sum_comm]
  --> ⊢ ∑ y, ∑ x_1, (∑ l, ∑ u, a l u y x_1 * x l u) ^ 2 ≤ ∑ l, ∑ u, P.beta (ps l) * P.beta (ps u) * x l u ^ 2
  have z (l u y x) : (w (ps l) (ps u))⁻¹ * y * (w (ps l) (ps u) * x) = y * x := by have := (e ⟨h.lt l, h.lt u⟩).1; /-> this : 0 < w (ps l) (ps u) -/ field_simp
  simpa [Fintype.sum_prod_type, z, e, h.lt, mul_pow] using b.2 fun j => w (ps j.1) (ps j.2) * x j.1 j.2

namespace Bounds
variable (P : Bounds)
set_option quotPrecheck false
local notation "𝕏" => P.Z.X

theorem cls_spec (s : (𝕏).N.S.Ix) : P.cls s < 5 ∧ cl (P.cls s) = cl s :=
  ⟨by rw [P.cls_eq, P.grade_eq, P.G.U.cap_eq]; omega, by simpa only [P.G.U.cl_eq] using! (s.all P.classes).1⟩

theorem ten (r : P.G.Reads (𝕏).N.peps) (hk : (𝕏).N.k < 3) : P.G.Fits (𝕏).N.k (𝕏).N.ten (P.cls ·.1) := by
  have g (x : Fin (𝕏).N.size) : P.G.grading ((𝕏).N.decode x) = P.grade x := by
    simp only [P.grade_eq, P.grade_r_eq, P.G.U.cap_eq]
    rw [sum_range]; rfl
  convert (r.fits hk).rebase (𝕏).N.U_rows (fun i j a b => by rw [(cl_inj.1 (P.cls_spec _).2).2] at a b; ext; omega) (P.cls_spec · |>.1)
    ((𝕏).N.decode.surjective.forall.2 fun x j z => ?_)
  --> ⊢ P.Z.X.N.ten = rebase P.Z.X.N.U fun l u r d => 11 ^ P.Z.X.N.k * sand P.Z.X.N.peps P.Z.X.N.k l u r d
  · ext; /-> x✝³ x✝² x✝¹ x✝ : P.Z.X.N.S.Ix  ⊢ P.Z.X.N.ten x✝³ x✝² x✝¹ x✝ = rebase P.Z.X.N.U (fun l u r d => …) x✝³ x✝² x✝¹ x✝ -/ simp only [MaNet.ten_eq, rebase, mul_sum, mul_assoc]
  --> x : Fin P.Z.X.N.size;  j : P.Z.X.N.S.Ix;  z : P.Z.X.N.U (P.Z.X.N.decode x) j ≠ 0
  --> ⊢ P.G.grading (P.Z.X.N.decode x) = P.cls j.val
  have e := j.all P.classes
  --> e : P.G.U.cl (P.cls j.val) = P.G.U.cl j.val ∧ P.grade (P.Z.X.N.second j.val) = P.cls j.val
  simp only [MaNet.U, MaNet.basis, MaNet.pair, Equiv.symm_apply_apply] at z
  --> z : ((if P.Z.X.N.first j.val = ↑x then 1 else 0) + ↑(P.Z.X.N.sgn j.val) * if P.Z.X.N.second j.val = ↑x then 1 else 0) / P.Z.X.N.nu j.val ≠ 0
  rw [g]
  --> ⊢ P.grade ↑x = P.cls j.val
  split_ifs at z with h1 _ h2
  --> h1 : P.Z.X.N.first j.val = ↑x;  _ : P.Z.X.N.second j.val = ↑x
  --> z : (1 + ↑(P.Z.X.N.sgn j.val) * 1) / P.Z.X.N.nu j.val ≠ 0
  exacts [by rw [P.cls_eq, h1], by rw [P.cls_eq, h1], h2 ▸ e.2, by simp at z]

theorem sound (r : P.G.Reads (𝕏).N.peps) (hk : (𝕏).N.k < 3) (q : P.Q.X = 𝕏)
    (ok : Damps (𝕏).N.ten (P.beta <| P.cls ·) → P.Z.Ok (P.beta <| P.cls ·)) (first : ∀ u : P.Z.Ix, P.first u = P.Z.traces.G default u)
    (form : ∀ i j, i < 8 → j < 8 → P.form i j = (P.y i ·.1) ⬝ᵥ P.Z.traces.G *ᵥ (P.y j ·.1)) :
    Low2 (sand (𝕏).N.peps (𝕏).N.k) P.lower ∧ (P.G.Strip (𝕏).N.k → Up2 (sand (𝕏).N.peps (𝕏).N.k) P.L P.L P.upper) := by
  have t := P.ten r hk
  --> t : P.G.Fits P.Z.X.N.k P.Z.X.N.ten fun x => P.cls x.val
  have z := ok (P.damp_beta_eq ▸ P.damp.damps (by simpa using t.blocks))
  --> z : P.Z.Ok fun x => P.beta (P.cls x.val)
  have m : P.B.Reads P.Z.U.N := ⟨by simpa, fun _ _ _ => P.B_g_eq ▸ (mul_rotate ..).symm⟩
  have h : P.R.Ok P.Z.U.a P.Z.U.N P.Z.U.c (P.cls ·.1) MaSpace.Ix.val :=
    ⟨z.cert, by simpa, by simpa using m.fits (P.B_cls_eq ▸ P.cls_spec), by simp [z.logs], by simp [z.logs], by simp [z.logs]⟩
  obtain ⟨-, l, -⟩ := P.even
  --> l : 0 < P.L
  have e : ∃ β, P.E.Ok β := by
    simp only [Edge.ok_iff]
    rw [P.E_Z_eq]
    exact ⟨_, z, by simpa, by simpa, by simpa using fun s => (cl_inj.1 (P.cls_spec s).2).2, by simpa, by simpa⟩
  obtain ⟨a, b⟩ := And.intro e.choose_spec.low2 e.choose_spec.up2
  --> a : Low2 P.E.Z.U.a P.E.lower;  b : P.E.R.A.Strip P.E.R.k → Up2 P.E.Z.U.a P.E.R.L P.E.R.L P.E.upper
  rw [P.E_Z_eq] at a b
  --> a : Low2 P.Z.U.a P.E.lower;  b : P.E.R.A.Strip P.E.R.k → Up2 P.Z.U.a P.E.R.L P.E.R.L P.E.upper
  exact ⟨(𝕏).N.low2 (a.mono (sub_nonneg.1 P.claims.1)), fun x => (𝕏).N.up2 ((b (by simpa)).mono (by simp) (by simp) (sub_nonneg.1 P.claims.2)) l l⟩

end Bounds
end Ice
end

section -- Ice.GSand
/-! What comp/GSand.py proves (owner: helper2). -/

namespace Ice.GSand
open Matrix Finset

variable (P : GSand) {D k : ℕ} {A : Fin 2 → Ten (Fin D) (Fin D) (Fin D)}

structure Reads (A : Fin 2 → Ten (Fin D) (Fin D) (Fin D)) (k : ℕ) : Prop where
  d4 : ∀ p, D4 (A p)
  eD : P.D = D
  ek : P.k = k
  eq : ∀ p l u r d, A p l u r d = P.A p l u r d

def grading (s : Fin D × (Fin k → Fin 2) × Fin D) : ℕ := P.grade s.1 + ∑ i, (s.2.1 i).1 + P.grade s.2.2

variable {P}

theorem Reads.half (h : P.Reads A k) {S : GHalf} (e1 : S.n = P.D) (e2 : S.par = P.grade) (e3 : S.H = P.site) :
    S.Reads A Fin.val (P.grade ·) := by
  refine ⟨h.d4, fun i j => by simp only [P.grade_eq]; omega, fun p l u r d z => ?_, Fin.val_injective, by simp [e1, e2, h.eD],
    by simp [e3, P.site_eq, h.eq]⟩
  --> p : Fin 2;  l u r d : Fin D;  z : A p l u r d ≠ 0
  --> ⊢ (P.grade ↑l + P.grade ↑r + (P.grade ↑u + P.grade ↑d)) % 2 = ↑p
  obtain rfl := h.eD
  --> A : Fin 2 → Ten (Fin P.D) (Fin P.D) (Fin P.D);  l u r d : Fin P.D
  exact (P.graded p p.2 l l.2 u u.2 r r.2 d d.2).resolve_left (by rwa [P.site_eq, ← h.eq])

theorem fits_of_half {S : GHalf} (h : S.Reads A Fin.val (P.grade ·)) : S.Fits (fun l u r d => 11 ^ 0 * sand A 0 l u r d) P.grading :=
  h.fits.comap (f := fun s : _ × _ × _ => (s.1, s.2.2)) (fun _ _ => by simp [Prod.ext_iff, funext_iff])
    (by simp [sand, pepsDot, pepsAct, layers])

theorem Reads.fits0 (h : P.Reads A k) : P.S0.Fits (fun l u r d => 11 ^ 0 * sand A 0 l u r d) P.grading :=
  fits_of_half (h.half P.S0_n_eq P.S0_par_eq P.S0_H_eq)

theorem Reads.fits (h : P.Reads A k) : P.S.Fits (fun l u r d => 11 ^ k * sand A k l u r d) P.grading := by
  obtain rfl | rfl := h.ek ▸ P.even
  --> h : P.Reads A 0  ⊢ P.S.Fits (fun l u r d => 11 ^ 0 * sand A 0 l u r d) P.grading
  · exact fits_of_half (h.half (by simp [P.S_n_eq, h.ek]) (by simp [P.S_par_eq, h.ek]) (by ext; /-> ⊢ P.S.H x✝⁴ x✝³ x✝² x✝¹ x✝ = P.site x✝⁴ x✝³ x✝² x✝¹ x✝ -/ simp [P.S_H_eq, P.H_eq, h.ek]))
  --> h : P.Reads A 2  ⊢ P.S.Fits (fun l u r d => 11 ^ 2 * sand A 2 l u r d) P.grading
  have h0 := h.half P.S0_n_eq P.S0_par_eq P.S0_H_eq
  --> h0 : P.S0.Reads A Fin.val fun x => P.grade ↑x
  have w (n) : P.weight n = 11 * tw n := by rw [P.weight_eq, tw]; split_ifs <;> norm_num
  have e (s : Fin 2 × Fin D) : (2 * s.2.1 + s.1) / 2 = s.2 ∧ (2 * s.2.1 + s.1) % 2 = s.1 ∧ 2 * s.2.1 + s.1 < 2 * D := by omega
  have : P.S.Reads (pepsAct (fun l u r d => (11 : ℝ) • t6 l u r d) A) (fun s => 2 * s.2 + s.1) fun s => P.grade s.2 + s.1 := by
    refine ⟨fun p => ⟨fun l u r d => sum_congr rfl fun q _ => by simp only [t6_lr l.1, (h.d4 q).lr l.2],
      fun l u r d => sum_congr rfl fun q _ => by simp only [t6_diag l.1, (h.d4 q).diag l.2]⟩,
      fun i j => by simp only [P.grade_eq, Prod.ext_iff]; omega, fun p l u r d z => ?_,
      fun i j => by simp only [Prod.ext_iff]; omega, by simp [P.S_n_eq, P.S_par_eq, h.ek, h.eD, e, -Prod.forall], fun p l u r d => ?_⟩
    --> p : Fin 2;  l u r d : Fin 2 × Fin D;  z : pepsAct (fun l u r d => 11 • t6 l u r d) A p l u r d ≠ 0
    --> ⊢ (P.grade ↑l.2 + ↑l.1 + (P.grade ↑r.2 + ↑r.1) + (P.grade ↑u.2 + ↑u.1 + (P.grade ↑d.2 + ↑d.1))) % 2 = ↑p
    · obtain ⟨q, -, z⟩ := exists_ne_zero_of_sum_ne_zero z
      --> q : Fin 2;  z : (fun l u r d => 11 • t6 l u r d) l.1 u.1 r.1 d.1 p q * A q l.2 u.2 r.2 d.2 ≠ 0
      have := h0.par _ _ _ _ _ (right_ne_zero_of_mul z)
      --> this : (P.grade ↑l.2 + P.grade ↑r.2 + (P.grade ↑u.2 + P.grade ↑d.2)) % 2 = ↑q
      have z : tw _ ≠ 0 := right_ne_zero_of_mul (left_ne_zero_of_mul z)
      --> z : tw (↑l.1 + ↑u.1 + ↑r.1 + ↑d.1 + ↑p + ↑q) ≠ 0
      unfold tw at z
      --> z : (if ↑l.1 + ↑u.1 + ↑r.1 + ↑d.1 + ↑p + ↑q = 0 then 1 else if ↑l.1 + ↑u.1 + ↑r.1 + ↑d.1 + ↑p + ↑q = 2 then 1 / 11 else if ↑l.1 + ↑u.1 + ↑r.1 + ↑d.1 + ↑p + ↑q = 4 then 3 / 11 else if ↑l.1 + ↑u.1 + ↑r.1 + ↑d.1 + ↑p + ↑q = 6 then 9 / 11 else 0) ≠ 0
      split_ifs at z <;> first | omega | simp at z
    --> p : Fin 2;  l u r d : Fin 2 × Fin D
    --> ⊢ pepsAct (fun l u r d => 11 • t6 l u r d) A p l u r d = P.S.H (↑p) (2 * ↑l.2 + ↑l.1) (2 * ↑u.2 + ↑u.1) (2 * ↑r.2 + ↑r.1) (2 * ↑d.2 + ↑d.1)
    · simp only [P.S_H_eq, P.H_eq, e, sum_range, pepsAct, h.eq, P.site_eq, w, h.ek]; /-> ⊢ ∑ x, (11 • t6 l.1 u.1 r.1 d.1) p x * P.A ↑x ↑l.2 ↑u.2 ↑r.2 ↑d.2 = if 2 = 0 then P.A (↑p) (2 * ↑l.2 + ↑l.1) (2 * ↑u.2 + ↑u.1) (2 * ↑r.2 + ↑r.1) (2 * ↑d.2 + ↑d.1) else ∑ i, 11 * tw (↑l.1 + ↑u.1 + ↑r.1 + ↑d.1 + ↑p + ↑i) * P.A ↑i ↑l.2 ↑u.2 ↑r.2 ↑d.2 -/ rfl
  convert this.fits.comap (f := fun s : _ × (Fin 2 → _) × _ => ((s.2.1 0, s.1), s.2.1 1, s.2.2))
    (fun _ _ => by simp +contextual [Prod.ext_iff, funext_iff]) fun l u r d => ?_
  --> ⊢ P.grading = (parProd (fun s => P.grade ↑s.2 + ↑s.1) fun s => P.grade ↑s.2 + ↑s.1) ∘ fun s => ((s.2.1 0, s.1), s.2.1 1, s.2.2)
  · ext; simp [grading, parProd]; /-> x✝ : Fin D × (Fin 2 → Fin 2) × Fin D  ⊢ P.grade ↑x✝.1 + (↑(x✝.2.1 0) + ↑(x✝.2.1 1)) + P.grade ↑x✝.2.2 = P.grade ↑x✝.1 + ↑(x✝.2.1 0) + (P.grade ↑x✝.2.2 + ↑(x✝.2.1 1)) -/ omega
  --> l u r d : Fin D × (Fin 2 → Fin 2) × Fin D
  --> ⊢ 11 ^ 2 * sand A 2 l u r d = pepsDot (pepsAct (fun l u r d => 11 • t6 l u r d) A) (pepsAct (fun l u r d => 11 • t6 l u r d) A) ((l.2.1 0, l.1), l.2.1 1, l.2.2) ((u.2.1 0, u.1), u.2.1 1, u.2.2) ((r.2.1 0, r.1), r.2.1 1, r.2.2) ((d.2.1 0, d.1), d.2.1 1, d.2.2)
  · simp [sand, pepsDot, pepsAct, layers, oprod, mul_apply, t6_symm _ _ _ _ 1 0]; ring

theorem Reads.seed (h : P.Reads A k) {j n : ℕ} (hT : j = 0 ∨ nrm (T3 4 n) ≤ P.x.exp ^ (4 * n)) (hn : Even n) (h4 : 4 ≤ n) :
    Z2 (fun l u r d => 11 ^ j * sand A j l u r d) 4 n ≤ P.Z j n := by
  have n0 : 0 < n := by omega
  have s := P.R.seed (P.R_S_eq ▸ h.half P.S0_n_eq P.S0_par_eq P.S0_H_eq) hn (by omega)
  --> s : Z2 (pepsDot A A) 4 n ≤ P.R.Z n
  rw [Z2_eq_net _ four_pos n0, ← peps_dot, ← mom_zero (T3 4 n)] at s
  --> s : mom (T3 4 n) (peps A 4 n) 0 ≤ P.R.Z n
  have := nrm_nonneg (T3 4 n)
  --> this : 0 ≤ nrm (T3 4 n)
  have := mom_zero_nonneg (T3 4 n) (peps A 4 n)
  --> this : 0 ≤ mom (T3 4 n) (peps A 4 n) 0
  have t : nrm (T3 4 n) ^ j ≤ (P.x.exp ^ (4 * n)) ^ j := hT.elim (by simp +contextual) fun hT => by grw [hT]
  grw [Z2_smul, ← mom_T3_peps A four_pos n0, le_of_abs_le (abs_mom_le ..), t, P.Z_eq, s]
  --> ⊢ (11 ^ j) ^ (4 * n) * ((Real.exp P.x ^ (4 * n)) ^ j * P.R.Z n) ≤ (11 * Real.exp P.x) ^ (j * (4 * n)) * P.R.Z n
  exact le_of_eq (by ring)

end Ice.GSand
end

section -- Ice.Glue
/-! Builds the structure of a component (notes/tools.md) from the `Facts` of its flattened program.

`lift` gives each definition `f` of the program, inner ones too, a constant `Flat.f` and an equation `Flat.f.eq`.
`norm` redoes the inlining, unrolling and folding of tools/comp.py, with proofs, to match these with the structure's fields.
Every step is explicit, so that the kernels never have a reason to evaluate anything.

The export may give two copies of an open term different binder names, and nanoda then compares them by inlining every `let`, in
exponential time. So `let`s are first turned into `Let`s, without moving any subterm, and only expanded when all lambdas are closed. -/

namespace Ice.Glue
open Lean

def hide {α : Type} (a : α) : α := a

theorem hide_eq {α : Type} (a : α) : a = hide a := rfl

def Let (α β : Type) (a : α) (f : α → β) : β := f a

theorem Let_eq : Let = fun _ _ a f => f a := rfl

open Classical in
noncomputable def branch {α : Type} (c : Prop) (a b : α) : α := if c then a else b

theorem ite_eq {α : Type} (c : Prop) [Decidable c] (a b : α) : ite c a b = branch c a b := by
  unfold branch; /-> ⊢ (if c then a else b) = if c then a else b -/ congr

theorem branch_pos {α : Type} (c : Prop) (a b : α) (h : c = True) : branch c a b = a := if_pos (of_eq_true h)
theorem branch_neg {α : Type} (c : Prop) (a b : α) (h : c = False) : branch c a b = b := if_neg (of_eq_false h)

theorem ok_eq (a b : ℕ) (h : a ≠ 0) (e : a = b) : b ≠ 0 := e ▸ h

theorem ok_ite (c : Prop) [Decidable c] (a b : ℕ) (h : ite c a (0 * b) ≠ 0) : c ∧ a ≠ 0 := by
  simpa using h

section Loop
variable (f : ℕ → Chance.Draw → ℕ) (d : Chance.Draw) (m n : ℕ)

theorem loop_zero : ∀ i < 0, f i d ≠ 0 := nofun

theorem loop_succ (e : m + 1 = n) (h : ∀ i < m, f i d ≠ 0) (h' : f m d ≠ 0) : ∀ i < n, f i d ≠ 0 :=
  e ▸ Nat.forall_lt_succ_right.2 ⟨h, h'⟩

theorem loop_mod (e : m + 1 = n) (h : ∀ i < n, f i d ≠ 0) (g : ℕ → Chance.Draw → ℕ) (hg : g = fun j d => f (j % n) d) (j) : g j d ≠ 0 :=
  hg ▸ h _ (j.mod_lt (e ▸ m.succ_pos))

end Loop

namespace Rule
theorem add_zero (x : ℕ) : x + 0 = x := rfl
theorem zero_add (x : ℕ) : 0 + x = x := by simp
theorem sub_zero (x : ℕ) : x - 0 = x := rfl
theorem mul_one (x : ℕ) : x * 1 = x := by simp
theorem one_mul (x : ℕ) : 1 * x = x := by simp
theorem mul_zero (x : ℕ) : x * 0 = 0 := rfl
theorem zero_mul (x : ℕ) : 0 * x = 0 := by simp
theorem div_one (x : ℕ) : x / 1 = x := by simp
theorem mod_one (x : ℕ) : x % 1 = 0 := Nat.mod_one x
theorem pow_one (x : ℕ) : x ^ (1 : ℕ) = x := by simp
theorem pow_zero (x : ℕ) : x ^ (0 : ℕ) = 1 := rfl
theorem real_add (x : ℝ) : ((0 : ℕ) : ℝ) + x = x := by simp
theorem real_mul (x : ℝ) : ((1 : ℕ) : ℝ) * x = x := by simp
theorem cast_zero : (0 : ℝ) = ((0 : ℕ) : ℝ) := by simp
theorem cast_one : (1 : ℝ) = ((1 : ℕ) : ℝ) := by simp
theorem cast_more (n : ℕ) [n.AtLeastTwo] : (OfNat.ofNat n : ℝ) = ((OfNat.ofNat n : ℕ) : ℝ) := rfl
theorem if_true {α : Type} (a b : α) : branch True a b = a := if_pos trivial
theorem if_false {α : Type} (a b : α) : branch False a b = b := if_neg id
theorem sumN (f : ℕ → ℕ) : (Finset.range 0).sum f = 0 := rfl
theorem sumR (f : ℕ → ℝ) : (Finset.range 0).sum f = ((0 : ℕ) : ℝ) := by simp
theorem prodN (f : ℕ → ℕ) : (Finset.range 0).prod f = 1 := rfl
theorem prodR (f : ℕ → ℝ) : (Finset.range 0).prod f = ((1 : ℕ) : ℝ) := by simp
theorem sumN.step (f : ℕ → ℕ) (m n : ℕ) (h : m + 1 = n) (a : ℕ) (e : (Finset.range m).sum f = a) :
    (Finset.range n).sum f = a + f m := by rw [← h, ← e]; /-> ⊢ (Finset.range (m + 1)).sum f = (Finset.range m).sum f + f m -/ exact Finset.sum_range_succ f m
theorem sumR.step (f : ℕ → ℝ) (m n : ℕ) (h : m + 1 = n) (a : ℝ) (e : (Finset.range m).sum f = a) :
    (Finset.range n).sum f = a + f m := by rw [← h, ← e]; exact Finset.sum_range_succ f m
theorem prodN.step (f : ℕ → ℕ) (m n : ℕ) (h : m + 1 = n) (a : ℕ) (e : (Finset.range m).prod f = a) :
    (Finset.range n).prod f = a * f m := by rw [← h, ← e]; /-> ⊢ (Finset.range (m + 1)).prod f = (Finset.range m).prod f * f m -/ exact Finset.prod_range_succ f m
theorem prodR.step (f : ℕ → ℝ) (m n : ℕ) (h : m + 1 = n) (a : ℝ) (e : (Finset.range m).prod f = a) :
    (Finset.range n).prod f = a * f m := by rw [← h, ← e]; exact Finset.prod_range_succ f m
theorem sum_zero (n : ℕ) (f : ℕ → ℕ) : ((Finset.range n).sum f = 0) = ∀ i, i < n → f i = 0 := by simp
theorem if_zero (c : Prop) : (branch c 0 1 = 0) = c := by simp [branch]
@[to_additive]
theorem prod_nest {α : Type} [CommMonoid α] (f : ℕ → ℕ → α) (a b : ℕ) :
    ∏ t ∈ .range (a * b), f (t / b) (t % b) = ∏ i ∈ .range a, ∏ j ∈ .range b, f i j := by
  simp only [Finset.prod_range, ← Fintype.prod_prod_type']
  --> ⊢ ∏ i, f (↑i / b) (↑i % b) = ∏ x, f ↑x.1 ↑x.2
  exact Fintype.prod_equiv finProdFinEquiv.symm _ _ fun _ => rfl
variable {α : Type} [AddCommMonoid α] (e : ℕ) (a : α) (f : ℕ → α)
theorem pred_else : branch (e = 0) a (∑ k ∈ .range e, if k = e - 1 then f k else 0) = branch (e = 0) a (f (e - 1)) := by
  cases e <;> simp [branch]
theorem pred_then : branch (e ≠ 0) (∑ k ∈ .range e, if k = e - 1 then f k else 0) a = branch (e ≠ 0) (f (e - 1)) a := by
  cases e <;> simp [branch]
end Rule

def rules : List Name :=
  [`add_zero, `zero_add, `sub_zero, `mul_one, `one_mul, `mul_zero, `zero_mul, `div_one, `mod_one, `pow_one, `pow_zero,
    `real_add, `real_mul, `cast_zero, `cast_one, `cast_more, `if_true, `if_false, `sum_zero, `if_zero].map (`Ice.Glue.Rule ++ ·) ++
  [``true_and, ``and_true, ``false_and, ``and_false, ``true_or, ``or_true, ``false_or, ``or_false,
    ``not_true_eq_false, ``not_false_eq_true]

/-- A term, and a proof that some other term equals it. -/
abbrev Step := Expr × Expr

structure State where
  /-- The type and replacement of each definition of the translation. -/
  atoms : Std.HashMap Expr (Expr × Step) := {}
  /-- The constant of a `let rec`, applied to what it captures. -/
  recs : Std.HashMap Name Expr := {}
  defs : Std.HashMap String Expr := {}
  /-- Statements and their proofs, with free parameters. -/
  known : Std.HashMap String (Expr × Expr) := {}
  sigs : Std.HashMap Name Expr := {}
  cache : Std.HashMap ExprStructEq (Option Step) := {}
  types : Std.HashMap FVarId Expr := {}
  wanted : Std.HashSet String := {}
  clear : Std.HashSet String := {}
  /-- The instance that each input of a component's type is bound to. -/
  links : Std.HashMap String String := {}
  /-- The names that tools/slim.py has shortened. -/
  long : Std.HashMap String String := {}
  rules : Std.HashMap Name (List (Name × Nat × Expr × Expr)) := {}
  likely : Expr := default
  /-- The number of the current lane, and the prefix that `LANE_` stands for. -/
  lane : Nat × String := default

abbrev M := StateRefT State CoreM

def natT := mkConst ``Nat
def drawT := mkConst ``Chance.Draw
def propT := mkSort .zero
def const1 (n : Name) := mkConst n [.succ .zero]
def const2 (n : Name) := mkConst n [.succ .zero, .succ .zero]
def natOp (f g i : Name) := mkApp4 (mkConst f [.zero, .zero, .zero]) natT natT natT (mkApp2 (mkConst g [.zero]) natT (mkConst i))
def equal (t a b : Expr) := mkApp3 (const1 ``Eq) t a b
def refl (t a : Expr) := mkApp2 (const1 ``Eq.refl) t a
def symm (t a b p : Expr) := mkApp4 (const1 ``Eq.symm) t a b p
def andThen (t a : Expr) (s u : Step) : Step := (u.1, mkApp6 (const1 ``Eq.trans) t a s.1 u.1 s.2 u.2)
def orRefl (t a : Expr) (s : Option Step) : Step := s.getD (a, refl t a)
def flatName (n : String) : Name := .str `Ice.Flat n
def family (t : Expr) : Expr := .lam `x t.bindingDomain! t.bindingBody! .default

/-- A variable is determined by its name and type. The language forbids shadowing. -/
def var (n : Name) (t : Expr) : M Expr := do
  let id : FVarId := ⟨.num n t.hash.toNat⟩
  modify fun s => { s with types := s.types.insert id t }
  return .fvar id

def fresh (n : Name) (t : Expr) : M Expr := do var (.str (← mkFreshId) n.eraseMacroScopes.getString!) t
def factsVar := var `the_facts (mkConst `Facts)
def drawVar := var `the_draw drawT
def passesVar : M Expr := do var `the_pass (.app (mkConst `Passes) (← drawVar))

def close (pi : Bool) (xs : Array Expr) (e : Expr) : M Expr := do
  let mut e := e.abstract xs
  for i in (List.range xs.size).reverse do
    let id := xs[i]!.fvarId!
    let t := (← get).types[id]!.abstractRange i xs
    let info := if t.isConstOf `Facts then BinderInfo.implicit else .default
    let n := Name.mkSimple id.name.getPrefix.getString!
    e := if pi then .forallE n t e info else .lam n t e info
  return e

def freeVars (e : Expr) : M (Array Expr) := do
  let h ← factsVar
  return #[h] ++ ((collectFVars {} e).fvarIds.map Expr.fvar).filter (· != h)

def addThm (name : Name) (t p : Expr) : M Expr := do
  let (name, xs) := (name.str "_aux", ← freeVars (.app t p)) -- Lean doesn't index such a name.
  addDecl <| .thmDecl { name, levelParams := [], type := ← close true xs t, value := ← close false xs p }
  return mkAppN (mkConst name) xs

def addDef (name : Name) (t v : Expr) : M Expr := do
  let xs ← freeVars v
  addDecl <| .defnDecl
    { name, levelParams := [], type := ← close true xs t, value := ← close false xs v, hints := .regular 9, safety := .safe }
  return mkAppN (mkConst name) xs

/-- From `f x = s.1` to `f = fun x => s.1`. -/
def underLambda (t f x : Expr) (s : Step) : M Step := do
  let g ← close false #[x] s.1
  return (g, mkApp5 (const2 ``funext) t.bindingDomain! (family t) f g (← close false #[x] s.2))

def letType : M Expr := return (← getConstInfo ``Let).type
def letVar : M Expr := do var `the_let (← letType)

/-- From `e` with `Let` for `letVar` to `e` with its definition. -/
def openLets (t e : Expr) : M Step := do
  let (f, v) := (← close false #[← letVar] e, (← getConstInfo ``Let).value!)
  return (f.app v, mkApp6 (mkConst ``congrArg [.ofNat 2, .ofNat 1]) (← letType) t (mkConst ``Let) v f (mkConst ``Let_eq))

partial def outerLets (L t e : Expr) : Expr :=
  match e with
  | .mdata _ b => outerLets L t b
  | .lam n α b i => .lam n α (outerLets L t.bindingBody! b) i
  | .forallE n α b i => .forallE n α (outerLets L t b) i
  | .letE n α v b _ =>
    if n.toString.startsWith "the_part" then outerLets L t v -- added by tools/slim.py
    else mkApp4 L α t v (.lam n α (outerLets L t b) .default)
  | .app (.app f@(.app (.app (.const ``Let _) _) _) v) (.lam n α b i) => mkApp2 f (outerLets L α v) (.lam n α (outerLets L t b) i)
  | .app f@(.app (.app (.const ``Eq _) α) _) b => f.app (outerLets L α b)
  | _ => e

partial def sealLets (t e : Expr) : M Step := do
  let f := outerLets (← letVar) t e
  unless f.hasFVar do return (e, refl t e)
  let (g, s) := (f.replaceFVar (← letVar) (mkConst ``Let), ← openLets t f)
  return andThen t e (g, symm t g s.1 s.2) (← sealLets t g)

partial def expand (L e : Expr) (vs : Array Expr) : Expr × Expr :=
  if let .app (.app (.app (.app (.const ``Let _) _) t) v) (.lam n α b i) := e then
    (expand L b (vs.push (v.instantiateRev vs))).map id fun b => mkApp4 L α t v (.lam n α b i)
  else (e.instantiateRev vs, e)

/-! ### Normal forms -/

partial def matchWith (p e : Expr) (σ : Array Expr) : Option (Array Expr) :=
  if !p.hasLooseBVars then if p == e then σ else none
  else match p, e with
    | .bvar i, _ => σ.set! i e
    | .app f a, .app g b => matchWith a b σ >>= matchWith f g
    | _, _ => none

def byRule (c : Name) (e : Expr) : M (Option Step) := do
  for (n, k, l, r) in (← get).rules.getD c [] do
    if let some σ := matchWith l e (.replicate k e) then
      return some (r.instantiate σ, mkAppRev (mkConst n) σ)
  return none

def literal? (e : Expr) : Option Nat :=
  if e.isAppOfArity ``OfNat.ofNat 3 then e.appFn!.appArg!.rawNatLit? else none

def evaluate (c : Name) (e x y : Expr) (a b : Nat) : Option Step :=
  let number (n : Nat) := some (mkNatLit n, refl natT (mkNatLit n))
  let truth (v : Bool) (d : Expr) := some (mkConst (if v then ``True else ``False),
    mkApp3 (mkConst (if v then ``eq_true_of_decide else ``eq_false_of_decide)) e d (refl (mkConst ``Bool) (toExpr v)))
  match c with
  | ``HAdd.hAdd => number (a + b)
  | ``HSub.hSub => number (a - b)
  | ``HMul.hMul => number (a * b)
  | ``HDiv.hDiv => number (a / b)
  | ``HMod.hMod => number (a % b)
  | ``HPow.hPow => if b ≤ 256 then number (a ^ b) else none
  | ``Min.min => number (min a b)
  | ``Max.max => number (max a b)
  | ``LT.lt => truth (a < b) (mkApp2 (mkConst ``Nat.decLt) x y)
  | ``GT.gt => truth (a > b) (mkApp2 (mkConst ``Nat.decLt) y x)
  | ``LE.le => truth (a ≤ b) (mkApp2 (mkConst ``Nat.decLe) x y)
  | ``GE.ge => truth (a ≥ b) (mkApp2 (mkConst ``Nat.decLe) y x)
  | ``Eq => truth (a == b) (mkApp2 (mkConst ``Nat.decEq) x y)
  | ``Ne => truth (a != b) (mkApp2 (mkConst ``instDecidableNot) (equal natT x y) (mkApp2 (mkConst ``Nat.decEq) x y))
  | _ => none

/-- One rewrite at the root of a term whose arguments are normal. -/
def simplify (c : Name) (e : Expr) : M (Option Step) := do
  if let .app (.app _ x) y := e then
    if let (some a, some b) := (literal? x, literal? y) then
      if let some s := evaluate c e x y a b then return s
  byRule c e

def isField : Name → Bool
  | .str (.str (.str `Ice _) "Sig") _ => true
  | _ => false

/-- The value of a projection of a `Sig`. -/
partial def field (c : Name) (s : Expr) : M Expr := do
  let mut s := s
  if let .app (.const (.str _ "toSig") _) e := s then
    let args := e.getAppArgs
    let w := (← field e.getAppFn.constName! args[0]!).beta (args.extract 1)
    s := (← get).sigs[w.getAppFn.constName!]!.instantiateRev w.getAppArgs
  return s.getArg! (← getConstInfo c).value!.bindingBody!.projIdx!

mutual
partial def norm (t e : Expr) : M (Option Step) := do
  if let some r := (← get).cache[ExprStructEq.mk e]? then return r
  let r ← normCore t e
  modify fun s => { s with cache := s.cache.insert ⟨e⟩ r }
  if let some (n, _) := r then modify fun s => { s with cache := s.cache.insertIfNew ⟨n⟩ none }
  return r

partial def again (t e : Expr) (s : Step) : M Step := do
  return ((← norm t s.1).map (andThen t e s)).getD s

partial def unroll (t : Expr) (rule : Name) (e : Expr) (n : Nat) : M Step := do
  let f := e.appArg!
  let step := (← getConstInfo (rule ++ `step)).type.getForallBody
  let mut s : Step := ((← getConstInfo rule).type.bindingBody!.appArg!, .app (mkConst rule) f)
  for k in [:n] do
    let args := #[f, mkNatLit k, mkNatLit (k + 1), refl natT (mkNatLit (k + 1)), s.1, s.2]
    let equation := step.instantiateRev args
    s ← again t equation.appFn!.appArg! (equation.appArg!, mkAppN (mkConst (rule ++ `step)) args)
  return s

/-- Undoes the fusion of nested loops, whose range is then `a * z_m`. -/
partial def unfuse (t e : Expr) : M (Option Step) := do
  let .app (.app loop (.app range (.app (.app _ a) m@(.fvar id)))) (.lam _ _ body _) := e | return none
  unless id.name.getPrefix.getString!.startsWith "z_m" do return none
  let (x, i, j) := (← fresh `x natT, ← fresh `i natT, ← fresh `j natT)
  let (q, r) := (mkApp2 (natOp ``HDiv.hDiv ``instHDiv ``Nat.instDiv) x m, mkApp2 (natOp ``HMod.hMod ``instHMod ``Nat.instMod) x m)
  let body := (body.instantiate1 x).replace fun y => if y == q then i else if y == r then j else none
  let nest := mkApp2 loop (range.app a) (← close false #[i] (mkApp2 loop (range.app m) (← close false #[j] body)))
  let rule := mkConst (if e.isAppOf ``Finset.sum then ``Rule.sum_nest else ``Rule.prod_nest)
  let s := (nest, mkApp5 rule t loop.appArg! (← close false #[i, j] body) a m)
  return ((← unfuse t nest).map (andThen t e s)).getD s

partial def normCore (t e : Expr) : M (Option Step) := do
  if let .forallE _ α β _ := t then
    let x ← fresh (if e.isLambda then e.bindingName! else `x) α
    let b := if e.isLambda then e.bindingBody!.instantiate1 x else e.app x
    return ← underLambda t e x (orRefl β b (← norm β b))
  match e, e.getAppFn with
  | .forallE n α b _, _ =>
    if α == natT then
      let (g, p) := (← norm (.forallE n α propT .default) (.lam n α b .default)).get!
      let f := Expr.lam n α b .default
      return some (.forallE n α g.bindingBody! .default,
        mkApp4 (const1 ``forall_congr) α f g (mkApp5 (const2 ``congrFun) α (.lam n α propT .default) f g p))
    let (s, u) := (orRefl t α (← norm t α), orRefl t b (← norm t b))
    return some (.forallE n s.1 u.1 .default, mkApp6 (mkConst ``implies_congr [.zero, .zero]) α s.1 b u.1 s.2 u.2)
  | _, .mdata _ f => again t e (orRefl t (mkAppN f e.getAppArgs) none)
  | _, .const ``Let _ =>
    let (r, f) := expand (← letVar) e #[]
    again t e (r, (← openLets t f).2)
  | _, .lam .. => again t e (orRefl t e.headBeta none)
  | _, .const ``OfNat.ofNat _ => if t == natT then return none else byRule ``OfNat.ofNat e
  | _, .const ``OfScientific.ofScientific _ => return none
  | _, .const ``ite _ =>
    let a := e.getAppArgs
    again t e (mkApp4 (mkConst ``branch) t a[1]! a[3]! a[4]!, mkAppN (mkConst ``ite_eq) a)
  | _, head@(.const c us) =>
    let args := e.getAppArgs
    if c == ``branch then
      for (i, rule) in [(2, ``Rule.pred_then), (3, ``Rule.pred_else)] do
        if let .app (.app (.app _ monoid) (.app _ n)) (.lam `the_pred _ b _) := args[i]! then
          let f := Expr.lam `k natT (b.getArg! 3) .default
          return ← again t e (mkAppN head (args.set! i (f.beta #[(b.getArg! 1).appArg!])), mkApp5 (mkConst rule) t monoid n args[5 - i]! f)
      if let some (.const v _, p) ← norm propT args[1]! then
        return ← again t e (args[if v == ``True then 2 else 3]!, (mkAppN (mkConst (if v == ``True then ``branch_pos else ``branch_neg)) args).app p)
    if (c == ``Finset.sum || c == ``Finset.prod) && e.appArg!.isLambda then
      if e.appArg!.bindingName!.eraseMacroScopes.getString!.endsWith "_" then
        let size := args[3]!.appArg!
        let (m, p) := orRefl natT size (← norm natT size)
        if let some n := literal? m then
          let loop (m : Expr) := mkAppN head (args.set! 3 (args[3]!.appFn!.app m))
          let first := mkApp6 (const2 ``congrArg) natT t size m (.lam `n natT (loop (.bvar 0)) .default) p
          let rule := Name.str `Ice.Glue.Rule (c.getString! ++ if t == natT then "N" else "R")
          return andThen t e (loop m, first) (← unroll t rule (loop m) n)
    let mut type := (← getConstInfo c).instantiateTypeLevelParams us
    let mut k := 0
    while type.isForall && (!type.bindingInfo!.isExplicit || k == 0 && isField c) do
      type := type.bindingBody!.instantiate1 args[k]!
      k := k + 1
    let mut f := mkAppRange head 0 k args
    let mut g ← if isField c then field c args[0]! else pure (if c == `Numerics.psd then mkConst ``NumPsd else f)
    let mut p := if f == g then none else some (refl type g)
    let mut simple := false
    for a in args.extract k do
      let α := type.bindingDomain!
      let s ← norm α a
      let (b, q) := orRefl α a s
      if p.isSome || s.isSome then
        p := mkApp8 (const2 ``congr) α type.bindingBody! f g a b (p.getD (refl type f)) q
      simple := simple || b.isConst || (literal? b).isSome || b.isAppOf ``Nat.cast
      (f, g, type) := (f.app a, g.app b, type.bindingBody!)
    let s := p.map (g, ·)
    if g.isHeadBetaTarget then return ← again t e s.get!
    let some u ← if c == ``Finset.sum || c == ``Finset.prod then unfuse t g else if simple then simplify c g else pure none | return s
    let u ← if u.1.isForall then again t g u else pure u
    return (s.map (andThen t e · u)).getD u
  | _, _ => return none
end

partial def difference (a b : Expr) : Expr × Expr :=
  if a.isLambda && b.isLambda then difference a.bindingBody! b.bindingBody!
  else if a.getAppFn != b.getAppFn then (a, b)
  else match (a.getAppArgs.zip b.getAppArgs).find? fun (x, y) => x != y with
    | some (x, y) => difference x y
    | none => (a, b)

def proveEq (n : String) (t a b : Expr) : M Expr := do
  let (s, u) := (orRefl t a (← norm t a), orRefl t b (← norm t b))
  unless s.1 == u.1 do throwError "{n}: the structure and the program differ: {toString (difference s.1 u.1)}"
  modify fun s => { s with cache := {} }
  return (andThen t a s (b, symm t b u.1 u.2)).2

/-! ### Lambda lifting -/

def inLane (n : Name) : M String := do
  let (long, k, pre) := ((← get).long.getD n.getString! n.getString!, (← get).lane)
  let s := (long.dropPrefix "=").toString
  let head := (s.splitOn "_").head!
  let s := if !head.startsWith "LANE" then s
    else pre ++ if head == "LANE" || head.contains k.digitChar then (s.drop (head.length + 1)).toString else s
  if long.startsWith "=" then modify fun t => { t with clear := t.clear.insert s }
  return s

def name (n : String) (t v : Expr) : M Step := do
  let r ← addDef (flatName n) t (mkApp2 (mkConst ``hide) t v)
  modify fun s => { s with defs := s.defs.insert n r }
  return (r, ← addThm (flatName n ++ `def) (equal t v r) (mkApp2 (mkConst ``hide_eq) t v))

def setAtom (a t : Expr) (u : Step) : M Unit := modify fun s => { s with atoms := s.atoms.insert a (t, u) }

def replaceAtoms (t e : Expr) (as : Array Expr) : M Step := do
  let atoms := (← get).atoms
  let xs ← as.mapM fun a => fresh `a atoms[a]!.1
  let table := Std.HashMap.ofList (as.zip xs).toList
  let body := e.replace (table[·]?)
  let ys := (← freeVars e).filter (!as.contains ·)
  let mut f := mkAppN (← close false (ys ++ xs) body) ys
  let mut type ← close true xs t
  let mut g := f
  let mut p := refl type f
  for a in as do
    let (α, b, q) := atoms[a]!
    type := type.bindingBody!
    p := mkApp8 (const2 ``congr) α type f g a b p q
    f := f.app a
    g := g.app b
  return (body.replaceFVars xs (g.getBoundedAppArgs as.size), p)

/-- The left side of a proof made by `rename`: a closed term applied to variables. -/
def source (p : Expr) : Expr := if p.isAppOf ``congr then .app (p.getArg! 2) (p.getArg! 4) else p.getArg! 1

partial def funextAll (t f statement p : Expr) : M Step := do
  let .forallE n α b _ := statement | return (statement.appArg!, p)
  let x ← var n α
  underLambda t f x (← funextAll t.bindingBody! (f.app x) (b.instantiate1 x) (p.app x))

def unfold (t f : Expr) : M Step := do
  let c := f.getAppFn.constName!
  let some e ← (Meta.getUnfoldEqnFor? c).run'
    | sealLets t (← getConstInfo c).value!
  let old := (← getConstInfo e).type
  let (new, p) ← sealLets propT old
  let statement := (new.getForallBodyMaxDepth f.getAppNumArgs).instantiateRev f.getAppArgs
  funextAll t f statement (mkAppN (mkApp4 (mkConst ``Eq.mp [.zero]) old new p (mkConst e)) f.getAppArgs)

mutual
partial def topAtom (c : Name) : M (Expr × Step) := do
  unless (← get).atoms.contains (mkConst c) do
    let (n, t) := (c.getString!, (← getConstInfo c).type)
    if n.startsWith "z_trim" then setAtom (mkConst c) t (.lam `x t.bindingDomain! (.bvar 0) .default, mkConst (c ++ `id))
    else if ["z_g", "z_n", "z_lanes"].any (n.startsWith ·) || (← get).clear.contains n then
      let s ← unfold t (mkConst c)
      let s := andThen t (mkConst c) s (← rename t s.1)
      setAtom (mkConst c) t (andThen t (mkConst c) s (← define n t s.1))
    else
      let s ← name n t (mkConst c)
      setAtom (mkConst c) t s
      liftConst n t (mkConst c) s
  return (← get).atoms[mkConst c]!

partial def rename (t e : Expr) : M Step := do
  let tops := e.getUsedConstants.filter fun c => c.getPrefix == `Numerics && c != `Numerics.psd
  for c in tops do discard (topAtom c)
  let lets := ((collectFVars {} e).fvarIds.map Expr.fvar).filter (← get).atoms.contains
  let as := tops.map mkConst ++ lets
  let s ← replaceAtoms t e as
  let recs := s.1.getUsedConstants.filterMap (← get).recs.get?
  if recs.isEmpty then return s
  return andThen t (source s.2) s (← replaceAtoms t s.1 recs)

/-- Given `p : f = body`, lifts the `let`s out of `body` and records the equation of `f`. -/
partial def lift (n : String) (t f body p : Expr) : M Unit := do
  if let .lam m α b _ := body then
    let x ← var (.mkSimple (← inLane m)) α
    return ← lift n t.bindingBody! (f.app x) (b.instantiate1 x) (mkApp6 (const2 ``congrFun) α (family t) f body p x)
  let mut rest := body.consumeMData
  let mut xs : Array Expr := #[]
  let mut lets : Array (Expr × Expr × Expr) := #[]
  while rest.isAppOf ``Let do
    let α := rest.getArg! 0
    let s ← rename α ((rest.getArg! 2).instantiateRev xs)
    let v := source s.2
    let (r, q) := andThen α v s (← define (← inLane rest.appArg!.bindingName!) α s.1)
    let x ← fresh `x α
    let c ← fresh `c (equal α x r)
    setAtom x α (r, c)
    lets := (lets.push (x, α, v)).push (c, equal α x r, q)
    xs := xs.push x
    rest := rest.appArg!.bindingBody!
  let (r, q) ← rename t (rest.instantiateRev xs)
  let L ← letVar
  let s ← openLets t <| (List.range xs.size).foldr (init := (source q).abstract xs) fun i b =>
    let (_, α, v) := lets[2 * i]!
    mkApp4 L α t (v.abstractRange i xs) (.lam `x α b .default)
  let vars := lets.map (·.1)
  let mut q := q.abstract vars
  for i in (List.range vars.size).reverse do
    q := .letE `x (lets[i]!.2.1.abstractRange i vars) (lets[i]!.2.2.abstractRange i vars) q false
  let p := (andThen t f (if xs.isEmpty then (body, p) else andThen t f (body, p) s) (r, q)).2
  if let .lam `the_lane .. := r.getAppFn then
    let recs ← modifyGet fun s => (s.recs, { s with lane := ((literal? (r.getArg! 0)).getD 0, (n.dropEnd 2).toString) })
    lift n t f r.headBeta p
    return ← modify fun s => { s with recs }
  let proof ← addThm (flatName n ++ `eq) (equal t f r) p
  modify fun s => { s with known := s.known.insert (n ++ "_eq") (equal t f r, proof) }

partial def define (n : String) (t v : Expr) : M Step := do
  if n.startsWith "z_n" then return orRefl t v (← norm t v) -- added by tools/share.py
  if n.startsWith "z_" then return (v, refl t v) -- added by tools/fast.py
  if n.endsWith "_REC" then
    let n := (n.dropEnd 4).toString
    let f := v.getLambdaBody.getBoundedAppFn v.getNumHeadLambdas
    let (r, q) ← name n t f
    setAtom f t (r, q)
    modify fun s => { s with recs := s.recs.insert f.getAppFn.constName! f }
    liftConst n t f (r, q)
    return (v, refl t v)
  if (← get).clear.contains n then
    modify fun s => { s with defs := s.defs.insert n v }
    return (v, refl t v)
  let (r, q) ← name n t v
  if (← get).wanted.contains n || n.endsWith "_OK" then lift n t r v (symm t v r q)
  return (r, q)

partial def liftConst (n : String) (t f : Expr) (s : Step) : M Unit := do
  if (← get).wanted.contains n then
    let (body, p) := andThen t s.1 (f, symm t f s.1 s.2) (← unfold t f)
    lift n t s.1 body p
end

def liftTop (n : String) : M Unit := do
  let c := Name.str `Numerics n
  if (← getEnv).contains c then discard (topAtom c)

/-- Records an assertion, and those inside it if it says that a scope succeeded. -/
partial def addFact (n : String) (statement p : Expr) : M Unit := do
  modify fun s => { s with known := s.known.insert n (statement, p) }
  let some (_, a, zero) := statement.ne? | return
  let .const (.str `Ice.Flat m) _ := a.getAppFn | return
  unless m.endsWith "_OK" do return
  let (e, q) := (← get).known[m ++ "_eq"]!
  let b := e.appArg!
  let nonzero (x : Expr) := mkApp3 (const1 ``Ne) natT x zero
  let p := mkApp4 (mkConst ``ok_eq) a b p q
  let_expr ite _ c i x y := b | addFact "" (nonzero b) p
  let p ← addThm (flatName m ++ `holds) (mkAnd c (nonzero x)) (mkApp5 (mkConst ``ok_ite) c i x y.appArg! p)
  addFact (m.dropEnd 3).toString c (.proj ``And 0 p)
  addFact "" (nonzero x) (.proj ``And 1 p)

def addFacts (c : Name) (p : Expr) (names : List String) : M Expr := do
  let mut rest := (← getConstInfo c).value!.getLambdaBody.instantiate1 (← drawVar)
  let mut p := p
  let mut done := p
  let add (n : String) (a p : Expr) : M Unit := do
    let (r, q) ← rename propT a
    addFact n r (← addThm (flatName n ++ `fact) r (mkApp4 (mkConst ``Eq.mp [.zero]) a r q p))
  for n in names do
    let some (a, b) := rest.and? | throwError "too few assertions"
    let proof := mkApp3 (mkConst ``And.left) a b p
    if n.startsWith "+" then -- A step of a loop. The last one names the function of `j % n`.
      let .app (.app ne (.app (.app f m) d)) zero := a | throwError "bad loop"
      let next := mkNatLit ((literal? m).get! + 1)
      let step (c : Name) := mkApp5 (mkConst c) f d m next (refl natT next)
      done := mkApp2 (step ``loop_succ) (if m == zero then mkApp2 (mkConst ``loop_zero) f d else done) proof
      if n != "+" then
        let n := (n.drop 1).toString
        let info ← getConstInfo (.str `Numerics n)
        let (g, j) := (mkConst info.name, ← var info.type.bindingName! natT)
        add n (mkApp2 ne (mkApp2 g j d) zero) (mkApp4 (step ``loop_mod) done g (refl info.type g) j)
    else if n != "-" then add n a proof
    p := mkApp3 (mkConst ``And.right) a b p
    rest := b
  return p

/-! ### The structure -/

def fromKnown (n : String) (goal : Expr) : M Expr := do
  if let some (statement, p) := (← get).known[n]? then
    return mkApp4 (mkConst ``Eq.mp [.zero]) statement goal (← proveEq n propT statement goal) p
  let some (t, a, b) := goal.eq? | throwError "the program has no {n}"
  proveEq n t a b

partial def proveEquation (pre n : String) (goal : Expr) : M Expr := do
  let .forallE m α b _ := goal | fromKnown n goal
  let x ← var (.mkSimple (pre ++ m.getString!)) α
  close false #[x] (← proveEquation pre n (b.instantiate1 x))

def prove (pre n : String) (goal : Expr) : M Expr := do
  if n.endsWith "_eq" && (← get).defs.contains (n.dropEnd 3).toString then return ← proveEquation pre n goal
  let (d, hd) := (← drawVar, ← passesVar)
  let use (c : Name) (q p : Expr) : M Expr :=
    return mkApp4 (mkConst c) (mkConst `Passes) q (← get).likely (← close false #[d, hd] p)
  if let .app (.const ``Likely _) q := goal then return ← use ``Likely.mono q (← fromKnown n (q.beta #[d]))
  let p ← fromKnown n goal
  if (← freeVars p).contains hd then use ``Likely.const goal p else return p

mutual
partial def witness (pre n : String) (t : Expr) : M Expr := do
  if let .forallE m α b _ := t then
    unless m.hasMacroScopes do
      return ← close false #[← var (.mkSimple (pre ++ m.getString!)) α] (← witness pre n b)
  if let .const c@(.str `Ice _) _ := t then
    let w ← if let some m := (← get).links[n]? then pure (← get).defs[m]! else build c (n ++ "_")
    modify fun s => { s with defs := s.defs.insert n w }
    return w
  if let some w := (← get).defs[n]? then return w
  return (← topAtom (.str `Numerics n)).2.1

partial def build (c : Name) (pre : String) : M Expr := do
  let mut sig := mkConst (c ++ `Sig.mk)
  let mut type := (← getConstInfo (c ++ `Sig.mk)).type
  while type.isForall do
    sig := sig.app (← witness pre (pre ++ type.bindingName!.getString!) type.bindingDomain!)
    type := type.bindingBody!
  let mut whole := Expr.app (mkConst (c ++ `mk)) sig
  type := (← getConstInfo (c ++ `mk)).type.bindingBody!.instantiate1 sig
  while type.isForall do
    let (n, goal) := (pre ++ type.bindingName!.getString!, type.bindingDomain!)
    whole := whole.app (← addThm (flatName n ++ `field) goal (← prove pre n goal))
    type := type.bindingBody!
  let result ← addDef (flatName (pre ++ "whole")) (mkConst c) whole
  modify fun s => { s with sigs := s.sigs.insert result.getAppFn.constName! (sig.abstract result.getAppArgs) }
  return result
end

/-- Defines `Ice.Flat.whole : {_ : Facts} → c`. The strings list the program's definitions in order, with `=` before
those to be substituted, then its assertions, and then those that name the draw. -/
def run (c : Name) (definitions facts tests : String) : CoreM Unit := StateRefT'.run' (σ := State) (s := {}) do
  let words (s : String) := (s.splitOn " ").filter (· != "")
  for n in rules do
    let type := (← getConstInfo n).type
    let some (_, l, r) := type.getForallBody.eq? | throwError "bad rule"
    let key := l.getAppFn.constName!
    modify fun s => { s with rules := s.rules.insert key ((n, type.getNumHeadForalls, l, r) :: s.rules.getD key []) }
  let names ← (words definitions).mapM fun n => do
    if let [a, b] := n.splitOn ":" then modify fun s => { s with links := s.links.insert a b }
    if let [a, b] := n.splitOn "~" then modify fun s => { s with long := s.long.insert a b }
    let m := (n.dropPrefix "=").toString
    modify fun s => if m == n then { s with wanted := s.wanted.insert m } else { s with clear := s.clear.insert m }
    return m
  names.forM liftTop
  let p ← addFacts `Facts (← factsVar) (words facts)
  unless tests.isEmpty do
    modify fun s => { s with likely := .proj ``And 0 p }
    discard (addFacts `Passes (← passesVar) (words tests))
  discard (build c "")

end Ice.Glue
end

section -- Ice.Often
/-! Identity testing with random residues (owner: helper6).  The events needn't be measurable. -/

namespace Ice
open MeasureTheory ProbabilityTheory Chance Finset Polynomial

def Often (ε : ℝ) (E : Draw → Prop) : Prop := ε < law.real {d | E d}

namespace Often
variable {ε δ : ℝ} {E E' : Draw → Prop} {α β ι : Type*} [MeasurableSpace α] [Countable α] [MeasurableSingletonClass α]
  [MeasurableSpace β] [Fintype ι] {j k n p : ℕ}

theorem mono (h : Often ε E) (H : ∀ d, E d → E' d) : Often ε E' := h.trans_le (measureReal_mono H)

theorem of_le (h : Often ε E) (H : δ ≤ ε) : Often δ E := H.trans_lt h

theorem some (h : Often ε E) (h0 : 0 ≤ ε := by positivity) : ∃ d, E d :=
  nonempty_of_measureReal_ne_zero (h0.trans_lt h).ne'

theorem of_part (E : Draw → Prop) (k) (h : Often ε fun d => E (part d k)) : Often ε E :=
  h.trans_le (ENNReal.toReal_mono (by simp) ((law_part k).measure_preimage_le {d | E d}))

theorem of_likely (h : Likely fun d => ∀ i < n, E (part d i)) (H : ε ^ n ≤ 1 / 10 ^ 9) : Often ε E := by
  refine lt_of_pow_lt_pow_left₀ n measureReal_nonneg (H.trans_lt (h.trans_le ?_))
  --> ⊢ law.real {d | (fun d => ∀ i < n, E (part d i)) d} ≤ law.real {d | E d} ^ n
  have := indep_part.measure_inter_preimage_eq_mul (range n) fun _ _ => measurableSet_toMeasurable law {d | E d}
  --> this : law (⋂ i ∈ range n, (fun d => part d i) ⁻¹' toMeasurable law {d | E d}) = ∏ i ∈ range n, law ((fun d => part d i) ⁻¹' toMeasurable law {d | E d})
  simp only [(law_part _).measure_preimage (measurableSet_toMeasurable _ _).nullMeasurableSet, measure_toMeasurable,
    prod_const, card_range] at this
  --> this : law (⋂ i ∈ range n, (fun d => part d i) ⁻¹' toMeasurable law {d | E d}) = law {d | E d} ^ n
  rw [measureReal_def law {d | E d}, ← ENNReal.toReal_pow, ← this]
  --> ⊢ … ≤ (law (⋂ i ∈ range n, (fun d => part d i) ⁻¹' toMeasurable law {d | E d})).toReal
  exact measureReal_mono fun d hd => Set.mem_iInter₂.2 fun i hi => subset_toMeasurable _ _ (hd i (mem_range.1 hi))

theorem indep {X : Draw → α} {Y : Draw → β} (E : α → β → Prop) (h : Often (ε + δ) fun d => E (X d) (Y d))
    (hX : Measurable X) (hY : Measurable Y) (I : IndepFun X Y law) (h0 : 0 ≤ δ) :
    Often ε fun d => δ < (law.map Y).real {y | E (X d) y} := by
  lift δ to NNReal using h0
  --> δ : NNReal;  h : Often (ε + ↑δ) fun d => E (X d) (Y d)
  --> ⊢ Often ε fun d => ↑δ < (Measure.map Y law).real {y | E (X d) y}
  have : IsFiniteMeasure law := ⟨by simp⟩
  have := IsFiniteMeasure.toSigmaFinite law
  --> this : SigmaFinite law
  let S : Set (α × β) := {x | x.2 ∈ toMeasurable (law.map Y) {y | E x.1 y}}
  let B := {x | δ < (law.map Y).real {y | E x y}}
  have hS : MeasurableSet S := measurableSet_setOfPred.2 <|
    measurable_from_prod_countable_right fun x => (measurableSet_toMeasurable (law.map Y) {y | E x y}).mem
  have : law {d | E (X d) (Y d)} ≤ law (X ⁻¹' B) + δ := calc
    _ ≤ law ((fun d => (X d, Y d)) ⁻¹' S) := measure_mono fun d hd => subset_toMeasurable _ _ hd
    _ ≤ ∫⁻ x, B.indicator 1 x + δ ∂law.map X := by
      rw [← Measure.map_apply (by fun_prop) hS, I.map_prod_eq_prod_map_map hX.aemeasurable hY.aemeasurable, Measure.prod_apply hS]
      --> ⊢ ∫⁻ (x : α), (Measure.map Y law) (Prod.mk x ⁻¹' S) ∂Measure.map X law ≤ …
      refine lintegral_mono fun x => (measure_toMeasurable {y | E x y}).trans_le ?_
      --> x : α  ⊢ (Measure.map Y law) {y | E x y} ≤ B.indicator 1 x + ↑δ
      have := law.isProbabilityMeasure_map hY.aemeasurable
      --> this : IsProbabilityMeasure (Measure.map Y law)
      by_cases hx : x ∈ B
      --> hx : x ∈ B
      · exact prob_le_one.trans (by simp [hx])
      --> hx : x ∉ B
      · exact le_add_left ((ENNReal.toReal_le_toReal (by simp) (by simp)).1 (not_lt.1 hx))
    _ = _ := by simp [lintegral_add_right, lintegral_indicator_one .of_discrete, Measure.map_apply hX .of_discrete]
  exact lt_of_add_lt_add_right (h.trans_le (ENNReal.toReal_le_add this (by simp) (by simp)))

theorem split (f : Draw → α) (E : α → Draw → Prop) (h : Often (ε + δ) fun d => E (f (part d j)) (part d k))
    (hf : Measurable f := by fun_prop) (ne : j ≠ k := by decide) (h0 : 0 ≤ δ := by positivity) :
    Often ε fun d => Often δ (E (f d)) := by
  have := h.indep E (by fun_prop) (by fun_prop) ((indep_part.indepFun ne).comp hf measurable_id) h0
  --> this : Often ε fun d => δ < (Measure.map (fun d => part d k) law).real {y | E (f (part d j)) y}
  rw [(law_part k).map_eq] at this
  --> this : Often ε fun d => δ < law.real {y | E (f (part d j)) y}
  exact this.trans_eq ((law_part j).measureReal_preimage (hf (.of_discrete (s := {x | Often δ (E x)}))).nullMeasurableSet)

theorem count (Q : ℕ → Prop) (h : Often (k / n) fun d => Q (randint d j n)) (hn : 0 < n) :
    ∃ s : Finset ℕ, k < #s ∧ ∀ x ∈ s, x < n ∧ Q x := by
  classical
  refine ⟨{x ∈ range n | Q x}, ?_, by simp⟩
  --> ⊢ k < #({x ∈ range n | Q x})
  have := h.trans_le <| (measureReal_mono (fun d hd => by simpa [randint_lt, hn] using hd) (measure_ne_top _ _)).trans
    (measureReal_biUnion_finset_le (μ := law) {x ∈ range n | Q x} fun x => {d | randint d j n = x})
  --> this : ↑k / ↑n < ∑ p ∈ range n with Q p, law.real {d | randint d j n = p}
  rw [sum_congr rfl fun x hx => law_randint j (by grind)] at this
  --> this : ↑k / ↑n < ∑ x ∈ range n with Q x, 1 / ↑n
  simpa [div_eq_mul_inv, hn] using this

variable [Fact p.Prime]

theorem root {G : (ZMod p)[X]} (h : Often (k / n) fun d => G.eval (randint d j n : ZMod p) = 0) (hn : 0 < n) (hp : n ≤ p)
    (hG : G.natDegree ≤ k) : G = 0 := by
  obtain ⟨s, hs, H⟩ := h.count (fun x => G.eval (x : ZMod p) = 0) hn
  --> s : Finset ℕ;  hs : k < #s;  H : ∀ x ∈ s, x < n ∧ eval (↑x) G = 0
  refine G.eq_zero_of_natDegree_lt_card_of_eval_eq_zero' (s.image (↑)) (by grind) ?_
  --> ⊢ G.natDegree < #(image Nat.cast s)
  rw [card_image_of_injOn ((CharP.natCast_injOn_Iio (ZMod p) p).mono fun x hx => (H x hx).1.trans_le hp)]
  --> ⊢ G.natDegree < #s
  omega

theorem vector {e : ι → ℕ} {c : ι → ZMod p} (h : Often (1 / n) fun d => ∑ i, (randint d (e i) n : ZMod p) * c i = 0)
    (hn : 0 < n) (hp : n ≤ p) (he : e.Injective) (i : ι) : c i = 0 := by
  classical
  have I : iIndepFun (fun i d => (randint d (e i) n : ZMod p) * c i) law := (indep_uniform.precomp he).comp _
    fun i => (measurable_from_nat (f := … (left out)
  obtain ⟨d, hd⟩ := (indep (ε := 0) (δ := 1 / n) (· + · = 0) (by simpa using h) (by simp; fun_prop) (by fun_prop)
    (I.indepFun_finsetSum_of_notMem (by fun_prop) (notMem_erase i univ)) (by positivity)).some
  --> d : Draw
  --> hd : 1 / ↑n < (Measure.map (fun d => ↑(randint d (e i) n) * c i) law).real {y | (∑ j ∈ univ.erase i, fun d => ↑(randint d (e j) n) * c j) d + y = 0}
  generalize (∑ j ∈ univ.erase i, fun d => (randint d (e j) n : ZMod p) * c j) d = x at hd
  --> x : ZMod p
  --> hd : 1 / ↑n < (Measure.map (fun d => ↑(randint d (e i) n) * c i) law).real {y | x + y = 0}
  rw [map_measureReal_apply (by fun_prop) .of_discrete] at hd
  --> hd : 1 / ↑n < law.real ((fun d => ↑(randint d (e i) n) * c i) ⁻¹' {y | x + y = 0})
  simpa using congrArg (coeff · 1) <|
    root (k := 1) (j := e i) (G := C (c i) * X + C x) (by simpa [Often, add_comm x, mul_comm (c i)] using hd) hn hp natDegree_linear_le

theorem peel {e : ι → ℕ} (g : Draw → ι → ZMod p)
    (h : Often (ε + 1 / n) fun d => ∑ i, (randint (part d 0) (e i) n : ZMod p) * g (part d 1) i = 0)
    (hn : 0 < n) (hp : n ≤ p) (he : e.Injective) (i : ι) (hg : Measurable g := by fun_prop) : Often ε fun d => g d i = 0 :=
  (h.split g fun c d => ∑ i, (randint d (e i) n : ZMod p) * c i = 0).mono fun _ h => h.vector hn hp he i

end Often
end Ice
end

section -- Ice.MaField
/-! A computation modulo a random prime determines the real polynomial that it shadows (owner: helper6). -/

namespace Ice
open Finset Polynomial Chance
open scoped Bindings

/-- Bounds on the degree, and on log2 of the denominator and of the values on `[-2, 2]`. -/
abbrev Tag := ℕ × ℕ × ℕ

variable {R ι : Type*} [CommRing R] {σ τ : Tag} {f g : ℝ → ℝ}

namespace MaField
variable (F : MaField)

def inv : ZMod F.p := F.h + 1

theorem two_inv : 2 * F.inv = 1 := by
  have := congrArg (Nat.cast : ℕ → ZMod F.p) F.p_eq
  --> this : ↑F.p = ↑(2 * F.h + 1)
  simp at this
  --> this : 0 = 2 * ↑F.h + 1
  rw [inv]; /-> ⊢ 2 * (↑F.h + 1) = 1 -/ linear_combination -this

@[simp] theorem cast_mul (a b) : (F.mul a b : ZMod F.p) = a * b := by
  have m (x n : ℕ) : ((x % 2 ^ n : ℕ) : ZMod F.p) = x - 2 ^ n * (x / 2 ^ n : ℕ) := eq_sub_of_add_eq (by norm_cast; /-> x n : ℕ  ⊢ ↑(x % 2 ^ n + 2 ^ n * (x / 2 ^ n)) = ↑x -/ rw [Nat.mod_add_div])
  rw [mul_eq]; split
  --> h✝ : b = 0  ⊢ ↑0 = ↑a * ↑b
  · simp [*]
  --> h✝ : ¬b = 0
  --> ⊢ ↑(F.fold (a % 2 ^ 25 * (b % 2 ^ 25) + F.mul_m a b % 2 ^ 25 * 2 ^ 25) (a / 2 ^ 25 * (b / 2 ^ 25) + F.mul_m a b / 2 ^ 25)) = ↑a * ↑b
  · simp only [fold_eq, c3_eq, c2_eq, c1_eq, c0_eq, mul_m_eq, ZMod.natCast_mod, Nat.cast_add, Nat.cast_mul, m]; ring

@[simp] theorem cast_add (a b) : (F.add a b : ZMod F.p) = a + b := by simp [add_eq]

@[simp] theorem cast_sub (a b) : (F.sub a b : ZMod F.p) = a - b := by
  simp [sub_eq, Nat.cast_sub (b.mod_lt (F.p_eq ▸ Nat.succ_pos _ : 0 < F.p)).le, sub_eq_add_neg]

@[simp] protected theorem sub_eq_zero (a b) : F.sub a b = 0 ↔ (a : ZMod F.p) = b := by
  rw [← sub_eq_zero (G := ZMod _), ← cast_sub, ← ZMod.val_eq_zero, ZMod.val_natCast, sub_eq, Nat.mod_mod]

@[simp] theorem cast_half (e) : (F.half e : ZMod F.p) = F.inv ^ e := by
  induction e <;> rw [half_eq] <;> simp [*, inv, pow_succ]

@[simp] theorem cast_cheb : ∀ e, (F.cheb e : ZMod F.p) = chebC e (F.z : ZMod F.p)
  | 0 | 1 => by rw [cheb_eq]; simp [chebC]
  | e + 2 => by rw [cheb_eq]; /-> ⊢ ↑(if e + 2 = 0 then 2 else if e + 2 = 1 then F.z else F.sub (F.mul F.z (F.cheb (e + 2 - 1))) (F.cheb (e + 2 - 2))) = chebC (e + 2) ↑F.z -/ simp [chebC, cast_cheb e, cast_cheb (e + 1)]

@[simp] theorem cast_num (c) : (F.num c : ZMod F.p) = codeVal F.inv c := by
  simp [num_eq, codeVal, ↓Int.cast_mul, ↓Int.cast_sub, ↓Int.cast_natCast]; /-> ⊢ (↑(c / 128 % 144115188075855872) - ↑(c / 64 % 2) * 2 * ↑(c / 128 % 144115188075855872)) * F.inv ^ (c % 64 + 16) = F.inv ^ (c % 64 + 16) * ((1 - ↑(c / 64 % 2) * 2) * ↑(c / 128 % 144115188075855872)) -/ ring

theorem _root_.Ice.MaPow.cast {L : MaPow} {F : MaField} (h : L.F = F) (e) : (L.pow e : ZMod F.p) = L.x ^ e := by
  induction e <;> rw [L.pow_eq] <;> simp [*, pow_succ]

/-- `f` is a polynomial with dyadic coefficients, and `y` is `f z` modulo `p`. -/
def Shadow (τ : Tag) (y : ZMod F.p) (f : ℝ → ℝ) : Prop :=
  ∃ G : ℤ[X], G.natDegree ≤ τ.1 ∧ (∀ θ, |f (2 * Real.cos θ)| ≤ 2 ^ τ.2.2) ∧
    (∀ t, aeval t G = 2 ^ τ.2.1 * f t) ∧ aeval (F.z : ZMod F.p) G = 2 ^ τ.2.1 * y

class Good : Prop where
  prime : F.p.Prime
  le : F.P.low ≤ F.p

instance [h : F.Good] : Fact F.p.Prime := ⟨h.1⟩

/-- The event is too likely for a false identity between the random vectors. -/
def Holds (E : Draw → Prop) : Prop := Often (3 / F.P.low) E

def Many (E : ℕ → Prop) : Prop := Often (F.P.most / F.P.low) fun d => E (randint d 0 F.P.low)

abbrev Passes (E : ℕ → ℕ → Draw → Prop) : Prop := F.Many fun t => F.Many fun r => F.Holds (E t r)

variable {F} {x y : ZMod F.p}

namespace Shadow

theorem congr (h : F.Shadow τ x f) (hx : x = y) (hf : ∀ t, f t = g t) : F.Shadow τ y g := hx ▸ funext hf ▸ h

theorem mono (h : F.Shadow σ x f) (le : σ ≤ τ) : F.Shadow τ x f := by
  obtain ⟨G, d, b, e⟩ := h
  --> G : ℤ[X];  d : G.natDegree ≤ σ.1;  b : ∀ (θ : ℝ), |f (2 * Real.cos θ)| ≤ 2 ^ σ.2.2
  --> e : (∀ (t : ℝ), (aeval t) G = 2 ^ σ.2.1 * f t) ∧ (aeval ↑F.z) G = 2 ^ σ.2.1 * x
  refine ⟨(2 ^ (τ.2.1 - σ.2.1) : ℤ) • G, by grw [natDegree_smul_le, d, le.1], fun θ => (b θ).trans ?_, ?_⟩
  --> θ : ℝ  ⊢ 2 ^ σ.2.2 ≤ 2 ^ τ.2.2
  · exact pow_le_pow_right₀ one_le_two le.2.2
  --> ⊢ (∀ (t : ℝ), (aeval t) (2 ^ (τ.2.1 - σ.2.1) • G) = 2 ^ τ.2.1 * f t) ∧ (aeval ↑F.z) (2 ^ (τ.2.1 - σ.2.1) • G) = 2 ^ τ.2.1 * x
  · simp [e, map_ofNat, ← mul_assoc, ← pow_add, le.2.1]

theorem zero : F.Shadow τ 0 fun _ => 0 := ⟨0, by simp⟩

theorem dyadic {u b : ℕ} (m : ℤ) (e : ℕ) (he : e ≤ u) (hm : |m| ≤ 2 ^ (e + b)) :
    F.Shadow (0, u, b) (F.inv ^ e * m) fun _ => 2⁻¹ ^ e * m := by
  refine mono (σ := (0, e, b)) ⟨C m, ?_⟩ (by simpa)
  --> ⊢ (C m).natDegree ≤ (0, e, b).1 ∧ (∀ (θ : ℝ), |(fun x => 2⁻¹ ^ e * ↑m) (2 * Real.cos θ)| ≤ 2 ^ (0, e, b).2.2) ∧ (∀ (t : ℝ), (aeval t) (C m) = 2 ^ (0, e, b).2.1 * (fun x => 2⁻¹ ^ e * ↑m) t) ∧ (aeval ↑F.z) (C m) = 2 ^ (0, e, b).2.1 * (F.inv ^ e * ↑m)
  rify [pow_add] at hm
  --> hm : |↑m| ≤ 2 ^ e * 2 ^ b
  simpa [← mul_assoc, ← mul_pow, two_inv, inv_mul_le_iff₀]

theorem int (b : ℕ) (m : ℤ) (hm : |m| ≤ 2 ^ b) : F.Shadow (0, 0, b) m fun _ => m := by
  simpa using dyadic (F := F) m 0 le_rfl (by simpa)

theorem nat (b m : ℕ) (hm : m ≤ 2 ^ b) : F.Shadow (0, 0, b) m fun _ => m := by simpa using int (F := F) b m (mod_cast hm)

theorem code (c : ℕ) : F.Shadow (0, 79, 41) (codeVal F.inv c) fun _ => codeVal 2⁻¹ c := by
  refine dyadic _ _ (by omega) (le_trans ?_ (pow_le_pow_right₀ (m := 57) one_le_two (by omega)))
  --> ⊢ |(1 - ↑(c / 64 % 2 * 2)) * ↑(c / 128 % 2 ^ 57)| ≤ 2 ^ 57
  obtain h | h := (c / 64).mod_two_eq_zero_or_one <;> simp [h, abs_le] <;> omega

theorem cheb {e n : ℕ} (h : e ≤ n) : F.Shadow (n, 0, 1) (F.cheb e) (chebC e) :=
  ⟨_, (natDegree_chebC e).trans h, by simp [chebC, Real.abs_cos_le_one]⟩

theorem mul (h : F.Shadow σ x f) (h' : F.Shadow τ y g) : F.Shadow (σ + τ) (x * y) fun t => f t * g t := by
  obtain ⟨⟨G, d, b, e⟩, G', d', b', e'⟩ := And.intro h h'
  --> G : ℤ[X];  d : G.natDegree ≤ σ.1;  b : ∀ (θ : ℝ), |f (2 * Real.cos θ)| ≤ 2 ^ σ.2.2
  --> e : (∀ (t : ℝ), (aeval t) G = 2 ^ σ.2.1 * f t) ∧ (aeval ↑F.z) G = 2 ^ σ.2.1 * x;  G' : ℤ[X]
  --> d' : G'.natDegree ≤ τ.1;  b' : ∀ (θ : ℝ), |g (2 * Real.cos θ)| ≤ 2 ^ τ.2.2
  --> e' : (∀ (t : ℝ), (aeval t) G' = 2 ^ τ.2.1 * g t) ∧ (aeval ↑F.z) G' = 2 ^ τ.2.1 * y
  refine ⟨G * G', natDegree_mul_le_of_le d d', fun θ => ?_, by simp [e, e', pow_add, mul_mul_mul_comm]⟩
  --> θ : ℝ  ⊢ |(fun t => f t * g t) (2 * Real.cos θ)| ≤ 2 ^ (σ + τ).2.2
  grw [abs_mul, b, b', ← pow_add]; /-> ⊢ 2 ^ (σ.2.2 + τ.2.2) ≤ 2 ^ (σ + τ).2.2 -/ rfl

theorem sum {y : ι → ZMod F.p} {f : ι → ℝ → ℝ} (s : Finset ι) (n : ℕ) (hs : #s ≤ 2 ^ n) (h : ∀ i ∈ s, F.Shadow τ (y i) (f i)) :
    F.Shadow (τ + (0, 0, n)) (∑ i ∈ s, y i) fun t => ∑ i ∈ s, f i t := by
  choose! G d b e e' using h
  --> G : ι → ℤ[X];  d : ∀ i ∈ s, (G i).natDegree ≤ τ.1
  --> b : ∀ i ∈ s, ∀ (θ : ℝ), |f i (2 * Real.cos θ)| ≤ 2 ^ τ.2.2
  --> e : ∀ i ∈ s, ∀ (t : ℝ), (aeval t) (G i) = 2 ^ τ.2.1 * f i t
  --> e' : ∀ i ∈ s, (aeval ↑F.z) (G i) = 2 ^ τ.2.1 * y i
  refine ⟨∑ i ∈ s, G i, natDegree_sum_le_of_forall_le _ _ d, fun θ => ?_, by simp +contextual [e, e', Finset.mul_sum]⟩
  --> θ : ℝ  ⊢ |(fun t => ∑ i ∈ s, f i t) (2 * Real.cos θ)| ≤ 2 ^ (τ + (0, 0, n)).2.2
  grw [abs_sum_le_sum_abs, sum_le_card_nsmul _ _ _ (b · · θ), nsmul_eq_mul, hs]
  --> ⊢ ↑(2 ^ n) * 2 ^ τ.2.2 ≤ 2 ^ (τ + (0, 0, n)).2.2
  simp [pow_add, mul_comm]

theorem add (h : F.Shadow σ x f) (h' : F.Shadow τ y g) : F.Shadow (σ ⊔ τ + (0, 0, 1)) (x + y) fun t => f t + g t := by
  simpa using sum (y := ![x, y]) (f := ![f, g]) univ 1 le_rfl
    (Fin.forall_fin_two.2 ⟨fun _ => h.mono le_sup_left, fun _ => h'.mono le_sup_right⟩)

theorem sub (h : F.Shadow σ x f) (h' : F.Shadow τ y g) : F.Shadow (σ ⊔ τ + (0, 0, 1)) (x - y) fun t => f t - g t := by
  simpa only [sub_eq_add_neg] using h.add (h'.elim fun G h => ⟨-G, by simp [h]⟩)

theorem ite (c : Prop) [Decidable c] (h : c → F.Shadow τ x f) : F.Shadow τ (if c then x else 0) fun t => if c then f t else 0 := by
  by_cases hc : c <;> simp [hc, h, zero]

end Shadow

theorem Holds.mono {E E' : Draw → Prop} (h : F.Holds E) (H : ∀ d, E d → E' d) : F.Holds E' := Often.mono h H

theorem Holds.some {E : Draw → Prop} (h : F.Holds E) : ∃ d, E d := Often.some h

theorem Passes.mono {E E' : ℕ → ℕ → Draw → Prop} (h : F.Passes E) (H : ∀ t r d, E t r d → E' t r d) : F.Passes E' :=
  Often.mono h fun _ h => Often.mono h fun _ h => h.mono (H _ _)

theorem Many.some {E} (h : F.Many E) : ∃ r, E r := (Often.some h).elim fun _ h => ⟨_, h⟩

theorem Passes.const {E} {a : Prop} (h : F.Passes E) (H : ∀ t r d, E t r d → a) : a := H _ _ _ h.some.choose_spec.some.choose_spec.some.choose_spec

theorem _root_.Ice.MaPlan.low_pos (P : MaPlan) : 0 < P.low := P.sizes.2.1.trans_lt' (by positivity)

theorem Many.pow [F.Good] {E} (h : F.Many E) {s : Finset ι} {e : ι → ℕ} {x y : ι → ZMod F.p} (inj : e.Injective) (le : ∀ i ∈ s, e i < F.P.most)
    (H : ∀ r, E r → ∑ i ∈ s, r ^ e i * x i = ∑ i ∈ s, r ^ e i * y i) (i) (hi : i ∈ s) : x i = y i := by
  classical
  have := congrArg (coeff · (e i)) <| Often.root (G := ∑ i ∈ s, monomial (e i) (x i - y i)) (j := 0)
    (Often.mono h fun _ h => by simp [eval_finsetSum, mul_comm _ (_ ^ _), H _ h]) F.P.low_pos Good.le
    (natDegree_sum_le_of_forall_le _ _ fun i hi => (natDegree_monomial_le _).trans (le i hi).le)
  --> this : (∑ i ∈ s, (monomial (e i)) (x i - y i)).coeff (e i) = coeff 0 (e i)
  simpa [coeff_monomial, inj.eq_iff, hi, sub_eq_zero] using this

end MaField

open MaField

theorem MaTest.of_good {T : MaTest} {x} (h : T.good x ≠ 0) :
    T.index (T.pick x) = x ∧ T.P.low ≤ 2 * T.pick x + 1 ∧ (2 * T.pick x + 1).Prime := by
  rw [good_eq, good_h_eq] at h
  --> h : (if T.index (T.pick x) = x ∧ T.P.low ≤ 2 * T.pick x + 1 ∧ 2 * T.pick x + 1 < T.P.root * T.P.root ∧ ∀ k < T.P.root, k < 2 ∨ (2 * T.pick x + 1) % k ≠ 0 then 1 else 0) ≠ 0
  obtain ⟨⟨e, lo, hi, h⟩, -⟩ := ite_ne_right_iff.1 h
  --> e : T.index (T.pick x) = x;  lo : T.P.low ≤ 2 * T.pick x + 1
  --> hi : 2 * T.pick x + 1 < T.P.root * T.P.root;  h : ∀ k < T.P.root, k < 2 ∨ (2 * T.pick x + 1) % k ≠ 0
  refine ⟨e, lo, Nat.prime_def_le_sqrt.2 ⟨(Nat.le_pow T.P.sizes.1).trans (T.P.sizes.2.1.trans lo), fun m h2 hm => ?_⟩⟩
  --> m : ℕ;  h2 : 2 ≤ m;  hm : m ≤ (2 * T.pick x + 1).sqrt  ⊢ ¬m ∣ 2 * T.pick x + 1
  have := h m (hm.trans_lt (Nat.sqrt_lt.2 hi))
  --> this : m < 2 ∨ (2 * T.pick x + 1) % m ≠ 0
  rw [Nat.dvd_iff_mod_eq_zero]; /-> ⊢ ¬(2 * T.pick x + 1) % m = 0 -/ omega

theorem MaTest.sound (T : MaTest) (F : ℕ → ℕ → MaField) (hF : ∀ h z, (F h z).P = T.P ∧ (F h z).h = h ∧ (F h z).z = z)
    (H : ∀ h z, (F h z).Good → (F h z).Passes (T.run h z · · · ≠ 0) → (F h z).Shadow (T.P.degree, T.P.unit, T.P.mag + 6) 0 f) (t) : f t = 0 := by
  have h := Often.of_likely (E := (T.trial · ≠ 0)) T.test (T.P.small.trans (by norm_num))
  --> h : Often (↑((T.P.unit + T.P.mag + 6) / T.P.lg) / ↑T.P.primes + ↑(T.P.degree + (T.P.most + (T.P.most + 3))) / ↑T.P.low) fun x => T.trial x ≠ 0
  simp only [trial_eq, trial_x_eq, Nat.cast_add, add_div, add_assoc (G := ℝ), Nat.cast_ofNat] at h
  --> h : Often (… + (↑T.P.degree / ↑T.P.low + (↑T.P.most / ↑T.P.low + (↑T.P.most / ↑T.P.low + 3 / ↑T.P.low)))) fun x => T.good (randint (part x 0) 0 T.P.primes) * T.rest (T.pick (randint (part x 0) 0 T.P.primes)) (randint (part (part x 1) 0) 0 T.P.low) (part (part x 1) 1) ≠ 0
  obtain ⟨s, hs, h⟩ := Often.count (fun x => Often (T.P.degree / T.P.low) fun d => T.good x ≠ 0 ∧ ∃ G : ℤ[X],
      G.natDegree ≤ T.P.degree ∧ (∀ θ, |f (2 * Real.cos θ)| ≤ 2 ^ (T.P.mag + 6)) ∧ (∀ t, aeval t G = 2 ^ T.P.unit * f t) ∧
      aeval (randint d 0 T.P.low : ZMod (2 * T.pick x + 1)) G = 0) (hn := T.P.sizes.2.2.1) <|
    (h.split (randint · 0 T.P.primes) fun x d => T.good x * T.rest (T.pick x) (randint (part d 0) 0 T.P.low) (part d 1) ≠ 0).mono fun d h => by
    --> d : Draw
    --> h : Often … fun d_1 => T.good (randint d 0 T.P.primes) * T.rest (T.pick (randint d 0 T.P.primes)) (randint (part d_1 0) 0 T.P.low) (part d_1 1) ≠ 0
    --> ⊢ Often (↑T.P.degree / ↑T.P.low) fun d_1 => T.good (randint d ?m.51 T.P.primes) ≠ 0 ∧ ∃ G, G.natDegree ≤ T.P.degree ∧ (∀ (θ : ℝ), |f (2 * Real.cos θ)| ≤ 2 ^ (T.P.mag + 6)) ∧ (∀ (t : ℝ), (aeval t) G = 2 ^ T.P.unit * f t) ∧ (aeval ↑(randint d_1 0 T.P.low)) G = 0
    generalize randint d 0 T.P.primes = x at h
    --> x : ℕ
    --> h : Often … fun d => T.good x * T.rest (T.pick x) (randint (part d 0) 0 T.P.low) (part d 1) ≠ 0
    --> ⊢ Often (↑T.P.degree / ↑T.P.low) fun d => T.good x ≠ 0 ∧ ∃ G, G.natDegree ≤ T.P.degree ∧ … ∧ … ∧ (aeval ↑(randint d 0 T.P.low)) G = 0
    refine (h.split (randint · 0 T.P.low) (T.good x * T.rest (T.pick x) · · ≠ 0)).mono fun d h => ?_
    --> h : Often … fun x2 => T.good x * T.rest (T.pick x) (randint d 0 T.P.low) x2 ≠ 0
    --> ⊢ T.good x ≠ 0 ∧ ∃ G, G.natDegree ≤ T.P.degree ∧ (∀ (θ : ℝ), |f (2 * Real.cos θ)| ≤ 2 ^ (T.P.mag + 6)) ∧ (∀ (t : ℝ), (aeval t) G = 2 ^ T.P.unit * f t) ∧ (aeval ↑(randint d 0 T.P.low)) G = 0
    generalize randint d 0 T.P.low = z at h
    --> z : ℕ;  h : Often … fun x2 => T.good x * T.rest (T.pick x) z x2 ≠ 0
    --> ⊢ T.good x ≠ 0 ∧ ∃ G, G.natDegree ≤ T.P.degree ∧ … ∧ … ∧ (aeval ↑z) G = 0
    have g := left_ne_zero_of_mul h.some.choose_spec
    --> g : T.good x ≠ 0
    obtain ⟨e1, e2, e3⟩ := hF (T.pick x) z
    --> e1 : (F (T.pick x) z).P = T.P;  e2 : (F (T.pick x) z).h = T.pick x;  e3 : (F (T.pick x) z).z = z
    have := H (T.pick x) z (by constructor <;> simp only [p_eq, e1, e2, of_good g])
    --> this : ((F (T.pick x) z).Passes fun x1 x2 x3 => T.run (T.pick x) z x1 x2 x3 ≠ 0) → (F (T.pick x) z).Shadow (T.P.degree, T.P.unit, T.P.mag + 6) 0 f
    unfold Shadow MaField.Passes Many Holds at this
    rw [p_eq, e1, e2, e3, mul_zero] at this
    simp only [rest_eq, mul_ne_zero_iff_left g] at h
    --> h : Often … fun x2 => T.run (T.pick x) z (randint (part x2 0) 0 T.P.low) (randint (part (part x2 1) 0) 0 T.P.low) (part (part x2 1) 1) ≠ 0
    exact ⟨g, this <| (h.split (randint · 0 T.P.low) fun t d => T.run (T.pick x) z t (randint (part d 0) 0 T.P.low) (part d 1) ≠ 0).mono
      fun _ h => h.split (randint · 0 T.P.low) (T.run _ z _ · · ≠ 0)⟩
  --> s : Finset ℕ;  hs : (T.P.unit + T.P.mag + 6) / T.P.lg < #s
  --> h : ∀ x ∈ s, x < T.P.primes ∧ Often (↑T.P.degree / ↑T.P.low) fun d => T.good x ≠ 0 ∧ ∃ G, G.natDegree ≤ T.P.degree ∧ (∀ (θ : ℝ), |f (2 * Real.cos θ)| ≤ 2 ^ (T.P.mag + 6)) ∧ (∀ (t : ℝ), (aeval t) G = 2 ^ T.P.unit * f t) ∧ (aeval ↑(randint d 0 T.P.low)) G = 0
  obtain ⟨x, hx⟩ := card_pos.1 hs.pos
  --> x : ℕ;  hx : x ∈ s
  obtain ⟨_, -, G, deg, sup, e, -⟩ := (h x hx).2.some
  --> w✝ : Draw;  G : ℤ[X];  deg : G.natDegree ≤ T.P.degree
  --> sup : ∀ (θ : ℝ), |f (2 * Real.cos θ)| ≤ 2 ^ (T.P.mag + 6)
  --> e : ∀ (t : ℝ), (aeval t) G = 2 ^ T.P.unit * f t
  suffices G = 0 by simpa [this] using e t
  have g (x hx) := of_good (h x hx).2.some.choose_spec.1
  --> g : ∀ x ∈ s, T.index (T.pick x) = x ∧ T.P.low ≤ 2 * T.pick x + 1 ∧ Nat.Prime (2 * T.pick x + 1)
  have dvd : ∏ x ∈ s, ((2 * T.pick x + 1 : ℕ) : ℤ) ∣ G.leadingCoeff := by
    refine prod_dvd_of_coprime (fun x hx y hy ne => ((Nat.coprime_primes (g x hx).2.2 (g y hy).2.2).2 fun e =>
      ne (by rw [← (g x hx).1, ← (g y hy).1]; congr 1; omega)).isCoprime) fun x hx => ?_
    --> hx✝ : x✝ ∈ s
    have := Fact.mk (g x hx).2.2
    --> this : Fact (Nat.Prime (2 * T.pick x + 1))
    have := Often.root (G := G.map (algebraMap ℤ _)) (j := 0) ((h x hx).2.mono fun d ⟨_, G', _, _, e', h⟩ => by
      --> hx✝ : x✝¹ ∈ s;  d : Draw
      --> x✝ : T.good x ≠ 0 ∧ ∃ G, G.natDegree ≤ T.P.degree ∧ (∀ (θ : ℝ), |f (2 * Real.cos θ)| ≤ 2 ^ (T.P.mag + 6)) ∧ (∀ (t : ℝ), (aeval t) G = 2 ^ T.P.unit * f t) ∧ (aeval ↑(randint d 0 T.P.low)) G = 0
      --> left✝² : T.good x ≠ 0;  G' : ℤ[X];  left✝¹ : G'.natDegree ≤ T.P.degree
      --> e' : ∀ (t : ℝ), (aeval t) G' = 2 ^ T.P.unit * f t;  h : (aeval ↑(randint d 0 T.P.low)) G' = 0
      --> ⊢ eval (↑(randint d 0 T.P.low)) (Polynomial.map (algebraMap ℤ (ZMod (2 * T.pick x + 1))) G) = 0
      obtain rfl : G = G' := map_injective (algebraMap ℤ ℝ) Int.cast_injective <| Polynomial.funext fun t => by
        --> ⊢ eval t (Polynomial.map (algebraMap ℤ ℝ) G) = eval t (Polynomial.map (algebraMap ℤ ℝ) G')
        rw [eval_map_algebraMap, eval_map_algebraMap, e, e']
      rwa [eval_map_algebraMap]) T.P.low_pos (g x hx).2.1 (natDegree_map_le.trans deg)
    --> this : Polynomial.map (algebraMap ℤ (ZMod (2 * T.pick x + 1))) G = 0
    exact (ZMod.intCast_zmod_eq_zero_iff_dvd _ _).1 (by simpa using congrArg (coeff · G.natDegree) this)
  have le (G' : ℤ[X]) (h : G' = G ∨ G' = -G) : G'.leadingCoeff ≤ 2 ^ (T.P.unit + T.P.mag + 6) := by
    rify; refine leadingCoeff_le_sup (by positivity) fun θ => ?_
    --> θ : ℝ  ⊢ |(aeval (2 * Real.cos θ)) G'| ≤ 2 ^ (T.P.unit + T.P.mag + 6)
    rw [add_assoc, pow_add]; /-> ⊢ |(aeval (2 * Real.cos θ)) G'| ≤ 2 ^ T.P.unit * 2 ^ (T.P.mag + 6) -/ obtain rfl | rfl := h <;> simp [e, sup]
  by_contra ne
  --> ne : ¬G = 0  ⊢ False
  have := (Int.le_abs_of_dvd (leadingCoeff_ne_zero.2 ne) dvd).trans (abs_le'.2 ⟨le G (by simp), by simpa using le (-G)⟩)
  --> this : ∏ x ∈ s, ↑(2 * T.pick x + 1) ≤ 2 ^ (T.P.unit + T.P.mag + 6)
  norm_cast at this
  --> this : ∏ i ∈ s, (2 * T.pick i + 1) ≤ 2 ^ (T.P.unit + T.P.mag + 6)
  grw [← pow_card_le_prod s _ _ fun x hx => T.P.sizes.2.1.trans (g x hx).2.1, ← pow_mul] at this
  --> this : 2 ^ (T.P.lg * #s) ≤ 2 ^ (T.P.unit + T.P.mag + 6)
  exact hs.not_ge ((Nat.le_div_iff_mul_le T.P.sizes.1).2 (by simpa [Nat.pow_le_pow_iff_right, mul_comm] using this))

namespace MaClaim
variable (K : MaClaim)

noncomputable def poly (i t : R) (j : ℕ) : R :=
  ∑ l ∈ range (K.size j), ∑ k ∈ range (K.count j), i ^ K.unit j * (K.digit j l k * (-256) ^ l : ℤ) * chebC k t

theorem hasCoef (j k) : HasCoef k (K.poly 2⁻¹ · j) (K.coef j k) := by
  refine (HasCoef.sum _ fun l => .sum _ fun e => (HasCoef.cheb e).smul _).congr (fun _ => rfl) ?_
  --> ⊢ (∑ i ∈ range (K.size j), ∑ i_1 ∈ range (K.count j), 2⁻¹ ^ K.unit j * ↑(↑(K.digit j i i_1) * (-256) ^ i) * if i_1 = k then 1 else 0) = K.coef j k
  simp [coef_eq, div_eq_inv_mul, Finset.mul_sum, ↓Int.cast_mul, ↓Int.cast_natCast]

theorem rep (F : MaField) {j} (hj : j < K.many) : F.Shadow (K.P.degree, K.P.unit, K.P.mag) (K.poly F.inv F.z j) (K.poly 2⁻¹ · j) := by
  obtain ⟨-, m, h⟩ := K.sizes
  --> m : K.P.mag ≤ 2 ^ 16
  --> h : ∀ i < K.many, K.count i ≤ K.P.degree + 1 ∧ 8 * K.size i + 49 ≤ K.P.mag ∧ K.unit i ≤ K.P.unit
  obtain ⟨c, s, u⟩ := h j hj
  --> c : K.count j ≤ K.P.degree + 1;  s : 8 * K.size j + 49 ≤ K.P.mag;  u : K.unit j ≤ K.P.unit
  have := K.P.sizes.2.2.2
  --> this : K.P.degree < 2 ^ 24
  refine (Shadow.sum (τ := (0, K.P.unit, 8 * K.size j) + (K.P.degree, 0, 1) + (0, 0, 24)) _ 16 (by simp; omega) fun l hl =>
    .sum _ 24 (by simp; omega) fun k hk => (Shadow.dyadic _ _ u ?_).mul (F.cast_cheb k ▸ .cheb (by grind))).mono (by simp; /-> ⊢ 8 * K.size j + 1 + 24 + 16 ≤ K.P.mag -/ omega)
  --> l : ℕ;  hl : l ∈ range (K.size j);  k : ℕ;  hk : k ∈ range (K.count j)
  --> ⊢ |↑(K.digit j l k) * (-256) ^ l| ≤ 2 ^ (K.unit j + 8 * K.size j)
  calc _ ≤ (2 ^ 8 : ℤ) ^ (l + 1) := by rw [abs_mul, abs_pow, Nat.abs_cast, pow_succ' _ l, digit_eq]; /-> ⊢ ↑(K.byte (K.start j + l * K.count j + k) % 256) * |(-256)| ^ l ≤ 2 ^ 8 * (2 ^ 8) ^ l -/ gcongr <;> grind
    _ ≤ _ := by rw [← pow_mul]; /-> ⊢ 2 ^ (8 * (l + 1)) ≤ 2 ^ (K.unit j + 8 * K.size j) -/ exact pow_le_pow_right₀ one_le_two (by grind)

end MaClaim

theorem MaEqual.cast_poly {E : MaEqual} {F} (h : E.Y.F = F) (j) : (E.poly j : ZMod F.p) = E.K.poly F.inv F.z j := by
  simp [poly_eq, h, E.base.cast, MaClaim.poly, ↓Int.cast_mul, ↓Int.cast_natCast]
  --> ⊢ F.inv ^ E.K.unit j * ∑ x ∈ range (E.K.count j), chebC x ↑F.z * ∑ x_1 ∈ range (E.K.size j), ↑(E.K.digit j x_1 x) * (-256) ^ x_1 = ∑ x ∈ range (E.K.size j), ∑ x_1 ∈ range (E.K.count j), F.inv ^ E.K.unit j * (↑(E.K.digit j x x_1) * (-256) ^ x) * chebC x_1 ↑F.z
  sums l 1, k 0
  --> l : ℕ;  a✝¹ : l ∈ range (E.K.size j);  k : ℕ;  a✝ : k ∈ range (E.K.count j)
  --> ⊢ F.inv ^ E.K.unit j * (chebC k ↑F.z * (↑(E.K.digit j l k) * (-256) ^ l)) = F.inv ^ E.K.unit j * (↑(E.K.digit j l k) * (-256) ^ l) * chebC k ↑F.z
  ring

def MaPlan.tag (P : MaPlan) : Tag := (P.degree, P.unit, P.mag)

end Ice
end

section -- Ice.MaVec
/-! Arrays of residues that shadow real vectors: cuts, entrywise operations and dot products (owner: helper6). -/

noncomputable section
namespace Ice
open Finset Matrix MaField
open scoped Bindings

variable {R ι : Type*} [CommSemiring R] {F : MaField} {X : MaState} {ρ σ τ : Tag} {q : ℕ} {a b : Prop}

open Classical in
def iver (c : Prop) : R := if c then 1 else 0

theorem ite_iver [Decidable a] (x : R) : (if a then x else 0) = iver a * x := by by_cases a <;> simp [iver, *]

@[simp] theorem iver_true : (iver True : R) = 1 := by simp [iver]

@[simp] theorem iver_false : (iver False : R) = 0 := by simp [iver]

@[simp] theorem cast_iver : ((iver a : ℕ) : R) = iver a := by simp [iver]

theorem iver_and : (iver (a ∧ b) : R) = iver a * iver b := by by_cases a <;> simp [*]

/-- The entries that pass `q` computes.  The others are zero, and mustn't be read. -/
abbrev On1 (q u : ℕ) : Prop := sector u = sector q
abbrev On2 (q u s : ℕ) : Prop := sector s = sector q ^^^ sector u

theorem on2_iff {u s} : On2 q u s ↔ sector u ^^^ sector s = sector q :=
  (by decide : ∀ q u s : Fin 4, s = q ^^^ u ↔ u ^^^ s = q) _ _ _

macro "tags" : tactic => `(tactic| (simp [Prod.le_def, MaPlan.tag] <;> omega))

theorem sum_passes (a : Fin 4) (f : ℕ → R) : ∑ q ∈ range 4, iver (a = sector q) * f q = f a := by simp [sum_range, ← ite_iver]

theorem MaSum.cast (S : MaSpace) (c : MaSum) (hF : c.F = F) (hS : c.S = S) : (c.value : ZMod F.p) = ∑ u : S.Ix, c.w u * (c.f u : ZMod F.p) := by
  have this (u w) : (c.term u w : ZMod F.p) = w * c.f u := by rw [term_eq]; /-> ⊢ ↑(if w = 0 then 0 else c.F.mul w (c.f u)) = ↑w * ↑(c.f u) -/ split <;> simp [*]
  rw [value_eq, hF, hS, S.sum_has]
  --> ⊢ ↑((∑ u, c.term u.val (c.w u.val)) % F.p) = ∑ u, ↑(c.w u.val) * ↑(c.f u.val)
  simp [this]

theorem MaGrid.cast (S T : MaSpace) (c : MaGrid) (hF : c.F = F) (hS : c.S = S) (hT : c.T = T) :
    (c.value : ZMod F.p) = ∑ u : S.Ix, ∑ s : T.Ix, c.w u * (c.f u s : ZMod F.p) := by
  simp [value_eq, c.rows.cast S, hF, hS, hT, T.sum_has, mul_sum]

theorem MaSum2.cast (S T : MaSpace) (c : MaSum2) (hF : c.F = F) (hS : c.S = S) (hT : c.T = T) :
    (c.value : ZMod F.p) = ∑ u : S.Ix, ∑ s : T.Ix, iver (On2 c.q u s) * (c.w u * c.f u s : ZMod F.p) := by
  simp [value_eq, c.rows.cast S, row_eq, hF, hS, hT, MaSpace.xor_val, T.sum_sector _ (c.f _), ← ite_iver, mul_sum]

abbrev MaBlocks.all (Z : MaBlocks) := range (Z.last + 1)

theorem MaSum4.cast (S : MaSpace) (c : MaSum4) (hF : c.F = F) (hS : c.S = S) (on : ¬c.Z.on = 0) :
    (c.value : ZMod F.p) = ∑ U ∈ c.Z.all, ∑ T ∈ c.Z.all, ∑ d : S.Ix, ∑ e : S.Ix,
      c.Z.left T * c.Z.right U * (iver (On2 (S.xor T U) d e) * (c.w T U d * c.f T U d e : ZMod F.p)) := by
  have this (T U m) : c.term T U m = m * (c.block_a T U).value := by rw [term_eq, block_eq]; /-> ⊢ (if m = 0 then 0 else m * (c.block_a T U).value) = m * (c.block_a T U).value -/ split <;> simp [*]
  simp [value_eq, MaSum2.cast S S, mul_sum, *]

namespace MaField.Shadow

theorem iver (a : Prop) : F.Shadow (0, 0, 0) (iver a) fun _ => iver a := by
  by_cases h : a
  --> h : a
  · simpa [h] using nat (F := F) 0 1 le_rfl
  --> h : ¬a
  · simpa [h] using zero

theorem num (N : MaNet) (c : ℕ) : F.Shadow (0, 79, 41) (F.num c) fun _ => N.val c := by simpa [N.val_code] using code c

theorem mu (N : MaNet) (s : ℕ) : F.Shadow (0, 0, 1) (N.mu s) fun _ => N.nu s ^ 2 := N.mu_nu s ▸ nat 1 _ (by grind [N.mu_cases s])

theorem inv_mu (N : MaNet) (s : ℕ) : F.Shadow (0, 1, 0) (F.inv ^ (N.mu s - 1)) fun _ => (N.nu s ^ 2)⁻¹ := by
  simpa [← N.inv_nu] using dyadic (F := F) (u := 1) (b := 0) 1 (N.mu s - 1) (by grind [N.mu_cases s]) (one_le_pow₀ one_le_two)

theorem entry (X : MaState) (s : X.N.S.Ix) (u v : X.C.Ix) : F.Shadow (0, 63, 63) (X.entry F.inv s u v) fun _ => X.entry 2⁻¹ s u v :=
  ite _ fun _ => dyadic _ _ (by omega) (le_trans (by rw [abs_le]; omega) (pow_le_pow_right₀ one_le_two le_add_self))

theorem bar (N : MaNet) (l u r d : N.S.Ix) : F.Shadow (0, 158, 102) (N.bar F.inv l u r d) fun _ => N.bar 2⁻¹ l u r d := by
  have pair {u b s} {y : ℕ → ZMod F.p} {f : ℕ → ℝ} (h : ∀ i, F.Shadow (0, u, b) (y i) fun _ => f i) :
      F.Shadow (0, u, b + 1) (N.pair s y) fun _ => N.pair s f :=
    ((h _).add ((int 0 _ (by rw [MaNet.sgn]; split_ifs <;> simp)).mul (h _))).mono (by simp)
  --> pair : ∀ {u b s : ℕ} {y : ℕ → ZMod F.p} {f : ℕ → ℝ}, (∀ (i : ℕ), F.Shadow (0, u, b) (y i) fun x => f i) → F.Shadow (0, u, b + 1) (N.pair s y) fun x => N.pair s f
  have mid (k p q l u r d) : N.mid k p q l u r d ≤ 22 ^ k := by
    have w (n) : N.weight n ≤ 11 := by grind [MaNet.weight_eq]
    induction k generalizing p with
    --> ⊢ N.mid 0 p q l u r d ≤ 22 ^ 0
    | zero => rw [N.mid_eq]; /-> ⊢ (if 0 = 0 then if p = q then 1 else 0 else ∑ m ∈ range 2, N.weight (l / 2 ^ (0 - 1) % 2 + u / 2 ^ (0 - 1) % 2 + r / 2 ^ (0 - 1) % 2 + d / 2 ^ (0 - 1) % 2 + p + m) * N.mid (0 - 1) m q l u r d) ≤ 22 ^ 0 -/ grind
    --> ih : ∀ (p : ℕ), N.mid k p q l u r d ≤ 22 ^ k  ⊢ N.mid (k + 1) p q l u r d ≤ 22 ^ (k + 1)
    | succ k ih => grw [N.mid_eq, if_neg (by simp), Nat.add_sub_cancel, w, ih]; simp; /-> ⊢ 2 * (11 * 22 ^ k) ≤ 22 ^ (k + 1) -/ omega
  exact pair fun _ => pair fun _ => pair fun _ => pair fun _ =>
    sum (range 2) 1 le_rfl fun _ _ => (code _).mul <|
    sum (range 2) 1 le_rfl fun _ _ => (nat 14 _ (by grw [mid, N.sizes.1] <;> simp)).mul (code _)

theorem total {S : MaSpace} {y : S.Ix → ZMod F.p} {f : S.Ix → ℝ → ℝ} (h : ∀ i, F.Shadow τ (y i) (f i)) :
    F.Shadow (τ + (0, 0, 16)) (∑ i, y i) fun t => ∑ i, f i t := sum _ 16 S.card_le fun i _ => h i

end MaField.Shadow

def MaField.Vec (F : MaField) (on : ι → Prop) (κ : ι → ℝ) (τ : Tag) (x : ι → ℕ) (v : ℝ → ι → ℝ) : Prop :=
  ∀ i, F.Shadow τ (iver (on i) * x i) fun t => κ i * v t i

abbrev MaState.Vec1 (X : MaState) (F : MaField) (q : ℕ) := F.Vec (fun u : X.C.Ix => On1 q u) fun _ => 1

abbrev MaState.Vec2 (X : MaState) (F : MaField) (q : ℕ) := F.Vec (fun i : X.C.Ix × X.N.S.Ix => On2 q i.1 i.2) fun i => (X.N.nu i.2)⁻¹

def MaState.sum1 (X : MaState) (F : MaField) (q : ℕ) (f : X.C.Ix → ℕ) : ZMod F.p := ∑ u : X.C.Ix, iver (On1 q u) * (f u : ZMod F.p)

def MaState.sum2 (X : MaState) (F : MaField) (q : ℕ) (f : X.C.Ix × X.N.S.Ix → ℕ) : ZMod F.p :=
  ∑ i : X.C.Ix × X.N.S.Ix, iver (On2 q i.1 i.2) * (X.N.mu i.2 * f i : ZMod F.p)

@[simp] theorem MaState.sum_zero : X.sum1 F q (fun _ => 0) = 0 ∧ X.sum2 F q (fun _ => 0) = 0 := by simp [sum1, sum2]

namespace MaField.Vec
variable [Fintype ι] [DecidableEq ι] {on : ι → Prop} {κ W : ι → ℝ} {w x y : ι → ℕ} {u v : ℝ → ι → ℝ}

theorem of {z : ι → ZMod F.p} {f : ι → ℝ → ℝ} (h : ∀ i, F.Shadow σ (z i) (f i)) (le : σ ≤ τ) (hf : ∀ i t, f i t = κ i * v t i)
    (hz : ∀ i, z i = iver (on i) * x i) : F.Vec on κ τ x v := fun i => ((h i).mono le).congr (hz i) (hf i)

theorem add (h : F.Vec on κ σ x u) (h' : F.Vec on κ τ y v) : F.Vec on κ (σ ⊔ τ + (0, 0, 1)) (fun i => F.add (x i) (y i)) fun t => u t + v t :=
  fun i => by simpa [mul_add] using (h i).add (h' i)

theorem sub (h : F.Vec on κ σ x u) (h' : F.Vec on κ τ y v) : F.Vec on κ (σ ⊔ τ + (0, 0, 1)) (fun i => F.sub (x i) (y i)) fun t => u t - v t :=
  fun i => by simpa [mul_sub] using (h i).sub (h' i)

theorem smul {w : ℕ} {f} (h : F.Vec on κ τ x v) (hw : F.Shadow σ w f) : F.Vec on κ (σ + τ) (fun i => F.mul w (x i)) fun t => f t • v t :=
  fun i => by simpa [mul_left_comm] using hw.mul (h i)

theorem diag (h : F.Vec on κ τ x v) (hw : ∀ i, F.Shadow σ (w i) fun _ => W i) :
    F.Vec on κ (σ + τ) (fun i => F.mul (w i) (x i)) fun t => diagonal W *ᵥ v t :=
  fun i => by simpa [mulVec_diagonal] using h.smul (hw i) i

theorem congr (h : F.Vec on κ τ x u) (hv : ∀ t, u t = v t) : F.Vec on κ τ x v := funext hv ▸ h

theorem dot {m : ι → ZMod F.p} {z f} (h : F.Vec on κ σ x u) (h' : F.Vec on κ τ y v) (hm : ∀ i, F.Shadow ρ (m i) fun _ => W i) (n)
    (hn : Fintype.card ι ≤ 2 ^ n) (hz : z = ∑ i, iver (on i) * (m i * (x i * y i)))
    (hf : ∀ t, f t = ∑ i, W i * κ i ^ 2 * (u t i * v t i)) : F.Shadow (ρ + (σ + τ) + (0, 0, n)) z f := by
  rw [hz, funext hf]
  --> ⊢ F.Shadow (ρ + (σ + τ) + (0, 0, n)) (∑ i, iver (on i) * (m i * (↑(x i) * ↑(y i)))) fun x => ∑ i, W i * κ i ^ 2 * (u x i * v x i)
  exact .sum _ n hn fun i _ => ((hm i).mul ((h i).mul (h' i))).congr (by by_cases on i <;> simp [*]) fun _ => by ring

end MaField.Vec

theorem MaSpace.card_prod_le {κ : Type*} [Fintype κ] {n} (S : MaSpace) (h : Fintype.card κ ≤ 2 ^ n) : Fintype.card (κ × S.Ix) ≤ 2 ^ (n + 16) := by
  rw [Fintype.card_prod, pow_add]; /-> ⊢ Fintype.card κ * Fintype.card S.Ix ≤ 2 ^ n * 2 ^ 16 -/ exact Nat.mul_le_mul h S.card_le

theorem MaField.Vec.dot1 {x y u v} (h : X.Vec1 F q σ x u) (h' : X.Vec1 F q τ y v) :
    F.Shadow ((0, 0, 0) + (σ + τ) + (0, 0, 16)) (X.sum1 F q fun i => F.mul (x i) (y i)) fun t => u t ⬝ᵥ v t :=
  h.dot h' (fun _ => .iver True) 16 X.C.card_le (by simp [MaState.sum1]) (by simp [dotProduct])

theorem MaField.Vec.dot2 {x y u v} (h : X.Vec2 F q σ x u) (h' : X.Vec2 F q τ y v) :
    F.Shadow ((0, 0, 1) + (σ + τ) + (0, 0, 32)) (X.sum2 F q fun i => F.mul (x i) (y i)) fun t => u t ⬝ᵥ v t :=
  h.dot h' (fun i => .mu X.N i.2) 32 (X.N.S.card_prod_le X.C.card_le) (by simp [MaState.sum2]) (by simp [dotProduct])

/-! ### Cuts -/

/-- The cut of the first `n` corner states of each sector. -/
def MaState.cut (X : MaState) (n q : ℕ) (t : ℝ) (u : X.C.Ix) : ℝ := iver (On1 q u) * (iver (u / 4 < n) * chebC (u / 4 + 1) t)

theorem MaState.cut_vec (X : MaState) (F q n) : X.Vec1 F q (n, 0, 1) (fun u => if u / 4 < n then F.cheb (u / 4 + 1) else 0) (X.cut n q) := fun u => by
  --> ⊢ F.Shadow (n, 0, 1) (iver ((fun u => On1 q u.val) u) * ↑((fun u => if u.val / 4 < n then F.cheb (u.val / 4 + 1) else 0) u)) fun t => (fun x => 1) u * X.cut n q t u
  simpa [cut, ite_iver] using (Shadow.iver (On1 q u)).mul (.ite (F := F) (u / 4 < n) .cheb)

theorem MaState.cuts (X : MaState) (n) : Cuts 0 (X.cut n) (X.cut n) fun u => iver (u / 4 < n) := fun u v => by
  --> ⊢ HasCoef 0 (fun t => ∑ q ∈ range 4, X.cut n q t u * X.cut n q t v) (if u = v then (fun u => iver (u.val / 4 < n)) u else 0)
  simp only [cut, mul_assoc, sum_passes]
  --> ⊢ HasCoef 0 (fun t => iver (u.val / 4 < n) * (chebC (u.val / 4 + 1) t * (iver (On1 (↑(sector u.val)) v.val) * (iver (v.val / 4 < n) * chebC (v.val / 4 + 1) t)))) (if u = v then iver (u.val / 4 < n) else 0)
  refine ((HasCoef.orth (u / 4 : ℕ).succ_pos (v / 4 + 1)).smul (iver (u / 4 < n) * iver (sector v = sector u) * iver (v / 4 < n))).congr
    (fun t => by simp only [On1, sector_val, Nat.succ_eq_add_one]; ring) ?_
  --> ⊢ (iver (u.val / 4 < n) * iver (sector v.val = sector u.val) * iver (v.val / 4 < n) * if (u.val / 4).succ = v.val / 4 + 1 then 1 else 0) = if u = v then iver (u.val / 4 < n) else 0
  simp only [iver, sector, Fin.ext_iff, MaSpace.Ix.ext_iff]
  --> ⊢ ((((if u.val / 4 < n then 1 else 0) * if v.val % 4 = u.val % 4 then 1 else 0) * if v.val / 4 < n then 1 else 0) * …) = if u.val = v.val then if u.val / 4 < n then 1 else 0 else 0
  grind

namespace MaSlots
variable (G : MaSlots) (X)

abbrev Has (u s : ℕ) : Prop := ¬G.has u s = 0

def cut (q : ℕ) (t : ℝ) (i : X.C.Ix × X.N.S.Ix) : ℝ :=
  iver (On2 q i.1 i.2) * (X.N.nu i.2 * (iver (G.Has i.1 i.2) * ∑ e ∈ range (3 - X.N.mu i.2), chebC (G.slot i.1 i.2 + e) t))

variable {X}

theorem spec (hX : G.X = X) {u : X.C.Ix} {s : X.N.S.Ix} {e} (h : G.Has u s) (he : e ∈ range (3 - X.N.mu s)) :
    0 < G.slot u s + e ∧ G.slot u s + e ≤ G.last ∧ G.owner (sector u ^^^ sector s : Fin 4) (G.slot u s + e) = u * 2 ^ 16 + s := by
  subst hX
  --> u : G.X.C.Ix;  s : G.X.N.S.Ix;  he : e ∈ range (3 - G.X.N.mu s.val)
  exact G.X.C.xor_val .. ▸ (s.all (u.all G.distinct)).resolve_left h e (mem_range.1 he)

theorem cut_vec (hX : G.X = X) (F q) : X.Vec2 F q (G.last, 0, 3)
    (fun i => if G.Has i.1 i.2 then ∑ e ∈ range (3 - X.N.mu i.2), F.cheb (G.slot i.1 i.2 + e) else 0) (G.cut X q) := fun i => by
  --> ⊢ F.Shadow (G.last, 0, 3) (iver ((fun i => On2 q i.1.val i.2.val) i) * ↑((fun i => if G.Has i.1.val i.2.val then ∑ e ∈ range (3 - X.N.mu i.2.val), F.cheb (G.slot i.1.val i.2.val + e) else 0) i)) fun t => (fun i => (X.N.nu i.2.val)⁻¹) i * cut X G q t i
  simpa [cut, ite_iver, mul_left_comm _ (X.N.nu _)] using (Shadow.iver (On2 q i.1 i.2)).mul <| .ite (F := F) (G.Has i.1 i.2) fun h =>
    .sum _ 2 (by simp; omega) fun e he => .cheb (G.spec hX h he).2.1

theorem cuts (hX : G.X = X) : Cuts 0 (G.cut X) (G.cut X) fun i => 2 * iver (G.Has i.1 i.2) := by
  rintro ⟨u, s⟩ ⟨v, r⟩
  --> u : X.C.Ix;  s : X.N.S.Ix;  v : X.C.Ix;  r : X.N.S.Ix
  --> ⊢ HasCoef 0 (fun t => ∑ q ∈ range 4, cut X G q t (u, s) * cut X G q t (v, r)) (if (u, s) = (v, r) then (fun i => 2 * iver (G.Has i.1.val i.2.val)) (u, s) else 0)
  simp only [cut, mul_assoc (iver _), on2_iff, sum_passes, sector_val]
  --> ⊢ HasCoef 0 (fun t => X.N.nu s.val * (iver (G.Has u.val s.val) * ∑ x ∈ range (3 - X.N.mu s.val), chebC (G.slot u.val s.val + x) t) * (iver (sector v.val ^^^ sector r.val = sector u.val ^^^ sector s.val) * (X.N.nu r.val * (iver (G.Has v.val r.val) * ∑ x ∈ range (3 - X.N.mu r.val), chebC (G.slot v.val r.val + x) t)))) (if (u, s) = (v, r) then 2 * iver (G.Has u.val s.val) else 0)
  by_cases h : G.Has u s ∧ G.Has v r ∧ sector v ^^^ sector r = sector u ^^^ sector s
  swap
  --> h : ¬(G.Has u.val s.val ∧ G.Has v.val r.val ∧ sector v.val ^^^ sector r.val = sector u.val ^^^ sector s.val)
  · exact (HasCoef.const 0).congr (by simp [iver]; tauto) (by simp [iver]; /-> ⊢ u = v → s = r → G.has u.val s.val = 0 -/ grind)
  --> h : G.Has u.val s.val ∧ G.Has v.val r.val ∧ sector v.val ^^^ sector r.val = sector u.val ^^^ sector s.val
  refine ((HasCoef.sum (range (3 - X.N.mu s)) fun e => .sum (range (3 - X.N.mu r)) fun f => .pair (G.slot u s + e) (G.slot v r + f)).smul
    (X.N.nu s * X.N.nu r)).congr (fun t => by simp only [eq_true h.1, eq_true h.2.1, h, iver_true, ← sum_mul_sum]; ring) ?_
  --> ⊢ X.N.nu s.val * X.N.nu r.val * ∑ i ∈ range (3 - X.N.mu s.val), ∑ i_1 ∈ range (3 - X.N.mu r.val), ((if G.slot u.val s.val + i + (G.slot v.val r.val + i_1) = 0 then 1 else 0) + if (↑(G.slot u.val s.val + i) - ↑(G.slot v.val r.val + i_1)).natAbs = 0 then 1 else 0) = if (u, s) = (v, r) then 2 * iver (G.Has u.val s.val) else 0
  trans X.N.nu s * X.N.nu r * ∑ e ∈ range (3 - X.N.mu s), ∑ f ∈ range (3 - X.N.mu r), if (u, s) = (v, r) ∧ e = f then 1 else 0
  --> ⊢ … = X.N.nu s.val * X.N.nu r.val * ∑ e ∈ range (3 - X.N.mu s.val), ∑ f ∈ range (3 - X.N.mu r.val), if (u, s) = (v, r) ∧ e = f then 1 else 0
  · congr! 3 with e he f hf
    --> e : ℕ;  he : e ∈ range (3 - X.N.mu s.val);  f : ℕ;  hf : f ∈ range (3 - X.N.mu r.val)
    --> ⊢ ((if G.slot u.val s.val + e + (G.slot v.val r.val + f) = 0 then 1 else 0) + if (↑(G.slot u.val s.val + e) - ↑(G.slot v.val r.val + f)).natAbs = 0 then 1 else 0) = …
    obtain ⟨p, -, o⟩ := G.spec hX h.1 he
    --> p : 0 < G.slot u.val s.val + e
    --> o : G.owner (↑(sector u.val ^^^ sector s.val)) (G.slot u.val s.val + e) = u.val * 2 ^ 16 + s.val
    obtain ⟨-, -, o'⟩ := G.spec hX h.2.1 hf
    --> o' : G.owner (↑(sector v.val ^^^ sector r.val)) (G.slot v.val r.val + f) = v.val * 2 ^ 16 + r.val
    rw [if_neg (by omega), zero_add]
    --> ⊢ (if … then 1 else 0) = …
    refine if_congr ⟨fun E => ?_, by grind⟩ rfl rfl
    --> E : (↑(G.slot u.val s.val + e) - ↑(G.slot v.val r.val + f)).natAbs = 0  ⊢ (u, s) = (v, r) ∧ e = f
    rw [show G.slot u s + e = G.slot v r + f by omega, ← h.2.2, o'] at o
    --> o : v.val * 2 ^ 16 + r.val = u.val * 2 ^ 16 + s.val
    have := s.lt_top.trans_le X.N.S.sizes.2
    --> this : s.val < 2 ^ 16
    have := r.lt_top.trans_le X.N.S.sizes.2
    --> this : r.val < 2 ^ 16
    obtain ⟨rfl, rfl⟩ : u = v ∧ s = r := by simp only [MaSpace.Ix.ext_iff]; /-> ⊢ u.val = v.val ∧ s.val = r.val -/ omega
    --> ⊢ (u, s) = (u, s) ∧ e = f
    exact ⟨rfl, by omega⟩
  --> ⊢ (X.N.nu s.val * X.N.nu r.val * ∑ e ∈ range (3 - X.N.mu s.val), ∑ f ∈ range (3 - X.N.mu r.val), if (u, s) = (v, r) ∧ e = f then 1 else 0) = …
  · by_cases E : (u, s) = (v, r)
    --> E : (u, s) = (v, r)
    · cases E
      --> h : G.Has u.val s.val ∧ G.Has u.val s.val ∧ sector u.val ^^^ sector s.val = sector u.val ^^^ sector s.val
      --> ⊢ (X.N.nu s.val * X.N.nu s.val * ∑ e ∈ range (3 - X.N.mu s.val), ∑ f ∈ range (3 - X.N.mu s.val), if (u, s) = (u, s) ∧ e = f then 1 else 0) = if (u, s) = (u, s) then 2 * iver (G.Has u.val s.val) else 0
      cases X.N.mu_cases s <;> simp [← sq, ← MaNet.mu_nu, sum_range_succ, -sum_boole, one_add_one_eq_two, *]
    --> E : ¬(u, s) = (v, r)
    · simp [E, -Prod.mk.injEq]

end MaSlots
end Ice
end
end

section -- Ice.MaOps
/-! If a worker's product passes Freivalds' test often enough, it shadows the real product (owner: helper6). -/

noncomputable section
namespace Ice
open Finset Matrix MaField Chance
open scoped Bindings

def Bmat {σ χ : Type*} (B : σ → Matrix χ χ ℝ) : Matrix (χ × σ) χ ℝ := of fun x y => B x.2 x.1 y

theorem Vmat_eq {σ χ : Type*} [Fintype σ] [DecidableEq σ] [Fintype χ] [DecidableEq χ] (B : σ → Matrix χ χ ℝ) (c) :
    Vmat B c = diagonal (fun i : χ × σ => c i.1) * Bmat B := by ext; /-> i✝ : χ × σ;  j✝ : χ  ⊢ Vmat B c i✝ j✝ = ((diagonal fun i => c i.1) * Bmat B) i✝ j✝ -/ simp [Vmat, Bmat]

variable {F : MaField} {X : MaState} {M : MaKinds} {J : MaJob} {σ τ : Tag} {q t r n i k : ℕ} {d : Draw}

attribute [-simp] Nat.sub_eq_zero_of_le CharP.cast_eq_zero le_of_subsingleton -- slow

local notation "𝔽" => ZMod (MaField.Sig.p (MaField.toSig F))

namespace MaField
variable (F)

def rand (d : Draw) (i : ℕ) : 𝔽 := randint d i F.P.low

@[fun_prop] theorem measurable_rand (i) : Measurable (F.rand · i) := by unfold rand; /-> ⊢ Measurable fun x => ↑(randint x i F.P.low) -/ fun_prop

def tau (N : MaNet) (d : Draw) (s : ℕ) : 𝔽 := N.pair s fun x => F.rand (part d 0) (x / N.D2) * F.rand (part d 1) (x % N.D2)

variable {F} [F.Good]

theorem tau_sep {N : MaNet} {c : N.S.Ix → 𝔽} (hp : F.P.low ≤ F.p)
    (h : Often (1 / F.P.low + 1 / F.P.low) fun d => ∑ e : N.S.Ix, F.tau N d e * c e = 0) (s) : c s = 0 := by
  have this (i : Fin N.D) (j : Fin N.D2) : ∑ e : N.S.Ix, N.basis e (i * N.D2 + j) * c e = 0 := by
    refine (Often.peel (fun d (i : Fin N.D) => ∑ j : Fin N.D2, F.rand d j * ∑ e : N.S.Ix, N.basis e (i * N.D2 + j) * c e)
      (h.mono fun d h => Eq.trans ?_ h) F.P.low_pos hp Fin.val_injective i).vector F.P.low_pos hp Fin.val_injective j
    --> d : Draw;  h : ∑ e, F.tau N d e.val * c e = 0
    --> ⊢ ∑ i, ↑(randint (part d 0) (↑i) F.P.low) * ∑ j, F.rand (part d 1) ↑j * … = ∑ e, F.tau N d e.val * c e
    simp only [tau, ← N.sum_basis, ↓N.sum_size, sum_range]
    --> ⊢ … = ∑ x, (∑ i, ∑ i_1, N.basis x.val (↑i * N.D2 + ↑i_1) * (F.rand (part d 0) ((↑i * N.D2 + ↑i_1) / N.D2) * F.rand (part d 1) ((↑i * N.D2 + ↑i_1) % N.D2))) * c x
    sums e 2, i 0, j 0
    --> e : N.S.Ix;  a✝² : e ∈ univ;  a✝¹ : i ∈ univ;  a✝ : j ∈ univ
    --> ⊢ ↑(randint (part d 0) (↑i) F.P.low) * (F.rand (part d 1) ↑j * (N.basis e.val (↑i * N.D2 + ↑j) * c e)) = N.basis e.val (↑i * N.D2 + ↑j) * (F.rand (part d 0) ((↑i * N.D2 + ↑j) / N.D2) * F.rand (part d 1) ((↑i * N.D2 + ↑j) % N.D2)) * c e
    simp only [N.digits i (mem_range.2 j.2), rand]; /-> ⊢ ↑(randint (part d 0) (↑i) F.P.low) * (↑(randint (part d 1) (↑j) F.P.low) * …) = N.basis e.val (↑i * N.D2 + ↑j) * (↑(randint (part d 0) (↑i) F.P.low) * ↑(randint (part d 1) (↑j) F.P.low)) * c e -/ ring
  replace : N.pair s (fun x => ∑ e : N.S.Ix, c e * N.basis e x) = 0 := by
    rw [← N.sum_basis, N.sum_size]; /-> ⊢ ∑ i ∈ range N.D, ∑ j ∈ range N.D2, N.basis s.val (i * N.D2 + j) * ∑ e, c e * N.basis e.val (i * N.D2 + j) = 0 -/ simp [sum_range, mul_comm (c _), this]
  simp [← N.sum_pair, N.pair_basis, -mul_eq_zero] at this
  --> this : c s * ↑(N.mu s.val) = 0
  linear_combination F.inv ^ (N.mu s - 1) * this - c s * N.inv_mu F.two_inv s

theorem Holds.eq2 {ι : Type} [Fintype ι] {N : MaNet} {E} {e : ι → ℕ} {a b : ι → N.S.Ix → 𝔽} (h : F.Holds E) (he : e.Injective)
    (H : ∀ d, E d → ∑ i, ∑ s, a i s * (F.rand (part d 0) (e i) * F.tau N (part d 1) s) =
      ∑ i, ∑ s, b i s * (F.rand (part d 0) (e i) * F.tau N (part d 1) s)) (i s) : a i s = b i s := by
  refine sub_eq_zero.1 <| tau_sep (c := fun s => a i s - b i s) Good.le (Often.peel
    (fun d i => ∑ s : N.S.Ix, F.tau N d s * (a i s - b i s))
    ((Often.of_le h (le_of_eq (by ring))).mono fun d h => Eq.trans ?_ (sub_eq_zero.2 (H d h))) F.P.low_pos Good.le he i ?_) s
  --> d : Draw;  h : E d
  --> ⊢ ∑ i, ↑(randint (part d 0) (e i) F.P.low) * ∑ s, F.tau N (part d 1) s.val * (a i s - b i s) = ∑ i, ∑ s, a i s * (F.rand (part d 0) (e i) * F.tau N (part d 1) s.val) - ∑ i, ∑ s, b i s * (F.rand (part d 0) (e i) * F.tau N (part d 1) s.val)
  · simp only [← sum_sub_distrib, rand]
    --> ⊢ … = ∑ x, ∑ x_1, (a x x_1 * (↑(randint (part d 0) (e x) F.P.low) * F.tau N (part d 1) x_1.val) - b x x_1 * (↑(randint (part d 0) (e x) F.P.low) * F.tau N (part d 1) x_1.val))
    sums i 0, s 0
    --> a✝¹ : i ∈ univ;  a✝ : s ∈ univ
    --> ⊢ ↑(randint (part d 0) (e i) F.P.low) * (F.tau N (part d 1) s.val * (a i s - b i s)) = a i s * (↑(randint (part d 0) (e i) F.P.low) * F.tau N (part d 1) s.val) - b i s * (↑(randint (part d 0) (e i) F.P.low) * F.tau N (part d 1) s.val)
    ring
  --> ⊢ Measurable fun d i => ∑ s, F.tau N d s.val * (a i s - b i s)
  · unfold tau MaNet.pair rand; /-> ⊢ Measurable fun d i => ∑ s, ((fun x => ↑(randint (part d 0) (x / N.D2) F.P.low) * ↑(randint (part d 1) (x % N.D2) F.P.low)) (N.first s.val) + ↑(N.sgn s.val) * (fun x => ↑(randint (part d 0) (x / N.D2) F.P.low) * ↑(randint (part d 1) (x % N.D2) F.P.low)) (N.second s.val)) * (a i s - b i s) -/ fun_prop

theorem Many.eq {S : MaSpace} {E} {a b : S.Ix → 𝔽} (h : F.Many E) (le : S.top ≤ F.P.most)
    (H : ∀ r, E r → ∑ u, r ^ u.1 * a u = ∑ u, r ^ u.1 * b u) (u) : a u = b u :=
  h.pow MaSpace.Ix.inj (fun u _ => u.lt_top.trans_le le) H u (mem_univ u)

end MaField

theorem both_sides {α : Type} {a b a' b' : α} (h : a = b) (ha : a = a') (hb : b = b') : a' = b' := ha ▸ hb ▸ h

theorem MaKinds.sum_level (f : ℕ → 𝔽) (x : X.N.S.Ix → 𝔽) :
    ∑ i : Fin (M.last k + 1), f i * ∑ e : X.N.S.Ix, iver (M.level k e = i) * x e = ∑ e : X.N.S.Ix, f (M.level k e) * x e := by
  sums e 1
  --> e : X.N.S.Ix;  a✝ : e ∈ univ
  --> ⊢ ∑ i, f ↑i * (iver (M.level k e.val = ↑i) * x e) = f (M.level k e.val) * x e
  rw [← sum_range fun i => f i * (iver (_ = i) * _)]
  --> ⊢ ∑ i ∈ range (M.last k + 1), f i * (iver (M.level k e.val = i) * x e) = f (M.level k e.val) * x e
  simp [← ite_iver, level_eq]

namespace MaKey

abbrev Is (Y : MaKey) (F : MaField) (X : MaState) (M : MaKinds) (t r : ℕ) (d : Draw) : Prop :=
  Y.F = F ∧ Y.X = X ∧ Y.M = M ∧ Y.T.F = F ∧ Y.T.x = t ∧ Y.L.F = F ∧ Y.L.x = r ∧ Y.d = d

variable {Y : MaKey}

@[simp] theorem cast_rho (hF : Y.F = F) (u) : Y.rho u = F.rand (part Y.d 0) u := by rw [rho_eq, hF, rand]

@[simp] theorem cast_leg (hF : Y.F = F) (j i) : Y.leg j i = F.rand (part (part Y.d 1) j) i := by rw [leg_eq, hF, rand]

@[simp] theorem cast_pair (hF : Y.F = F) (s a b) : (Y.pair s a b : 𝔽) = a + Y.X.N.sgn s * b := by
  rw [pair_eq, MaNet.sgn]; /-> ⊢ ↑(if Y.X.N.first s = Y.X.N.second s then a else if s % 4 < 2 then (a + b) % Y.F.p else Y.F.sub a b) = ↑a + ↑(if Y.X.N.first s = Y.X.N.second s then 0 else if s % 4 < 2 then 1 else -1) * ↑b -/ split_ifs <;> simp [hF, sub_eq_add_neg]

@[simp] theorem cast_tau (hF : Y.F = F) (s) : Y.tau s = F.tau Y.X.N (part Y.d 1) s := by simp [tau_eq, E_eq, hF, MaField.tau, MaNet.pair]

theorem cast_y (X : MaState) (hF : Y.F = F) (hX : Y.X = X) (j k) (v : X.C.Ix) :
    Y.y j k v = ∑ u : X.C.Ix, Y.coef j k u * ∑ s : X.N.S.Ix, F.tau X.N (part Y.d 1) s * X.entry F.inv s u v := by
  simp [y_eq, MaSum.cast X.C, hF, hX]
  --> ⊢ ∑ x, ↑(Y.coef j k x.val) * ↑(Y.fibre (min x.val v.val) (max x.val v.val)) = …
  congr! 2 with u
  --> u : X.C.Ix;  a✝ : u ∈ univ  ⊢ ↑(Y.fibre (min u.val v.val) (max u.val v.val)) = …
  refine .trans ?_ (X.sum_upper _ _ _ (F.tau X.N (part Y.d 1) · * ·) (by simp)).symm
  --> ⊢ … = ∑ j ∈ range (X.len (min u.val v.val) (max u.val v.val)), F.tau X.N (part Y.d 1) (4 * j + X.C.xor (min u.val v.val) (max u.val v.val)) * (F.inv ^ (X.unit (min u.val v.val) (max u.val v.val) % 64) * (↑(X.raw (min u.val v.val) (max u.val v.val) j % 2 ^ 63) - ↑(X.zero (min u.val v.val) (max u.val v.val) % 2 ^ 63)))
  simp only [fibre_eq, fibre_o_eq, fibre_b_eq, fibre_n_eq, hF, hX]
  split <;> simp [*]
  --> h✝ : ¬X.len (min u.val v.val) (max u.val v.val) = 0  ⊢ (long)
  sums j 0
  --> a✝ : j ∈ range (X.len (min u.val v.val) (max u.val v.val))  ⊢ (long)
  ring

theorem cast_key (H : Y.Is F X M t r d) (k) (u s : X.N.S.Ix) : Y.key k u s = ∑ e : X.N.S.Ix,
    (if k = M.many then F.rand (part d 0) e else F.rand (part d 0) (M.level k e) * t ^ e.1) *
    F.inv ^ (X.N.mu e - 1) * ∑ l : X.N.S.Ix, F.tau X.N (part d 1) l * F.inv ^ (X.N.mu l - 1) * X.N.bar F.inv l u s e := by
  trans X.N.pair u fun u => X.N.pair s fun s => Y.outer k u s
  --> ⊢ ↑(Y.key k u.val s.val) = X.N.pair u.val fun u => X.N.pair s.val fun s => ↑(Y.outer k u s)
  · simp [key_eq, right_eq, MaNet.pair, H]
  --> ⊢ (X.N.pair u.val fun u => X.N.pair s.val fun s => ↑(Y.outer k u s)) = …
  simp only [MaNet.bar, X.N.sum_pair _ u, X.N.sum_pair _ s, MaField.tau, MaNet.parseval _ (two_inv _)]
  --> ⊢ … = X.N.pair u.val fun x => X.N.pair s.val fun x_1 => ∑ i, (if k = M.many then F.rand (part d 0) i.val else F.rand (part d 0) (M.level k i.val) * ↑t ^ i.val) * F.inv ^ (X.N.mu i.val - 1) * ∑ x_2 ∈ range X.N.size, F.rand (part (part d 1) 0) (x_2 / X.N.D2) * F.rand (part (part d 1) 1) (x_2 % X.N.D2) * X.N.pair i.val fun d => X.N.plain F.inv x_2 x x_1 d
  congr! 4 with u s
  --> u s : ℕ
  --> ⊢ ↑(Y.outer k u s) = ∑ i, … * ∑ x ∈ range X.N.size, F.rand (part (part d 1) 0) (x / X.N.D2) * F.rand (part (part d 1) 1) (x % X.N.D2) * X.N.pair i.val fun d => X.N.plain F.inv x u s d
  have L (x) : (Y.down k x : 𝔽) = ∑ e : X.N.S.Ix, X.N.basis e x *
      ((if k = M.many then F.rand (part d 0) e else F.rand (part d 0) (M.level k e) * t ^ e.1) * F.inv ^ (X.N.mu e - 1)) := by
    simp [down_eq, MaSum.cast X.N.S, MaPow.cast, MaNet.basis, MaNet.pair, H, -ite_mul, -mul_ite]
  simp [-ite_mul, -mul_ite, ← MaNet.sum_basis, MaNet.sum_size, outer_eq, inner_eq, L, ket_eq, bra_eq, A_eq, D_eq, E_eq, H]
  simp +contextual only [MaNet.plain, MaNet.bra, MaNet.digits, show ∀ n, ∀ j ∈ range n, j % n = j by simp +contextual [Nat.mod_eq_of_lt]]
  sums e 6, l 2, l' 3, i 0, j 1, p 0, m 0
  --> e : X.N.S.Ix;  a✝⁶ : e ∈ univ;  l : ℕ;  a✝⁵ : l ∈ range X.N.D;  l' : ℕ;  a✝⁴ : l' ∈ range X.N.D2
  --> i : ℕ;  a✝³ : i ∈ range X.N.D;  j : ℕ;  a✝² : j ∈ range X.N.D2;  p : ℕ;  a✝¹ : p ∈ range 2;  m : ℕ
  --> a✝ : m ∈ range 2  ⊢ (long)
  ring

end MaKey

def MaState.up (X : MaState) (F : MaField) (q : ℕ) (w : ℕ → ℕ) (x : ℕ → ℕ → ℕ) (g u r : ℕ) : ZMod F.p :=
  ∑ y : X.C.Ix, F.num (w g) * X.entry F.inv u g y * (iver (On2 q y r) * x y r)

def MaState.mix (X : MaState) (F : MaField) (x : ℕ → ℕ → ZMod F.p) (l e : ℕ) : ZMod F.p :=
  ∑ u : X.N.S.Ix, ∑ r : X.N.S.Ix, F.inv ^ (X.N.mu l - 1) * F.inv ^ (X.N.mu e - 1) * X.N.bar F.inv l u r e * x u r

def MaState.piece (X : MaState) (F : MaField) (Z : MaBlocks) (i T g l : ℕ) : ZMod F.p :=
  ∑ v : X.C.Ix, X.entry F.inv l g v * (iver (Z.group v = T) * Z.vec i v)

def MaState.psi (X : MaState) (F : MaField) (Z : MaBlocks) (T U d e : ℕ) : ZMod F.p :=
  X.mix F (fun l u => ∑ g : X.C.Ix, F.num (Z.z g) * (X.piece F Z 0 T g l * X.piece F Z 1 U g u)) d e -
    ∑ g : X.C.Ix, F.num (Z.S g) * (X.piece F Z 2 T g d * X.piece F Z 3 U g e)

structure MaJob.Right (J : MaJob) (F : MaField) (X : MaState) (M : MaKinds) (q : ℕ) : Prop where
  a {n i : ℕ} : n < J.stages → i < J.applies n → ∀ (u : X.C.Ix) (s : X.N.S.Ix),
    iver (On2 q u s) * (J.a n i u s : ZMod F.p) = ∑ v : X.C.Ix, X.entry F.inv s u v * (iver (On1 q v) * J.ax n i v)
  g {n i : ℕ} : n < J.stages → i < J.gathers n → ∀ v : X.C.Ix,
    iver (On1 q v) * (J.g n i v : ZMod F.p) = ∑ u : X.C.Ix, ∑ s : X.N.S.Ix, X.N.mu s * X.entry F.inv s u v * (iver (On2 q u s) * J.gx n i u s)
  h {n k : ℕ} : n < J.stages → J.kind n = k → k < M.many → ∀ (v : X.C.Ix) (e : X.N.S.Ix), iver (On2 q v e) * (J.h n v e : ZMod F.p) =
    ∑ g : X.C.Ix, ∑ l : X.N.S.Ix, iver (M.tile k v ≤ M.level k e) * X.N.mu l * X.entry F.inv l g v * X.mix F (X.up F q (M.w k) (J.hx n) g) l e
  psi : ¬J.Z.on = 0 → ∀ e d : X.N.S.Ix, ∀ U ∈ J.Z.all, ∀ T ∈ J.Z.all,
    J.Z.left T * J.Z.right U * (iver (On2 (X.N.S.xor T U) d e) * (J.psi T U d e : ZMod F.p)) = J.Z.left T * J.Z.right U * X.psi F J.Z T U d e

def MaJob.sum3 (J : MaJob) (F : MaField) (X : MaState) (j : ℕ) : ZMod F.p := ∑ U ∈ J.Z.all, ∑ T ∈ J.Z.all, ∑ d : X.N.S.Ix, ∑ e : X.N.S.Ix,
  J.Z.left T * J.Z.right U * (iver (On2 (X.N.S.xor T U) d e) * X.N.mu d * X.N.mu e * J.term3 j (J.cls T d) (J.cls U e) * (J.psi T U d e : ZMod F.p) ^ 2)

def MaJob.share (J : MaJob) (F : MaField) (X : MaState) (q j : ℕ) : ZMod F.p :=
  X.sum1 F q (J.term1 j ·) + X.sum2 F q (fun i => J.term2 j i.1 i.2) + if J.Z.on = 0 then 0 else J.sum3 F X j

namespace MaPass

@[simp] theorem cast_on (c : MaPass) (v) : (c.on v : 𝔽) = iver (On1 c.J.q v) := by simp [on_eq, iver, On1, sector]

variable [F.Good] {c : ℕ → ℕ → Draw → MaPass} {E : ℕ → ℕ → Draw → Prop} {whole : ℕ → ℕ → ℕ → ℕ → ℕ} {hash : ℕ → ℕ → ℕ → ℕ → ℕ → ℕ → ℕ}
  {U V W : ℕ → ℕ → ℕ → ℕ → ℕ → ℕ} (hq : J.q = q) (H : ∀ t r d, (c t r d).Y.Is F X M t r d ∧ (c t r d).J = J ∧
    (c t r d).Y.whole = whole t r ∧ (c t r d).Y.hash = hash t r ∧ (c t r d).up = U t r ∧ (c t r d).mix = V t ∧ (c t r d).probe = W t r)

open Lean.Parser.Tactic in
set_option hygiene false in
/-- Reads a check as an equation, and leaves its two sides to be matched with those of the goal. -/
local macro "sides " h:term " using " ls:(simpErase <|> simpLemma),* : tactic => `(tactic| (
  have := $h
  simp [MaSum.cast X.C, MaGrid.cast X.C X.N.S, MaGrid.cast X.N.S X.N.S, MaSum2.cast X.C X.N.S, MaKey.cast_y X, MaKey.coef_eq, MaPow.cast, H, hq, ite_iver,
    $(.mk ls.elemsAndSeps),*] at this
  apply both_sides this <;> clear this))

include hq H

theorem psi_right (o : F.Passes E) (h : ∀ t r d, E t r d → (c t r d).tail.ok ≠ 0) (on : ¬J.Z.on = 0) (e s : X.N.S.Ix) (B) (hB : B ∈ J.Z.all) :
    ∀ A ∈ J.Z.all, J.Z.left A * J.Z.right B * (iver (On2 (X.N.S.xor A B) s e) * (J.psi A B s e : 𝔽)) = J.Z.left A * J.Z.right B * X.psi F J.Z A B s e := by
  replace h t r d o := (ite_ne_right_iff.1 ((c t r d).tail.ok_eq ▸ h t r d o)).1
  --> h : ∀ (t r : ℕ) (d : Draw), E t r d → (c t r d).tail.J.Z.on = 0 ∨ ((c t r d).tail.J.Z.last < (c t r d).tail.Y.F.P.most ∧ ∀ v < (c t r d).tail.Y.X.C.top, (c t r d).tail.J.Z.group v ≤ (c t r d).tail.J.Z.last) ∧ (∀ i < 4, (c t r d).tail.error i = 0) ∧ (c t r d).tail.miss = 0
  simp only [tail_J_eq, tail_Y_eq, H, on, false_or] at h
  --> h : ∀ (t r : ℕ) (d : Draw), E t r d → (J.Z.last < F.P.most ∧ ∀ v < X.C.top, J.Z.group v ≤ J.Z.last) ∧ …
  obtain ⟨lt, le⟩ := o.const fun t r d o => (h t r d o).1
  --> lt : J.Z.last < F.P.most;  le : ∀ v < X.C.top, J.Z.group v ≤ J.Z.last
  replace lt (i) (hi : i ∈ J.Z.all) := (mem_range_succ_iff.1 hi).trans_lt lt
  --> lt : ∀ i ∈ J.Z.all, i < F.P.most
  refine o.pow Function.injective_id lt fun t o => ?_
  --> t : ℕ;  o : F.Many fun r => F.Holds (E t r)
  --> ⊢ ∑ i ∈ J.Z.all, ↑t ^ id i * (↑(J.Z.left i) * ↑(J.Z.right B) * (iver (On2 (X.N.S.xor i B) s.val e.val) * ↑(J.psi i B s.val e.val))) = ∑ i ∈ J.Z.all, ↑t ^ id i * (↑(J.Z.left i) * ↑(J.Z.right B) * X.psi F J.Z i B s.val e.val)
  revert B
  --> ⊢ ∀ B ∈ J.Z.all, …
  refine o.pow Function.injective_id lt fun r o => ?_
  --> r : ℕ;  o : F.Holds (E t r)
  --> ⊢ ∑ i ∈ J.Z.all, ↑r ^ id i * ∑ i_1 ∈ J.Z.all, ↑t ^ id i_1 * (↑(J.Z.left i_1) * ↑(J.Z.right i) * (iver (On2 (X.N.S.xor i_1 i) s.val e.val) * ↑(J.psi i_1 i s.val e.val))) = ∑ i ∈ J.Z.all, ↑r ^ id i * ∑ i_1 ∈ J.Z.all, ↑t ^ id i_1 * (↑(J.Z.left i_1) * ↑(J.Z.right i) * X.psi F J.Z i_1 i s.val e.val)
  have P (i) (hi : i < 4) : ∀ (g : X.C.Ix) (l : X.N.S.Ix), W t r i g l =
      ∑ A ∈ J.Z.all, (if i % 2 = 0 then J.Z.left A * t ^ A else J.Z.right A * r ^ A : 𝔽) * X.piece F J.Z i A g l := by
    simp only [MaState.piece, mul_sum, sum_comm (s := J.Z.all), ← ite_iver, mul_ite, mul_zero, sum_ite_eq, mem_range_succ_iff,
      le, MaSpace.Ix.lt_top, if_true]
    --> ⊢ ∀ (g : X.C.Ix) (l : X.N.S.Ix), ↑(W t r i g.val l.val) = ∑ x, (if i % 2 = 0 then ↑(J.Z.left (J.Z.group x.val)) * ↑t ^ J.Z.group x.val else ↑(J.Z.right (J.Z.group x.val)) * ↑r ^ J.Z.group x.val) * (X.entry F.inv l.val g.val x.val * ↑(J.Z.vec i x.val))
    refine o.eq2 MaSpace.Ix.inj fun d o => ?_
    --> d : Draw;  o : E t r d
    --> ⊢ ∑ i_1, ∑ s, ↑(W t r i i_1.val s.val) * (F.rand (part d 0) i_1.val * F.tau X.N (part d 1) s.val) = ∑ i_1, ∑ s, (∑ x, … * (X.entry F.inv s.val i_1.val x.val * ↑(J.Z.vec i x.val))) * (F.rand (part d 0) i_1.val * F.tau X.N (part d 1) s.val)
    sides (h t r d o).2.1 i hi using MaTail.error_eq, MaTail.coef_eq, -ite_mul
    --> ⊢ ∑ x, ∑ x_1, F.rand (part d 0) x.val * (F.tau X.N (part d 1) x_1.val * ↑(W t r i x.val x_1.val)) = …
    · (sums u 0, s 0); /-> u : X.C.Ix;  a✝¹ : u ∈ univ;  a✝ : s ∈ univ  ⊢ F.rand (part d 0) u.val * (F.tau X.N (part d 1) s.val * ↑(W t r i u.val s.val)) = ↑(W t r i u.val s.val) * (F.rand (part d 0) u.val * F.tau X.N (part d 1) s.val) -/ ring
    --> ⊢ ∑ x, … * ((∑ x_1, F.rand (part d 0) x_1.val * ∑ x_2, F.tau X.N (part d 1) x_2.val * X.entry F.inv x_2.val x_1.val x.val) * ↑(J.Z.vec i x.val)) = ∑ i_1, ∑ s, (∑ x, (if i % 2 = 0 then ↑(J.Z.left (J.Z.group x.val)) * ↑t ^ J.Z.group x.val else ↑(J.Z.right (J.Z.group x.val)) * ↑r ^ J.Z.group x.val) * …) * …
    · (sums u 1, s 1, v 0); /-> u : X.C.Ix;  a✝² : u ∈ univ;  a✝¹ : s ∈ univ;  v : X.C.Ix;  a✝ : v ∈ univ  ⊢ (long) -/ ring
  revert e s
  --> ⊢ ∀ (e s : X.N.S.Ix), …
  refine o.eq2 MaSpace.Ix.inj fun d o => ?_
  --> d : Draw;  o : E t r d  ⊢ (long)
  sides (h t r d o).2.2 using MaTail.miss_eq, MaTail.plane_eq, MaSum4.cast X.N.S, MaSum.cast X.N.S, MaTail.line_eq, MaSpace.sum_has,
    MaKey.cast_key (H t r d).1, on, P
  · (sums e 3, s 2, B 0, A 0); rw [id, id]; ring
  simp only [MaState.psi, MaState.mix, mul_sub, sub_mul, sum_sub_distrib, id, cast_num]
  congr 1
  · (sums e 4, s 4, B 3, A 3, l 1, u 1, g 0); /-> a✝⁶ : e ∈ univ;  a✝⁵ : s ∈ univ;  A : ℕ;  a✝³ : A ∈ J.Z.all;  l : X.N.S.Ix;  a✝² : l ∈ univ;  u : X.N.S.Ix;  a✝¹ : u ∈ univ;  g : X.C.Ix;  a✝ : g ∈ univ  ⊢ (long) -/ ring
  · (sums e 1, s 2, B 1, A 1, g 0); ring

theorem mix_right (hk : k ≠ M.many) (C : X.C.top ≤ F.P.most) (o : F.Many fun r => F.Holds (E t r)) (h : ∀ r d, E t r d → (c t r d).first n k = 0 ∧ (c t r d).second n k = 0)
    (i : Fin (M.last k + 1)) (l : X.N.S.Ix) : ∀ g : X.C.Ix, M.live k g * (V t n i g l : 𝔽) =
      ∑ e : X.N.S.Ix, iver (M.level k e = i) * (t ^ e.1 * X.mix F (X.up F q (M.w k) (J.hx n) g) l e) := by
  refine o.eq C fun r o => ?_
  --> r : ℕ;  o : F.Holds (E t r)
  --> ⊢ ∑ u, ↑r ^ u.val * (↑(M.live k u.val) * ↑(V t n (↑i) u.val l.val)) = ∑ u, ↑r ^ u.val * ∑ e, iver (M.level k e.val = ↑i) * (↑t ^ e.val * X.mix F (X.up F q (M.w k) (J.hx n) u.val) l.val e.val)
  have up : ∀ s u : X.N.S.Ix, U t r n u s = ∑ g : X.C.Ix, r ^ g.1 * X.up F q (M.w k) (J.hx n) g u s := by
    refine o.eq2 MaSpace.Ix.inj fun d o => ?_
    --> d : Draw;  o : E t r d
    --> ⊢ ∑ i, ∑ s, ↑(U t r n s.val i.val) * (F.rand (part d 0) i.val * F.tau X.N (part d 1) s.val) = ∑ i, ∑ s, (∑ g, ↑r ^ g.val * X.up F q (M.w k) (J.hx n) g.val s.val i.val) * (F.rand (part d 0) i.val * F.tau X.N (part d 1) s.val)
    sides (h r d o).1 using first_eq
    --> ⊢ ∑ x, ∑ x_1, F.tau X.N (part d 1) x.val * (F.rand (part d 0) x_1.val * ↑(U t r n x.val x_1.val)) = …
    · (sums s 1, u 0); /-> s : X.N.S.Ix;  a✝¹ : s ∈ univ;  u : X.N.S.Ix;  a✝ : u ∈ univ  ⊢ F.tau X.N (part d 1) u.val * (F.rand (part d 0) s.val * ↑(U t r n u.val s.val)) = ↑(U t r n u.val s.val) * (F.rand (part d 0) s.val * F.tau X.N (part d 1) u.val) -/ ring
    --> ⊢ ∑ x, ∑ x_1, iver (On2 q x.val x_1.val) * ((∑ x_2, ↑r ^ x_2.val * codeVal F.inv (M.w k x_2.val) * ∑ x_3, F.tau X.N (part d 1) x_3.val * X.entry F.inv x_3.val x_2.val x.val) * (F.rand (part d 0) x_1.val * ↑(J.hx n x.val x_1.val))) = …
    · simp only [MaState.up, cast_num]
      --> ⊢ … = ∑ x, ∑ x_1, (∑ x_2, ↑r ^ x_2.val * ∑ x_3, codeVal F.inv (M.w k x_2.val) * X.entry F.inv x_1.val x_2.val x_3.val * (iver (On2 q x_3.val x.val) * ↑(J.hx n x_3.val x.val))) * (F.rand (part d 0) x.val * F.tau X.N (part d 1) x_1.val)
      (sums s 1, u 2, g 1, v 0); ring
  revert i l
  --> ⊢ ∀ (i : Fin (M.last k + 1)) (l : X.N.S.Ix), …
  refine o.eq2 Fin.val_injective fun d o => ?_
  --> d : Draw;  o : E t r d
  --> ⊢ ∑ i, ∑ s, (∑ u, ↑r ^ u.val * (↑(M.live k u.val) * ↑(V t n (↑i) u.val s.val))) * (F.rand (part d 0) ↑i * F.tau X.N (part d 1) s.val) = ∑ i, ∑ s, (∑ u, ↑r ^ u.val * ∑ e, iver (M.level k e.val = ↑i) * (↑t ^ e.val * X.mix F (X.up F q (M.w k) (J.hx n) u.val) s.val e.val)) * (F.rand (part d 0) ↑i * F.tau X.N (part d 1) s.val)
  sides (h r d o).2 using second_eq, MaKey.cast_key (H t r d).1, up, hk
  --> ⊢ ∑ x, ∑ x_1, ↑(M.live k x.val) * ↑r ^ x.val * (F.tau X.N (part d 1) x_1.val * ∑ x_2 ∈ range (M.last k + 1), F.rand (part d 0) x_2 * ↑(V t n x_2 x.val x_1.val)) = …
  · simp only [sum_range]
    --> ⊢ ∑ x, ∑ x_1, ↑(M.live k x.val) * ↑r ^ x.val * (F.tau X.N (part d 1) x_1.val * ∑ i, F.rand (part d 0) ↑i * ↑(V t n (↑i) x.val x_1.val)) = …
    (sums i 2, l 1, g 0); /-> a✝² : i ∈ univ;  a✝¹ : l ∈ univ;  g : X.C.Ix;  a✝ : g ∈ univ  ⊢ ↑(M.live k g.val) * ↑r ^ g.val * (F.tau X.N (part d 1) l.val * (F.rand (part d 0) ↑i * ↑(V t n (↑i) g.val l.val))) = ↑r ^ g.val * (↑(M.live k g.val) * ↑(V t n (↑i) g.val l.val)) * (F.rand (part d 0) ↑i * F.tau X.N (part d 1) l.val) -/ ring
  --> ⊢ ∑ x, ∑ x_1, (∑ x_2, F.rand (part d 0) (M.level k x_2.val) * ↑t ^ x_2.val * F.inv ^ (X.N.mu x_2.val - 1) * ∑ l, F.tau X.N (part d 1) l.val * F.inv ^ (X.N.mu l.val - 1) * X.N.bar F.inv l.val x.val x_1.val x_2.val) * ∑ g, ↑r ^ g.val * X.up F q (M.w k) (J.hx n) g.val x.val x_1.val = …
  trans ∑ l : X.N.S.Ix, ∑ g : X.C.Ix, F.tau X.N (part d 1) l * r ^ g.1 * ∑ e : X.N.S.Ix,
    F.rand (part d 0) (M.level k e) * (t ^ e.1 * X.mix F (X.up F q (M.w k) (J.hx n) g) l e)
  --> ⊢ … = ∑ l, ∑ g, F.tau X.N (part d 1) l.val * ↑r ^ g.val * ∑ e, F.rand (part d 0) (M.level k e.val) * (↑t ^ e.val * X.mix F (X.up F q (M.w k) (J.hx n) g.val) l.val e.val)
  · unfold MaState.mix
    --> ⊢ … = ∑ l, ∑ g, … * ∑ e, F.rand (part d 0) (M.level k e.val) * (↑t ^ e.val * ∑ u, ∑ r, F.inv ^ (X.N.mu l.val - 1) * F.inv ^ (X.N.mu e.val - 1) * X.N.bar F.inv l.val u.val r.val e.val * X.up F q (M.w k) (J.hx n) g.val u.val r.val)
    (sums l 4, g 2, e 2, u 0, s 0); ring
  --> ⊢ ∑ l, ∑ g, F.tau X.N (part d 1) l.val * ↑r ^ g.val * ∑ e, F.rand (part d 0) (M.level k e.val) * (↑t ^ e.val * X.mix F (X.up F q (M.w k) (J.hx n) g.val) l.val e.val) = …
  · simp only [← M.sum_level]
    --> ⊢ ∑ x, ∑ x_1, F.tau X.N (part d 1) x.val * ↑r ^ x_1.val * ∑ i, F.rand (part d 0) ↑i * ∑ e, iver (M.level k e.val = ↑i) * (↑t ^ e.val * X.mix F (X.up F q (M.w k) (J.hx n) x_1.val) x.val e.val) = …
    (sums i 2, l 0, g 0, e 0); ring

theorem right (o : F.Passes E) (h : ∀ t r d, E t r d → (c t r d).Y.ok ≠ 0 ∧ (c t r d).value ≠ 2 ^ 56) : J.Right F X M q := by
  have hY (t r d o) := (ite_ne_right_iff.1 ((c t r d).Y.ok_eq ▸ (h t r d o).1)).1
  --> hY : ∀ (t r : ℕ) (d : Draw), E t r d → (c t r d).Y.X.C.top ≤ (c t r d).Y.F.P.most ∧ (c t r d).Y.X.N.S.top ≤ (c t r d).Y.F.P.most ∧ (c t r d).Y.error 0 0 0 = 0 ∧ ∀ k < (c t r d).Y.M.many, ∀ i < (c t r d).Y.M.last k + 1, (c t r d).Y.error 1 k i = 0
  replace h t r d o := (ite_ne_right_iff.1 ((c t r d).value_eq ▸ (h t r d o).2)).1
  --> h : ∀ (t r : ℕ) (d : Draw), E t r d → (c t r d).tail.ok ≠ 0 ∧ ∀ n < (c t r d).J.stages, (∀ i < (c t r d).J.applies n, (c t r d).apply n i = 0) ∧ (∀ i < (c t r d).J.gathers n, (c t r d).gather n i = 0) ∧ ((c t r d).Y.M.many ≤ (c t r d).J.kind n ∨ (c t r d).first n ((c t r d).J.kind n) = 0 ∧ (c t r d).second n ((c t r d).J.kind n) = 0 ∧ (c t r d).third n ((c t r d).J.kind n) = 0)
  have psi := psi_right hq H o fun t r d o => (h t r d o).1
  --> psi : ¬J.Z.on = 0 → ∀ (e s : X.N.S.Ix), ∀ B ∈ J.Z.all, ∀ A ∈ J.Z.all, ↑(J.Z.left A) * ↑(J.Z.right B) * (iver (On2 (X.N.S.xor A B) s.val e.val) * ↑(J.psi A B s.val e.val)) = ↑(J.Z.left A) * ↑(J.Z.right B) * X.psi F J.Z A B s.val e.val
  replace h t r d o := (h t r d o).2
  --> h : ∀ (t r : ℕ) (d : Draw), E t r d → …
  simp only [H] at h hY
  --> h : ∀ (t r : ℕ) (d : Draw), E t r d → ∀ n < J.stages, (∀ i < J.applies n, (c t r d).apply n i = 0) ∧ (∀ i < J.gathers n, (c t r d).gather n i = 0) ∧ (M.many ≤ J.kind n ∨ (c t r d).first n (J.kind n) = 0 ∧ (c t r d).second n (J.kind n) = 0 ∧ (c t r d).third n (J.kind n) = 0)
  --> hY : ∀ (t r : ℕ) (d : Draw), E t r d → X.C.top ≤ F.P.most ∧ X.N.S.top ≤ F.P.most ∧ (c t r d).Y.error 0 0 0 = 0 ∧ ∀ k < M.many, ∀ i < M.last k + 1, (c t r d).Y.error 1 k i = 0
  have C := o.const fun t r d o => (hY t r d o).1
  --> C : X.C.top ≤ F.P.most
  refine ⟨fun hn hi => ?_, fun hn hi => ?_, @fun n k hn ek hk v => o.eq (o.const fun t r d o => (hY t r d o).2.1) fun t o => ?_, psi⟩
  --> hn : n✝ < J.stages;  hi : i✝ < J.applies n✝
  --> ⊢ ∀ (u : X.C.Ix) (s : X.N.S.Ix), iver (On2 q u.val s.val) * ↑(J.a n✝ i✝ u.val s.val) = ∑ v, X.entry F.inv s.val u.val v.val * (iver (On1 q v.val) * ↑(J.ax n✝ i✝ v.val))
  · obtain ⟨t, o⟩ := o.some
    --> t : ℕ;  o : F.Many fun r => F.Holds (E t r)
    obtain ⟨r, o⟩ := o.some
    --> r : ℕ;  o : F.Holds (E t r)
    refine o.eq2 MaSpace.Ix.inj fun d o => ?_
    --> d : Draw;  o : E t r d
    --> ⊢ ∑ i, ∑ s, iver (On2 q i.val s.val) * ↑(J.a n✝ i✝ i.val s.val) * (F.rand (part d 0) i.val * F.tau X.N (part d 1) s.val) = ∑ i, ∑ s, (∑ v, X.entry F.inv s.val i.val v.val * …) * (F.rand (part d 0) i.val * F.tau X.N (part d 1) s.val)
    sides (h t r d o _ hn).1 _ hi using apply_eq
    --> ⊢ ∑ x, ∑ x_1, iver (On2 q x.val x_1.val) * (F.rand (part d 0) x.val * (F.tau X.N (part d 1) x_1.val * ↑(J.a n✝ i✝ x.val x_1.val))) = …
    · (sums u 0, s 0); /-> u : X.C.Ix;  a✝¹ : u ∈ univ;  s : X.N.S.Ix;  a✝ : s ∈ univ  ⊢ iver (On2 q u.val s.val) * (F.rand (part d 0) u.val * (F.tau X.N (part d 1) s.val * ↑(J.a n✝ i✝ u.val s.val))) = iver (On2 q u.val s.val) * ↑(J.a n✝ i✝ u.val s.val) * (F.rand (part d 0) u.val * F.tau X.N (part d 1) s.val) -/ ring
    --> ⊢ ∑ x, iver (On1 q x.val) * ((∑ x_1, F.rand (part d 0) x_1.val * ∑ x_2, F.tau X.N (part d 1) x_2.val * X.entry F.inv x_2.val x_1.val x.val) * ↑(J.ax n✝ i✝ x.val)) = …
    · (sums u 1, s 1, v 0); /-> u : X.C.Ix;  a✝² : u ∈ univ;  s : X.N.S.Ix;  a✝¹ : s ∈ univ;  v : X.C.Ix;  a✝ : v ∈ univ  ⊢ iver (On1 q v.val) * (F.rand (part d 0) u.val * (F.tau X.N (part d 1) s.val * X.entry F.inv s.val u.val v.val) * ↑(J.ax n✝ i✝ v.val)) = X.entry F.inv s.val u.val v.val * … * (F.rand (part d 0) u.val * F.tau X.N (part d 1) s.val) -/ ring
  --> hn : n✝ < J.stages;  hi : i✝ < J.gathers n✝
  --> ⊢ ∀ (v : X.C.Ix), iver (On1 q v.val) * ↑(J.g n✝ i✝ v.val) = ∑ u, ∑ s, ↑(X.N.mu s.val) * X.entry F.inv s.val u.val v.val * (iver (On2 q u.val s.val) * ↑(J.gx n✝ i✝ u.val s.val))
  · obtain ⟨t, o⟩ := o.some
    --> t : ℕ;  o : F.Many fun r => F.Holds (E t r)
    refine o.eq C fun r o => ?_
    --> r : ℕ;  o : F.Holds (E t r)
    --> ⊢ ∑ u, ↑r ^ u.val * (iver (On1 q u.val) * ↑(J.g n✝ i✝ u.val)) = ∑ u, ↑r ^ u.val * ∑ u_1, ∑ s, ↑(X.N.mu s.val) * X.entry F.inv s.val u_1.val u.val * (iver (On2 q u_1.val s.val) * ↑(J.gx n✝ i✝ u_1.val s.val))
    have e : ∀ (u : X.C.Ix) (s : X.N.S.Ix), whole t r u s = ∑ v : X.C.Ix, r ^ v.1 * X.entry F.inv s u v := by
      refine o.eq2 MaSpace.Ix.inj fun d o => ?_
      --> d : Draw;  o : E t r d
      --> ⊢ ∑ i, ∑ s, ↑(whole t r i.val s.val) * (F.rand (part d 0) i.val * F.tau X.N (part d 1) s.val) = ∑ i, ∑ s, (∑ v, ↑r ^ v.val * X.entry F.inv s.val i.val v.val) * (F.rand (part d 0) i.val * F.tau X.N (part d 1) s.val)
      sides (hY t r d o).2.2.1 using MaKey.error_eq
      --> ⊢ ∑ x, ∑ x_1, F.rand (part d 0) x.val * (F.tau X.N (part d 1) x_1.val * ↑(whole t r x.val x_1.val)) = …
      · (sums u 0, s 0); /-> u : X.C.Ix;  a✝¹ : u ∈ univ;  s : X.N.S.Ix;  a✝ : s ∈ univ  ⊢ F.rand (part d 0) u.val * (F.tau X.N (part d 1) s.val * ↑(whole t r u.val s.val)) = ↑(whole t r u.val s.val) * (F.rand (part d 0) u.val * F.tau X.N (part d 1) s.val) -/ ring
      --> ⊢ ∑ x, ↑r ^ x.val * ∑ x_1, F.rand (part d 0) x_1.val * ∑ x_2, F.tau X.N (part d 1) x_2.val * X.entry F.inv x_2.val x_1.val x.val = …
      · (sums u 1, s 1, v 0); /-> u : X.C.Ix;  a✝² : u ∈ univ;  s : X.N.S.Ix;  a✝¹ : s ∈ univ;  v : X.C.Ix;  a✝ : v ∈ univ  ⊢ ↑r ^ v.val * (F.rand (part d 0) u.val * (F.tau X.N (part d 1) s.val * X.entry F.inv s.val u.val v.val)) = ↑r ^ v.val * X.entry F.inv s.val u.val v.val * (F.rand (part d 0) u.val * F.tau X.N (part d 1) s.val) -/ ring
    obtain ⟨d, o⟩ := o.some
    --> d : Draw;  o : E t r d
    sides (h t r d o _ hn).2.1 _ hi using gather_eq, e
    --> ⊢ ∑ x, iver (On1 q x.val) * (↑r ^ x.val * ↑(J.g n✝ i✝ x.val)) = …
    · (sums v 0); /-> v : X.C.Ix;  a✝ : v ∈ univ  ⊢ iver (On1 q v.val) * (↑r ^ v.val * ↑(J.g n✝ i✝ v.val)) = ↑r ^ v.val * (iver (On1 q v.val) * ↑(J.g n✝ i✝ v.val)) -/ ring
    --> ⊢ ∑ x, ∑ x_1, iver (On2 q x.val x_1.val) * (↑(X.N.mu x_1.val) * ((∑ v, ↑r ^ v.val * X.entry F.inv x_1.val x.val v.val) * ↑(J.gx n✝ i✝ x.val x_1.val))) = …
    · (sums v 2, u 0, s 0); /-> v : X.C.Ix;  a✝² : v ∈ univ;  u : X.C.Ix;  a✝¹ : u ∈ univ;  s : X.N.S.Ix;  a✝ : s ∈ univ  ⊢ iver (On2 q u.val s.val) * (↑(X.N.mu s.val) * (↑r ^ v.val * X.entry F.inv s.val u.val v.val * ↑(J.gx n✝ i✝ u.val s.val))) = ↑r ^ v.val * (↑(X.N.mu s.val) * X.entry F.inv s.val u.val v.val * (iver (On2 q u.val s.val) * ↑(J.gx n✝ i✝ u.val s.val))) -/ ring
  --> n k : ℕ;  hn : n < J.stages;  ek : J.kind n = k;  hk : k < M.many;  v : X.C.Ix;  t : ℕ
  --> o : F.Many fun r => F.Holds (E t r)
  --> ⊢ ∑ u, ↑t ^ u.val * (iver (On2 q v.val u.val) * ↑(J.h n v.val u.val)) = ∑ u, ↑t ^ u.val * ∑ g, ∑ l, iver (M.tile k v.val ≤ M.level k u.val) * ↑(X.N.mu l.val) * X.entry F.inv l.val g.val v.val * X.mix F (X.up F q (M.w k) (J.hx n) g.val) l.val u.val
  replace h r d o := (ek ▸ (h t r d o n hn).2.2).resolve_left hk.not_ge
  --> h : ∀ (r : ℕ) (d : Draw), E t r d → (c t r d).first n k = 0 ∧ (c t r d).second n k = 0 ∧ (c t r d).third n k = 0
  have mix := mix_right hq H hk.ne C o fun r d o => (h r d o).imp_right And.left
  --> mix : ∀ (i : Fin (M.last k + 1)) (l : X.N.S.Ix) (g : X.C.Ix), ↑(M.live k g.val) * ↑(V t n (↑i) g.val l.val) = ∑ e, iver (M.level k e.val = ↑i) * (↑t ^ e.val * X.mix F (X.up F q (M.w k) (J.hx n) g.val) l.val e.val)
  revert v
  --> ⊢ ∀ (v : X.C.Ix), …
  refine o.eq C fun r o => ?_
  --> r : ℕ;  o : F.Holds (E t r)
  --> ⊢ ∑ u, ↑r ^ u.val * ∑ u_1, ↑t ^ u_1.val * (iver (On2 q u.val u_1.val) * ↑(J.h n u.val u_1.val)) = ∑ u, ↑r ^ u.val * ∑ u_1, ↑t ^ u_1.val * ∑ g, ∑ l, iver (M.tile k u.val ≤ M.level k u_1.val) * ↑(X.N.mu l.val) * X.entry F.inv l.val g.val u.val * X.mix F (X.up F q (M.w k) (J.hx n) g.val) l.val u_1.val
  have e (i : Fin (M.last k + 1)) : ∀ (u : X.C.Ix) (s : X.N.S.Ix),
      M.live k u * (hash t r k i u s : 𝔽) = M.live k u * ∑ v : X.C.Ix, iver (M.tile k v ≤ i) * r ^ v.1 * X.entry F.inv s u v := by
    refine o.eq2 MaSpace.Ix.inj fun d o => ?_
    --> d : Draw;  o : E t r d
    --> ⊢ ∑ i_1, ∑ s, ↑(M.live k i_1.val) * ↑(hash t r k (↑i) i_1.val s.val) * (F.rand (part d 0) i_1.val * F.tau X.N (part d 1) s.val) = ∑ i_1, ∑ s, (↑(M.live k i_1.val) * ∑ v, … * X.entry F.inv s.val i_1.val v.val) * (F.rand (part d 0) i_1.val * F.tau X.N (part d 1) s.val)
    sides (hY t r d o).2.2.2 k hk i i.2 using MaKey.error_eq
    --> ⊢ ∑ x, ∑ x_1, F.rand (part d 0) x.val * ↑(M.live k x.val) * (F.tau X.N (part d 1) x_1.val * ↑(hash t r k (↑i) x.val x_1.val)) = …
    · (sums u 0, s 0); /-> u : X.C.Ix;  a✝¹ : u ∈ univ;  s : X.N.S.Ix;  a✝ : s ∈ univ  ⊢ F.rand (part d 0) u.val * ↑(M.live k u.val) * (F.tau X.N (part d 1) s.val * ↑(hash t r k (↑i) u.val s.val)) = ↑(M.live k u.val) * ↑(hash t r k (↑i) u.val s.val) * (F.rand (part d 0) u.val * F.tau X.N (part d 1) s.val) -/ ring
    --> ⊢ ∑ x, ↑r ^ x.val * (iver (M.tile k x.val ≤ ↑i) * ∑ x_1, F.rand (part d 0) x_1.val * ↑(M.live k x_1.val) * ∑ x_2, F.tau X.N (part d 1) x_2.val * X.entry F.inv x_2.val x_1.val x.val) = …
    · (sums u 1, s 1, v 0); /-> u : X.C.Ix;  a✝² : u ∈ univ;  s : X.N.S.Ix;  a✝¹ : s ∈ univ;  a✝ : v ∈ univ  ⊢ ↑r ^ v.val * (iver (M.tile k v.val ≤ ↑i) * (F.rand (part d 0) u.val * ↑(M.live k u.val) * (F.tau X.N (part d 1) s.val * X.entry F.inv s.val u.val v.val))) = ↑(M.live k u.val) * (… * X.entry F.inv s.val u.val v.val) * (F.rand (part d 0) u.val * F.tau X.N (part d 1) s.val) -/ ring
  obtain ⟨d, o⟩ := o.some
  --> d : Draw;  o : E t r d
  sides (h r d o).2.2 using third_eq
  --> ⊢ ∑ x, ∑ x_1, iver (On2 q x.val x_1.val) * (↑r ^ x.val * (↑t ^ x_1.val * ↑(J.h n x.val x_1.val))) = …
  · (sums v 0, e 0); /-> a✝¹ : v ∈ univ;  e : X.N.S.Ix;  a✝ : e ∈ univ  ⊢ iver (On2 q v.val e.val) * (↑r ^ v.val * (↑t ^ e.val * ↑(J.h n v.val e.val))) = ↑r ^ v.val * (↑t ^ e.val * (iver (On2 q v.val e.val) * ↑(J.h n v.val e.val))) -/ ring
  --> ⊢ ∑ x, ∑ x_1, ↑(M.live k x.val) * (↑(X.N.mu x_1.val) * ∑ x_2 ∈ range (M.last k + 1), ↑(hash t r k x_2 x.val x_1.val) * ↑(V t n x_2 x.val x_1.val)) = …
  refine .trans (sum_congr rfl fun g _ => sum_congr rfl fun l _ => .trans ?_ <| congrArg ((X.N.mu l : 𝔽) * ·) <|
    M.sum_level (k := k) (X := X) (F := F) (fun i => ∑ v : X.C.Ix, iver (M.tile k v ≤ i) * r ^ v.1 * X.entry F.inv l g v)
      fun e => t ^ e.1 * X.mix F (X.up F q (M.w k) (J.hx n) g) l e) ?_
  --> g : X.C.Ix;  x✝¹ : g ∈ univ;  l : X.N.S.Ix;  x✝ : l ∈ univ
  --> ⊢ ↑(M.live k g.val) * (↑(X.N.mu l.val) * ∑ x ∈ range (M.last k + 1), ↑(hash t r k x g.val l.val) * ↑(V t n x g.val l.val)) = ↑(X.N.mu l.val) * ∑ i, (∑ v, iver (M.tile k v.val ≤ ↑i) * ↑r ^ v.val * X.entry F.inv l.val g.val v.val) * ∑ e, iver (M.level k e.val = ↑i) * (↑t ^ e.val * X.mix F (X.up F q (M.w k) (J.hx n) g.val) l.val e.val)
  · simp only [← mix, sum_range, mul_sum (ι := Fin _)]
    --> ⊢ ∑ i, ↑(M.live k g.val) * (↑(X.N.mu l.val) * (↑(hash t r k (↑i) g.val l.val) * ↑(V t n (↑i) g.val l.val))) = ∑ i, ↑(X.N.mu l.val) * (… * (↑(M.live k g.val) * ↑(V t n (↑i) g.val l.val)))
    exact sum_congr rfl fun i _ => by linear_combination X.N.mu l * V t n i g l * e i g l
  --> ⊢ ∑ g, ∑ l, ↑(X.N.mu l.val) * ∑ e, (∑ v, iver (M.tile k v.val ≤ M.level k e.val) * ↑r ^ v.val * X.entry F.inv l.val g.val v.val) * (↑t ^ e.val * X.mix F (X.up F q (M.w k) (J.hx n) g.val) l.val e.val) = …
  · (sums v 3, e 2, g 0, l 0); /-> a✝³ : v ∈ univ;  e : X.N.S.Ix;  a✝² : e ∈ univ;  g : X.C.Ix;  a✝¹ : g ∈ univ;  l : X.N.S.Ix;  a✝ : l ∈ univ  ⊢ ↑(X.N.mu l.val) * (… * …) = ↑r ^ v.val * (↑t ^ e.val * (iver (M.tile k v.val ≤ M.level k e.val) * ↑(X.N.mu l.val) * X.entry F.inv l.val g.val v.val * X.mix F (X.up F q (M.w k) (J.hx n) g.val) l.val e.val)) -/ ring

end MaPass

/-- If their products are right, the terms of the four passes add up to a polynomial whose coefficient 0 is `a`. -/
def MaClaim.Gives (K : MaClaim) (X : MaState) (M : MaKinds) (F : ℕ → ℕ → MaField) (J : ℕ → ℕ → ℕ → ℕ → MaJob) (j job : ℕ) (a : ℝ) (k := 0) : Prop :=
  ∃ f : ℕ → ℝ → ℝ, HasCoef k (fun t => ∑ q ∈ range 4, f q t) a ∧
    ∀ h z q, (J h z job q).Right (F h z) X M q → (F h z).Shadow K.P.tag ((J h z job q).share (F h z) X q j) (f q)

def MaClaim.Proved (K : MaClaim) (X : MaState) (M : MaKinds) (F : ℕ → ℕ → MaField) (J : ℕ → ℕ → ℕ → ℕ → MaJob) (k := 0) : Prop :=
  ∀ j < K.many, ∀ a : ℕ → ℝ, (∀ job, K.Gives X M F J j job (a job) k) → K.coef j k = ∑ job ∈ range K.jobs, a job

theorem MaClaim.Gives.zero {K : MaClaim} {F J j i k} (H : ∀ h z q, (J h z i q : MaJob).share (F h z) X q j = 0) : K.Gives X M F J j i 0 k :=
  ⟨fun _ _ => 0, by simpa using HasCoef.const (k := k) 0, by simp [H, Shadow.zero]⟩

theorem MaClaim.Proved.one {K : MaClaim} {F J k} (P : K.Proved X M F J k) (j job) (lt : j < K.many ∧ job < K.jobs) {a} {f : ℕ → ℝ → ℝ}
    (ha : HasCoef k (fun t => ∑ q ∈ range 4, f q t) a)
    (H : ∀ h z q, (J h z job q).Right (F h z) X M q → (F h z).Shadow K.P.tag ((J h z job q).share (F h z) X q j) (f q))
    (other : ∀ i, i ≠ job → ∀ h z q, (J h z i q).share (F h z) X q j = 0 := by intro _ ne; simp [ne]) : K.coef j k = a := by
  rw [P j lt.1 (if · = job then a else 0) fun i => ?_]
  --> ⊢ (∑ job_1 ∈ range K.jobs, if job_1 = job then a else 0) = a
  · simp [lt]
  --> i : ℕ  ⊢ K.Gives X M F J j i (if i = job then a else 0) k
  split_ifs with e
  --> e : i = job  ⊢ K.Gives X M F J j i a k
  exacts [e ▸ ⟨f, ha, H⟩, .zero (other i e)]

theorem MaClaim.Proved.two {K : MaClaim} {F J j a b} (P : K.Proved X M F J) (lt : j < K.many ∧ 2 ≤ K.jobs) (A : K.Gives X M F J j 0 a)
    (B : K.Gives X M F J j 1 b) (other : ∀ i h z q, (J h z (i + 2) q).share (F h z) X q j = 0) : K.coef j 0 = a + b := by
  rw [P j lt.1 (fun | 0 => a | 1 => b | _ + 2 => 0) fun | 0 => A | 1 => B | i + 2 => .zero (other i), ← Nat.sub_add_cancel lt.2]
  --> ⊢ (∑ job ∈ range (K.jobs - 2 + 2), match job with | 0 => a | 1 => b | n.succ.succ => 0) = a + b
  simp [sum_range_succ', add_comm a]

theorem MaTest.proved (T : MaTest) {K : MaClaim} {k} {F : ℕ → ℕ → MaField} {J : ℕ → ℕ → ℕ → ℕ → MaJob}
    (E : ℕ → ℕ → ℕ → ℕ → Draw → MaEqual) (c : ℕ → ℕ → ℕ → ℕ → Draw → ℕ → ℕ → MaPass)
    (hF : ∀ h z, (F h z).P = T.P ∧ (F h z).h = h ∧ (F h z).z = z := by simp) (hK : K.P = T.P := by simp)
    (hE : ∀ h z t r d, T.run h z t r d = (E h z t r d).ok ∧ (E h z t r d).Y.Is (F h z) X M t r d ∧ (E h z t r d).K = K ∧ ∀ j q,
      (E h z t r d).one j q = (c h z t r d j q).value ∧ (c h z t r d j q).Y = (E h z t r d).Y ∧ (c h z t r d j q).K = K ∧
      (c h z t r d j q).J = J h z j q := by simp) (hJ : ∀ h z j q, (J h z j q).q = q := by simp)
    (blind : ∀ h z j q t r d, (c h z t r d j q).Y.whole = (c h z t r 0 j q).Y.whole ∧ (c h z t r d j q).Y.hash = (c h z t r 0 j q).Y.hash ∧
      (c h z t r d j q).up = (c h z t r 0 j q).up ∧ (c h z t r d j q).mix = (c h z t 0 0 j q).mix ∧
      (c h z t r d j q).probe = (c h z t r 0 j q).probe := by simp) : K.Proved X M F J k := by
  intro j hj a H
  --> j : ℕ;  hj : j < K.many;  a : ℕ → ℝ;  H : ∀ (job : ℕ), K.Gives X M F J j job (a job) k
  --> ⊢ K.coef j k = ∑ job ∈ range K.jobs, a job
  choose f ha H using H
  --> f : ℕ → ℕ → ℝ → ℝ;  ha : ∀ (job : ℕ), HasCoef k (fun t => ∑ q ∈ range 4, f job q t) (a job)
  --> H : ∀ (job h z q : ℕ), (J h z job q).Right (F h z) X M q → (F h z).Shadow K.P.tag ((J h z job q).share (F h z) X q j) (f job q)
  refine (K.hasCoef j k).unique (.sum _ ha) fun t => sub_eq_zero.1 ?_
  --> t : ℝ  ⊢ K.poly 2⁻¹ t j - ∑ i ∈ range K.jobs, ∑ q ∈ range 4, f i q t = 0
  refine T.sound (f := fun t => K.poly 2⁻¹ t j - ∑ i ∈ range K.jobs, ∑ q ∈ range 4, f i q t) F hF (fun h z _ o => ?_) t
  --> h z : ℕ;  x✝ : (F h z).Good;  o : (F h z).Passes fun x1 x2 x3 => T.run h z x1 x2 x3 ≠ 0
  --> ⊢ (F h z).Shadow (T.P.degree, T.P.unit, T.P.mag + 6) 0 fun t => …
  replace hE := hE h z
  --> hE : ∀ (t r : ℕ) (d : Draw), …
  simp only [hE, MaEqual.ok_eq, MaEqual.total_eq, ite_ne_right_iff] at o
  --> o : (F h z).Passes fun x1 x2 x3 => (∑ x ∈ range K.jobs, ∑ x_1 ∈ range 4, (c h z x1 x2 x3 x x_1).value < 2 ^ 56 ∧ (F h z).sub (∑ x ∈ range K.jobs, ∑ x_1 ∈ range 4, (c h z x1 x2 x3 x x_1).value) (∑ x ∈ range K.many, (F h z).mul ((E h z x1 x2 x3).Y.L.pow x) ((E h z x1 x2 x3).poly x)) = 0) ∧ (E h z x1 x2 x3).Y.ok ≠ 0
  have ne {t r d i q} (o : ∑ i ∈ range K.jobs, ∑ q ∈ range 4, (c h z t r d i q).value < 2 ^ 56) (hi : i ∈ range K.jobs) (hq : q ∈ range 4) :
      (c h z t r d i q).value ≠ 2 ^ 56 := by
    grw [← single_le_sum (by simp) hi, ← single_le_sum (by simp) hq] at o
    --> o : (c h z t r d i q).value < 2 ^ 56
    exact o.ne
  have := (K.rep (F h z) hj).sub <| .sum (range K.jobs) 3 (by simp [K.few]) fun i hi => .sum (range 4) 2 le_rfl fun q hq => H i h z q <|
    MaPass.right (c := (c h z · · · i q)) (hJ h z i q) (fun t r d => ⟨by simp [MaKey.Is, hE], by simp [hE], blind h z _ q t r d⟩) o fun t r d o => ⟨by simp [hE, o], ne o.1.1 hi hq⟩
  --> this : (F h z).Shadow ((K.P.degree, K.P.unit, K.P.mag) ⊔ (K.P.tag + (0, 0, 2) + (0, 0, 3)) + (0, 0, 1)) (K.poly (F h z).inv (↑(F h z).z) j - ∑ i ∈ range K.jobs, ∑ i_1 ∈ range 4, (J h z i i_1).share (F h z) X i_1 j) fun t => K.poly 2⁻¹ t j - ∑ i ∈ range K.jobs, ∑ i_1 ∈ range 4, f i i_1 t
  refine (this.mono (by simp [MaPlan.tag, hK])).congr (sub_eq_zero.2 ?_) fun _ => rfl
  --> ⊢ K.poly (F h z).inv (↑(F h z).z) j = ∑ i ∈ range K.jobs, ∑ i_1 ∈ range 4, (J h z i i_1).share (F h z) X i_1 j
  obtain ⟨t, o⟩ := o.some
  --> t : ℕ;  o : (F h z).Many fun r => (F h z).Holds ((fun x1 x2 x3 => …) t r)
  refine o.pow (y := fun j => ∑ i ∈ range K.jobs, ∑ q ∈ range 4, (J h z i q).share _ X q j) Function.injective_id
    (fun i hi => (mem_range.1 hi).trans_le (by simpa [hF, hK] using K.sizes.1)) (fun r o => ?_) j (mem_range.2 hj)
  --> r : ℕ
  --> o : (F h z).Holds ((fun x1 x2 x3 => (∑ x ∈ range K.jobs, ∑ x_1 ∈ range 4, (c h z x1 x2 x3 x x_1).value < 2 ^ 56 ∧ (F h z).sub (∑ x ∈ range K.jobs, ∑ x_1 ∈ range 4, (c h z x1 x2 x3 x x_1).value) (∑ x ∈ range K.many, (F h z).mul ((E h z x1 x2 x3).Y.L.pow x) ((E h z x1 x2 x3).poly x)) = 0) ∧ (E h z x1 x2 x3).Y.ok ≠ 0) t r)
  --> ⊢ ∑ i ∈ range K.many, ↑r ^ id i * K.poly (F h z).inv (↑(F h z).z) i = ∑ i ∈ range K.many, ↑r ^ id i * ∑ i_1 ∈ range K.jobs, ∑ q ∈ range 4, (J h z i_1 q).share (F h z) X q i
  obtain ⟨d, ⟨lt, o⟩, -⟩ := o.some
  --> d : Draw;  lt : ∑ x ∈ range K.jobs, ∑ x_1 ∈ range 4, (c h z t r d x x_1).value < 2 ^ 56
  --> o : (F h z).sub (∑ x ∈ range K.jobs, ∑ x_1 ∈ range 4, (c h z t r d x x_1).value) (∑ x ∈ range K.many, (F h z).mul ((E h z t r d).Y.L.pow x) ((E h z t r d).poly x)) = 0
  apply both_sides ((MaField.sub_eq_zero ..).1 o).symm
  --> ⊢ ↑(∑ x ∈ range K.many, (F h z).mul ((E h z t r d).Y.L.pow x) ((E h z t r d).poly x)) = …
  · simp [MaPow.cast, MaEqual.cast_poly, hE]
  --> ⊢ ↑(∑ x ∈ range K.jobs, ∑ x_1 ∈ range 4, (c h z t r d x x_1).value) = …
  push_cast
  --> ⊢ ∑ x ∈ range K.jobs, ∑ x_1 ∈ range 4, ↑(c h z t r d x x_1).value = …
  simp only [mul_sum, sum_comm (s := range K.many)]
  --> ⊢ … = ∑ x ∈ range K.jobs, ∑ y ∈ range 4, ∑ x_1 ∈ range K.many, ↑r ^ id x_1 * (J h z x y).share (F h z) X y x_1
  congr! 2 with i hi q hq
  --> i : ℕ;  hi : i ∈ range K.jobs;  q : ℕ;  hq : q ∈ range 4
  --> ⊢ ↑(c h z t r d i q).value = ∑ x ∈ range K.many, ↑r ^ id x * (J h z i q).share (F h z) X q x
  rw [MaPass.value_eq, if_pos (ite_ne_right_iff.1 (MaPass.value_eq _ ▸ ne lt hi hq)).1]
  --> ⊢ ↑((∑ j ∈ range (c h z t r d i q).K.many, (c h z t r d i q).Y.F.mul ((c h z t r d i q).Y.L.pow j) ((c h z t r d i q).share j) + (c h z t r d i q).tail.total.value) % (c h z t r d i q).Y.F.p) = …
  simp [hE, hJ, MaPow.cast, MaPass.share_eq, MaSum.cast X.C, MaSum2.cast X.C X.N.S, MaJob.share, MaState.sum1, MaState.sum2,
    Fintype.sum_prod_type, mul_add, sum_add_distrib]
  --> ⊢ ↑(c h z t r d i q).tail.total.value = if (J h z i q).Z.on = 0 then 0 else ∑ x ∈ range K.many, ↑r ^ x * (J h z i q).sum3 (F h z) X x
  split_ifs with on
  --> on : (J h z i q).Z.on = 0  ⊢ ↑(c h z t r d i q).tail.total.value = 0
  · simp [MaSum4.value_eq, hE, on]
  --> on : ¬(J h z i q).Z.on = 0
  --> ⊢ ↑(c h z t r d i q).tail.total.value = ∑ x ∈ range K.many, ↑r ^ x * (J h z i q).sum3 (F h z) X x
  simp [MaSum4.cast X.N.S, hE, on, MaTail.weight_eq, MaTail.square_eq, MaPow.cast, MaJob.sum3]
  sums j 4, U 0, T 0, d 0, e 0
  --> hF : ∀ (h z : ℕ), (F h z).P = T✝.P ∧ (F h z).h = h ∧ (F h z).z = z;  hK : K.P = T✝.P
  --> hj : j✝ < K.many
  --> H : ∀ (job h z q : ℕ), (J h z job q).Right (F h z) X M q → (F h z).Shadow K.P.tag ((J h z job q).share (F h z) X q j✝) (f job q)
  --> hE : ∀ (t r : ℕ) (d : Draw), T✝.run h z t r d = (E h z t r d).ok ∧ …
  --> this : (F h z).Shadow … (K.poly (F h z).inv (↑(F h z).z) j✝ - ∑ i ∈ range K.jobs, ∑ i_1 ∈ range 4, (J h z i i_1).share (F h z) X i_1 j✝) fun t => K.poly 2⁻¹ t j✝ - …
  --> lt : ∑ x ∈ range K.jobs, ∑ x_1 ∈ range 4, (c h z t r d✝ x x_1).value < 2 ^ 56
  --> o : (F h z).sub (∑ x ∈ range K.jobs, ∑ x_1 ∈ range 4, (c h z t r d✝ x x_1).value) (∑ x ∈ range K.many, (F h z).mul ((E h z t r d✝).Y.L.pow x) ((E h z t r d✝).poly x)) = 0
  --> a✝⁴ : j ∈ range K.many;  U : ℕ;  a✝³ : U ∈ (J h z i q).Z.all;  T : ℕ;  a✝² : T ∈ (J h z i q).Z.all
  --> d : X.N.S.Ix;  a✝¹ : d ∈ univ;  e : X.N.S.Ix;  a✝ : e ∈ univ  ⊢ (long)
  ring

namespace MaJob.Right
variable (o : J.Right F X M q)
include o

theorem apply {x v} (n i) (h : X.Vec1 F q τ x v) (H : n < J.stages ∧ i < J.applies n ∧ ∀ v : X.C.Ix, J.ax n i v = x v := by simp) :
    X.Vec2 F q ((0, 63, 63) + τ + (0, 0, 16)) (fun u => J.a n i u.1 u.2) fun t => Bmat X.B *ᵥ v t := fun u =>
  (Shadow.total fun v => (Shadow.entry X u.2 u.1 v).mul (h v)).congr (by simp only [o.a H.1 H.2.1, H]) fun t => by
    --> ⊢ ∑ i, X.entry 2⁻¹ u.2.val u.1.val i.val * ((fun x => 1) i * v t i) = (fun i => (X.N.nu i.2.val)⁻¹) u * (fun t => Bmat X.B *ᵥ v t) t u
    simp [mulVec, dotProduct, Bmat, MaState.B, mul_sum, mul_assoc]

theorem gather {x v} (n i) (h : X.Vec2 F q τ x v)
    (H : n < J.stages ∧ i < J.gathers n ∧ ∀ (u : X.C.Ix) (s : X.N.S.Ix), J.gx n i u s = x (u, s) := by simp) :
    X.Vec1 F q (τ + (0, 63, 96)) (J.g n i ·) fun t => (Bmat X.B)ᵀ *ᵥ v t := by
  refine Vec.of (fun v => .total fun u => .total fun s => ((Shadow.mu X.N s.1).mul (.entry X s u v)).mul (h (u, s)))
    (by tags) (fun v t => ?_) (by simp [o.g H.1 H.2.1, H])
  --> h : X.Vec2 F q τ x v✝;  v : X.C.Ix;  t : ℝ
  --> ⊢ ∑ i, ∑ i_1, X.N.nu i_1.val ^ 2 * X.entry 2⁻¹ i_1.val i.val v.val * ((fun i => (X.N.nu i.2.val)⁻¹) (i, i_1) * v✝ t (i, i_1)) = 1 * ((Bmat X.B)ᵀ *ᵥ v✝ t) v
  simp only [mulVec, dotProduct, transpose_apply, Bmat, MaState.B, of_apply, Fintype.sum_prod_type]
  --> ⊢ ∑ x, ∑ x_1, X.N.nu x_1.val ^ 2 * X.entry 2⁻¹ x_1.val x.val v.val * ((X.N.nu x_1.val)⁻¹ * v✝ t (x, x_1)) = 1 * ∑ x, ∑ x_1, X.N.nu x_1.val * X.entry 2⁻¹ x_1.val x.val v.val * v✝ t (x, x_1)
  sums u 0, s 0
  --> u : X.C.Ix;  a✝¹ : u ∈ univ;  s : X.N.S.Ix;  a✝ : s ∈ univ
  --> ⊢ X.N.nu s.val ^ 2 * X.entry 2⁻¹ s.val u.val v.val * ((X.N.nu s.val)⁻¹ * v✝ t (u, s)) = 1 * (X.N.nu s.val * X.entry 2⁻¹ s.val u.val v.val * v✝ t (u, s))
  field_simp

theorem corner {x v} (n k) (h : X.Vec2 F q τ x v)
    (H : n < J.stages ∧ J.kind n = k ∧ k < M.many ∧ ∀ (u : X.C.Ix) (s : X.N.S.Ix), J.hx n u s = x (u, s) := by simp) :
    X.Vec2 F q (τ + (0, 365, 351)) (fun u => J.h n u.1 u.2) fun t => diagonal (fun u : X.C.Ix × X.N.S.Ix => iver (M.tile k u.1 ≤ M.level k u.2)) *ᵥ
      Hmat X.N.ten X.B (fun g => X.N.val (M.w k g)) *ᵥ v t := by
  refine Vec.of (fun i : X.C.Ix × X.N.S.Ix => .total fun g => .total fun l => (((Shadow.iver (M.tile k i.1 ≤ M.level k i.2)).mul (.mu X.N l.1)).mul
    (.entry X l g i.1)).mul <| .total fun u => .total fun r => (((Shadow.inv_mu X.N l).mul (.inv_mu X.N i.2)).mul (.bar X.N l u r i.2)).mul <|
    .total fun y => ((Shadow.num X.N (M.w k g)).mul (.entry X u g y)).mul (h (y, r))) (by tags) (fun i t => ?_)
    (by simp [o.h H.1 H.2.1 H.2.2.1, MaState.mix, MaState.up, H])
  --> i : X.C.Ix × X.N.S.Ix;  t : ℝ
  --> ⊢ ∑ i_1, ∑ i_2, iver (M.tile k i.1.val ≤ M.level k i.2.val) * X.N.nu i_2.val ^ 2 * X.entry 2⁻¹ i_2.val i_1.val i.1.val * ∑ i_3, ∑ i_4, (X.N.nu i_2.val ^ 2)⁻¹ * (X.N.nu i.2.val ^ 2)⁻¹ * X.N.bar 2⁻¹ i_2.val i_3.val i_4.val i.2.val * ∑ i, X.N.val (M.w k i_1.val) * X.entry 2⁻¹ i_3.val i_1.val i.val * ((fun i => (X.N.nu i.2.val)⁻¹) (i, i_4) * v t (i, i_4)) = (X.N.nu i.2.val)⁻¹ * (… *ᵥ …) i
  simp only [mulVec_diagonal]
  --> ⊢ ∑ x, ∑ x_1, … * X.N.nu x_1.val ^ 2 * X.entry 2⁻¹ x_1.val x.val i.1.val * ∑ x_2, ∑ x_3, (X.N.nu x_1.val ^ 2)⁻¹ * (X.N.nu i.2.val ^ 2)⁻¹ * X.N.bar 2⁻¹ x_1.val x_2.val x_3.val i.2.val * ∑ x_4, X.N.val (M.w k x.val) * X.entry 2⁻¹ x_2.val x.val x_4.val * ((X.N.nu x_3.val)⁻¹ * v t (x_4, x_3)) = (X.N.nu i.2.val)⁻¹ * (iver (M.tile k i.1.val ≤ M.level k i.2.val) * (… *ᵥ v t) i)
  simp only [Hmat, MaNet.ten, mulVec, dotProduct, MaState.B, of_apply, Fintype.sum_prod_type, X.entry_comm _ _ i.1]
  --> ⊢ … = (X.N.nu i.2.val)⁻¹ * (… * ∑ x, ∑ x_1, (∑ x_2, ∑ x_3, X.N.bar 2⁻¹ x_2.val x_3.val x_1.val i.2.val / (X.N.nu x_2.val * X.N.nu x_3.val * X.N.nu x_1.val * X.N.nu i.2.val) * ∑ x_4, X.N.nu x_2.val * X.entry 2⁻¹ x_2.val x_4.val i.1.val * X.N.val (M.w k x_4.val) * (X.N.nu x_3.val * X.entry 2⁻¹ x_3.val x_4.val x.val)) * v t (x, x_1))
  sums y 4, r 3, l 1, u 1, g 0
  --> y : X.C.Ix;  a✝⁴ : y ∈ univ;  r : X.N.S.Ix;  a✝³ : r ∈ univ;  l : X.N.S.Ix;  a✝² : l ∈ univ
  --> u : X.N.S.Ix;  a✝¹ : u ∈ univ;  g : X.C.Ix;  a✝ : g ∈ univ  ⊢ (long)
  field_simp [X.N.nu_ne]

end MaJob.Right
end Ice
end
end

section -- Ice.MaExact
/-! Stage 1: all the traces of TwoD.lean, exactly (owner: helper6). -/

noncomputable section
namespace Ice
open Finset Matrix MaField
open scoped Bindings

theorem MaNorms.spec {X : MaState} (Z : MaNorms) (h : Z.Q.X = X) :
    Z.z00 = Ice.z00 (fun u : X.C.Ix => Z.c u) ∧ Z.z10 = Ice.z10 X.B fun u => Z.c u := by
  simp only [z00_eq, z10_eq, c2_eq, h, ite_mul, zero_mul, MaSpace.sum_has, MaSpace.Ix.has, if_false, Z.Q.sq_spec h, Ice.z00, Ice.z10]
  --> ⊢ ∑ x, Z.c x.val ^ 2 * Z.c x.val ^ 2 = ∑ x, Z.c x.val ^ 4 ∧ ∑ x, Z.c x.val ^ 2 * ∑ x_1, Z.c x_1.val ^ 2 * ∑ s, X.B s x x_1 ^ 2 = ∑ x, ∑ x_1, ∑ x_2, (Z.c x_1.val * X.B x x_1 x_2 * Z.c x_2.val) ^ 2
  exact ⟨by (sums u 0); ring, by (sums s 2, u 0, v 0); /-> s : X.N.S.Ix;  a✝² : s ∈ univ;  u : X.C.Ix;  a✝¹ : u ∈ univ;  v : X.C.Ix;  a✝ : v ∈ univ  ⊢ Z.c u.val ^ 2 * (Z.c v.val ^ 2 * X.B s u v ^ 2) = (Z.c u.val * X.B s u v * Z.c v.val) ^ 2 -/ ring⟩

section
variable {σ χ κ : Type*} [Fintype σ] [DecidableEq σ] [Fintype χ] [DecidableEq χ] [Fintype κ] (B : σ → Matrix χ χ ℝ) (c : χ → ℝ)

theorem z11_eq_dot (a) : z11 a B c = ∑ i, ∑ y, c y * B i.2 y i.1 * c i.1 * (Hmat a B c * Vmat B c) i y := by
  trans ∑ l, ∑ u, ∑ r, ∑ d, ∑ x, ∑ y, ∑ b, ∑ g, a l u r d * (B l x g * c g * (B u g b * c b) * (B r b y * c y) * (B d y x * c x))
  --> ⊢ z11 a B c = ∑ l, ∑ u, ∑ r, ∑ d, ∑ x, ∑ y, ∑ b, ∑ g, a l u r d * (B l x g * c g * (B u g b * c b) * (B r b y * c y) * (B d y x * c x))
  · simp only [z11, trace, Matrix.diag, mul_apply (N := _ * _), mul_diagonal]
    --> ⊢ ∑ x, ∑ x_1, ∑ x_2, ∑ x_3, a x x_1 x_2 x_3 * ∑ i, ∑ x_4, (∑ x_5, (∑ x_6, B x i x_6 * c x_6 * (B x_1 x_6 x_5 * c x_5)) * (B x_2 x_5 x_4 * c x_4)) * (B x_3 x_4 i * c i) = …
    simp only [mul_sum, sum_mul]
  --> ⊢ ∑ l, ∑ u, ∑ r, ∑ d, ∑ x, ∑ y, ∑ b, ∑ g, a l u r d * (B l x g * c g * (B u g b * c b) * (B r b y * c y) * (B d y x * c x)) = …
  trans ∑ x, ∑ d, ∑ y, ∑ b, ∑ r, ∑ l, ∑ u, ∑ g, c y * B d y x * c x * (a l u r d * (B l x g * c g * B u g b) * (c b * B r b y))
  --> ⊢ … = ∑ x, ∑ d, ∑ y, ∑ b, ∑ r, ∑ l, ∑ u, ∑ g, c y * B d y x * c x * (a l u r d * (B l x g * c g * B u g b) * (c b * B r b y))
  · sums x 4, d 3, y 3, b 3, r 2, l 0, u 0, g 0
    --> x : χ;  a✝⁷ : x ∈ univ;  d : σ;  a✝⁶ : d ∈ univ;  y : χ;  a✝⁵ : y ∈ univ;  b : χ;  a✝⁴ : b ∈ univ
    --> r : σ;  a✝³ : r ∈ univ;  l : σ;  a✝² : l ∈ univ;  u : σ;  a✝¹ : u ∈ univ;  g : χ;  a✝ : g ∈ univ
    --> ⊢ a l u r d * (B l x g * c g * (B u g b * c b) * (B r b y * c y) * (B d y x * c x)) = c y * B d y x * c x * (a l u r d * (B l x g * c g * B u g b) * (c b * B r b y))
    ring
  --> ⊢ ∑ x, ∑ d, ∑ y, ∑ b, ∑ r, ∑ l, ∑ u, ∑ g, c y * B d y x * c x * (a l u r d * (B l x g * c g * B u g b) * (c b * B r b y)) = …
  · simp only [mul_apply, Hmat, Vmat, of_apply, Fintype.sum_prod_type, mul_sum, sum_mul]

theorem Cuts.sq {k x w} (h : Cuts k x x fun _ : χ => w) (M : Matrix κ χ ℝ) :
    HasCoef k (fun t => ∑ q ∈ range 4, M *ᵥ x q t ⬝ᵥ M *ᵥ x q t) (frob2 M * w) := by
  simpa only [frob2, _root_.sq, sum_mul] using h.dot M M

end

theorem MaState.cuts_all (X : MaState) : Cuts 0 (X.cut X.C.most) (X.cut X.C.most) fun _ => 1 := by
  simpa [MaSpace.Ix.lt_most] using X.cuts X.C.most

namespace MaExact
attribute [local simp] run_eq run_one_eq run_w_eq run_one_x_eq run_one_ax_eq run_one_V_eq run_one_g_eq MaKey.Is MaJob.share
variable (E : MaExact) {X : MaState}

def corner (X : MaState) (u : X.C.Ix) : ℝ := X.N.val (E.c u)

theorem weight (F : MaField) (u : E.X.C.Ix) : F.Shadow (0, 79, 41) (F.num (E.c u)) fun _ => E.corner E.X u := .num ..

theorem proved : E.K.Proved E.X E.M E.run_F E.run_one_J := E.T.proved E.run_E E.run_one_res

variable {h z q : ℕ}

theorem Vx (o : (E.run_one_J h z 0 q).Right (E.run_F h z) E.X E.M q) :
    E.X.Vec2 (E.run_F h z) q (E.X.C.most, 142, 121) (fun i => E.run_one_V h z q 0 i.1 i.2)
      fun t => Vmat E.X.B (E.corner _) *ᵥ E.X.cut E.X.C.most q t := by
  simpa [Vmat_eq] using (o.apply 0 0 (E.X.cut_vec _ q E.X.C.most)).diag (E.weight _ ·.1)

theorem corner_eq : (fun g : E.X.C.Ix => E.X.N.val (E.c g)) = E.corner E.X := rfl

theorem z20_spec (h : E.X = X) : E.z20 = Ice.z20 X.B (E.corner X) := by
  subst h
  --> ⊢ E.z20 = z20 E.X.B (E.corner E.X)
  rw [z20_eq, ← mul_one (Ice.z20 ..)]
  --> ⊢ E.K.coef 0 0 = z20 E.X.B (E.corner E.X) * 1
  refine E.proved.one 0 0 (by simp; grind) (E.X.cuts_all.sq _) fun h z q o => ?_
  --> h z q : ℕ;  o : (E.run_one_J h z 0 q).Right (E.run_F h z) E.X E.M q
  --> ⊢ (E.run_F h z).Shadow E.K.P.tag ((E.run_one_J h z 0 q).share (E.run_F h z) E.X q 0) fun t => ((Vmat E.X.B (E.corner E.X))ᵀ * Vmat E.X.B (E.corner E.X)) *ᵥ E.X.cut E.X.C.most q t ⬝ᵥ ((Vmat E.X.B (E.corner E.X))ᵀ * Vmat E.X.B (E.corner E.X)) *ᵥ E.X.cut E.X.C.most q t
  have v := o.gather 0 0 ((E.Vx o).diag (E.weight _ ·.1))
  --> v : E.X.Vec1 (E.run_F h z) q ((0, 79, 41) + (E.X.C.most, 142, 121) + (0, 63, 96)) (fun x => (E.run_one_J h z 0 q).g 0 0 x.val) fun t => (Bmat E.X.B)ᵀ *ᵥ (diagonal fun x => E.corner E.X x.1) *ᵥ Vmat E.X.B (E.corner E.X) *ᵥ E.X.cut E.X.C.most q t
  have := E.degree
  --> this : 2 * E.X.C.most ≤ E.P.degree
  simpa [Vmat_eq, ← mulVec_mulVec] using (v.dot1 v).mono (τ := E.K.P.tag) (by tags)

theorem z11_spec (h : E.X = X) : E.z11 = Ice.z11 X.N.ten X.B (E.corner X) := by
  subst h
  --> ⊢ E.z11 = z11 E.X.N.ten E.X.B (E.corner E.X)
  rw [z11_eq, E.proved.one 1 0 (by simp; grind) (E.X.cuts_all.dot (Vmat E.X.B (E.corner _) * diagonal (E.corner E.X))
    (Hmat E.X.N.ten E.X.B (E.corner _) * Vmat E.X.B (E.corner _))) fun h z q o => ?_]
  swap
  --> h z q : ℕ;  o : (E.run_one_J h z 0 q).Right (E.run_F h z) E.X E.M q
  --> ⊢ (E.run_F h z).Shadow E.K.P.tag ((E.run_one_J h z 0 q).share (E.run_F h z) E.X q 1) fun t => (Vmat E.X.B (E.corner E.X) * diagonal (E.corner E.X)) *ᵥ E.X.cut E.X.C.most q t ⬝ᵥ (Hmat E.X.N.ten E.X.B (E.corner E.X) * Vmat E.X.B (E.corner E.X)) *ᵥ E.X.cut E.X.C.most q t
  · have v := o.corner 0 0 (E.Vx o)
    --> v : E.X.Vec2 (E.run_F h z) q ((E.X.C.most, 142, 121) + (0, 365, 351)) (fun u => (E.run_one_J h z 0 q).h 0 u.1.val u.2.val) fun t => (diagonal fun u => iver (E.M.tile 0 u.1.val ≤ E.M.level 0 u.2.val)) *ᵥ (Hmat E.X.N.ten E.X.B fun g => E.X.N.val (E.M.w 0 g.val)) *ᵥ Vmat E.X.B (E.corner E.X) *ᵥ E.X.cut E.X.C.most q t
    have u := (o.apply 0 1 ((E.X.cut_vec _ q E.X.C.most).diag (E.weight _))).diag (E.weight _ ·.1)
    --> u : (E.run_F h z).Vec (fun i => On2 q i.1.val i.2.val) (fun i => (E.X.N.nu i.2.val)⁻¹) ((0, 79, 41) + ((0, 63, 63) + ((0, 79, 41) + (E.X.C.most, 0, 1)) + (0, 0, 16))) (fun i => (E.run_F h z).mul ((E.run_F h z).num (E.c i.1.val)) ((E.run_one_J h z 0 q).a 0 1 i.1.val i.2.val)) fun t => (diagonal fun x => E.corner E.X x.1) *ᵥ Bmat E.X.B *ᵥ diagonal (E.corner E.X) *ᵥ E.X.cut E.X.C.most q t
    have := E.degree
    --> this : 2 * E.X.C.most ≤ E.P.degree
    simpa [Vmat_eq, corner_eq, ← mulVec_mulVec] using (u.dot2 v).mono (τ := E.K.P.tag) (by tags)
  --> ⊢ ∑ r, ∑ i, (Vmat E.X.B (E.corner E.X) * diagonal (E.corner E.X)) r i * (Hmat E.X.N.ten E.X.B (E.corner E.X) * Vmat E.X.B (E.corner E.X)) r i * 1 = z11 E.X.N.ten E.X.B (E.corner E.X)
  · rw [z11_eq_dot]
    --> ⊢ … = ∑ i, ∑ y, E.corner E.X y * E.X.B i.2 y i.1 * E.corner E.X i.1 * (Hmat E.X.N.ten E.X.B (E.corner E.X) * Vmat E.X.B (E.corner E.X)) i y
    sums i 0, y 0
    --> i : E.X.C.Ix × E.X.N.S.Ix;  a✝¹ : i ∈ univ;  y : E.X.C.Ix;  a✝ : y ∈ univ
    --> ⊢ … i y * … * 1 = E.corner E.X y * E.X.B i.2 y i.1 * E.corner E.X i.1 * (Hmat E.X.N.ten E.X.B (E.corner E.X) * Vmat E.X.B (E.corner E.X)) i y
    rw [mul_diagonal, (E.X.B_symm _).apply, Vmat, of_apply]; /-> ⊢ E.corner E.X i.1 * E.X.B i.2 i.1 y * E.corner E.X y * (Hmat E.X.N.ten E.X.B (E.corner E.X) * of fun x y => E.corner E.X x.1 * E.X.B x.2 x.1 y) i y * 1 = E.corner E.X y * E.X.B i.2 i.1 y * E.corner E.X i.1 * (Hmat E.X.N.ten E.X.B (E.corner E.X) * of fun x y => E.corner E.X x.1 * E.X.B x.2 x.1 y) i y -/ ring

theorem z21_spec (h : E.X = X) (up : E.upper ≠ 0) : E.z21 = Ice.z21 X.N.ten X.B (E.corner X) := by
  subst h
  --> ⊢ E.z21 = z21 E.X.N.ten E.X.B (E.corner E.X)
  rw [z21_eq, if_neg up, ← mul_one (Ice.z21 ..)]
  --> ⊢ E.K.coef 2 0 = z21 E.X.N.ten E.X.B (E.corner E.X) * 1
  refine E.proved.one 2 0 (by simp [up]) (E.X.cuts_all.sq _) fun h z q o => ?_
  --> h z q : ℕ;  o : (E.run_one_J h z 0 q).Right (E.run_F h z) E.X E.M q
  --> ⊢ (E.run_F h z).Shadow E.K.P.tag ((E.run_one_J h z 0 q).share (E.run_F h z) E.X q 2) fun t => (Hmat E.X.N.ten E.X.B (E.corner E.X) * Vmat E.X.B (E.corner E.X)) *ᵥ E.X.cut E.X.C.most q t ⬝ᵥ (Hmat E.X.N.ten E.X.B (E.corner E.X) * Vmat E.X.B (E.corner E.X)) *ᵥ E.X.cut E.X.C.most q t
  have v := o.corner 0 0 (E.Vx o)
  --> v : E.X.Vec2 (E.run_F h z) q ((E.X.C.most, 142, 121) + (0, 365, 351)) (fun u => (E.run_one_J h z 0 q).h 0 u.1.val u.2.val) fun t => (diagonal fun u => iver (E.M.tile 0 u.1.val ≤ E.M.level 0 u.2.val)) *ᵥ (Hmat E.X.N.ten E.X.B fun g => E.X.N.val (E.M.w 0 g.val)) *ᵥ Vmat E.X.B (E.corner E.X) *ᵥ E.X.cut E.X.C.most q t
  have := E.degree
  --> this : 2 * E.X.C.most ≤ E.P.degree
  simpa [corner_eq] using (v.dot2 v).mono (τ := E.K.P.tag) (by tags)

theorem z22_spec (h : E.X = X) (up : E.upper ≠ 0) : E.z22 = Ice.z22 X.N.ten X.B (E.corner X) := by
  subst h
  --> ⊢ E.z22 = z22 E.X.N.ten E.X.B (E.corner E.X)
  have c := E.G.cuts E.G_X_eq
  --> c : Cuts 0 (MaSlots.cut E.X E.G) (MaSlots.cut E.X E.G) fun i => 2 * iver (E.G.Has i.1.val i.2.val)
  simp [MaSlots.Has, up] at c
  --> c : Cuts 0 (MaSlots.cut E.X E.G) (MaSlots.cut E.X E.G) fun i => 2
  rw [z22_eq, if_neg up, div_eq_iff (by simp)]
  --> ⊢ E.K.coef 3 0 = z22 E.X.N.ten E.X.B (E.corner E.X) * 2
  refine E.proved.one 3 1 (by simp [up]; omega) (c.sq _) fun h z q o => ?_
  --> h z q : ℕ;  o : (E.run_one_J h z 1 q).Right (E.run_F h z) E.X E.M q
  --> ⊢ (E.run_F h z).Shadow E.K.P.tag ((E.run_one_J h z 1 q).share (E.run_F h z) E.X q 3) fun t => (Hmat E.X.N.ten E.X.B (E.corner E.X) * Hmat E.X.N.ten E.X.B (E.corner E.X)) *ᵥ MaSlots.cut E.X E.G q t ⬝ᵥ (Hmat E.X.N.ten E.X.B (E.corner E.X) * Hmat E.X.N.ten E.X.B (E.corner E.X)) *ᵥ MaSlots.cut E.X E.G q t
  have v := o.corner 1 0 (o.corner 0 0 (E.G.cut_vec E.G_X_eq _ q))
  simpa [corner_eq] using (v.dot2 v).mono (τ := E.K.P.tag) (by tags)

theorem cert (h : E.X = X) (pos : 0 < E.z11) : Cert X.N.ten X.B (E.corner X) := ⟨X.N.D4_ten, X.B_symm, E.z11_spec h ▸ pos⟩

end MaExact
end Ice
end
end

section -- Ice.MaTraces
/-! Stage 2: comp/MaTraces.py certifies the traces of Traces.lean (owner: helper6).  The result is `MaTraces.spec`. -/

noncomputable section
namespace Ice.MaTraces
open Finset Matrix MaField
open scoped Bindings

variable (E : MaTraces) {ι : Type} [Fintype ι] [DecidableEq ι] {F : MaField} {h z job q : ℕ} {τ : Tag}

def W (X : MaState) (j : ℕ) (u : X.C.Ix) : ℝ := X.N.val (E.w j u)

def traces (X : MaState) : Traces X.N.S.Ix X.C.Ix :=
  let w := E.W X
  ⟨X.N.ten, X.B, w 0, w 1, w 2, w 3, w 4, w 5, w 6, w 7, w 8, w 9, w 10, w 11, w 12, w 13, w 14, w 15, w 16,
    fun i => E.cls i.1 i.2, fun j c => X.N.val (E.k j c), fun j c e => X.N.val (E.K j c e)⟩

def grams (X : MaState) (j : ℕ) : ℝ :=
  let w i (u : X.C.Ix) := X.N.val (E.gw j i u)
  gramTrace X.B (w 0) (w 1) (w 2) (w 3) fun s => X.N.val (E.beta j s)

def gram0 (X : MaState) :=
  (Vmat X.B (X.N.val <| E.gw 0 1 ·))ᵀ * diagonal (fun i : X.C.Ix × X.N.S.Ix => X.N.val (E.beta 0 i.2)) * Vmat X.B (X.N.val <| E.gw 0 2 ·)

set_option quotPrecheck false
local notation "χ" => E.X.C.Ix
local notation "σ" => E.X.N.S.Ix
local notation "𝕋" => E.traces E.X
local notation "𝕨" => E.W E.X

/-! ### The four corner cuts of job B -/

def xi (n q : ℕ) (t : ℝ) (u : χ) : ℝ := iver (On1 q u) * chebC (E.exponent n (u / 4)) t

/-- After multiplying by `φ`, coefficient 0 pairs the cuts that are related by `m`. -/
def Meets (φ : ℝ → ℝ) (m : ℕ → ℕ → Prop) : Prop :=
  ∀ n k : Fin 4, Cuts 0 (E.xi n) (fun q t => φ t • E.xi k q t) fun _ => iver (m n k)

theorem meets {φ : ℝ → ℝ} {m c : ℕ → ℕ → Prop} [DecidableRel c]
    (H : ∀ e f, 0 < e ∧ e ≤ 5 * E.b ∧ f ≤ 5 * E.b → HasCoef 0 (fun t => φ t * (chebC e t * chebC f t)) (if c e f then 1 else 0))
    (hm : ∀ n < 4, ∀ k < 4, ∀ i < E.b, ∀ j < E.b, c (E.exponent n i) (E.exponent k j) ↔ m n k ∧ i = j) : E.Meets φ m := fun n k u v => by
  --> ⊢ HasCoef 0 (fun t => ∑ q ∈ range 4, E.xi (↑n) q t u * (fun q t => φ t • E.xi (↑k) q t) q t v) (if u = v then (fun x => iver (m ↑n ↑k)) u else 0)
  have lt (u : χ) : u / 4 < E.b := E.b_eq ▸ u.lt_most
  simp only [xi, mul_assoc, sum_passes, Pi.smul_apply]
  --> ⊢ HasCoef 0 (fun t => chebC (E.exponent (↑n) (u.val / 4)) t * φ t • (iver (On1 (↑(sector u.val)) v.val) * chebC (E.exponent (↑k) (v.val / 4)) t)) (if u = v then iver (m ↑n ↑k) else 0)
  refine ((H (E.exponent n (u / 4)) (E.exponent k (v / 4)) (by grind [exponent_eq, lt u, lt v])).smul (iver (sector v = sector u))).congr
    (fun t => by simp only [On1, sector_val]; ring) ?_
  --> ⊢ (iver (sector v.val = sector u.val) * if c (E.exponent (↑n) (u.val / 4)) (E.exponent (↑k) (v.val / 4)) then 1 else 0) = if u = v then iver (m ↑n ↑k) else 0
  simp only [iver, sector, Fin.ext_iff, MaSpace.Ix.ext_iff]
  --> ⊢ ((if v.val % 4 = u.val % 4 then 1 else 0) * …) = if u.val = v.val then if m ↑n ↑k then 1 else 0 else 0
  have := hm n n.2 k k.2 _ (lt u) _ (lt v)
  --> this : c (E.exponent (↑n) (u.val / 4)) (E.exponent (↑k) (v.val / 4)) ↔ m ↑n ↑k ∧ u.val / 4 = v.val / 4
  clear * - this
  grind

theorem meets0 : E.Meets (fun _ => 1) Eq := E.meets (c := Eq) (fun e f h => by simpa using HasCoef.orth h.1 f) (by grind (splits := 30) [exponent_eq])

theorem meets3 (j) (hj : j = 6 ∨ j = 7) : E.Meets (chebC (j * E.b + 1)) fun n k => n + k + 2 = j ∧ n ≠ k :=
  E.meets (fun e f h => .triple (by grind)) (by obtain rfl | rfl := hj <;> intros <;> simp only [exponent_eq] <;> split_ifs <;> omega)

def lin (A B : Matrix ι χ ℝ) (a : ℕ → χ → ℝ) (q : ℕ) (t : ℝ) : ι → ℝ := ∑ n : Fin 4, ((if n = 0 then A else B) * diagonal (a n)) *ᵥ E.xi n q t

theorem Meets.dot {E : MaTraces} {φ m} (h : E.Meets φ m) (a a') (p : ι → ℝ) (A B A' B') :
    HasCoef 0 (fun t => ∑ q ∈ range 4, φ t * (E.lin A B a q t ⬝ᵥ diagonal p *ᵥ E.lin A' B' a' q t))
      (∑ n : Fin 4, ∑ k : Fin 4, iver (m n k) * wdot p (a n * a' k) (if n = 0 then A else B) (if k = 0 then A' else B')) := by
  refine (HasCoef.sum univ fun n => .sum univ fun k => (h n k).dot ((if n = 0 then A else B) * diagonal (a n))
    (diagonal p * ((if k = 0 then A' else B') * diagonal (a' k)))).congr (fun t => ?_) ?_
  --> t : ℝ
  --> ⊢ ∑ i, ∑ i_1, ∑ q ∈ range 4, ((if i = 0 then A else B) * diagonal (a ↑i)) *ᵥ E.xi (↑i) q t ⬝ᵥ (diagonal p * ((if i_1 = 0 then A' else B') * diagonal (a' ↑i_1))) *ᵥ φ t • E.xi (↑i_1) q t = …
  · simp only [lin, ↓sum_dotProduct, mulVec_sum, dotProduct_sum, mulVec_smul, dotProduct_smul, mulVec_mulVec]
    --> ⊢ ∑ x, ∑ x_1, ∑ x_2 ∈ range 4, φ t • (((if x = 0 then A else B) * diagonal (a ↑x)) *ᵥ E.xi (↑x) x_2 t ⬝ᵥ (diagonal p * ((if x_1 = 0 then A' else B') * diagonal (a' ↑x_1))) *ᵥ E.xi (↑x_1) x_2 t) = ∑ x ∈ range 4, φ t * ∑ x_1, ∑ i, … *ᵥ E.xi (↑i) x t ⬝ᵥ (diagonal p * ((if x_1 = 0 then A' else B') * diagonal (a' ↑x_1))) *ᵥ E.xi (↑x_1) x t
    sums q 2, k 1, n 0
    --> q : ℕ;  a✝² : q ∈ range 4;  k : Fin 4;  a✝¹ : k ∈ univ;  n : Fin 4;  a✝ : n ∈ univ
    --> ⊢ φ t • (((if n = 0 then A else B) * diagonal (a ↑n)) *ᵥ E.xi (↑n) q t ⬝ᵥ (diagonal p * ((if k = 0 then A' else B') * diagonal (a' ↑k))) *ᵥ E.xi (↑k) q t) = φ t * ((if n = 0 then A else B) * diagonal (a ↑n)) *ᵥ E.xi (↑n) q t ⬝ᵥ (diagonal p * ((if k = 0 then A' else B') * diagonal (a' ↑k))) *ᵥ E.xi (↑k) q t
    rfl
  --> ⊢ ∑ i, ∑ i_1, ∑ r, ∑ i_2, ((if i = 0 then A else B) * diagonal (a ↑i)) r i_2 * (diagonal p * ((if i_1 = 0 then A' else B') * diagonal (a' ↑i_1))) r i_2 * iver (m ↑i ↑i_1) = ∑ n, …
  · simp only [wdot, mul_diagonal, diagonal_mul, Pi.mul_apply]
    --> ⊢ ∑ x, ∑ x_1, ∑ x_2, ∑ x_3, (if x = 0 then A else B) x_2 x_3 * a (↑x) x_3 * (p x_2 * ((if x_1 = 0 then A' else B') x_2 x_3 * a' (↑x_1) x_3)) * iver (m ↑x ↑x_1) = ∑ x, ∑ x_1, iver (m ↑x ↑x_1) * ∑ x_2, ∑ x_3, p x_2 * (a (↑x) x_3 * a' (↑x_1) x_3) * ((if x = 0 then A else B) x_2 x_3 * (if x_1 = 0 then A' else B') x_2 x_3)
    sums n 0, k 0, i 0, j 0
    --> n : Fin 4;  a✝³ : n ∈ univ;  k : Fin 4;  a✝² : k ∈ univ;  i : ι;  a✝¹ : i ∈ univ;  j : E.X.C.Ix
    --> a✝ : j ∈ univ
    --> ⊢ (if n = 0 then A else B) i j * a (↑n) j * (p i * ((if k = 0 then A' else B') i j * a' (↑k) j)) * iver (m ↑n ↑k) = iver (m ↑n ↑k) * (p i * (a (↑n) j * a' (↑k) j) * ((if n = 0 then A else B) i j * (if k = 0 then A' else B') i j))
    ring

def x (q : ℕ) (t : ℝ) : χ → ℝ := diagonal (𝕨 11) *ᵥ E.xi 1 q t + diagonal (𝕨 12) *ᵥ E.xi 2 q t + diagonal (𝕨 13) *ᵥ E.xi 3 q t

def ws (n : ℕ) := 𝕨 (10 + n)

def vs (n : ℕ) := if n = 0 then 𝕨 14 else if n = 3 then 𝕨 15 else 0

theorem lin_ws (A B : Matrix ι χ ℝ) (t) : E.lin A B E.ws q t = A *ᵥ diagonal (𝕨 10) *ᵥ E.xi 0 q t + B *ᵥ E.x q t := by
  simp [lin, x, ws, Fin.sum_univ_four, mulVec_add, add_assoc]

theorem lin_vs (A : Matrix ι χ ℝ) (t) : E.lin A A E.vs q t = A *ᵥ (diagonal (𝕨 14) *ᵥ E.xi 0 q t + diagonal (𝕨 15) *ᵥ E.xi 3 q t) := by
  simp [lin, vs, Fin.sum_univ_four, mulVec_add]

/-! ### Jobs A and B, and the Gram traces -/

attribute [local simp] run_eq run_one_eq run_wn_eq run_gn_eq run_bn_eq run_kn_eq run_at_eq run_row_eq run_cut_eq run_x_eq run_dual_eq
  run_piece_eq run_one_applies_eq run_one_gathers_eq run_one_kind_eq run_one_ax0_eq run_one_hx0_eq run_one_gx0_eq run_one_ax1_eq
  run_one_y1_eq run_one_hx1_eq run_one_gx1_eq run_one_ax2_eq run_one_y2_eq run_one_Mx_eq run_one_Ex_eq run_one_term1_eq run_one_termB_eq
  run_one_term2_eq MaKey.Is MaJob.share

theorem proved {k} : E.Q.Proved E.X E.M E.run_F E.run_one_J k := E.test.proved E.run_E E.run_one_res

theorem at1 (j) (u : χ) : F.Shadow (0, 79, 41) (F.num (E.w j u)) fun _ => 𝕨 j u := .num ..

theorem at2 (j) (i : χ × σ) : F.Shadow (0, 79, 41) (F.num (E.w j i.1)) fun _ => 𝕨 j i.1 := .num ..

theorem row (j) (i : χ × σ) : F.Shadow (0, 158, 82) (F.mul (F.num (E.w 7 i.1)) (F.num (E.k j (E.cls i.1 i.2)))) fun _ => (𝕋).row j i :=
  ((E.at2 7 i).mul (.num E.X.N _)).congr (cast_mul ..).symm fun _ => mul_comm ..

theorem xi_vec (F q n) : E.X.Vec1 F q (5 * E.b, 0, 1) (fun u => F.cheb (E.exponent n (u / 4))) (E.xi n q) := fun u => by
  --> ⊢ F.Shadow (5 * E.b, 0, 1) (iver ((fun u => On1 q u.val) u) * ↑((fun u => F.cheb (E.exponent n (u.val / 4))) u)) fun t => (fun x => 1) u * E.xi n q t u
  simpa [xi] using (Shadow.iver (F := F) (On1 q u)).mul (.cheb (by grind [exponent_eq, b_eq, u.lt_most] : E.exponent n (u / 4) ≤ 5 * E.b))

abbrev mask (k : ℕ) := diagonal fun i : χ × σ => (iver (E.M.tile k i.1 ≤ E.M.level k i.2) : ℝ)

theorem mask_zero : E.mask 0 = 1 := by simp [mask, fun u : χ => ((default : σ).all (u.all E.rows)).1]

theorem row_mask (j k v) (hj : j = 0 ∧ k = 1 ∨ j = 3 ∧ k = 1 ∨ j = 1 ∧ k = 2) :
    diagonal ((𝕋).row j) *ᵥ E.mask k *ᵥ v = diagonal ((𝕋).row j) *ᵥ v := by
  ext i
  --> i : E.X.C.Ix × E.X.N.S.Ix
  --> ⊢ (diagonal ((E.traces E.X).row j) *ᵥ E.mask k *ᵥ v) i = (diagonal ((E.traces E.X).row j) *ᵥ v) i
  obtain h | h : E.M.tile k i.1 ≤ E.M.level k i.2 ∨ E.k j (E.cls i.1 i.2) = 0 := by have := i.2.all (i.1.all E.rows); /-> this : E.M.tile 0 i.1.val = 0 ∧ (E.M.tile 1 i.1.val ≤ E.M.level 1 i.2.val ∨ E.k 0 (E.cls i.1.val i.2.val) = 0 ∧ E.k 3 (E.cls i.1.val i.2.val) = 0) ∧ (E.M.tile 2 i.1.val ≤ E.M.level 2 i.2.val ∨ E.k 1 (E.cls i.1.val i.2.val) = 0) ∧ E.cls i.1.val i.2.val / 3 = E.cls i.1.val 0 / 3 -/ grind
  all_goals simp [mulVec_diagonal, h, Traces.row, traces, MaNet.val_eq]

abbrev Right (h z job q : ℕ) := (E.run_one_J h z job q).Right (E.run_F h z) E.X E.M q

abbrev Share (h z job q j : ℕ) := (E.run_F h z).Shadow E.Q.P.tag ((E.run_one_J h z job q).share _ E.X q j)

theorem delta {J : MaJob} {x v} (o : J.Right F E.X E.M q) (n k) (V : E.X.Vec2 F q τ x v)
    (H : (n + 1 < J.stages ∧ 0 < J.gathers n ∧ 0 < J.applies (n + 1)) ∧ J.kind n = k ∧ k ≠ 0 ∧ k < 3 ∧ ∀ u : χ,
      J.ax (n + 1) 0 u = F.mul (F.num (E.w 5 u)) (J.g n 0 u) ∧ ∀ s : σ, J.hx n u s = x (u, s) ∧ J.gx n 0 u s = F.mul (F.num (E.w 16 u)) (x (u, s)) := by simp) :
    E.X.Vec2 F q (τ + (0, 365, 352)) (fun i => F.sub (J.h n i.1 i.2) (F.mul (F.num (E.w 16 i.1)) (J.a (n + 1) 0 i.1 i.2)))
      fun t => (𝕋).D *ᵥ v t + (E.mask k - 1) *ᵥ Hmat E.X.N.ten E.X.B (𝕨 4) *ᵥ v t := by
  have lt : n < J.stages := by omega
  refine Vec.of ((o.corner n k V (by simp [H, lt])).sub <| (o.apply (n + 1) 0
    ((o.gather n 0 (V.diag (E.at2 16)) (by simp [H, lt])).diag (E.at1 5)) (by simp [H])).diag (E.at2 16)) (by tags)
    (fun i t => congrArg _ (congrFun ?_ i)) fun _ => rfl
  --> i : E.X.C.Ix × E.X.N.S.Ix;  t : ℝ
  --> ⊢ (diagonal fun u => iver (E.M.tile k u.1.val ≤ E.M.level k u.2.val)) *ᵥ (Hmat E.X.N.ten E.X.B fun g => E.X.N.val (E.M.w k g.val)) *ᵥ v t - (diagonal fun i => E.W E.X 16 i.1) *ᵥ Bmat E.X.B *ᵥ diagonal (E.W E.X 5) *ᵥ (Bmat E.X.B)ᵀ *ᵥ (diagonal fun i => E.W E.X 16 i.1) *ᵥ v t = …
  simp only [M_w_eq, H, if_false, ← W.eq_1, Traces.D, traces, Vmat_eq, transpose_mul, diagonal_transpose, sub_mulVec, ← mulVec_mulVec, one_mulVec]
  --> ⊢ … *ᵥ (Hmat E.X.N.ten E.X.B fun g => E.W E.X 4 g) *ᵥ v t - … = … - (diagonal fun i => E.W E.X 16 i.1) *ᵥ Bmat E.X.B *ᵥ diagonal (E.W E.X 5) *ᵥ (Bmat E.X.B)ᵀ *ᵥ (diagonal fun i => E.W E.X 16 i.1) *ᵥ v t + (E.mask k *ᵥ Hmat E.X.N.ten E.X.B (E.W E.X 4) *ᵥ v t - Hmat E.X.N.ten E.X.B (E.W E.X 4) *ᵥ v t)
  abel

local macro "linear" : tactic => `(tactic| (
  intro
  simp only [mask_zero, lin_ws, lin_vs, Traces.R, Traces.M, Traces.F, Traces.FL, Traces.G, Traces.X, traces, M_w_eq, if_true, ← W.eq_1, Vmat_eq,
    transpose_mul, diagonal_transpose, ← mulVec_mulVec, mulVec_add, mulVec_sub, mulVec_smul, add_mulVec, sub_mulVec, smul_mulVec, one_mulVec] <;> module))

def formB (p : ι → ℝ) (L : Matrix ι (χ × σ) ℝ) (A B : Matrix ι χ ℝ) (q : ℕ) (t : ℝ) : ℝ :=
  E.lin (L * (𝕋).FL) (L * (𝕋).R) E.ws q t ⬝ᵥ diagonal p *ᵥ E.lin A B E.ws q t

def mainB (q : ℕ) (t : ℝ) : ℝ :=
  2⁻¹ * (chebC (6 * E.b + 1) t * E.formB 1 (Vmat E.X.B (𝕨 0))ᵀ ((2 : ℝ) • (diagonal (𝕨 5) * (Vmat E.X.B (𝕨 0))ᵀ * (𝕋).FL)) (𝕋).M q t) +
  (2 * (chebC (6 * E.b + 1) t * E.formB ((𝕋).row 3) 1 ((𝕋).D * diagonal ((𝕋).row 2) * (𝕋).FL) ((𝕋).D * diagonal ((𝕋).row 2) * (𝕋).R) q t) +
    chebC (7 * E.b + 1) t * E.formB ((𝕋).row 4) 1 (𝕋).FL (𝕋).R q t + E.formB ((𝕋).row 5) 1 (𝕋).FL (𝕋).R q t)

theorem jobB (o : E.Right h z 0 q) : E.Share h z 0 q 0 (E.mainB q) ∧ E.Share h z 0 q 1 (E.formB ((𝕋).row 6) 1 (𝕋).FL (𝕋).R q) ∧
    E.Share h z 0 q 2 fun t => 1 * (E.lin (𝕋).X (𝕋).X E.vs q t ⬝ᵥ diagonal 1 *ᵥ E.lin (𝕋).FL (𝕋).F E.ws q t) := by
  have c := E.xi_vec (E.run_F h z) q
  --> c : ∀ (n : ℕ), E.X.Vec1 (E.run_F h z) q (5 * E.b, 0, 1) (fun u => (E.run_F h z).cheb (E.exponent n (u.val / 4))) (E.xi n q)
  have half : (E.run_F h z).Shadow (0, 1, 0) ((E.run_F h z).half 1) fun _ => 2⁻¹ := by simpa using Shadow.dyadic (b := 0) 1 1 le_rfl (by simp)
  --> half : (E.run_F h z).Shadow (0, 1, 0) ↑((E.run_F h z).half 1) fun x => 2⁻¹
  have two := Shadow.nat (F := E.run_F h z) 1 2 le_rfl
  --> two : (E.run_F h z).Shadow (0, 0, 1) ↑2 fun x => ↑2
  have cheb (j) := Shadow.cheb (F := E.run_F h z) (le_refl (j * E.b + 1))
  --> cheb : ∀ (j : ℕ), (E.run_F h z).Shadow (j * E.b + 1, 0, 1) (↑((E.run_F h z).cheb (j * E.b + 1))) (chebC (j * E.b + 1))
  have x := ((((c 1).diag (E.at1 11)).add ((c 2).diag (E.at1 12))).add ((c 3).diag (E.at1 13))).congr (v := E.x q) fun _ => rfl
  have x' := ((c 0).diag (E.at1 14)).add ((c 3).diag (E.at1 15))
  have Cx := x.diag (E.at1 6)
  have Bx := o.apply 0 0 x
  --> Bx : E.X.Vec2 (E.run_F h z) q ((0, 63, 63) + ((((0, 79, 41) + (5 * E.b, 0, 1)) ⊔ ((0, 79, 41) + (5 * E.b, 0, 1)) + (0, 0, 1)) ⊔ ((0, 79, 41) + (5 * E.b, 0, 1)) + (0, 0, 1)) + (0, 0, 16)) (fun u => (E.run_one_J h z 0 q).a 0 0 u.1.val u.2.val) fun t => Bmat E.X.B *ᵥ E.x q t
  have Gx := o.gather 0 0 ((Bx.diag (E.at2 1)).diag (E.at2 0))
  --> Gx : E.X.Vec1 (E.run_F h z) q ((0, 79, 41) + ((0, 79, 41) + ((0, 63, 63) + ((((0, 79, 41) + (5 * E.b, 0, 1)) ⊔ ((0, 79, 41) + (5 * E.b, 0, 1)) + (0, 0, 1)) ⊔ ((0, 79, 41) + (5 * E.b, 0, 1)) + (0, 0, 1)) + (0, 0, 16))) + (0, 63, 96)) (fun x => (E.run_one_J h z 0 q).g 0 0 x.val) fun t => (Bmat E.X.B)ᵀ *ᵥ (diagonal fun i => E.W E.X 0 i.1) *ᵥ (diagonal fun i => E.W E.X 1 i.1) *ᵥ Bmat E.X.B *ᵥ E.x q t
  have GCx := o.gather 0 1 (((o.apply 0 1 Cx).diag (E.at2 1)).diag (E.at2 0))
  have H := (o.corner 0 0 (((o.apply 0 2 ((c 0).diag (E.at1 10))).diag (E.at2 3)).add (Bx.diag (E.at2 0)))).congr
    (v := E.lin (𝕋).FL (𝕋).F E.ws q) (by linear)
  have r := (H.sub ((o.apply 1 0 (((Gx.diag (E.at1 5)).add Cx).smul half)).diag (E.at2 1))).congr (v := E.lin (𝕋).FL (𝕋).R E.ws q) (by linear)
  have Xx := (((o.apply 0 3 (x'.diag (E.at1 0))).diag (E.at2 0)).add ((o.apply 0 4 (x'.diag (E.at1 3))).diag (E.at2 3))).congr
    (v := E.lin (𝕋).X (𝕋).X E.vs q) (by linear)
  have Mx := ((((((o.gather 1 2 (H.diag (E.at2 0))).sub (Gx.diag (E.at1 6))).smul two).sub GCx).diag (E.at1 5)).add (Cx.diag (E.at1 6))).congr
    (v := E.lin ((2 : ℝ) • (diagonal (𝕨 5) * (Vmat E.X.B (𝕨 0))ᵀ * (𝕋).FL)) (𝕋).M E.ws q) (by linear)
  have y := (((E.delta o 1 1 (r.diag (E.row 2))).diag (E.row 3)).smul (cheb 6)).smul two
  have main := ((o.gather 1 1 (r.diag (E.at2 0))).dot1 ((Mx.smul (cheb 6)).smul half)).add <|
    r.dot2 ((y.add ((r.diag (E.row 4)).smul (cheb 7))).add (r.diag (E.row 5)))
  have := E.degree.1
  --> this : 17 * E.b + 1 ≤ E.P.degree
  refine ⟨(main.mono (by tags)).congr (by simp) fun t => ?_, ((r.dot2 (r.diag (E.row 6))).mono (by tags)).congr (by simp) (by simp [formB]),
    ((Xx.dot2 H).mono (by tags)).congr (by simp) (by simp)⟩
  --> t : ℝ  ⊢ (long)
  simp only [mainB, formB, Matrix.one_mul, lin_ws, diagonal_one', one_mulVec, Vmat_eq, transpose_mul, diagonal_transpose, ← mulVec_mulVec]
  simp only [↓mulVec_add, sub_mulVec, mulVec_sub, one_mulVec, E.row_mask 3 1 _ (by simp), sub_self, add_zero, ↓dotProduct_add, dotProduct_smul]
  ring

theorem jobA : E.Q.Gives E.X E.M E.run_F E.run_one_J 0 1
    (2 * wsq ((𝕋).row 1) (fun i => if (𝕋).cls i = 0 then (𝕋).gA i.1 ^ 2 else 0) ((𝕋).D * diagonal ((𝕋).row 0) * (𝕋).D)) := by
  let A := (𝕋).D * diagonal ((𝕋).row 0) * (𝕋).D * diagonal fun i : χ × σ => 𝕨 8 i.1
  refine ⟨_, ((E.G.cuts E.G_X_eq).dot A (diagonal ((𝕋).row 1) * A)).congr (fun _ => rfl) ?_, fun h z q o => ?_⟩
  --> ⊢ ∑ r, ∑ i, A r i * (diagonal ((E.traces E.X).row 1) * A) r i * (2 * iver (E.G.Has i.1.val i.2.val)) = 2 * …
  · simp only [wsq, wdot, A, mul_diagonal, diagonal_mul]
    sums i 0, j 0
    --> i : E.X.C.Ix × E.X.N.S.Ix;  a✝¹ : i ∈ univ;  j : E.X.C.Ix × E.X.N.S.Ix;  a✝ : j ∈ univ  ⊢ (long)
    simp only [traces, cls_eq]
    split <;> simp [MaSlots.Has, field, *]
  --> h z q : ℕ;  o : (E.run_one_J h z 1 q).Right (E.run_F h z) E.X E.M q
  --> ⊢ (E.run_F h z).Shadow E.Q.P.tag ((E.run_one_J h z 1 q).share (E.run_F h z) E.X q 0) fun x => A *ᵥ MaSlots.cut E.X E.G q x ⬝ᵥ (diagonal ((E.traces E.X).row 1) * A) *ᵥ MaSlots.cut E.X E.G q x
  have y := E.delta o 1 2 ((E.delta o 0 1 ((E.G.cut_vec E.G_X_eq _ q).diag (E.at2 8))).diag (E.row 0))
  refine ((y.dot2 (y.diag (E.row 1))).mono (by tags)).congr (by simp) fun t => ?_
  --> t : ℝ  ⊢ (long)
  have m (j k) (hj : j = 0 ∧ k = 1 ∨ j = 1 ∧ k = 2) (u v) : diagonal ((𝕋).row j) *ᵥ (u + (E.mask k - 1) *ᵥ v) = diagonal ((𝕋).row j) *ᵥ u := by
    simp only [mulVec_add, sub_mulVec, mulVec_sub, one_mulVec, E.row_mask j k v (by omega), sub_self, add_zero]
  have s (p u v : χ × σ → ℝ) : u ⬝ᵥ diagonal p *ᵥ v = v ⬝ᵥ diagonal p *ᵥ u := by simp only [dotProduct, mulVec_diagonal]; (sums i 0); /-> i : E.X.C.Ix × E.X.N.S.Ix;  a✝ : i ∈ univ  ⊢ u i * (p i * v i) = v i * (p i * u i) -/ ring
  rw [m 1 2 (by simp), s, m 1 2 (by simp), m 0 1 (by simp)]
  --> ⊢ (E.traces E.X).D *ᵥ diagonal ((E.traces E.X).row 0) *ᵥ (E.traces E.X).D *ᵥ (diagonal fun i => E.W E.X 8 i.1) *ᵥ MaSlots.cut E.X E.G q t ⬝ᵥ diagonal ((E.traces E.X).row 1) *ᵥ (E.traces E.X).D *ᵥ diagonal ((E.traces E.X).row 0) *ᵥ (E.traces E.X).D *ᵥ (diagonal fun i => E.W E.X 8 i.1) *ᵥ MaSlots.cut E.X E.G q t = A *ᵥ MaSlots.cut E.X E.G q t ⬝ᵥ … *ᵥ MaSlots.cut E.X E.G q t
  simp only [A, ← mulVec_mulVec]

@[local simp] theorem sum3_zero {j} (hj : j < 3 ∨ 5 ≤ j) : (E.run_one_J h z job q).sum3 F E.X j = 0 := by
  simp [MaJob.sum3, show ¬(3 ≤ j ∧ j < 5) by omega]

theorem spill_coef (j) : HasCoef 0 (fun t => ∑ q ∈ range 4, E.formB ((𝕋).row j) 1 (𝕋).FL (𝕋).R q t) ((𝕋).spill j) := by
  refine (E.meets0.dot E.ws E.ws ((𝕋).row j) (𝕋).FL (𝕋).R (𝕋).FL (𝕋).R).congr (by simp [formB]) ?_
  --> ⊢ ∑ n, ∑ k, iver (↑n = ↑k) * wdot ((E.traces E.X).row j) (E.ws ↑n * E.ws ↑k) (if n = 0 then (E.traces E.X).FL else (E.traces E.X).R) (if k = 0 then (E.traces E.X).FL else (E.traces E.X).R) = (E.traces E.X).spill j
  simp [Fin.sum_univ_four, Traces.spill, wdot, sq, mul_add, add_mul, sum_add_distrib, add_assoc]
  rfl

theorem spill_spec : E.spill = (𝕋).spill 6 :=
  E.spill_eq.trans <| E.proved.one 1 0 (by simp) (E.spill_coef 6) fun _ _ _ o => (E.jobB o).2.1

theorem peel_spec : E.peel = (𝕋).peel := by
  rw [peel_eq, E.proved.one 2 0 (by simp) (E.meets0.dot ..) fun _ _ _ o => (E.jobB o).2.2]
  --> ⊢ ∑ n, ∑ k, iver (↑n = ↑k) * wdot 1 (E.vs ↑n * E.ws ↑k) (if n = 0 then (E.traces E.X).X else (E.traces E.X).X) (if k = 0 then (E.traces E.X).FL else (E.traces E.X).F) = (E.traces E.X).peel
  simp [Fin.sum_univ_four, Traces.peel, vs, wdot]
  --> ⊢ ∑ x, ∑ x_1, E.W E.X 14 x_1 * E.ws 0 x_1 * ((E.traces E.X).X x x_1 * (E.traces E.X).FL x x_1) + ∑ x, ∑ x_1, E.W E.X 15 x_1 * E.ws 3 x_1 * ((E.traces E.X).X x x_1 * (E.traces E.X).F x x_1) = ∑ x, ∑ x_1, (E.traces E.X).v0 x_1 * (E.traces E.X).w0 x_1 * ((E.traces E.X).X x x_1 * (E.traces E.X).FL x x_1) + ∑ x, ∑ x_1, (E.traces E.X).v3 x_1 * (E.traces E.X).w3 x_1 * ((E.traces E.X).X x x_1 * (E.traces E.X).F x x_1)
  rfl

theorem main_spec : E.main = (𝕋).main := by
  have B {φ m} (h : E.Meets φ m) {ι} [Fintype ι] [DecidableEq ι] (p : ι → ℝ) (L : Matrix ι (χ × σ) ℝ) := h.dot E.ws E.ws p (L * (𝕋).FL) (L * (𝕋).R)
  simp only [← formB.eq_1] at B
  --> B : ∀ {φ : ℝ → ℝ} {m : ℕ → ℕ → Prop}, E.Meets φ m → ∀ {ι : Type} [inst : Fintype ι] [inst_1 : DecidableEq ι] (p : ι → ℝ) (L : Matrix ι (E.X.C.Ix × E.X.N.S.Ix) ℝ) (A' B' : Matrix ι E.X.C.Ix ℝ), HasCoef 0 (fun t => ∑ x ∈ range 4, φ t * E.formB p L A' B' x t) (∑ n, ∑ k, iver (m ↑n ↑k) * wdot p (E.ws ↑n * E.ws ↑k) (if n = 0 then L * (E.traces E.X).FL else L * (E.traces E.X).R) (if k = 0 then A' else B'))
  have B := (((B (E.meets3 6 (by simp)) ..).smul 2⁻¹).add <| (((B (E.meets3 6 (by simp)) ..).smul 2).add (B (E.meets3 7 (by simp)) ..)).add
    (E.spill_coef 5)).congr (g := fun t => ∑ q ∈ range 4, E.mainB q t) (fun t => by simp only [mainB, sum_add_distrib, mul_sum]; rfl) rfl
  rw [main_eq, E.proved.two (by simp; omega) ⟨_, B, fun _ _ _ o => (E.jobB o).1⟩ E.jobA (by simp)]
  simp [Fin.sum_univ_four, Traces.main, mul_comm (E.ws 3), show E.ws 1 = (𝕋).w1 ∧ E.ws 2 = (𝕋).w2 ∧ (𝕋).w3 = E.ws 3 from ⟨rfl, rfl, rfl⟩,
    show Vmat (𝕋).N (𝕋).z = Vmat E.X.B (𝕨 0) from rfl]
  ring

theorem gram_spec (j) (hj : j < 5) : E.gram j = E.grams E.X j := by
  let w i (u : χ) := E.X.N.val (E.gw j i u)
  let A := (Vmat E.X.B (w 1))ᵀ * diagonal (fun i : χ × σ => E.X.N.val (E.beta j i.2)) * Vmat E.X.B (w 2) - diagonal (w 3)
  rw [gram_eq, E.proved.one (j + 5) 2 (by simp; omega) ((E.meets0 0 0).dot (A * diagonal (w 0)) (diagonal (w 0) * A)) fun h z q o => ?_]
  --> ⊢ ∑ r, ∑ i, (A * diagonal (w 0)) r i * (diagonal (w 0) * A) r i * iver (↑0 = ↑0) = E.grams E.X j
  · simp only [grams, gramTrace, wsq, wdot, mul_diagonal, diagonal_mul, iver_true, A, w]
    sums u 0, v 0
    --> u : E.X.C.Ix;  a✝¹ : u ∈ univ;  v : E.X.C.Ix;  a✝ : v ∈ univ  ⊢ (long)
    ring
  --> h z q : ℕ;  o : (E.run_one_J h z 2 q).Right (E.run_F h z) E.X E.M q
  --> ⊢ (E.run_F h z).Shadow E.Q.P.tag ((E.run_one_J h z 2 q).share (E.run_F h z) E.X q (j + 5)) fun t => (A * diagonal (w 0)) *ᵥ E.xi (↑0) q t ⬝ᵥ (diagonal (w 0) * A) *ᵥ (fun x => 1) t • E.xi (↑0) q t
  have w (i) (u : χ) := Shadow.num (F := E.run_F h z) E.X.N (E.gw j i u)
  --> w : ∀ (i : ℕ) (u : E.X.C.Ix), (E.run_F h z).Shadow (0, 79, 41) ↑((E.run_F h z).num (E.gw j i u.val)) fun x => E.X.N.val (E.gw j i u.val)
  --> ⊢ (E.run_F h z).Shadow E.Q.P.tag … fun t => (A * diagonal (w✝ 0)) *ᵥ E.xi (↑0) q t ⬝ᵥ (diagonal (w✝ 0) * A) *ᵥ (fun x => 1) t • E.xi (↑0) q t
  have e (i) {τ x v} (V : E.X.Vec1 _ q τ x v) (H H') := (o.gather 0 i ((((o.apply 0 (min i 5) V H).diag (w 2 ·.1)).diag
    (.num E.X.N <| E.beta j ·.2)).diag (w 1 ·.1)) H').sub (V.diag (w 3))
  have c := E.xi_vec (E.run_F h z) q 0
  --> c : E.X.Vec1 (E.run_F h z) q (5 * E.b, 0, 1) (fun u => (E.run_F h z).cheb (E.exponent 0 (u.val / 4))) (E.xi 0 q)
  have J : j % 5 = j ∧ j < 5 ∧ j ≤ 5 ∧ j < 7 ∧ j < 11 ∧ j + 5 < 11 ∧ j + 5 < 10 ∧ j / 10 = 0 ∧ (j + 5) / 10 = 0 := by omega
  have := E.degree.1
  --> this : 17 * E.b + 1 ≤ E.P.degree
  refine (((e j (c.diag (w 0)) (by simp [J]) (by simp [J])).dot1 ((e (j + 5) c (by simp) (by simp [J])).diag (w 0))).mono (by tags)).congr
    (by simp [J]) fun t => ?_
  --> t : ℝ  ⊢ (long)
  simp only [A, one_smul, Vmat_eq, transpose_mul, diagonal_transpose, sub_mulVec, ← mulVec_mulVec]
  rfl

theorem gram0_sector (u v : χ) : iver (sector v = sector u) * E.gram0 E.X u v = E.gram0 E.X u v := by
  by_cases e : sector v = sector u <;> simp [e]
  --> e : ¬sector v.val = sector u.val  ⊢ 0 = E.gram0 E.X u v
  refine (sum_eq_zero fun i _ => ?_).symm
  --> i : E.X.C.Ix × E.X.N.S.Ix;  x✝ : i ∈ univ
  --> ⊢ (fun j => ((Vmat E.X.B fun x => E.X.N.val (E.gw 0 1 x.val))ᵀ * diagonal fun i => E.X.N.val (E.beta 0 i.2.val)) u j) i * (fun j => Vmat E.X.B (fun x => E.X.N.val (E.gw 0 2 x.val)) j v) i = 0
  by_cases z : sector i.2 = sector i.1 ^^^ sector v
  --> z : sector i.2.val = sector i.1.val ^^^ sector v.val
  · simp [Vmat, E.X.B_zero (show sector i.2 ≠ sector i.1 ^^^ sector u from z ▸ (by decide : ∀ a b c : Fin 4, b ≠ c → a ^^^ b ≠ a ^^^ c) _ _ _ e)]
  --> z : ¬sector i.2.val = sector i.1.val ^^^ sector v.val
  · simp [Vmat, E.X.B_zero z]

theorem linear (j) {k} {f g : χ → ℝ → ℝ} {c : χ → χ → ℝ} (H : ∀ u v, HasCoef k (fun t => f u t * g v t) (c u v))
    (hf : ∀ h z (u : χ), (E.run_F h z).Shadow (136 * j, 79, 45) (if j = 0 then 1 - u.1 else E.run_yn h z 1 u : ℕ) (f u))
    (hg : ∀ h z (u : χ), (E.run_F h z).Shadow (8 * j + (1 - j) * E.b, 79, 45) (if j = 0 then (E.run_F h z).cheb (u / 4 + 1) else E.run_yn h z 0 u : ℕ) (g u))
    (hj : j < 2 := by simp) : E.Q.coef (10 + j) k = ∑ u : χ, ∑ v : χ, iver (sector v = sector u) * E.gram0 E.X u v * c u v := by
  refine E.proved.one (10 + j) 2 (by simp; omega) ((HasCoef.sum univ fun u => .sum univ fun v => (H u v).smul _).congr
    (g := fun t => ∑ q ∈ range 4, (fun u : χ => iver (On1 q u) * f u t) ⬝ᵥ E.gram0 E.X *ᵥ fun v => iver (On1 q v) * g v t) (fun t => ?_) rfl)
    (fun h z q o => ?_) fun _ ne => by interval_cases j <;> simp [ne]
  --> t : ℝ
  --> ⊢ ∑ i, ∑ i_1, iver (sector i_1.val = sector i.val) * E.gram0 E.X i i_1 * (f i t * g i_1 t) = ∑ q ∈ range 4, (fun u => iver (On1 q u.val) * f u t) ⬝ᵥ E.gram0 E.X *ᵥ fun v => iver (On1 q v.val) * g v t
  · simp only [dotProduct, sum_comm (s := range 4), mul_assoc, sum_passes, mulVec]
    --> ⊢ ∑ x, ∑ x_1, iver (sector x_1.val = sector x.val) * (E.gram0 E.X x x_1 * (f x t * g x_1 t)) = ∑ x, f x t * ∑ x_1, E.gram0 E.X x x_1 * (iver (On1 (↑(sector x.val)) x_1.val) * g x_1 t)
    sums u 0, v 0
    --> u : E.X.C.Ix;  a✝¹ : u ∈ univ;  v : E.X.C.Ix;  a✝ : v ∈ univ
    --> ⊢ iver (sector v.val = sector u.val) * (E.gram0 E.X u v * (f u t * g v t)) = f u t * (E.gram0 E.X u v * (iver (On1 (↑(sector u.val)) v.val) * g v t))
    simp only [On1, sector_val]; /-> ⊢ … = f u t * (E.gram0 E.X u v * (iver (sector v.val = sector u.val) * g v t)) -/ ring
  --> h z q : ℕ;  o : (E.run_one_J h z 2 q).Right (E.run_F h z) E.X E.M q
  --> ⊢ (E.run_F h z).Shadow E.Q.P.tag ((E.run_one_J h z 2 q).share (E.run_F h z) E.X q (10 + j)) fun t => (fun u => iver (On1 q u.val) * f u t) ⬝ᵥ E.gram0 E.X *ᵥ fun v => iver (On1 q v.val) * g v t
  have w (i) (u : χ × σ) := Shadow.num (F := E.run_F h z) E.X.N (E.gw 0 i u.1)
  --> w : ∀ (i : ℕ) (u : E.X.C.Ix × E.X.N.S.Ix), (E.run_F h z).Shadow (0, 79, 41) ↑((E.run_F h z).num (E.gw 0 i u.1.val)) fun x => E.X.N.val (E.gw 0 i u.1.val)
  have V {τ} {x : χ → ℕ} {f : χ → ℝ → ℝ} (s : ∀ u, (E.run_F h z).Shadow τ (x u) (f u)) : E.X.Vec1 (E.run_F h z) q τ x fun t u => iver (On1 q u) * f u t :=
    fun u => (((Shadow.iver (On1 q u)).mul (s u)).mono (zero_add τ).le).congr rfl (by simp)
  have := E.degree
  --> this : 17 * E.b + 1 ≤ E.P.degree ∧ 2 * (E.wide + E.wide * E.N) ≤ E.P.degree ∧ E.last < 2 ^ 16 ∧ 144 ≤ E.P.degree
  refine (((V (hf h z)).dot1 (o.gather 0 (5 + 5 * j) ((((o.apply 0 (5 + j) (V (hg h z)) ?_).diag (w 2)).diag
    (.num E.X.N <| E.beta 0 ·.2)).diag (w 1)) ?_)).mono ?_).congr ?_ fun t => by
      --> t : ℝ
      --> ⊢ (… ⬝ᵥ (Bmat E.X.B)ᵀ *ᵥ (diagonal fun i => E.X.N.val (E.gw 0 1 i.1.val)) *ᵥ (diagonal fun x => E.X.N.val (E.beta 0 x.2.val)) *ᵥ (diagonal fun i => E.X.N.val (E.gw 0 2 i.1.val)) *ᵥ Bmat E.X.B *ᵥ fun u => iver (On1 q u.val) * g u t) = (fun u => iver (On1 q u.val) * f u t) ⬝ᵥ …
      simp only [gram0, Vmat_eq, transpose_mul, diagonal_transpose, ← mulVec_mulVec]
  --> ⊢ 0 < (E.run_one_J h z 2 q).stages ∧ 5 + j < (E.run_one_J h z 2 q).applies 0 ∧ ∀ (v : E.X.C.Ix), (E.run_one_J h z 2 q).ax 0 (5 + j) v.val = if j = 0 then (E.run_F h z).cheb (v.val / 4 + 1) else E.run_yn h z 0 v.val
  all_goals interval_cases j <;> simp [exponent_eq, MaPlan.tag] <;> omega

theorem first_spec (o u : χ) (h : o.1 = 0) : E.first u = E.gram0 E.X o u := by
  rw [first_eq, E.linear 0 (fun u v => (HasCoef.cheb (v / 4 + 1)).smul (iver (u = o)))
    (fun _ _ u => ((Shadow.iver (u = o)).mono (by tags)).congr (by by_cases e : u.1 = 0 <;> simp [MaSpace.Ix.ext_iff, h, e, Nat.sub_eq_zero_of_le, Nat.one_le_iff_ne_zero]) fun _ => rfl)
    fun _ _ u => (Shadow.cheb (E.b_eq ▸ u.lt_most : _ < E.b)).mono (by tags), Fintype.sum_eq_single o (by simp +contextual), ← E.gram0_sector o u]
  --> ⊢ (if u.val % 4 = 0 then ∑ v, iver (sector v.val = sector o.val) * E.gram0 E.X o v * (iver (o = o) * if v.val / 4 + 1 = u.val / 4 + 1 then 1 else 0) else 0) = iver (sector u.val = sector o.val) * E.gram0 E.X o u
  split <;> [rw [Fintype.sum_eq_single u]; skip] <;> simp [iver, sector, MaSpace.Ix.ext_iff, *]
  --> h✝ : u.val % 4 = 0
  --> ⊢ ∀ (x : E.X.C.Ix), ¬x.val = u.val → x.val / 4 = u.val / 4 → x.val % 4 = 0 → E.gram0 E.X o x = 0
  omega

theorem form_spec (i j) (hi : i < 8) (hj : j < 8) : E.form i j = (E.X.N.val <| E.y i ·.1) ⬝ᵥ E.gram0 E.X *ᵥ (E.X.N.val <| E.y j ·.1) := by
  have s (n h z) (u : χ) := (Shadow.sum (range 8) 3 (by simp) fun i hi => (Shadow.num (F := E.run_F h z) E.X.N (E.y i u)).mul
    (.cheb (Nat.mul_le_mul_right (1 + 16 * n) (mem_range.1 hi)))).congr (y := E.run_yn h z n u) (by simp [run_yn_eq]) fun _ => rfl
  --> s : ∀ (n h z : ℕ) (u : E.X.C.Ix), (E.run_F h z).Shadow ((0, 79, 41) + (8 * (1 + 16 * n), 0, 1) + (0, 0, 3)) ↑(E.run_yn h z n u.val) fun x => ∑ i ∈ range 8, E.X.N.val (E.y i u.val) * chebC (i.succ * (1 + 16 * n)) x
  rw [form_eq, E.linear 1 (fun u v => (HasCoef.sum (range 8) fun i => .sum (range 8) fun j => (HasCoef.pair ((i + 1) * 17) (j + 1)).smul
    (E.X.N.val (E.y i u) * E.X.N.val (E.y j v))).congr (b := E.X.N.val (E.y i u) * E.X.N.val (E.y j v)) (fun t => ?_) ?_) (s 1) (s 0 · · · |>.mono (by tags))]
  --> ⊢ ∑ u, ∑ v, iver (sector v.val = sector u.val) * E.gram0 E.X u v * (E.X.N.val (E.y i u.val) * E.X.N.val (E.y j v.val)) = …
  · simp only [gram0_sector, dotProduct, mulVec]
    --> ⊢ ∑ x, ∑ x_1, E.gram0 E.X x x_1 * (E.X.N.val (E.y i x.val) * E.X.N.val (E.y j x_1.val)) = ∑ x, E.X.N.val (E.y i x.val) * ∑ x_1, E.gram0 E.X x x_1 * E.X.N.val (E.y j x_1.val)
    sums u 0, v 0
    --> u : E.X.C.Ix;  a✝¹ : u ∈ univ;  v : E.X.C.Ix;  a✝ : v ∈ univ
    --> ⊢ E.gram0 E.X u v * (E.X.N.val (E.y i u.val) * E.X.N.val (E.y j v.val)) = E.X.N.val (E.y i u.val) * (E.gram0 E.X u v * E.X.N.val (E.y j v.val))
    ring
  --> u v : E.X.C.Ix;  t : ℝ
  --> ⊢ ∑ i ∈ range 8, ∑ i_1 ∈ range 8, E.X.N.val (E.y i u.val) * E.X.N.val (E.y i_1 v.val) * (chebC ((i + 1) * 17) t * chebC (i_1 + 1) t) = (∑ i ∈ range 8, E.X.N.val (E.y i u.val) * chebC (i.succ * (1 + 16 * 1)) t) * ∑ i ∈ range 8, E.X.N.val (E.y i v.val) * chebC (i.succ * (1 + 16 * 0)) t
  · rw [sum_mul_sum]; congr! 2; simp; /-> a✝¹ : x✝¹ ∈ range 8;  a✝ : x✝ ∈ range 8  ⊢ E.X.N.val (E.y x✝¹ u.val) * E.X.N.val (E.y x✝ v.val) * (chebC ((x✝¹ + 1) * 17) t * chebC (x✝ + 1) t) = E.X.N.val (E.y x✝¹ u.val) * chebC ((x✝¹ + 1) * 17) t * (E.X.N.val (E.y x✝ v.val) * chebC (x✝ + 1) t) -/ ring
  --> u v : E.X.C.Ix
  --> ⊢ ∑ i_1 ∈ range 8, ∑ i_2 ∈ range 8, E.X.N.val (E.y i_1 u.val) * E.X.N.val (E.y i_2 v.val) * ((if (i_1 + 1) * 17 + (i_2 + 1) = 17 * i + j + 18 then 1 else 0) + if (↑((i_1 + 1) * 17) - ↑(i_2 + 1)).natAbs = 17 * i + j + 18 then 1 else 0) = E.X.N.val (E.y i u.val) * E.X.N.val (E.y j v.val)
  rw [← sum_product', sum_eq_single_of_mem (i, j)] <;> grind

/-! ### Job C -/

def psi (T U : ℕ) (d e : σ) (t : ℝ) : ℝ := ∑ i : χ × χ with E.group i.1 = T ∧ E.group i.2 = U,
  𝕨 9 i.1 * (𝕋).D (i.1, d) (i.2, e) * 𝕨 9 i.2 * (chebC (E.place i.1 + 1) t * chebC ((E.place i.2 + 1) * E.N) t)

theorem cancel (l s) {a b} (h : a * ((E.X.N.nu l * E.X.N.nu s) / (E.X.N.nu l * E.X.N.nu s)) = b) : a = b := by
  rwa [div_self (mul_ne_zero (E.X.N.nu_ne l) (E.X.N.nu_ne s)), mul_one] at h

theorem psi_shadow (T U) (d e : σ) : (E.run_F h z).Shadow (E.wide + E.wide * E.N, 600, 600)
    (E.X.psi _ (E.run_one_J h z job q).Z T U d e) fun t => E.psi T U d e t / (E.X.N.nu d * E.X.N.nu e) := by
  have x (i) (u : χ) := (E.at1 (F := E.run_F h z) 9 u).mul (.cheb (Nat.mul_le_mul_right (E.N ^ i) (u.all E.groups).2.2.1))
  --> x : ∀ (i : ℕ) (u : E.X.C.Ix), (E.run_F h z).Shadow ((0, 79, 41) + (E.wide * E.N ^ i, 0, 1)) (↑((E.run_F h z).num (E.w 9 u.val)) * ↑((E.run_F h z).cheb ((E.place u.val).succ * E.N ^ i))) fun t => E.W E.X 9 u * chebC ((E.place u.val).succ * E.N ^ i) t
  have P {τ} {x : χ → ZMod (E.run_F h z).p} {f : χ → ℝ → ℝ} (V : ∀ u : χ, (E.run_F h z).Shadow τ (x u) (f u)) (T g l) :=
    Shadow.total fun v => (Shadow.entry E.X l g v).mul ((Shadow.iver (E.group v = T)).mul (V v))
  --> P : ∀ {τ : Tag} {x : E.X.C.Ix → ZMod (E.run_F h z).p} {f : E.X.C.Ix → ℝ → ℝ}, (∀ (u : E.X.C.Ix), (E.run_F h z).Shadow τ (x u) (f u)) → ∀ (T : ℕ) (g : E.X.C.Ix) (l : E.X.N.S.Ix), (E.run_F h z).Shadow ((0, 63, 63) + ((0, 0, 0) + τ) + (0, 0, 16)) (∑ i, E.X.entry (E.run_F h z).inv l.val g.val i.val * (iver (E.group i.val = T) * x i)) fun t => ∑ i, E.X.entry 2⁻¹ l.val g.val i.val * (iver (E.group i.val = T) * f i t)
  have y (i u) := (E.at1 16 u).mul (x i u)
  --> y : ∀ (i : ℕ) (u : E.X.C.Ix), (E.run_F h z).Shadow ((0, 79, 41) + ((0, 79, 41) + (E.wide * E.N ^ i, 0, 1))) (↑((E.run_F h z).num (E.w 16 u.val)) * (↑((E.run_F h z).num (E.w 9 u.val)) * ↑((E.run_F h z).cheb ((E.place u.val).succ * E.N ^ i)))) fun t => E.W E.X 16 u * (E.W E.X 9 u * chebC ((E.place u.val).succ * E.N ^ i) t)
  refine (((Shadow.total fun l => .total fun u => (((Shadow.inv_mu E.X.N d).mul (.inv_mu E.X.N e)).mul (.bar _ d l u e)).mul <|
    .total fun g => (E.at1 4 g).mul ((P (x 0) T g l).mul (P (x 1) U g u))).sub <|
    .total fun g => (E.at1 5 g).mul ((P (y 0) T g d).mul (P (y 1) U g e))).mono (by tags)).congr
    (by simp [MaState.psi, MaState.mix, MaState.piece]) fun t => ?_
  --> t : ℝ  ⊢ (long)
  simp only [psi, sum_filter, ite_iver, iver_and, Fintype.sum_prod_type, Traces.D, traces, Matrix.sub_apply, mul_apply (M := _ * _), mul_diagonal,
    transpose_apply, Hmat, Vmat, MaState.B, of_apply, ← E.X.N.D4_ten.cyc d, mul_sub, sub_mul, sum_sub_distrib, sub_div, pow_zero, pow_one, mul_one]
  congr 1
  · sums u 4, v 3, l 0, s 0, g 0
    --> u : E.X.C.Ix;  a✝⁴ : u ∈ univ;  v : E.X.C.Ix;  a✝³ : v ∈ univ;  l : E.X.N.S.Ix;  a✝² : l ∈ univ
    --> s : E.X.N.S.Ix;  a✝¹ : s ∈ univ;  g : E.X.C.Ix;  a✝ : g ∈ univ  ⊢ (long)
    rw [MaNet.ten, E.X.entry_comm _ l u]
    exact E.cancel l s (by ring)
  · sums u 2, v 1, g 0
    --> u : E.X.C.Ix;  a✝² : u ∈ univ;  v : E.X.C.Ix;  a✝¹ : v ∈ univ;  g : E.X.C.Ix;  a✝ : g ∈ univ
    --> ⊢ (long)
    rw [E.X.entry_comm _ d u, E.X.entry_comm _ e v]
    exact E.cancel d e (by ring)

theorem psi_coef {T} (hT : E.classes T 0 < 3) (U d e) : HasCoef 0 (E.psi T U d e · ^ 2)
    (∑ i : χ × χ with E.group i.1 = T ∧ E.group i.2 = U, (𝕨 9 i.1 * (𝕋).D (i.1, d) (i.2, e) * 𝕨 9 i.2) ^ 2 * 2) := by
  have g (u : χ) := u.all E.groups
  --> g : ∀ (u : E.X.C.Ix), E.group u.val ≤ E.last ∧ E.member (E.group u.val) (E.place u.val) = u.val ∧ E.place u.val < E.wide ∧ (3 ≤ E.cls u.val 0 ∨ E.place u.val < E.narrow) ∧ E.group (E.member (E.group u.val) 0) = E.group u.val
  refine HasCoef.grid (ι := χ × χ) _ _ (E.place ·.1) (E.place ·.2) (fun i hi => ?_) fun i hi j hj e => ?_
  --> i : E.X.C.Ix × E.X.C.Ix;  hi : i ∈ {i | E.group i.1.val = T ∧ E.group i.2.val = U}
  --> ⊢ 2 * (E.place i.1.val + 1) < E.N
  · have := (g i.1).2.2.2.1
    --> this : 3 ≤ E.cls i.1.val 0 ∨ E.place i.1.val < E.narrow
    grind [cls_eq, E.N_eq]
  --> i : E.X.C.Ix × E.X.C.Ix;  hi : i ∈ {i | E.group i.1.val = T ∧ E.group i.2.val = U}
  --> j : E.X.C.Ix × E.X.C.Ix;  hj : j ∈ {i | E.group i.1.val = T ∧ E.group i.2.val = U}
  --> e : E.place i.1.val = E.place j.1.val ∧ E.place i.2.val = E.place j.2.val  ⊢ i = j
  · simp at hi hj
    --> hi : E.group i.1.val = T ∧ E.group i.2.val = U;  hj : E.group j.1.val = T ∧ E.group j.2.val = U
    ext <;> rw [← (g _).2.1, eq_comm, ← (g _).2.1] <;> simp [hi, hj, e]

theorem tail_spec (j) (hj : j < 2) : E.tail j = (𝕋).tail j := by
  let f (x y : χ × σ) := (𝕋).K j ((𝕋).cls x) ((𝕋).cls y) * (𝕨 9 x.1 * (𝕋).D x y * 𝕨 9 y.1) ^ 2
  have J : j + 3 < 5 ∧ ¬2 ≤ j := by omega
  rw [tail_eq, E.proved (j + 3) (by simp; omega) (fun i => if i < 3 then 0 else
    ∑ q ∈ range 4, ∑ x, ∑ y, E.side (i - 3) q 0 (E.group x.1) * E.side (i - 3) q 1 (E.group y.1) * (f x y * 2)) fun i => ?_]
  --> ⊢ (∑ job ∈ range E.Q.jobs, if job < 3 then 0 else ∑ q ∈ range 4, ∑ x, ∑ y, ↑(E.side (job - 3) q 0 (E.group x.1.val)) * ↑(E.side (job - 3) q 1 (E.group y.1.val)) * (f x y * 2)) / 2 = (E.traces E.X).tail j
  · trans ∑ x, ∑ y, E.times (E.group x.1) (E.group y.1) * f x y
    --> ⊢ … = ∑ x, ∑ y, ↑(E.times (E.group x.1.val) (E.group y.1.val)) * f x y
    · rw [Q_jobs_eq, sum_range_add, sum_eq_zero fun i hi => if_pos (mem_range.1 hi)]
      --> ⊢ (0 + ∑ x ∈ range E.splits, if 3 + x < 3 then 0 else ∑ q ∈ range 4, ∑ x_1, ∑ y, ↑(E.side (3 + x - 3) q 0 (E.group x_1.1.val)) * ↑(E.side (3 + x - 3) q 1 (E.group y.1.val)) * (f x_1 y * 2)) / 2 = …
      simp only [times_eq, (Nat.le_add_right ..).not_gt, if_false, zero_add, Nat.add_sub_cancel_left, Nat.cast_sum, Nat.cast_mul]
      --> ⊢ (∑ x ∈ range E.splits, ∑ x_1 ∈ range 4, ∑ x_2, ∑ x_3, ↑(E.side x x_1 0 (E.group x_2.1.val)) * ↑(E.side x x_1 1 (E.group x_3.1.val)) * (f x_2 x_3 * 2)) / 2 = ∑ x, ∑ x_1, (∑ x_2 ∈ range E.splits, ∑ x_3 ∈ range 4, ↑(E.side x_2 x_3 0 (E.group x.1.val)) * ↑(E.side x_2 x_3 1 (E.group x_1.1.val))) * f x x_1
      sums x 2, y 2, i 0, q 0
      --> x : E.X.C.Ix × E.X.N.S.Ix;  a✝³ : x ∈ univ;  y : E.X.C.Ix × E.X.N.S.Ix;  a✝² : y ∈ univ;  i : ℕ
      --> a✝¹ : i ∈ range E.splits;  q : ℕ;  a✝ : q ∈ range 4
      --> ⊢ ↑(E.side i q 0 (E.group x.1.val)) * ↑(E.side i q 1 (E.group y.1.val)) * (f x y * 2) / 2 = ↑(E.side i q 0 (E.group x.1.val)) * ↑(E.side i q 1 (E.group y.1.val)) * f x y
      ring
    --> ⊢ ∑ x, ∑ y, ↑(E.times (E.group x.1.val) (E.group y.1.val)) * f x y = (E.traces E.X).tail j
    unfold Traces.tail
    --> ⊢ … = ∑ x, ∑ y, if (E.traces E.X).cls x < 3 then (E.traces E.X).K j ((E.traces E.X).cls x) ((E.traces E.X).cls y) * ((E.traces E.X).gC x.1 * (E.traces E.X).D x y * (E.traces E.X).gC y.1) ^ 2 else 0
    refine sum_symm_congr fun x y => ?_
    --> x y : E.X.C.Ix × E.X.N.S.Ix
    --> ⊢ … + ↑(E.times (E.group y.1.val) (E.group x.1.val)) * f y x = (if (E.traces E.X).cls x < 3 then … else 0) + if (E.traces E.X).cls y < 3 then (E.traces E.X).K j ((E.traces E.X).cls y) ((E.traces E.X).cls x) * ((E.traces E.X).gC y.1 * (E.traces E.X).D y x * (E.traces E.X).gC x.1) ^ 2 else 0
    change _ = (if E.cls x.1 x.2 < 3 then f x y else 0) + if E.cls y.1 y.2 < 3 then f y x else 0
    --> ⊢ … = (if E.cls x.1.val x.2.val < 3 then f x y else 0) + if E.cls y.1.val y.2.val < 3 then f y x else 0
    have c (x : χ × σ) : E.classes (E.group x.1) 0 < 3 ↔ E.cls x.1 x.2 < 3 := by have := (x.2.all (x.1.all E.rows)).2.2.2; rw [← cls_eq]; /-> this : E.cls x.1.val x.2.val / 3 = E.cls x.1.val 0 / 3  ⊢ E.cls x.1.val 0 < 3 ↔ E.cls x.1.val x.2.val < 3 -/ omega
    have m (x y : χ × σ) : if E.cls x.1 x.2 < 3 then (E.times (E.group x.1) (E.group y.1) +
        if E.cls y.1 y.2 < 3 then (E.times (E.group y.1) (E.group x.1) : ℝ) else 1) = 2 else (E.times (E.group x.1) (E.group y.1) : ℝ) = 0 := by
      have := E.cover _ (Nat.lt_succ_of_le (x.1.all E.groups).1) _ (Nat.lt_succ_of_le (y.1.all E.groups).1)
      --> this : 3 ≤ E.classes (E.group x.1.val) 0 ∨ E.group (E.member (E.group x.1.val) 0) ≠ E.group x.1.val ∨ E.group (E.member (E.group y.1.val) 0) ≠ E.group y.1.val ∨ (E.times (E.group x.1.val) (E.group y.1.val) + if E.classes (E.group y.1.val) 0 < 3 then E.times (E.group y.1.val) (E.group x.1.val) else 1) = 2
      simp only [x.1.all E.groups, y.1.all E.groups, ← not_lt, c] at this
      --> this : ¬E.cls x.1.val x.2.val < 3 ∨ E.group x.1.val ≠ E.group x.1.val ∨ E.group y.1.val ≠ E.group y.1.val ∨ (… + if E.cls y.1.val y.2.val < 3 then … else 1) = 2
      split <;> rename_i h
      --> h : E.cls x.1.val x.2.val < 3
      --> ⊢ (↑(E.times (E.group x.1.val) (E.group y.1.val)) + if E.cls y.1.val y.2.val < 3 then ↑(E.times (E.group y.1.val) (E.group x.1.val)) else 1) = 2
      · exact_mod_cast by simpa [h] using this
      --> h : ¬E.cls x.1.val x.2.val < 3  ⊢ ↑(E.times (E.group x.1.val) (E.group y.1.val)) = 0
      · simp [times_eq, side_eq, c, h]
    have s (hx : E.cls x.1 x.2 < 3) (hy : E.cls y.1 y.2 < 3) : f y x = f x y := by
      have : (𝕋).D.IsSymm := (Hmat_isSymm E.X.N.D4_ten E.X.B_symm).sub (by simp [Matrix.IsSymm, Matrix.mul_assoc])
      exact congrArg₂ (· * ·) (congrArg E.X.N.val (E.symm j hj _ hy _ hx)) (by rw [this.apply x]; /-> ⊢ (E.W E.X 9 y.1 * (E.traces E.X).D x y * E.W E.X 9 x.1) ^ 2 = (E.W E.X 9 x.1 * (E.traces E.X).D x y * E.W E.X 9 y.1) ^ 2 -/ ring)
    have := And.intro (m x y) (m y x)
    clear * - this s
    clear_value f
    grind
  --> i : ℕ
  --> ⊢ E.Q.Gives E.X E.M E.run_F E.run_one_J (j + 3) i (if i < 3 then 0 else ∑ q ∈ range 4, ∑ x, ∑ y, ↑(E.side (i - 3) q 0 (E.group x.1.val)) * ↑(E.side (i - 3) q 1 (E.group y.1.val)) * (f x y * 2))
  split <;> rename_i hi
  --> hi : i < 3  ⊢ E.Q.Gives E.X E.M E.run_F E.run_one_J (j + 3) i 0
  · exact .zero (by simp [hi, J])
  --> hi : ¬i < 3  ⊢ E.Q.Gives E.X E.M E.run_F E.run_one_J (j + 3) i (∑ q ∈ range 4, …)
  let w (q T U) (d e : σ) : ℝ := E.side (i - 3) q 0 T * E.side (i - 3) q 1 U * (𝕋).K j (E.classes T d) (E.classes U e)
  refine ⟨fun q t => ∑ U ∈ range (E.last + 1), ∑ T ∈ range (E.last + 1), ∑ d, ∑ e, w q T U d e * E.psi T U d e t ^ 2,
    .sum _ fun q => .congr (.sum _ fun U => .sum _ fun T => .sum _ fun d => .sum _ fun e => .smul_of_ne fun ne => E.psi_coef ?_ U d e)
      (fun _ => rfl) ?_, fun h z q o => ?_⟩
  --> q U T : ℕ;  d e : E.X.N.S.Ix;  ne : w q T U d e ≠ 0  ⊢ E.classes T 0 < 3
  · by_contra h
    --> h : ¬E.classes T 0 < 3  ⊢ False
    simp [w, side_eq, h] at ne
  --> q : ℕ
  --> ⊢ ∑ i ∈ range (E.last + 1), ∑ i_1 ∈ range (E.last + 1), ∑ i_2, ∑ i_3, w q i_1 i i_2 i_3 * ∑ i with E.group i.1.val = i_1 ∧ E.group i.2.val = i, (E.W E.X 9 i.1 * (E.traces E.X).D (i.1, i_2) (i.2, i_3) * E.W E.X 9 i.2) ^ 2 * 2 = …
  · simp only [sum_filter, Fintype.sum_prod_type]
    --> ⊢ (∑ x ∈ range (E.last + 1), ∑ x_1 ∈ range (E.last + 1), ∑ x_2, ∑ x_3, w q x_1 x x_2 x_3 * ∑ x_4, ∑ x_5, if E.group x_4.val = x_1 ∧ E.group x_5.val = x then (E.W E.X 9 x_4 * (E.traces E.X).D (x_4, x_2) (x_5, x_3) * E.W E.X 9 x_5) ^ 2 * 2 else 0) = ∑ x, ∑ x_1, ∑ x_2, ∑ x_3, ↑(E.side (i - 3) q 0 (E.group x.val)) * ↑(E.side (i - 3) q 1 (E.group x_2.val)) * (f (x, x_1) (x_2, x_3) * 2)
    sums u 4, d 2, v 3, e 2
    --> u : E.X.C.Ix;  a✝³ : u ∈ univ;  d : E.X.N.S.Ix;  a✝² : d ∈ univ;  v : E.X.C.Ix;  a✝¹ : v ∈ univ
    --> e : E.X.N.S.Ix;  a✝ : e ∈ univ
    --> ⊢ (∑ i ∈ range (E.last + 1), ∑ i_1 ∈ range (E.last + 1), w q i_1 i d e * if E.group u.val = i_1 ∧ E.group v.val = i then (E.W E.X 9 u * (E.traces E.X).D (u, d) (v, e) * E.W E.X 9 v) ^ 2 * 2 else 0) = ↑(E.side (i - 3) q 0 (E.group u.val)) * ↑(E.side (i - 3) q 1 (E.group v.val)) * (f (u, d) (v, e) * 2)
    simp [ite_and, (u.all E.groups).1, (v.all E.groups).1, w, f, traces, cls_eq, mul_assoc]
  --> h z q : ℕ;  o : (E.run_one_J h z i q).Right (E.run_F h z) E.X E.M q
  --> ⊢ (E.run_F h z).Shadow E.Q.P.tag ((E.run_one_J h z i q).share (E.run_F h z) E.X q (j + 3)) ((fun q t => ∑ U ∈ range (E.last + 1), ∑ T ∈ range (E.last + 1), ∑ d, ∑ e, w q T U d e * E.psi T U d e t ^ 2) q)
  have s (n T) := Shadow.nat (F := E.run_F h z) 2 (E.side (i - 3) q n T) (by grind [side_eq])
  --> s : ∀ (n T : ℕ), (E.run_F h z).Shadow (0, 0, 2) ↑(E.side (i - 3) q n T) fun x => ↑(E.side (i - 3) q n T)
  have p := E.psi_shadow (h := h) (z := z) (job := i) (q := q)
  --> p : ∀ (T U : ℕ) (d e : E.X.N.S.Ix), (E.run_F h z).Shadow (E.wide + E.wide * E.N, 600, 600) (E.X.psi (E.run_F h z) (E.run_one_J h z i q).Z T U d.val e.val) fun t => E.psi T U d e t / (E.X.N.nu d.val * E.X.N.nu e.val)
  have := E.degree.2
  --> this : 2 * (E.wide + E.wide * E.N) ≤ E.P.degree ∧ E.last < 2 ^ 16 ∧ 144 ≤ E.P.degree
  have c : #(E.run_one_J h z i q).Z.all ≤ 2 ^ 16 := by simp; /-> ⊢ E.last < 65536 -/ omega
  refine ((Shadow.sum _ 16 c fun U _ => .sum _ 16 c fun T _ => .total fun d => .total fun e => ((s 0 T).mul (s 1 U)).mul <|
    (((p T U d e).mul (.mu E.X.N d)).mul ((p T U d e).mul (.mu E.X.N e))).mul (.num E.X.N (E.K j (E.classes T d) (E.classes U e)))).mono
    (by tags)).congr (.trans (b := (E.run_one_J h z i q).sum3 _ E.X (j + 3)) ?_ (by simp [hi, J])) fun t => ?_
  · unfold MaJob.sum3
    congr! 4 with U hU T hT d _ e
    --> U : ℕ;  hU : U ∈ (E.run_one_J h z i q).Z.all;  T : ℕ;  hT : T ∈ (E.run_one_J h z i q).Z.all
    --> d : E.X.N.S.Ix;  a✝¹ : d ∈ univ;  e : E.X.N.S.Ix;  a✝ : e ∈ univ  ⊢ (long)
    have := o.psi (by simp [hi]) e d U hU T hT
    --> this : ↑((E.run_one_J h z i q).Z.left T) * ↑((E.run_one_J h z i q).Z.right U) * (iver (On2 (E.X.N.S.xor T U) d.val e.val) * ↑((E.run_one_J h z i q).psi T U d.val e.val)) = ↑((E.run_one_J h z i q).Z.left T) * ↑((E.run_one_J h z i q).Z.right U) * E.X.psi (E.run_F h z) (E.run_one_J h z i q).Z T U d.val e.val
    --> ⊢ (long)
    generalize On2 _ d e = on at this ⊢
    --> on : Prop;  this : … * (iver on * …) = …  ⊢ (long)
    by_cases h : on <;> simp [h, J, -mul_eq_mul_left_iff, -mul_eq_zero, -zero_eq_mul] at this ⊢ <;> clear * - this <;> grobner
  --> t : ℝ
  --> ⊢ ∑ i_1 ∈ (E.run_one_J h z i q).Z.all, ∑ i_2 ∈ (E.run_one_J h z i q).Z.all, ∑ i_3, ∑ i_4, ↑(E.side (i - 3) q 0 i_2) * ↑(E.side (i - 3) q 1 i_1) * (E.psi i_2 i_1 i_3 i_4 t / (E.X.N.nu i_3.val * E.X.N.nu i_4.val) * E.X.N.nu i_3.val ^ 2 * (E.psi i_2 i_1 i_3 i_4 t / (E.X.N.nu i_3.val * E.X.N.nu i_4.val) * E.X.N.nu i_4.val ^ 2) * E.X.N.val (E.K j (E.classes i_2 i_3.val) (E.classes i_1 i_4.val))) = … q t
  · simp only [MaBlocks.all, w, run_one_J_Z_eq, run_one_Z_last_eq, traces]
    sums U 0, T 0, d 0, e 0
    --> U : ℕ;  a✝³ : U ∈ range (E.last + 1);  T : ℕ;  a✝² : T ∈ range (E.last + 1);  d : E.X.N.S.Ix
    --> a✝¹ : d ∈ univ;  e : E.X.N.S.Ix;  a✝ : e ∈ univ
    --> ⊢ ↑(E.side (i - 3) q 0 T) * ↑(E.side (i - 3) q 1 U) * (E.psi T U d e t / (E.X.N.nu d.val * E.X.N.nu e.val) * E.X.N.nu d.val ^ 2 * (E.psi T U d e t / (E.X.N.nu d.val * E.X.N.nu e.val) * E.X.N.nu e.val ^ 2) * E.X.N.val (E.K j (E.classes T d.val) (E.classes U e.val))) = ↑(E.side (i - 3) q 0 T) * ↑(E.side (i - 3) q 1 U) * E.X.N.val (E.K j (E.classes T d.val) (E.classes U e.val)) * E.psi T U d e t ^ 2
    exact (E.cancel d e (E.cancel d e (by ring))).symm

theorem spec {X} (h : E.X = X) : E.main = (E.traces X).main ∧ E.spill = (E.traces X).spill 6 ∧ E.peel = (E.traces X).peel ∧
    (∀ j < 2, E.tail j = (E.traces X).tail j) ∧ (∀ j < 5, E.gram j = E.grams X j) ∧ (∀ o u : X.C.Ix, o.1 = 0 → E.first u = E.gram0 X o u) ∧
    ∀ i j, i < 8 → j < 8 → E.form i j = (X.N.val <| E.y i ·.1) ⬝ᵥ E.gram0 X *ᵥ (X.N.val <| E.y j ·.1) :=
  h ▸ ⟨E.main_spec, E.spill_spec, E.peel_spec, E.tail_spec, E.gram_spec, E.first_spec, E.form_spec⟩

end Ice.MaTraces
end
end

section -- Ice.Nets
/-! The 2D bounds of stage 2 (owner: helper2). -/

namespace Ice
open scoped Bindings

theorem Network.sound (P : Network) (r : P.G.Reads P.N.peps) (hk : P.k < 3) :
    Low2 (sand P.N.peps P.N.k) P.lower ∧ (P.G.Strip P.N.k → Up2 (sand P.N.peps P.N.k) P.L P.L P.upper) := by
  have N : P.R.Z.X.N = P.N := by simp
  rw [← N, ← P.R_L_eq, ← P.R_lower_eq, ← P.R_upper_eq, ← P.R_G_eq]
  --> ⊢ Low2 (sand P.R.Z.X.N.peps P.R.Z.X.N.k) P.R.lower ∧ (P.R.G.Strip P.R.Z.X.N.k → Up2 (sand P.R.Z.X.N.peps P.R.Z.X.N.k) P.R.L P.R.L P.R.upper)
  obtain ⟨m, s, p, t, g, f⟩ := P.E.spec (X := P.R.Z.X) (by simp)
  --> m : P.E.main = (P.E.traces P.R.Z.X).main;  s : P.E.spill = (P.E.traces P.R.Z.X).spill 6
  --> p : P.E.peel = (P.E.traces P.R.Z.X).peel;  t : ∀ j < 2, P.E.tail j = (P.E.traces P.R.Z.X).tail j
  --> g : ∀ j < 5, P.E.gram j = P.E.grams P.R.Z.X j
  --> f : (∀ (o u : P.R.Z.X.C.Ix), o.val = 0 → P.E.first u.val = P.E.gram0 P.R.Z.X o u) ∧ ∀ (i j : ℕ), i < 8 → j < 8 → P.E.form i j = (fun x => P.R.Z.X.N.val (P.E.y i x.val)) ⬝ᵥ (P.E.gram0 P.R.Z.X).mulVec fun x => P.R.Z.X.N.val (P.E.y j x.val)
  rw [show P.E.gram0 P.R.Z.X = P.R.Z.traces.G by
    have b (s : P.R.Z.X.N.S.Ix) := P.beta 0 (by simp) s (s.lt_top.trans_eq (by simp))
    --> b : ∀ (s : P.R.Z.X.N.S.Ix), P.N.val (P.E.beta 0 s.val) = if 0 % 4 = 0 then 1 else P.R.beta (P.R.cls s.val)
    simp only [Traces.G, Encl.traces, ← fun u : P.R.Z.Ix => (u.all P.R.Z.grams).1.2.1, ← fun u : P.R.Z.Ix => (u.all P.R.Z.grams).1.2.2]
    --> ⊢ P.E.gram0 P.R.Z.X = (Vmat P.R.Z.X.B fun x => P.R.Z.gw 0 1 x.val).transpose * Vmat P.R.Z.X.B fun x => P.R.Z.gw 0 2 x.val
    simp [MaTraces.gram0, b]] at f
  --> f : (∀ (o u : P.R.Z.X.C.Ix), o.val = 0 → P.E.first u.val = P.R.Z.traces.G o u) ∧ ∀ (i j : ℕ), i < 8 → j < 8 → P.E.form i j = … ⬝ᵥ P.R.Z.traces.G.mulVec …
  refine P.R.sound (P.R_G_eq ▸ N ▸ r) (by simpa) (by simp) (fun d => ?_) (P.R_first_eq ▸ (f.1 default · rfl)) (by simpa using f.2)
  --> d : Damps P.R.Z.X.N.ten fun x => P.R.beta (P.R.cls x.val)
  --> ⊢ P.R.Z.Ok fun x => P.R.beta (P.R.cls x.val)
  rw [show P.E.traces _ = P.R.Z.traces by simp [MaTraces.traces, MaTraces.W, Encl.traces, w_eq, funext_iff]] at m s p t
  --> m : P.E.main = P.R.Z.traces.main;  s : P.E.spill = P.R.Z.traces.spill 6
  --> p : P.E.peel = P.R.Z.traces.peel;  t : ∀ j < 2, P.E.tail j = P.R.Z.traces.tail j
  refine ⟨MaNet.D4_ten _, d, by simpa using P.Q.sq_spec (by simp), fun u v => by simpa using @P.Q.dead u v, by simpa, by simpa, by simpa, by simpa using t, fun j hj => ?_⟩
  --> j : ℕ;  hj : j < 5
  --> ⊢ P.R.Z.gram j = gramTrace P.R.Z.X.B (fun x => P.R.Z.gw j 0 x.val) (fun x => P.R.Z.gw j 1 x.val) (fun x => P.R.Z.gw j 2 x.val) (fun x => P.R.Z.gw j 3 x.val) (if j % 4 = 0 then 1 else fun x => P.R.beta (P.R.cls x.val))
  simp only [R_Z_eq, Z_gram_eq, Z_gw_eq, g j hj, MaTraces.grams, Z_X_eq, X_N_eq]
  --> ⊢ (gramTrace P.R.Z.X.B (fun u => P.N.val (P.E.gw j 0 u.val)) (fun u => P.N.val (P.E.gw j 1 u.val)) (fun u => P.N.val (P.E.gw j 2 u.val)) (fun u => P.N.val (P.E.gw j 3 u.val)) fun s => P.N.val (P.E.beta j s.val)) = gramTrace P.R.Z.X.B (fun u => P.N.val (P.E.gw j 0 u.val)) (fun u => P.N.val (P.E.gw j 1 u.val)) (fun u => P.N.val (P.E.gw j 2 u.val)) (fun u => P.N.val (P.E.gw j 3 u.val)) …
  refine congrArg _ (funext fun s => (P.beta j hj s (s.lt_top.trans_eq (by simp))).trans ?_)
  --> s : P.R.Z.X.N.S.Ix  ⊢ (if j % 4 = 0 then 1 else P.R.beta (P.R.cls s.val)) = … s
  rw [ite_apply]; /-> ⊢ (if j % 4 = 0 then 1 else P.R.beta (P.R.cls s.val)) = if j % 4 = 0 then 1 s else P.R.beta (P.R.cls s.val) -/ rfl

theorem Nets.sound (P : Nets) {D k : ℕ} {val : ℕ → ℝ} {A}
    (hv : ∀ c, val c = (1 - (c / 64 % 2 * 2 : ℕ)) * (c / 128 % 2 ^ 57 : ℕ) / 2 ^ (c % 64 + 16))
    (h : P.G.D = D ∧ P.G.psi.D = D ∧ P.G.A = A ∧ (P.G.psi.W = fun p _ => A p) ∧ A = fun p l u r d => val (P.A p l u r d)) (hk : k < P.n ∧ k < 3) :
    Low2 (sand (natA D A) k) (P.lo k) ∧ (P.G.Strip k → Up2 (sand (natA D A) k) P.L P.L (P.hi k)) := by
  have s := (P.net k).sound
  --> s : (P.net k).G.Reads (P.net k).N.peps → (P.net k).k < 3 → Low2 (sand (P.net k).N.peps (P.net k).N.k) (P.net k).lower ∧ ((P.net k).G.Strip (P.net k).N.k → Up2 (sand (P.net k).N.peps (P.net k).N.k) (P.net k).L (P.net k).L (P.net k).upper)
  have d := (P.net k).N.D4_peps
  --> d : ∀ (p : Fin 2), D4 ((P.net k).N.peps p)
  rw [MaNet.peps, show (P.net k).N.D = D by simp [h], show (P.net k).N.realA = A by simp [funext_iff, MaNet.realA, MaNet.val_eq, hv, h]] at s d
  --> s : (P.net k).G.Reads (natA D A) → (P.net k).k < 3 → Low2 (sand (natA D A) (P.net k).N.k) (P.net k).lower ∧ ((P.net k).G.Strip (P.net k).N.k → Up2 (sand (natA D A) (P.net k).N.k) (P.net k).L (P.net k).L (P.net k).upper)
  --> d : ∀ (p : Fin 2), D4 (natA D A p)
  have e := Nat.mod_eq_of_lt hk.1
  --> e : k % P.n = k
  rw [show (P.net k).N.k = k by simp [e]] at s
  --> s : (P.net k).G.Reads (natA D A) → (P.net k).k < 3 → Low2 (sand (natA D A) k) (P.net k).lower ∧ ((P.net k).G.Strip k → Up2 (sand (natA D A) k) (P.net k).L (P.net k).L (P.net k).upper)
  simpa [e] using s ⟨d, by simp [h], by simp [h], by simp [h]⟩ (by simp [e, hk])

end Ice
end

section -- Ice.Main
/-! Both bounds of stage 2 (owner: helper2). -/

namespace Ice
open scoped Bindings

theorem Main.sound (P : Main) : Lower P.b.lower ∧ Upper P.b.upper := by
  have h (k) (hk : k < 3) := P.nets.sound (D := P.b.D) (A := P.b.A) (k := k) P.val_eq (by simp) (by simpa)
  --> h : ∀ k < 3, Low2 (sand (natA P.b.D P.b.A) k) (P.nets.lo k) ∧ (P.nets.G.Strip k → Up2 (sand (natA P.b.D P.b.A) k) P.nets.L P.nets.L (P.nets.hi k))
  have e := P.b.E.evL
  --> e : Gauge.Ev P.b.E.L
  refine P.b.sound (P.b_E_eq ▸ P.g3.inputs) (fun k hk => ?_) fun k _ => P.nets_lo_eq ▸ (h k (by omega)).1 _ _ e.even e.even e.2 e.2
  --> k : ℕ;  hk : k < 3
  --> ⊢ Z2 (sand (natA P.b.D P.b.A) k) P.b.E.L P.b.E.L ≤ Real.exp (↑P.b.E.L * ↑P.b.E.L * P.b.hi k)
  refine P.nets_hi_eq ▸ (h k hk).2 (fun n hn => pow_le_pow_left₀ (nrm_nonneg _) ?_ _) _ _ (by simp) (by simp)
  --> n : ℕ;  hn : 8 ≤ n  ⊢ nrm (T3 4 n) ≤ Real.exp P.nets.G.x ^ (4 * n)
  simpa using P.g3.inputs.nrm_le le_rfl hn

end Ice
end

section -- Ice.MainLower
theorem Ice.MainLower.main (P : MainLower) : Lower P.bound := le_trans P.ok P.M.sound.1
end

section -- Ice.MainUpper
theorem Ice.MainUpper.main (P : MainUpper) : Upper P.bound := le_trans P.M.sound.2 P.ok
end

section -- Ice.Rayleigh
open scoped Ice.Bindings in
theorem Ice.Rayleigh.main (P : Rayleigh) : Lower P.bound :=
  have h (k) (hk : k < 2) := P.nets.sound (D := P.D) (A := P.G.A) (k := k) P.val_eq (by simp) ⟨P.nets_n_eq ▸ hk, by omega⟩
  lower_of_sand ((h 0 two_pos).2 fun _ _ => by simp) (h 1 one_lt_two).1 P.ok
end

section -- Ice.Two
/-! From the traces of an `MaState` to `Low2` and `Up2` of `sand` (owner: helper2). -/

namespace Ice
open Matrix Finset
open scoped Bindings

variable {X : MaState} {c : ℕ → ℕ}

abbrev MaState.corner (X : MaState) (c : ℕ → ℕ) (u : X.C.Ix) : ℝ := X.N.val (c u)

structure TwoNorms.Ok (T : TwoNorms) (X : MaState) (c : ℕ → ℕ) : Prop where
  eX : T.X = X
  ec : T.c = c
  z20 : T.z20 = Ice.z20 X.B (X.corner c)
  z11 : T.z11 ≤ Ice.z11 X.N.ten X.B (X.corner c)

namespace TwoNorms.Ok
variable {T : TwoNorms} (h : T.Ok X c)
include h

theorem cert : Cert X.N.ten X.B (X.corner c) := ⟨X.N.D4_ten, X.B_symm, T.pos.trans_le h.z11⟩

theorem norms : T.Z.z00 = z00 (X.corner c) ∧ T.Z.z10 = z10 X.B (X.corner c) := by
  simpa [h.eX, h.ec] using T.Z.spec (X := X) (by simp [h.eX])

theorem mu : T.mu = z10 X.B (X.corner c) / z00 (X.corner c) := by simp only [T.mu_eq, h.norms]

theorem g0 : T.g0 = gam0 X.B (X.corner c) := by simp only [T.g0_eq, h.norms, h.z20, gam0]

theorem lo : T.logk T.z11 ≤ (kappa X.N.ten X.B (X.corner c)).log := by
  obtain ⟨_, _, -⟩ := h.cert.all_pos
  --> left✝¹ : 0 < z00 (X.corner c);  left✝ : 0 < z10 X.B (X.corner c)
  have := T.pos
  --> this : 0 < T.z11
  grw [T.logk_eq, h.norms.1, h.norms.2, h.z11, kappa]

theorem fits : T.G.B.Fits X.B MaSpace.Ix.val MaSpace.Ix.val := by
  have e (s) (u) (v) : s % 4 = X.C.xor u v ↔ sector s = sector u ^^^ sector v := by rw [X.C.xor_val, Fin.ext_iff]; /-> ⊢ s % 4 = ↑(sector u ^^^ sector v) ↔ ↑(sector s) = ↑(sector u ^^^ sector v) -/ rfl
  refine T.G.fits X.B_symm (fun s u v z => ?_) MaSpace.Ix.inj MaSpace.Ix.inj (by simp [h.eX, MaSpace.Ix.lt_top])
    (by simp [h.eX, ← X.C.top_eq, MaSpace.Ix.lt_top]) (o := default) rfl (fun s u v => ?_)
    (by simp [T.Q.sq_spec (T.Q_X_eq.trans h.eX)])
  --> s : X.N.S.Ix;  u v : X.C.Ix;  z : X.B s u v ≠ 0  ⊢ s.val % 4 = T.G.xor u.val v.val
  · rw [T.G.xor_eq, ← X.C.xor_eq, e]; /-> ⊢ sector s.val = sector u.val ^^^ sector v.val -/ exact not_imp_comm.1 X.B_zero z
  --> s : X.N.S.Ix;  u v : X.C.Ix  ⊢ X.B s u v = T.G.entry s.val u.val v.val
  · simp only [T.G_entry_eq, h.eX, e]
    --> ⊢ X.B s u v = if sector s.val = sector u.val ^^^ sector v.val then √↑(X.N.mu s.val) * T.Q.entry u.val v.val (s.val / 4) else 0
    split_ifs with z
    --> z : sector s.val = sector u.val ^^^ sector v.val
    --> ⊢ X.B s u v = √↑(X.N.mu s.val) * T.Q.entry u.val v.val (s.val / 4)
    exacts [T.Q.entry_spec (T.Q_X_eq.trans h.eX) z, X.B_zero z]

end TwoNorms.Ok

theorem TwoLow.low2 (P : TwoLow) (h : P.T.Ok X c) : Low2 (sand X.N.peps X.N.k) P.f :=
  X.N.low2 <| (P.L.low2 h.cert (P.L_B_eq ▸ h.fits) (by simp [h.mu]) (by simp [h.lo]) (by simp [h.g0])).mono
    (le_sub_iff_add_le.1 (h.eX ▸ P.claim))

theorem TwoUp.up2 (P : TwoUp) (h : P.T.Ok X c) (hz : Ice.z11 X.N.ten X.B (X.corner c) ≤ P.z11)
    (h2 : gam2 X.N.ten X.B (X.corner c) ≤ P.g2)
    (s : P.S.Fits (fun l u r d => 11 ^ X.N.k * sand X.N.peps X.N.k l u r d) P.A.grading) {k : ℕ} (r : P.A.Reads X.N.peps k)
    (hT : ∀ n, 8 ≤ n → X.N.k = 0 ∨ nrm (T3 4 n) ≤ P.A.x.exp ^ (4 * n)) : Up2 (sand X.N.peps X.N.k) P.L P.L P.f := by
  obtain ⟨hf, s0, s1, l1, l2, l0⟩ := P.claim
  --> hf : P.U.upper - ↑P.T.X.N.k * Real.log 11 ≤ P.f;  s0 : P.size 0 = 4;  s1 : 8 ≤ P.size 1
  --> l1 : P.size (P.n + 1) ≤ P.L;  l2 : P.size (P.n + 2) ≤ P.L;  l0 : 0 < P.L
  obtain ⟨_, _, _, -⟩ := h.cert.all_pos
  --> left✝² : 0 < z00 (X.corner c);  left✝¹ : 0 < z10 X.B (X.corner c)
  --> left✝ : 0 < z11 X.N.ten X.B (X.corner c)
  have g (x : Fin X.N.size) : P.A.grading (X.N.decode x) = P.grade x := by
    simp only [P.grade_eq, P.grade_y_eq, h.eX]
    --> ⊢ P.A.grading (X.N.decode x) = P.A.grade (↑x / (2 ^ X.N.k * X.N.D)) + ∑ x_1 ∈ range X.N.k, ↑x % (2 ^ X.N.k * X.N.D) / X.N.D / 2 ^ (X.N.k - (x_1 + 1)) % 2 + P.A.grade (↑x % (2 ^ X.N.k * X.N.D) % X.N.D)
    rw [sum_range]; /-> ⊢ P.A.grading (X.N.decode x) = … + ∑ i, ↑x % (2 ^ X.N.k * X.N.D) / X.N.D / 2 ^ (X.N.k - (↑i + 1)) % 2 + … -/ rfl
  have s : P.U.S.Fits X.N.ten MaSpace.Ix.val := by
    convert s.rebase X.N.U_rows (p := MaSpace.Ix.val) (fun _ _ _ _ => by ext; omega) (X.N.decode.surjective.forall.2 fun x j z => ?_)
    --> ⊢ P.U.S = P.S
    · simp
    --> ⊢ X.N.ten = rebase X.N.U fun l u r d => 11 ^ X.N.k * sand X.N.peps X.N.k l u r d
    · ext; /-> x✝³ x✝² x✝¹ x✝ : X.N.S.Ix  ⊢ X.N.ten x✝³ x✝² x✝¹ x✝ = rebase X.N.U (fun l u r d => 11 ^ X.N.k * sand X.N.peps X.N.k l u r d) x✝³ x✝² x✝¹ x✝ -/ simp only [X.N.ten_eq, rebase, mul_sum, mul_assoc]
    --> x : Fin X.N.size;  j : X.N.S.Ix;  z : X.N.U (X.N.decode x) j ≠ 0
    --> ⊢ Blk.cl (P.A.grading (X.N.decode x)) = Blk.cl j.val
    have e := j.all (h.eX ▸ P.classes)
    --> e : P.cl (P.grade (X.N.first j.val)) = P.cl j.val ∧ P.cl (P.grade (X.N.second j.val)) = P.cl j.val
    simp only [MaNet.U, MaNet.basis, MaNet.pair, Equiv.symm_apply_apply] at z
    --> z : ((if X.N.first j.val = ↑x then 1 else 0) + ↑(X.N.sgn j.val) * if X.N.second j.val = ↑x then 1 else 0) / X.N.nu j.val ≠ 0
    simp only [g, Blk.cl, ← P.cl_eq]
    --> ⊢ P.cl (P.grade ↑x) = P.cl j.val
    split_ifs at z with h1 _ h2
    --> h1 : X.N.first j.val = ↑x;  _ : X.N.second j.val = ↑x
    --> z : (1 + ↑(X.N.sgn j.val) * 1) / X.N.nu j.val ≠ 0
    exacts [h1 ▸ e.1, h1 ▸ e.1, h2 ▸ e.2, by simp at z]
  refine X.N.up2 ((P.U.up2 h.cert s (P.U_B_eq ▸ h.fits) (by simp [h.mu]) (by simp [h.lo])
    (by grw [P.U_hi_eq, P.T.logk_eq, h.norms.1, h.norms.2, kappa, hz]) (by simp [h.g0]) (by simp [h.g0]) (by simpa) ?_).mono
    (by simpa) (by simpa) (sub_le_iff_le_add.1 (h.eX ▸ hf))) l0 l0
  --> ⊢ Z2 X.N.ten (P.U.size 0) (P.U.size 1) ≤ P.U.Z
  rw [P.U_Z_eq, P.U_size_eq, s0, X.N.Z2_ten four_pos (by omega), ← Z2_smul, h.eX]
  --> ⊢ Z2 (fun l u r d => 11 ^ X.N.k * sand X.N.peps X.N.k l u r d) 4 (P.size 1) ≤ P.A.Z X.N.k (P.size 1)
  exact r.seed (hT _ s1) (Nat.even_iff.2 (by simpa using P.U.boot.even.2.2 1 (by omega))) (by omega)

end Ice
end

section -- Ice.Top
/-! Stage 1: the 2D bounds from exact traces (owner: helper2). -/

namespace Ice
open scoped Bindings

variable {D k j : ℕ} {A : ℕ → ℕ → ℕ → ℕ → ℕ → ℕ}

noncomputable def codeA (A : ℕ → ℕ → ℕ → ℕ → ℕ → ℕ) (p l u r d : ℕ) : ℝ := codeVal 2⁻¹ (A p l u r d)

theorem eq_codeA {val : ℕ → ℝ} (h : ∀ c, val c = (1 - (c / 64 % 2 * 2 : ℕ)) * (c / 128 % 2 ^ 57 : ℕ) / 2 ^ (c % 64 + 16)) :
    (fun p l u r d => val (A p l u r d)) = codeA A := by
  ext; /-> x✝⁴ x✝³ x✝² x✝¹ x✝ : ℕ  ⊢ val (A x✝⁴ x✝³ x✝² x✝¹ x✝) = codeA A x✝⁴ x✝³ x✝² x✝¹ x✝ -/ simp [h, codeA, codeVal, ↓Int.cast_mul, ↓Int.cast_sub, ↓Int.cast_natCast, div_eq_inv_mul]

theorem MaNet.peps_eq (N : MaNet) : N.peps = natA N.D (codeA N.A) := congrArg _ (eq_codeA N.val_eq)

theorem MaExact.ok (E : MaExact) {X} {T : TwoNorms} (e : E.X = X) (h : T.X = X ∧ T.c = E.c ∧ T.z20 = E.z20 ∧ T.z11 = E.z11) : T.Ok X E.c :=
  ⟨h.1, h.2.1, h.2.2.1.trans (E.z20_spec e), (h.2.2.2.trans (E.z11_spec e)).le⟩

theorem ExactLow.low2 (P : ExactLow) (eD : P.D = D) (ek : P.k = k) (eA : P.A = A) : Low2 (sand (natA D (codeA A)) k) P.f := by
  obtain ⟨rfl, rfl, rfl⟩ : P.B.X.N.D = D ∧ P.B.X.N.k = k ∧ P.B.X.N.A = A := by simp [*]
  --> ⊢ Low2 (sand (natA P.B.X.N.D (codeA P.B.X.N.A)) P.B.X.N.k) P.f
  rw [← MaNet.peps_eq, ← P.R_f_eq]
  --> ⊢ Low2 (sand P.B.X.N.peps P.B.X.N.k) P.R.f
  exact P.R.low2 (P.E.ok P.E_X_eq (by simp))

theorem ExactUp.up2 (P : ExactUp) (eD : P.D = D) (ek : P.k = k) (eA : P.A = A) (gD : P.G.D = D) (gA : P.G.A = codeA A)
    (gS : P.S = P.G.S0 ∧ k = 0 ∨ P.S = P.G.S ∧ P.G.k = k) (hT : ∀ n, 8 ≤ n → k = 0 ∨ nrm (T3 4 n) ≤ P.G.x.exp ^ (4 * n)) :
    Up2 (sand (natA D (codeA A)) k) P.L P.L P.f := by
  obtain ⟨rfl, rfl, rfl⟩ : P.B.X.N.D = D ∧ P.B.X.N.k = k ∧ P.B.X.N.A = A := by simp [eD, ek, eA]
  --> ⊢ Up2 (sand (natA P.B.X.N.D (codeA P.B.X.N.A)) P.B.X.N.k) P.L P.L P.f
  have r {k} (h : P.G.k = k) : P.G.Reads P.B.X.N.peps k := ⟨P.B.X.N.D4_peps, gD, h, by simp only [MaNet.peps_eq, gA, natA, implies_true]⟩
  have x := P.E_X_eq
  --> x : P.E.X = P.B.X
  rw [← MaNet.peps_eq, ← P.R_f_eq, ← P.R_L_eq]
  --> ⊢ Up2 (sand P.B.X.N.peps P.B.X.N.k) P.R.L P.R.L P.R.f
  refine P.R.up2 (P.E.ok x (by simp)) (P.R_z11_eq.trans (P.E.z11_spec x)).ge ?_ ?_ (P.R_A_eq ▸ r rfl) (P.R_A_eq ▸ hT)
  --> ⊢ gam2 P.B.X.N.ten P.B.X.B (P.B.X.corner P.E.c) ≤ P.R.g2
  · rw [P.R_g2_eq, P.E.z20_spec x, P.E.z21_spec x (by simp), P.E.z22_spec x (by simp)]; /-> ⊢ … ≤ Real.log (z22 P.B.X.N.ten P.B.X.B (P.E.corner P.B.X) * z20 P.B.X.B (P.E.corner P.B.X) / z21 P.B.X.N.ten P.B.X.B (P.E.corner P.B.X) ^ 2) -/ rfl
  --> ⊢ P.R.S.Fits (fun l u r d => 11 ^ P.B.X.N.k * sand P.B.X.N.peps P.B.X.N.k l u r d) P.R.A.grading
  obtain ⟨s, e⟩ | ⟨s, e⟩ := gS <;> rw [P.R_S_eq, P.R_A_eq, s]
  --> s : P.S = P.G.S0;  e : P.B.X.N.k = 0
  --> ⊢ P.G.S0.Fits (fun l u r d => 11 ^ P.B.X.N.k * sand P.B.X.N.peps P.B.X.N.k l u r d) P.G.grading
  exacts [e ▸ (r rfl).fits0, (r e).fits]

end Ice
end

section -- Ice.TopLower
theorem Ice.TopLower.main (P : TopLower) : Lower P.bound :=
  lower_of_sand (P.n0.up2 P.n0_D_eq P.n0_k_eq P.n0_A_eq (P.n0_G_eq ▸ P.G_D_eq) (P.n0_G_eq ▸ P.G_A_eq.trans (eq_codeA P.val_eq))
    (.inl ⟨P.n0_G_eq ▸ P.n0_S_eq, rfl⟩) (by simp)) (P.n1.low2 P.n1_D_eq P.n1_k_eq P.n1_A_eq) (P.n0_f_eq ▸ P.n1_f_eq ▸ P.claim)
end

section -- Ice.TopUpper
open scoped Ice.Bindings in
theorem Ice.TopUpper.main (P : TopUpper) : Upper P.bound := by
  have a := P.G_A_eq.trans (eq_codeA P.val_eq)
  --> a : P.G.A = codeA P.A
  have h := P.top.upper
  --> h : Up2 (sand (natA P.top.D P.top.A) 0) P.top.L1 P.top.L2 P.top.u0 → Low2 (sand (natA P.top.D P.top.A) 1) P.top.l1 → Up2 (sand (natA P.top.D P.top.A) 2) P.top.L1 P.top.L2 P.top.u2 → Gap3 P.top.L1 P.top.L2 P.top.mu P.top.th → Upper P.top.bound
  rw [P.top_D_eq, P.top_A_eq, a] at h
  --> h : Up2 (sand (natA P.D (codeA P.A)) 0) P.top.L1 P.top.L2 P.top.u0 → Low2 (sand (natA P.D (codeA P.A)) 1) P.top.l1 → Up2 (sand (natA P.D (codeA P.A)) 2) P.top.L1 P.top.L2 P.top.u2 → …
  refine P.top_bound_eq ▸ h ?_ ?_ ?_ (by simpa using P.g3.gap3)
  --> ⊢ Up2 (sand (natA P.D (codeA P.A)) 0) P.top.L1 P.top.L2 P.top.u0
  · simpa using P.n0.up2 P.n0_D_eq P.n0_k_eq P.n0_A_eq (by simp) (P.n0_G_eq ▸ a) (by simp) (by simp)
  --> ⊢ Low2 (sand (natA P.D (codeA P.A)) 1) P.top.l1
  · simpa using P.n1.low2 P.n1_D_eq P.n1_k_eq P.n1_A_eq
  --> ⊢ Up2 (sand (natA P.D (codeA P.A)) 2) P.top.L1 P.top.L2 P.top.u2
  · simpa using P.n2.up2 P.n2_D_eq P.n2_k_eq P.n2_A_eq (by simp) (P.n2_G_eq ▸ a) (by simp) fun n h => by simpa using P.g3.nrm_le le_rfl h
end
```
